# Ground-state energy of the random-field Ising model on the square lattice: bounds proved in Lean

## Problem

Each site x of an L by L piece of the square lattice has a spin σ(x) = ±1 and a field h(x), which is +12/5 or −12/5, independently and with equal probability. Take the maximum over the spins of Σ σ(x) σ(y) + Σ h(x) σ(x), where the first sum is over pairs of neighbours and the second over sites. The number is the limit of its expectation divided by L².

## Result

The exact value is between 2.61263357829611243260 and 2.61263357829612125974. The gap is 3.4e-15 of its size. This result is probabilistic: some of the numerical facts use random numbers, and the proof shows that the chance of a false bound passing is at most 10⁻⁹.

## The claim in Lean 4

```lean
import Mathlib

namespace Problem

noncomputable section

abbrev Site (L : ℕ) := Fin L × Fin L

/-- The pairs of neighbouring sites, each pair once. -/
def bonds (L : ℕ) : Finset (Site L × Site L) :=
  Finset.univ.filter fun e =>
    (e.1.1.val + 1 = e.2.1.val ∧ e.1.2 = e.2.2) ∨ (e.1.1 = e.2.1 ∧ e.1.2.val + 1 = e.2.2.val)

def sign (b : Bool) : ℝ := if b then 1 else -1

def gain {L : ℕ} (h σ : Site L → Bool) : ℝ :=
  (∑ e ∈ bonds L, sign (σ e.1) * sign (σ e.2)) + 12 / 5 * ∑ x, sign (h x) * sign (σ x)

def best {L : ℕ} (h : Site L → Bool) : ℝ := Finset.univ.sup' Finset.univ_nonempty (gain h)

def meanBest (L : ℕ) : ℝ := (∑ h : Site L → Bool, best h) / Fintype.card (Site L → Bool)

end

end Problem

noncomputable def value : ℝ :=
  Filter.limsup (fun L : ℕ => Problem.meanBest L / (L : ℝ) ^ 2) Filter.atTop

def Lower (b : ℝ) : Prop := b ≤ value

def Upper (b : ℝ) : Prop := value ≤ b
```

## Numerical facts for the lower bound

The proof assumes some finite numerical facts, as the proposition `Facts`, with their definitions in the namespace `Numerics`. They were checked in ball arithmetic by a generated program, which isn't shown.

Some assertions are random. `Passes d` says that those hold for a draw `d` of independent uniform numbers, whose law is `Chance.law`. Of them, `Facts` says only that they hold with probability above 10⁻⁹.

## Proof for the lower bound

Comments that start with `-->` or `/->` are Lean's own output: what is new in the first goal and its hypotheses before the next tactic, apart from very long entries. In them, … is a subterm that hasn't changed since that goal or hypothesis was last shown.

```lean
section -- Glue.Undo


/-! Undoes tools/share.py. The command `undo_facts` adds `Glue.plain : Facts → ..`, the assertions in the theorem `deferred`, as they were written. -/
namespace Glue
open Lean Meta

theorem flag (p : Prop) [Decidable p] : ((if p then 1 else 0) = 1) = p := by simp

open Finset in
theorem pool {m s n q : ℕ} {job : ℕ → ℕ} {f : ℕ → ℝ} {c : ℝ} {g : ℝ → ℕ} (z : g 0 = 0) (h : (m + 5) * (s + 1) < n ∧
    g ((∏ i ∈ range n, if i % (s + 1) ≠ 0 ∨ i / (s + 1) < 5 ∨ if i / (s + 1) - 5 < m then job (i / (s + 1) - 5) = 1 else i / (s + 1) - 5 ≠ m ∨ q = 1 then f i else 0) * c) = 1) :
    ((∀ j < m, job j = 1) ∧ q = 1) ∧ g ((∏ i ∈ range n, f i) * c) = 1 := by
  obtain ⟨l, h⟩ := h
  --> l : (m + 5) * (s + 1) < n
  --> h : g ((∏ i ∈ range n, if i % (s + 1) ≠ 0 ∨ i / (s + 1) < 5 ∨ if i / (s + 1) - 5 < m then job (i / (s + 1) - 5) = 1 else i / (s + 1) - 5 ≠ m ∨ q = 1 then f i else 0) * c) = 1
  rw [prod_ite_zero] at h
  --> h : g ((if ∀ i ∈ range n, … then ∏ i ∈ range n, f i else 0) * c) = 1
  split at h
  case isFalse => norm_num [z] at h
  --> h✝ : ∀ i ∈ range n, i % (s + 1) ≠ 0 ∨ i / (s + 1) < 5 ∨ if i / (s + 1) - 5 < m then job (i / (s + 1) - 5) = 1 else i / (s + 1) - 5 ≠ m ∨ q = 1
  --> h : g ((∏ i ∈ range n, f i) * c) = 1
  rename_i k
  --> k : ∀ i ∈ range n, i % (s + 1) ≠ 0 ∨ i / (s + 1) < 5 ∨ if i / (s + 1) - 5 < m then job (i / (s + 1) - 5) = 1 else i / (s + 1) - 5 ≠ m ∨ q = 1
  have k (j) (hj : j ≤ m) := k _ (mem_range.2 ((Nat.mul_le_mul_right _ (Nat.add_le_add_right hj 5)).trans_lt l))
  --> k : ∀ j ≤ m, (j + 5) * (s + 1) % (s + 1) ≠ 0 ∨ (j + 5) * (s + 1) / (s + 1) < 5 ∨ if (j + 5) * (s + 1) / (s + 1) - 5 < m then job ((j + 5) * (s + 1) / (s + 1) - 5) = 1 else (j + 5) * (s + 1) / (s + 1) - 5 ≠ m ∨ q = 1
  exact ⟨⟨fun j hj => by simpa [hj] using k j hj.le, by simpa using k m le_rfl⟩, h⟩

def named (s : String) (e : Expr) : Bool := match e.getAppFn with
  | .const (.str `Numerics n) _ => n.startsWith s
  | _ => false

def mentions (s : String) (e : Expr) : Bool := (e.find? fun e => e.isConst && named s e).isSome

partial def branch (r : Simp.Result) : MetaM Simp.Result := do
  let_expr ite t c i a b := r.expr | return r
  let yes : Bool := (← evalNat c.appFn!.appArg!).get! < (← evalNat c.appArg!).get!
  let h := mkApp3 (mkConst (if yes then ``of_decide_eq_true else ``of_decide_eq_false)) c i (← mkEqRefl (toExpr yes))
  branch (← r.mkEqTrans { expr := if yes then a else b, proof? := mkApp6 (.const (if yes then ``if_pos else ``if_neg) [1]) c i h t a b })

def delta (e : Expr) : MetaM Simp.Result := do
  let v := (← getConstInfoDefn e.getAppFn.constName).value
  let p ← mkExpectedTypeHint (← mkEqRefl e.getAppFn) (← mkEq e.getAppFn v)
  let expr := v.beta e.getAppArgs
  (if named "lpPick" e then branch else pure) { expr, proof? := ← mkExpectedTypeHint (← e.getAppArgs.foldlM mkCongrFun p) (← mkEq e expr) }

def undoHead (e : Expr) : MetaM (Option Simp.Result) := do
  if named "lp" e then return ← delta e
  let some (_, a, b) := e.eq? | return none
  unless named "lp" a do return none
  let r ← Simp.mkCongrFun (← Simp.mkCongr { expr := e.appFn!.appFn! } (← delta a)) b
  let_expr ite _ c i _ _ := r.expr.appFn!.appArg! | return r
  r.mkEqTrans { expr := c, proof? := mkApp2 (mkConst ``flag) c i }

def undo (e : Expr) : MetaM Simp.Result := do
  let ctx ← Simp.mkContext { Simp.neutralConfig with dsimp := false, zetaHave := false, letToHave := false }
  let pre (e : Expr) : SimpM Simp.Step := do
    if mentions "lp" e && !(e.isEq && named "lpToken" e.appFn!.appArg!) then return (← undoHead e).elim .continue .visit else return .done { expr := e }
  return (← Simp.main e ctx (methods := { pre })).1

/-- Replaces each token in `h : t` by the case of `last` that it names. -/
partial def cash (last h t : Expr) : MetaM Expr := do
  unless mentions "lpToken" t do return h
  if t.isForall then return ← forallTelescope t fun xs b => do mkLambdaFVars xs (← cash last (mkAppN h xs) b)
  match_expr t with
  | And a b => mkAppM ``And.intro #[← cash last (.proj ``And 0 h) a, ← cash last (.proj ``And 1 h) b]
  | Or _ b => mkAppM ``Or.imp_right #[← withLocalDeclD `x b fun x => do mkLambdaFVars #[x] (← cash last x b), h]
  | _ =>
    let some r ← undoHead t | failure
    let mut h ← mkEqMP (← r.getProof) h
    let mut p := last
    for x in t.appFn!.appArg!.getAppArgs[1:] do (p, h) := (mkApp2 p x (.proj ``And 0 h), .proj ``And 1 h)
    let s ← inferType p
    mkEqMP (← mkCongrFun (← mkCongrArg s.getAppFn h) s.appArg!) p

partial def conjuncts (h t : Expr) : List (Expr × Expr) :=
  match t.and? with
  | some (a, b) => (.proj ``And 0 h, a) :: conjuncts (.proj ``And 1 h) b
  | none => [(h, t)]

elab "undo_facts" : command => Elab.Command.liftTermElabM <| withLocalDeclD `h (mkConst `Facts) fun h => do
  let [(last, _)] := (conjuncts h (← getConstInfoDefn `Facts).value).filter (mentions "psd" ·.2) | failure
  let plain (p : Expr) := do (← undo (← inferType p)).mkEqMP p
  let p ← plain (.app (mkConst `deferred) h)
  let p ← plain (← cash last p (← inferType p))
  let value := ShareCommon.shareCommon' (← mkLambdaFVars #[h] p)
  addDecl <| .thmDecl { name := `Glue.plain, levelParams := [], type := ← inferType value, value }

end Glue

end

section -- Glue.Same


/-! A fragment is translated twice: into `Numerics.f`, and by tools/frag.py into `Pkg.f` over classes of hooks. The two are defeq, but the kernel
hangs when asked. These tactics go by congruence, so that it only ever unfolds one constant and then sees identical terms.
* `same_term` proves `a = b`, where `a` uses the names of `Numerics` and `b` those of the packages.
* `same_as h` proves a statement of the packages from the matching conjuncts of `h : Facts` or `h : Passes d`. -/
namespace Glue
open Lean Meta

def ours (e : Expr) : Bool := e.isHeadBetaTarget || [`TN, `Strip, `Ops, `Sketch, `Stab, `Perc, `Glue].contains e.getAppFn.constName.getRoot

partial def zeta : Expr → Expr
  | .letE _ _ v b _ => zeta (b.instantiate1 v)
  | e => e

def unfold1 (e : Expr) : MetaM Expr := do
  if e.isHeadBetaTarget then return e.headBeta
  let n := e.getAppFn.constName
  let some p ← getProjectionFnInfo? n | return (← getConstInfoDefn n).value.beta e.getAppArgs
  let s ← whnf (e.getArgD 0 e)
  unless e.getAppNumArgs == 1 && s.isAppOf p.ctorName do throwError "can't unfold {e}"
  return s.getArg! p.i

abbrev Holes := Array (Expr × Expr × Expr × Expr)
abbrev Cache := IO.Ref (Std.HashMap (Expr × Expr) (Except Exception Expr))

/-- What `a` and `b` have in common, with a new variable for each pair of closed subterms that differ and can be proved equal. -/
partial def common (prove : Expr → Expr → MetaM Expr) (holes : IO.Ref Holes) (top : Bool) (a b : Expr) : MetaM Expr := do
  if a == b then return a
  let go := common prove holes false
  try
    match a, b with
    | .app f x, .app g y => do let z ← go x y; return .app (← go f g) z
    | .lam n t x i, .lam _ u y _ => return .lam n (← go t u) (← go x y) i
    | .forallE n t x i, .forallE _ u y _ => return .forallE n (← go t u) (← go x y) i
    | .letE n t v x d, .letE _ u w y _ => return .letE n (← go t u) (← go v w) (← go x y) d
    | .mdata d x, .mdata _ y => return .mdata d (← go x y)
    | _, _ => throwError "same: these differ:{indentExpr a}{indentExpr b}"
  catch e =>
    if top || a.hasLooseBVars || b.hasLooseBVars then throw e
    if let some h := (← holes.get).find? fun h => h.2.1 == a && h.2.2.1 == b then return h.1
    unless (← pure (ours b || a.isConstOf `Numerics.psd) <||> isProof b) && (← whnfR (← inferType a)) == (← whnfR (← inferType b)) do throw e
    let h := (mkFVar (← mkFreshFVarId), a, b, ← prove a b)
    holes.modify (·.push h)
    return h.1

partial def prove (cache : Cache) (a b : Expr) : MetaM Expr := do
  if a == b then return ← mkEqRefl a
  let find : MetaM Expr := do
    if ← isProof b then return ← mkEqRefl a
    if mentions "lp" a then
      let r ← undo a
      return ← mkEqTrans (← r.getProof) (← prove cache r.expr b)
    if a.isConstOf `Numerics.psd || a.isAppOf `Ops.rest && !b.isAppOf `Ops.rest then return ← prove cache (zeta (← unfold1 a)) b
    let holes ← IO.mkRef #[]
    let body ← try common (prove cache) holes true a b catch e =>
      unless ours b do throw e
      let n := b.getAppFn.constName
      let p ← prove cache (← if a.isConstOf (n.replacePrefix n.getRoot `Numerics) then unfold1 a else pure a) (← unfold1 b)
      if b.isHeadBetaTarget || (← isProjectionFn n) then return p
      -- Unfold the bare constant. If it had its instances, the kernel would start to evaluate the hooks.
      let q ← mkExpectedTypeHint (← mkEqRefl b.getAppFn) (← mkEq (← getConstInfoDefn n).value b.getAppFn)
      return ← mkEqTrans p (← b.getAppArgs.foldlM mkCongrFun q)
    let hs ← holes.get
    let f ← hs.foldrM (fun h e => return .lam `x (← inferType h.2.1) e .default) (body.abstract (hs.map (·.1)))
    hs.foldlM (fun p h => mkCongr p h.2.2.2) (← mkEqRefl f)
  let r ← match (← cache.get)[(a, b)]? with
    | some r => pure r
    | none => observing do mkExpectedTypeHint (← find) (← mkEq a b)
  cache.modify (·.insert (a, b) r)
  MonadExcept.ofExcept r

partial def derive (cache : Cache) (hs : List (Expr × Expr)) (goal : Expr) : MetaM Expr := do
  if ours goal then return ← mkExpectedTypeHint (← derive cache hs (← unfold1 goal)) goal
  for (h, t) in hs do
    try return mkApp4 (.const ``Eq.mp [0]) t goal (← prove cache t goal) h catch _ => pure ()
  let some (a, b) := goal.and? | throwError "same: no conjunct matches{indentExpr goal}"
  return mkApp4 (mkConst ``And.intro) a b (← derive cache hs a) (← derive cache hs b)

elab ("same_term" <|> "same_as") h:(ppSpace colGt ident)? : tactic => Elab.Tactic.liftMetaFinishingTactic fun g => do
  let cache ← IO.mkRef {}
  let goal := (← instantiateMVars (← g.getType)).cleanupAnnotations
  if let some h := h then
    let d ← getLocalDeclFromUserName h.getId
    let t := (← instantiateMVars d.type).cleanupAnnotations
    let more := (((← getEnv).findConstVal? `Glue.plain).filter (·.type.bindingDomain! == t)).elim [] fun c => conjuncts (.app (mkConst c.name) d.toExpr) c.type.bindingBody!
    let hs := conjuncts d.toExpr (← if t.isAppOf `Facts || t.isAppOf `Passes then unfold1 t else pure t)
    g.assign (← derive cache (more ++ hs.filter (!mentions "lp" ·.2)) goal)
  else
    let some (_, a, b) := goal.eq? | throwError "same: not an equation"
    g.assign (← prove cache a b)

end Glue

end

section -- Ops.Split


/-! `split_run` cuts `Numerics.run turn job d` after `pvRaw`. It adds `Ops.prover job rnd`, the first part, `Ops.rest job rnd vfCh pvRaw`, the second,
and `Ops.run_eq`, which says that `run` is their composition. `kernel_rfl` proves an equation that only the kernel checks. -/
open Lean in
elab "split_run" : command => Elab.Command.liftTermElabM do
  let (run, real) := (mkConst `Numerics.run, mkConst ``Real)
  let rec start : Nat → Expr → Expr
    | k + 1, .lam n t b i => .lam n t (start k b) i
    | k + 1, e@(.letE n _ v b _) => if n == `rnd then e else start k (b.instantiate1 v)
    | _, e => e
  let .lam _ _ (.lam _ nat (.lam _ draw (.letE _ rndT rnd (.letE _ chT ch body _) _) _) _) _ := start 99 (← getConstInfo `Numerics.run).value!
    | throwError "run must start with Ops/head.txt"
  let rec cut (depth : Nat) : Expr → Option (Expr × Expr × Expr × Expr)
    | .letE n t v b nd =>
      if n == `pvRaw then some (v, mkApp3 (.bvar (depth + 5)) (.bvar (depth + 1)) (.bvar depth) v, t, b)
      else (cut (depth + 1) b).bind fun (p, k, s, r) =>
        if r.hasLooseBVar 1 then none else some (.letE n t v p nd, .letE n t v k nd, s, r.lowerLooseBVars 2 1)
    | _ => none
  let some (p, k, rawT, r) := cut 0 body | throwError "only pvRaw may be used after pvRaw"
  if p.hasLooseBVar 0 || p.hasLooseBVar 2 || r.hasLooseBVar 3 then throwError "dr or vfCh is used where it mustn't be"
  let lam (ts : List Expr) (e : Expr) := ts.foldr (.lam `x · · .default) e
  let add (name : Name) (ts : List Expr) (t e : Expr) : MetaM Unit := do
    addDecl <| .defnDecl <| mkDefinitionValEx name [] (ts.foldr (.forallE `x · · .default) t) (lam ts e) .abbrev .safe [name]
  add `Ops.prover [nat, rndT] rawT ((p.lowerLooseBVars 3 1).lowerLooseBVars 1 1)
  add `Ops.rest [nat, rndT, chT, rawT] real (r.lowerLooseBVars 4 1)
  let eq (a f : Expr) := mkApp3 (mkConst ``Eq [1]) real a (mkApp3 f rnd (ch.lowerLooseBVars 1 1) (mkApp2 (mkConst `Ops.prover) (.bvar 1) rnd))
  let thm (name : Name) (ts : List Expr) (t e : Expr) := addDecl <| .thmDecl {name, levelParams := [], type := ts.foldr (.forallE `x · · .default) t, value := lam ts e}
  -- First with a variable for `rest job`, so that in each theorem the two sides unfold to identical terms.
  let any := eq (.letE `rnd rndT rnd (.letE `vfCh chT ch k false) false) (.bvar 3)
  thm `Ops.run_any [[rndT, chT, rawT].foldr (.forallE `x · · .default) real, nat, nat, draw] any (mkApp2 (mkConst ``Eq.refl [1]) real any.appArg!)
  let rest := mkApp (mkConst `Ops.rest) (.bvar 1)
  thm `Ops.run_eq [nat, nat, draw] (eq (mkApp3 run (.bvar 2) (.bvar 1) (.bvar 0)) rest) (mkApp4 (mkConst `Ops.run_any) rest (.bvar 2) (.bvar 1) (.bvar 0))

open Lean in
elab "kernel_rfl" : tactic => Elab.Tactic.liftMetaFinishingTactic fun g => do
  let some (_, a, _) := (← instantiateMVars (← g.getType)).cleanupAnnotations.eq? | throwError "not an equation"
  g.assign (← Meta.mkExpectedTypeHint (← Meta.mkEqRefl a) (← g.getType))

end

section -- Ops.LayoutGen


/-! Generated from Ops/layout.txt by tools/frag.py. -/
namespace Ops
class Layout where
  opSize (n : ℕ) : ℕ
  jobOp (job : ℕ) : ℕ
  fmLegs (f : ℕ) : ℕ
  fmBlocks (f : ℕ) : ℕ
  fmAt (f h x : ℕ) : ℕ
  fmRow (e : ℕ) : ℕ
  fmBlk (e : ℕ) : ℕ
  fmVal (e : ℕ) : ℝ
  opFmt (t : ℕ) : ℕ
  opTr (t : ℕ) : ℕ
  opTab (t : ℕ) : ℕ
  opF (t : ℕ) : ℕ
  opY (t : ℕ) : ℕ
  opWid (t x : ℕ) : ℕ
  opCols (t k : ℕ) : ℕ
  opScale (t k i : ℕ) : ℝ
  opDen (t : ℕ) : ℝ
  opDigits (t : ℕ) : ℕ
  opCut (t : ℕ) : ℕ
  opBase (t p : ℕ) : ℕ
  opOff (t p : ℕ) : ℕ
  opTop (t p : ℕ) : ℕ
  opLen (t k i p : ℕ) : ℕ
  opPtr (t k i p : ℕ) : ℕ
  opStride (t k i p : ℕ) : ℕ
  inRaw (t p a b j : ℕ) : ℕ
  opSide (t : ℕ) : ℕ
  opLike (t : ℕ) : ℕ
  opWide (t n : ℕ) : ℕ
  opSlot (job c t k : ℕ) : ℕ
  opKey (job n : ℕ) : ℕ
  opNnz : ℕ
  pvJunk (x0 x1 x2 x3 x4 x5 x6 x7 x8 x9 x10 x11 x12 x13 x14 x15 x16 x17 x18 x19 x20 x21 x22 x23 x24 x25 x26 x27 x28 x29 x30 x31 x32 x33 x34 x35 x36 x37 x38 x39 x40 x41 x42 x43 x44 x45 x46 x47 x48 x49 x50 x51 x52 x53 x54 x55 x56 x57 x58 x59 x60 x61 x62 x63 : ℕ) : ℕ
export Layout (opSize jobOp fmLegs fmBlocks fmAt fmRow fmBlk fmVal opFmt opTr opTab opF opY opWid opCols opScale opDen opDigits opCut opBase opOff opTop opLen opPtr opStride inRaw opSide opLike opWide opSlot opKey opNnz pvJunk)
variable [Ops.Layout]

noncomputable def opS : ℕ := (max (opSize (0 : ℕ)) (1 : ℕ))

noncomputable def opM : ℕ := (max (opSize (1 : ℕ)) (1 : ℕ))

noncomputable def opJobs : ℕ := (opSize (2 : ℕ))

noncomputable def opIns : ℕ := (jobOp (0 : ℕ))

noncomputable def opT : ℕ := (jobOp opJobs)

noncomputable def opLevel : ℝ := (0.0000000009818 : ℝ)

noncomputable def opPlace (t : ℕ) (p : ℕ) : ℝ := ((∏ q ∈ Finset.range (min p (opDigits t)), ((Nat.cast (opBase t q) : ℝ))))

noncomputable def fmEntry (f : ℕ) (k : ℕ) (y : ℕ) (h : ℕ) (x : ℕ) : ℝ := (let a : ℕ := (fmAt f h x); (∑ e ∈ Finset.range ((fmAt f h (x + (1 : ℕ))) - a), (if (((fmBlk (a + e)) = k) ∧ ((fmRow (a + e)) = y)) then (fmVal (a + e)) else (0 : ℝ))))

noncomputable def opUnit (t : ℕ) (k : ℕ) (i : ℕ) : ℝ := ((if (i < (opCols t k)) then ((opScale t k i) / (opDen t)) else (0 : ℝ)))

noncomputable def opEntry (t : ℕ) (k : ℕ) (j : ℕ) (i : ℕ) : ℝ := (((opUnit t k i) * (∑ p ∈ Finset.range (opDigits t), (if (((opCut t) ≤ p) ∧ ((i < (opCols t k)) ∧ (j < (opLen t k i p)))) then ((opPlace t p) * (((Nat.cast (min (inRaw t p (opPtr t k i p) (opStride t k i p) j) (opTop t p)) : ℝ)) - (Nat.cast (opOff t p) : ℝ))) else (0 : ℝ)))))

noncomputable def opFits (t : ℕ) (x : ℕ) (e : ℕ) : ℕ := ((if (((fmRow e) < opS) ∧ (((fmBlk e) < (fmBlocks (opFmt t))) ∧ ((opCols t (fmBlk e)) ≤ (opWid t x)))) then (1 : ℕ) else (0 : ℕ)))

def LayoutFacts : Prop := (((0 : ℕ) < opIns) ∧ ((opJobs < (50 : ℕ)) ∧ ((opT ≤ (32768 : ℕ)) ∧ ((opM ≤ (32768 : ℕ)) ∧ ((∀ n : ℕ, n < opJobs → ((jobOp n) ≤ (jobOp (n + (1 : ℕ))))) ∧ ((∀ t : ℕ, t < opT → ((t < opIns) ∨ (((opF t) < t) ∧ ((opY t) < t)))) ∧ ((∀ t : ℕ, t < opT → (((0 : ℝ) < (opDen t)) ∧ (((opCut t) ≤ (opDigits t)) ∧ (((fmBlocks (opFmt t)) ≤ (32768 : ℕ)) ∧ ((∀ k : ℕ, k < (fmBlocks (opFmt t)) → ((opCols t k) ≤ opM)) ∧ ((∀ x : ℕ, x < opS → ((opWid t x) ≤ opM)) ∧ (∀ h : ℕ, h < (fmLegs (opFmt t)) → (∀ x : ℕ, x < opS → (∀ e : ℕ, e < ((fmAt (opFmt t) h (x + (1 : ℕ))) - (fmAt (opFmt t) h x)) → ((opFits t x ((fmAt (opFmt t) h x) + e)) = (1 : ℕ))))))))))) ∧ (((fmLegs (opFmt (0 : ℕ))) = (1 : ℕ)) ∧ (((fmBlocks (opFmt (0 : ℕ))) = (1 : ℕ)) ∧ ((∀ y : ℕ, y < opS → (∀ x : ℕ, x < opS → ((fmEntry (opFmt (0 : ℕ)) (0 : ℕ) y (0 : ℕ) x) = (Nat.cast (if ((y = (0 : ℕ)) ∧ (x = (0 : ℕ))) then (1 : ℕ) else (0 : ℕ)) : ℝ)))) ∧ (∀ j : ℕ, j < opM → (∀ i : ℕ, i < opM → ((opEntry (0 : ℕ) (0 : ℕ) j i) = (Nat.cast (if ((j = (0 : ℕ)) ∧ (i = (0 : ℕ))) then (1 : ℕ) else (0 : ℕ)) : ℝ))))))))))))))

end Ops

end

section -- Ops.ProgGen



/-! Generated from Ops/prog.txt by tools/frag.py. -/
namespace Ops
class Prog where
  wDim (w n : ℕ) : ℕ
  wTab (w h l o : ℕ) : ℝ
  exLen (t k i : ℕ) : ℕ
  exKind (t k i : ℕ) : ℕ
  exMul (t : ℕ) : ℝ
  exOff (t : ℕ) : ℕ
  exTop (t : ℕ) : ℕ
  exInt (a j r : ℕ) : ℕ
export Prog (wDim wTab exLen exKind exMul exOff exTop exInt)
variable [Ops.Layout] [Ops.Prog]



end Ops

end

section -- Ops.Step


/-! The one operation, for any bond type. -/
namespace Ops
noncomputable section
open Finset Matrix

/-- A small table `w h l o`, which is read only below its three sizes. -/
structure Tab where
  (nh nl no : ℕ)
  w : ℕ → ℕ → ℕ → ℝ

/-- A matrix [inner bond, outer bond] for each value of the leg. -/
abbrev Ten (B : Type) := ℕ → Matrix B B ℝ

variable {B : Type} [Fintype B]

def step (W : Tab) (F Y : Ten B) : Ten B := fun o =>
  if o < W.no then ∑ h ∈ range W.nh, ∑ l ∈ range W.nl, W.w h l o • (F h * (Y l)ᵀ) else 0

/-- The start of every sweep, and the dummy item. -/
def unit [Zero B] [DecidableEq B] : Ten B := Pi.single 0 (single 0 0 1)

/-- The squared Frobenius norm of the first `n` leg values. -/
def normSq (n : ℕ) (F : Ten B) : ℝ := ∑ o ∈ range n, ∑ b, ∑ c, F o b c ^ 2

end
end Ops

end

section -- Ops.Defs



/-! What the stored numbers mean, and what the verifier proves. See FORMAT.md. -/
namespace Ops
noncomputable section
open Finset Matrix
open scoped Kronecker BigOperators

/-- `2 ^ 15`, the range of each of the four fields that name a random word. -/
@[irreducible] def nField : ℕ := 32768
/-- `2 ^ 62`, the range of a random word. -/
@[irreducible] def nWord : ℕ := 4611686018427387904

abbrev Key := Fin nField × Fin nField × Fin nField × Fin nField
abbrev Rnd := ℕ → ℕ → ℕ → ℕ → ℕ
/-- tensor, block, row, column, digit. -/
abbrev Raw := ℕ → ℕ → ℕ → ℕ → ℕ → ℕ
/-- block, row, column. -/
abbrev Blocks := ℕ → ℕ → ℕ → ℝ

variable [Layout]

abbrev Bond := Fin opS × Fin opM

def small (f k : ℕ) : Ten (Fin opS) := fun h => of fun y x => if h < fmLegs f then fmEntry f k y h x else 0

def block (M : Blocks) (k : ℕ) : Matrix (Fin opM) (Fin opM) ℝ := of fun j i => M k j i

def dense (f : ℕ) (M : Blocks) : Ten Bond := fun h => ∑ k ∈ range (fmBlocks f), small f k h ⊗ₖ block M k

def digit (raw : Raw) (t k j i p : ℕ) : ℤ :=
  if j < opLen t k i p then (min (raw t k j i p) (opTop t p) : ℕ) - opOff t p else 0

/-- The blocks of tensor `t`, without the digits below `c`. -/
def above (c : ℕ) (raw : Raw) (t : ℕ) : Blocks := fun k j i =>
  opUnit t k i * ∑ p ∈ Ico c (opDigits t), opPlace t p * digit raw t k j i p

def full (raw : Raw) (t : ℕ) : Blocks := above 0 raw t
def kept (raw : Raw) (t : ℕ) : Blocks := above (opCut t) raw t

/-- Tensor `t` as later ops see it. -/
def ten (raw : Raw) (t : ℕ) : Ten Bond := dense (opFmt t) (kept raw t)

def inputs : Raw := fun t k j i p => inRaw t p (opPtr t k i p) (opStride t k i p) j
def input (t : ℕ) : Ten Bond := ten inputs t

variable [Prog]

def tab (w : ℕ) : Tab := ⟨wDim w 0, wDim w 1, wDim w 2, wTab w⟩

/-- The exact result of op `t`. -/
def source (T : ℕ → Ten Bond) (t : ℕ) : Ten Bond :=
  if opTr t = 0 then step (tab (opTab t)) (T (opF t)) (T (opY t)) else fun o => (T (opY t) o)ᵀ

def extra (rnd : Rnd) (t : ℕ) : Blocks := fun k j i =>
  opUnit t k i * if j < exLen t k i then exMul t * (exInt (exKind t k i) j (rnd t k j i) - exOff t) else 0

structure Valid (job : ℕ) (rnd : Rnd) (raw : Raw) : Prop where
  ins : ∀ t < opIns, raw t = inputs t
  op : ∀ t, jobOp job ≤ t → t < jobOp (job + 1) → dense (opFmt t) (full raw t - extra rnd t) = source (ten raw) t

instance : NeZero nField := ⟨by unfold nField; /-> ⊢ 32768 ≠ 0 -/ omega⟩
instance : NeZero nWord := ⟨by unfold nWord; /-> ⊢ 4611686018427387904 ≠ 0 -/ omega⟩
instance : NeZero opS := ⟨by unfold opS; /-> ⊢ max (opSize 0) 1 ≠ 0 -/ omega⟩
instance : NeZero opM := ⟨by unfold opM; /-> ⊢ max (opSize 1) 1 ≠ 0 -/ omega⟩

def key (t k j i : ℕ) : Key := (.ofNat _ t, .ofNat _ k, .ofNat _ j, .ofNat _ i)

def rndOf (ω : Key → Fin nWord) : Rnd := fun t k j i => ω (key t k j i)

def jobs (batch : ℕ → ℕ) (c : ℕ) : Finset ℕ := {j ∈ range opJobs | batch j = c}

def inRound {ι B : Type} (ω : Fin 7 × ι → B) (r : ℕ) (z : ι) : B := ω (.ofNat 7 r, z)

open Classical in
/-- The conclusion of the verifier's theorem. Each batch of jobs is repeated until the product of its results `sk` reaches 1. `luck` is `Glue.spare`. -/
def Proved (luck : ℝ) (cook : ℕ → Rnd → Rnd) (batch : ℕ → ℕ) (sk : ℕ → (ℕ → Blocks) → ℝ) (ran : ℕ → Prop) : Prop :=
  luck.exp * opLevel < 𝔼 ω, if ∀ c < 7, ∃ k < 7, ∃ raw : ℕ → ℕ → Raw, 1 ≤ ∏ r ∈ range (k + 1), ∏ job ∈ jobs batch c, sk job (kept (raw r job)) ∧
    ∀ r ≤ k, ∀ job ∈ jobs batch c, Valid job (cook job (rndOf (inRound ω r))) (raw r job) ∧ ran job then (1 : ℝ) else 0


end
end Ops

end

section -- TN.Tab


/-! Generated from TN/tab.txt by tools/frag.py. -/
namespace TN

noncomputable def tnIs (i : ℕ) (j : ℕ) : ℝ := ((Nat.cast (if (i = j) then (1 : ℕ) else (0 : ℕ)) : ℝ))

noncomputable def tnQ1 (h : ℕ) : ℕ := ((if (h < (2 : ℕ)) then (1 : ℕ) else (if ((h % (4 : ℕ)) = (3 : ℕ)) then (2 : ℕ) else (if ((h % (4 : ℕ)) = (0 : ℕ)) then (0 : ℕ) else (1 : ℕ)))))

noncomputable def tnQ (r : ℕ) (h : ℕ) (g : ℕ) : ℝ := ((if ((g < (2 : ℕ)) ∨ (h ≠ ((g + (1 : ℕ)) + r))) then (0 : ℝ) else (if ((g % (4 : ℕ)) = (2 : ℕ)) then (1 : ℝ) else (if ((g % (4 : ℕ)) = ((3 : ℕ) * r)) then ((1 : ℝ) - ((Nat.cast ((2 : ℕ) * r) : ℝ))) else (0 : ℝ)))))

noncomputable def tnBar (h : ℕ) : ℕ := ((if (h < (2 : ℕ)) then h else (if (h < (18 : ℕ)) then ((19 : ℕ) - h) else ((51 : ℕ) - h))))

noncomputable def tnCs (h : ℕ) : ℝ := ((if ((h % (4 : ℕ)) = (3 : ℕ)) then (-(1 : ℝ)) else (1 : ℝ)))

noncomputable def tnMir (h : ℕ) : ℕ := (((h + (tnQ1 h)) - (1 : ℕ)))

noncomputable def tnFs (h : ℕ) : ℝ := ((if ((h = (1 : ℕ)) ∨ ((18 : ℕ) ≤ h)) then (-(tnCs h)) else (tnCs h)))

noncomputable def tnMul (x : ℕ) (y : ℕ) (p : ℕ) : ℝ := ((if ((x * y) = (0 : ℕ)) then (tnIs p (x + y)) else (if (((x < (3 : ℕ)) ∧ (y = (1 : ℕ))) ∨ ((x = (1 : ℕ)) ∧ (y = (3 : ℕ)))) then ((tnIs p ((x + y) - (1 : ℕ))) + (tnIs p ((x + y) + (3 : ℕ)))) else (if ((x = (3 : ℕ)) ∧ (y = (2 : ℕ))) then ((tnIs p (1 : ℕ)) - (tnIs p (5 : ℕ))) else (if ((x = (2 : ℕ)) ∧ (y = (3 : ℕ))) then ((((tnIs p (0 : ℕ)) - (tnIs p (1 : ℕ))) + (tnIs p (5 : ℕ))) - (tnIs p (8 : ℕ))) else (0 : ℝ))))))

noncomputable def tnCl (n : ℕ) (m : ℕ) (p : ℕ) : ℝ := ((Nat.cast (if (((p % (4 : ℕ)) = (0 : ℕ)) ∨ ((m ≤ (p / (4 : ℕ))) ∧ ((p / (4 : ℕ)) < (m + n)))) then (1 : ℕ) else (if (((p % (4 : ℕ)) = (1 : ℕ)) ∧ ((p / (4 : ℕ)) < m)) then (2 : ℕ) else (0 : ℕ))) : ℝ))

noncomputable def tnMc (s : ℕ) (z : ℕ) (i : ℕ) (j : ℕ) (o : ℕ) : ℝ := ((∑ p ∈ Finset.range (9 : ℕ), (if (o = (min ((((4 : ℕ) * (((i / (4 : ℕ)) + (j / (4 : ℕ))) + (1 : ℕ))) + p) - ((4 : ℕ) * (((6 : ℕ) * s) + z))) ((4 : ℕ) * ((5 : ℕ) - z)))) then ((tnMul (i % (4 : ℕ)) (j % (4 : ℕ)) p) * (tnCl ((5 : ℕ) - z) (((6 : ℕ) * s) + z) (((4 : ℕ) * (((i / (4 : ℕ)) + (j / (4 : ℕ))) + (1 : ℕ))) + p))) else (0 : ℝ))))

noncomputable def tnEta (r : ℕ) (x : ℕ) (p : ℕ) : ℝ := ((if (r = (0 : ℕ)) then (if (x = (4 : ℕ)) then (tnIs p (4 : ℕ)) else ((if (x = (0 : ℕ)) then ((tnIs p (0 : ℕ)) - (tnIs p (4 : ℕ))) else (if (x = (1 : ℕ)) then (((tnIs p (1 : ℕ)) - (tnIs p (0 : ℕ))) - (tnIs p (4 : ℕ))) else (if (x = (2 : ℕ)) then (-(tnIs p (3 : ℕ))) else (tnIs p (2 : ℕ))))) / (2 : ℝ))) else (if (x = (0 : ℕ)) then (tnIs p (1 : ℕ)) else (if (x = (1 : ℕ)) then ((tnIs p (0 : ℕ)) - (tnIs p (4 : ℕ))) else (tnIs p (x % (4 : ℕ)))))))

noncomputable def tnChi (h : ℕ) (s : ℕ) : ℝ := ((if ((s = (1 : ℕ)) ∧ ((h = (1 : ℕ)) ∨ ((18 : ℕ) ≤ h))) then (-(1 : ℝ)) else (1 : ℝ)))

noncomputable def tnCell (h : ℕ) (s : ℕ) : ℕ := (((4 : ℕ) * (if (s = (0 : ℕ)) then ((3 : ℕ) - (((h - (2 : ℕ)) / (4 : ℕ)) % (4 : ℕ))) else (((h - (2 : ℕ)) / (4 : ℕ)) % (4 : ℕ)))))

noncomputable def tnG (h : ℕ) (s : ℕ) (i : ℕ) : ℝ := (let k : ℕ := (tnCell h s); ((tnChi h s) * (if (h < (2 : ℕ)) then (tnIs i ((16 : ℕ) - ((16 : ℕ) * s))) else ((((tnIs (h % (4 : ℕ)) (1 : ℕ)) * (tnIs i ((16 : ℕ) - ((16 : ℕ) * s)))) / (2 : ℝ)) + (((1 : ℝ) - ((Nat.cast ((2 : ℕ) * s) : ℝ))) * (if ((h % (4 : ℕ)) = (2 : ℕ)) then ((tnIs i k) - (tnIs i (k + (4 : ℕ)))) else (if ((h % (4 : ℕ)) = (3 : ℕ)) then (-(tnIs i (k + (2 : ℕ)))) else (if ((h % (4 : ℕ)) = (0 : ℕ)) then ((tnIs i (k + (3 : ℕ))) / (2 : ℝ)) else (((((2 : ℝ) * (tnIs i (k + (1 : ℕ)))) - (tnIs i k)) - (tnIs i (k + (4 : ℕ)))) / (4 : ℝ))))))))))

noncomputable def tnGi (h : ℕ) (s : ℕ) (i : ℕ) : ℝ := (let k : ℕ := (tnCell h s); (((tnChi h s) / (2 : ℝ)) * (if (h < (2 : ℕ)) then ((tnIs (i % (4 : ℕ)) (0 : ℕ)) + ((Nat.cast ((2 : ℕ) * s) : ℝ) * (tnIs (i % (4 : ℕ)) (1 : ℕ)))) else (if ((h % (4 : ℕ)) = (2 : ℕ)) then (if ((2 : ℕ) ≤ (i % (4 : ℕ))) then (0 : ℝ) else (if (i = (k + (1 : ℕ))) then ((1 : ℝ) / (2 : ℝ)) else (Nat.cast (if (i ≤ k) then ((1 : ℕ) - s) else s) : ℝ))) else (((1 : ℝ) - ((Nat.cast ((2 : ℕ) * s) : ℝ))) * (if ((h % (4 : ℕ)) = (3 : ℕ)) then (-(tnIs i (k + (2 : ℕ)))) else ((2 : ℝ) * (tnIs i ((k + (3 : ℕ)) - ((2 : ℕ) * (h % (4 : ℕ))))))))))))

end TN

end

section -- Strip.Tab



/-! Generated from Strip/tab.txt by tools/frag.py. -/
namespace Strip
class Wall where
  wallP (m : ℕ) : ℝ
  wideN : ℕ
  wideX (i o : ℕ) : ℝ
  wideY (o i : ℕ) : ℝ
export Wall (wallP wideN wideX wideY)
variable [Strip.Wall]

noncomputable def stQ1 (d : ℕ) (x : ℕ) : ℕ := ((TN.tnQ1 (if (d = (34 : ℕ)) then x else (x + (1 : ℕ)))))

noncomputable def stQ (d : ℕ) (r : ℕ) (y : ℕ) (x : ℕ) : ℝ := ((if (d = (34 : ℕ)) then (TN.tnQ r y x) else (TN.tnQ r (y + (1 : ℕ)) (x + (1 : ℕ)))))

noncomputable def stF (d : ℕ) (y : ℕ) (x : ℕ) : ℝ := ((if ((d = (34 : ℕ)) ∨ (x = (0 : ℕ))) then ((TN.tnFs x) * (TN.tnIs y (TN.tnMir x))) else ((-(TN.tnCs (x + (1 : ℕ)))) * (TN.tnIs y (((TN.tnMir (x + (1 : ℕ))) + (15 : ℕ)) - ((8 : ℕ) * ((x - (1 : ℕ)) / (4 : ℕ))))))))

noncomputable def stMir1 (d : ℕ) (x : ℕ) : ℕ := ((if (d = (34 : ℕ)) then (TN.tnMir x) else ((TN.tnMir (x + (1 : ℕ))) - (1 : ℕ))))

noncomputable def stBar1 (d : ℕ) (x : ℕ) : ℕ := ((if (d = (34 : ℕ)) then (TN.tnBar (TN.tnMir x)) else (((22 : ℕ) - (TN.tnMir (x + (1 : ℕ)))) % (21 : ℕ))))

noncomputable def stSg1 (d : ℕ) (x : ℕ) : ℝ := ((if ((stQ1 d x) = (0 : ℕ)) then (-(1 : ℝ)) else (1 : ℝ)))

noncomputable def stMir (d : ℕ) (x : ℕ) : ℕ := ((if (d = (441 : ℕ)) then (((21 : ℕ) * (stMir1 (21 : ℕ) (x % (21 : ℕ)))) + (stMir1 (21 : ℕ) (x / (21 : ℕ)))) else (stMir1 d x)))

noncomputable def stBar (d : ℕ) (x : ℕ) : ℕ := ((if (d = (441 : ℕ)) then (((21 : ℕ) * (stBar1 (21 : ℕ) (x / (21 : ℕ)))) + (stBar1 (21 : ℕ) (x % (21 : ℕ)))) else (stBar1 d x)))

noncomputable def stSg (d : ℕ) (x : ℕ) : ℝ := ((if (d = (441 : ℕ)) then ((stSg1 (21 : ℕ) (x / (21 : ℕ))) * (stSg1 (21 : ℕ) (x % (21 : ℕ)))) else (stSg1 d x)))

noncomputable def stJ (d : ℕ) (x : ℕ) (y : ℕ) : ℝ := ((if (y = (stBar d x)) then (stSg d x) else (0 : ℝ)))

noncomputable def stG (x : ℕ) (a : ℕ) : ℝ := (let k : ℕ := ((4 : ℕ) * (((20 : ℕ) - x) / (4 : ℕ))); (if (x = (0 : ℕ)) then (((TN.tnIs a (0 : ℕ)) + (TN.tnIs a (20 : ℕ))) / (2 : ℝ)) else (if ((x % (4 : ℕ)) = (1 : ℕ)) then ((TN.tnIs a k) - (TN.tnIs a (k + (4 : ℕ)))) else (if ((x % (4 : ℕ)) = (2 : ℕ)) then (-(TN.tnIs a (k + (2 : ℕ)))) else (if ((x % (4 : ℕ)) = (3 : ℕ)) then ((TN.tnIs a (k + (3 : ℕ))) / (2 : ℝ)) else ((((((2 : ℝ) * (TN.tnIs a (k + (1 : ℕ)))) - (TN.tnIs a k)) - (TN.tnIs a (k + (4 : ℕ)))) / (4 : ℝ)) + (((TN.tnIs a (20 : ℕ)) - (TN.tnIs a (0 : ℕ))) / (8 : ℝ))))))))

noncomputable def stMsg (m : ℕ) (x : ℕ) : ℝ := ((if (x = (0 : ℕ)) then (1 : ℝ) else (if ((x % (4 : ℕ)) ≠ (0 : ℕ)) then (0 : ℝ) else (if (((4 : ℕ) * m) < x) then ((1 : ℝ) / (2 : ℝ)) else ((-(1 : ℝ)) / (2 : ℝ))))))

noncomputable def stWall (x : ℕ) : ℝ := ((∑ m ∈ Finset.range (6 : ℕ), ((wallP m) * (stMsg m x))))

noncomputable def stS0 (h : ℕ) (a : ℕ) (b : ℕ) : ℝ := ((∑ s ∈ Finset.range (2 : ℕ), (∑ i ∈ Finset.range (17 : ℕ), ((TN.tnMc s (1 : ℕ) a b i) * (TN.tnGi h s i)))))

noncomputable def stS1 (h : ℕ) (a : ℕ) (y : ℕ) : ℝ := ((∑ b ∈ Finset.range (21 : ℕ), ((stG y b) * (stS0 h a b))))

noncomputable def stS (h : ℕ) (x : ℕ) (y : ℕ) : ℝ := ((∑ a ∈ Finset.range (21 : ℕ), ((stG x a) * (stS1 h a y))))

noncomputable def stU (h : ℕ) (x : ℕ) (y : ℕ) : ℝ := (((stSg (21 : ℕ) x) * (stS h (stBar (21 : ℕ) x) y)))

noncomputable def stUt (h : ℕ) (x : ℕ) (y : ℕ) : ℝ := (((stSg (34 : ℕ) h) * (stU (stBar (34 : ℕ) h) x y)))

noncomputable def stRh (g : ℕ) (z : ℕ) (y : ℕ) : ℝ := ((stS g z (stMir (21 : ℕ) y)))

noncomputable def stLh (g : ℕ) (z : ℕ) (x : ℕ) : ℝ := (((stSg (21 : ℕ) z) * (stUt g (stMir (21 : ℕ) x) (stBar (21 : ℕ) z))))

noncomputable def stWU (h : ℕ) (o : ℕ) : ℝ := ((∑ z ∈ Finset.range (21 : ℕ), ((stWall z) * (stU h z o))))

noncomputable def stE2 (h : ℕ) (g : ℕ) (o : ℕ) : ℝ := ((if (g = (34 : ℕ)) then ((stWall (o / (21 : ℕ))) * (stWU h (o % (21 : ℕ)))) else (∑ z ∈ Finset.range (21 : ℕ), ((stRh g z (o / (21 : ℕ))) * (stU h z (o % (21 : ℕ)))))))

noncomputable def stR2 (h : ℕ) (l : ℕ) (g : ℕ) : ℝ := ((∑ z ∈ Finset.range (21 : ℕ), ((stU h (l / (21 : ℕ)) z) * (stLh g z (l % (21 : ℕ))))))

noncomputable def stWide (s : ℕ) (a : ℕ) (b : ℕ) : ℝ := ((if (((21 : ℕ) * wideN) ≤ (if (s = (2 : ℕ)) then b else a)) then (0 : ℝ) else (if (s = (0 : ℕ)) then (wideX b a) else (if (s = (1 : ℕ)) then (wideY a b) else (wideX a b)))))

noncomputable def stNz (s : ℕ) (a : ℕ) (b : ℕ) : ℕ := ((if ((stWide s a b) = (0 : ℝ)) then (0 : ℕ) else (1 : ℕ)))

noncomputable def stRank (s : ℕ) (a : ℕ) (b : ℕ) : ℕ := ((if ((b = (441 : ℕ)) ∨ ((stNz s a b) = (1 : ℕ))) then (∑ c ∈ Finset.range b, (stNz s a c)) else (441 : ℕ)))

noncomputable def stPos (s : ℕ) (a : ℕ) (n : ℕ) : ℕ := (((if (n < (stRank s a (441 : ℕ))) then (∑ b ∈ Finset.range (441 : ℕ), (if ((stRank s a b) = n) then b else (0 : ℕ))) else (0 : ℕ)) % (441 : ℕ)))

noncomputable def stE3 (h : ℕ) (g : ℕ) (o : ℕ) : ℝ := ((∑ n ∈ Finset.range (stRank (0 : ℕ) o (441 : ℕ)), ((stWide (0 : ℕ) o (stPos (0 : ℕ) o n)) * (stE2 h g (stPos (0 : ℕ) o n)))))

noncomputable def stR3 (h : ℕ) (o : ℕ) (g : ℕ) : ℝ := ((∑ n ∈ Finset.range (stRank (1 : ℕ) o (441 : ℕ)), ((stWide (1 : ℕ) o (stPos (1 : ℕ) o n)) * (stR2 h (stPos (1 : ℕ) o n) g))))

noncomputable def stK (n : ℕ) : ℕ := ((if (n = (0 : ℕ)) then (1 : ℕ) else (if (n = (1 : ℕ)) then (21 : ℕ) else (34 : ℕ))))

noncomputable def stI (n : ℕ) : ℕ := ((if (n = (0 : ℕ)) then (34 : ℕ) else (if (n = (1 : ℕ)) then (21 : ℕ) else ((21 : ℕ) * wideN))))

noncomputable def stE (n : ℕ) (h : ℕ) (l : ℕ) (o : ℕ) : ℝ := ((if (n = (0 : ℕ)) then (TN.tnIs h o) else (if (n = (1 : ℕ)) then (stU h l o) else (stE3 h l o))))

noncomputable def stR (n : ℕ) (h : ℕ) (l : ℕ) (o : ℕ) : ℝ := ((if (n = (0 : ℕ)) then (stJ (34 : ℕ) h l) else (if (n = (1 : ℕ)) then (stU h l o) else (stR3 h l o))))

noncomputable def stWallA (n : ℕ) (h : ℕ) (o : ℕ) : ℝ := ((if (n = (0 : ℕ)) then (TN.tnIs h o) else (if (n = (1 : ℕ)) then (stWU h o) else (stE3 h (34 : ℕ) o))))

noncomputable def stWallB (n : ℕ) (o : ℕ) : ℝ := ((if (n = (0 : ℕ)) then (1 : ℝ) else (if (n = (1 : ℕ)) then (stWall o) else (∑ z ∈ Finset.range (21 : ℕ), (∑ x ∈ Finset.range (21 : ℕ), (((stWall z) * (stWall x)) * (stLh o z x)))))))

noncomputable def wDim (w : ℕ) (i : ℕ) : ℕ := (let r : ℕ := (w % (12 : ℕ)); let k : ℕ := (stK (w / (12 : ℕ))); let m : ℕ := (stI (w / (12 : ℕ))); (if (r = (11 : ℕ)) then (0 : ℕ) else (if (i = (0 : ℕ)) then (if ((r < (3 : ℕ)) ∨ ((r = (5 : ℕ)) ∨ (r = (6 : ℕ)))) then (34 : ℕ) else (if ((r = (7 : ℕ)) ∨ (r = (9 : ℕ))) then k else (if (r = (8 : ℕ)) then m else (1 : ℕ)))) else (if (i = (1 : ℕ)) then (if ((r = (0 : ℕ)) ∨ ((r = (4 : ℕ)) ∨ (r = (9 : ℕ)))) then (1 : ℕ) else (if ((r = (1 : ℕ)) ∨ ((r = (6 : ℕ)) ∨ (r = (10 : ℕ)))) then m else k)) else (if ((r = (0 : ℕ)) ∨ ((r = (2 : ℕ)) ∨ ((r = (5 : ℕ)) ∨ (r = (10 : ℕ))))) then m else (if (r = (7 : ℕ)) then (1 : ℕ) else (if (r = (8 : ℕ)) then (34 : ℕ) else k)))))))

noncomputable def wTab (w : ℕ) (h : ℕ) (l : ℕ) (o : ℕ) : ℝ := (let n : ℕ := (w / (12 : ℕ)); let r : ℕ := (w % (12 : ℕ)); (if (r = (0 : ℕ)) then (stWallA n h o) else (if (r = (1 : ℕ)) then ((stSg (34 : ℕ) h) * (stR n (stBar (34 : ℕ) h) l o)) else (if (r = (2 : ℕ)) then (stE n h l o) else (if (r = (3 : ℕ)) then (TN.tnIs o (stMir (stK n) l)) else (if (r = (4 : ℕ)) then (stWallB n o) else (if (r = (5 : ℕ)) then ((stSg (34 : ℕ) h) * (stE n (stBar (34 : ℕ) h) l o)) else (if (r = (6 : ℕ)) then (stR n h l o) else (if (r = (7 : ℕ)) then (stJ (stK n) (stMir (stK n) l) (stMir (stK n) h)) else (if (r = (8 : ℕ)) then (((stSg (34 : ℕ) o) * (stR n (stBar (34 : ℕ) o) h (stBar (stK n) (stMir (stK n) l)))) * (stSg (stK n) (stMir (stK n) l))) else (TN.tnIs (if (r = (9 : ℕ)) then h else l) o)))))))))))

noncomputable def stAt (n : ℕ) (s : ℕ) (legs : ℕ) (t : ℕ) : ℕ := ((((12 : ℕ) * n) + (if (s = (1 : ℕ)) then (if (t = (0 : ℕ)) then (4 : ℕ) else ((6 : ℕ) - (t % (2 : ℕ)))) else (if (t = (0 : ℕ)) then (0 : ℕ) else (if (((legs % (2 : ℕ)) = (0 : ℕ)) ∧ (legs ≤ t)) then (3 : ℕ) else (if ((t % (2 : ℕ)) = (0 : ℕ)) then (2 : ℕ) else (if (s = (0 : ℕ)) then (1 : ℕ) else (6 : ℕ))))))))

noncomputable def stMid (n : ℕ) (legs : ℕ) : ℕ := (((((12 : ℕ) * n) + (7 : ℕ)) + (legs % (2 : ℕ))))

end Strip

end

section -- Strip.FactsGen




/-! Generated from Strip/facts.txt by tools/frag.py. -/
namespace Strip
variable [Strip.Wall]

noncomputable def stPar (d : ℕ) (x : ℕ) : ℝ := ((if (((stQ1 d x) % (2 : ℕ)) = (1 : ℕ)) then (1 : ℝ) else (-(1 : ℝ))))

noncomputable def stTop (d : ℕ) (x : ℕ) : ℕ := ((if (((3 : ℕ) < x) ∧ ((x % (4 : ℕ)) = (if (d = (34 : ℕ)) then (1 : ℕ) else (0 : ℕ)))) then (1 : ℕ) else (0 : ℕ)))

noncomputable def stN (d : ℕ) (y : ℕ) (x : ℕ) : ℝ := (((TN.tnIs x (y - (3 : ℕ))) * (Nat.cast (stTop d y) : ℝ)))

noncomputable def stIc (n : ℕ) : ℕ := ((if (n = (0 : ℕ)) then (34 : ℕ) else (if (n = (1 : ℕ)) then (21 : ℕ) else (441 : ℕ))))

noncomputable def stEc (n : ℕ) (h : ℕ) (l : ℕ) (o : ℕ) : ℝ := ((if (n = (2 : ℕ)) then (stE2 h l o) else (stE n h l o)))

noncomputable def stRc (n : ℕ) (h : ℕ) (l : ℕ) (o : ℕ) : ℝ := ((if (n = (2 : ℕ)) then (stR2 h l o) else (stR n h l o)))

noncomputable def stSigned (d : ℕ) : ℕ := ((if (∀ x : ℕ, x < d → (((stMir d x) < d) ∧ (((stMir d (stMir d x)) = x) ∧ (((stBar d x) < d) ∧ (((stBar d (stBar d x)) = x) ∧ (((stSg d (stBar d x)) = (stSg d x)) ∧ (((stSg d x) * (stSg d x)) = (1 : ℝ)))))))) then (1 : ℕ) else (0 : ℕ)))

noncomputable def stProbe (y : ℕ) (a : ℕ) : ℝ := ((if (y < (21 : ℕ)) then (stG y a) else (((5 : ℝ) * (TN.tnIs a (0 : ℕ))) - ((TN.tnIs (a % (4 : ℕ)) (1 : ℕ)) / (2 : ℝ)))))

noncomputable def stPi (x : ℕ) : ℝ := ((if (x = (0 : ℕ)) then ((5 : ℝ) / (2 : ℝ)) else (if ((x % (4 : ℕ)) = (0 : ℕ)) then (-(1 : ℝ)) else (if ((x % (4 : ℕ)) = (1 : ℕ)) then ((Nat.cast ((6 : ℕ) + x) : ℝ) / (8 : ℝ)) else (0 : ℝ)))))

noncomputable def stOld (h : ℕ) (x : ℕ) (y : ℕ) : ℝ := ((if (y < (21 : ℕ)) then (stU h (stMir (21 : ℕ) x) y) else ((((stPi x) * (TN.tnIs h (1 : ℕ))) - (∑ z ∈ Finset.range (21 : ℕ), ((stPi z) * (stU (if (h < (2 : ℕ)) then ((1 : ℕ) - h) else (if (h < (18 : ℕ)) then (h + (16 : ℕ)) else (h - (16 : ℕ)))) (stMir (21 : ℕ) x) z)))) / (2 : ℝ))))

noncomputable def stNew (h : ℕ) (x : ℕ) (y : ℕ) : ℝ := (((stPar (34 : ℕ) h) * (stUt h x (stMir (21 : ℕ) y))))

noncomputable def stCup (r : ℕ) (c : ℕ) (a : ℕ) : ℝ := ((∑ p ∈ Finset.range (5 : ℕ), (if (a = (((4 : ℕ) * (if (r = (0 : ℕ)) then (min (c / (4 : ℕ)) (4 : ℕ)) else ((4 : ℕ) - (min (c / (4 : ℕ)) (4 : ℕ))))) + p)) then (TN.tnEta r (c - ((4 : ℕ) * (min (c / (4 : ℕ)) (4 : ℕ)))) p) else (0 : ℝ))))

noncomputable def stMul (s : ℕ) (z : ℕ) (i : ℕ) (y : ℕ) (o : ℕ) : ℝ := ((∑ j ∈ Finset.range (21 : ℕ), ((stProbe y j) * (TN.tnMc s z i j o))))

noncomputable def stDn (s : ℕ) (y : ℕ) (c : ℕ) (i : ℕ) : ℝ := ((∑ b ∈ Finset.range (21 : ℕ), ((stCup (1 : ℕ) c b) * (stMul s (1 : ℕ) b y i))))

noncomputable def stUp (s : ℕ) (y : ℕ) (x : ℕ) (i : ℕ) : ℝ := ((∑ h ∈ Finset.range (34 : ℕ), ((stOld h x y) * (TN.tnG h s i))))

noncomputable def stCol (k : ℕ) (h : ℕ) (x : ℕ) (y : ℕ) : ℝ := ((if (k = (0 : ℕ)) then (if (y < (21 : ℕ)) then (∑ z ∈ Finset.range (21 : ℕ), ((stOld h x z) * (stNew (0 : ℕ) z y))) else (stOld h x y)) else (∑ z ∈ Finset.range (21 : ℕ), ((stNew (0 : ℕ) x z) * (stOld h z y)))))

noncomputable def stColQ (k : ℕ) (r : ℕ) (h : ℕ) (x : ℕ) (y : ℕ) : ℝ := (((∑ i ∈ Finset.range (21 : ℕ), ((-(stQ (21 : ℕ) ((2 : ℕ) - (r + (1 : ℕ))) i x)) * (stCol k h i y))) + ((stPar (21 : ℕ) x) * (∑ g ∈ Finset.range (34 : ℕ), ((-(stQ (34 : ℕ) ((2 : ℕ) - (r + (1 : ℕ))) g h)) * (stCol k g x y))))))

noncomputable def stColF (k : ℕ) (h : ℕ) (x : ℕ) (y : ℕ) : ℝ := ((∑ g ∈ Finset.range (34 : ℕ), ((stF (34 : ℕ) g h) * (stCol k g x y))))

def TabFacts : Prop := (∀ n : ℕ, n < (3 : ℕ) → (((stSigned (stK n)) = (1 : ℕ)) ∧ (((stSigned (stIc n)) = (1 : ℕ)) ∧ (∀ y : ℕ, y < (stK n) → (∀ x : ℕ, x < (stK n) → ((∀ r : ℕ, r < (2 : ℕ) → ((((stQ (stK n) r y x) = (0 : ℝ)) ∨ ((((stQ1 (stK n) y) + ((2 : ℕ) * r)) = ((stQ1 (stK n) x) + (1 : ℕ))) ∧ ((((stK n) % (4 : ℕ)) ≤ y) ∧ (((stK n) % (4 : ℕ)) ≤ x)))) ∧ ((∀ s : ℕ, s < (2 : ℕ) → ((∑ i ∈ Finset.range (stK n), ((stQ (stK n) r y i) * (stQ (stK n) s i x))) = (-(∑ i ∈ Finset.range (stK n), ((stQ (stK n) s y i) * (stQ (stK n) r i x)))))) ∧ (((∑ i ∈ Finset.range (stK n), ((stF (stK n) y i) * (stQ (stK n) r i x))) = ((((2 : ℝ) * ((Nat.cast r : ℝ))) - (1 : ℝ)) * (∑ i ∈ Finset.range (stK n), ((stQ (stK n) ((2 : ℕ) - (r + (1 : ℕ))) y i) * (stF (stK n) i x))))) ∧ (((∑ i ∈ Finset.range (stK n), ((-(stQ (stK n) ((2 : ℕ) - (r + (1 : ℕ))) i y)) * (stJ (stK n) i x))) = (∑ i ∈ Finset.range (stK n), ((stJ (stK n) y i) * (stQ (stK n) r i x)))) ∧ ((stQ (stK n) r ((stMir (stK n) y) % (stK n)) ((stMir (stK n) x) % (stK n))) = ((stQ (stK n) ((2 : ℕ) - (r + (1 : ℕ))) y x) * (stPar (stK n) x)))))))) ∧ (((∑ i ∈ Finset.range (stK n), ((stF (stK n) y i) * (stF (stK n) i x))) = ((TN.tnIs y x) * (stPar (stK n) x))) ∧ (((∑ i ∈ Finset.range (stK n), ((stF (stK n) i y) * (stJ (stK n) i x))) = (∑ i ∈ Finset.range (stK n), ((stJ (stK n) y i) * (stF (stK n) i x)))) ∧ ((((stJ (stK n) y x) = (0 : ℝ)) ∨ ((stQ1 (stK n) y) = (stQ1 (stK n) x))) ∧ ((((stQ1 (stK n) ((stMir (stK n) x) % (stK n))) + (stQ1 (stK n) x)) = (2 : ℕ)) ∧ (((stF (stK n) ((stMir (stK n) y) % (stK n)) ((stMir (stK n) x) % (stK n))) = ((stF (stK n) y x) * (stPar (stK n) x))) ∧ (((stJ (stK n) ((stMir (stK n) y) % (stK n)) ((stMir (stK n) x) % (stK n))) = ((stJ (stK n) y x) * (stPar (stK n) x))) ∧ (((∑ i ∈ Finset.range (stK n), ((stQ (stK n) (0 : ℕ) y i) * (stQ (stK n) (1 : ℕ) i x))) = (stN (stK n) y x)) ∧ ((((((∑ i ∈ Finset.range (stK n), ((stN (stK n) y i) * (stN (stK n) x i))) + (∑ i ∈ Finset.range (stK n), ((stN (stK n) i y) * (stN (stK n) i x)))) - (∑ i ∈ Finset.range (stK n), ((∑ k ∈ Finset.range (stK n), ((stQ (stK n) (0 : ℕ) y k) * (stN (stK n) i k))) * (stQ (stK n) (1 : ℕ) i x)))) + (∑ i ∈ Finset.range (stK n), ((∑ k ∈ Finset.range (stK n), ((stQ (stK n) (1 : ℕ) y k) * (stN (stK n) i k))) * (stQ (stK n) (0 : ℕ) i x)))) = ((TN.tnIs y x) - ((TN.tnIs y x) * (if (x < ((stK n) % (4 : ℕ))) then ((1 : ℝ)) else (0 : ℝ))))) ∧ (((stF (stK n) (0 : ℕ) x) = (TN.tnIs (0 : ℕ) x)) ∧ (((stF (stK n) x (0 : ℕ)) = (TN.tnIs x (0 : ℕ))) ∧ (((stF (stK n) y x) = (0 : ℝ)) ∨ ((y = x) ∨ ((((stK n) % (4 : ℕ)) ≤ y) ∧ (((stK n) % (4 : ℕ)) ≤ x)))))))))))))))))))) ∧
  (∀ h : ℕ, h < (34 : ℕ) → (∀ x : ℕ, x < (21 : ℕ) → (∀ y : ℕ, y < (21 : ℕ) → ((((stS h x y) = (0 : ℝ)) ∨ (((stQ1 (21 : ℕ) x) + (stQ1 (21 : ℕ) y)) = ((stQ1 (34 : ℕ) h) + (1 : ℕ)))) ∧ ((∀ r : ℕ, r < (2 : ℕ) → (((∑ i ∈ Finset.range (21 : ℕ), ((stQ (21 : ℕ) r x i) * (stS h i y))) + ((stPar (21 : ℕ) x) * (∑ i ∈ Finset.range (21 : ℕ), ((stQ (21 : ℕ) r y i) * (stS h x i))))) = (∑ g ∈ Finset.range (34 : ℕ), ((stS g x y) * (stQ (34 : ℕ) r g h))))) ∧ (((∑ i ∈ Finset.range (21 : ℕ), ((stF (21 : ℕ) x i) * (∑ k ∈ Finset.range (21 : ℕ), ((stF (21 : ℕ) y k) * (stS h i k))))) = (∑ g ∈ Finset.range (34 : ℕ), ((stS g x y) * (stF (34 : ℕ) g h)))) ∧ (((stS ((stMir (34 : ℕ) h) % (34 : ℕ)) ((stMir (21 : ℕ) y) % (21 : ℕ)) ((stMir (21 : ℕ) x) % (21 : ℕ))) = (stS h x y)) ∧ (((stS (1 : ℕ) (0 : ℕ) (0 : ℕ)) = (0 : ℝ)) ∧ (((stS (0 : ℕ) x (0 : ℕ)) = (TN.tnIs x (0 : ℕ))) ∧ ((stS (0 : ℕ) (0 : ℕ) x) = (TN.tnIs x (0 : ℕ)))))))))))) ∧
  (((∑ m ∈ Finset.range (6 : ℕ), (wallP m)) = (1 : ℝ)) ∧ (∀ m : ℕ, m < (6 : ℕ) → (((0 : ℝ) ≤ (wallP m)) ∧ ((wallP ((5 : ℕ) - m)) = (wallP m))))) ∧
  (∀ x : ℕ, x < (21 : ℕ) → ((((stWall x) = (0 : ℝ)) ∨ ((stQ1 (21 : ℕ) x) = (1 : ℕ))) ∧ ((∀ r : ℕ, r < (2 : ℕ) → ((∑ i ∈ Finset.range (21 : ℕ), ((stQ (21 : ℕ) r x i) * (stWall i))) = (0 : ℝ))) ∧ (((∑ i ∈ Finset.range (21 : ℕ), ((stF (21 : ℕ) x i) * (stWall i))) = (stWall x)) ∧ (((stWall (0 : ℕ)) = (1 : ℝ)) ∧ (((stWall (stMir (21 : ℕ) x)) = (stWall x)) ∧ (((stSg (21 : ℕ) (stMir (21 : ℕ) x)) * (stWall (stBar (21 : ℕ) (stMir (21 : ℕ) x)))) = ((stSg (21 : ℕ) x) * (stWall (stBar (21 : ℕ) x)))))))))) ∧
  (∀ z : ℕ, z < (21 : ℕ) → (∀ x : ℕ, x < (21 : ℕ) → (∀ y : ℕ, y < (21 : ℕ) → (∀ u : ℕ, u < (21 : ℕ) → ((∑ g ∈ Finset.range (34 : ℕ), ((stU g z y) * (stUt g x u))) = (∑ g ∈ Finset.range (34 : ℕ), ((stLh g z x) * (stRh g u y)))))))) ∧
  (∀ g : ℕ, g < (34 : ℕ) → ((∑ y ∈ Finset.range (21 : ℕ), (∑ x ∈ Finset.range (21 : ℕ), ((stRh g x y) * (((stSg (21 : ℕ) y) * (stWall (stBar (21 : ℕ) y))) * ((stSg (21 : ℕ) x) * (stWall (stBar (21 : ℕ) x))))))) = ((stSg (34 : ℕ) g) * (stWallB (2 : ℕ) (stMir (34 : ℕ) (stBar (34 : ℕ) g)))))) ∧
  (∀ n : ℕ, n < (3 : ℕ) → (∀ h : ℕ, h < (34 : ℕ) → (∀ l : ℕ, l < (stK n) → (∀ o : ℕ, o < (stIc n) → ((((stSg (stIc n) o) * (stEc n (stMir (34 : ℕ) h) l (stMir (stIc n) (stBar (stIc n) o)))) = ((stSg (stK n) l) * (stRc n h o (stMir (stK n) (stBar (stK n) l))))) ∧ (((stSg (stK n) (stMir (stK n) l)) * ((stSg (34 : ℕ) (stMir (34 : ℕ) h)) * (stRc n (stBar (34 : ℕ) (stMir (34 : ℕ) h)) o (stBar (stK n) (stMir (stK n) l))))) = ((stSg (stIc n) (stMir (stIc n) o)) * ((stSg (34 : ℕ) h) * (stEc n (stBar (34 : ℕ) h) l (stBar (stIc n) (stMir (stIc n) o))))))))))) ∧
  ((wideN ≤ (21 : ℕ)) ∧ ((∀ s : ℕ, s < (3 : ℕ) → (∀ a : ℕ, a < (441 : ℕ) → (∀ b : ℕ, b < (441 : ℕ) → (((stNz s a b) = (0 : ℕ)) ∨ ((∑ n ∈ Finset.range (stRank s a (441 : ℕ)), (if ((stPos s a n) = b) then (1 : ℕ) else (0 : ℕ))) = (1 : ℕ)))))) ∧ (∀ h : ℕ, h < (34 : ℕ) → (∀ g : ℕ, g < (34 : ℕ) → (∀ i : ℕ, i < (441 : ℕ) → ((stR2 h i g) = (∑ n ∈ Finset.range (stRank (2 : ℕ) i (441 : ℕ)), ((stWide (2 : ℕ) i (stPos (2 : ℕ) i n)) * (stR3 h (stPos (2 : ℕ) i n) g))))))))) ∧
  (∀ x : ℕ, x < (21 : ℕ) → (((stU (0 : ℕ) (0 : ℕ) x) = (TN.tnIs x (0 : ℕ))) ∧ (((stU (0 : ℕ) x (0 : ℕ)) = (TN.tnIs x (0 : ℕ))) ∧ ((stWU (0 : ℕ) x) = (TN.tnIs x (0 : ℕ)))))) ∧
  (∀ w : ℕ, w < (16 : ℕ) → (((w ≠ (0 : ℕ)) ∧ ((w ≠ (2 : ℕ)) ∧ ((w ≠ (3 : ℕ)) ∧ ((w ≠ (6 : ℕ)) ∧ (w ≠ (15 : ℕ)))))) ∨ ((∀ o : ℕ, o < (wDim w (2 : ℕ)) → ((wTab w (0 : ℕ) (0 : ℕ) o) = (TN.tnIs o (0 : ℕ)))) ∧ ((∀ l : ℕ, l < (wDim w (1 : ℕ)) → ((wTab w (0 : ℕ) l (0 : ℕ)) = (TN.tnIs l (0 : ℕ)))) ∧ (∀ h : ℕ, h < (wDim w (0 : ℕ)) → (∀ l : ℕ, l < (wDim w (1 : ℕ)) → (∀ o : ℕ, o < (wDim w (2 : ℕ)) → ((((wTab w h l o) = (0 : ℝ)) ∨ (((stQ1 (wDim w (1 : ℕ)) l) + (stQ1 (wDim w (2 : ℕ)) o)) = ((stQ1 (wDim w (0 : ℕ)) h) + (1 : ℕ)))) ∧ ((∀ r : ℕ, r < (2 : ℕ) → (((∑ i ∈ Finset.range (wDim w (1 : ℕ)), ((-(stQ (wDim w (1 : ℕ)) ((2 : ℕ) - (r + (1 : ℕ))) i l)) * (wTab w h i o))) + ((stPar (wDim w (1 : ℕ)) l) * (∑ i ∈ Finset.range (wDim w (2 : ℕ)), ((stQ (wDim w (2 : ℕ)) r o i) * (wTab w h l i))))) = (∑ g ∈ Finset.range (wDim w (0 : ℕ)), ((wTab w g l o) * (stQ (wDim w (0 : ℕ)) r g h))))) ∧ ((∑ i ∈ Finset.range (wDim w (1 : ℕ)), ((stF (wDim w (1 : ℕ)) i l) * (∑ k ∈ Finset.range (wDim w (2 : ℕ)), ((stF (wDim w (2 : ℕ)) o k) * (wTab w h i k))))) = (∑ g ∈ Finset.range (wDim w (0 : ℕ)), ((wTab w g l o) * (stF (wDim w (0 : ℕ)) g h))))))))))))) ∧
  ((∀ x : ℕ, x < (21 : ℕ) → (((stWall x) = (TN.tnIs x (0 : ℕ))) ∧ ((∑ s ∈ Finset.range (2 : ℕ), (∑ i ∈ Finset.range (21 : ℕ), ((stProbe x i) * (TN.tnCl (0 : ℕ) ((5 : ℕ) * s) i)))) = ((2 : ℝ) * (TN.tnIs x (0 : ℕ)))))) ∧ ((∀ h : ℕ, h < (34 : ℕ) → ((∑ s ∈ Finset.range (2 : ℕ), (∑ i ∈ Finset.range (17 : ℕ), (((TN.tnG h s i) * (if ((i % (4 : ℕ)) < (2 : ℕ)) then (1 : ℝ) else (-(1 : ℝ)))) * (TN.tnCl (0 : ℕ) ((4 : ℕ) * s) i)))) = ((2 : ℝ) * (TN.tnIs h (0 : ℕ))))) ∧ ((∀ h : ℕ, h < (34 : ℕ) → (∀ y : ℕ, y < (21 : ℕ) → (∀ a : ℕ, a < (21 : ℕ) → ((∑ s ∈ Finset.range (2 : ℕ), (∑ i ∈ Finset.range (17 : ℕ), (((TN.tnG h s i) * (if ((i % (4 : ℕ)) < (2 : ℕ)) then (1 : ℝ) else (-(1 : ℝ)))) * (stMul s (0 : ℕ) i y a)))) = ((2 : ℝ) * (∑ x ∈ Finset.range (21 : ℕ), ((stNew h x y) * (stProbe x a)))))))) ∧ ((∀ s : ℕ, s < (2 : ℕ) → (∀ y : ℕ, y < (22 : ℕ) → (∀ a : ℕ, a < (21 : ℕ) → (∀ i : ℕ, i < (17 : ℕ) → (((if (y < (21 : ℕ)) then (1 : ℝ) else ((Nat.cast s : ℝ) - ((1 : ℝ) / (2 : ℝ)))) * ((∑ c ∈ Finset.range (21 : ℕ), ((stCup (0 : ℕ) c a) * (stDn s y c i))) - ((TN.tnIs y (21 : ℕ)) * ((stProbe (21 : ℕ) a) * (TN.tnG (0 : ℕ) s i))))) = (∑ x ∈ Finset.range (21 : ℕ), ((stProbe x a) * (stUp s y x i)))))))) ∧ (∀ k : ℕ, k < (2 : ℕ) → (((stCol k (0 : ℕ) (0 : ℕ) (21 : ℕ)) = ((-(5 : ℝ)) / (4 : ℝ))) ∧ ((∀ y : ℕ, y < (21 : ℕ) → ((stCol k (0 : ℕ) (0 : ℕ) y) = (TN.tnIs (0 : ℕ) y))) ∧ (∀ x : ℕ, x < (21 : ℕ) → (∀ h : ℕ, h < (34 : ℕ) → ((((∑ i ∈ Finset.range (21 : ℕ), ((-(stQ (21 : ℕ) (1 : ℕ) i x)) * (stColQ k (1 : ℕ) h i (21 : ℕ)))) + ((stPar (21 : ℕ) x) * (∑ g ∈ Finset.range (34 : ℕ), ((-(stQ (34 : ℕ) (1 : ℕ) g h)) * (stColQ k (1 : ℕ) g x (21 : ℕ)))))) = ((stCol k h x (0 : ℕ)) - (TN.tnIs (x + h) (0 : ℕ)))) ∧ (∀ y : ℕ, y < (21 : ℕ) → ((((stCol k h x y) = (0 : ℝ)) ∨ (((stQ1 (21 : ℕ) x) + (stQ1 (34 : ℕ) h)) = ((stQ1 (21 : ℕ) y) + (1 : ℕ)))) ∧ ((∀ r : ℕ, r < (2 : ℕ) → ((stColQ k r h x y) = (∑ i ∈ Finset.range (21 : ℕ), ((stCol k h x i) * (-(stQ (21 : ℕ) ((2 : ℕ) - (r + (1 : ℕ))) y i)))))) ∧ ((∑ i ∈ Finset.range (21 : ℕ), ((stF (21 : ℕ) i x) * (stColF k h i y))) = (∑ i ∈ Finset.range (21 : ℕ), ((stCol k h x i) * (stF (21 : ℕ) y i)))))))))))))))))

end Strip

end

section -- Strip.MpsGen






/-! Generated from Strip/mps.txt by tools/frag.py. -/
namespace Strip
class Mps where
  skWidth (w : ℕ) : ℕ
  skMps (w s p : ℕ) : ℕ
  bondQ1 (x : ℕ) : ℕ
  bondG (r : ℕ) (y : ℕ) (x : ℕ) : ℝ
export Mps (skWidth skMps bondQ1 bondG)
variable [Strip.Wall] [Ops.Layout] [Strip.Mps]

noncomputable def bondPar (x : ℕ) : ℝ := ((if (((bondQ1 x) % (2 : ℕ)) = (0 : ℕ)) then (1 : ℝ) else (-(1 : ℝ))))

noncomputable def bondN (y : ℕ) (x : ℕ) : ℝ := ((∑ i ∈ Finset.range Ops.opS, ((bondG (0 : ℕ) y i) * (bondG (1 : ℕ) i x))))

noncomputable def bondT (x : ℕ) : ℝ := ((TN.tnIs (∑ r ∈ Finset.range (2 : ℕ), (∑ i ∈ Finset.range Ops.opS, (if (((bondG r x i) = (0 : ℝ)) ∧ ((bondG r i x) = (0 : ℝ))) then (0 : ℕ) else (1 : ℕ)))) (0 : ℕ)))

noncomputable def mpsG (d : ℕ) (r : ℕ) (y : ℕ) (x : ℕ) : ℝ := ((if (d = (0 : ℕ)) then (bondG r y x) else (if (d = (1 : ℕ)) then (if (r = (2 : ℕ)) then (bondG (2 : ℕ) x y) else (-(bondG ((2 : ℕ) - (r + (1 : ℕ))) x y))) else (if (r = (2 : ℕ)) then (stF (34 : ℕ) y x) else (stQ (34 : ℕ) r y x)))))

noncomputable def mpsNear (d : ℕ) (y : ℕ) (x : ℕ) : ℕ := ((if ((y ≠ x) ∧ (((mpsG d (0 : ℕ) y x) = (0 : ℝ)) ∧ (((mpsG d (1 : ℕ) y x) = (0 : ℝ)) ∧ ((mpsG d (2 : ℕ) y x) = (0 : ℝ))))) then (0 : ℕ) else (1 : ℕ)))

noncomputable def mpsS (f : ℕ) (k : ℕ) (y : ℕ) (h : ℕ) (x : ℕ) : ℝ := ((if (h < (Ops.fmLegs f)) then (Ops.fmEntry f k y h x) else (0 : ℝ)))

noncomputable def mpsLeg (f : ℕ) (k : ℕ) (r : ℕ) (y : ℕ) (h : ℕ) (x : ℕ) : ℝ := ((∑ g ∈ Finset.range (34 : ℕ), (if ((mpsG (2 : ℕ) r h g) = (0 : ℝ)) then (0 : ℝ) else ((mpsG (2 : ℕ) r h g) * (mpsS f k y g x)))))

noncomputable def mpsHom (f : ℕ) (d : ℕ) (k : ℕ) (y : ℕ) (h : ℕ) (x : ℕ) : ℕ := ((if (∀ r : ℕ, r < (3 : ℕ) → ((if (r = (2 : ℕ)) then (∑ i ∈ Finset.range Ops.opS, (if ((bondG (2 : ℕ) x i) = (0 : ℝ)) then (0 : ℝ) else ((bondG (2 : ℕ) x i) * (mpsLeg f k (2 : ℕ) y h i)))) else ((∑ i ∈ Finset.range Ops.opS, (if ((bondG r x i) = (0 : ℝ)) then (0 : ℝ) else ((bondG r x i) * (mpsS f k y h i)))) + ((bondPar x) * (mpsLeg f k r y h x)))) = (∑ i ∈ Finset.range Ops.opS, (if ((mpsG d r i y) = (0 : ℝ)) then (0 : ℝ) else ((mpsG d r i y) * (mpsS f k i h x)))))) then (1 : ℕ) else (0 : ℕ)))

noncomputable def mpsEntry (f : ℕ) (d : ℕ) (g : ℕ) (i : ℕ) (e : ℕ) : ℕ := ((if ((((bondQ1 i) + (stQ1 (34 : ℕ) g)) = ((bondQ1 (Ops.fmRow e)) + (1 : ℕ))) ∧ (∀ h : ℕ, h < (34 : ℕ) → (((mpsNear (2 : ℕ) h g) = (0 : ℕ)) ∨ (∀ x : ℕ, x < Ops.opS → (((mpsNear (0 : ℕ) x i) = (0 : ℕ)) ∨ (∀ y : ℕ, y < Ops.opS → (((mpsNear d (Ops.fmRow e) y) = (0 : ℕ)) ∨ ((mpsHom f d (Ops.fmBlk e) y h x) = (1 : ℕ))))))))) then (1 : ℕ) else (0 : ℕ)))

noncomputable def mpsDag (w : ℕ) (p : ℕ) : ℕ := ((if (p = ((skWidth w) / (2 : ℕ))) then (1 : ℕ) else (0 : ℕ)))

noncomputable def mpsUses (f : ℕ) (d : ℕ) : ℕ := ((∑ w ∈ Finset.range (2 : ℕ), (∑ s ∈ Finset.range (2 : ℕ), (∑ p ∈ Finset.range ((((skWidth w) / (2 : ℕ)) + (1 : ℕ)) - s), (if (((Ops.opFmt (skMps w s p)) = f) ∧ ((mpsDag w p) = d)) then (1 : ℕ) else (0 : ℕ))))))

noncomputable def mpsAt (t : ℕ) (h : ℕ) (y : ℕ) (j : ℕ) (x : ℕ) (i : ℕ) : ℝ := (let a : ℕ := (Ops.fmAt (Ops.opFmt t) h x); (∑ e ∈ Finset.range ((Ops.fmAt (Ops.opFmt t) h (x + (1 : ℕ))) - a), ((Ops.fmVal (a + e)) * (if ((Ops.fmRow (a + e)) = y) then (Ops.opEntry t (Ops.fmBlk (a + e)) j i) else (0 : ℝ)))))

noncomputable def mpsBase (t : ℕ) (h : ℕ) (y : ℕ) : ℕ := ((if (((Ops.fmLegs (Ops.opFmt t)) ≤ h) ∨ (((bondT y) = (0 : ℝ)) ∨ (∀ j : ℕ, j < Ops.opM → (((mpsAt t h y j (0 : ℕ) (0 : ℕ)) = (TN.tnIs ((h + y) + j) (0 : ℕ))) ∧ ((mpsAt t h (0 : ℕ) (0 : ℕ) y j) = (TN.tnIs ((h + y) + j) (0 : ℕ))))))) then (1 : ℕ) else (0 : ℕ)))

noncomputable def mpsLen (w : ℕ) (n : ℕ) (s : ℕ) : ℕ := ((((2 : ℕ) * ((skWidth w) / (2 : ℕ))) + (if (n = (1 : ℕ)) then (1 : ℕ) else ((2 : ℕ) - ((2 : ℕ) * s)))))

noncomputable def mpsItem (w : ℕ) (n : ℕ) (s : ℕ) (t : ℕ) : ℕ := ((skMps w (if (n = (1 : ℕ)) then (t % (2 : ℕ)) else s) (t / (2 : ℕ))))

noncomputable def mpsTerms (w : ℕ) : ℕ := ((if ((w % (12 : ℕ)) = (7 : ℕ)) then (3 : ℕ) else (2 : ℕ)))

noncomputable def mpsStep (w : ℕ) (k : ℕ) (axis : ℕ) (x : ℕ) (y : ℕ) : ℝ := ((if (axis = (0 : ℕ)) then (TN.tnIs (x + y) (0 : ℕ)) else (if (axis = (2 : ℕ)) then (if (k = (0 : ℕ)) then (TN.tnIs x y) else (bondN x y)) else (if (k = (0 : ℕ)) then (∑ i ∈ Finset.range (wDim w (0 : ℕ)), ((stN (wDim w (0 : ℕ)) x i) * (wTab w i y (0 : ℕ)))) else (if (x < ((wDim w (0 : ℕ)) % (4 : ℕ))) then (wTab w x y (0 : ℕ)) else (0 : ℝ))))))

noncomputable def mpsEnd (d : ℕ) (k : ℕ) (axis : ℕ) (x : ℕ) (y : ℕ) : ℝ := ((if (axis = (0 : ℕ)) then ((bondPar x) * (if (k = (0 : ℕ)) then (TN.tnIs x y) else (if (k = (1 : ℕ)) then (bondN x y) else (if (x = y) then (bondT x) else (0 : ℝ))))) else (if (axis = (2 : ℕ)) then (if (k < (2 : ℕ)) then (TN.tnIs x y) else (if (d = (1 : ℕ)) then (bondN x y) else (bondN y x))) else (if (k = (0 : ℕ)) then (∑ i ∈ Finset.range d, ((stJ d x ((stMir d i) % d)) * (stN d y i))) else (if (y < (d % (4 : ℕ))) then (stJ d x ((stMir d y) % d)) else (0 : ℝ))))))

noncomputable def mpsCoef (w : ℕ) (k : ℕ) (axis : ℕ) (x : ℕ) (y : ℕ) : ℝ := ((if ((w % (12 : ℕ)) = (7 : ℕ)) then (mpsEnd (wDim w (0 : ℕ)) k axis x y) else (mpsStep w k axis x y)))

def MpsFacts : Prop := (((bondQ1 (0 : ℕ)) = (8 : ℕ)) ∧ (((bondT (0 : ℕ)) = (1 : ℝ)) ∧ (∀ y : ℕ, y < Ops.opS → (∀ x : ℕ, x < Ops.opS → (((bondG (2 : ℕ) (0 : ℕ) x) = (TN.tnIs (0 : ℕ) x)) ∧ (((bondG (2 : ℕ) x (0 : ℕ)) = (TN.tnIs x (0 : ℕ))) ∧ ((((bondG (2 : ℕ) y x) = (0 : ℝ)) ∨ ((bondT y) = (bondT x))) ∧ ((((((∑ i ∈ Finset.range Ops.opS, ((bondN y i) * (bondN x i))) + (∑ i ∈ Finset.range Ops.opS, ((bondN i y) * (bondN i x)))) - (∑ i ∈ Finset.range Ops.opS, ((∑ k ∈ Finset.range Ops.opS, ((bondG (0 : ℕ) y k) * (bondN i k))) * (bondG (1 : ℕ) i x)))) + (∑ i ∈ Finset.range Ops.opS, ((∑ k ∈ Finset.range Ops.opS, ((bondG (1 : ℕ) y k) * (bondN i k))) * (bondG (0 : ℕ) i x)))) = ((TN.tnIs y x) - ((TN.tnIs y x) * (bondT x)))) ∧ (∀ r : ℕ, r < (2 : ℕ) → (((bondG r (0 : ℕ) x) = (0 : ℝ)) ∧ (((bondG r x (0 : ℕ)) = (0 : ℝ)) ∧ ((((bondG r y x) = (0 : ℝ)) ∨ ((((bondQ1 y) + ((2 : ℕ) * r)) = ((bondQ1 x) + (1 : ℕ))) ∧ (((bondT y) = (0 : ℝ)) ∧ ((bondT x) = (0 : ℝ))))) ∧ (∀ s : ℕ, s < (2 : ℕ) → ((∑ i ∈ Finset.range Ops.opS, ((bondG r y i) * (bondG s i x))) = (-(∑ i ∈ Finset.range Ops.opS, ((bondG s y i) * (bondG r i x)))))))))))))))))) ∧
  (∀ w : ℕ, w < (2 : ℕ) → (∀ s : ℕ, s < (2 : ℕ) → (∀ p : ℕ, p < ((((skWidth w) / (2 : ℕ)) + (1 : ℕ)) - s) → (((skMps w s p) < Ops.opIns) ∧ (((Ops.opFmt (skMps w s p)) < (32768 : ℕ)) ∧ (((mpsUses (Ops.opFmt (skMps w s p)) (mpsDag w p)) ≠ (0 : ℕ)) ∧ (((0 : ℕ) < (Ops.fmLegs (Ops.opFmt (skMps w s p)))) ∧ (∀ h : ℕ, h < (2 : ℕ) → (∀ y : ℕ, y < Ops.opS → ((mpsBase (skMps w s p) h y) = (1 : ℕ))))))))))) ∧
  (∀ f : ℕ, f < (32768 : ℕ) → (∀ d : ℕ, d < (2 : ℕ) → (((mpsUses f d) = (0 : ℕ)) ∨ (∀ h : ℕ, h < (Ops.fmLegs f) → (∀ x : ℕ, x < Ops.opS → (∀ e : ℕ, e < ((Ops.fmAt f h (x + (1 : ℕ))) - (Ops.fmAt f h x)) → ((mpsEntry f d h x ((Ops.fmAt f h x) + e)) = (1 : ℕ)))))))) ∧
  (∀ w : ℕ, w < (2 : ℕ) → ((2 : ℕ) ≤ (skWidth w)))

end Strip

end

section -- Strip.MoveGen







/-! Generated from Strip/move.txt by tools/frag.py. -/
namespace Strip
class Move where
  mpsName (n : ℕ) : ℕ
  bondBar (y : ℕ) : ℕ
  bondSg (y : ℕ) : ℝ
  bondType (y : ℕ) : ℕ
  mpsTwin (k : ℕ) : ℕ
  mpsNeg (k : ℕ) : ℕ
  mpsType (k : ℕ) : ℕ
  mpsDiag (s : ℕ) (a : ℕ) (j : ℕ) : ℕ
  mpsUnit (s : ℕ) : ℝ
export Move (mpsName bondBar bondSg bondType mpsTwin mpsNeg mpsType mpsDiag mpsUnit)
variable [Strip.Wall] [Ops.Layout] [Strip.Mps] [Strip.Move]

noncomputable def mpsC1 : ℕ := (mpsName (0 : ℕ))

noncomputable def mpsBulk : ℕ := (mpsName (1 : ℕ))

noncomputable def mpsC0 : ℕ := (mpsName (2 : ℕ))

noncomputable def mpsMin : ℕ := (mpsName (3 : ℕ))

noncomputable def mpsSide (w : ℕ) (s : ℕ) (p : ℕ) : ℕ := ((if (p < s) then (0 : ℕ) else (if ((p - s) < mpsMin) then (skMps w s (p - s)) else mpsBulk)))

noncomputable def mpsCentre (a : ℕ) (j : ℕ) : ℝ := ((((mpsUnit (0 : ℕ)) * ((-(1 : ℝ)) ^ (mpsDiag (0 : ℕ) a j))) * (Nat.cast (mpsDiag (1 : ℕ) a j) : ℝ)))

noncomputable def mpsW (k : ℕ) (y : ℕ) (h : ℕ) (x : ℕ) : ℝ := (((bondSg y) * (mpsS (Ops.opFmt mpsBulk) k (bondBar y) h x)))

noncomputable def mpsSmall (k : ℕ) (y : ℕ) (h : ℕ) (x : ℕ) : ℕ := ((if (((mpsW (mpsTwin k) x (stMir (34 : ℕ) h) y) = (((-(1 : ℝ)) ^ (mpsNeg k)) * (mpsW k y h x))) ∧ (((bondType y) = (mpsType (mpsTwin k))) ∧ (((bondType x) = (mpsType k)) ∧ ((mpsC1 = (0 : ℕ)) ∨ ((mpsS (Ops.opFmt mpsC1) k y h x) = (mpsW k y h x)))))) then (1 : ℕ) else (0 : ℕ)))

noncomputable def mpsDigit (t : ℕ) (k : ℕ) (j : ℕ) (i : ℕ) (p : ℕ) : ℕ := ((if (((Ops.opCut t) ≤ p) ∧ ((i < (Ops.opCols t k)) ∧ (j < (Ops.opLen t k i p)))) then (min (Ops.inRaw t p (Ops.opPtr t k i p) (Ops.opStride t k i p) j) (Ops.opTop t p)) else (Ops.opOff t p)))

noncomputable def mpsWord (t : ℕ) (k : ℕ) (j : ℕ) (i : ℕ) : ℕ := (((mpsDigit t k j i (0 : ℕ)) + ((Ops.opBase t (0 : ℕ)) * (mpsDigit t k j i (1 : ℕ)))))

noncomputable def mpsZero (t : ℕ) : ℕ := (((Ops.opOff t (0 : ℕ)) + ((Ops.opBase t (0 : ℕ)) * (Ops.opOff t (1 : ℕ)))))

noncomputable def mpsTimes (t : ℕ) (x : ℕ) (sign : ℕ) (size : ℕ) (y : ℕ) : ℕ := (let base : ℕ := (mpsZero mpsBulk); let up : ℕ := (size * (y - base)); let down : ℕ := (size * (base - y)); (if (if ((sign % (2 : ℕ)) = (0 : ℕ)) then ((x + down) = ((mpsZero t) + up)) else ((x + up) = ((mpsZero t) + down))) then (1 : ℕ) else (0 : ℕ)))

noncomputable def mpsBlock (k : ℕ) (j : ℕ) (i : ℕ) : ℕ := (let x : ℕ := (mpsWord mpsBulk k j i); let a : ℕ := (mpsType (mpsTwin k)); (if (((mpsTimes mpsBulk (mpsWord mpsBulk (mpsTwin k) i j) (((mpsNeg k) + (mpsDiag (0 : ℕ) a j)) + (mpsDiag (0 : ℕ) (mpsType k) i)) (1 : ℕ) x) = (1 : ℕ)) ∧ ((mpsC1 = (0 : ℕ)) ∨ ((mpsTimes mpsC1 (mpsWord mpsC1 k j i) (mpsDiag (0 : ℕ) a j) (mpsDiag (1 : ℕ) a j) x) = (1 : ℕ)))) then (1 : ℕ) else (0 : ℕ)))

noncomputable def mpsColumn (k : ℕ) (i : ℕ) : ℕ := (let n : ℕ := (Ops.opCols mpsBulk (mpsTwin k)); (if (if (i < (Ops.opCols mpsBulk k)) then ((∀ p : ℕ, p < (2 : ℕ) → (((Ops.opLen mpsBulk k i p) ≤ n) ∧ ((mpsC1 = (0 : ℕ)) ∨ ((Ops.opLen mpsC1 k i p) ≤ n)))) ∧ (∀ j : ℕ, j < n → ((mpsBlock k j i) = (1 : ℕ)))) else ((mpsC1 = (0 : ℕ)) ∨ ((Ops.opCols mpsC1 k) ≤ i))) then (1 : ℕ) else (0 : ℕ)))

noncomputable def mpsSpot (s : ℕ) (e : ℕ) (h : ℕ) (x : ℕ) : ℕ := ((mpsSmall (Ops.fmBlk e) (if (s = (0 : ℕ)) then (Ops.fmRow e) else (bondBar (Ops.fmRow e))) h x))

def MoveFacts : Prop := (∀ k : ℕ, k < (Ops.fmBlocks (Ops.opFmt mpsBulk)) → (((mpsTwin k) < (Ops.fmBlocks (Ops.opFmt mpsBulk))) ∧ (((mpsTwin (mpsTwin k)) = k) ∧ (∀ i : ℕ, i < Ops.opM → (((Ops.opUnit mpsBulk k i) = ((mpsUnit (1 : ℕ)) * (Nat.cast (mpsDiag (1 : ℕ) (mpsType k) i) : ℝ))) ∧ (((mpsC1 = (0 : ℕ)) ∨ ((Ops.opUnit mpsC1 k i) = ((mpsUnit (0 : ℕ)) * (Ops.opUnit mpsBulk k i)))) ∧ ((mpsColumn k i) = (1 : ℕ)))))))) ∧
  (∀ x : ℕ, x < Ops.opS → (∀ s : ℕ, s < (2 : ℕ) → (∀ h : ℕ, h < (Ops.fmLegs (Ops.opFmt (mpsName s))) → (∀ e : ℕ, e < ((Ops.fmAt (Ops.opFmt (mpsName s)) h (x + (1 : ℕ))) - (Ops.fmAt (Ops.opFmt (mpsName s)) h x)) → ((mpsSpot s ((Ops.fmAt (Ops.opFmt (mpsName s)) h x) + e) h x) = (1 : ℕ)))))) ∧
  (∀ x : ℕ, x < Ops.opS → (((bondBar x) < Ops.opS) ∧ (((bondBar (bondBar x)) = x) ∧ (((bondSg (bondBar x)) = (bondSg x)) ∧ (((bondType (bondBar x)) = (bondType x)) ∧ (∀ i : ℕ, i < Ops.opM → ((∀ y : ℕ, y < Ops.opS → ((mpsAt mpsC0 (0 : ℕ) y i x i) = (if (x = (bondBar y)) then ((bondSg y) * (mpsCentre (bondType y) i)) else (0 : ℝ)))) ∧ (∀ e : ℕ, e < ((Ops.fmAt (Ops.opFmt mpsC0) (0 : ℕ) (x + (1 : ℕ))) - (Ops.fmAt (Ops.opFmt mpsC0) (0 : ℕ) x)) → (∀ j : ℕ, j < Ops.opM → ((j = i) ∨ ((mpsWord mpsC0 (Ops.fmBlk ((Ops.fmAt (Ops.opFmt mpsC0) (0 : ℕ) x) + e)) j i) = (mpsZero mpsC0)))))))))))) ∧
  (((Ops.opDigits mpsC0) = (2 : ℕ)) ∧ (((Ops.opDigits mpsBulk) = (2 : ℕ)) ∧ ((mpsC0 < Ops.opIns) ∧ ((mpsBulk < Ops.opIns) ∧ (((0 : ℕ) < (Ops.fmLegs (Ops.opFmt mpsC0))) ∧ (((0 : ℕ) < mpsMin) ∧ (∀ w : ℕ, w < (2 : ℕ) → ((mpsMin ≤ ((skWidth w) / (2 : ℕ))) ∧ ((∀ p : ℕ, p < ((skWidth w) / (2 : ℕ)) → ((p < mpsMin) ∨ (((skMps w (0 : ℕ) p) = mpsBulk) ∧ ((skMps w (1 : ℕ) p) = mpsBulk)))) ∧ (if (((skWidth w) % (2 : ℕ)) = (0 : ℕ)) then ((skMps w (0 : ℕ) ((skWidth w) / (2 : ℕ))) = mpsC0) else (((skMps w (0 : ℕ) ((skWidth w) / (2 : ℕ))) = mpsC1) ∧ ((mpsC1 ≠ (0 : ℕ)) ∧ (((Ops.opDigits mpsC1) = (2 : ℕ)) ∧ ((Ops.fmBlocks (Ops.opFmt mpsC1)) = (Ops.fmBlocks (Ops.opFmt mpsBulk))))))))))))))))

end Strip

end

section -- Ops.ErrorGen









/-! Generated from Ops/error.txt by tools/frag.py. -/
namespace Ops
class Error where
  foQ (n : ℕ) : ℕ
  foErr (b : ℕ) : ℝ
  foSize (n : ℕ) : ℕ
  foId (b : ℕ) : ℕ
  foData (s : ℕ) (k : ℕ) : ℕ
  foC (k : ℕ) : ℕ
  foPlace (a : ℕ) (j : ℕ) : ℕ
  foSide (side : ℕ) (k : ℕ) : ℕ
  foShape (t : ℕ) (side : ℕ) (a : ℕ) : ℕ
  foStart (t : ℕ) (k : ℕ) : ℕ
  foOwner (n : ℕ) : ℕ
  foMul (t : ℕ) (e : ℕ) (a : ℕ) (i : ℕ) : ℕ
  foBig (t : ℕ) (e : ℕ) : ℝ
  foSmall (c : ℕ) : ℝ
export Error (foQ foErr foSize foId foData foC foPlace foSide foShape foStart foOwner foMul foBig foSmall)
variable [Strip.Wall] [Ops.Layout] [Strip.Mps] [Strip.Move] [Ops.Prog] [Ops.Error]

noncomputable def foNodes : ℕ := (foSize (0 : ℕ))

noncomputable def foFmt : ℕ := (opFmt Strip.mpsBulk)

noncomputable def foK : ℕ := (fmBlocks foFmt)

noncomputable def foT (y : ℕ) : ℕ := (((Strip.bondType y) + (1 : ℕ)))

noncomputable def foD (a : ℕ) (j : ℕ) : ℕ := (((foPlace a j) + (64 : ℕ)))

noncomputable def foW (s : ℕ) (k : ℕ) : ℝ := (((Nat.cast ((foData s k) + (1 : ℕ)) : ℝ) / (281474976710656 : ℝ)))

noncomputable def foV (d : ℕ) (h : ℕ) (y : ℕ) (x : ℕ) : ℝ := ((((foW (d + (2 : ℕ)) h) * (foW (1 : ℕ) y)) * (foW (1 : ℕ) x)))

noncomputable def foHeight (t : ℕ) (k : ℕ) : ℕ := ((foShape t (0 : ℕ) (foSide (0 : ℕ) k)))

noncomputable def foPtr (t : ℕ) (k : ℕ) (i : ℕ) : ℕ := ((((256 : ℕ) * (foStart t k)) + (i * (foHeight t k))))

noncomputable def foNear (w : ℕ) (zero : ℕ) (mul : ℕ) (div : ℕ) (q : ℕ) : ℕ := (let x : ℕ := (((1048576 : ℕ) * div) + ((w - zero) * mul)); let y : ℕ := ((q * div) + ((zero - w) * mul)); (if ((y ≤ x) ∧ (x < (y + div))) then (1 : ℕ) else (0 : ℕ)))

noncomputable def foClose (w : ℕ) (zero : ℕ) (mul : ℕ) (div : ℕ) (q : ℕ) : ℕ := ((if (div < (4398046511104 : ℕ)) then (foNear w zero mul div q) else (if ((|(((((Nat.cast w : ℝ)) - (Nat.cast zero : ℝ)) * (Nat.cast mul : ℝ)) - ((((Nat.cast q : ℝ)) - (1048576 : ℝ)) * (Nat.cast div : ℝ)))|) ≤ (Nat.cast div : ℝ)) then (1 : ℕ) else (0 : ℕ))))

noncomputable def foColumn (t : ℕ) (k : ℕ) (i : ℕ) : ℕ := (let a : ℕ := (foSide (0 : ℕ) k); let b : ℕ := (foSide (1 : ℕ) k); let n : ℕ := (foHeight t k); let p : ℕ := (foPtr t k i); let mul : ℕ := ((foC k) * (foMul t (0 : ℕ) b i)); let div : ℕ := (foMul t (1 : ℕ) b i); let zero : ℕ := (Strip.mpsZero t); (if (((opLen t k i (0 : ℕ)) ≤ n) ∧ (((opLen t k i (1 : ℕ)) ≤ n) ∧ (((n = (0 : ℕ)) ∨ ((Nat.cast ((foMul t (0 : ℕ) b i) * (foD b i)) : ℝ) = (((foBig t (1 : ℕ)) * (opUnit t k i)) * (Nat.cast div : ℝ)))) ∧ (∀ j : ℕ, j < n → ((foClose (Strip.mpsWord t k j i) zero (mul * (foD a j)) div ((foQ (p + j)) % (2097152 : ℕ))) = (1 : ℕ)))))) then (1 : ℕ) else (0 : ℕ)))

noncomputable def pvMac (p : ℕ) (q : ℕ) (n : ℕ) : ℕ := (let six (e : ℕ) : ℕ := (let z : ℕ := (e % (1 : ℕ)); let z1 : ℕ := (e % (1 : ℕ)); let z2 : ℕ := (e % (1 : ℕ)); let p5 : ℕ := (p + (e + (5 : ℕ))); let q5 : ℕ := (q + (e + (5 : ℕ))); let x5Read : ℕ := ((if ((z = (1 : ℕ)) ∧ (z1 = (1 : ℕ))) then (if (z2 = (1 : ℕ)) then (pvJunk z z z z z z z z z z z z z z z z z z z z z z z z z z z z z z z z z z z z z z z z z z z z z z z z z z z z z z z z z z z z z z z z) else (0 : ℕ)) else ((foQ p5) % (2097152 : ℕ)))); let x5 : ℕ := (x5Read); let x4Read : ℕ := ((if ((z = (1 : ℕ)) ∧ (z1 = (1 : ℕ))) then (if (z2  … (3603 more characters)

noncomputable def foSum (p : ℕ) (n : ℕ) : ℝ := (((Nat.cast (∑ j ∈ Finset.range n, ((foQ (p + j)) % (2097152 : ℕ))) : ℝ) - ((524288 : ℝ) * ((Nat.cast n : ℝ)))))

noncomputable def foMean (t : ℕ) (a : ℕ) (i : ℕ) : ℝ := ((if (i < (foShape t (1 : ℕ) a)) then (∑ k ∈ Finset.range foK, (if ((foSide (1 : ℕ) k) = a) then (foSum (foPtr t k i) (foHeight t k)) else (0 : ℝ))) else (0 : ℝ)))

noncomputable def foGram (t : ℕ) (a : ℕ) (i : ℕ) (j : ℕ) : ℕ := ((if ((j ≤ i) ∧ (i < (foShape t (1 : ℕ) a))) then (∑ k ∈ Finset.range foK, (if ((foSide (1 : ℕ) k) = a) then (pvMac (foPtr t k i) (foPtr t k j) (foHeight t k)) else (0 : ℕ))) else (0 : ℕ)))

noncomputable def foTable (c : ℕ) : ℕ := (((((12 : ℕ) * (c / (2 : ℕ))) + ((4 : ℕ) * (c % (2 : ℕ)))) + (2 : ℕ)))

noncomputable def foBoth (e : ℕ) (y : ℕ) (z : ℕ) (g : ℕ) (x : ℕ) : ℝ := ((if ((fmRow e) = y) then ((fmVal e) * (((foW (1 : ℕ) x) * (foW (0 : ℕ) (fmBlk e))) * (fmEntry foFmt (fmBlk e) z g x))) else (0 : ℝ)))

noncomputable def foSS (y : ℕ) (z : ℕ) (h : ℕ) (g : ℕ) : ℝ := ((if ((foT y) ≠ (foT z)) then (0 : ℝ) else (∑ x ∈ Finset.range opS, (∑ e ∈ Finset.range ((fmAt foFmt h (x + (1 : ℕ))) - (fmAt foFmt h x)), (foBoth ((fmAt foFmt h x) + e) y z g x)))))

noncomputable def foAny (y : ℕ) (z : ℕ) (h : ℕ) : ℕ := ((∑ g ∈ Finset.range (34 : ℕ), (if ((foSS y z h g) = (0 : ℝ)) then (0 : ℕ) else (1 : ℕ))))

noncomputable def foDim (c : ℕ) (n : ℕ) : ℕ := ((Strip.wDim (foTable c) n))

noncomputable def foTab (c : ℕ) (o : ℕ) (h : ℕ) (l : ℕ) : ℝ := ((if ((l < (foDim c (1 : ℕ))) ∧ (o < (foDim c (2 : ℕ)))) then (Strip.wTab (foTable c) h l o) else (0 : ℝ)))

noncomputable def foUsed (c : ℕ) (o : ℕ) (h : ℕ) : ℕ := ((∑ l ∈ Finset.range (foDim c (1 : ℕ)), (if ((foTab c o h l) = (0 : ℝ)) then (0 : ℕ) else (1 : ℕ))))

noncomputable def foWW (c : ℕ) (o : ℕ) (p : ℕ) (h : ℕ) (g : ℕ) : ℝ := ((if (((foUsed c o h) = (0 : ℕ)) ∨ ((foUsed c p g) = (0 : ℕ))) then (0 : ℝ) else (∑ l ∈ Finset.range (foDim c (1 : ℕ)), (if ((foTab c o h l) = (0 : ℝ)) then (0 : ℝ) else ((foTab c o h l) * ((foTab c p g l) * (foW ((foDim c (1 : ℕ)) + (2 : ℕ)) l)))))))

noncomputable def foAA (c : ℕ) (o : ℕ) (p : ℕ) (y : ℕ) (z : ℕ) : ℝ := ((if (((foT y) ≠ (foT z)) ∨ ((foDim c (2 : ℕ)) ≤ (max o p))) then (0 : ℝ) else (∑ h ∈ Finset.range (34 : ℕ), (if (((foAny y z h) = (0 : ℕ)) ∨ ((foUsed c o h) = (0 : ℕ))) then (0 : ℝ) else (∑ g ∈ Finset.range (34 : ℕ), (if ((foSS y z h g) = (0 : ℝ)) then (0 : ℝ) else ((foSS y z h g) * (foWW c o p h g))))))))

noncomputable def foRows (t : ℕ) (k : ℕ) : ℕ := ((if (((0 : ℕ) < (opCols t k)) ∧ ((0 : ℕ) < (opCut t))) then (opLen t k (0 : ℕ) (0 : ℕ)) else (0 : ℕ)))

noncomputable def foMass (a : ℕ) (n : ℕ) : ℕ := ((∑ j ∈ Finset.range n, ((foD a j) ^ (2 : ℕ))))

noncomputable def foSlack (t : ℕ) : ℝ := ((∑ p ∈ Finset.range (opCut t), ((opPlace t p) * (Nat.cast (max (opOff t p) ((opTop t p) - (opOff t p))) : ℝ))))

noncomputable def foLost (t : ℕ) (e : ℕ) (y : ℕ) (x : ℕ) : ℝ := (let k : ℕ := (fmBlk e); (if ((fmRow e) = y) then ((|(fmVal e)|) * (((|(opUnit t k (0 : ℕ))|) * (foSlack t)) * (Real.sqrt ((Nat.cast (foMass (foT y) (min (foRows t k) opM)) : ℝ) * ((Nat.cast (foMass (foT x) (min (opCols t k) opM)) : ℝ)))))) else (0 : ℝ)))

noncomputable def foOut (b : ℕ) : ℝ := (let t : ℕ := (foId (b + (1 : ℕ))); let f : ℕ := (opFmt t); (Real.sqrt (∑ h ∈ Finset.range (fmLegs f), (∑ y ∈ Finset.range opS, (∑ x ∈ Finset.range opS, (((∑ e ∈ Finset.range ((fmAt f h (x + (1 : ℕ))) - (fmAt f h x)), (foLost t ((fmAt f h x) + e) y x)) ^ (2 : ℕ)) / (foV (fmLegs f) h y x)))))))

noncomputable def foCert (t : ℕ) : ℕ := ((((opTab t) / (6 : ℕ)) % (4 : ℕ)))

noncomputable def foPlain (t : ℕ) : ℕ := ((if (∀ k : ℕ, k < (fmBlocks (opFmt t)) → (∀ i : ℕ, i < (opCols t k) → (((exLen t k i) = (0 : ℕ)) ∧ (((opScale t k i) = (opScale t k (0 : ℕ))) ∧ (∀ p : ℕ, p < (opCut t) → ((opLen t k i p) ≤ (foRows t k))))))) then (1 : ℕ) else (0 : ℕ)))

noncomputable def foNode (b : ℕ) : ℕ := (let t : ℕ := (foId (b + (1 : ℕ))); let w : ℕ := (opTab t); let g : ℝ := ((foSmall (foCert t)) * (foBig (opF t) (0 : ℕ))); (if (((opTr t) = (0 : ℕ)) ∧ (((opY t) = (foId b)) ∧ (((opF t) < opIns) ∧ (((opFmt (opF t)) = foFmt) ∧ (((fmLegs (opFmt (foId b))) = (Strip.wDim w (1 : ℕ))) ∧ (((fmLegs (opFmt t)) = (Strip.wDim w (2 : ℕ))) ∧ (((foPlain t) = (1 : ℕ)) ∧ (((w = (foTable (foCert t))) ∨ ((foErr b) = (0 : ℝ))) ∧ ((((|g|) * (foErr b)) + (foOut b)) ≤ (foErr (b + (1 : ℕ)))))))))))) then (1 : ℕ) else (0 : ℕ)))

def ErrorFacts : Prop := (((foPlain (0 : ℕ)) = (1 : ℕ)) ∧ ((∀ b : ℕ, b < (foNodes + (1 : ℕ)) → ((0 : ℝ) ≤ (foErr b))) ∧ (∀ b : ℕ, b < foNodes → (((foId (b + (1 : ℕ))) = (0 : ℕ)) ∨ ((foNode b) = (1 : ℕ)))))) ∧
  (((fmLegs foFmt) = (34 : ℕ)) ∧ ((∀ k : ℕ, k < foK → ((1 : ℝ) ≤ ((foW (0 : ℕ) k) * (Nat.cast ((foC k) ^ (2 : ℕ)) : ℝ)))) ∧ (∀ x : ℕ, x < opS → (((foT x) < (7 : ℕ)) ∧ (∀ h : ℕ, h < (34 : ℕ) → (∀ e : ℕ, e < ((fmAt foFmt h (x + (1 : ℕ))) - (fmAt foFmt h x)) → (((foSide (0 : ℕ) (fmBlk ((fmAt foFmt h x) + e))) = (foT (fmRow ((fmAt foFmt h x) + e)))) ∧ ((foSide (1 : ℕ) (fmBlk ((fmAt foFmt h x) + e))) = (foT x))))))))) ∧
  (∀ t : ℕ, t < opIns → (((opFmt t) ≠ foFmt) ∨ (((opDigits t) = (2 : ℕ)) ∧ (((0 : ℝ) < (foBig t (1 : ℕ))) ∧ ((∀ a : ℕ, a < (7 : ℕ) → ((foShape t (1 : ℕ) a) ≤ opM)) ∧ (∀ k : ℕ, k < foK → (((foHeight t k) ≤ opM) ∧ (((opCols t k) ≤ (foShape t (1 : ℕ) (foSide (1 : ℕ) k))) ∧ (∀ i : ℕ, i < (foShape t (1 : ℕ) (foSide (1 : ℕ) k)) → ((foColumn t k i) = (1 : ℕ))))))))))) ∧
  (∀ t : ℕ, t < opIns → (∀ a : ℕ, a < (7 : ℕ) → ((fun (n : ℕ) (m : ℕ → ℕ → ℝ) => … (left out)) (foShape t (1 : ℕ) a) fun i j : ℕ => ((if (i = j) then ((((foBig t (1 : ℕ)) * (foBig t (0 : ℕ))) ^ (2 : ℕ)) - (Nat.cast ((((129 : ℕ) * foK) * opM) * (foShape t (1 : ℕ) a)) : ℝ)) else (0 : ℝ)) - (((129 : ℝ) / (128 : ℝ)) * ((Nat.cast (foGram t a (max i j) (min i j)) : ℝ) - ((1048576 : ℝ) * ((foMean t a i) + (foMean t a j))))))))) ∧
  … (left out)

end Ops

end

section -- Glue.Fast


/-- Because of `Finset.sum_congr`, `simp` visits the inside of n nested sums 2ⁿ times. `flat_sums simp ..` doesn't, but its `+contextual` loses `i ∈ s`. -/
elab "flat_sums " t:tactic : tactic => do
  let put (s) : Lean.CoreM Unit := Lean.modifyEnv (Lean.Meta.congrExtension.ext.modifyState (asyncMode := .local) · fun x =>
    {x with stateStack := x.stateStack.modifyHead ({· with state := s})})
  let s ← Lean.Meta.getSimpCongrTheorems
  put ⟨s.lemmas.insert ``Finset.sum []⟩; Lean.Elab.Tactic.evalTactic t; put s

/-! Two facts whose proofs in Mathlib go through the spectral theorem, which takes a minute to replay. -/
namespace Matrix.PosSemidef
open Finset
open scoped Kronecker
variable {ι κ : Type} [Fintype ι] [Fintype κ] {A : Matrix ι ι ℝ} {B : Matrix κ κ ℝ}

lemma cholesky (h : A.PosSemidef) : ∃ (n : ℕ) (g : Matrix (Fin n) ι ℝ), A = gᵀ * g := by
  classical
  obtain ⟨s, z⟩ : ∃ s : Finset ι, ∀ i ∉ s, ∀ j, A i j = 0 := ⟨univ, fun i e => (e (mem_univ i)).elim⟩
  induction s using Finset.induction generalizing A with
  --> z : ∀ i ∉ ∅, ∀ (j : ι), A i j = 0
  | empty => exact ⟨0, 0, Matrix.ext fun i => z i (notMem_empty i)⟩
  | insert a s _ ih =>
    --> a : ι;  a✝ : a ∉ s
    --> ih : ∀ {A : Matrix ι ι ℝ}, A.PosSemidef → (∀ i ∉ s, ∀ (j : ι), A i j = 0) → ∃ n g, A = gᵀ * g
    --> z : ∀ i ∉ insert a s, ∀ (j : ι), A i j = 0
    have t : Aᵀ = A := h.1
    have q (x) : 0 ≤ x ⬝ᵥ A *ᵥ x := h.dotProduct_mulVec_nonneg x
    have cs (x) : (A a ⬝ᵥ x) ^ 2 ≤ x ⬝ᵥ A *ᵥ x * A a a := by
      have := discrim_le_zero (a := A a a) (b := 2 * A a ⬝ᵥ x) (c := x ⬝ᵥ A *ᵥ x) fun c => (q (c • Pi.single a 1 + x)).trans_eq (by
        --> c : ℝ
        --> ⊢ (c • Pi.single a 1 + x) ⬝ᵥ A *ᵥ (c • Pi.single a 1 + x) = A a a * (c * c) + 2 * A a ⬝ᵥ x * c + x ⬝ᵥ A *ᵥ x
        simp [mulVec_add, mulVec_smul, col, t, dotProduct_comm x (A a), mulVec.eq_1 A x a]; /-> ⊢ c * (c * A a a + A a ⬝ᵥ x) + (c * (fun j => A a j) ⬝ᵥ x + x ⬝ᵥ A *ᵥ x) = … -/ ring)
      --> this : discrim (A a a) (2 * A a ⬝ᵥ x) (x ⬝ᵥ A *ᵥ x) ≤ 0
      rw [discrim] at this; /-> this : (2 * A a ⬝ᵥ x) ^ 2 - 4 * A a a * x ⬝ᵥ A *ᵥ x ≤ 0 -/ linarith
    let v := (√(A a a))⁻¹ • A a
    have e : vecMulVec v v = (A a a)⁻¹ • vecMulVec (A a) (A a) := by
      rw [smul_vecMulVec, vecMulVec_smul, smul_smul, ← mul_inv, Real.mul_self_sqrt h.diag_nonneg]
    have p : (A - vecMulVec v v).PosSemidef := .of_dotProduct_mulVec_nonneg (h.1.sub (transpose_vecMulVec v v)) fun x => by
      --> x : ι → ℝ  ⊢ 0 ≤ star x ⬝ᵥ (A - vecMulVec v v) *ᵥ x
      simpa [e, sub_mulVec, smul_mulVec, vecMulVec_mulVec, dotProduct_comm x (A a), sq, inv_mul_eq_div] using
        div_le_of_le_mul₀ h.diag_nonneg (q x) (cs x)
    obtain ⟨n, g, k⟩ := ih p fun i hi j => by
      --> i : ι;  hi : i ∉ s;  j : ι  ⊢ (A - vecMulVec v v) i j = 0
      simp only [e, Matrix.sub_apply, Matrix.smul_apply, vecMulVec_apply]
      --> ⊢ A i j - (A a a)⁻¹ • (A a i * A a j) = 0
      obtain n | rfl := ne_or_eq i a
      --> n : i ≠ a
      · simp [z i (by simp [n, hi]), ← h.1.apply a i]
      --> z : ∀ i_1 ∉ insert i s, ∀ (j : ι), A i_1 j = 0
      --> cs : ∀ (x : ι → ℝ), (A i ⬝ᵥ x) ^ 2 ≤ x ⬝ᵥ A *ᵥ x * A i i
      --> e : vecMulVec v v = (A i i)⁻¹ • vecMulVec (A i) (A i)  ⊢ A i j - (A i i)⁻¹ • (A i i * A i j) = 0
      by_cases n : A i i = 0
      --> n : A i i = 0
      · simpa [n] using cs (Pi.single j 1)
      --> n : ¬A i i = 0
      · simp [n]
    --> n : ℕ;  g : Matrix (Fin n) ι ℝ;  k : A - vecMulVec v v = gᵀ * g
    refine ⟨n + 1, of (Fin.cons v g), Matrix.ext fun i j => ?_⟩
    --> i j : ι  ⊢ A i j = ((of (Fin.cons v g))ᵀ * of (Fin.cons v g)) i j
    rw [mul_apply, Fin.sum_univ_succ]; /-> ⊢ A i j = (of (Fin.cons v g))ᵀ i 0 * of (Fin.cons v g) 0 j + ∑ i_1, (of (Fin.cons v g))ᵀ i i_1.succ * of (Fin.cons v g) i_1.succ j -/ exact eq_add_of_sub_eq' (congrFun₂ k i j)

protected lemma kron (a : A.PosSemidef) (b : B.PosSemidef) : (A ⊗ₖ B).PosSemidef := by
  obtain ⟨⟨_, f, rfl⟩, _, g, rfl⟩ := And.intro a.cholesky b.cholesky
  --> w✝¹ : ℕ;  f : Matrix (Fin w✝¹) ι ℝ;  a : (fᵀ * f).PosSemidef;  w✝ : ℕ;  g : Matrix (Fin w✝) κ ℝ
  --> b : (gᵀ * g).PosSemidef  ⊢ (kroneckerMap (fun x1 x2 => x1 * x2) (fᵀ * f) (gᵀ * g)).PosSemidef
  rw [mul_kronecker_mul]; /-> ⊢ (kroneckerMap (fun x1 x2 => x1 * x2) fᵀ gᵀ * kroneckerMap (fun x1 x2 => x1 * x2) f g).PosSemidef -/ exact posSemidef_conjTranspose_mul_self (f ⊗ₖ g)

end Matrix.PosSemidef

end

section -- Strip.Defs




/-! The transfer matrix of the strip, and matrix product states. See README.md. -/
namespace Strip
noncomputable section
open Finset Matrix
open Ops (Tab Ten step unit)
open scoped Kronecker

/-- A space with a charge, the supercharges `Q 0 = Q` and `Q 1 = Qb`, and the spin flip. -/
@[ext] structure Mod (ι : Type) where
  q : ι → ℤ
  Q : Fin 2 → Matrix ι ι ℝ
  F : Matrix ι ι ℝ

/-- `(-1) ^ z`. -/
def sg (z : ℤ) : ℝ := if Even z then 1 else -1

section
variable {ι κ : Type} [Fintype ι] [Fintype κ] [DecidableEq ι] [DecidableEq κ] (M : Mod ι) (M' : Mod κ)

def Mod.P : Matrix ι ι ℝ := diagonal fun i => sg (M.q i)
def Mod.N : Matrix ι ι ℝ := M.Q 0 * M.Q 1
def Mod.dag : Mod ι := ⟨M.q, fun r => -(M.Q r.rev)ᵀ, M.Fᵀ⟩
def Mod.tensor : Mod (ι × κ) := ⟨fun p => M.q p.1 + M'.q p.2, fun r => M.Q r ⊗ₖ 1 + M.P ⊗ₖ M'.Q r, M.F ⊗ₖ M'.F⟩

class Mod.Lawful : Prop where
  shift : ∀ r i j, M.Q r i j ≠ 0 → M.q i = M.q j + (1 - 2 * r.1)
  anti : ∀ r s, M.Q r * M.Q s = -(M.Q s * M.Q r)

structure Hom (f : Matrix κ ι ℝ) : Prop where
  q : ∀ o i, f o i ≠ 0 → M'.q o = M.q i
  Q : ∀ r, M'.Q r * f = f * M.Q r
  F : M'.F * f = f * M.F

structure Mod.Null (x : ι → ℝ) : Prop where
  N : ∃ ρ, M.N *ᵥ ρ = x
  q : ∀ i, x i ≠ 0 → M.q i = 0
  F : M.F *ᵥ x = x
end

abbrev Leg := Fin 34
abbrev Edge := Fin 21
abbrev Mat := Matrix Leg Leg ℝ
abbrev Word (L : ℕ) := Fin L → Leg

def mat {m n : ℕ} (f : ℕ → ℕ → ℝ) : Matrix (Fin m) (Fin n) ℝ := of fun i j => f i j

/-- `std 34` is H, and `std 21` is X. -/
def std (d : ℕ) : Mod (Fin d) := ⟨fun x => stQ1 d x - 1, fun r => mat (stQ d r), mat (stF d)⟩
def jM (d : ℕ) : Matrix (Fin d) (Fin d) ℝ := mat (stJ d)
def mir {d : ℕ} (x : Fin d) : Fin d := ⟨stMir d x % d, Nat.mod_lt _ x.pos⟩

variable {L : ℕ}

def kron (G : ℕ → Mat) : Matrix (Word L) (Word L) ℝ := of fun w w' => ∏ i : Fin L, G i (w i) (w' i)

/-- The squared norm in a product metric. -/
def nrm (G : ℕ → Mat) (x : Word L → ℝ) : ℝ := x ⬝ᵥ kron G *ᵥ x

def words (L : ℕ) : Mod (Word L) where
  q w := ∑ i, (std 34).q (w i)
  Q r := ∑ i ∈ range L, kron fun k => if k < i then (std 34).P else if k = i then (std 34).Q r else 1
  F := kron fun _ => (std 34).F

abbrev Null (x : Word L → ℝ) : Prop := (words L).Null x

def mirror (w : Word L) : Word L := fun i => mir (w i.rev)
def eta (L : ℕ) : Matrix (Word L) (Word L) ℝ := kron fun _ => jM 34
def ref (L : ℕ) : Word L → ℝ := Pi.single 0 1

def ginv {ι : Type} [Fintype ι] (N : Matrix ι ι ℝ) : Matrix ι ι ℝ := Classical.epsilon fun h => N * h * N = N

/-- On the range of `N`, `K (N ρ) y = η(ρ, y)`. -/
def K : LinearMap.BilinForm ℝ (Word L → ℝ) := toBilin' (eta L * ginv (words L).N)

def U (h : Leg) : Matrix Edge Edge ℝ := mat (stU h)
def Ut (h : Leg) : Matrix Edge Edge ℝ := mat (stUt h)

section
variable [Wall] (L : ℕ)

def wall : Edge → ℝ := fun x => stWall x

def layer : Matrix (Word L) (Word L) ℝ :=
  of fun w' w => wall ⬝ᵥ (List.ofFn fun i => U (w i) * Ut (w' i)).prod *ᵥ jM 21 *ᵥ wall

def 𝕋 : Matrix (Word L) (Word L) ℝ := (layer L).submatrix mirror id

def resid (ψ : Word L → ℝ) : Word L → ℝ := 𝕋 L *ᵥ ψ - ψ

/-- The Ising energy of one layer is `2.4 * L + 0.8 * rate L`. -/
def rate : ℝ := ∑' n : ℕ, K (resid L (ref L)) (𝕋 L ^ n *ᵥ resid L (ref L))

/-- `f1 - f0` for the state `ref + x`. -/
def estimate (x : Word L → ℝ) : ℝ := 2 * K (resid L (ref L)) x + K x (𝕋 L *ᵥ x) - K x x

def Stable (Φ : (Word L → ℝ) → ℝ) : Prop := ∀ x, Null x → ∀ N, ∑ n ∈ range N, |K x (𝕋 L ^ n *ᵥ x)| ≤ Φ x

def tab (w : ℕ) : Tab := ⟨wDim w 0, wDim w 1, wDim w 2, wTab w⟩
end

/-! Positions count from 0. With `a = L / 2` the tensors are `A 0 .. A (a-1)`, `C = A a` and `B 0 .. B (a-1)`. -/

def nth (w : Word L) (t : ℕ) : Leg := if h : t < L then w ⟨t, h⟩ else 0
def left (w : Word L) : Word (L / 2) := fun i => nth w i
def centre (w : Word L) : Leg := if L % 2 = 0 then 0 else nth w (L / 2)

def glue (f : Word (L / 2) → Word (L / 2) → Leg → ℝ) (w : Word L) : ℝ := f (left w) (left (mirror w)) (centre w)

variable {I : Type} [Fintype I] [DecidableEq I] [Zero I]

def chain (T : ℕ → Matrix I I ℝ) : ℕ → I → ℝ
  | 0 => Pi.single 0 1
  | t + 1 => T t *ᵥ chain T t

def half (A : ℕ → Ten I) (w : Word L) : I → ℝ := chain (fun t => A t (nth w t)) L

def psi (L : ℕ) (A B : ℕ → Ten I) : Word L → ℝ := glue fun l r h => half B r ⬝ᵥ A (L / 2) h *ᵥ half A l

def sweep (W : ℕ → Tab) (F : ℕ → Ten I) : ℕ → Ten I
  | 0 => unit
  | t + 1 => step (W t) (F t) (sweep W F t)

def alt {α : Type} (F G : ℕ → α) (t : ℕ) : α := if t % 2 = 0 then F (t / 2) else G (t / 2)

end
end Strip

end

section -- Ops.NetsGen










/-! Generated from Ops/nets.txt by tools/frag.py. -/
namespace Ops
class Nets where
  foJob (c : ℕ) : ℕ
  foFirst (c : ℕ) (s : ℕ) : ℕ
  foNeed (c : ℕ) (k : ℕ) (m : ℕ) : ℕ
  foKind (c : ℕ) (side : ℕ) (k : ℕ) : ℕ
  foClaim (c : ℕ) (n : ℕ) : ℝ
export Nets (foJob foFirst foNeed foKind foClaim)
variable [Strip.Wall] [Ops.Layout] [Strip.Mps] [Strip.Move] [Ops.Prog] [Ops.Error] [Ops.Nets]

noncomputable def foMid (c : ℕ) : ℝ := (((foClaim c (0 : ℕ)) + (foClaim c (1 : ℕ))))

noncomputable def foRad (c : ℕ) : ℝ := ((foClaim c (2 : ℕ)))

noncomputable def foCentre (w : ℕ) : ℝ := (((foMid (((2 : ℕ) * w) + (1 : ℕ))) - (foMid ((2 : ℕ) * w))))

noncomputable def foRadius (w : ℕ) : ℝ := (((foRad (((2 : ℕ) * w) + (1 : ℕ))) + (foRad ((2 : ℕ) * w))))

noncomputable def foTwo (c : ℕ) : ℕ := (((c + (1 : ℕ)) % (2 : ℕ)))

noncomputable def foLen (c : ℕ) (s : ℕ) : ℕ := ((if (((Strip.skWidth (c / (2 : ℕ))) % (2 : ℕ)) = (0 : ℕ)) then (Strip.skWidth (c / (2 : ℕ))) else (Strip.mpsLen (c / (2 : ℕ)) (c % (2 : ℕ)) s)))

noncomputable def foLast (c : ℕ) (s : ℕ) : ℕ := (((foFirst c s) + (foLen c s)))

noncomputable def foHub (c : ℕ) (n : ℕ) : ℕ := ((if (n < (Strip.skWidth (c / (2 : ℕ)))) then (0 : ℕ) else ((Strip.skWidth (c / (2 : ℕ))) % (2 : ℕ))))

noncomputable def foItem (c : ℕ) (s : ℕ) (n : ℕ) : ℕ := ((if ((foHub c (n + (1 : ℕ))) = (0 : ℕ)) then (Strip.mpsItem (c / (2 : ℕ)) (c % (2 : ℕ)) s n) else Strip.mpsBulk))

noncomputable def foBar (f : ℕ) (y : ℕ) : ℕ := (((if (f = (0 : ℕ)) then y else (Strip.bondBar y)) % opS))

noncomputable def foSg (f : ℕ) (y : ℕ) : ℝ := ((if (f = (0 : ℕ)) then (1 : ℝ) else (Strip.bondSg y)))

noncomputable def foType (f : ℕ) (y : ℕ) : ℕ := ((if (f = (0 : ℕ)) then (0 : ℕ) else (foT y)))

noncomputable def foGain (a : ℕ) (j : ℕ) : ℝ := ((if (a = (0 : ℕ)) then (1 : ℝ) else (Strip.mpsCentre (a - (1 : ℕ)) j)))

noncomputable def foDual (f : ℕ) (a : ℕ) (j : ℕ) : ℝ := (((foGain f j) / (Nat.cast (foD a j) : ℝ)))

noncomputable def foRatio (f : ℕ) (a : ℕ) (b : ℕ) : ℝ := ((Real.sqrt (Real.sqrt (Real.sqrt (∑ j ∈ Finset.range opM, ((|((foDual f a j) / (Nat.cast (foD b j) : ℝ))|) ^ (8 : ℕ)))))))

noncomputable def foPos (c : ℕ) (s : ℕ) (back : ℕ) (e : ℕ) (h : ℕ) (y : ℕ) (x : ℕ) : ℕ := ((if (((Strip.skWidth (c / (2 : ℕ))) % (2 : ℕ)) < (c % (2 : ℕ))) then (if (e = (0 : ℕ)) then (Strip.stMir (21 : ℕ) h) else (if (e = (1 : ℕ)) then (foBar back x) else (foBar ((1 : ℕ) - back) y))) else (if (e = (0 : ℕ)) then h else (if (e = (1 : ℕ)) then (foBar ((1 : ℕ) - s) y) else (foBar ((foTwo c) - s) x)))))

noncomputable def foBack (c : ℕ) (s : ℕ) (h : ℕ) (y : ℕ) (x : ℕ) : ℕ := (let l : ℕ := (foPos c s (0 : ℕ) (0 : ℕ) h y x); let u : ℕ := (foPos c s (0 : ℕ) (1 : ℕ) h y x); let v : ℕ := (foPos c s (0 : ℕ) (2 : ℕ) h y x); (if ((l < (fmLegs (opFmt (foId (foLast c s))))) ∧ (((foPos c s (1 : ℕ) (0 : ℕ) l u v) = h) ∧ (((foPos c s (1 : ℕ) (1 : ℕ) l u v) = y) ∧ ((foPos c s (1 : ℕ) (2 : ℕ) l u v) = x)))) then (1 : ℕ) else (0 : ℕ)))

noncomputable def foLine (n : ℕ) (s : ℕ) (k : ℕ) (axis : ℕ) (x : ℕ) : ℝ := (let m : ℕ := (if (axis = (1 : ℕ)) then (Strip.wDim (((12 : ℕ) * n) + (7 : ℕ)) (0 : ℕ)) else opS); (if (x < m) then (∑ y ∈ Finset.range m, (|(Strip.mpsCoef (((12 : ℕ) * n) + (7 : ℕ)) k axis (if (s = (0 : ℕ)) then x else y) (if (s = (0 : ℕ)) then y else x))|)) else (0 : ℝ)))

noncomputable def foRow (t : ℕ) (k : ℕ) (a : ℕ) : ℝ := ((Real.sqrt (∑ i ∈ Finset.range opM, (((opEntry t k (0 : ℕ) i) / (Nat.cast (foD a i) : ℝ)) ^ (2 : ℕ)))))

noncomputable def foUsual (t : ℕ) (k : ℕ) (a : ℕ) : ℕ := ((if (((opFmt t) = foFmt) ∧ (((foSide (0 : ℕ) k) = (1 : ℕ)) ∧ ((foSide (1 : ℕ) k) = a))) then (1 : ℕ) else (0 : ℕ)))

noncomputable def foOwn (t : ℕ) (k : ℕ) (a : ℕ) : ℝ := ((if ((foUsual t k a) = (1 : ℕ)) then (foRow t k a) else (0 : ℝ)))

noncomputable def foLink (c : ℕ) (s : ℕ) (n : ℕ) (t : ℕ) : ℕ := ((if (((jobOp (foJob c)) ≤ t) ∧ ((t < (jobOp ((foJob c) + (1 : ℕ)))) ∧ (((opTab t) = (Strip.stAt (c % (2 : ℕ)) (2 : ℕ) (Strip.skWidth (c / (2 : ℕ))) n)) ∧ ((opF t) = (foItem c s n))))) then (1 : ℕ) else (0 : ℕ)))

def NetsFacts : Prop := (((0 : ℝ) ≤ opLevel) ∧ (((Strip.bondBar (0 : ℕ)) = (0 : ℕ)) ∧ ((((Strip.bondSg (0 : ℕ)) * (Strip.mpsCentre (Strip.bondType (0 : ℕ)) (0 : ℕ))) = (1 : ℝ)) ∧ (∀ c : ℕ, c < (4 : ℕ) → (((foJob c) < opJobs) ∧ ((∀ s : ℕ, s < ((foTwo c) + (1 : ℕ)) → (((foId (foFirst c s)) = (0 : ℕ)) ∧ (((foLast c s) ≤ foNodes) ∧ (∀ n : ℕ, n < (foLen c s) → ((foLink c s n (foId (((foFirst c s) + n) + (1 : ℕ)))) = (1 : ℕ)))))) ∧ ((∀ k : ℕ, k < (Strip.mpsTerms (((12 : ℕ) * (c % (2 : ℕ))) + (3 : ℕ))) → (∀ l : ℕ, l < (Strip.wDim (((12 : ℕ) * (c % (2 : ℕ))) + (3 : ℕ)) (1 : ℕ)) → (∀ x : ℕ, x < opS → (((Strip.mpsCoef (((12 : ℕ) * (c % (2 : ℕ))) + (3 : ℕ)) k (1 : ℕ) (0 : ℕ) l) = (0 : ℝ)) ∨ ((Strip.mpsCoef (((12 : ℕ) * (c % (2 : ℕ))) + (3 : ℕ)) k (2 : ℕ) (0 : ℕ) x) = (0 : ℝ)))))) ∧ (∀ s : ℕ, s < (2 : ℕ) → (∀ h : ℕ, h < (Strip.wDim (((12 : ℕ) * (c % (2 : ℕ))) + (7 : ℕ)) (0 : ℕ)) → (∀ y : ℕ, y < opS → (∀ x : ℕ, x < opS → (((foBack c (if (s = (0 : ℕ)) then (0 : ℕ) else (foTwo c)) h y x) = (1 : ℕ)) ∧ ((∑ k ∈ Finset.range (3 : ℕ), ((foLine (c % (2 : ℕ)) s k (0 : ℕ) y) * ((foLine (c % (2 : ℕ)) s k (1 : ℕ) h) * (foLine (c % (2 : ℕ)) s k (2 : ℕ) x)))) ≤ (1 : ℝ))))))))))))))

end Ops

end

section -- Ops.VerifyGen




/-! Generated from Ops/verify.txt by tools/frag.py. -/
namespace Ops
class Run where
  job : ℕ
  rnd (t k j i : ℕ) : ℕ
  vfCh (n : ℕ) : ℕ
  pvRaw (s n r : ℕ) : ℕ
export Run (job rnd vfCh pvRaw)
variable [Ops.Layout] [Ops.Prog] [Ops.Run]

noncomputable def vfAt (a : ℕ) (b : ℕ) (g : ℕ) : ℕ := ((((a % (1099511627776 : ℕ)) + (((g / (4 : ℕ)) % (4096 : ℕ)) * (b % (4294967296 : ℕ)))) + (((g % (4 : ℕ)) * (4 : ℕ)) * (b / (4294967296 : ℕ)))))

noncomputable def vfRaw (t : ℕ) (p : ℕ) (a : ℕ) (b : ℕ) (j : ℕ) (r : ℕ) : ℕ := ((if (t < opIns) then (inRaw t p a b j) else (if (a < (1099511627776 : ℕ)) then (exInt (exKind t a b) j (rnd t a j b)) else (pvRaw (a / (1099511627776 : ℕ)) ((vfAt a b (j / (4 : ℕ))) + ((j % (4 : ℕ)) * (b / (4294967296 : ℕ)))) r))))

noncomputable def vfGet (t : ℕ) (k : ℕ) (j : ℕ) (i : ℕ) : ℝ := (((opUnit t k i) * (∑ p ∈ Finset.range (opDigits t), (if (((opCut t) ≤ p) ∧ ((i < (opCols t k)) ∧ (j < (opLen t k i p)))) then ((opPlace t p) * (((Nat.cast (min (vfRaw t p (opPtr t k i p) (opStride t k i p) j (0 : ℕ)) (opTop t p)) : ℝ)) - (Nat.cast (opOff t p) : ℝ))) else (0 : ℝ)))))

noncomputable def vfVec (c : ℕ) (j : ℕ) : ℕ := ((((vfCh (((5 : ℕ) * j) + c)) % (4611686018427387904 : ℕ)) / (16777216 : ℕ)))

noncomputable def vfU (n : ℕ) : ℕ := ((vfVec (n % (2 : ℕ)) (n / (2 : ℕ))))

noncomputable def vfSum (c : ℕ) (n : ℕ) : ℝ := ((∑ j ∈ Finset.range n, ((Nat.cast (vfVec c j) : ℝ))))

noncomputable def vfSmall (c : ℕ) (y : ℕ) : ℝ := ((Nat.cast (vfVec (c + (2 : ℕ)) y) : ℝ))

noncomputable def vfCoef (c : ℕ) (e : ℕ) : ℝ := (((fmVal e) * (vfSmall c (fmRow e))))

noncomputable def vfLo (x : ℕ) : ℕ := ((x % (2097152 : ℕ)))

noncomputable def vfMid (x : ℕ) : ℕ := (((x / (2097152 : ℕ)) % (2097152 : ℕ)))

noncomputable def vfHi (x : ℕ) : ℕ := (((x / (2097152 : ℕ)) / (2097152 : ℕ)))

noncomputable def vfShift : ℝ := ((4398046511104 : ℝ))

noncomputable def vfJoin (x : ℕ) (y : ℕ) (z : ℕ) : ℝ := (let u : ℕ := (y + (x / (2097152 : ℕ))); ((((Nat.cast (z + (u / (2097152 : ℕ))) : ℝ)) * vfShift) + (Nat.cast (((vfLo u) * (2097152 : ℕ)) + (vfLo x)) : ℝ)))

noncomputable def vfDot (c : ℕ) (t : ℕ) (k : ℕ) (i : ℕ) (p : ℕ) (n : ℕ) (m : ℕ) : ℝ := (let a : ℕ := (opPtr t k i p); let b : ℕ := (opStride t k i p); let top : ℕ := (opTop t p); let off : ℕ := (opOff t p); let size : ℕ := (max n m); let kind : ℕ := (if (m = (0 : ℕ)) then (0 : ℕ) else (exKind t k i)); let mid : ℕ := (if (m = (0 : ℕ)) then (0 : ℕ) else (exOff t)); let word (j : ℕ) : ℕ := (let r : ℕ := (if (j < m) then (rnd t k j i) else (0 : ℕ)); (if (j < size) then ((if (j < n) then ((top - (min (vfRaw t p a b j r) top)) + off) else top) + (if (j < m) then (exInt kind j r) else mid)) else (0 : … (23637 more characters)

noncomputable def vfDigit (c : ℕ) (t : ℕ) (k : ℕ) (i : ℕ) (p : ℕ) (n : ℕ) (m : ℕ) : ℝ := ((if ((n + m) = (0 : ℕ)) then (0 : ℝ) else ((opPlace t p) * (vfDot c t k i p (min n opM) (min m opM)))))

noncomputable def vfCol (c : ℕ) (t : ℕ) (k : ℕ) (i : ℕ) : ℝ := (let lo : ℕ := (opCut t); ((opScale t k i) * (∑ p ∈ Finset.range ((opDigits t) - lo), (vfDigit c t k i (lo + p) (opLen t k i (lo + p)) (0 : ℕ)))))

noncomputable def vfRest (c : ℕ) (t : ℕ) (k : ℕ) (i : ℕ) : ℝ := (let lo : ℕ := (opCut t); ((opScale t k i) * (∑ p ∈ Finset.range (max lo (1 : ℕ)), (vfDigit c t k i p (if (p < lo) then (opLen t k i p) else (0 : ℕ)) (if (p = (0 : ℕ)) then (exLen t k i) else (0 : ℕ))))))

noncomputable def vfKey (n : ℕ) : ℕ := ((opKey job n))

noncomputable def vfCache (n : ℕ) : ℝ := (let x : ℕ := (vfKey n); (vfCol (x / (281474976710656 : ℕ)) ((x / (4294967296 : ℕ)) % (65536 : ℕ)) ((x / (65536 : ℕ)) % (65536 : ℕ)) (x % (65536 : ℕ))))

noncomputable def vfKept (c : ℕ) (t : ℕ) (k : ℕ) (i : ℕ) : ℝ := (let n : ℕ := ((opSlot job c t k) + i); let x : ℕ := (vfKey n); (if (((x / (281474976710656 : ℕ)) = c) ∧ ((((x / (4294967296 : ℕ)) % (65536 : ℕ)) = t) ∧ ((((x / (65536 : ℕ)) % (65536 : ℕ)) = k) ∧ ((x % (65536 : ℕ)) = i)))) then (vfCache n) else (vfCol c t k i)))

noncomputable def vfTotal (c : ℕ) (e : ℕ) (t : ℕ) : ℝ := (let f : ℕ := (opFmt t); let total (k : ℕ) : ℝ := ((∑ i ∈ Finset.range (opCols t k), (((vfKept c t k i) + (if (e = (0 : ℕ)) then (0 : ℝ) else (vfRest c t k i))) * (Nat.cast (vfU (((2 : ℕ) * i) + ((1 : ℕ) - c))) : ℝ)))); let term (a : ℕ) (b : ℕ) : ℝ := ((∑ n ∈ Finset.range (b - a), ((vfCoef c (a + n)) * (total (fmBlk (a + n)))))); (∑ o ∈ Finset.range (fmLegs f), ((Nat.cast (vfVec (4 : ℕ) o) : ℝ) * (∑ x ∈ Finset.range opS, ((term (fmAt f o x) (fmAt f o (x + (1 : ℕ)))) * (vfSmall ((1 : ℕ) - c) x))))))

noncomputable def vfGather (c : ℕ) (t : ℕ) (h : ℕ) (x : ℕ) (i : ℕ) : ℝ := (let f : ℕ := (opFmt t); let term (e : ℕ) : ℝ := (let k : ℕ := (fmBlk e); (if (i < (opCols t k)) then ((vfCoef c e) * (vfKept c t k i)) else (0 : ℝ))); let terms (a : ℕ) : ℝ := ((∑ n ∈ Finset.range ((fmAt f h (x + (1 : ℕ))) - a), (term (a + n)))); (if (h < (fmLegs f)) then (terms (fmAt f h x)) else (0 : ℝ)))

noncomputable def vfGood (r : ℕ) (c : ℕ) (w : ℕ) (f : ℕ) (g : ℕ) : ℕ := (let m : ℕ := (opWide f opS); let width (x : ℕ) (l : ℕ) : ℕ := ((if (((fmAt g l (x + (1 : ℕ))) - (fmAt g l x)) = (0 : ℕ)) then (0 : ℕ) else (opWid f x))); let weight (l : ℕ) (h : ℕ) : ℝ := ((∑ o ∈ Finset.range (wDim w (2 : ℕ)), (if ((wTab w h l o) = (0 : ℝ)) then (0 : ℝ) else ((wTab w h l o) * (Nat.cast (vfVec (4 : ℕ) o) : ℝ))))); let row (x : ℕ) (i : ℕ) (h : ℕ) : ℝ := ((if (i < (opWid f x)) then (vfGather c f h x i) else (0 : ℝ))); let left (x : ℕ) (i : ℕ) (l : ℕ) : ℝ := ((if (i < (width x l)) then (∑ h ∈ Finset.range (wDim w (0 : ℕ)), ((weight l h) * (row x i h))) else (0 : ℝ))); let step (y : ℕ) : ℝ := ((∑ x ∈ Finset.range opS, (∑ l ∈ Finset.range (wDim w (1 : ℕ)), (∑ i ∈ Finset.range (min (width x l) (opWid y x)), ((left x i l) * (vfGather ((1 : ℕ) - c) y l x i)))))); let good (t : ℕ) : ℕ := ((if (((jobOp (job + (1 : ℕ))) ≤ t) ∨ (((opLike t) ≠ r) ∨ (((((opSide t) % (2 : ℕ)) = c) ∧ (((opTab t) = w) ∧ (((opF t) = f) ∧ (((opFmt (opY t)) = g) ∧ (((exMul t) = (1 : ℝ)) ∧ ((vfTotal c (1 : ℕ) t) = (if ((opTr t) = (0 : ℕ)) then (((opDen t) / ((opDen f) * (opDen (opY t)))) * (step (opY t))) else (((opDen t) / (opDen (opY t))) * (vfTotal ((1 : ℕ) - c) (0 : ℕ) (opY t)))))))))) ∨ (((Nat.cast t : ℝ)) < (0 : ℝ))))) then (1 : ℕ) else (0 : ℕ))); (if (∀ a : ℕ, a < ((((jobOp (job + (1 : ℕ))) - r) / (49 : ℕ)) + (1 : ℕ)) → (∀ b : ℕ, b < (7 : ℕ) → (∀ e : ℕ, e < (7 : ℕ) → ((good ((r + ((7 : ℕ) * (((7 : ℕ) * a) + b))) + e)) = (1 : ℕ))))) then (1 : ℕ) else (0 : ℕ)))

noncomputable def vfOp (t : ℕ) : ℕ := (let r : ℕ := (opLike t); (if (((jobOp (job + (1 : ℕ))) ≤ t) ∨ ((((jobOp job) ≤ r) ∧ ((r < t) ∧ ((opLike r) = r))) ∨ ((r = t) ∧ ((vfGood t ((opSide t) % (2 : ℕ)) (opTab t) (opF t) (opFmt (opY t))) = (1 : ℕ))))) then (1 : ℕ) else (0 : ℕ)))

noncomputable def vfOk : ℕ := ((if (∀ a : ℕ, a < ((((jobOp (job + (1 : ℕ))) - (jobOp job)) / (49 : ℕ)) + (1 : ℕ)) → (∀ b : ℕ, b < (7 : ℕ) → (∀ c : ℕ, c < (7 : ℕ) → ((vfOp (((jobOp job) + ((7 : ℕ) * (((7 : ℕ) * a) + b))) + c)) = (1 : ℕ))))) then (1 : ℕ) else (0 : ℕ)))

end Ops

end

section -- Ops.EnergyGen












/-! Generated from Ops/energy.txt by tools/frag.py. -/
namespace Ops
variable [Strip.Wall] [Ops.Layout] [Strip.Mps] [Strip.Move] [Ops.Prog] [Ops.Error] [Ops.Nets] [Ops.Run]

noncomputable def foDigit (t : ℕ) (p : ℕ) (a : ℕ) (b : ℕ) (top : ℕ) (off : ℕ) (j : ℕ) : ℝ := (let x : ℕ := (min (vfRaw t p a b j (0 : ℕ)) top); (if (off ≤ x) then (Nat.cast (x - off) : ℝ) else (-((Nat.cast (off - x) : ℝ)))))

noncomputable def foDot (tr : ℕ) (f : ℕ) (g : ℕ) (t : ℕ) (k : ℕ) (s : ℕ) (m : ℕ) : ℝ := (let digits (p : ℕ) (q : ℕ) (top : ℕ) (off : ℕ) (top1 : ℕ) (off1 : ℕ) (n : ℕ) : ℝ := (let other (j : ℕ) (e : ℕ) : ℕ := ((if (e = (0 : ℕ)) then (opLen s m j q) else (if (e = (1 : ℕ)) then (opPtr s m j q) else (opStride s m j q)))); let column (i : ℕ) (a : ℕ) (b : ℕ) : ℝ := (let term (j : ℕ) (j1 : ℕ) (i1 : ℕ) : ℝ := ((if ((i1 < n) ∧ (j1 < (other i1 (0 : ℕ)))) then (((foGain f j) * (foDigit t p a b top off j)) * (foDigit s q (other i1 (1 : ℕ)) (other i1 (2 : ℕ)) top1 off1 j1)) else (0 : ℝ))); (∑ j ∈ Finset.range (min (opLen t k i p) (if (tr = (0 : ℕ)) then (1 : ℕ) else opM)), (if (tr = (0 : ℕ)) then (term j j i) else (term j i j)))); (((opPlace t p) * (opPlace s q)) * (∑ i ∈ Finset.range (opCols t k), (((opScale t k i) * (foGain g i)) * (column i (opPtr t k i p) (opStride t k i p)))))); let pair (p : ℕ) (q : ℕ) : ℝ := ((digits p q (opTop t p) (opOff t p) (opTop s q) (opOff s q) (opCols s m))); (((opUnit s m (0 : ℕ)) / (opDen t)) * (∑ p ∈ Finset.range ((opDigits t) - (opCut t)), (∑ q ∈ Finset.range ((opDigits s) - (opCut s)), (pair ((opCut t) + p) ((opCut s) + q))))))

noncomputable def foTrace (c : ℕ) (k : ℕ) (m : ℕ) : ℝ := ((if (((foJob c) = job) ∧ ((foNeed c k m) = (1 : ℕ))) then (foDot (1 : ℕ) (foKind c (0 : ℕ) k) (foKind c (0 : ℕ) m) (foId (foLast c (0 : ℕ))) k (foId (foLast c (0 : ℕ))) m) else (0 : ℝ)))

noncomputable def foKnown (c : ℕ) (tr : ℕ) (f : ℕ) (g : ℕ) (t : ℕ) (k : ℕ) (s : ℕ) (m : ℕ) : ℝ := ((if ((tr = (1 : ℕ)) ∧ ((t = (foId (foLast c (0 : ℕ)))) ∧ ((s = t) ∧ ((f = (foKind c (0 : ℕ) k)) ∧ ((g = (foKind c (0 : ℕ) m)) ∧ (((foJob c) = job) ∧ ((foNeed c (min k m) (max k m)) = (1 : ℕ)))))))) then (foTrace c (min k m) (max k m)) else (foDot tr f g t k s m)))

noncomputable def foValue (c : ℕ) (tr : ℕ) (f : ℕ) (g : ℕ) (t : ℕ) (h : ℕ) (y : ℕ) (x : ℕ) (s : ℕ) (l : ℕ) (y1 : ℕ) (x1 : ℕ) : ℝ := (let a : ℕ := (fmAt (opFmt t) h x); let b : ℕ := (fmAt (opFmt s) l x1); (∑ d ∈ Finset.range ((fmAt (opFmt t) h (x + (1 : ℕ))) - a), (if ((fmRow (a + d)) = y) then ((fmVal (a + d)) * (∑ e ∈ Finset.range ((fmAt (opFmt s) l (x1 + (1 : ℕ))) - b), (if ((fmRow (b + e)) = y1) then ((fmVal (b + e)) * (foKnown c tr f g t (fmBlk (a + d)) s (fmBlk (b + e)))) else (0 : ℝ)))) else (0 : ℝ))))

noncomputable def foSquares (f : ℕ) (u : ℕ) (g : ℕ) (v : ℕ) (t : ℕ) (k : ℕ) (p : ℕ) : ℝ := (let squares (i : ℕ) (a : ℕ) (b : ℕ) (top : ℕ) (off : ℕ) : ℝ := ((∑ j ∈ Finset.range (min (opLen t k i p) opM), (((foDual f u j) * (foDigit t p a b top off j)) ^ (2 : ℕ)))); (Real.sqrt (∑ i ∈ Finset.range (min (opCols t k) opM), ((((opScale t k i) * (foDual g v i)) ^ (2 : ℕ)) * (squares i (opPtr t k i p) (opStride t k i p) (opTop t p) (opOff t p))))))

noncomputable def foStored (c : ℕ) (s : ℕ) (k : ℕ) (p : ℕ) : ℝ := (let t : ℕ := (foId (foLast c s)); let f : ℕ := (foKind c (0 : ℕ) k); let g : ℕ := (foKind c (1 : ℕ) k); (if (((foJob c) = job) ∧ ((s ≤ (foTwo c)) ∧ ((k < (fmBlocks (opFmt t))) ∧ (((opCut t) + p) < (opDigits t))))) then (foSquares f f g g t k ((opCut t) + p)) else (0 : ℝ)))

noncomputable def foEndNorm (c : ℕ) (s : ℕ) (f : ℕ) (u : ℕ) (g : ℕ) (v : ℕ) (h : ℕ) (y : ℕ) (x : ℕ) : ℝ := (let t : ℕ := (foId (foLast c s)); let digit (k : ℕ) (p : ℕ) : ℝ := (((opPlace t ((opCut t) + p)) * (if ((f = (foKind c (0 : ℕ) k)) ∧ ((g = (foKind c (1 : ℕ) k)) ∧ ((u = f) ∧ (v = g)))) then (foStored c s k p) else (foSquares f u g v t k ((opCut t) + p))))); let term (e : ℕ) : ℝ := ((if ((fmRow e) = y) then ((|(fmVal e)|) * ((∑ p ∈ Finset.range ((opDigits t) - (opCut t)), (digit (fmBlk e) p)) / (opDen t))) else (0 : ℝ))); let a : ℕ := (fmAt (opFmt t) h x); (∑ e ∈ Finset.range ((fmAt (opFmt t) h (x + (1 : ℕ))) - a), (term (a + e))))

noncomputable def foVar (b : ℕ) (h : ℕ) (y : ℕ) (x : ℕ) : ℝ := ((foV (fmLegs (opFmt (foId b))) h y x))

noncomputable def foCross (c : ℕ) (e : ℕ) (u : ℕ) (v : ℕ) (h : ℕ) (y : ℕ) (x : ℕ) (l : ℕ) (x1 : ℕ) (y1 : ℕ) : ℝ := (let a : ℕ := (foLast c (0 : ℕ)); let b : ℕ := (foLast c (foTwo c)); let sign : ℝ := ((foSg (1 : ℕ) u) * (foSg (1 : ℕ) v)); let f : ℕ := (foT u); let g : ℕ := (foT v); (if (e = (0 : ℕ)) then (sign * (foValue c (1 : ℕ) f g (foId a) h y x (foId b) l x1 y1)) else (if (e = (1 : ℕ)) then ((foVar a h y x) * (((|sign|) * (foEndNorm c (foTwo c) g (foT x) f (foT y) l x1 y1)) ^ (2 : ℕ))) else ((foVar b l x1 y1) * (((|sign|) * ((foEndNorm c (0 : ℕ) f (foT y1) g (foT x1) h y x) + (((foRatio f (foT y1) (foT y)) * (foRatio g (foT x1) (foT x))) * ((foErr a) * (Real.sqrt (foVar a h y x)))))) ^ (2 : ℕ))))))

noncomputable def foEnd (c : ℕ) (e : ℕ) (h : ℕ) (y : ℕ) (x : ℕ) (l : ℕ) (y1 : ℕ) (x1 : ℕ) : ℝ := (let s : ℕ := (foTwo c); (foCross c e (if (((Strip.skWidth (c / (2 : ℕ))) % (2 : ℕ)) < (c % (2 : ℕ))) then x1 else y) (if (((Strip.skWidth (c / (2 : ℕ))) % (2 : ℕ)) < (c % (2 : ℕ))) then y else (if (s = (0 : ℕ)) then x1 else x)) (foPos c (0 : ℕ) (0 : ℕ) (0 : ℕ) h y x) (foPos c (0 : ℕ) (0 : ℕ) (1 : ℕ) h y x) (foPos c (0 : ℕ) (0 : ℕ) (2 : ℕ) h y x) (foPos c s (0 : ℕ) (0 : ℕ) l x1 y1) (foPos c s (0 : ℕ) (1 : ℕ) l x1 y1) (foPos c s (0 : ℕ) (2 : ℕ) l x1 y1)))

noncomputable def foNorm (t : ℕ) (h : ℕ) (y : ℕ) (x : ℕ) (u : ℕ) : ℝ := (let row (k : ℕ) : ℝ := ((if ((foUsual t k u) = (1 : ℕ)) then (foOwn t k u) else (foRow t k u))); let a : ℕ := (fmAt (opFmt t) h x); (∑ e ∈ Finset.range ((fmAt (opFmt t) h (x + (1 : ℕ))) - a), (if ((fmRow (a + e)) = y) then ((|(fmVal (a + e))|) * (row (fmBlk (a + e)))) else (0 : ℝ))))

noncomputable def foPair (c : ℕ) (e : ℕ) (tr : ℕ) (t : ℕ) (b : ℕ) (h : ℕ) (y : ℕ) (x : ℕ) (l : ℕ) (y1 : ℕ) (x1 : ℕ) : ℝ := ((if (tr = (1 : ℕ)) then (foEnd c e h y x l y1 x1) else (if (((fmLegs (opFmt t)) ≤ h) ∨ ((fmLegs (opFmt (foId b))) ≤ l)) then (0 : ℝ) else (if (e = (0 : ℕ)) then (foValue c (0 : ℕ) (0 : ℕ) (0 : ℕ) t h y x (foId b) l y1 x1) else ((foNorm t h y x (foT x1)) * (((foErr b) * (Real.sqrt (foVar b l y1 x1))) / (64 : ℝ)))))))

noncomputable def foPairing (c : ℕ) (e : ℕ) (tr : ℕ) (w : ℕ) (t : ℕ) (b : ℕ) : ℝ := (let coef (k : ℕ) (axis : ℕ) (x : ℕ) (y : ℕ) : ℝ := ((if (e = (0 : ℕ)) then (Strip.mpsCoef w k axis x y) else (|(Strip.mpsCoef w k axis x y)|))); let columns (k : ℕ) (h : ℕ) (y : ℕ) (l : ℕ) (y1 : ℕ) : ℝ := ((∑ x ∈ Finset.range opS, (∑ x1 ∈ Finset.range opS, (if ((coef k (2 : ℕ) x x1) = (0 : ℝ)) then (0 : ℝ) else ((coef k (2 : ℕ) x x1) * (foPair c e tr t b h y x l y1 x1)))))); let legs (k : ℕ) (y : ℕ) (y1 : ℕ) : ℝ := ((∑ h ∈ Finset.range (Strip.wDim w (0 : ℕ)), (∑ l ∈ Finset.range (Strip.wDim w (1 : ℕ)), (if ((coef k (1 : ℕ) h l) = (0 : ℝ)) then (0 : ℝ) else ((coef k (1 : ℕ) h l) * (columns k h y l y1)))))); (∑ y ∈ Finset.range opS, (∑ y1 ∈ Finset.range opS, (∑ k ∈ Finset.range (Strip.mpsTerms w), (if ((coef k (0 : ℕ) y y1) = (0 : ℝ)) then (0 : ℝ) else ((coef k (0 : ℕ) y y1) * (legs k y y1)))))))

noncomputable def foSteps (c : ℕ) (e : ℕ) (s : ℕ) : ℝ := ((∑ t ∈ Finset.range (foLen c s), (foPairing c e (0 : ℕ) (opTab (foId (((foFirst c s) + t) + (1 : ℕ)))) (opF (foId (((foFirst c s) + t) + (1 : ℕ)))) ((foFirst c s) + t))))

noncomputable def foTotal (c : ℕ) (e : ℕ) : ℝ := (let x : ℝ := (foSteps c e (0 : ℕ)); let last (n : ℕ) : ℝ := ((foPairing c n (1 : ℕ) (((12 : ℕ) * (c % (2 : ℕ))) + (7 : ℕ)) (0 : ℕ) (0 : ℕ))); ((x + (if ((foTwo c) = (0 : ℕ)) then x else (foSteps c e (foTwo c)))) + (if (e = (0 : ℕ)) then (last (0 : ℕ)) else (((foErr (foLast c (0 : ℕ))) * (Real.sqrt (last (1 : ℕ)))) + ((foErr (foLast c (foTwo c))) * (Real.sqrt (last (2 : ℕ))))))))

noncomputable def foMiss (c : ℕ) : ℝ := (let tag : ℝ := ((Nat.cast ((7770 : ℕ) + c) : ℝ)); let value : ℝ := ((foTotal c (0 : ℕ))); ((|(value - (foMid c))|) + ((foTotal c (1 : ℕ)))))

noncomputable def foOk : ℕ := ((if (∀ c : ℕ, c < (4 : ℕ) → (((foJob c) ≠ job) ∨ ((foMiss c) ≤ (foRad c)))) then (1 : ℕ) else (0 : ℕ)))

end Ops

end

section -- Sketch.LawGen


/-! Generated from Sketch/law.txt by tools/frag.py. -/
namespace Sketch

noncomputable def skDim (k : ℕ) : ℝ := ((if (k = (0 : ℕ)) then (0.495 : ℝ) else (if (k = (1 : ℕ)) then (0.086 : ℝ) else (if (k = (2 : ℕ)) then (0.22 : ℝ) else (if (k = (3 : ℕ)) then (0.3 : ℝ) else (if (k = (4 : ℕ)) then (0.33 : ℝ) else (0.345 : ℝ)))))))

noncomputable def skFloor (k : ℕ) : ℝ := ((if (k = (0 : ℕ)) then (0.0367 : ℝ) else ((1.102 : ℝ) / (Nat.cast ((2 : ℕ) ^ k) : ℝ))))

noncomputable def skTop (k : ℕ) : ℕ := ((if (k = (0 : ℕ)) then (238 : ℕ) else (((2 : ℕ) ^ k) - (1 : ℕ))))

noncomputable def skShort (x : ℝ) (big : ℝ) : ℝ := (((x + big) - big))

noncomputable def skProb (k : ℕ) (v : ℕ) : ℝ := ((if (k = (0 : ℕ)) then (∑ c ∈ Finset.range (4 : ℕ), (∑ d ∈ Finset.range (4 : ℕ), (∑ a ∈ Finset.range (59 : ℕ), (if (((c + d) + ((4 : ℕ) * a)) = v) then (((Nat.cast (Nat.choose (58 : ℕ) a) : ℝ) / (((2 : ℝ)) ^ (58 : ℕ))) / (16 : ℝ)) else (0 : ℝ))))) else ((1 : ℝ) / (((2 : ℝ)) ^ k))))

noncomputable def skVar (k : ℕ) : ℝ := ((if (k = (0 : ℕ)) then (469 : ℝ) else (((((((2 : ℝ)) ^ k) ^ (2 : ℕ)) - (1 : ℝ)) / (6 : ℝ)) * (1.38 : ℝ))))

noncomputable def skHeat (k : ℕ) : ℝ := ((if (k = (0 : ℕ)) then (skVar k) else ((skVar k) + (2 : ℝ))))

noncomputable def skNode (k : ℕ) (i : ℕ) : ℝ := ((((Real.exp ((Real.log ((1 : ℝ) + ((skHeat k) * (if (k = (0 : ℕ)) then (1.6 : ℝ) else (3 : ℝ))))) * (((Nat.cast i : ℝ) / (90 : ℝ)) ^ (2 : ℕ)))) - (1 : ℝ)) / (skHeat k)))

noncomputable def skBelow (k : ℕ) (tilt : ℕ) (A : ℝ) (C : ℝ) (g : ℕ) : ℕ := (let n : ℕ := (skTop k); let big : ℝ := (((2 : ℝ)) ^ (399 : ℕ)); let mass (v : ℕ) : ℝ := ((skShort (if (tilt = (0 : ℕ)) then (skProb k v) else ((skProb k v) * (Real.exp ((((Nat.cast v : ℝ) - ((Nat.cast n : ℝ) / (2 : ℝ))) ^ (2 : ℕ)) / (skVar k))))) big)); let bell (d : ℕ) : ℝ := ((skShort (Real.exp ((A / (((Nat.cast g : ℝ)) ^ (2 : ℕ))) * (((1 : ℝ) / (4 : ℝ)) - (((Nat.cast d : ℝ)) ^ (2 : ℕ))))) big)); (if (((0 : ℝ) ≤ A) ∧ (((0 : ℕ) < g) ∧ (∀ j : ℕ, j < ((n * g) + (1 : ℕ)) → ((∑ v ∈ Finset.range (n + (1 : ℕ)), ((mass v) * (bell (((v * g) - j) + (j - (v * g)))))) ≤ C)))) then (1 : ℕ) else (0 : ℕ)))

noncomputable def skCell (k : ℕ) (y : ℝ) (z : ℝ) (g : ℕ) : ℕ := (let C : ℝ := ((Real.exp ((-(skDim k)) * (Real.log ((1 : ℝ) + ((skHeat k) * y))))) * ((1 : ℝ) - ((skDim k) * ((((1 : ℝ) + ((skHeat k) * z)) / ((1 : ℝ) + ((skHeat k) * y))) - (1 : ℝ))))); (if (((0 : ℝ) ≤ y) ∧ ((y ≤ z) ∧ ((skBelow k (1 : ℕ) (((1 : ℝ) / (skVar k)) + z) C g) = (1 : ℕ)))) then (1 : ℕ) else (0 : ℕ)))

noncomputable def skType (x : ℕ) : ℕ := ((if (x < (2 : ℕ)) then x else ((x / (2 : ℕ)) + (1 : ℕ))))

noncomputable def skClass (k : ℕ) : ℕ := ((if (k = (0 : ℕ)) then (0 : ℕ) else (if (k = (2 : ℕ)) then (1 : ℕ) else (2 : ℕ))))

noncomputable def skWt (k : ℕ) (y : ℕ) : ℝ := ((if ((y < (3 : ℕ)) ∧ ((skClass k) ≠ y)) then (0 : ℝ) else (if (y < (2 : ℕ)) then (1 : ℝ) else (0.5 : ℝ))))

noncomputable def skTiny : ℝ := (0.00001 : ℝ)

def LawFacts : Prop := (∀ k : ℕ, k < (6 : ℕ) → (((0 : ℝ) < (skVar k)) ∧ (((0 : ℝ) ≤ (skHeat k)) ∧ (((0 : ℝ) ≤ (skDim k)) ∧ (((0 : ℝ) ≤ (skFloor k)) ∧ (((skNode k (0 : ℕ)) = (0 : ℝ)) ∧ (((0 : ℝ) < (skNode k (90 : ℕ))) ∧ (((skBelow k (0 : ℕ) (skNode k (90 : ℕ)) (skFloor k) (32 : ℕ)) = (1 : ℕ)) ∧ (∀ i : ℕ, i < (90 : ℕ) → ((skCell k (skNode k i) (skNode k (i + (1 : ℕ))) ((max ((3 : ℕ) + ((10 : ℕ) / (i + (1 : ℕ)))) ((i - (70 : ℕ)) / (2 : ℕ))) * (if (k = (0 : ℕ)) then (1 : ℕ) else (((96 : ℕ) / k) / k)))) = (1 : ℕ)))))))))))

end Sketch

end

section -- Sketch.ExGen



/-! Generated from Sketch/ex.txt by tools/frag.py. -/
namespace Sketch
class Ex where
  skMode (t : ℕ) : ℕ
  skRows (t : ℕ) (y : ℕ) : ℕ
  skShift (t : ℕ) : ℕ
  skBits (t : ℕ) : ℕ
  skGroup (f : ℕ) (k : ℕ) : ℕ
export Ex (skMode skRows skShift skBits skGroup)
variable [Ops.Layout] [Sketch.Ex]

noncomputable def skPop (x : ℕ) : ℕ := ((∑ b ∈ Finset.range (16 : ℕ), ((x / ((2 : ℕ) ^ b)) % (2 : ℕ))))

noncomputable def exLen (t : ℕ) (k : ℕ) (i : ℕ) : ℕ := ((if ((skMode t) = (0 : ℕ)) then (0 : ℕ) else (if ((skMode t) = (2 : ℕ)) then (Ops.opLen t k (0 : ℕ) (0 : ℕ)) else (skRows t (skGroup (Ops.opFmt t) k)))))

noncomputable def exKind (t : ℕ) (k : ℕ) (i : ℕ) : ℕ := ((if ((skMode t) < (3 : ℕ)) then ((2 : ℕ) ^ ((skShift t) + (skBits t))) else (0 : ℕ)))

noncomputable def exMul (t : ℕ) : ℝ := ((1 : ℝ))

noncomputable def exOff (t : ℕ) : ℕ := ((if ((skMode t) < (3 : ℕ)) then ((((2 : ℕ) ^ (skBits t)) - (1 : ℕ)) * ((2 : ℕ) ^ ((skShift t) - (1 : ℕ)))) else (72057594037927936 : ℕ)))

noncomputable def exTop (t : ℕ) : ℕ := ((0 : ℕ))

noncomputable def skGauss (r : ℕ) : ℕ := (let x : ℕ := ((r / (4 : ℕ)) / (4 : ℕ)); (((r % (4 : ℕ)) + ((r / (4 : ℕ)) % (4 : ℕ))) + ((4 : ℕ) * ((((skPop (x % (65536 : ℕ))) + (skPop ((x / (65536 : ℕ)) % (65536 : ℕ)))) + (skPop ((x / (4294967296 : ℕ)) % (65536 : ℕ)))) + (skPop (x / (281474976710656 : ℕ)))))))

noncomputable def exInt (a : ℕ) (j : ℕ) (r : ℕ) : ℕ := ((if (a = (0 : ℕ)) then r else (r % a)))

end Sketch

end

section -- Sketch.PlanGen










/-! Generated from Sketch/plan.txt by tools/frag.py. -/
namespace Sketch
class Plan where
  skTerms : ℕ
  skPow (c : ℕ) : ℕ
  skWeight (w c : ℕ) : ℝ
  skMetric (w c p h g : ℕ) : ℝ
  mxBasis (n : ℕ) : ℕ
  mxSize (t f : ℕ) : ℕ
  mxAt (v : ℕ) (m : ℕ) : ℕ
  mxRank (v : ℕ) (y : ℕ) : ℕ
  skDesigns : ℕ
  skDesign (v : ℕ) (y : ℕ) : ℕ
  skInt (g : ℕ) (n : ℕ) (r : ℕ) : ℕ
  skMap (g : ℕ) (r : ℕ) (l : ℕ) (n : ℕ) : ℝ
  skToll (g : ℕ) (n : ℕ) : ℝ
  skDet (u : ℕ) : ℕ
  skReps (c : ℕ) : ℕ
  skNu (c : ℕ) : ℕ
  skPar (w : ℕ) (c : ℕ) (n : ℕ) : ℝ
  skR (c : ℕ) (p : ℕ) : ℕ
  skS (c : ℕ) (p : ℕ) : ℕ
  skModel (c : ℕ) (s : ℕ) (p : ℕ) : ℕ
  skJudge (w : ℕ) (c : ℕ) (s : ℕ) (p : ℕ) : ℕ
  skShare (w : ℕ) (c : ℕ) (s : ℕ) (p : ℕ) : ℝ
  skQuota (w : ℕ) (c : ℕ) (i : ℕ) : ℝ
  skJob (c : ℕ) (i : ℕ) : ℕ
  skJobTerm (job : ℕ) : ℕ
  skLen (w : ℕ) (c : ℕ) (i : ℕ) (s : ℕ) : ℕ
  skOut (w : ℕ) (c : ℕ) (i : ℕ) (n : ℕ) : ℕ
  skId (w : ℕ) (c : ℕ) (i : ℕ) (s : ℕ) (t : ℕ) (n : ℕ) : ℕ
  skOwn (w : ℕ) (u : ℕ) (n : ℕ) : ℕ
  skSign (k : ℕ) (x : ℕ) (h : ℕ) : ℝ
  skIdx (k : ℕ) (x : ℕ) (h : ℕ) : ℕ
  skPos (k : ℕ) (j : ℕ) : ℕ
  skRank (k : ℕ) (S : ℕ) : ℕ
  skPair (m : ℕ) : ℕ
  skFormats : ℕ
  skModeOf (f : ℕ) : ℕ
  skDualOf (f : ℕ) : ℕ
  skDualAt (m : ℕ) : ℕ
  skDualPos (n : ℕ) (e : ℕ) : ℕ
  skDualVal (e : ℕ) : ℝ
export Plan (skTerms skPow skWeight skMetric mxBasis mxSize mxAt mxRank skDesigns skDesign skInt skMap skToll skDet skReps skNu skPar skR skS skModel skJudge skShare skQuota skJob skJobTerm skLen skOut skId skOwn skSign skIdx skPos skRank skPair skFormats skModeOf skDualOf skDualAt skDualPos skDualVal)
variable [Ops.Layout] [Sketch.Ex] [Strip.Wall] [Strip.Mps] [Strip.Move] [Sketch.Plan]

noncomputable def skBatch (job : ℕ) : ℕ := (((skJobTerm job) % (7 : ℕ)))

noncomputable def skCount (f : ℕ) (h : ℕ) (x : ℕ) : ℕ := (((Ops.fmAt f h (x + (1 : ℕ))) - (Ops.fmAt f h x)))

noncomputable def skDual (f : ℕ) (a : ℕ) (n : ℕ) (k : ℕ) : ℝ := ((∑ e ∈ Finset.range n, ((skDualVal (a + e)) * (Ops.fmEntry f k (skDualPos (0 : ℕ) (a + e)) (skDualPos (1 : ℕ) (a + e)) (skDualPos (2 : ℕ) (a + e))))))

noncomputable def skSpot (f : ℕ) (a : ℕ) (n : ℕ) (k : ℕ) (y : ℕ) (h : ℕ) (x : ℕ) : ℕ := ((if ((y < Ops.opS) ∧ ((h < (Ops.fmLegs f)) ∧ ((x < Ops.opS) ∧ (∀ e : ℕ, e < (skCount f h x) → (((Ops.fmBlk ((Ops.fmAt f h x) + e)) = k) ∨ ((skDual f a n (Ops.fmBlk ((Ops.fmAt f h x) + e))) = (0 : ℝ))))))) then (1 : ℕ) else (0 : ℕ)))

noncomputable def skFree (f : ℕ) (k : ℕ) : ℕ := (let a : ℕ := (skDualAt ((skDualOf f) + k)); let n : ℕ := ((skDualAt (((skDualOf f) + k) + (1 : ℕ))) - a); (if (((skDual f a n k) ≠ (0 : ℝ)) ∧ (∀ e : ℕ, e < n → ((skSpot f a n k (skDualPos (0 : ℕ) (a + e)) (skDualPos (1 : ℕ) (a + e)) (skDualPos (2 : ℕ) (a + e))) = (1 : ℕ)))) then (1 : ℕ) else (0 : ℕ)))

noncomputable def skIn (j : ℕ) (u : ℕ) (tr : ℕ) : ℕ := ((if (((Ops.jobOp j) ≤ u) ∧ ((u < (Ops.jobOp (j + (1 : ℕ)))) ∧ ((Ops.opTr u) = tr))) then (1 : ℕ) else (0 : ℕ)))

noncomputable def skExact (u : ℕ) : ℕ := ((if (((skMode u) = (0 : ℕ)) ∧ ((Ops.opCut u) = (0 : ℕ))) then (1 : ℕ) else (0 : ℕ)))

noncomputable def skRound (u : ℕ) : ℕ := ((if (((skMode u) < (3 : ℕ)) ∧ (((1 : ℕ) ≤ (skShift u)) ∧ (((Ops.opCut u) ≤ (Ops.opDigits u)) ∧ (((Ops.opPlace u (Ops.opCut u)) = (((2 : ℝ)) ^ (skShift u))) ∧ ((∀ p : ℕ, p < (Ops.opCut u) → (((Ops.opOff u p) = (0 : ℕ)) ∧ ((Ops.opTop u p) < (Ops.opBase u p)))) ∧ (∀ k : ℕ, k < (Ops.fmBlocks (Ops.opFmt u)) → (∀ i : ℕ, i < (Ops.opCols u k) → (∀ p : ℕ, p < (Ops.opCut u) → ((Ops.opLen u k i p) ≤ (exLen u k i)))))))))) then (1 : ℕ) else (0 : ℕ)))

noncomputable def skSorted (f : ℕ) (o : ℕ) : ℕ := ((if ((∀ x : ℕ, x < Ops.opS → (∀ h : ℕ, h < (Ops.fmLegs f) → (∀ d : ℕ, d < (skCount f h x) → ((skType (if (o = (0 : ℕ)) then (Ops.fmRow ((Ops.fmAt f h x) + d)) else x)) = (skGroup f (Ops.fmBlk ((Ops.fmAt f h x) + d))))))) ∧ (∀ m : ℕ, m < (Ops.fmBlocks f) → ((skGroup f m) < ((3 : ℕ) + Ops.opS)))) then (1 : ℕ) else (0 : ℕ)))

noncomputable def skFrees (f : ℕ) : ℕ := ((if (((skDualOf f) ≠ (0 : ℕ)) ∧ (((skSorted f ((skModeOf f) - (1 : ℕ))) = (1 : ℕ)) ∧ (∀ k : ℕ, k < (Ops.fmBlocks f) → ((skFree f k) = (1 : ℕ))))) then (1 : ℕ) else (0 : ℕ)))

noncomputable def skFlat (u : ℕ) (k : ℕ) : ℕ := (let a : ℝ := (Ops.opScale u k (0 : ℕ)); (if (((Ops.opCols u k) = (skRows u (skGroup (Ops.opFmt u) k))) ∧ (∀ i : ℕ, i < (Ops.opCols u k) → ((Ops.opScale u k i) = a))) then (1 : ℕ) else (0 : ℕ)))

noncomputable def skNoise (u : ℕ) : ℕ := ((if (((skRound u) = (1 : ℕ)) ∧ (((skBits u) ≠ (0 : ℕ)) ∧ (((skBits u) < (6 : ℕ)) ∧ ((((skShift u) + (skBits u)) ≤ (62 : ℕ)) ∧ (((skFrees (Ops.opFmt u)) = (1 : ℕ)) ∧ (((skModeOf (Ops.opFmt u)) = (skMode u)) ∧ (((skMode u) = (1 : ℕ)) ∨ (∀ k : ℕ, k < (Ops.fmBlocks (Ops.opFmt u)) → (((Ops.opCols u k) = (0 : ℕ)) ∨ ((skFlat u k) = (1 : ℕ))))))))))) then (1 : ℕ) else (0 : ℕ)))

noncomputable def skRandom (u : ℕ) (v : ℕ) : ℕ := ((if (((Strip.wDim (Ops.opTab u) (2 : ℕ)) = (0 : ℕ)) ∧ (((Ops.opCut u) = (0 : ℕ)) ∧ (((skMode u) = (3 : ℕ)) ∧ (((Ops.opFmt u) = (Ops.opFmt v)) ∧ (((skDet u) = v) ∧ (∀ k : ℕ, k < (Ops.fmBlocks (Ops.opFmt v)) → (((skRows u (skGroup (Ops.opFmt v) k)) = (skRows v (skGroup (Ops.opFmt v) k))) ∧ (((Ops.opCols u k) = (Ops.opCols v (0 : ℕ))) ∧ (∀ i : ℕ, i < (Ops.opCols v (0 : ℕ)) → ((Ops.opUnit u k i) = (Ops.opUnit v k (0 : ℕ)))))))))))) then (1 : ℕ) else (0 : ℕ)))

noncomputable def skMine (w : ℕ) (c : ℕ) (i : ℕ) (s : ℕ) (slot : ℕ) (u : ℕ) : ℕ := ((if ((u < (32768 : ℕ)) ∧ (((Ops.fmBlocks (Ops.opFmt u)) ≤ (32768 : ℕ)) ∧ (((skOwn w u (0 : ℕ)) = c) ∧ (((skOwn w u (1 : ℕ)) = i) ∧ (((skOwn w u (2 : ℕ)) = s) ∧ ((skOwn w u (3 : ℕ)) = slot)))))) then (1 : ℕ) else (0 : ℕ)))

noncomputable def skSg (S : ℕ) (k : ℕ) (x : ℕ) (h : ℕ) : ℝ := ((if ((skIdx k x h) < (skRank k S)) then (skSign k x h) else (0 : ℝ)))

noncomputable def skX (k : ℕ) (j : ℕ) : ℕ := ((((skPos k j) / (34 : ℕ)) % Ops.opS))

noncomputable def skH (k : ℕ) (j : ℕ) : ℕ := (((skPos k j) % (34 : ℕ)))

noncomputable def skProj (S : ℕ) (k : ℕ) (x : ℕ) (z : ℕ) : ℝ := ((if ((skType x) = (skType z)) then ((skWt k (skType x)) * ((skSg S k x (0 : ℕ)) * (skSg S k z (0 : ℕ)))) else (0 : ℝ)))

noncomputable def skCore (w : ℕ) (c : ℕ) (p : ℕ) (e : ℕ) (i : ℕ) (j : ℕ) : ℝ := ((((skMetric w c p (skH e i) (skH e j)) + (skMetric w c p (skH e j) (skH e i))) / (Nat.cast ((2 : ℕ) + ((e % (2 : ℕ)) * (2 : ℕ))) : ℝ)))

noncomputable def skPart (w : ℕ) (c : ℕ) (p : ℕ) (e : ℕ) (h : ℕ) (g : ℕ) : ℝ := (((skSg (1 : ℕ) e (0 : ℕ) h) * ((skSg (1 : ℕ) e (0 : ℕ) g) * (skCore w c p e (skIdx e (0 : ℕ) h) (skIdx e (0 : ℕ) g)))))

noncomputable def skSite (w : ℕ) (s : ℕ) (p : ℕ) : ℕ := ((if (s = (0 : ℕ)) then p else (((Strip.skWidth w) - (1 : ℕ)) - p)))

noncomputable def skFlip (s : ℕ) (h : ℕ) : ℕ := ((if (s = (0 : ℕ)) then h else ((Strip.stMir (34 : ℕ) h) % (34 : ℕ))))

noncomputable def skMet (w : ℕ) (c : ℕ) (s : ℕ) (p : ℕ) (e : ℕ) (h : ℕ) (g : ℕ) : ℝ := ((skPart w c (skSite w s p) e (skFlip s h) (skFlip s g)))

noncomputable def skRow (c : ℕ) (s : ℕ) (p : ℕ) (k : ℕ) (m : ℕ) (x : ℕ) (h : ℕ) : ℝ := (let f : ℕ := (Ops.opFmt (skModel c s p)); let a : ℕ := (Ops.fmAt f h x); (∑ d ∈ Finset.range (skCount f h x), (if ((Ops.fmBlk (a + d)) = m) then ((Ops.fmVal (a + d)) * (skSg (skS c (p + (1 : ℕ))) k (Ops.fmRow (a + d)) (0 : ℕ))) else (0 : ℝ))))

noncomputable def mxStep : ℕ := (mxSize (0 : ℕ) (1 : ℕ))

noncomputable def mxU (n : ℕ) : ℕ := (((mxBasis n) % (131072 : ℕ)))

noncomputable def mxUDot (o : ℕ) (p : ℕ) (q : ℕ) (w : ℕ) (size : ℕ) : ℕ := (let one (e : ℕ) : ℕ := (let x : ℕ := ((mxBasis (p + e)) % (131072 : ℕ)); let u : ℕ := (mxU (q + (e * w))); (((x * u) + (o * ((131072 : ℕ) - u))) - ((32768 : ℕ) * x))); let four (e : ℕ) : ℕ := (let z : ℕ := (e % (1 : ℕ)); let z1 : ℕ := (e % (1 : ℕ)); let z2 : ℕ := (e % (1 : ℕ)); let p3 : ℕ := (p + (e + (3 : ℕ))); let p2 : ℕ := (p3 - (1 : ℕ)); let p1 : ℕ := (p3 - (2 : ℕ)); let p0 : ℕ := (p3 - (3 : ℕ)); let q0 : ℕ := (q + (e * w)); let q1 : ℕ := (q0 + w); let q2 : ℕ := (q1 + w); let q3 : ℕ := (q2 + w); let x3Read : ℕ := ( … (2742 more characters)

noncomputable def mxRound (k : ℕ) (s : ℕ) (r : ℕ) (x : ℕ) (z : ℕ) : ℕ := (let a : ℕ := ((2 : ℕ) ^ s); let b : ℕ := ((2 : ℕ) ^ k); let y : ℕ := (z + ((b - (1 : ℕ)) * (a / (2 : ℕ)))); let q : ℕ := ((y / a) + (1 : ℕ)); (((72057594037927936 : ℕ) - q) + ((((a * q) - y) + (x + (r % (a * b)))) / a)))

noncomputable def mxScale (v : ℕ) : ℝ := (((((2 : ℝ)) ^ (45 : ℕ)) / (((2 : ℝ)) ^ (skShift v))))

noncomputable def skGram (v : ℕ) (y : ℕ) (a : ℕ) (b : ℕ) : ℝ := (let f : ℕ := (Ops.opFmt v); let cols : ℕ := (Ops.opCols v (0 : ℕ)); (((((Nat.cast (∑ m ∈ Finset.range (Ops.fmBlocks f), (if ((skGroup f m) = y) then (mxUDot (32768 : ℕ) ((mxAt v m) + (a * mxStep)) ((mxAt v m) + (b * mxStep)) (1 : ℕ) cols) else (((98304 : ℕ) * (32768 : ℕ)) * cols))) : ℝ)) - (Nat.cast ((Ops.fmBlocks f) * (((98304 : ℕ) * (32768 : ℕ)) * cols)) : ℝ)) / (1073741824 : ℝ)) - ((Nat.cast (if (a = b) then (1 : ℕ) else (0 : ℕ)) : ℝ))))

noncomputable def skGain (c : ℕ) (s : ℕ) (p : ℕ) (k : ℕ) (m : ℕ) : ℝ := (let v : ℕ := (skModel c s p); ((((mxScale v) ^ (2 : ℕ)) * (skWt k (skGroup (Ops.opFmt v) m))) * ((Ops.opUnit v m (0 : ℕ)) ^ (2 : ℕ))))

noncomputable def skCover (c : ℕ) (s : ℕ) (p : ℕ) (k : ℕ) (x : ℕ) (h : ℕ) (z : ℕ) (g : ℕ) : ℝ := (let f : ℕ := (Ops.opFmt (skModel c s p)); let a : ℕ := (Ops.fmAt f h x); let other (m : ℕ) : ℝ := (let b : ℝ := (skRow c s p k m z g); (if (b = (0 : ℝ)) then (0 : ℝ) else (b * (skGain c s p k m)))); ((∑ d ∈ Finset.range (skCount f h x), ((Ops.fmVal (a + d)) * ((skSg (skS c (p + (1 : ℕ))) k (Ops.fmRow (a + d)) (0 : ℕ)) * (other (Ops.fmBlk (a + d)))))) - (∑ e ∈ Finset.range (4 : ℕ), ((skProj (skS c p) ((((4 : ℕ) - e) + k) % (4 : ℕ)) x z) * (skMet (1 : ℕ) c s p e h g)))))

noncomputable def skBoth (S : ℕ) (s : ℕ) (k : ℕ) (e : ℕ) (x : ℕ) (h : ℕ) : ℝ := (((skSg S ((((4 : ℕ) - e) + k) % (4 : ℕ)) x (0 : ℕ)) * (skSg (1 : ℕ) e (0 : ℕ) (skFlip s h))))

noncomputable def skSame (c : ℕ) (s : ℕ) (p : ℕ) (k : ℕ) (m : ℕ) (x : ℕ) (h : ℕ) (z : ℕ) (g : ℕ) : ℕ := ((if ((skRow c s p k m x h) = ((skSg (skS c p) k x h) * (skRow c s p k m z g))) then (1 : ℕ) else (0 : ℕ)))

noncomputable def skTwin (c : ℕ) (s : ℕ) (p : ℕ) (k : ℕ) (x : ℕ) (h : ℕ) (z : ℕ) (g : ℕ) : ℕ := (let a : ℝ := (skSg (skS c p) k x h); let f : ℕ := (Ops.opFmt (skModel c s p)); (if (((∀ d : ℕ, d < (skCount f h x) → ((skSame c s p k (Ops.fmBlk ((Ops.fmAt f h x) + d)) x h z g) = (1 : ℕ))) ∧ (∀ d : ℕ, d < (skCount f g z) → ((skSame c s p k (Ops.fmBlk ((Ops.fmAt f g z) + d)) x h z g) = (1 : ℕ)))) ∧ (∀ e : ℕ, e < (4 : ℕ) → (((skBoth (skS c p) s k e x h) = (a * (skBoth (skS c p) s k e z g))) ∧ ((a = (0 : ℝ)) ∨ (((skType z) = (skType x)) ∧ ((skIdx e (0 : ℕ) (skFlip s g)) = (skIdx e (0 : ℕ) (skFlip s h)))))))) then (1 : ℕ) else (0 : ℕ)))

noncomputable def skRoom (w : ℕ) (c : ℕ) (k : ℕ) (u : ℕ) (R : ℕ) : ℕ := ((if (∀ y : ℕ, y < ((3 : ℕ) + Ops.opS) → (((skRows u y) ≤ R) ∧ (((((Nat.cast (skNu c) : ℝ)) + (1 : ℝ)) < ((skDim k) * (Nat.cast (skRows u y) : ℝ))) ∧ ((((skFloor k) ^ (skRows u y)) * (((((1 : ℝ) / (skPar w c (0 : ℕ))) / (skPar w c (1 : ℕ))) + (1 : ℝ)) ^ (skNu c))) ≤ skTiny)))) then (1 : ℕ) else (0 : ℕ)))

noncomputable def skKind (c : ℕ) (s : ℕ) (p : ℕ) : ℕ := (let v : ℕ := (skModel c s p); (if ((v < Ops.opT) ∧ (((Ops.fmLegs (Ops.opFmt v)) = (34 : ℕ)) ∧ (((skSorted (Ops.opFmt v) (0 : ℕ)) = (1 : ℕ)) ∧ (((Ops.opCols v (0 : ℕ)) = (skR c p)) ∧ (∀ k : ℕ, k < (4 : ℕ) → (∀ x : ℕ, x < Ops.opS → (∀ h : ℕ, h < (34 : ℕ) → ((skTwin c s p k x h (skX k (skIdx k x h)) (skH k (skIdx k x h))) = (1 : ℕ))))))))) then (1 : ℕ) else (0 : ℕ)))

noncomputable def skPlain (v : ℕ) (R : ℕ) : ℕ := ((if (((skBits v) = (0 : ℕ)) ∧ (((skShift v) = (45 : ℕ)) ∧ (((Ops.opCols v (0 : ℕ)) = (1 : ℕ)) ∧ ((R = (9 : ℕ)) ∧ (∀ m : ℕ, m < (Ops.fmBlocks (Ops.opFmt v)) → (((skGroup (Ops.opFmt v) m) = (m / (9 : ℕ))) ∧ ((skRows v (m / (9 : ℕ))) = (9 : ℕ)))))))) then (1 : ℕ) else (0 : ℕ)))

noncomputable def mxFits (t : ℕ) (v : ℕ) (R : ℕ) : ℕ := ((if (((Ops.fmBlocks (Ops.opFmt v)) ≤ (mxSize t (1 : ℕ))) ∧ (((Ops.opCols v (0 : ℕ)) ≤ (mxSize t (2 : ℕ))) ∧ ((R ≤ (mxSize t (2 : ℕ))) ∧ (((Ops.fmBlocks (Ops.opFmt v)) ≤ (256 : ℕ)) ∧ ((Ops.opCols v (0 : ℕ)) ≤ (128 : ℕ)))))) then (1 : ℕ) else (0 : ℕ)))

noncomputable def mxBoost (g : ℕ) (r : ℕ) : ℕ := (((32768 : ℕ) + (r * (skInt g (2 : ℕ) (0 : ℕ)))))

noncomputable def skSigma (g : ℕ) (r : ℕ) : ℝ := (((469 : ℝ) * (((Nat.cast (skInt g (1 : ℕ) r) : ℝ) / (32768 : ℝ)) ^ (2 : ℕ))))

noncomputable def skCurve (g : ℕ) (r : ℕ) (a : ℝ) (mu : ℝ) (z : ℝ) (t : ℝ) (L : ℝ) : ℝ := (let s : ℝ := (((1 : ℝ) + a) / (skSigma g r)); ((((skDim (0 : ℕ)) * (((Nat.cast (skInt g (0 : ℕ) (0 : ℕ)) : ℝ) * (L - (Real.log (((1 : ℝ) - t) + (((skSigma g (0 : ℕ)) * s) * t))))) + ((Nat.cast (skInt g (0 : ℕ) (1 : ℕ)) : ℝ) * (L - (Real.log (((1 : ℝ) - t) + (((skSigma g (1 : ℕ)) * s) * t))))))) - L) + ((((mu * (z + (1 : ℝ))) * t) - (((((Nat.cast (mxBoost g r) : ℝ) / (32768 : ℝ)) ^ (2 : ℕ)) * z) * (t / ((1 : ℝ) + (a * t))))) * s)))

noncomputable def skPoint (g : ℕ) (r : ℕ) (l : ℕ) (e : ℕ) (j : ℕ) (d : ℕ) : ℕ := (let p : ℝ := ((Nat.cast ((64 : ℕ) - (((2 : ℕ) * j) + (min j (1 : ℕ)))) : ℝ) / (64 : ℝ)); let t : ℝ := ((Nat.cast (j + d) : ℝ) / (32 : ℝ)); let L : ℝ := (((Real.log p) + (((1 : ℝ) - t) / p)) - (1 : ℝ)); let x : ℝ := (skCurve g r (skMap g r l (0 : ℕ)) (skMap g r l (1 : ℕ)) ((Nat.cast (e * (e + (2 : ℕ))) : ℝ) / (10 : ℝ)) t L); let y : ℝ := (L + (Real.log (skMap g r l (1 : ℕ)))); (if (∀ n : ℕ, n < ((skInt g (2 : ℕ) (1 : ℕ)) + (1 : ℕ)) → (x ≤ ((skToll g n) + ((Nat.cast n : ℝ) * y)))) then (1 : ℕ) else (0 : ℕ)))

noncomputable def skPiece (g : ℕ) (r : ℕ) (l : ℕ) : ℕ := ((if (((0 : ℝ) ≤ (skMap g r l (0 : ℕ))) ∧ (((0 : ℝ) < (skMap g r l (1 : ℕ))) ∧ (((l < (2 : ℕ)) ∨ (((skMap g r l (0 : ℕ)) = (0 : ℝ)) ∧ ((skMap g r l (1 : ℕ)) ≤ (((Nat.cast (mxBoost g r) : ℝ) / (32768 : ℝ)) ^ (2 : ℕ))))) ∧ (∀ e : ℕ, e < (2 : ℕ) → (∀ j : ℕ, j < (32 : ℕ) → (∀ d : ℕ, d < (2 : ℕ) → ((skPoint g r l (l + e) j d) = (1 : ℕ)))))))) then (1 : ℕ) else (0 : ℕ)))

noncomputable def skSound (g : ℕ) : ℕ := (let nu : ℕ := (skInt g (2 : ℕ) (1 : ℕ)); (if (((0 : ℕ) < (skInt g (1 : ℕ) (0 : ℕ))) ∧ (((skInt g (1 : ℕ) (0 : ℕ)) ≤ (skInt g (1 : ℕ) (1 : ℕ))) ∧ (((skInt g (1 : ℕ) (1 : ℕ)) ≤ (2048 : ℕ)) ∧ (((skInt g (2 : ℕ) (0 : ℕ)) ≤ (32768 : ℕ)) ∧ (((0 : ℕ) < (skInt g (0 : ℕ) (0 : ℕ))) ∧ (((((Nat.cast nu : ℝ)) + (1 : ℝ)) < ((skDim (0 : ℕ)) * (((Nat.cast (skInt g (0 : ℕ) (0 : ℕ)) : ℝ)) + (Nat.cast (skInt g (0 : ℕ) (1 : ℕ)) : ℝ)))) ∧ ((∀ n : ℕ, n < (nu + (1 : ℕ)) → (((0 : ℝ) ≤ (skToll g n)) ∧ (∀ i : ℕ, i < (n + (1 : ℕ)) → ((skToll g i) ≤ (skToll g n))))) ∧ (∀ r : ℕ, r < (2 : ℕ) → (∀ l : ℕ, l < (3 : ℕ) → ((skPiece g r l) = (1 : ℕ))))))))))) then (1 : ℕ) else (0 : ℕ)))

noncomputable def skAtom (g : ℕ) (r : ℕ) : ℝ := (let u : ℝ := (((1 : ℝ) / (skNode (0 : ℕ) (90 : ℕ))) * (((Nat.cast (skInt g (1 : ℕ) (1 : ℕ)) : ℝ) / (32768 : ℝ)) ^ (2 : ℕ))); (Real.exp ((Real.log (u / (u + (skSigma g r)))) * (skDim (0 : ℕ)))))

noncomputable def skSuits (w : ℕ) (c : ℕ) (g : ℕ) (R : ℕ) : ℕ := ((if (((skSound g) = (1 : ℕ)) ∧ ((R = ((skInt g (0 : ℕ) (0 : ℕ)) + (skInt g (0 : ℕ) (1 : ℕ)))) ∧ (((skNu c) = (skInt g (2 : ℕ) (1 : ℕ))) ∧ (((((skAtom g (0 : ℕ)) ^ (skInt g (0 : ℕ) (0 : ℕ))) * ((skAtom g (1 : ℕ)) ^ (skInt g (0 : ℕ) (1 : ℕ)))) * (((((1 : ℝ) / (skPar w c (0 : ℕ))) / (skPar w c (1 : ℕ))) + (1 : ℝ)) ^ (skNu c))) ≤ skTiny)))) then (1 : ℕ) else (0 : ℕ)))

noncomputable def skMixed (w : ℕ) (c : ℕ) (v : ℕ) (R : ℕ) : ℕ := ((if (((skBits v) ≠ (0 : ℕ)) ∧ (((skBits v) < (6 : ℕ)) ∧ (((26 : ℕ) ≤ (skShift v)) ∧ ((((skShift v) + (skBits v)) ≤ (62 : ℕ)) ∧ ((R ≤ (128 : ℕ)) ∧ (((skRoom w c (skBits v) v R) = (1 : ℕ)) ∧ (∀ y : ℕ, y < ((3 : ℕ) + Ops.opS) → (((mxRank v y) ≤ (skRows v y)) ∧ ((skSuits w c (skDesign v y) (skRows v y)) = (1 : ℕ)))))))))) then (1 : ℕ) else (0 : ℕ)))

noncomputable def skG (w : ℕ) (c : ℕ) (i : ℕ) (s : ℕ) (p : ℕ) : ℕ := ((Ops.opF (skId w c i s (((2 : ℕ) * p) + (2 : ℕ)) (0 : ℕ))))

noncomputable def skLeg (w : ℕ) (c : ℕ) (i : ℕ) (s : ℕ) (p : ℕ) : ℕ := (let u : ℕ := (skG w c i s p); (if (((skIn (skJob c i) u (0 : ℕ)) = (1 : ℕ)) ∧ (((skMine w c i s ((3 : ℕ) * (((2 : ℕ) * p) + (1 : ℕ))) u) = (1 : ℕ)) ∧ ((((skRandom u (skModel c s p)) = (1 : ℕ)) ∧ ((mxFits (Ops.jobOp (skJob c i)) (skModel c s p) (skR c (p + (1 : ℕ)))) = (1 : ℕ))) ∧ ((p < (Strip.skWidth (1 : ℕ))) ∧ (((skModel c s p) ≠ (0 : ℕ)) ∧ ((∀ e : ℕ, e < (4 : ℕ) → (∀ h : ℕ, h < (34 : ℕ) → (∀ g : ℕ, g < (34 : ℕ) → ((skMet w c s p e h g) = (skMet (1 : ℕ) c s p e h g))))) ∧ (((skPlain (skModel c s p) (skR c (p + (1 : ℕ)))) = (1 : ℕ)) ∨ ((skMixed w c (skModel c s p) (skR c (p + (1 : ℕ)))) = (1 : ℕ))))))))) then (1 : ℕ) else (0 : ℕ)))

noncomputable def skHalf (c : ℕ) (s : ℕ) (n : ℕ) : ℕ := ((if (s = (0 : ℕ)) then (((skPow c) + n) % (2 : ℕ)) else ((1 : ℕ) - (((skPow c) + n) % (2 : ℕ)))))

noncomputable def skItem (w : ℕ) (c : ℕ) (i : ℕ) (s : ℕ) (t : ℕ) (n : ℕ) : ℕ := (let u : ℕ := (skId w c i s (t + (1 : ℕ)) n); (if (((skIn (skJob c i) u (0 : ℕ)) = (1 : ℕ)) ∧ (((Ops.opTab u) = (Strip.stAt ((skPow c) + n) (skHalf c s n) (1 : ℕ) t)) ∧ (((Ops.opY u) = (skId w c i s t n)) ∧ (((Ops.opF u) = (if ((t % (2 : ℕ)) = (0 : ℕ)) then (Strip.mpsSide w (skHalf c s n) (t / (2 : ℕ))) else (skG w c i s (t / (2 : ℕ))))) ∧ ((((t % (2 : ℕ)) = (1 : ℕ)) ∨ ((Ops.opF u) < Ops.opIns)) ∧ (((skMine w c i s ((((3 : ℕ) * t) + (1 : ℕ)) + n) u) = (1 : ℕ)) ∧ (((skExact u) = (1 : ℕ)) ∨ (((skMode u) = (((t + (1 : ℕ)) % (2 : ℕ)) + (1 : ℕ))) ∧ (((skNoise u) = (1 : ℕ)) ∧ ((skRoom w c (skBits u) u (skR c ((t + (1 : ℕ)) / (2 : ℕ)))) = (1 : ℕ))))))))))) then (1 : ℕ) else (0 : ℕ)))

noncomputable def skChain (w : ℕ) (c : ℕ) (i : ℕ) (s : ℕ) : ℕ := ((if ((Strip.mpsMin ≤ (skLen w c i s)) ∧ ((∀ n : ℕ, n < (2 : ℕ) → ((skId w c i s (0 : ℕ) n) = (0 : ℕ))) ∧ ((∀ p : ℕ, p < ((skLen w c i s) + (1 : ℕ)) → ((skR c p) ≤ Ops.opM)) ∧ ((∀ t : ℕ, t < (((2 : ℕ) * (skLen w c i s)) + (1 : ℕ)) → (∀ n : ℕ, n < (2 : ℕ) → ((skItem w c i s t n) = (1 : ℕ)))) ∧ (∀ p : ℕ, p < (skLen w c i s) → ((skLeg w c i s p) = (1 : ℕ))))))) then (1 : ℕ) else (0 : ℕ)))

noncomputable def skTurn (w : ℕ) (c : ℕ) (i : ℕ) (s : ℕ) (n : ℕ) (u : ℕ) : ℕ := (let v : ℕ := (if ((skHalf c s n) = (0 : ℕ)) then u else (Ops.opF u)); (if (((skIn (skJob c i) v (1 : ℕ)) = (1 : ℕ)) ∧ (((skExact v) = (1 : ℕ)) ∧ (((Ops.opY v) = (skId w c i s (((2 : ℕ) * (skLen w c i s)) + (1 : ℕ)) n)) ∧ (((skHalf c s n) = (0 : ℕ)) ∨ (((skIn (skJob c i) u (0 : ℕ)) = (1 : ℕ)) ∧ (((skExact u) = (1 : ℕ)) ∧ (((Ops.opTab u) = (((12 : ℕ) * ((skPow c) + n)) + (9 : ℕ))) ∧ (((Ops.opY u) = Strip.mpsC0) ∧ ((Ops.opY u) < Ops.opIns))))))))) then (1 : ℕ) else (0 : ℕ)))

noncomputable def skEnd (w : ℕ) (c : ℕ) (i : ℕ) (n : ℕ) : ℕ := (let u : ℕ := (skOut w c i n); (if (((skIn (skJob c i) u (0 : ℕ)) = (1 : ℕ)) ∧ (((skExact u) = (1 : ℕ)) ∧ (((Ops.opTab u) = (Strip.stMid ((skPow c) + n) (1 : ℕ))) ∧ (((skTurn w c i (0 : ℕ) n (Ops.opF u)) = (1 : ℕ)) ∧ ((skTurn w c i (1 : ℕ) n (Ops.opY u)) = (1 : ℕ)))))) then (1 : ℕ) else (0 : ℕ)))

noncomputable def skSketch (w : ℕ) (c : ℕ) (i : ℕ) : ℕ := ((if ((((skJob c i) < Ops.opJobs) ∧ ((skBatch (skJob c i)) = c)) ∧ (((((skLen w c i (0 : ℕ)) + (1 : ℕ)) + (skLen w c i (1 : ℕ))) = (Strip.skWidth w)) ∧ (((∑ s ∈ Finset.range (2 : ℕ), (∑ p ∈ Finset.range (Strip.skWidth w), (if ((skJudge w c s p) = i) then (skShare w c s p) else (0 : ℝ)))) = (1 : ℝ)) ∧ (((Ops.opFmt (skOut w c i (1 : ℕ))) = (Ops.opFmt (skOut w c i (0 : ℕ)))) ∧ (((Ops.fmLegs (Ops.opFmt (skOut w c i (0 : ℕ)))) = (34 : ℕ)) ∧ ((∀ s : ℕ, s < (2 : ℕ) → ((skChain w c i s) = (1 : ℕ))) ∧ (∀ n : ℕ, n < (2 : ℕ) → ((skEnd w c i n) = (1 : ℕ))))))))) then (1 : ℕ) else (0 : ℕ)))

noncomputable def skSeen (w : ℕ) (c : ℕ) (s : ℕ) (p : ℕ) : ℕ := (let a : ℕ := (skLen w c (skJudge w c s p) s); (if (((skJudge w c s p) < (skReps c)) ∧ (((0 : ℝ) ≤ (skShare w c s p)) ∧ (((skShare w c s p) = (0 : ℝ)) ∨ (((p + (1 : ℕ)) = a) ∨ (p = a))))) then (1 : ℕ) else (0 : ℕ)))

noncomputable def skMoment (c : ℕ) (s : ℕ) (p : ℕ) (y : ℕ) (n : ℕ) : ℝ := (let v : ℕ := (skModel c s p); (if ((skBits v) = (0 : ℕ)) then (0 : ℝ) else ((skToll (skDesign v y) n) + ((2 : ℝ) * skTiny))))

noncomputable def skLoss (c : ℕ) (s : ℕ) (p : ℕ) (y : ℕ) (j : ℕ) : ℝ := ((((skMoment c s p y (j / (2 : ℕ))) + (skMoment c s p y ((j + (1 : ℕ)) / (2 : ℕ)))) / (2 : ℝ)))

noncomputable def skUsers (w : ℕ) (c : ℕ) (s : ℕ) (p : ℕ) : ℕ := ((∑ i ∈ Finset.range (skReps c), (if (p < (skLen w c i s)) then (1 : ℕ) else (0 : ℕ))))

noncomputable def skValue (w : ℕ) (c : ℕ) (s : ℕ) (p : ℕ) (Z0 : ℝ) (Z1 : ℝ) (Z2 : ℝ) : ℝ := (let n : ℕ := ((4 : ℕ) * (skNu c)); let B (y : ℕ) (j : ℕ) : ℝ := (let Z : ℝ := (if (y = (0 : ℕ)) then Z0 else (if (y = (1 : ℕ)) then Z1 else Z2)); let x : ℝ := ((skPar w c (0 : ℕ)) + (((4 : ℝ) * (|Z|)) / (Nat.cast (((2 : ℕ) * (j / (2 : ℕ))) + (1 : ℕ)) : ℝ))); (((Nat.cast (skUsers w c s p) : ℝ) * (skLoss c s p y ((j + (1 : ℕ)) / (2 : ℕ)))) + ((skShare w c s p) * ((((Nat.cast ((j + (1 : ℕ)) / (2 : ℕ)) : ℝ) / (2 : ℝ)) * (((Real.log x) + ((skPar w c (0 : ℕ)) / x)) - (1 : ℝ))) + (Z / x))))); (((Real.log (∑ i ∈ Finset.range n, (∑ j ∈ Finset.range n, (∑ k ∈ Finset.range n, (if (((((i + (1 : ℕ)) / (2 : ℕ)) + ((j + (1 : ℕ)) / (2 : ℕ))) + ((k + (1 : ℕ)) / (2 : ℕ))) = ((2 : ℕ) * (skNu c))) then (Real.exp ((100000 : ℝ) * (((B (0 : ℕ) i) + (B (1 : ℕ) j)) + (B (2 : ℕ) k)))) else (0 : ℝ)))))) / (100000 : ℝ)) + ((Nat.cast (skUsers w c s p) : ℝ) * (∑ y ∈ Finset.range Ops.opS, (skLoss c s p ((3 : ℕ) + y) ((2 : ℕ) * (skNu c)))))))

noncomputable def skUnit (w : ℕ) (c : ℕ) : ℝ := (((skWeight w c) * (Nat.cast (skNu c) : ℝ)))

noncomputable def skGap (w : ℕ) (c : ℕ) : ℝ := ((((skPar w c (0 : ℕ)) + (skPar w c (2 : ℕ))) * ((1 : ℝ) - (Real.exp ((Real.log Ops.opLevel) / (Nat.cast ((skReps c) * (skNu c)) : ℝ))))))

noncomputable def skSlack (w : ℕ) : ℝ := ((Real.exp ((Real.log ((1.01 : ℝ) * (∑ c ∈ Finset.range skTerms, (((skUnit w c) * (skGap w c)) ^ (1000 : ℕ))))) / (1000 : ℝ))))

noncomputable def skBound (w : ℕ) : ℝ := (((∑ c ∈ Finset.range skTerms, ((skUnit w c) * ((skPar w c (2 : ℕ)) - (skGap w c)))) + (skSlack w)))

noncomputable def skDust : ℝ := ((Nat.cast ((3 : ℕ) + Ops.opS) : ℝ) * skTiny)

noncomputable def skSizes (w : ℕ) (c : ℕ) : ℕ := ((if ((((0 : ℕ) < (skNu c)) ∧ (((0 : ℝ) < (skPar w c (0 : ℕ))) ∧ ((0 : ℝ) < (skPar w c (1 : ℕ))))) ∧ (((0 : ℕ) < (skR c (0 : ℕ))) ∧ ((skSg (skS c (0 : ℕ)) (0 : ℕ) (0 : ℕ) (0 : ℕ)) = (1 : ℝ)))) then (1 : ℕ) else (0 : ℕ)))

noncomputable def skTerm (w : ℕ) (c : ℕ) : ℕ := ((if (((skPow c) < (2 : ℕ)) ∧ (((0 : ℝ) ≤ (skPar w c (2 : ℕ))) ∧ (((0 : ℝ) ≤ (skUnit w c)) ∧ (((0 : ℕ) < (skReps c)) ∧ ((((skUnit w c) * (skGap w c)) ≤ (skSlack w)) ∧ (((skSizes w c) = (1 : ℕ)) ∧ ((∀ i : ℕ, i < (skReps c) → ((skSketch w c i) = (1 : ℕ))) ∧ ((∀ s : ℕ, s < (2 : ℕ) → (∀ p : ℕ, p < (Strip.skWidth w) → ((skSeen w c s p) = (1 : ℕ)))) ∧ ((∀ p : ℕ, p < (Strip.skWidth w) → (∀ h : ℕ, h < (34 : ℕ) → (∀ g : ℕ, g < (34 : ℕ) → ((skMetric w c p h g) = (∑ e ∈ Finset.range (4 : ℕ), (skPart w c p e h g)))))) ∧ (((∑ i ∈ Finset.range (skReps c), ((skQuota w c i) + (((4 : ℝ) * skDust) * (Nat.cast (Strip.skWidth w) : ℝ)))) + ((Nat.cast ((skReps c) * (skNu c)) : ℝ) * (Real.log (((1 : ℝ) / ((skPar w c (0 : ℕ)) + (skPar w c (2 : ℕ)))) + (skPar w c (1 : ℕ)))))) ≤ (Real.log Ops.opLevel))))))))))) then (1 : ℕ) else (0 : ℕ)))

def PlanFacts : Prop := … (left out)
  (∀ c : ℕ, c < skTerms → (∀ s : ℕ, s < (2 : ℕ) → (∀ p : ℕ, p < (Strip.skWidth (1 : ℕ)) → (((skModel c s p) = (0 : ℕ)) ∨ (((skKind c s p) = (1 : ℕ)) ∧ ((∀ k : ℕ, k < (4 : ℕ) → ((fun (n : ℕ) (m : ℕ → ℕ → ℝ) => … (left out)) (skRank k (skS c p)) fun i j : ℕ => (skCover c s p k (skX k i) (skH k i) (skX k j) (skH k j)))) ∧ (∀ y : ℕ, y < ((3 : ℕ) + Ops.opS) → ((fun (n : ℕ) (m : ℕ → ℕ → ℝ) => … (left out)) (mxRank (skModel c s p) y) fun a b : ℕ => (skGram (skModel c s p) y a b)))))))))

end Sketch

end

section -- Sketch.MixGen











/-! Generated from Sketch/mix.txt by tools/frag.py. -/
namespace Sketch
class Mix where
  mxFirst : ℕ
  mxWord (t k j i : ℕ) : ℕ
export Mix (mxFirst mxWord)
variable [Ops.Layout] [Sketch.Ex] [Strip.Wall] [Strip.Mps] [Strip.Move] [Sketch.Plan] [Sketch.Mix]

noncomputable def mxB : ℕ := (mxSize mxFirst (1 : ℕ))

noncomputable def mxR : ℕ := (mxSize mxFirst (2 : ℕ))

noncomputable def mxXi (k : ℕ) : ℕ := ((skGauss (mxWord (mxFirst + (((k / mxR) / mxR) / mxB)) (((k / mxR) / mxR) % mxB) ((k / mxR) % mxR) (k % mxR))))

noncomputable def mxXiDot (o : ℕ) (p : ℕ) (q : ℕ) (w : ℕ) (size : ℕ) : ℕ := (let one (e : ℕ) : ℕ := (let x : ℕ := (mxXi (p + e)); let u : ℕ := (mxU (q + (e * w))); (((x * u) + (o * ((131072 : ℕ) - u))) - ((32768 : ℕ) * x))); let four (e : ℕ) : ℕ := (let z : ℕ := (e % (1 : ℕ)); let z1 : ℕ := (e % (1 : ℕ)); let z2 : ℕ := (e % (1 : ℕ)); let p3 : ℕ := (p + (e + (3 : ℕ))); let p2 : ℕ := (p3 - (1 : ℕ)); let p1 : ℕ := (p3 - (2 : ℕ)); let p0 : ℕ := (p3 - (3 : ℕ)); let q0 : ℕ := (q + (e * w)); let q1 : ℕ := (q0 + w); let q2 : ℕ := (q1 + w); let q3 : ℕ := (q2 + w); let x3Read : ℕ := ((if ((z = (1 : ℕ))  … (2643 more characters)

noncomputable def mxXiU (k : ℕ) : ℕ := (let n : ℕ := (((k / mxR) / mxR) / ((3 : ℕ) + Ops.opS)); let y : ℕ := (((k / mxR) / mxR) % ((3 : ℕ) + Ops.opS)); let j : ℕ := ((k / mxR) % mxR); let a : ℕ := (k % mxR); let v : ℕ := (skDet (mxFirst + n)); let f : ℕ := (Ops.opFmt v); let cols : ℕ := (Ops.opCols v (0 : ℕ)); (if (a < (mxRank v y)) then (∑ m ∈ Finset.range (Ops.fmBlocks f), (if ((skGroup f m) = y) then (mxXiDot (119 : ℕ) (((((n * mxB) + m) * mxR) + j) * mxR) ((mxAt v m) + (a * mxStep)) (1 : ℕ) cols) else (((98304 : ℕ) * (119 : ℕ)) * cols))) else (0 : ℕ)))

noncomputable def mxXiUDot (o : ℕ) (p : ℕ) (q : ℕ) (w : ℕ) (size : ℕ) : ℕ := (let one (e : ℕ) : ℕ := (let x : ℕ := (mxXiU (p + e)); let u : ℕ := (mxU (q + (e * w))); (((x * u) + (o * ((131072 : ℕ) - u))) - ((32768 : ℕ) * x))); let four (e : ℕ) : ℕ := (let z : ℕ := (e % (1 : ℕ)); let z1 : ℕ := (e % (1 : ℕ)); let z2 : ℕ := (e % (1 : ℕ)); let p3 : ℕ := (p + (e + (3 : ℕ))); let p2 : ℕ := (p3 - (1 : ℕ)); let p1 : ℕ := (p3 - (2 : ℕ)); let p0 : ℕ := (p3 - (3 : ℕ)); let q0 : ℕ := (q + (e * w)); let q1 : ℕ := (q0 + w); let q2 : ℕ := (q1 + w); let q3 : ℕ := (q2 + w); let x3Read : ℕ := ((if ((z = (1 : ℕ) … (2649 more characters)

noncomputable def mxEntry (n : ℕ) (m : ℕ) (j : ℕ) (i : ℕ) : ℕ := (let v : ℕ := (skDet (mxFirst + n)); let f : ℕ := (Ops.opFmt v); let cols : ℕ := (Ops.opCols v (0 : ℕ)); let blocks : ℕ := (Ops.fmBlocks f); let y : ℕ := (skGroup f m); let k : ℕ := (skBits v); let g : ℕ := (skDesign v y); let r : ℕ := (if (j < (skInt g (0 : ℕ) (0 : ℕ))) then (0 : ℕ) else (1 : ℕ)); let mixed (b : ℕ) (rank : ℕ) (amp : ℕ) (boost : ℕ) (o : ℕ) : ℕ := (let x : ℕ := (((1073741824 : ℕ) * (mxXi ((((((n * mxB) + m) * mxR) + j) * mxR) + i))) + (((98304 : ℕ) * o) * rank)); let z : ℕ := (((1073741824 : ℕ) * (119 : ℕ)) + (mxXiUDot o (((((n * ((3 : ℕ) + Ops.opS)) + y) * mxR) + j) * mxR) b mxStep rank)); (mxRound k (skShift v) (mxWord (mxFirst + n) m ((128 : ℕ) + j) i) ((boost * (if (j < rank) then (mxU (b + (j * mxStep))) else (32768 : ℕ))) + (amp * (x - z))) (((32768 : ℕ) * boost) + (amp * (z - x))))); (if (k = (0 : ℕ)) then (if ((m % (9 : ℕ)) = j) then (72057594037927937 : ℕ) else (72057594037927936 : ℕ)) else (if ((m < blocks) ∧ (i < cols)) then (mixed ((mxAt v m) + i) (mxRank v y) (skInt g (1 : ℕ) r) ((32768 : ℕ) * (mxBoost g r)) (blocks * (((98304 : ℕ) * (119 : ℕ)) * cols))) else (0 : ℕ))))

end Sketch

end

section -- Sketch.TestGen











/-! Generated from Sketch/test.txt by tools/frag.py. -/
namespace Sketch
class Test where
  job : ℕ
  vfGet (t k j i : ℕ) : ℝ
export Test (job vfGet)
variable [Ops.Layout] [Sketch.Ex] [Strip.Wall] [Strip.Mps] [Strip.Move] [Sketch.Plan] [Sketch.Test]

noncomputable def skOdds (w : ℕ) (c : ℕ) (i : ℕ) : ℝ := (let f : ℕ := (Ops.opFmt (skOut w c i (0 : ℕ))); let a : ℕ := (skLen w c i (0 : ℕ)); let b : ℕ := (skLen w c i (1 : ℕ)); let big : ℝ := (((2 : ℝ)) ^ (370 : ℕ)); let diff (m : ℕ) (r : ℕ) (j : ℕ) : ℝ := ((skShort ((vfGet (skOut w c i (1 : ℕ)) m r j) - (vfGet (skOut w c i (0 : ℕ)) m r j)) big)); let dot (m : ℕ) (n : ℕ) : ℝ := ((∑ r ∈ Finset.range (skR c a), (∑ j ∈ Finset.range (skR c b), ((diff m r j) * (diff n r j))))); let gram (m : ℕ) (n : ℕ) : ℝ := ((if ((m ≤ n) ∧ ((skPair m) = (skPair n))) then (dot m n) else (0 : ℝ))); let known (m : ℕ) (n : ℕ) : ℝ := ((if ((m ≤ n) ∧ ((skPair m) = (skPair n))) then (gram m n) else (if ((n ≤ m) ∧ ((skPair n) = (skPair m))) then (gram n m) else (dot m n)))); let term (k : ℕ) (d : ℕ) (e : ℕ) : ℝ := (let x : ℝ := (skProj (skS c a) k (Ops.fmRow d) (Ops.fmRow e)); (if (x = (0 : ℝ)) then (0 : ℝ) else (x * (known (Ops.fmBlk d) (Ops.fmBlk e))))); let cols (k : ℕ) (y : ℝ) (x : ℕ) (h : ℕ) (z : ℕ) (g : ℕ) : ℝ := ((if (y = (0 : ℝ)) then (0 : ℝ) else (y * (∑ d ∈ Finset.range (skCount f h x), ((Ops.fmVal ((Ops.fmAt f h x) + d)) * (∑ e ∈ Finset.range (skCount f g z), ((Ops.fmVal ((Ops.fmAt f g z) + e)) * (term k ((Ops.fmAt f h x) + d) ((Ops.fmAt f g z) + e))))))))); let legs (k : ℕ) (y : ℝ) (l : ℕ) (h : ℕ) (g : ℕ) : ℝ := ((if (y = (0 : ℝ)) then (0 : ℝ) else (y * (∑ x ∈ Finset.range Ops.opS, (if ((skCount f h x) = (0 : ℕ)) then (0 : ℝ) else (∑ z ∈ Finset.range Ops.opS, (cols k (skProj (skS c b) l x z) x h z g))))))); let norm (k : ℕ) (e : ℕ) (l : ℕ) : ℝ := ((∑ h ∈ Finset.range (34 : ℕ), (∑ g ∈ Finset.range (34 : ℕ), (legs k (skPart w c a e h g) l h g)))); let Z (s : ℕ) (p : ℕ) (y : ℕ) : ℝ := ((∑ k ∈ Finset.range (4 : ℕ), (∑ e ∈ Finset.range (4 : ℕ), (∑ l ∈ Finset.range (4 : ℕ), (if ((skClass (((if (s = (0 : ℕ)) then k else l) + (if (p = (skLen w c i s)) then e else (0 : ℕ))) % (4 : ℕ))) = y) then (norm k e l) else (0 : ℝ)))))); (Real.exp (((skQuota w c i) - (∑ s ∈ Finset.range (2 : ℕ), (∑ p ∈ Finset.range (Strip.skWidth w), (if ((skJudge w c s p) = i) then (skValue w c s p (Z s p (0 : ℕ)) (Z s p (1 : ℕ)) (Z s p (2 : ℕ))) else (0 : ℝ))))))))

noncomputable def skEvidence (w : ℕ) (c : ℕ) : ℝ := ((∏ i ∈ Finset.range (skReps c), (if ((skJob c i) = job) then (skOdds w c i) else (1 : ℝ))))

noncomputable def skResult : ℝ := ((if ((skBatch job) < skTerms) then (min (skEvidence (0 : ℕ) (skBatch job)) (skEvidence (1 : ℕ) (skBatch job))) else (1 : ℝ)))

end Sketch

end

section -- Glue.FinalGen














/-! Generated from Glue/final.txt by tools/frag.py. -/
namespace Glue
class Final where
  pcLegs : ℕ
  pcGap : ℕ
  pcSide : ℕ
  pcEps : ℝ
  pcPerNat : ℝ
  fnBound : ℝ
export Final (pcLegs pcGap pcSide pcEps pcPerNat fnBound)
variable [Ops.Layout] [Sketch.Ex] [Strip.Wall] [Strip.Mps] [Strip.Move] [Sketch.Plan] [Ops.Prog] [Ops.Error] [Ops.Nets] [Glue.Final]

noncomputable def fnCentre : ℝ := ((2.4 : ℝ) + (((0.8 : ℝ) * ((Ops.foCentre (1 : ℕ)) - (Ops.foCentre (0 : ℕ)))) / (Nat.cast pcGap : ℝ)))

noncomputable def fnError : ℝ := (((0.8 : ℝ) * (((Ops.foRadius (0 : ℕ)) + (Sketch.skBound (0 : ℕ))) + ((Ops.foRadius (1 : ℕ)) + (Sketch.skBound (1 : ℕ))))) / (Nat.cast pcGap : ℝ))

noncomputable def fnPerNat : ℝ := (min pcPerNat (((0.8 : ℝ) * (((Sketch.skSlack (0 : ℕ)) + (Sketch.skSlack (1 : ℕ))) / (-(Real.log Ops.opLevel)))) / (Nat.cast pcGap : ℝ)))

def FinalFacts : Prop := (((Strip.skWidth (0 : ℕ)) = pcLegs) ∧ (((Strip.skWidth (1 : ℕ)) = (pcLegs + pcGap)) ∧ (((0 : ℕ) < pcLegs) ∧ (((0 : ℕ) < pcGap) ∧ (((0 : ℝ) ≤ fnPerNat) ∧ ((((fnError) + (pcEps)) - (((Real.log (1000000000 : ℝ)) * fnPerNat))) ≤ ((((2 : ℝ) * ((Nat.cast pcSide : ℝ))) - (1 : ℝ)) * (fnBound - (fnCentre)))))))))

end Glue

end

section -- Stab.DataGen




/-! Generated from Stab/data.txt by tools/frag.py. -/
namespace Stab
class Data where
  sbWidth (w : ℕ) : ℕ
  sbSize (n : ℕ) : ℕ
  sbMat (m : ℕ) (h : ℕ) (g : ℕ) : ℝ
  sbCircuit (z : ℕ) : ℕ
  sbForm (z : ℕ) (w : ℕ) (k : ℕ) (p : ℕ) : ℕ
  sbValue (z : ℕ) (w : ℕ) : ℝ
export Data (sbWidth sbSize sbMat sbCircuit sbForm sbValue)
variable [Strip.Wall] [Stab.Data]

noncomputable def sbMats : ℕ := ((sbSize (0 : ℕ)) + (1 : ℕ))

noncomputable def sbChains : ℕ := (sbSize (1 : ℕ))

noncomputable def sbPool (m : ℕ) (h : ℕ) (g : ℕ) : ℝ := ((sbMat (m % sbMats) h g))

def DataFacts : Prop := … (left out)

end Stab

end

section -- Stab.CircuitGen


/-! Generated from Stab/circuit.txt by tools/frag.py. -/
namespace Stab
class Circuit where
  sbDim (s : ℕ) : ℕ
  sbHead (s : ℕ) (i : ℕ) : ℕ
  sbItem (e : ℕ) : ℕ
  sbJ (s : ℕ) (y : ℕ) (x : ℕ) (h : ℕ) : ℕ
  sbGauge (c : ℕ) (i : ℕ) (a : ℕ) (b : ℕ) : ℝ
  sbGain (c : ℕ) : ℝ
export Circuit (sbDim sbHead sbItem sbJ sbGauge sbGain)
variable [Stab.Circuit]

noncomputable def sbLen (s : ℕ) (i : ℕ) : ℕ := (let n : ℕ := (sbHead s i); ((n % (8 : ℕ)) * (((n / (8 : ℕ)) % (8 : ℕ)) * (((n / (64 : ℕ)) % (8 : ℕ)) * ((n / (512 : ℕ)) % (8 : ℕ))))))

noncomputable def sbWord (s : ℕ) (i : ℕ) (e : ℕ) : ℕ := ((sbItem (((sbHead s i) / (4096 : ℕ)) + e)))

noncomputable def sbCol (s : ℕ) (i : ℕ) (e : ℕ) : ℕ := (((sbWord s i e) / (4294967296 : ℕ)))

noncomputable def sbVal (s : ℕ) (i : ℕ) (e : ℕ) : ℝ := ((((Nat.cast (((sbWord s i e) / (65536 : ℕ)) % (1024 : ℕ)) : ℝ)) - (512 : ℝ)))

noncomputable def sbLeg (s : ℕ) (h : ℕ) (y : ℕ) (x : ℕ) : ℝ := ((((Nat.cast ((sbJ s y x h) % (256 : ℕ)) : ℝ)) - (128 : ℝ)))

noncomputable def sbFrom (s : ℕ) : ℕ := ((if ((s % (3 : ℕ)) = (0 : ℕ)) then (s + (2 : ℕ)) else (s - (1 : ℕ))))

def CircuitFacts : Prop := (∀ s : ℕ, s < (6 : ℕ) → (((1 : ℕ) < (sbDim s)) ∧ ((((s % (3 : ℕ)) = (2 : ℕ)) ∨ (((sbDim s) % (21 : ℕ)) = (0 : ℕ))) ∧ (∀ i : ℕ, i < (sbDim s) → (∀ e : ℕ, e < (sbLen s i) → ((sbCol s i e) < (sbDim (sbFrom s))))))))

end Stab

end

section -- Stab.WiringGen



/-! Generated from Stab/wiring.txt by tools/frag.py. -/
namespace Stab
class Wiring where
  sbTag (x : ℕ) : ℕ
  sbDesc (x : ℕ) : ℕ
  sbTerm (n : ℕ) : ℕ
  sbLeads (t : ℕ) : ℕ
  sbOrigin (c : ℕ) : ℕ
  sbFlip (s : ℕ) (i : ℕ) : ℕ
  sbNeg (s : ℕ) (i : ℕ) : ℕ
  sbCharge (s : ℕ) (i : ℕ) : ℕ
  sbClass (o : ℕ) : ℕ
  sbMember (q : ℕ) (k : ℕ) : ℕ
  sbLoops (q : ℕ) : ℕ
export Wiring (sbTag sbDesc sbTerm sbLeads sbOrigin sbFlip sbNeg sbCharge sbClass sbMember sbLoops)
variable [Stab.Circuit] [Stab.Wiring]

noncomputable def sbCell (c : ℕ) : ℕ := (((sbOrigin (c + (1 : ℕ))) - (sbOrigin c)))

noncomputable def sbOther (u : ℕ) : ℕ := ((if ((u % (4 : ℕ)) = (0 : ℕ)) then (sbFrom (u / (4 : ℕ))) else (u / (4 : ℕ))))

noncomputable def sbPrev (u : ℕ) : ℕ := ((if ((u % (12 : ℕ)) = (0 : ℕ)) then (u + (9 : ℕ)) else (u - (1 : ℕ))))

noncomputable def sbTurn (s : ℕ) (i : ℕ) (t : ℕ) : ℕ := ((if (((t / (137438953472 : ℕ)) % (2 : ℕ)) = (1 : ℕ)) then (sbFlip s i) else i))

noncomputable def sbPick (u : ℕ) (t : ℕ) (second : ℕ) : ℕ := ((if ((if ((u % (4 : ℕ)) = (0 : ℕ)) then (0 : ℕ) else ((t / (274877906944 : ℕ)) % (2 : ℕ))) = second) then (sbTurn (u / (4 : ℕ)) (t % (65536 : ℕ)) t) else (sbTurn (sbOther u) ((t / (65536 : ℕ)) % (65536 : ℕ)) t)))

noncomputable def sbMinus (u : ℕ) (t : ℕ) : ℕ := ((if (((t / (137438953472 : ℕ)) % (2 : ℕ)) = (1 : ℕ)) then (((sbNeg (u / (4 : ℕ)) (t % (65536 : ℕ))) + (sbNeg (sbOther u) ((t / (65536 : ℕ)) % (65536 : ℕ)))) % (2 : ℕ)) else (0 : ℕ)))

noncomputable def sbEdge (i : ℕ) (j : ℕ) : ℕ := ((((i % (21 : ℕ)) * (21 : ℕ)) + (j % (21 : ℕ))))

noncomputable def sbMembers (q : ℕ) : ℕ := (((5 : ℕ) * (((sbLoops q) % (8 : ℕ)) * (((sbLoops q) / (8 : ℕ)) % (8 : ℕ)))))

noncomputable def sbHas (origin : ℕ) (top : ℕ) (u : ℕ) (x : ℕ) (i : ℕ) (j : ℕ) : ℕ := (let t : ℕ := (sbTag (origin + x)); (if ((x < top) ∧ ((((t / (4294967296 : ℕ)) % (32 : ℕ)) = u) ∧ (((t % (65536 : ℕ)) = i) ∧ (((t / (65536 : ℕ)) % (65536 : ℕ)) = j)))) then (1 : ℕ) else (0 : ℕ)))

noncomputable def sbBlock (origin : ℕ) (size : ℕ) (x : ℕ) (u : ℕ) (i : ℕ) (j : ℕ) (q : ℕ) : ℕ := (let has (k : ℕ) (e : ℕ) : ℕ := ((if (e < (441 : ℕ)) then (sbHas origin size u (x + k) ((i * (21 : ℕ)) + (e / (21 : ℕ))) ((j * (21 : ℕ)) + (e % (21 : ℕ)))) else (1 : ℕ))); (if (∀ k : ℕ, k < (sbMembers q) → ((has k (sbMember q k)) = (1 : ℕ))) then (1 : ℕ) else (0 : ℕ)))

noncomputable def sbHasTerm (origin : ℕ) (top : ℕ) (u : ℕ) (x : ℕ) (j : ℕ) (w : ℕ) : ℕ := ((sbHas origin top u (x + (w % (4294967296 : ℕ))) j ((w / (4294967296 : ℕ)) % (65536 : ℕ))))

noncomputable def sbIsBlock (t : ℕ) (u : ℕ) (i : ℕ) (j : ℕ) (q : ℕ) : ℕ := ((if (((sbLeads t) = (1 : ℕ)) ∧ ((((t / (4294967296 : ℕ)) % (32 : ℕ)) = u) ∧ ((((t % (65536 : ℕ)) / (21 : ℕ)) = i) ∧ (((((t / (65536 : ℕ)) % (65536 : ℕ)) / (21 : ℕ)) = j) ∧ ((sbClass (sbEdge (t % (65536 : ℕ)) ((t / (65536 : ℕ)) % (65536 : ℕ)))) = q))))) then (1 : ℕ) else (0 : ℕ)))

noncomputable def sbReads (origin : ℕ) (top : ℕ) (u : ℕ) (d : ℕ) (i : ℕ) (j : ℕ) : ℕ := (let q : ℕ := (if ((u % (4 : ℕ)) = (2 : ℕ)) then (sbClass (sbEdge i j)) else (0 : ℕ)); let v : ℕ := (sbPrev u); (if ((((d / (64 : ℕ)) % (2 : ℕ)) = (if (i = j) then (1 : ℕ) else (0 : ℕ))) ∧ (if ((u % (4 : ℕ)) < (2 : ℕ)) then (((d / (4294967296 : ℕ)) = ((sbHead (u / (4 : ℕ)) i) + ((1073741824 : ℕ) * (u % (4 : ℕ))))) ∧ (∀ e : ℕ, e < (sbLen (u / (4 : ℕ)) i) → ((sbHasTerm origin top v ((d / (128 : ℕ)) % (33554432 : ℕ)) j (sbTerm (((d / (17592186044416 : ℕ)) % (1048576 : ℕ)) + e))) = (1 : ℕ)))) else (if ((u % (4 : ℕ)) = (2 : ℕ)) then ((((5 : ℕ) * (((d / (4294967296 : ℕ)) % (8 : ℕ)) * ((d / (34359738368 : ℕ)) % (8 : ℕ)))) = (sbMembers q)) ∧ (((d / (17592186044416 : ℕ)) = (sbEdge i j)) ∧ (((((d / (128 : ℕ)) % (33554432 : ℕ)) + (sbMembers q)) < top) ∧ ((sbIsBlock (sbTag (origin + ((d / (128 : ℕ)) % (33554432 : ℕ)))) v (i / (21 : ℕ)) (j / (21 : ℕ)) q) = (1 : ℕ))))) else ((sbHas origin top v ((d / (128 : ℕ)) % (33554432 : ℕ)) i j) = (1 : ℕ))))) then (1 : ℕ) else (0 : ℕ)))

noncomputable def sbWired (origin : ℕ) (size : ℕ) (x : ℕ) : ℕ := (let t : ℕ := (sbTag (origin + x)); let d : ℕ := (sbDesc (origin + x)); let u : ℕ := ((t / (4294967296 : ℕ)) % (32 : ℕ)); (if (((sbDim (u / (4 : ℕ))) ≤ (t % (65536 : ℕ))) ∨ (((d % (32 : ℕ)) = u) ∧ ((((d / (32 : ℕ)) % (2 : ℕ)) = (sbMinus u t)) ∧ (((sbReads origin (if ((u % (12 : ℕ)) = (0 : ℕ)) then size else x) u d (sbPick u t (0 : ℕ)) (sbPick u t (1 : ℕ))) = (1 : ℕ)) ∧ (((sbLeads t) ≠ (1 : ℕ)) ∨ ((sbBlock origin size x u ((t % (65536 : ℕ)) / (21 : ℕ)) (((t / (65536 : ℕ)) % (65536 : ℕ)) / (21 : ℕ)) (sbClass (sbEdge (t % (65536 : ℕ)) ((t / (65536 : ℕ)) % (65536 : ℕ))))) = (1 : ℕ))))))) then (1 : ℕ) else (0 : ℕ)))

noncomputable def sbCellWired (origin : ℕ) (size : ℕ) : ℕ := ((if (∀ x : ℕ, x < size → ((sbWired origin size x) = (1 : ℕ))) then (1 : ℕ) else (0 : ℕ)))

noncomputable def sbSign (s : ℕ) (i : ℕ) : ℝ := (((-(1 : ℝ)) ^ (sbNeg s i)))

noncomputable def sbIsTerm (w : ℕ) (s : ℕ) (i : ℕ) (e : ℕ) : ℕ := ((if ((((w / (4294967296 : ℕ)) % (65536 : ℕ)) = (sbCol s i e)) ∧ ((w / (18014398509481984 : ℕ)) = (((sbWord s i e) / (65536 : ℕ)) % (1024 : ℕ)))) then (1 : ℕ) else (0 : ℕ)))

def WiringFacts : Prop := (∀ s : ℕ, s < (6 : ℕ) → (∀ i : ℕ, i < (sbDim s) → (∀ e : ℕ, e < (sbLen s i) → (∀ f : ℕ, f < (2 : ℕ) → ((sbIsTerm (sbTerm (((((sbHead s i) + ((1073741824 : ℕ) * f)) / (4096 : ℕ)) % (1048576 : ℕ)) + e)) s i e) = (1 : ℕ)))))) ∧
  ((∀ c : ℕ, c < (2 : ℕ) → (((sbFlip (((3 : ℕ) * c) + (2 : ℕ)) (0 : ℕ)) = (0 : ℕ)) ∧ ((sbNeg (((3 : ℕ) * c) + (2 : ℕ)) (0 : ℕ)) = (0 : ℕ)))) ∧ (∀ s : ℕ, s < (6 : ℕ) → (∀ i : ℕ, i < (sbDim s) → (((sbFlip s i) < (sbDim s)) ∧ (((sbFlip s (sbFlip s i)) = i) ∧ (((sbLen s (sbFlip s i)) = (sbLen s i)) ∧ (∀ e : ℕ, e < (sbLen s i) → (((sbCol s (sbFlip s i) (((sbLen s i) - (1 : ℕ)) - e)) = (sbFlip (sbFrom s) (sbCol s i e))) ∧ ((((sbVal s (sbFlip s i) (((sbLen s i) - (1 : ℕ)) - e)) * (sbSign (sbFrom s) (sbCol s i e))) = ((sbSign s i) * (sbVal s i e))) ∧ ((sbCharge (sbFrom s) (sbCol s i e)) = (sbCharge s i))))))))))) ∧
  (∀ x : ℕ, x < (21 : ℕ) → (((sbFlip (6 : ℕ) x) < (21 : ℕ)) ∧ (((sbFlip (6 : ℕ) (sbFlip (6 : ℕ) x)) = x) ∧ (∀ s : ℕ, s < (6 : ℕ) → (∀ i : ℕ, i < (sbDim s) → (((s % (3 : ℕ)) = (2 : ℕ)) ∨ ((((sbFlip s i) % (21 : ℕ)) = (sbFlip (6 : ℕ) (i % (21 : ℕ)))) ∧ ((((((sbFlip s i) / (21 : ℕ)) * (21 : ℕ)) + (sbFlip (6 : ℕ) x)) = (sbFlip s (((i / (21 : ℕ)) * (21 : ℕ)) + x))) ∧ (((((sbSign s (((i / (21 : ℕ)) * (21 : ℕ)) + x)) * (sbSign (6 : ℕ) (i % (21 : ℕ)))) * (sbSign (6 : ℕ) x)) = (sbSign s i)) ∧ (((sbCharge s (((i / (21 : ℕ)) * (21 : ℕ)) + x)) + (sbCharge (6 : ℕ) (i % (21 : ℕ)))) = ((sbCharge s i) + (sbCharge (6 : ℕ) x))))))))))))

end Stab

end

section -- Stab.KernelGen







/-! Generated from Stab/kernel.txt by tools/frag.py. -/
namespace Stab
class Kernel where
  sbInt (m : ℕ) (h : ℕ) (g : ℕ) : ℕ
  sbKer (m : ℕ) : ℕ
export Kernel (sbInt sbKer)
variable [Strip.Wall] [Stab.Data] [Stab.Circuit] [Stab.Wiring] [Stab.Kernel]

noncomputable def sbKernels : ℕ := (sbSize (5 : ℕ))

noncomputable def sbMul (a : ℕ) (b : ℕ) (A : ℕ) (B : ℕ) : ℕ := ((((a * b) + ((2 : ℕ) * (A * B))) - ((A * b) + (B * a))))

noncomputable def sbJS (m : ℕ) (y : ℕ) (x : ℕ) (g : ℕ) : ℕ := ((∑ h ∈ Finset.range (34 : ℕ), (sbMul ((sbJ (sbKer m) y x h) % (256 : ℕ)) ((sbInt m h g) % (4294967296 : ℕ)) (128 : ℕ) (2147483648 : ℕ))))

noncomputable def sbJSJ (m : ℕ) (y : ℕ) (x : ℕ) (v : ℕ) (u : ℕ) : ℕ := (let s : ℕ := (sbKer m); ((∑ g ∈ Finset.range (34 : ℕ), (if ((sbJ s v u g) = (128 : ℕ)) then (1196268651020288 : ℕ) else (sbMul ((sbJ s v u g) % (256 : ℕ)) (sbJS m y x g) (128 : ℕ) (9345848836096 : ℕ)))) - (40673134132592640 : ℕ)))

noncomputable def sbJunction (m : ℕ) (o : ℕ) (e : ℕ) : ℕ := ((if (e < (441 : ℕ)) then (sbJSJ m (o / (21 : ℕ)) (e / (21 : ℕ)) (o % (21 : ℕ)) (e % (21 : ℕ))) else (2097152 : ℕ)))

noncomputable def sbK (r : ℕ) (k : ℕ) : ℕ := (((sbJunction (r / (441 : ℕ)) (r % (441 : ℕ)) (sbMember (sbClass (r % (441 : ℕ))) k)) % (4194304 : ℕ)))

noncomputable def sbPack (r : ℕ) (k : ℕ) (e : ℕ) : ℕ := (((sbK r (k + ((2 : ℕ) * e))) + (if (e < (2 : ℕ)) then ((4398046511104 : ℕ) * (sbK r ((k + ((2 : ℕ) * e)) + (1 : ℕ)))) else ((34359738368 : ℕ) * ((20971520 : ℕ) - (((((sbK r k) + (sbK r (k + (1 : ℕ)))) + (sbK r (k + (2 : ℕ)))) + (sbK r (k + (3 : ℕ)))) + (sbK r (k + (4 : ℕ)))))))))

noncomputable def sbKs (n : ℕ) : ℕ := ((sbPack (n / (105 : ℕ)) ((5 : ℕ) * ((n % (105 : ℕ)) / (3 : ℕ))) (n % (3 : ℕ))))

noncomputable def sbCount (q : ℕ) (e : ℕ) : ℕ := ((∑ k ∈ Finset.range (sbMembers q), (if ((sbMember q k) = e) then (1 : ℕ) else (0 : ℕ))))

noncomputable def sbEntryOk (m : ℕ) (y : ℕ) (x : ℕ) (v : ℕ) (u : ℕ) : ℕ := (let k : ℕ := (sbJSJ m y x v u); (if (((0 : ℕ) < k) ∧ ((k < (4194304 : ℕ)) ∧ ((k = (sbJSJ m v u y x)) ∧ (((k = (2097152 : ℕ)) ∨ (((sbCount (sbClass ((y * (21 : ℕ)) + v)) ((x * (21 : ℕ)) + u)) = (1 : ℕ)) ∧ (((sbCharge (6 : ℕ) y) + (sbCharge (6 : ℕ) u)) = ((sbCharge (6 : ℕ) v) + (sbCharge (6 : ℕ) x))))) ∧ ((sbJSJ m (sbFlip (6 : ℕ) y) (sbFlip (6 : ℕ) x) (sbFlip (6 : ℕ) v) (sbFlip (6 : ℕ) u)) = (if ((((((sbNeg (6 : ℕ) y) + (sbNeg (6 : ℕ) x)) + (sbNeg (6 : ℕ) v)) + (sbNeg (6 : ℕ) u)) % (2 : ℕ)) = (0 : ℕ)) then k else ((4194304 : ℕ) - k))))))) then (1 : ℕ) else (0 : ℕ)))

def KernelFacts : Prop := ((∀ o : ℕ, o < (441 : ℕ) → (((sbMembers (sbClass o)) ≤ (175 : ℕ)) ∧ (sbKernels < (999 : ℕ)))) ∧ (∀ m : ℕ, m < sbKernels → (∀ y : ℕ, y < (21 : ℕ) → (∀ x : ℕ, x < (21 : ℕ) → (∀ v : ℕ, v < (21 : ℕ) → (∀ u : ℕ, u < (21 : ℕ) → ((sbEntryOk m y x v u) = (1 : ℕ))))))))

end Stab

end

section -- Stab.SweepGen








/-! Generated from Stab/sweep.txt by tools/frag.py. -/
namespace Stab
class Sweep where
  sbNodes (z : ℕ) : ℕ
  sbNode (z : ℕ) (w : ℕ) (p : ℕ) : ℕ
  sbParent (z : ℕ) (n : ℕ) : ℕ
  sbDiv (n : ℕ) : ℕ
  sbUse (z : ℕ) (t : ℕ) (n : ℕ) (s : ℕ) : ℕ
  sbEnd (c : ℕ) (k : ℕ) (i : ℕ) : ℕ
  sbStop (z : ℕ) : ℕ
  sbMixed (z : ℕ) : ℕ
  sbRate (z : ℕ) (t : ℕ) : ℝ
export Sweep (sbNodes sbNode sbParent sbDiv sbUse sbEnd sbStop sbMixed sbRate)
variable [Strip.Wall] [Stab.Data] [Stab.Circuit] [Stab.Wiring] [Stab.Kernel] [Stab.Sweep]

noncomputable def sbUnit : ℕ := (sbSize (6 : ℕ))

noncomputable def sbInput (z : ℕ) (t : ℕ) (w : ℕ) (p : ℕ) (h : ℕ) (g : ℕ) : ℝ := (((if ((t = (0 : ℕ)) ∨ (((Strip.stQ1 (34 : ℕ) h) % (2 : ℕ)) = (1 : ℕ))) then (1 : ℝ) else (-(1 : ℝ))) * (sbPool (sbForm z w (0 : ℕ) p) h g)))

noncomputable def sbOutput (z : ℕ) (w : ℕ) (p : ℕ) (h : ℕ) (g : ℕ) : ℝ := ((if ((sbCircuit z) = (0 : ℕ)) then (sbPool (sbForm z w (1 : ℕ) (((sbWidth w) - (1 : ℕ)) - p)) ((Strip.stMir (34 : ℕ) h) % (34 : ℕ)) ((Strip.stMir (34 : ℕ) g) % (34 : ℕ))) else (sbPool (sbForm z w (1 : ℕ) p) h g)))

noncomputable def sbPlanned (z : ℕ) (t : ℕ) (w : ℕ) (p : ℕ) (k : ℕ) (m : ℕ) : ℕ := ((if ((m < sbKernels) ∧ (((sbKer m) = (((3 : ℕ) * (sbCircuit z)) + k)) ∧ (∀ h : ℕ, h < (34 : ℕ) → (∀ g : ℕ, g < (34 : ℕ) → ((((Nat.cast ((sbInt m h g) % (4294967296 : ℕ)) : ℝ)) - (2147483648 : ℝ)) = ((Nat.cast sbUnit : ℝ) * (if (k = (0 : ℕ)) then (sbInput z t w p h g) else (sbOutput z w p h g)))))))) then (1 : ℕ) else (0 : ℕ)))

noncomputable def sbDivisor (z : ℕ) (n : ℕ) (u : ℕ) : ℕ := ((((2 : ℕ) * ((sbDiv ((((2048 : ℕ) * z) + ((32 : ℕ) * n)) + u)) % (16777216 : ℕ))) + (1 : ℕ)))

noncomputable def sbScale (z : ℕ) (n : ℕ) : ℝ := ((∏ k ∈ Finset.range (5 : ℕ), ((Nat.cast (sbDivisor z n (((4 : ℕ) * (((3 : ℕ) * (sbCircuit z)) + (k / (2 : ℕ)))) + ((k % (2 : ℕ)) + (1 : ℕ)))) : ℝ))))

noncomputable def sbFind (c : ℕ) (i : ℕ) (j : ℕ) : ℕ := (((sbEnd c (0 : ℕ) i) + (sbEnd c (1 : ℕ) j)))

noncomputable def sbFollows (z : ℕ) (w : ℕ) (p : ℕ) (parent : ℕ) (n : ℕ) : ℕ := ((if (((sbParent z n) = parent) ∧ ((parent < n) ∧ ((n < (sbNodes z)) ∧ ((n ≠ (sbMixed z)) ∧ (∀ k : ℕ, k < (2 : ℕ) → (∀ t : ℕ, t < (2 : ℕ) → ((sbPlanned z t w p k (sbUse z t n (((3 : ℕ) * (sbCircuit z)) + k))) = (1 : ℕ)))))))) then (1 : ℕ) else (0 : ℕ)))

noncomputable def sbJumps (z : ℕ) (w : ℕ) (p : ℕ) (n : ℕ) : ℕ := ((if (((sbMixed z) = (n + (2 : ℕ))) ∧ (((sbFollows z w p n (n + (1 : ℕ))) = (1 : ℕ)) ∧ ((sbFollows z w p (n + (2 : ℕ)) (n + (3 : ℕ))) = (1 : ℕ)))) then (1 : ℕ) else (0 : ℕ)))

def SweepFacts : Prop := ((∀ c : ℕ, c < (2 : ℕ) → (∀ i : ℕ, i < (sbDim (((3 : ℕ) * c) + (2 : ℕ))) → (∀ j : ℕ, j < (sbDim (((3 : ℕ) * c) + (2 : ℕ))) → (((sbCharge (((3 : ℕ) * c) + (2 : ℕ)) i) ≠ (sbCharge (((3 : ℕ) * c) + (2 : ℕ)) j)) ∨ (((sbHas (sbOrigin c) (sbCell c) (((4 : ℕ) * (((3 : ℕ) * c) + (2 : ℕ))) + (1 : ℕ)) (sbFind c i j) i j) = (1 : ℕ)) ∧ ((sbEnd c (2 : ℕ) i) ≤ j)))))) ∧ (∀ z : ℕ, z < sbChains → (∀ w : ℕ, w < (2 : ℕ) → (((sbCircuit z) < (2 : ℕ)) ∧ (((0 : ℕ) < (sbWidth w)) ∧ (((sbNode z w (0 : ℕ)) = (0 : ℕ)) ∧ (((0 : ℕ) < (sbNodes z)) ∧ (((0 : ℝ) < ((Nat.cast sbUnit : ℝ) * (sbGain (sbCircuit z)))) ∧ (((|(sbRate z (1 : ℕ))|) ≤ (sbRate z (0 : ℕ))) ∧ (∀ p : ℕ, p < (sbWidth w) → (if (p < (sbStop z)) then ((sbFollows z w p (sbNode z w p) (sbNode z w (p + (1 : ℕ)))) = (1 : ℕ)) else ((sbJumps z w p (sbNode z w (sbStop z))) = (1 : ℕ)))))))))))))

end Stab

end

section -- Stab.StepGen









/-! Generated from Stab/step.txt by tools/frag.py. -/
namespace Stab
class Step where
  sbMem (z mixed origin size p : ℕ) : ℕ
  sbChol (z mixed origin size e row col : ℕ) : ℝ
export Step (sbMem sbChol)
variable [Strip.Wall] [Stab.Data] [Stab.Circuit] [Stab.Wiring] [Stab.Kernel] [Stab.Sweep] [Stab.Step]

noncomputable def sbJunk (x0 : ℕ) (x1 : ℕ) (x2 : ℕ) (x3 : ℕ) (x4 : ℕ) (x5 : ℕ) (x6 : ℕ) (x7 : ℕ) (x8 : ℕ) (x9 : ℕ) (x10 : ℕ) (x11 : ℕ) (x12 : ℕ) (x13 : ℕ) (x14 : ℕ) (x15 : ℕ) (x16 : ℕ) (x17 : ℕ) (x18 : ℕ) (x19 : ℕ) (x20 : ℕ) (x21 : ℕ) (x22 : ℕ) (x23 : ℕ) (x24 : ℕ) (x25 : ℕ) (x26 : ℕ) (x27 : ℕ) (x28 : ℕ) (x29 : ℕ) (x30 : ℕ) (x31 : ℕ) (x32 : ℕ) (x33 : ℕ) (x34 : ℕ) (x35 : ℕ) (x36 : ℕ) (x37 : ℕ) (x38 : ℕ) (x39 : ℕ) (x40 : ℕ) (x41 : ℕ) (x42 : ℕ) (x43 : ℕ) (x44 : ℕ) (x45 : ℕ) (x46 : ℕ) (x47 : ℕ) (x48 : ℕ) (x49 : ℕ) (x50 : ℕ) (x51 : ℕ) (x52 : ℕ) (x53 : ℕ) (x54 : ℕ) (x55 : ℕ) (x56 : ℕ) (x57 : ℕ) (x58 : ℕ) (x59 : ℕ) (x60 : ℕ) (x61 : ℕ) (x62 : ℕ) (x63 : ℕ) : ℕ := ((0 : ℕ))

noncomputable def sbOff (u : ℕ) : ℕ := ((if (((u % (4 : ℕ)) = (1 : ℕ)) ∧ ((u % (12 : ℕ)) < (8 : ℕ))) then (34359738368 : ℕ) else (17592186044416 : ℕ)))

noncomputable def sbStep (z : ℕ) (mixed : ℕ) (origin : ℕ) (size : ℕ) (p : ℕ) : ℕ := (let nop : ℕ := (p % (1 : ℕ)); let nilp : ℕ := (p % (1 : ℕ)); let yesp : ℕ := ((1 : ℕ) - nop); let n : ℕ := ((p / size) / (2 : ℕ)); let t : ℕ := ((p / size) % (2 : ℕ)); let dAt : ℕ := (origin + (p % size)); let dRead : ℕ := ((if ((yesp = (1 : ℕ)) ∧ (nilp = (1 : ℕ))) then (if (nop = (1 : ℕ)) then (sbJunk nop nop nop nop nop nop nop nop nop nop nop nop nop nop nop nop nop nop nop nop nop nop nop nop nop nop nop nop nop nop nop nop nop nop nop nop nop nop nop nop nop nop nop nop nop nop nop nop nop nop nop nop nop … (10402 more characters)

noncomputable def sbPivot (z : ℕ) (mixed : ℕ) (origin : ℕ) (size : ℕ) (e : ℕ) (row : ℕ) (col : ℕ) : ℝ := (let get (n : ℕ) (t : ℕ) (i : ℕ) (j : ℕ) : ℝ := ((((Nat.cast (sbMem z mixed origin size (((((2 : ℕ) * n) + t) * size) + (sbFind (sbCircuit z) i j))) : ℝ)) - (17592186044416 : ℝ))); let gap (t : ℕ) : ℝ := ((((sbRate z t) * (get mixed t row col)) - (get (mixed + (1 : ℕ)) t row col))); let rest : ℝ := (let start : ℕ := (sbEnd (sbCircuit z) (2 : ℕ) col); (((gap (0 : ℕ)) + (((-(1 : ℝ)) ^ e) * (gap (1 : ℕ)))) - (∑ k ∈ Finset.range (col - start), ((sbChol z mixed origin size e row (start + k)) * (sbChol z mixed origin size e col (start + k)))))); (if ((row < col) ∨ ((sbCharge (((3 : ℕ) * (sbCircuit z)) + (2 : ℕ)) row) ≠ (sbCharge (((3 : ℕ) * (sbCircuit z)) + (2 : ℕ)) col))) then (0 : ℝ) else (if (col < row) then ((rest) / (sbChol z mixed origin size e col col)) else (Real.sqrt (rest)))))

noncomputable def sbRun (z : ℕ) (mixed : ℕ) (origin : ℕ) (size : ℕ) : ℕ := (let get (n : ℕ) (t : ℕ) (i : ℕ) (j : ℕ) : ℝ := ((((Nat.cast (sbMem z mixed origin size (((((2 : ℕ) * n) + t) * size) + (sbFind (sbCircuit z) i j))) : ℝ)) - (17592186044416 : ℝ))); let jump (n : ℕ) (t : ℕ) (k : ℕ) : ℝ := (let slow : ℝ := (((sbScale z (n + (1 : ℕ))) / (3 : ℝ)) * (Nat.cast ((2 : ℕ) - t) : ℝ)); (((slow ^ k) * (get n t (1 : ℕ) (1 : ℕ))) + (((sbScale z (n + (1 : ℕ))) / (3 : ℝ)) * (∑ i ∈ Finset.range k, (((slow ^ i) * (((sbScale z (n + (3 : ℕ))) * (sbRate z t)) ^ ((k - (1 : ℕ)) - i))) * (get (n + (2 : ℕ)) t (1 : ℕ) (1 : ℕ))))))); let claimed (w : ℕ) (L : ℕ) : ℕ := ((if ((((∏ p ∈ Finset.range L, (sbScale z (sbNode z w (p + (1 : ℕ))))) / (17179869184 : ℝ)) * ((jump (sbNode z w L) (0 : ℕ) ((sbWidth w) - L)) - (jump (sbNode z w L) (1 : ℕ) ((sbWidth w) - L)))) ≤ (((((Nat.cast sbUnit : ℝ) * (sbGain (sbCircuit z))) ^ (sbWidth w)) ^ (2 : ℕ)) * ((4 : ℝ) * (sbValue z w)))) then (1 : ℕ) else (0 : ℕ))); (if (((0 : ℕ) < (sbMem z mixed origin size ((((2 : ℕ) * (sbNodes z)) * size) - (1 : ℕ)))) ∧ (((((2 : ℕ) * (sbNodes z)) * size) < (2147483648 : ℕ)) ∧ (∀ w : ℕ, w < (2 : ℕ) → (((claimed w (min (sbWidth w) (sbStop z))) = (1 : ℕ)) ∧ ((mixed = (0 : ℕ)) ∨ (∀ i : ℕ, i < (sbDim (((3 : ℕ) * (sbCircuit z)) + (2 : ℕ))) → ((0 : ℝ) < (sbChol z mixed origin size w i i)))))))) then (1 : ℕ) else (0 : ℕ)))

def StepFacts : Prop := (∀ job : ℕ, job < (sbChains + (2 : ℕ)) → ((if (job < sbChains) then (sbRun job (sbMixed job) (sbOrigin (sbCircuit job)) (sbCell (sbCircuit job))) else (sbCellWired (sbOrigin (job - sbChains)) (sbCell (job - sbChains)))) = (1 : ℕ)))

end Stab

end

section -- Stab.BoundGen





/-! Generated from Stab/bound.txt by tools/frag.py. -/
namespace Stab
class Bound where
  sbPow (c : ℕ) : ℕ
  sbWeight (w : ℕ) (c : ℕ) : ℝ
  sbMetric (w : ℕ) (c : ℕ) (p : ℕ) : ℕ
  sbOmega (w : ℕ) (c : ℕ) (p : ℕ) (t : ℕ) : ℝ
  sbFrame (w : ℕ) (a : ℕ) (p : ℕ) (h : ℕ) (g : ℕ) : ℝ
  sbLambda (w : ℕ) (a : ℕ) (p : ℕ) (t : ℕ) : ℝ
  sbMix (v : ℕ) : ℕ
  sbCov (w : ℕ) (v : ℕ) (k : ℕ) (p : ℕ) : ℕ
  sbW (w : ℕ) (v : ℕ) (k : ℕ) (p : ℕ) (t : ℕ) : ℝ
  sbKappa (w : ℕ) (v : ℕ) : ℝ
  sbGrid (m : ℕ) : ℝ
  sbShare (w : ℕ) (v : ℕ) (m : ℕ) (k : ℕ) (c : ℕ) : ℝ
  sbLow (w : ℕ) (v : ℕ) (m : ℕ) (p : ℕ) : ℝ
  sbSide (v : ℕ) : ℕ
  sbLayers (i : ℕ) : ℕ
  sbChain (i : ℕ) (k : ℕ) (l : ℕ) : ℕ
  srExit (i : ℕ) : ℕ
  srSize (n : ℕ) : ℕ
  srAt (w : ℕ) (z : ℕ) (s : ℕ) (p : ℕ) : ℕ
  srCapOf (c : ℕ) (s : ℕ) : ℕ
  srCap (c : ℕ) : ℝ
  srLegOf (j : ℕ) (s : ℕ) : ℕ
  srGate (n : ℕ) (s : ℕ) : ℕ
  srMany (m : ℕ) : ℕ
  srUpper (m : ℕ) (t : ℕ) (x : ℕ) (y : ℕ) : ℝ
  srLeg (s : ℕ) (h : ℕ) (x : ℕ) (y : ℕ) : ℝ
  srBasis (s : ℕ) (x : ℕ) (y : ℕ) : ℝ
  srCharge (d : ℕ) (x : ℕ) : ℕ
  srTo (d : ℕ) (x : ℕ) : ℕ
  srSign (d : ℕ) (x : ℕ) : ℝ
  srLen (a : ℕ) : ℕ
  srItem (a : ℕ) (n : ℕ) : ℕ
export Bound (sbPow sbWeight sbMetric sbOmega sbFrame sbLambda sbMix sbCov sbW sbKappa sbGrid sbShare sbLow sbSide sbLayers sbChain srExit srSize srAt srCapOf srCap srLegOf srGate srMany srUpper srLeg srBasis srCharge srTo srSign srLen srItem)
variable [Strip.Wall] [Stab.Data] [Stab.Bound]

noncomputable def srPairs : ℕ := ((srSize (0 : ℕ)) + (4 : ℕ))

noncomputable def sbTerms : ℕ := (sbSize (2 : ℕ))

noncomputable def sbSteps : ℕ := (sbSize (3 : ℕ))

noncomputable def sbWide : ℕ := (sbWidth (1 : ℕ))

noncomputable def sbType (h : ℕ) : ℕ := ((if (h < (2 : ℕ)) then h else ((h + (6 : ℕ)) / (4 : ℕ))))

noncomputable def sbFrameOk (w : ℕ) (a : ℕ) (p : ℕ) : ℕ := ((if ((∀ t : ℕ, t < (10 : ℕ) → ((if (t < (2 : ℕ)) then ((sbLambda w a p t) = (0 : ℝ)) else ((sbGrid (0 : ℕ)) ≤ ((sbLambda w a p t) ^ (2 : ℕ)))) ∧ (((Nat.cast (sbWidth w) : ℝ) * ((sbLambda w a p t) ^ (2 : ℕ))) < (sbGrid sbSteps)))) ∧ (∀ h : ℕ, h < (34 : ℕ) → (∀ g : ℕ, g < (34 : ℕ) → ((((sbFrame w a p h g) = (0 : ℝ)) ∨ ((Strip.stQ1 (34 : ℕ) h) = (Strip.stQ1 (34 : ℕ) g))) ∧ (∀ r : ℕ, r < (2 : ℕ) → ((∑ i ∈ Finset.range (34 : ℕ), (if ((sbFrame w a p i g) = (0 : ℝ)) then (0 : ℝ) else ((Strip.stQ (34 : ℕ) r h i) * (sbFrame w a p i g)))) = ((∑ i ∈ Finset.range (34 : ℕ), (if ((sbFrame w a p h i) = (0 : ℝ)) then (0 : ℝ) else ((Strip.stQ (34 : ℕ) r i g) * (sbFrame w a p h i)))) * (sbLambda w a p (sbType g))))))))) then (1 : ℕ) else (0 : ℕ)))

noncomputable def sbGB (w : ℕ) (c : ℕ) (p : ℕ) (h : ℕ) (g : ℕ) : ℝ := ((∑ i ∈ Finset.range (34 : ℕ), ((sbPool (sbMetric w c p) h i) * (sbFrame w (sbPow c) p i g))))

noncomputable def sbExpW (w : ℕ) (v : ℕ) (k : ℕ) (p : ℕ) (t : ℕ) : ℝ := ((Real.exp (sbW w v k p t)))

noncomputable def sbTangent (w : ℕ) (v : ℕ) (m : ℕ) : ℕ := (let slope : ℝ := (((Real.log (sbGrid (m + (1 : ℕ)))) - (Real.log (sbGrid m))) / ((sbGrid (m + (1 : ℕ))) - (sbGrid m))); let share (k : ℕ) (c : ℕ) : ℝ := ((if ((sbPow c) = (sbSide v)) then ((sbWeight w c) * (Real.exp (sbShare w v m k c))) else (0 : ℝ))); let gap : ℝ := (((1 : ℝ) - (∑ p ∈ Finset.range (sbWidth w), (sbLow w v m p))) - (∑ k ∈ Finset.range (sbMix v), (∑ c ∈ Finset.range sbTerms, ((share k c) * ((((1 : ℝ) - (sbShare w v m k c)) + (sbKappa w v)) + ((Real.log (sbGrid m)) - (slope * (sbGrid m)))))))); (if (((0 : ℝ) < (sbGrid m)) ∧ (∀ p : ℕ, p < (sbWidth w) → (∀ t : ℕ, t < (10 : ℕ) → (((sbLow w v m p) + (if (t < (2 : ℕ)) then (0 : ℝ) else (max gap (0 : ℝ)))) ≤ (∑ k ∈ Finset.range (sbMix v), (∑ c ∈ Finset.range sbTerms, ((share k c) * (((sbW w v k p t) + (sbOmega w c p t)) + (slope * ((sbLambda w (sbSide v) p t) ^ (2 : ℕ))))))))))) then (1 : ℕ) else (0 : ℕ)))

noncomputable def sbDual (m : ℕ) (h : ℕ) (g : ℕ) : ℝ := ((((Strip.stSg (34 : ℕ) h) * (sbPool m (Strip.stBar (34 : ℕ) h) (Strip.stBar (34 : ℕ) g))) * (Strip.stSg (34 : ℕ) g)))

noncomputable def srGS (c : ℕ) (h : ℕ) (g : ℕ) : ℝ := ((∑ f ∈ Finset.range (34 : ℕ), ((sbPool (srCapOf c (0 : ℕ)) h f) * (sbPool (srCapOf c (1 : ℕ)) f g))))

noncomputable def srMat (d : ℕ) (m : ℕ) (t : ℕ) (x : ℕ) (y : ℕ) : ℝ := ((if ((srCharge d x) = (srCharge d y)) then (srUpper m t (min x y) (max x y)) else (0 : ℝ)))

noncomputable def srFlip (d : ℕ) (m : ℕ) (t : ℕ) (x : ℕ) (y : ℕ) : ℝ := ((((srSign d x) * (srMat d m t ((srTo d x) % d) ((srTo d y) % d))) * (srSign d y)))

noncomputable def srClasses (m : ℕ) : ℕ := ((((2 : ℕ) * (srMany m)) + (2 : ℕ)))

noncomputable def srClass (d : ℕ) (m : ℕ) (t : ℕ) (x : ℕ) (y : ℕ) : ℝ := ((if ((t % (2 : ℕ)) = (0 : ℕ)) then (srMat d m (t / (2 : ℕ)) x y) else (srFlip d m (t / (2 : ℕ)) x y)))

noncomputable def srSum (m : ℕ) (h : ℕ) (g : ℕ) : ℝ := ((∑ t ∈ Finset.range (srClasses m), (srClass (34 : ℕ) m t h g)))

noncomputable def srOut (m : ℕ) (h : ℕ) (g : ℕ) : ℝ := ((sbDual m (Strip.stMir (34 : ℕ) h) (Strip.stMir (34 : ℕ) g)))

noncomputable def srMap (s : ℕ) (a : ℕ) (x : ℕ) : ℝ := ((if (s < (2 : ℕ)) then (srBasis s a x) else (if (s = (2 : ℕ)) then (srLeg (0 : ℕ) x (0 : ℕ) a) else (srLeg (1 : ℕ) a x (0 : ℕ)))))

noncomputable def srPull (s : ℕ) (d : ℕ) (m : ℕ) (x : ℕ) (y : ℕ) : ℝ := ((∑ b ∈ Finset.range d, (if ((srMap s b y) = (0 : ℝ)) then (0 : ℝ) else ((∑ a ∈ Finset.range d, ((srMap s a x) * (if (s = (1 : ℕ)) then (srOut m a b) else (if (s = (3 : ℕ)) then (srSum m a b) else (srMat d m (0 : ℕ) a b))))) * (srMap s b y)))))

noncomputable def srRev (c : ℕ) : ℕ := ((((srTo (34 : ℕ) (c % (34 : ℕ))) % (34 : ℕ)) + ((34 : ℕ) * ((srTo (21 : ℕ) (c / (34 : ℕ))) % (21 : ℕ)))))

noncomputable def srSg (c : ℕ) : ℝ := (((srSign (21 : ℕ) (c / (34 : ℕ))) * (srSign (34 : ℕ) (c % (34 : ℕ)))))

noncomputable def srQ (c : ℕ) : ℕ := ((((srCharge (21 : ℕ) (c / (34 : ℕ))) + (srCharge (34 : ℕ) (c % (34 : ℕ)))) % (5 : ℕ)))

noncomputable def srA (c : ℕ) (r : ℕ) : ℝ := ((∑ l ∈ Finset.range (21 : ℕ), ((srLeg (1 : ℕ) (r % (34 : ℕ)) (c / (34 : ℕ)) l) * (srLeg (0 : ℕ) (c % (34 : ℕ)) l (r / (34 : ℕ))))))

noncomputable def srList (a : ℕ) (n : ℕ) : ℕ := (((srItem a n) % (714 : ℕ)))

noncomputable def srCount (a : ℕ) (c : ℕ) : ℕ := ((∑ n ∈ Finset.range (srLen a), (if ((srList a n) = c) then (1 : ℕ) else (0 : ℕ))))

noncomputable def srN (n : ℕ) (c : ℕ) (d : ℕ) : ℝ := ((if (((srCharge (21 : ℕ) (c / (34 : ℕ))) = (srCharge (21 : ℕ) (d / (34 : ℕ)))) ∧ ((srCharge (34 : ℕ) (c % (34 : ℕ))) = (srCharge (34 : ℕ) (d % (34 : ℕ))))) then (∑ t ∈ Finset.range (srClasses (srGate n (3 : ℕ))), ((srClass (21 : ℕ) (srGate n (2 : ℕ)) t (c / (34 : ℕ)) (d / (34 : ℕ))) * (srClass (34 : ℕ) (srGate n (3 : ℕ)) t (c % (34 : ℕ)) (d % (34 : ℕ))))) else (0 : ℝ)))

noncomputable def srB (n : ℕ) (c : ℕ) (d : ℕ) : ℝ := ((if ((srQ c) = (srQ d)) then (∑ e ∈ Finset.range (srLen d), ((srA d (srList d e)) * (srN n c (srList d e)))) else (0 : ℝ)))

noncomputable def srM (n : ℕ) (c : ℕ) (d : ℕ) : ℝ := ((if ((srQ d) = (srQ c)) then (∑ e ∈ Finset.range (srLen c), ((srA c (srList c e)) * (srB n (srList c e) d))) else (0 : ℝ)))

noncomputable def srEntry (n : ℕ) (t : ℕ) (c : ℕ) (d : ℕ) : ℝ := ((((srMat (21 : ℕ) (srGate n (0 : ℕ)) t (c / (34 : ℕ)) (d / (34 : ℕ))) * (srMat (34 : ℕ) (srGate n (1 : ℕ)) (0 : ℕ) (c % (34 : ℕ)) (d % (34 : ℕ)))) - (srM n c d)))

noncomputable def srSides (i : ℕ) : ℕ := (((sbSide ((2 : ℕ) * i)) + (sbSide (((2 : ℕ) * i) + (1 : ℕ)))))

noncomputable def srSkip (i : ℕ) : ℕ := (((i - (srSides i)) / (4 : ℕ)))

noncomputable def srSecond (w : ℕ) (i : ℕ) (l : ℕ) (p : ℕ) : ℕ := ((if ((srSkip i) = (0 : ℕ)) then (sbCov w (((2 : ℕ) * i) + (1 : ℕ)) l p) else (sbForm (srExit i) w (2 : ℕ) p)))

noncomputable def srFam (w : ℕ) (z : ℕ) (s : ℕ) (p : ℕ) : ℕ := ((srLegOf (srAt w z (s + (1 : ℕ)) p) (2 : ℕ)))

noncomputable def srIsLeg (j : ℕ) (s : ℕ) (m : ℕ) : ℕ := ((if ((j < (srSize (2 : ℕ))) ∧ (((srLegOf j (0 : ℕ)) = s) ∧ ((srLegOf j (1 : ℕ)) = m))) then (1 : ℕ) else (0 : ℕ)))

noncomputable def srIsGate (n : ℕ) (a : ℕ) (b : ℕ) (c : ℕ) (d : ℕ) : ℕ := ((if ((n < (srSize (3 : ℕ))) ∧ (((srGate n (0 : ℕ)) = a) ∧ (((srGate n (1 : ℕ)) = b) ∧ (((srGate n (2 : ℕ)) = c) ∧ (((srGate n (3 : ℕ)) = d) ∧ ((srClasses d) = (srClasses c))))))) then (1 : ℕ) else (0 : ℕ)))

noncomputable def srStair (w : ℕ) (z : ℕ) (m : ℕ) (p : ℕ) : ℕ := ((if (((srIsLeg (srAt w z (1 : ℕ) p) (0 : ℕ) (srCapOf (srAt w z (0 : ℕ) p) (0 : ℕ))) = (1 : ℕ)) ∧ (((srIsLeg (srAt w z (2 : ℕ) p) (1 : ℕ) m) = (1 : ℕ)) ∧ (((p + (1 : ℕ)) = (sbWidth w)) ∨ ((srIsGate (srAt w z (4 : ℕ) p) (srAt w z (3 : ℕ) p) (srFam w z (0 : ℕ) (p + (1 : ℕ))) (srAt w z (3 : ℕ) (p + (1 : ℕ))) (srFam w z (1 : ℕ) p)) = (1 : ℕ))))) then (1 : ℕ) else (0 : ℕ)))

noncomputable def srLink (w : ℕ) (i : ℕ) (k : ℕ) (l : ℕ) (z : ℕ) (p : ℕ) : ℕ := ((if (if ((sbLayers i) = (3 : ℕ)) then ((z < sbChains) ∧ (((sbCircuit z) = (0 : ℕ)) ∧ (((sbForm z w (1 : ℕ) p) = (sbCov w ((2 : ℕ) * i) k p)) ∧ ((sbForm z w (0 : ℕ) p) = (srSecond w i l p))))) else (((srAt w z (0 : ℕ) p) < (srSize (1 : ℕ))) ∧ (((srCapOf (srAt w z (0 : ℕ) p) (1 : ℕ)) = (srSecond w i l p)) ∧ (if ((sbLayers i) = (1 : ℕ)) then ((srStair w z (sbCov w ((2 : ℕ) * i) k (((sbWidth w) - (1 : ℕ)) - p)) p) = (1 : ℕ)) else (((sbLayers i) = (0 : ℕ)) ∧ (∀ h : ℕ, h < (34 : ℕ) → (∀ g : ℕ, g < (34 : ℕ) → ((sbPool (srCapOf (srAt w z (0 : ℕ) p) (0 : ℕ)) h g) = (sbDual (sbCov w ((2 : ℕ) * i) k p) h g))))))))) then (1 : ℕ) else (0 : ℕ)))

noncomputable def srValue (w : ℕ) (i : ℕ) (z : ℕ) : ℝ := ((if ((sbLayers i) = (3 : ℕ)) then (sbValue z w) else (∏ p ∈ Finset.range (sbWidth w), (srCap (srAt w z (0 : ℕ) p)))))

noncomputable def sbPair (w : ℕ) (i : ℕ) : ℝ := ((Real.sqrt (((Real.exp (sbKappa w ((2 : ℕ) * i))) * (Real.exp (sbKappa w (((2 : ℕ) * i) + (1 : ℕ))))) * (∑ k ∈ Finset.range (sbMix ((2 : ℕ) * i)), (∑ l ∈ Finset.range (sbMix (((2 : ℕ) * i) + (1 : ℕ))), (srValue w i (sbChain i k l)))))))

noncomputable def srFirst (w : ℕ) (i : ℕ) : ℝ := ((if ((srSkip i) = (0 : ℕ)) then (1 : ℝ) else (((Real.sqrt (sbValue (0 : ℕ) w)) ^ ((srSkip i) - (1 : ℕ))) * (Real.sqrt (sbValue (srExit i) w)))))

noncomputable def srPart (w : ℕ) (i : ℕ) : ℝ := ((((sbPair w i) * (srFirst w i)) * (if (i < (srSize (0 : ℕ))) then (1 : ℝ) else ((1 : ℝ) / ((1 : ℝ) - (Real.sqrt (sbValue (0 : ℕ) w)))))))

noncomputable def sbResidue (w : ℕ) (r : ℕ) : ℝ := ((∑ i ∈ Finset.range srPairs, (if ((srSides i) = r) then (srPart w i) else (0 : ℝ))))

def BoundFacts : Prop := (∀ y : ℕ, y < (34 : ℕ) → (∀ x : ℕ, x < (34 : ℕ) → (∀ r : ℕ, r < (2 : ℕ) → (∀ s : ℕ, s < (2 : ℕ) → ((((Strip.stQ (34 : ℕ) r y x) = (0 : ℝ)) ∨ ((sbType y) = (sbType x))) ∧ (((∑ i ∈ Finset.range (34 : ℕ), ((Strip.stQ (34 : ℕ) r y i) * (Strip.stQ (34 : ℕ) s x i))) + (∑ i ∈ Finset.range (34 : ℕ), ((Strip.stQ (34 : ℕ) s i y) * (Strip.stQ (34 : ℕ) r i x)))) = (if ((r = s) ∧ ((y = x) ∧ ((2 : ℕ) ≤ x))) then ((1 : ℝ)) else (0 : ℝ)))))))) ∧
  (∀ p : ℕ, p < sbWide → (∀ w : ℕ, w < (2 : ℕ) → (∀ a : ℕ, a < (2 : ℕ) → (((sbWidth w) ≤ p) ∨ ((sbFrameOk w a p) = (1 : ℕ)))))) ∧
  … (left out)
  … (left out)
  (∀ v : ℕ, v < ((2 : ℕ) * srPairs) → (∀ w : ℕ, w < (2 : ℕ) → (∀ m : ℕ, m < sbSteps → ((sbTangent w v m) = (1 : ℕ))))) ∧
  … (left out)
  (∀ j : ℕ, j < (srSize (2 : ℕ)) → (((fun (n : ℕ) (m : ℕ → ℕ → ℝ) => … (left out)) (34 : ℕ) fun h g : ℕ => (if ((srLegOf j (0 : ℕ)) = (0 : ℕ)) then ((sbPool (srLegOf j (1 : ℕ)) h g) - (srPull (0 : ℕ) (34 : ℕ) (srLegOf j (2 : ℕ)) h g)) else ((srSum (srLegOf j (2 : ℕ)) h g) - (srPull (1 : ℕ) (34 : ℕ) (srLegOf j (1 : ℕ)) h g)))) ∧ (∀ t : ℕ, t < (srClasses (srLegOf j (2 : ℕ))) → ((fun (n : ℕ) (m : ℕ → ℕ → ℝ) => … (left out)) (34 : ℕ) fun h g : ℕ => (srClass (34 : ℕ) (srLegOf j (2 : ℕ)) t h g))))) ∧
  ((∀ c : ℕ, c < (714 : ℕ) → (((srCount ((714 : ℕ) + (srQ c)) c) = (1 : ℕ)) ∧ (∀ r : ℕ, r < (714 : ℕ) → (((srA c r) = (0 : ℝ)) ∨ (((srQ r) = (srQ c)) ∧ ((srCount c r) = (1 : ℕ))))))) ∧ ((∀ d : ℕ, d < (35 : ℕ) → (∀ x : ℕ, x < d → (((d ≠ (21 : ℕ)) ∧ (d ≠ (34 : ℕ))) ∨ (((srCharge d ((srTo d x) % d)) + (srCharge d x)) = (2 : ℕ))))) ∧ (∀ x : ℕ, x < (21 : ℕ) → (((Strip.stWall x) = (TN.tnIs x (0 : ℕ))) ∧ ((((Strip.stSg (21 : ℕ) x) * (Strip.stWall (Strip.stBar (21 : ℕ) x))) = (TN.tnIs x (0 : ℕ))) ∧ (∀ h : ℕ, h < (34 : ℕ) → (∀ y : ℕ, y < (21 : ℕ) → (((∑ a ∈ Finset.range (21 : ℕ), ((Strip.stU h x a) * (srBasis (2 : ℕ) a y))) = (∑ a ∈ Finset.range (34 : ℕ), ((srBasis (0 : ℕ) a h) * (srLeg (0 : ℕ) a x y)))) ∧ ((Strip.stUt h x y) = (∑ b ∈ Finset.range (21 : ℕ), (if ((srBasis (2 : ℕ) x b) = (0 : ℝ)) then (0 : ℝ) else ((∑ a ∈ Finset.range (34 : ℕ), ((srBasis (1 : ℕ) h a) * (srLeg (1 : ℕ) a b y))) * (srBasis (2 : ℕ) x b))))))))))))) ∧
  ((∀ n : ℕ, n < (srSize (3 : ℕ)) → ((∀ h : ℕ, h < (34 : ℕ) → (∀ g : ℕ, g < (34 : ℕ) → ((srMat (34 : ℕ) (srGate n (1 : ℕ)) (0 : ℕ) h g) = (srFlip (34 : ℕ) (srGate n (1 : ℕ)) (0 : ℕ) h g)))) ∧ ((∀ c : ℕ, c < (714 : ℕ) → (∀ d : ℕ, d < (714 : ℕ) → ((srM n c d) = (((srSg c) * (srM n (srRev c) (srRev d))) * (srSg d))))) ∧ ((srMany (srGate n (0 : ℕ))) < (32 : ℕ))))) ∧ (∀ u : ℕ, u < ((32 : ℕ) * (srSize (3 : ℕ))) → (∀ q : ℕ, q < (5 : ℕ) → (((srMany (srGate (u / (32 : ℕ)) (0 : ℕ))) < (u % (32 : ℕ))) ∨ ((fun (n : ℕ) (m : ℕ → ℕ → ℝ) => … (left out)) (srLen ((714 : ℕ) + q)) fun i j : ℕ => (srEntry (u / (32 : ℕ)) (u % (32 : ℕ)) (srList ((714 : ℕ) + q) i) (srList ((714 : ℕ) + q) j))))))) ∧
  (∀ w : ℕ, w < (2 : ℕ) → (∀ i : ℕ, i < srPairs → (∀ k : ℕ, k < (sbMix ((2 : ℕ) * i)) → (∀ l : ℕ, l < (sbMix (((2 : ℕ) * i) + (1 : ℕ))) → ((∀ p : ℕ, p < (sbWidth w) → ((srLink w i k l (sbChain i k l) p) = (1 : ℕ))) ∧ (((sbLayers i) ≠ (1 : ℕ)) ∨ (((srMany (srAt w (sbChain i k l) (3 : ℕ) ((sbWidth w) - (1 : ℕ)))) = (0 : ℕ)) ∧ (((fun (n : ℕ) (m : ℕ → ℕ → ℝ) => … (left out)) (34 : ℕ) fun h g : ℕ => ((srMat (34 : ℕ) (srFam w (sbChain i k l) (0 : ℕ) (0 : ℕ)) (0 : ℕ) h g) - (srPull (2 : ℕ) (21 : ℕ) (srAt w (sbChain i k l) (3 : ℕ) (0 : ℕ)) h g))) ∧ (((fun (n : ℕ) (m : ℕ → ℕ → ℝ) => … (left out)) (21 : ℕ) fun x y : ℕ => ((srClass (21 : ℕ) (srAt w (sbChain i k l) (3 : ℕ) ((sbWidth w) - (1 : ℕ))) (0 : ℕ) x y) - (srPull (3 : ℕ) (34 : ℕ) (srFam w (sbChain i k l) (1 : ℕ) ((sbWidth w) - (1 : ℕ))) x y))) ∧ ((fun (n : ℕ) (m : ℕ → ℕ → ℝ) => … (left out)) (21 : ℕ) fun x y : ℕ => ((srClass (21 : ℕ) (srAt w (sbChain i k l) (3 : ℕ) ((sbWidth w) - (1 : ℕ))) (1 : ℕ) x y) - (srPull (3 : ℕ) (34 : ℕ) (srFam w (sbChain i k l) (1 : ℕ) ((sbWidth w) - (1 : ℕ))) x y)))))))))))) ∧
  (∀ p : ℕ, p < sbWide → (∀ w : ℕ, w < (2 : ℕ) → (∀ z : ℕ, z < sbChains → (((sbCircuit z) ≠ (1 : ℕ)) ∨ (((sbForm z w (0 : ℕ) p) = (sbForm (0 : ℕ) w (2 : ℕ) p)) ∧ ((fun (n : ℕ) (m : ℕ → ℕ → ℝ) => … (left out)) (68 : ℕ) fun h g : ℕ => (if ((h / (34 : ℕ)) = (g / (34 : ℕ))) then (sbPool (sbForm z w ((2 : ℕ) - (h / (34 : ℕ))) p) (h % (34 : ℕ)) (g % (34 : ℕ))) else (Strip.stJ (34 : ℕ) (h % (34 : ℕ)) (g % (34 : ℕ)))))))))) ∧
  (∀ i : ℕ, i < srPairs → (((sbSide ((2 : ℕ) * i)) < (2 : ℕ)) ∧ (((sbSide (((2 : ℕ) * i) + (1 : ℕ))) < (2 : ℕ)) ∧ (((((srSides i) + (sbLayers i)) + ((4 : ℕ) * (srSkip i))) = i) ∧ ((((sbLayers i) = (0 : ℕ)) ∨ (((sbLayers i) % (2 : ℕ)) = (1 : ℕ))) ∧ (if ((srSkip i) = (0 : ℕ)) then (i < (srSize (0 : ℕ))) else (((srExit i) < sbChains) ∧ (((sbCircuit (srExit i)) = (1 : ℕ)) ∧ (((sbMix (((2 : ℕ) * i) + (1 : ℕ))) = (1 : ℕ)) ∧ (∀ w : ℕ, w < (2 : ℕ) → (∀ p : ℕ, p < (sbWidth w) → ((sbCov w (((2 : ℕ) * i) + (1 : ℕ)) (0 : ℕ) p) = (sbForm (0 : ℕ) w (2 : ℕ) p))))))))))))) ∧
  (((0 : ℕ) < sbChains) ∧ (((sbCircuit (0 : ℕ)) = (1 : ℕ)) ∧ (((0 : ℕ) < sbSteps) ∧ (((2 : ℕ) ≤ sbTerms) ∧ ((∀ a : ℕ, a < (2 : ℕ) → ((sbPow a) = a)) ∧ (∀ w : ℕ, w < (2 : ℕ) → (((0 : ℕ) < (sbWidth w)) ∧ (((sbWidth w) ≤ sbWide) ∧ ((∀ c : ℕ, c < sbTerms → (((sbPow c) < (2 : ℕ)) ∧ ((0 : ℝ) ≤ (sbWeight w c)))) ∧ (((sbValue (0 : ℕ) w) < (1 : ℝ)) ∧ (((sbResidue w (2 : ℕ)) < (1 : ℝ)) ∧ (((sbResidue w (1 : ℕ)) ^ (2 : ℕ)) ≤ (((4 : ℝ) * ((1 : ℝ) - (sbResidue w (0 : ℕ)))) * ((1 : ℝ) - (sbResidue w (2 : ℕ))))))))))))))))

end Stab

end

section -- Stab.GaugeGen






/-! Generated from Stab/gauge.txt by tools/frag.py. -/
namespace Stab
variable [Strip.Wall] [Stab.Circuit]

noncomputable def sbRnd (d : Chance.Draw) (k : ℕ) (a : ℕ) : ℝ := ((Nat.cast (Chance.randint d ((((2048 : ℕ) * k) + (a % (2048 : ℕ))) % (8192 : ℕ)) (4294967296 : ℕ)) : ℝ))

noncomputable def sbExit (c : ℕ) (h : ℕ) (o : ℕ) (b : ℕ) : ℝ := (((if (c = (0 : ℕ)) then (Strip.stPar (34 : ℕ) h) else (1 : ℝ)) * (Strip.stR (c + (1 : ℕ)) h o b)))

noncomputable def sbGaugeOk (d : Chance.Draw) (c : ℕ) (e : ℕ) : ℕ := (let n : ℕ := (if (e = (0 : ℕ)) then (1 : ℕ) else (Strip.stK (c + (1 : ℕ)))); let legs (k : ℕ) (y : ℕ) (x : ℕ) : ℝ := ((∑ h ∈ Finset.range (34 : ℕ), ((sbRnd d k h) * (sbLeg (((3 : ℕ) * c) + k) h y x)))); let bond (a : ℕ) (b : ℕ) : ℝ := (((sbRnd d (2 : ℕ) a) * (sbRnd d (3 : ℕ) b))); let x0 (i : ℕ) : ℝ := ((∑ a ∈ Finset.range (Strip.stK (2 : ℕ)), (∑ b ∈ Finset.range n, ((if (e = (0 : ℕ)) then (TN.tnIs i (0 : ℕ)) else (sbGauge c i a b)) * (bond a b))))); let x1 (i : ℕ) : ℝ := ((∑ k ∈ Finset.range (sbLen ((3 : ℕ) * c) i), ((sbVal ((3 : ℕ) * c) i k) * (x0 (sbCol ((3 : ℕ) * c) i k))))); let x2 (i : ℕ) : ℝ := ((∑ x ∈ Finset.range (21 : ℕ), ((legs (0 : ℕ) (i % (21 : ℕ)) x) * (x1 (((i / (21 : ℕ)) * (21 : ℕ)) + x))))); let x3 (i : ℕ) : ℝ := ((∑ k ∈ Finset.range (sbLen (((3 : ℕ) * c) + (1 : ℕ)) i), ((sbVal (((3 : ℕ) * c) + (1 : ℕ)) i k) * (x2 (sbCol (((3 : ℕ) * c) + (1 : ℕ)) i k))))); let x4 (i : ℕ) : ℝ := ((∑ x ∈ Finset.range (21 : ℕ), ((legs (1 : ℕ) (i % (21 : ℕ)) x) * (x3 (((i / (21 : ℕ)) * (21 : ℕ)) + x))))); let first (a : ℕ) (o : ℕ) : ℝ := ((∑ h ∈ Finset.range (34 : ℕ), ((sbRnd d (0 : ℕ) h) * (Strip.wTab ((24 : ℕ) + e) h a o)))); let last (o : ℕ) (b : ℕ) : ℝ := ((∑ h ∈ Finset.range (34 : ℕ), ((sbRnd d (1 : ℕ) h) * (sbExit c h o b)))); let y1 (o : ℕ) : ℝ := ((∑ a ∈ Finset.range (Strip.stK (2 : ℕ)), ((first a o) * (sbRnd d (2 : ℕ) a)))); let y2 (v : ℕ) (a : ℕ) : ℝ := ((∑ o ∈ Finset.range (Strip.stI (2 : ℕ)), ((Strip.wTab (25 : ℕ) v o a) * (y1 o)))); let y3 (v : ℕ) (o : ℕ) : ℝ := ((∑ b ∈ Finset.range n, ((sbRnd d (3 : ℕ) b) * (Strip.wTab (((12 : ℕ) * (c + (1 : ℕ))) + e) v b o)))); let y4 (o : ℕ) (a : ℕ) : ℝ := ((∑ v ∈ Finset.range (34 : ℕ), ((y2 v a) * (y3 v o)))); let y5 (a : ℕ) (b : ℕ) : ℝ := ((∑ o ∈ Finset.range (Strip.stI (c + (1 : ℕ))), ((y4 o a) * (last o b)))); (if (∀ i : ℕ, i < (sbDim (((3 : ℕ) * c) + (2 : ℕ))) → ((∑ k ∈ Finset.range (sbLen (((3 : ℕ) * c) + (2 : ℕ)) i), ((sbVal (((3 : ℕ) * c) + (2 : ℕ)) i k) * (x4 (sbCol (((3 : ℕ) * c) + (2 : ℕ)) i k)))) = ((sbGain c) * (∑ a ∈ Finset.range (Strip.stK (2 : ℕ)), (∑ b ∈ Finset.range (Strip.stK (c + (1 : ℕ))), ((sbGauge c i a b) * (y5 a b))))))) then (1 : ℕ) else (0 : ℕ)))

noncomputable def sbGaugeTest (d : Chance.Draw) : ℕ := ((if (((sbGaugeOk d (0 : ℕ) (0 : ℕ)) = (1 : ℕ)) ∧ (((sbGaugeOk d (0 : ℕ) (2 : ℕ)) = (1 : ℕ)) ∧ (((sbGaugeOk d (1 : ℕ) (0 : ℕ)) = (1 : ℕ)) ∧ ((sbGaugeOk d (1 : ℕ) (2 : ℕ)) = (1 : ℕ))))) then (1 : ℕ) else (0 : ℕ)))

noncomputable def sbWallEnd (n : ℕ) (a : ℕ) : ℝ := (((Strip.stSg (Strip.stK n) a) * (Strip.stWallB n (Strip.stMir (Strip.stK n) (Strip.stBar (Strip.stK n) a)))))

def GaugeFacts : Prop := (∀ c : ℕ, c < (2 : ℕ) → (∀ a : ℕ, a < (34 : ℕ) → (∀ b : ℕ, b < (Strip.stK (c + (1 : ℕ))) → ((sbGauge c (1 : ℕ) a b) = ((sbWallEnd (2 : ℕ) a) * (sbWallEnd (c + (1 : ℕ)) b))))))

end Stab

end

section -- Ops.Basic


/-! Lemmas about stored tensors. -/
namespace Ops
noncomputable section
open Finset Matrix
open scoped Kronecker BigOperators

variable [Layout] {f t k j i c h : ℕ} {raw : Raw}

lemma dense_apply (f : ℕ) (M : Blocks) (h : ℕ) (b a : Bond) :
    dense f M h b a = ∑ k ∈ range (fmBlocks f), small f k h b.1 a.1 * M k b.2 a.2 := by
  simp [dense, block, Matrix.sum_apply]

@[simps] def denseL (f : ℕ) : Blocks →ₗ[ℝ] Ten Bond where
  toFun := dense f
  map_add' M N := by ext; /-> i✝ j✝ : Bond  ⊢ dense f (M + N) x✝ i✝ j✝ = (dense f M + dense f N) x✝ i✝ j✝ -/ simp [dense_apply, mul_add, sum_add_distrib]
  map_smul' r M := by ext; /-> i✝ j✝ : Bond  ⊢ dense f (r • M) x✝ i✝ j✝ = ((RingHom.id ℝ) r • dense f M) x✝ i✝ j✝ -/ simp [dense_apply, mul_sum, mul_left_comm]

lemma dense_add (f : ℕ) (M N : Blocks) : dense f (M + N) = dense f M + dense f N := (denseL f).map_add M N
lemma dense_sub (f : ℕ) (M N : Blocks) : dense f (M - N) = dense f M - dense f N := (denseL f).map_sub M N
@[simp] lemma dense_zero (f : ℕ) : dense f 0 = 0 := (denseL f).map_zero

lemma dense_congr {M N : Blocks} (e : ∀ k < fmBlocks f, ∀ j < opM, ∀ i < opM, M k j i = N k j i) :
    dense f M = dense f N := by
  ext h b a
  --> h : ℕ;  b a : Bond  ⊢ dense f M h b a = dense f N h b a
  rw [dense_apply, dense_apply]
  --> ⊢ ∑ k ∈ range (fmBlocks f), small f k h b.1 a.1 * M k ↑b.2 ↑a.2 = ∑ k ∈ range (fmBlocks f), small f k h b.1 a.1 * N k ↑b.2 ↑a.2
  exact sum_congr rfl fun k hk => by rw [e k (mem_range.1 hk) _ b.2.2 _ a.2.2]

lemma dense_of_le (M : Blocks) (e : fmLegs f ≤ h) : dense f M h = 0 := by
  ext; /-> i✝ j✝ : Bond  ⊢ dense f M h i✝ j✝ = 0 i✝ j✝ -/ simp [dense_apply, small, e.not_gt]

lemma opUnit_of_le (e : opCols t k ≤ i) : opUnit t k i = 0 := if_neg e.not_gt
lemma above_of_le (e : opCols t k ≤ i) : above c raw t k j i = 0 := by simp [above, opUnit_of_le e]

lemma kept_eq_sum (raw : Raw) (t k j i : ℕ) : kept raw t k j i = opUnit t k i * ∑ p ∈ range (opDigits t),
    if opCut t ≤ p ∧ i < opCols t k ∧ j < opLen t k i p then
      opPlace t p * ((min (raw t k j i p) (opTop t p) : ℕ) - opOff t p) else 0 := by
  obtain e | e := le_or_gt (opCols t k) i
  --> e : opCols t k ≤ i
  · simp [kept, above_of_le e, opUnit_of_le e]
  --> e : i < opCols t k
  rw [kept, above, show Ico (opCut t) (opDigits t) = {p ∈ range (opDigits t) | opCut t ≤ p} by grind, sum_filter]
  --> ⊢ (opUnit t k i * ∑ a ∈ range (opDigits t), if opCut t ≤ a then opPlace t a * ↑(digit raw t k j i a) else 0) = …
  congr! 2 with p
  --> p : ℕ;  a✝ : p ∈ range (opDigits t)
  --> ⊢ (if opCut t ≤ p then opPlace t p * ↑(digit raw t k j i p) else 0) = …
  by_cases a : j < opLen t k i p <;> simp [digit, e, a]

lemma opEntry_eq : opEntry = kept inputs := by ext; /-> x✝³ x✝² x✝¹ x✝ : ℕ  ⊢ opEntry x✝³ x✝² x✝¹ x✝ = kept inputs x✝³ x✝² x✝¹ x✝ -/ exact (kept_eq_sum inputs ..).symm
lemma input_eq (t : ℕ) : input t = dense (opFmt t) (opEntry t) := by rw [opEntry_eq]; /-> ⊢ input t = dense (opFmt t) (kept inputs t) -/ rfl

lemma full_sub_kept (raw : Raw) (t k j i : ℕ) : full raw t k j i - kept raw t k j i =
    opUnit t k i * ∑ p ∈ range (min (opCut t) (opDigits t)), opPlace t p * digit raw t k j i p := by
  rw [full, kept, above, above, ← mul_sub, ← sum_sdiff_eq_sub (by grind)]
  --> ⊢ opUnit t k i * ∑ x ∈ Ico 0 (opDigits t) \ Ico (opCut t) (opDigits t), opPlace t x * ↑(digit raw t k j i x) = …
  congr 2; /-> ⊢ Ico 0 (opDigits t) \ Ico (opCut t) (opDigits t) = range (min (opCut t) (opDigits t)) -/ grind

lemma kept_eq_full (e : ∀ p < opCut t, opLen t k i p ≤ j) : kept raw t k j i = full raw t k j i := by
  rw [eq_comm, ← sub_eq_zero, full_sub_kept, sum_eq_zero, mul_zero]
  --> ⊢ ∀ x ∈ range (min (opCut t) (opDigits t)), opPlace t x * ↑(digit raw t k j i x) = 0
  intro p hp
  --> p : ℕ;  hp : p ∈ range (min (opCut t) (opDigits t))  ⊢ opPlace t p * ↑(digit raw t k j i p) = 0
  simp [digit, (e p (by grind)).not_gt]

lemma kept_of_cut (e : opCut t = 0) : kept raw t = full raw t := by rw [kept, e, full]

lemma opPlace_eq (e : c ≤ opDigits t) : opPlace t c = (∏ q ∈ range c, opBase t q : ℕ) := by simp [opPlace, e]
lemma opPlace_nonneg (t p : ℕ) : 0 ≤ opPlace t p := by unfold opPlace; /-> ⊢ 0 ≤ ∏ q ∈ range (min p (opDigits t)), ↑(opBase t q) -/ positivity

/-- Dropping ordinary digits is rounding down. -/
lemma kept_floor (hc : opCut t ≤ opDigits t) (e : ∀ p < opCut t, opOff t p = 0 ∧ opTop t p < opBase t p)
    (raw : Raw) (k j i : ℕ) : ∃ z : ℤ, full raw t k j i = opUnit t k i * z ∧
      kept raw t k j i = opUnit t k i * (opPlace t (opCut t) * ⌊z / opPlace t (opCut t)⌋) := by
  have low : ∀ c ≤ opCut t, ∑ p ∈ range c, opPlace t p * digit raw t k j i p ∈ Set.Ico 0 (opPlace t c) := by
    intro c
    --> c : ℕ  ⊢ c ≤ opCut t → ∑ p ∈ range c, opPlace t p * ↑(digit raw t k j i p) ∈ Set.Ico 0 (opPlace t c)
    induction c with
    --> ⊢ 0 ≤ opCut t → ∑ p ∈ range 0, opPlace t p * ↑(digit raw t k j i p) ∈ Set.Ico 0 (opPlace t 0)
    | zero => simp [opPlace]
    | succ c ih =>
      --> ih : c ≤ opCut t → ∑ p ∈ range c, opPlace t p * ↑(digit raw t k j i p) ∈ Set.Ico 0 (opPlace t c)
      --> ⊢ c + 1 ≤ opCut t → ∑ p ∈ range (c + 1), opPlace t p * ↑(digit raw t k j i p) ∈ Set.Ico 0 (opPlace t (c + 1))
      intro l
      --> l : c + 1 ≤ opCut t
      obtain ⟨a, b⟩ := ih (by omega)
      --> a : 0 ≤ ∑ p ∈ range c, opPlace t p * ↑(digit raw t k j i p)
      --> b : ∑ p ∈ range c, opPlace t p * ↑(digit raw t k j i p) < opPlace t c
      obtain ⟨u, v⟩ : (0 : ℝ) ≤ digit raw t k j i c ∧ (digit raw t k j i c + 1 : ℝ) ≤ opBase t c := by
        have := e c l
        --> this : opOff t c = 0 ∧ opTop t c < opBase t c
        norm_cast; unfold digit; /-> ⊢ (0 ≤ if j < opLen t k i c then ↑(min (raw t k j i c) (opTop t c)) - ↑(opOff t c) else 0) ∧ (if j < opLen t k i c then ↑(min (raw t k j i c) (opTop t c)) - ↑(opOff t c) else 0) + 1 ≤ ↑(opBase t c) -/ split_ifs <;> omega
      rw [sum_range_succ, opPlace_eq (l.trans hc), prod_range_succ, Nat.cast_mul, ← opPlace_eq (by omega)]
      --> ⊢ ∑ x ∈ range c, opPlace t x * ↑(digit raw t k j i x) + opPlace t c * ↑(digit raw t k j i c) ∈ Set.Ico 0 (opPlace t c * ↑(opBase t c))
      constructor <;> nlinarith
  have high (c) (l : c ≤ opDigits t) :
      ∃ z : ℤ, ∑ p ∈ Ico c (opDigits t), opPlace t p * digit raw t k j i p = opPlace t c * z := by
    use ∑ p ∈ Ico c (opDigits t), (∏ q ∈ Ico c p, opBase t q) * digit raw t k j i p
    --> ⊢ … = opPlace t c * ↑(∑ p ∈ Ico c (opDigits t), ↑(∏ q ∈ Ico c p, opBase t q) * digit raw t k j i p)
    rw [Int.cast_sum, mul_sum]
    --> ⊢ … = ∑ i_1 ∈ Ico c (opDigits t), opPlace t c * ↑(↑(∏ q ∈ Ico c i_1, opBase t q) * digit raw t k j i i_1)
    refine sum_congr rfl fun p hp => ?_
    --> p : ℕ;  hp : p ∈ Ico c (opDigits t)
    --> ⊢ opPlace t p * ↑(digit raw t k j i p) = opPlace t c * ↑(↑(∏ q ∈ Ico c p, opBase t q) * digit raw t k j i p)
    rw [opPlace_eq l, opPlace_eq (mem_Ico.1 hp).2.le, ← prod_range_mul_prod_Ico _ (mem_Ico.1 hp).1]
    --> ⊢ ↑((∏ k ∈ range c, opBase t k) * ∏ k ∈ Ico c p, opBase t k) * ↑(digit raw t k j i p) = ↑(∏ q ∈ range c, opBase t q) * …
    push_cast; /-> ⊢ ((∏ i ∈ range c, ↑(opBase t i)) * ∏ i ∈ Ico c p, ↑(opBase t i)) * ↑(digit raw t k j i p) = (∏ i ∈ range c, ↑(opBase t i)) * ((∏ x ∈ Ico c p, ↑(opBase t x)) * ↑(digit raw t k j i p)) -/ ring
  obtain ⟨z, hz⟩ := high 0 (by omega)
  --> z : ℤ;  hz : ∑ p ∈ Ico 0 (opDigits t), opPlace t p * ↑(digit raw t k j i p) = opPlace t 0 * ↑z
  obtain ⟨y, hy⟩ := high _ hc
  --> y : ℤ
  --> hy : ∑ p ∈ Ico (opCut t) (opDigits t), opPlace t p * ↑(digit raw t k j i p) = opPlace t (opCut t) * ↑y
  obtain ⟨a, b⟩ := low _ le_rfl
  --> a : 0 ≤ ∑ p ∈ range (opCut t), opPlace t p * ↑(digit raw t k j i p)
  --> b : ∑ p ∈ range (opCut t), opPlace t p * ↑(digit raw t k j i p) < opPlace t (opCut t)
  rw [show opPlace t 0 = 1 by simp [opPlace], one_mul] at hz
  --> hz : ∑ p ∈ Ico 0 (opDigits t), opPlace t p * ↑(digit raw t k j i p) = ↑z
  refine ⟨z, congr(_ * $hz), ?_⟩
  --> ⊢ kept raw t k j i = opUnit t k i * (opPlace t (opCut t) * ↑⌊↑z / opPlace t (opCut t)⌋)
  rw [← sum_Ico_consecutive _ (Nat.zero_le _) hc, hy, ← range_eq_Ico] at hz
  --> hz : ∑ i_1 ∈ range (opCut t), opPlace t i_1 * ↑(digit raw t k j i i_1) + opPlace t (opCut t) * ↑y = ↑z
  rw [(Int.floor_eq_iff (z := y)).2, ← hy]; /-> ⊢ kept raw t k j i = opUnit t k i * ∑ p ∈ Ico (opCut t) (opDigits t), opPlace t p * ↑(digit raw t k j i p) -/ rfl
  --> ⊢ ↑y ≤ ↑z / opPlace t (opCut t) ∧ ↑z / opPlace t (opCut t) < ↑y + 1
  rw [le_div_iff₀ (a.trans_lt b), div_lt_iff₀ (a.trans_lt b)]
  --> ⊢ ↑y * opPlace t (opCut t) ≤ ↑z ∧ ↑z < (↑y + 1) * opPlace t (opCut t)
  constructor <;> linarith

namespace LayoutFacts
variable (F : LayoutFacts)
include F

lemma ins_pos : 0 < opIns := F.1
lemma jobs_lt : opJobs < 50 := F.2.1
lemma T_le : opT ≤ nField := by unfold nField; /-> ⊢ opT ≤ 32768 -/ exact F.2.2.1
lemma M_le : opM ≤ nField := by unfold nField; /-> ⊢ opM ≤ 32768 -/ exact F.2.2.2.1

lemma jobOp_mono {a b : ℕ} (l : a ≤ b) (e : b ≤ opJobs) : jobOp a ≤ jobOp b := by
  induction b, l using Nat.le_induction with
  --> e : a ≤ opJobs  ⊢ jobOp a ≤ jobOp a
  | base => rfl
  --> ih : b ≤ opJobs → jobOp a ≤ jobOp b;  e : b + 1 ≤ opJobs  ⊢ jobOp a ≤ jobOp (b + 1)
  | succ b _ ih => exact (ih (by omega)).trans (F.2.2.2.2.1 b e)

lemma ins_le {n : ℕ} (e : n < opJobs) (l : jobOp n ≤ t) : opIns ≤ t := (F.jobOp_mono n.zero_le e.le).trans l
lemma lt_T {n : ℕ} (e : n < opJobs) (l : t < jobOp (n + 1)) : t < opT := l.trans_le (F.jobOp_mono e le_rfl)
lemma input_lt (l : t < opIns) : t < opT := l.trans_le (F.jobOp_mono (Nat.zero_le _) le_rfl)

lemma input_zero : input 0 = unit := by
  obtain ⟨a, b, c, d⟩ := F.2.2.2.2.2.2.2
  --> a : fmLegs (opFmt 0) = 1;  b : fmBlocks (opFmt 0) = 1
  --> c : ∀ y < opS, ∀ x < opS, fmEntry (opFmt 0) 0 y 0 x = ↑(if y = 0 ∧ x = 0 then 1 else 0)
  --> d : ∀ j < opM, ∀ i < opM, opEntry 0 0 j i = ↑(if j = 0 ∧ i = 0 then 1 else 0)
  ext (_ | o) ⟨y, j⟩ ⟨x, i⟩
  --> y : Fin opS;  j : Fin opM;  x : Fin opS;  i : Fin opM
  --> ⊢ input 0 0 (y, j) (x, i) = unit 0 (y, j) (x, i)
  · simp [input_eq, dense_apply, small, a, b, c, d, unit, single_apply, Prod.ext_iff]
    --> ⊢ (if j = 0 ∧ i = 0 then if y = 0 ∧ x = 0 then 1 else 0 else 0) = if (0 = y ∧ 0 = j) ∧ 0 = x ∧ 0 = i then 1 else 0
    grind
  --> o : ℕ;  y : Fin opS;  j : Fin opM;  x : Fin opS;  i : Fin opM
  --> ⊢ input 0 (o + 1) (y, j) (x, i) = unit (o + 1) (y, j) (x, i)
  · simp [input_eq, dense_of_le, a, unit]

variable (l : t < opT)
include l

lemma args_lt (e : opIns ≤ t) : opF t < t ∧ opY t < t := (F.2.2.2.2.2.1 t l).resolve_left e.not_gt
lemma den_pos : 0 < opDen t := (F.2.2.2.2.2.2.1 t l).1
lemma cut_le : opCut t ≤ opDigits t := (F.2.2.2.2.2.2.1 t l).2.1
lemma blocks_le : fmBlocks (opFmt t) ≤ nField := by unfold nField; /-> ⊢ fmBlocks (opFmt t) ≤ 32768 -/ exact (F.2.2.2.2.2.2.1 t l).2.2.1
lemma cols_le (e : k < fmBlocks (opFmt t)) : opCols t k ≤ opM := (F.2.2.2.2.2.2.1 t l).2.2.2.1 k e
lemma wid_le (x : Fin opS) : opWid t x ≤ opM := (F.2.2.2.2.2.2.1 t l).2.2.2.2.1 x x.2

lemma fits (e : h < fmLegs (opFmt t)) (x : Fin opS) {n : ℕ}
    (hn : n ∈ range (fmAt (opFmt t) h (x + 1) - fmAt (opFmt t) h x)) :
    fmRow (fmAt (opFmt t) h x + n) < opS ∧ fmBlk (fmAt (opFmt t) h x + n) < fmBlocks (opFmt t) ∧
      opCols t (fmBlk (fmAt (opFmt t) h x + n)) ≤ opWid t x := by
  simpa [opFits] using (F.2.2.2.2.2.2.1 t l).2.2.2.2.2 h e x x.2 n (mem_range.1 hn)

/-- A sum against a column of a format runs over its list. -/
lemma sum_small (e : h < fmLegs (opFmt t)) (x : Fin opS) (g : ℕ → ℕ → ℝ) :
    ∑ y, ∑ k ∈ range (fmBlocks (opFmt t)), small (opFmt t) k h y x * g y k =
      ∑ n ∈ range (fmAt (opFmt t) h (x + 1) - fmAt (opFmt t) h x),
        fmVal (fmAt (opFmt t) h x + n) * g (fmRow (fmAt (opFmt t) h x + n)) (fmBlk (fmAt (opFmt t) h x + n)) := by
  simp only [small, of_apply, if_pos e, fmEntry, sum_mul]
  --> ⊢ ∑ x_1, ∑ x_2 ∈ range (fmBlocks (opFmt t)), ∑ i ∈ …, (if fmBlk (fmAt (opFmt t) h ↑x + i) = x_2 ∧ fmRow (fmAt (opFmt t) h ↑x + i) = ↑x_1 then fmVal (fmAt (opFmt t) h ↑x + i) else 0) * g (↑x_1) x_2 = ∑ n ∈ range (fmAt (opFmt t) h (↑x + 1) - fmAt (opFmt t) h ↑x), …
  rw [sum_comm_cycle]
  --> ⊢ ∑ z ∈ …, ∑ x_1, ∑ y ∈ range (fmBlocks (opFmt t)), (if fmBlk (fmAt (opFmt t) h ↑x + z) = y ∧ fmRow (fmAt (opFmt t) h ↑x + z) = ↑x_1 then fmVal (fmAt (opFmt t) h ↑x + z) else 0) * g (↑x_1) y = …
  refine sum_congr rfl fun n hn => ?_
  --> n : ℕ;  hn : n ∈ range (fmAt (opFmt t) h (↑x + 1) - fmAt (opFmt t) h ↑x)
  --> ⊢ ∑ x_1, ∑ y ∈ range (fmBlocks (opFmt t)), (if fmBlk (fmAt (opFmt t) h ↑x + n) = y ∧ fmRow (fmAt (opFmt t) h ↑x + n) = ↑x_1 then fmVal (fmAt (opFmt t) h ↑x + n) else 0) * g (↑x_1) y = …
  obtain ⟨a, b, -⟩ := F.fits l e x hn
  --> a : fmRow (fmAt (opFmt t) h ↑x + n) < opS;  b : fmBlk (fmAt (opFmt t) h ↑x + n) < fmBlocks (opFmt t)
  rw [Fintype.sum_eq_single ⟨_, a⟩ fun y hy => by simp [(Fin.val_ne_of_ne hy).symm]]
  --> ⊢ ∑ y ∈ range (fmBlocks (opFmt t)), (if fmBlk (fmAt (opFmt t) h ↑x + n) = y ∧ fmRow (fmAt (opFmt t) h ↑x + n) = ↑⟨fmRow (fmAt (opFmt t) h ↑x + n), a⟩ then fmVal (fmAt (opFmt t) h ↑x + n) else 0) * g (↑⟨fmRow (fmAt (opFmt t) h ↑x + n), a⟩) y = …
  simp [b]

end LayoutFacts

variable [Prog] {job : ℕ} {rnd : Rnd}

lemma extra_of_len (e : ∀ k i, exLen t k i = 0) : extra rnd t = 0 := by ext; /-> ⊢ extra rnd t x✝² x✝¹ x✝ = 0 x✝² x✝¹ x✝ -/ simp [extra, e]

lemma Valid.kept_input (V : Valid job rnd raw) (l : t < opIns) : kept raw t = opEntry t := by
  ext; /-> ⊢ kept raw t x✝² x✝¹ x✝ = opEntry t x✝² x✝¹ x✝ -/ simp [opEntry_eq, kept_eq_sum, V.ins t l]

lemma Valid.ten_input (V : Valid job rnd raw) (l : t < opIns) : ten raw t = input t := by
  rw [ten, V.kept_input l, input_eq]

lemma Proved.ran {y f b sk ran} (P : Proved y f b sk ran) (e : ∀ j, b j < 7) (job) (l : job < opJobs) : ran job := by
  obtain ⟨ω, -, a⟩ := exists_ne_zero_of_expect_ne_zero ((mul_nonneg y.exp_nonneg (by norm_num [opLevel])).trans_lt P).ne'
  --> ω : Fin 7 × Key → Fin nWord
  --> a : (if ∀ c < 7, ∃ k < 7, ∃ raw, 1 ≤ ∏ r ∈ range (k + 1), ∏ job ∈ jobs b c, sk job (kept (raw r job)) ∧ ∀ r ≤ k, ∀ job ∈ jobs b c, Valid job (f job (rndOf (inRound ω r))) (raw r job) ∧ ran job then 1 else 0) ≠ 0
  obtain ⟨k, -, _, -, h⟩ := ((@ite_ne_right_iff _ _ (_) _ _).1 a).1 _ (e job)
  --> k : ℕ;  w✝ : ℕ → ℕ → Raw
  --> h : ∀ r ≤ k, ∀ job_1 ∈ jobs b (b job), Valid job_1 (f job_1 (rndOf (inRound ω r))) (w✝ r job_1) ∧ ran job_1
  exact (h k le_rfl job (mem_filter.2 ⟨mem_range.2 l, rfl⟩)).2


end
end Ops

end

section -- Ops.Size



/-! A weighted Frobenius norm of states. -/
set_option maxHeartbeats 200000
namespace Ops
noncomputable section
open Finset Matrix
open scoped Matrix.Norms.Frobenius

variable [Layout] {t k h b : ℕ} {raw : Raw}

abbrev Sq := Matrix (Fin opM) (Fin opM) ℝ

def cell (T : Ten Bond) (h : ℕ) (y x : Fin opS) : Sq := of fun j i => T h (y, j) (x, i)

lemma cell_sub (S T : Ten Bond) (h y x) : cell (S - T) h y x = cell S h y x - cell T h y x := rfl

lemma cell_step (W : Tab) (F Y : Ten Bond) {o : ℕ} (l : o < W.no) (y z) : cell (step W F Y) o y z =
    ∑ h ∈ range W.nh, ∑ l ∈ range W.nl, W.w h l o • ∑ x, cell F h y x * (cell Y l z x)ᵀ := by
  ext; /-> i✝ j✝ : Fin opM  ⊢ cell (step W F Y) o y z i✝ j✝ = (∑ h ∈ range W.nh, …) i✝ j✝ -/ simp [cell, step, l, Matrix.sum_apply, mul_apply, Fintype.sum_prod_type]

lemma LayoutFacts.cell_dense (F : LayoutFacts) (l : t < opT) (e : h < fmLegs (opFmt t)) (M : Blocks) (y x : Fin opS) :
    cell (dense (opFmt t) M) h y x = ∑ n ∈ range (fmAt (opFmt t) h (x + 1) - fmAt (opFmt t) h x)
      with fmRow (fmAt (opFmt t) h x + n) = y, fmVal (fmAt (opFmt t) h x + n) • block M (fmBlk (fmAt (opFmt t) h x + n)) := by
  ext j i
  --> j i : Fin opM  ⊢ cell (dense (opFmt t) M) h y x j i = (∑ n ∈ … with …, …) j i
  simpa [cell, dense_apply, Fin.val_inj, ↓Matrix.sum_apply, sum_filter, block] using
    F.sum_small l e x fun z k => if z = y then M k j i else 0

def plane (raw : Raw) (t k p : ℕ) : Sq := of fun j i => if i < opCols t k then opScale t k i * digit raw t k j i p else 0

lemma block_kept (raw : Raw) (t k : ℕ) : block (kept raw t) k =
    (opDen t)⁻¹ • ∑ p ∈ range (opDigits t - opCut t), opPlace t (opCut t + p) • plane raw t k (opCut t + p) := by
  ext j i
  --> j i : Fin opM  ⊢ block (kept raw t) k j i = ((opDen t)⁻¹ • …) j i
  simp only [block, kept, above, of_apply, sum_Ico_eq_sum_range, Matrix.smul_apply, Matrix.sum_apply, plane, smul_eq_mul, mul_sum, opUnit]
  --> ⊢ ∑ i_1 ∈ range (opDigits t - opCut t), (if ↑i < opCols t k then opScale t k ↑i / opDen t else 0) * (opPlace t (opCut t + i_1) * ↑(digit raw t k (↑j) (↑i) (opCut t + i_1))) = ∑ i_1 ∈ range (opDigits t - opCut t), (opDen t)⁻¹ * (opPlace t (opCut t + i_1) * if ↑i < opCols t k then opScale t k ↑i * ↑(digit raw t k (↑j) (↑i) (opCut t + i_1)) else 0)
  congr! 1; /-> a✝ : x✝ ∈ range (opDigits t - opCut t)  ⊢ … * (opPlace t (opCut t + x✝) * ↑(digit raw t k (↑j) (↑i) (opCut t + x✝))) = (opDen t)⁻¹ * (opPlace t (opCut t + x✝) * if ↑i < opCols t k then opScale t k ↑i * ↑(digit raw t k (↑j) (↑i) (opCut t + x✝)) else 0) -/ split_ifs <;> ring

lemma norm_sq_eq (M : Sq) : ‖M‖ = √(∑ j, ∑ i, M j i ^ 2) := by simp [frobenius_norm_def, Real.sqrt_eq_rpow]

lemma sum_abs_mul_le (A B : Sq) : ∑ j, ∑ i, |A j i * B j i| ≤ ‖A‖ * ‖B‖ := by
  simpa [norm_sq_eq, Fintype.sum_prod_type] using Real.sum_mul_le_sqrt_mul_sqrt univ (fun p : _ × _ => |A p.1 p.2|) fun p => |B p.1 p.2|

lemma sum_min_fin (f : ℕ → ℝ) (n : ℕ) : ∑ j ∈ range (min n opM), f j = ∑ j : Fin opM, if j < n then f j else 0 := by
  rw [← sum_range fun j => if j < n then f j else 0, ← sum_filter]; congr; /-> ⊢ range (min n opM) = {a ∈ range opM | a < n} -/ grind

def wn (u v : ℕ → ℝ) (M : Sq) : ℝ := ‖(diagonal (u ·.1) : Sq) * M * (diagonal (v ·.1) : Sq)‖

section
variable {u v : ℕ → ℝ} (M N : Sq)

lemma wn_nonneg : 0 ≤ wn u v M := norm_nonneg _
@[simp] lemma wn_zero : wn u v 0 = 0 := by simp [wn]
lemma wn_add : wn u v (M + N) ≤ wn u v M + wn u v N := by simp only [wn, mul_add, add_mul, norm_add_le]
lemma wn_smul (c : ℝ) : wn u v (c • M) = |c| * wn u v M := by simp [wn, norm_smul]
lemma wn_sum {α : Type} (s : Finset α) (M : α → Sq) : wn u v (∑ a ∈ s, M a) ≤ ∑ a ∈ s, wn u v (M a) :=
  le_sum_of_subadditive _ wn_zero.le wn_add s M

lemma wn_transpose : wn u v Mᵀ = wn v u M := by
  rw [wn, ← frobenius_norm_transpose]; /-> ⊢ ‖((diagonal fun x => u ↑x) * Mᵀ * diagonal fun x => v ↑x)ᵀ‖ = wn v u M -/ simp only [wn, transpose_mul, diagonal_transpose, transpose_transpose, mul_assoc]

lemma wn_eq : wn u v M = √(∑ i : Fin opM, v i ^ 2 * ∑ j : Fin opM, (u j * M j i) ^ 2) := by
  rw [wn, norm_sq_eq, sum_comm]
  --> ⊢ √(∑ y, ∑ x, ((diagonal fun x => u ↑x) * M * diagonal fun x => v ↑x) x y ^ 2) = …
  simp [mul_pow, mul_sum, mul_comm]

lemma wn_pair (a : ∀ j, u j ≠ 0) (b : ∀ i, v i ≠ 0) : ∑ j, ∑ i, |M j i * N j i| ≤ wn u⁻¹ v⁻¹ M * wn u v N := by
  refine .trans (le_of_eq ?_) (sum_abs_mul_le ..)
  --> ⊢ ∑ j, ∑ i, |M j i * N j i| = ∑ j, ∑ i, |((diagonal fun x => u⁻¹ ↑x) * M * diagonal fun x => v⁻¹ ↑x) j i * ((diagonal fun x => u ↑x) * N * diagonal fun x => v ↑x) j i|
  congr! 3 with j - i
  --> j i : Fin opM;  a✝ : i ∈ univ  ⊢ M j i * N j i = …
  simp only [mul_diagonal, diagonal_mul, Pi.inv_apply]
  --> ⊢ M j i * N j i = (u ↑j)⁻¹ * M j i * (v ↑i)⁻¹ * (u ↑j * N j i * v ↑i)
  field_simp [a j, b i]
end

variable [Error]

def dw (a j : ℕ) : ℝ := foD a j

omit [Layout] in
lemma dw_ge (a j : ℕ) : 64 ≤ dw a j := by simp [dw, foD]
omit [Layout] in
lemma dw_ne (a j : ℕ) : dw a j ≠ 0 := by linarith [dw_ge a j]
omit [Layout] in
lemma foW_pos (s k : ℕ) : 0 < foW s k := by unfold foW; /-> ⊢ 0 < ↑(foData s k + 1) / 281474976710656 -/ positivity
omit [Layout] in
lemma foV_pos (n h y x : ℕ) : 0 < foV n h y x := by simp [foV, foW_pos]

variable [Strip.Move] {n : ℕ} {X Y : Ten Bond}

def portion (n : ℕ) (X : Ten Bond) (h : ℕ) (y x : Fin opS) : ℝ := wn (dw (foT y)) (dw (foT x)) (cell X h y x) ^ 2 / foV n h y x
def total (n : ℕ) (g : ℕ → Fin opS → Fin opS → ℝ) : ℝ := ∑ h ∈ range n, ∑ y, ∑ x, g h y x
def heft (n : ℕ) (X : Ten Bond) : ℝ := √(total n (portion n X))

omit [Error] [Strip.Move] in
lemma total_eq (g) : total n g = ∑ p ∈ range n ×ˢ (univ : Finset (_ × _)), g p.1 p.2.1 p.2.2 := by simp only [total, sum_product, Fintype.sum_prod_type]

lemma portion_nonneg (h y x) : 0 ≤ portion n X h y x := div_nonneg (sq_nonneg _) (foV_pos ..).le

lemma wn_portion (n h) (y x : Fin opS) : wn (dw (foT y)) (dw (foT x)) (cell X h y x) = √(portion n X h y x) * √(foV n h y x) := by
  rw [← Real.sqrt_mul (portion_nonneg ..), portion, div_mul_cancel₀ _ (foV_pos ..).ne', Real.sqrt_sq (wn_nonneg _)]

lemma wn_le_heft (l : h < n) (y x : Fin opS) : wn (dw (foT y)) (dw (foT x)) (cell X h y x) ≤ heft n X * √(foV n h y x) := by
  have := single_le_sum (s := range n ×ˢ univ) (a := (h, y, x)) (fun p _ => portion_nonneg (n := n) (X := X) p.1 p.2.1 p.2.2) (by simpa)
  --> this : portion n X (h, y, x).1 (h, y, x).2.1 (h, y, x).2.2 ≤ ∑ x ∈ range n ×ˢ univ, portion n X x.1 x.2.1 x.2.2
  grw [wn_portion n, this, heft, total_eq]

def vecSq (n : ℕ) (v : ℕ → Bond → ℝ) : ℝ := ∑ h ∈ range n, ∑ p : Bond, (dw (foT p.1) p.2 * v h p) ^ 2 / (foW (n + 2) h * foW 1 p.1)

lemma heft_eq : heft n X = √(∑ q : Bond, dw (foT q.1) q.2 ^ 2 / foW 1 q.1 * vecSq n (X · · q)) := by
  simp only [heft, total, vecSq, mul_sum (range n), sum_comm (t := range n)]
  --> ⊢ √(∑ h ∈ range n, ∑ y, ∑ x, portion n X h y x) = √(∑ y ∈ range n, ∑ x, dw (foT ↑x.1) ↑x.2 ^ 2 / foW 1 ↑x.1 * ∑ x_1, (dw (foT ↑x_1.1) ↑x_1.2 * X y x_1 x) ^ 2 / (foW (n + 2) y * foW 1 ↑x_1.1))
  congr! 2 with h
  --> h : ℕ;  a✝ : h ∈ range n
  --> ⊢ ∑ y, ∑ x, portion n X h y x = ∑ x, dw (foT ↑x.1) ↑x.2 ^ 2 / foW 1 ↑x.1 * ∑ x_1, (dw (foT ↑x_1.1) ↑x_1.2 * X h x_1 x) ^ 2 / (foW (n + 2) h * foW 1 ↑x_1.1)
  rw [sum_comm, Fintype.sum_prod_type]
  --> ⊢ ∑ y, ∑ x, portion n X h x y = ∑ x, ∑ y, dw (foT ↑(x, y).1) ↑(x, y).2 ^ 2 / foW 1 ↑(x, y).1 * ∑ x_1, (dw (foT ↑x_1.1) ↑x_1.2 * X h x_1 (x, y)) ^ 2 / (foW (n + 2) h * foW 1 ↑x_1.1)
  congr! 1 with x
  --> x : Fin opS;  a✝ : x ∈ univ  ⊢ ∑ x_1, portion n X h x_1 x = …
  simp (disch := positivity) only [portion, wn_eq, Real.sq_sqrt, Fintype.sum_prod_type, mul_sum, sum_div]
  --> ⊢ ∑ x_1, ∑ x_2, ∑ i, dw (foT ↑x) ↑x_2 ^ 2 * (dw (foT ↑x_1) ↑i * cell X h x_1 x i x_2) ^ 2 / foV n h ↑x_1 ↑x = ∑ x_1, ∑ x_2, ∑ i, dw (foT ↑x) ↑x_1 ^ 2 / foW 1 ↑x * ((dw (foT ↑x_2) ↑i * X h (x_2, i) (x, x_1)) ^ 2 / (foW (n + 2) h * foW 1 ↑x_2))
  rw [sum_comm]
  --> ⊢ ∑ y, ∑ x_1, ∑ i, dw (foT ↑x) ↑y ^ 2 * (dw (foT ↑x_1) ↑i * cell X h x_1 x i y) ^ 2 / foV n h ↑x_1 ↑x = …
  congr! 3
  --> x✝² : Fin opM;  a✝² : x✝² ∈ univ;  a✝¹ : x✝¹ ∈ univ;  x✝ : Fin opM;  a✝ : x✝ ∈ univ
  --> ⊢ dw (foT ↑x) ↑x✝² ^ 2 * (dw (foT ↑x✝¹) ↑x✝ * cell X h x✝¹ x x✝ x✝²) ^ 2 / foV n h ↑x✝¹ ↑x = dw (foT ↑x) ↑x✝² ^ 2 / foW 1 ↑x * ((dw (foT ↑x✝¹) ↑x✝ * X h (x✝¹, x✝) (x, x✝²)) ^ 2 / (foW (n + 2) h * foW 1 ↑x✝¹))
  simp only [foV, cell, of_apply]; /-> ⊢ dw (foT ↑x) ↑x✝² ^ 2 * … / (foW (n + 2) h * foW 1 ↑x✝¹ * foW 1 ↑x) = dw (foT ↑x) ↑x✝² ^ 2 / foW 1 ↑x * ((dw (foT ↑x✝¹) ↑x✝ * X h (x✝¹, x✝) (x, x✝²)) ^ 2 / (foW (n + 2) h * foW 1 ↑x✝¹)) -/ ring

lemma heft_transpose : heft n (fun h => (X h)ᵀ) = heft n X := by
  unfold heft total portion
  --> ⊢ √(∑ h ∈ range n, ∑ y, ∑ x, wn (dw (foT ↑y)) (dw (foT ↑x)) (cell (fun h => (X h)ᵀ) h y x) ^ 2 / foV n h ↑y ↑x) = √(∑ h ∈ range n, ∑ y, ∑ x, wn (dw (foT ↑y)) (dw (foT ↑x)) (cell X h y x) ^ 2 / foV n h ↑y ↑x)
  refine congrArg Real.sqrt (sum_congr rfl fun h _ => sum_comm.trans ?_)
  --> h : ℕ;  x✝ : h ∈ range n
  --> ⊢ ∑ y, ∑ x, wn (dw (foT ↑x)) (dw (foT ↑y)) (cell (fun h => (X h)ᵀ) h x y) ^ 2 / foV n h ↑x ↑y = …
  refine sum_congr rfl fun y _ => sum_congr rfl fun x _ => ?_
  --> y : Fin opS;  x✝¹ : y ∈ univ;  x : Fin opS;  x✝ : x ∈ univ
  --> ⊢ wn (dw (foT ↑x)) (dw (foT ↑y)) (cell (fun h => (X h)ᵀ) h x y) ^ 2 / foV n h ↑x ↑y = wn (dw (foT ↑y)) (dw (foT ↑x)) (cell X h y x) ^ 2 / foV n h ↑y ↑x
  exact congrArg₂ (· ^ 2 / ·) (wn_transpose (cell X h y x)) (mul_right_comm ..)

lemma heft_add : heft n (X + Y) ≤ heft n X + heft n Y := by
  let m (X : Ten Bond) := of fun (q : Bond) (p : Fin n × Bond) => dw (foT q.1) q.2 * dw (foT p.2.1) p.2.2 / √(foV n p.1 p.2.1 q.1) * X p.1 p.2 q
  have e (X) : heft n X = ‖m X‖ := by
    simp only [heft_eq, frobenius_norm_def, ← Real.sqrt_eq_rpow, vecSq, sum_range, Fintype.sum_prod_type, mul_sum, m, of_apply,
      Real.rpow_two, Real.norm_eq_abs, sq_abs, mul_pow, div_pow, Real.sq_sqrt (foV_pos ..).le]
    --> ⊢ √(∑ x, ∑ x_1, ∑ x_2, ∑ x_3, ∑ x_4, dw (foT ↑x) ↑x_1 ^ 2 / foW 1 ↑x * (dw (foT ↑x_3) ↑x_4 ^ 2 * X ↑x_2 (x_3, x_4) (x, x_1) ^ 2 / (foW (n + 2) ↑x_2 * foW 1 ↑x_3))) = √(∑ x, ∑ x_1, ∑ x_2, ∑ x_3, ∑ x_4, dw (foT ↑x) ↑x_1 ^ 2 * dw (foT ↑x_3) ↑x_4 ^ 2 / foV n ↑x_2 ↑x_3 ↑x * X ↑x_2 (x_3, x_4) (x, x_1) ^ 2)
    unfold foV; congr! 6; ring
  simp only [e, show m (X + Y) = m X + m Y from Matrix.ext fun _ _ => mul_add .., norm_add_le]

end
end Ops

end

section -- Strip.Mod


/-! Intertwiners, and arcs of them. Along an arc `f (a, ε)` the derivative in `a` is `ad` of the derivative in `ε`.
Planar networks of arcs are arcs, and the energy of a closed one is the integral `en` of its `ε` derivative. -/
namespace Strip
noncomputable section
open Finset Matrix
open scoped Kronecker

variable {ι κ ν ι' κ' : Type} [Fintype ι] [Fintype κ] [Fintype ν] [Fintype ι'] [Fintype κ']
  [DecidableEq ι] [DecidableEq κ] [DecidableEq ν] [DecidableEq ι'] [DecidableEq κ']

def triv (ι : Type) [DecidableEq ι] : Mod ι := ⟨0, 0, 1⟩
def Mod.rev (M : Mod ι) : Mod ι := ⟨-M.q, fun r => M.Q r.rev * M.P, M.F * M.P⟩
def Mod.comap (M : Mod ι) (e : κ → ι) : Mod κ := ⟨M.q ∘ e, fun r => (M.Q r).submatrix e e, M.F.submatrix e e⟩

def ad (M : Mod ι) (N : Mod κ) : Matrix κ ι ℝ →ₗ[ℝ] Matrix κ ι ℝ :=
  mulLeftLinearMap ι ℝ N.N + mulRightLinearMap κ ℝ M.N - mulRightLinearMap κ ℝ (M.Q 1) ∘ₗ mulLeftLinearMap ι ℝ (N.Q 0)
    + mulRightLinearMap κ ℝ (M.Q 0) ∘ₗ mulLeftLinearMap ι ℝ (N.Q 1)

/-- `e` makes `M'` a direct summand of `M`. -/
structure Emb (M' : Mod ι') (M : Mod ι) (e : ι' → ι) : Prop where
  out : Hom M M' ((1 : Matrix ι ι ℝ).submatrix e id)
  inn : Hom M' M ((1 : Matrix ι ι ℝ).submatrix id e)

/-- The state 0 is a trivial summand. -/
class Mod.Vac [Zero ι] (M : Mod ι) : Prop where
  q : M.q 0 = 0
  Q : ∀ r i, M.Q r 0 i = 0 ∧ M.Q r i 0 = 0
  F : ∀ i, M.F 0 i = (1 : Matrix ι ι ℝ) 0 i ∧ M.F i 0 = (1 : Matrix ι ι ℝ) i 0

abbrev Par := ℝ × ℝ
abbrev fin : Par := (1, 0)

structure Arc (M : Mod ι) (N : Mod κ) (f : Par → Matrix κ ι ℝ) : Prop where
  hom : ∀ a, Hom M N (f (a, 0))
  even : ∀ s, N.P * f s = f s * M.P
  der : ∃ α : ℝ → Matrix κ ι ℝ, Continuous α ∧
    ∀ a, HasDerivAt (fun ε => f (a, ε)) (α a) 0 ∧ HasDerivAt (fun a => f (a, 0)) (ad M N (α a)) a

@[simp] lemma sg_zero : sg 0 = 1 := if_pos .zero
@[simp] lemma sg_neg (a : ℤ) : sg (-a) = sg a := if_congr even_neg rfl rfl
lemma sg_add (a b : ℤ) : sg (a + b) = sg a * sg b := by simp only [sg, Int.even_add]; /-> ⊢ (if Even a ↔ Even b then 1 else -1) = (if Even a then 1 else -1) * if Even b then 1 else -1 -/ grind
@[simp] lemma sg_mul_sg (a : ℤ) : sg a * sg a = 1 := (sg_add a a).symm.trans (if_pos ⟨a, rfl⟩)

variable {M : Mod ι} {N : Mod κ} {R : Mod ν} {M' : Mod ι'} {N' : Mod κ'}

lemma ad_apply (α : Matrix κ ι ℝ) : ad M N α = N.N * α + α * M.N - N.Q 0 * α * M.Q 1 + N.Q 1 * α * M.Q 0 := rfl

lemma rev_two : (0 : Fin 2).rev = 1 ∧ (1 : Fin 2).rev = 0 := ⟨rfl, rfl⟩

lemma slide {A : Matrix ι κ ℝ} {B : Matrix κ ν ℝ} {C : Matrix ι ν ℝ} (h : A * B = C) :
    A * B = C ∧ ∀ (μ : Type) (X : Matrix ν μ ℝ), A * (B * X) = C * X :=
  ⟨h, fun _ _ => by rw [← Matrix.mul_assoc, h]⟩

lemma diag_comm {f : Matrix κ ι ℝ} {a : κ → ℝ} {b : ι → ℝ} (h : ∀ o i, f o i ≠ 0 → a o = b i) :
    diagonal a * f = f * diagonal b := by
  ext o i
  --> o : κ;  i : ι  ⊢ (diagonal a * f) o i = (f * diagonal b) o i
  rw [diagonal_mul, mul_diagonal, mul_comm, mul_eq_mul_left_iff, or_iff_not_imp_right]; /-> ⊢ ¬f o i = 0 → a o = b i -/ exact h o i

lemma pick_mul (e : κ' → κ) (f : Matrix κ ι ℝ) : (1 : Matrix κ κ ℝ).submatrix e id * f = f.submatrix e id :=
  congrArg (submatrix · e id) f.one_mul
lemma mul_pick (e : ι' → ι) (f : Matrix κ ι ℝ) : f * (1 : Matrix ι ι ℝ).submatrix id e = f.submatrix id e :=
  congrArg (submatrix · id e) f.mul_one

namespace Mod
variable (M N)

@[simp] lemma P_P : M.P * M.P = 1 := by simp [P]
@[simp] lemma P_transpose : M.Pᵀ = M.P := diagonal_transpose _
@[simp] lemma dag_P : M.dag.P = M.P := rfl
@[simp] lemma rev_P : M.rev.P = M.P := by simp [P, rev]
@[simp] lemma triv_P : (triv ι).P = 1 := by simp [P, triv]
lemma tensor_P : (M.tensor N).P = M.P ⊗ₖ N.P := by simp only [P, tensor, sg_add, diagonal_kronecker_diagonal]
@[simp] lemma dag_N : M.dag.N = M.Nᵀ := by simp [N, dag]
@[simp] lemma dag_dag : M.dag.dag = M := by simp [dag]
@[simp] lemma dag_triv : (triv ι).dag = triv ι := by simp [dag, triv]; /-> ⊢ (fun r => 0) = 0 -/ rfl
@[simp] lemma dag_tensor : (M.tensor N).dag = M.dag.tensor N.dag := by
  refine Mod.ext rfl (funext fun r => ?_) rfl
  --> r : Fin 2  ⊢ (M.tensor N).dag.Q r = (M.dag.tensor N.dag).Q r
  simp only [tensor, dag_P]
  --> ⊢ { q := fun p => M.q p.1 + N.q p.2, Q := fun r => kroneckerMap (fun x1 x2 => x1 * x2) (M.Q r) 1 + kroneckerMap (fun x1 x2 => x1 * x2) M.P (N.Q r), F := kroneckerMap (fun x1 x2 => x1 * x2) M.F N.F }.dag.Q r = kroneckerMap (fun x1 x2 => x1 * x2) (M.dag.Q r) 1 + kroneckerMap (fun x1 x2 => x1 * x2) M.P (N.dag.Q r)
  simp only [dag, transpose_add, ← kroneckerMap_transpose, transpose_one, P_transpose]
  --> ⊢ -(kroneckerMap (fun x1 x2 => x1 * x2) (M.Q r.rev)ᵀ 1 + kroneckerMap (fun x1 x2 => x1 * x2) M.P (N.Q r.rev)ᵀ) = kroneckerMap (fun x1 x2 => x1 * x2) (-(M.Q r.rev)ᵀ) 1 + kroneckerMap (fun x1 x2 => x1 * x2) M.P (-(N.Q r.rev)ᵀ)
  ext; /-> i✝ j✝ : ι × κ  ⊢ (-…) i✝ j✝ = (… + …) i✝ j✝ -/ simp [add_comm]

lemma P_Q [h : M.Lawful] (r : Fin 2) : M.P * M.Q r = -(M.Q r * M.P) := by
  rw [← mul_neg, P, diagonal_neg]
  --> ⊢ (diagonal fun i => sg (M.q i)) * M.Q r = M.Q r * diagonal fun i => -sg (M.q i)
  exact diag_comm fun o i e => by rw [h.shift r o i e, sg_add, show sg (1 - 2 * r.1) = -1 from if_neg (by grind), mul_neg_one]

lemma Q_Q [h : M.Lawful] (r : Fin 2) : M.Q r * M.Q r = 0 :=
  Matrix.ext fun i j => CharZero.eq_neg_self_iff.1 (congrFun₂ (h.anti r r) i j)

instance [h : M.Lawful] : M.dag.Lawful where
  shift r i j e := by have := h.shift r.rev j i (neg_ne_zero.1 e); simp only [dag, Fin.val_rev] at this ⊢; /-> this : M.q j = M.q i + (1 - 2 * ↑(2 - (↑r + 1)))  ⊢ M.q i = M.q j + (1 - 2 * ↑↑r) -/ omega
  anti r s := by simp only [dag, neg_mul_neg, ← transpose_mul, h.anti s.rev r.rev, transpose_neg]

instance : (triv ι).Lawful := ⟨fun _ _ _ h => (h rfl).elim, by simp [triv]⟩

instance [Zero ι] [h : M.Vac] : M.dag.Vac := ⟨h.q, by simp [dag, h.Q], by simp [dag, h.F, one_apply, eq_comm]⟩
instance [Zero ι] : (triv ι).Vac := ⟨rfl, fun _ _ => ⟨rfl, rfl⟩, fun _ => ⟨rfl, rfl⟩⟩
instance [Zero ι] [Zero κ] [h : M.Vac] [k : N.Vac] : (M.tensor N).Vac :=
  ⟨congrArg₂ (· + ·) h.q k.q, by simp [tensor, h.Q, k.Q], fun i => by
    --> ⊢ (M.tensor N).F 0 i = 1 0 i ∧ (M.tensor N).F i 0 = 1 i 0
    simp only [← one_kronecker_one, tensor, kroneckerMap_apply, show (0 : ι × κ) = (0, 0) from rfl, h.F, k.F, and_self]⟩

instance [h : M.Lawful] [k : N.Lawful] : (M.tensor N).Lawful where
  shift r i j := by
    --> ⊢ (M.tensor N).Q r i j ≠ 0 → (M.tensor N).q i = (M.tensor N).q j + (1 - 2 * ↑↑r)
    have := h.shift r i.1 j.1; have := k.shift r i.2 j.2
    --> this✝ : M.Q r i.1 j.1 ≠ 0 → M.q i.1 = M.q j.1 + (1 - 2 * ↑↑r)
    --> this : N.Q r i.2 j.2 ≠ 0 → N.q i.2 = N.q j.2 + (1 - 2 * ↑↑r)
    simp only [tensor, Matrix.add_apply, kroneckerMap_apply, one_apply, P, diagonal_apply]; /-> ⊢ (M.Q r i.1 j.1 * if i.2 = j.2 then 1 else 0) + (if i.1 = j.1 then sg (M.q i.1) else 0) * N.Q r i.2 j.2 ≠ 0 → M.q i.1 + N.q i.2 = M.q j.1 + N.q j.2 + (1 - 2 * ↑↑r) -/ grind
  anti r s := by
    --> ⊢ (M.tensor N).Q r * (M.tensor N).Q s = -((M.tensor N).Q s * (M.tensor N).Q r)
    simp only [tensor, add_mul, mul_add, ← mul_kronecker_mul, one_mul, mul_one, P_Q, h.anti r s, k.anti r s]
    ext
    --> i✝ j✝ : ι × κ  ⊢ (long)
    simp only [Matrix.add_apply, Matrix.neg_apply, kroneckerMap_apply]; /-> ⊢ -(M.Q s * M.Q r) i✝.1 j✝.1 * 1 i✝.2 j✝.2 + -(M.Q s * M.P) i✝.1 j✝.1 * N.Q r i✝.2 j✝.2 + ((M.Q r * M.P) i✝.1 j✝.1 * N.Q s i✝.2 j✝.2 + (M.P * M.P) i✝.1 j✝.1 * -(N.Q s * N.Q r) i✝.2 j✝.2) = -((M.Q s * M.Q r) i✝.1 j✝.1 * 1 i✝.2 j✝.2 + -(M.Q r * M.P) i✝.1 j✝.1 * N.Q s i✝.2 j✝.2 + ((M.Q s * M.P) i✝.1 j✝.1 * N.Q r i✝.2 j✝.2 + (M.P * M.P) i✝.1 j✝.1 * (N.Q s * N.Q r) i✝.2 j✝.2)) -/ ring

end Mod

namespace Hom
variable {f f' : Matrix κ ι ℝ} {g : Matrix ν κ ℝ} {k : Matrix κ' ι' ℝ}

lemma one : Hom M M 1 := ⟨fun o i h => congrArg _ (not_imp_comm.1 one_apply_ne h), by simp, by simp⟩
lemma zero : Hom M N 0 := ⟨fun o i h => (h rfl).elim, by simp, by simp⟩
lemma triv (f : Matrix κ ι ℝ) : Hom (triv ι) (triv κ) f := ⟨fun _ _ _ => rfl, by simp [Strip.triv], by simp [Strip.triv]⟩
lemma even (h : Hom M N f) : N.P * f = f * M.P := diag_comm fun o i e => congrArg sg (h.q o i e)

lemma add (h : Hom M N f) (h' : Hom M N f') : Hom M N (f + f') := by
  refine ⟨fun o i e => (not_and_or.1 fun a => e (by simp [a.1, a.2])).elim (h.q o i) (h'.q o i), fun r => ?_, ?_⟩ <;>
    simp only [Matrix.mul_add, Matrix.add_mul, h.Q, h'.Q, h.F, h'.F]

lemma smul (h : Hom M N f) (c : ℝ) : Hom M N (c • f) :=
  ⟨fun o i e => h.q o i (right_ne_zero_of_mul e), by simp [h.Q], by simp [h.F]⟩

lemma sub (h : Hom M N f) (h' : Hom M N f') : Hom M N (f - f') := by
  simpa [sub_eq_add_neg] using h.add (h'.smul (-1))

lemma mul (h' : Hom N R g) (h : Hom M N f) : Hom M R (g * f) := by
  refine ⟨fun o i e => ?_, fun r => ?_, ?_⟩
  --> o : ν;  i : ι;  e : (g * f) o i ≠ 0  ⊢ R.q o = M.q i
  · obtain ⟨k, -, e⟩ := exists_ne_zero_of_sum_ne_zero e
    --> k : κ;  e : (fun j => g o j) k * (fun j => f j i) k ≠ 0
    exact (h'.q o k (left_ne_zero_of_mul e)).trans (h.q k i (right_ne_zero_of_mul e))
  --> r : Fin 2  ⊢ R.Q r * (g * f) = g * f * M.Q r
  all_goals simp only [Matrix.mul_assoc, slide (h'.Q _), slide h'.F, h.Q, h.F]

lemma transpose (h : Hom M N f) : Hom N.dag M.dag fᵀ := by
  refine ⟨fun o i e => (h.q i o e).symm, fun r => ?_, ?_⟩ <;>
    simp only [Mod.dag, Matrix.neg_mul, Matrix.mul_neg, ← transpose_mul, h.Q, h.F]

lemma tensor (h : Hom M N f) (h' : Hom M' N' k) : Hom (M.tensor M') (N.tensor N') (f ⊗ₖ k) := by
  refine ⟨fun o i e => congrArg₂ (· + ·) (h.q _ _ (left_ne_zero_of_mul e)) (h'.q _ _ (right_ne_zero_of_mul e)),
    fun r => ?_, ?_⟩ <;> simp only [Mod.tensor, Matrix.add_mul, Matrix.mul_add, ← mul_kronecker_mul, h.Q, h'.Q, h.F,
      h'.F, h.even, Matrix.one_mul, Matrix.mul_one]

lemma rev (h : Hom M N f) : Hom M.rev N.rev f := by
  refine ⟨fun o i e => congrArg (-·) (h.q o i e), fun r => ?_, ?_⟩ <;>
    simp only [Mod.rev, Matrix.mul_assoc, slide (h.Q _), slide h.F, h.even]

lemma N_eq (h : Hom M N f) : N.N * f = f * M.N := by simp only [Mod.N, Matrix.mul_assoc, slide (h.Q _)]

lemma mul_ad (h : Hom N R g) (α : Matrix κ ι ℝ) : ad M R (g * α) = g * ad M N α := by
  simp only [ad_apply, Mod.N, Matrix.mul_add, Matrix.mul_sub, Matrix.mul_assoc, slide (h.Q _)]

lemma ad_mul (h : Hom M N f) (α : Matrix ν κ ℝ) : ad M R (α * f) = ad N R α * f := by
  simp only [ad_apply, Mod.N, Matrix.add_mul, Matrix.sub_mul, Matrix.mul_assoc, slide (h.Q _)]

lemma ad_eq [m : M.Lawful] (h : Hom M N f) : ad M N f = 0 := by
  rw [← f.mul_one, h.mul_ad]; /-> ⊢ f * (ad M M) 1 = 0 -/ simp [ad_apply, Mod.N, m.anti 1 0]

lemma pick {e : ι' → ι} {e' : κ' → κ} (h : Hom M N f) (a : Emb M' M e) (b : Emb N' N e') :
    Hom M' N' (f.submatrix e' e) := by
  have := (b.out.mul h).mul a.inn
  --> this : Hom M' N' (submatrix 1 e' id * f * submatrix 1 id e)
  rwa [pick_mul, mul_pick] at this

end Hom

lemma ad_transpose (α : Matrix κ ι ℝ) : ad N.dag M.dag αᵀ = (ad M N α)ᵀ := by
  simp only [ad_apply, Mod.dag_N, transpose_add, transpose_sub, transpose_mul]
  --> ⊢ M.Nᵀ * αᵀ + αᵀ * N.Nᵀ - M.dag.Q 0 * αᵀ * N.dag.Q 1 + M.dag.Q 1 * αᵀ * N.dag.Q 0 = αᵀ * N.Nᵀ + M.Nᵀ * αᵀ - (M.Q 1)ᵀ * (αᵀ * (N.Q 0)ᵀ) + (M.Q 0)ᵀ * (αᵀ * (N.Q 1)ᵀ)
  simp only [Mod.dag, rev_two, Matrix.neg_mul, Matrix.mul_neg, neg_neg, Matrix.mul_assoc, add_comm]

lemma ad_rev [m : M.Lawful] [n : N.Lawful] {α : Matrix κ ι ℝ} (h : N.P * α = α * M.P) : ad M.rev N.rev α = ad M N α := by
  simp only [ad_apply, Mod.N, Mod.rev, rev_two, Matrix.mul_assoc, slide (M.P_Q _), slide (N.P_Q _), slide h,
    Matrix.neg_mul, Matrix.mul_neg, Mod.P_P, Matrix.mul_one, m.anti 1 0, slide (n.anti 1 0), neg_neg]
  --> ⊢ N.Q 0 * (N.Q 1 * α) + α * (M.Q 0 * M.Q 1) - -(N.Q 1 * (α * M.Q 0)) + -(N.Q 0 * (α * M.Q 1)) = N.Q 0 * (N.Q 1 * α) + α * (M.Q 0 * M.Q 1) - N.Q 0 * (α * M.Q 1) + N.Q 1 * (α * M.Q 0)
  abel

lemma ad_kron [M.Lawful] [N.Lawful] {α : Matrix κ ι ℝ} (h : N.P * α = α * M.P) (β : Matrix κ' ι' ℝ) :
    ad (M.tensor M') (N.tensor N') (α ⊗ₖ β) = ad M N α ⊗ₖ β + α ⊗ₖ ad M' N' β
      + ((N.Q 0 * α - α * M.Q 0) * M.P) ⊗ₖ (N'.Q 1 * β - β * M'.Q 1)
      - ((N.Q 1 * α - α * M.Q 1) * M.P) ⊗ₖ (N'.Q 0 * β - β * M'.Q 0) := by
  simp only [ad_apply, Mod.N, Mod.tensor, Matrix.add_mul, Matrix.mul_add, Matrix.sub_mul, ← mul_kronecker_mul,
    Matrix.one_mul, Matrix.mul_one, Mod.P_Q, Mod.P_P, h, Matrix.mul_assoc, Matrix.neg_mul, Matrix.mul_neg]
  ext o i
  --> o : κ × κ';  i : ι × ι'  ⊢ (long)
  simp only [Matrix.add_apply, Matrix.sub_apply, Matrix.neg_apply, kroneckerMap_apply]
  ring

namespace Emb
variable {e : ι' → ι} {e' : κ' → κ}

lemma refl : Emb M M id := ⟨.one, .one⟩

lemma dag (h : Emb M' M e) : Emb M'.dag M.dag e := ⟨by simpa using h.inn.transpose, by simpa using h.out.transpose⟩

lemma trans {e' : κ → ι'} (h' : Emb N M' e') (h : Emb M' M e) : Emb N M (e ∘ e') :=
  ⟨h.out.pick refl h', h.inn.pick h' refl⟩

lemma tensor (h : Emb M' M e) (h' : Emb N' N e') : Emb (M'.tensor N') (M.tensor N) (Prod.map e e') := by
  constructor <;> rw [← one_kronecker_one]
  --> ⊢ Hom (M.tensor N) (M'.tensor N') ((kroneckerMap (fun x1 x2 => x1 * x2) 1 1).submatrix (Prod.map e e') id)
  exacts [h.out.tensor h'.out, h.inn.tensor h'.inn]

lemma of_comap (h : e.Bijective) (a : M.comap e = M') : Emb M' M e := by
  have b (X : Matrix ι ι ℝ) : X.submatrix e e * (1 : Matrix ι ι ℝ).submatrix e id = (1 : Matrix ι ι ℝ).submatrix e id * X := by
    rw [← submatrix_mul _ _ _ _ _ h, pick_mul, mul_one]
  have c (X : Matrix ι ι ℝ) : X * (1 : Matrix ι ι ℝ).submatrix id e = (1 : Matrix ι ι ℝ).submatrix id e * X.submatrix e e := by
    rw [← submatrix_mul _ _ _ _ _ h, mul_pick, one_mul]
  subst a
  --> ⊢ Emb (M.comap e) M e
  exact ⟨⟨fun o => Hom.one.q (e o), fun _ => b _, b _⟩, fun o i => Hom.one.q o (e i), fun _ => c _, c _⟩

lemma vac [Zero ι] [h : M.Vac] [Unique κ] : Emb (triv κ) M fun _ => 0 := by
  refine ⟨⟨fun o i e => h.q.symm.trans (Hom.one.q 0 i e), fun r => ?_, ?_⟩,
    fun o i e => (Hom.one.q o 0 e).trans h.q, fun r => ?_, ?_⟩ <;> ext <;>
    simp only [pick_mul, mul_pick, triv, Pi.zero_apply, Matrix.zero_mul, Matrix.mul_zero, Matrix.one_mul,
      Matrix.mul_one, submatrix_apply, h.Q, h.F, Matrix.zero_apply]

lemma fst [Unique κ] : Emb (M.tensor (triv κ)) M Prod.fst :=
  of_comap (Equiv.prodUnique ι κ).bijective (by ext <;> simp [Mod.comap, Mod.tensor, triv, one_apply, eq_iff_true_of_subsingleton])

lemma snd [Unique κ] : Emb ((triv κ).tensor M) M Prod.snd :=
  of_comap (Equiv.uniqueProd ι κ).bijective (by ext <;> simp [Mod.comap, Mod.tensor, Mod.P, triv, one_apply, eq_iff_true_of_subsingleton])

lemma unit : Emb M (M.tensor (triv Unit)) (·, ()) :=
  of_comap (Equiv.prodPUnit ι).symm.bijective (by ext <;> simp [Mod.comap, Mod.tensor, triv])

lemma inl [Zero κ] [N.Vac] : Emb M (M.tensor N) (·, 0) := unit.trans (refl.tensor vac)

lemma inr [Zero ι] [M.Vac] : Emb N (M.tensor N) (0, ·) :=
  have : Emb N ((triv Unit).tensor N) ((), ·) :=
    of_comap (Equiv.punitProd _).symm.bijective (by ext <;> simp [Mod.comap, Mod.tensor, Mod.P, triv])
  this.trans (vac.tensor refl)

lemma assoc : Emb ((M.tensor N).tensor R) (M.tensor (N.tensor R)) (Equiv.prodAssoc ι κ ν) := by
  refine of_comap (Equiv.bijective _) (Mod.ext (funext fun _ => (add_assoc ..).symm) ?_ (Matrix.ext fun _ _ => (mul_assoc (M.F ..) ..).symm))
  --> ⊢ ((M.tensor (N.tensor R)).comap ⇑(Equiv.prodAssoc ι κ ν)).Q = ((M.tensor N).tensor R).Q
  rw [Mod.tensor.eq_1 (M.tensor N), Mod.tensor_P]
  --> ⊢ … = { q := fun p => (M.tensor N).q p.1 + R.q p.2, Q := fun r => kroneckerMap (fun x1 x2 => x1 * x2) ((M.tensor N).Q r) 1 + kroneckerMap (fun x1 x2 => x1 * x2) (kroneckerMap (fun x1 x2 => x1 * x2) M.P N.P) (R.Q r), F := kroneckerMap (fun x1 x2 => x1 * x2) (M.tensor N).F R.F }.Q
  ext
  --> x✝ : Fin 2;  i✝ j✝ : (ι × κ) × ν  ⊢ … x✝ i✝ j✝ = … x✝ i✝ j✝
  simp only [Mod.comap, Mod.tensor, ← one_kronecker_one, submatrix_apply, Matrix.add_apply, kroneckerMap_apply,
    Equiv.prodAssoc_apply]
  --> ⊢ M.Q x✝ i✝.1.1 j✝.1.1 * (1 (i✝.1.2, i✝.2).1 (j✝.1.2, j✝.2).1 * 1 (i✝.1.2, i✝.2).2 (j✝.1.2, j✝.2).2) + M.P i✝.1.1 j✝.1.1 * (N.Q x✝ i✝.1.2 j✝.1.2 * 1 (i✝.1.2, i✝.2).2 (j✝.1.2, j✝.2).2 + N.P i✝.1.2 j✝.1.2 * R.Q x✝ i✝.2 j✝.2) = (M.Q x✝ i✝.1.1 j✝.1.1 * 1 i✝.1.2 j✝.1.2 + M.P i✝.1.1 j✝.1.1 * N.Q x✝ i✝.1.2 j✝.1.2) * 1 i✝.2 j✝.2 + M.P i✝.1.1 j✝.1.1 * N.P i✝.1.2 j✝.1.2 * R.Q x✝ i✝.2 j✝.2
  ring

end Emb

section Calculus
open scoped Matrix.Norms.Elementwise
variable {f : ℝ → Matrix κ ι ℝ} {g : ℝ → Matrix ν κ ℝ} {α : Matrix κ ι ℝ} {β : Matrix ν κ ℝ} {a : ℝ}

lemma der_iff : HasDerivAt f α a ↔ ∀ o i, HasDerivAt (f · o i) (α o i) a :=
  hasDerivAt_pi.trans (forall_congr' fun _ => hasDerivAt_pi)

lemma der_map (Φ : Matrix κ ι ℝ →ₗ[ℝ] Matrix κ' ι' ℝ) (h : HasDerivAt f α a) : HasDerivAt (fun a => Φ (f a)) (Φ α) a :=
  Φ.toContinuousLinearMap.hasFDerivAt.comp_hasDerivAt a h

lemma der_mul (k : HasDerivAt g β a) (h : HasDerivAt f α a) : HasDerivAt (fun a => g a * f a) (β * f a + g a * α) a :=
  der_iff.2 fun o i => (HasDerivAt.fun_sum fun x _ => (der_iff.1 k o x).mul (der_iff.1 h x i)).congr_deriv sum_add_distrib

def Mod.str (M : Mod ι) (f : Matrix ι ι ℝ) : ℝ := trace (M.P * f)

lemma Mod.str_apply (M : Mod ι) (f : Matrix ι ι ℝ) : M.str f = ∑ i, sg (M.q i) * f i i := by simp [str, P, trace]

lemma der_str {f : ℝ → Matrix ι ι ℝ} {α} (h : HasDerivAt f α a) : HasDerivAt (fun a => M.str (f a)) (M.str α) a := by
  simpa only [Mod.str_apply] using HasDerivAt.fun_sum fun i _ => (der_iff.1 h i i).const_mul (sg (M.q i))

lemma str_add (f g : Matrix ι ι ℝ) : M.str (f + g) = M.str f + M.str g := by simp only [Mod.str, mul_add, trace_add]

lemma str_ad [N.Lawful] (α : Matrix κ ι ℝ) (β : Matrix ι κ ℝ) :
    N.str (ad M N α * β) = N.str (α * ad N M β) := by
  have (r) (X : Matrix κ κ ℝ) : trace (N.P * (N.Q r * X)) = -trace (N.P * (X * N.Q r)) := by
    rw [← mul_assoc, N.P_Q, neg_mul, trace_neg, ← trace_mul_cycle, mul_assoc]
  simp only [Mod.str, ad_apply, Mod.N, Matrix.add_mul, Matrix.mul_add, Matrix.sub_mul, Matrix.mul_sub, trace_add,
    trace_sub, Matrix.mul_assoc, this]
  --> ⊢ - -(N.P * (α * (β * (N.Q 0 * N.Q 1)))).trace + (N.P * (α * (M.Q 0 * (M.Q 1 * β)))).trace - -(N.P * (α * (M.Q 1 * (β * N.Q 0)))).trace + -(N.P * (α * (M.Q 0 * (β * N.Q 1)))).trace = (N.P * (α * (M.Q 0 * (M.Q 1 * β)))).trace + (N.P * (α * (β * (N.Q 0 * N.Q 1)))).trace - (N.P * (α * (M.Q 0 * (β * N.Q 1)))).trace + (N.P * (α * (M.Q 1 * (β * N.Q 0)))).trace
  ring

def en (z : Par → ℝ) : ℝ := ∫ a in 0..1, deriv (fun ε => z (a, ε)) 0
def enM (f : Par → Matrix κ ι ℝ) : Matrix κ ι ℝ := of fun o i => en (f · o i)

lemma en_const (c : ℝ) : en (fun _ => c) = 0 := by simp [en]

lemma en_eq {z : Par → ℝ} {v E : ℝ → ℝ} (c : Continuous v) (h : ∀ a, HasDerivAt (fun ε => z (a, ε)) (v a) 0)
    (k : ∀ a, HasDerivAt E (v a) a) : en z = E 1 - E 0 := by
  simp only [en, (h _).deriv]
  --> ⊢ ∫ (a : ℝ) in 0..1, v a = E 1 - E 0
  exact intervalIntegral.integral_eq_sub_of_hasDerivAt (fun a _ => k a) (c.intervalIntegrable ..)

namespace Arc
variable {f f' : Par → Matrix κ ι ℝ} {g : Par → Matrix ν κ ℝ} {k : Par → Matrix κ' ι' ℝ}

lemma congr (h : Arc M N f) (e : ∀ s o i, f' s o i = f s o i) : Arc M N f' :=
  (funext fun s => Matrix.ext (e s) : f' = f) ▸ h

lemma line {x y : Matrix κ ι ℝ} (hx : Hom M N x) (hy : Hom M N y) (e : N.P * α = α * M.P) (h : ad M N α = y) :
    Arc M N fun s => x + s.1 • y + s.2 • α := by
  refine ⟨fun a => by simpa using hx.add (hy.smul a), by simp [Matrix.mul_add, Matrix.add_mul, hx.even, hy.even, e],
    fun _ => α, continuous_const, fun a => ⟨der_iff.2 fun o i => ?_, der_iff.2 fun o i => ?_⟩⟩
  --> a : ℝ;  o : κ;  i : ι
  --> ⊢ HasDerivAt (fun x_1 => (x + (a, x_1).1 • y + (a, x_1).2 • α) o i) ((fun x => α) a o i) 0
  · exact (hasDerivAt_mul_const _).const_add (x o i + a * y o i)
  --> a : ℝ;  o : κ;  i : ι
  --> ⊢ HasDerivAt (fun x_1 => (x + (x_1, 0).1 • y + (x_1, 0).2 • α) o i) ((ad M N) ((fun x => α) a) o i) a
  · exact h ▸ ((hasDerivAt_mul_const _).const_add _).add_const (0 * α o i)

lemma const {x : Matrix κ ι ℝ} (h : Hom M N x) : Arc M N fun _ => x := by
  simpa using line h .zero (by simp) (ad M N).map_zero

lemma add (h : Arc M N f) (h' : Arc M N f') : Arc M N fun s => f s + f' s := by
  obtain ⟨⟨α, c, d⟩, β, c', d'⟩ := And.intro h.der h'.der
  --> α : ℝ → Matrix κ ι ℝ;  c : Continuous α
  --> d : ∀ (a : ℝ), HasDerivAt (fun ε => f (a, ε)) (α a) 0 ∧ HasDerivAt (fun a => f (a, 0)) ((ad M N) (α a)) a
  --> β : ℝ → Matrix κ ι ℝ;  c' : Continuous β
  --> d' : ∀ (a : ℝ), HasDerivAt (fun ε => f' (a, ε)) (β a) 0 ∧ HasDerivAt (fun a => f' (a, 0)) ((ad M N) (β a)) a
  exact ⟨fun a => (h.hom a).add (h'.hom a), by simp [Matrix.mul_add, Matrix.add_mul, h.even, h'.even], _, c.add c',
    fun a => ⟨(d a).1.add (d' a).1, ((d a).2.add (d' a).2).congr_deriv ((ad M N).map_add ..).symm⟩⟩

lemma mul (h' : Arc N R g) (h : Arc M N f) : Arc M R fun s => g s * f s := by
  obtain ⟨⟨α, c, d⟩, β, c', d'⟩ := And.intro h.der h'.der
  --> α : ℝ → Matrix κ ι ℝ;  c : Continuous α
  --> d : ∀ (a : ℝ), HasDerivAt (fun ε => f (a, ε)) (α a) 0 ∧ HasDerivAt (fun a => f (a, 0)) ((ad M N) (α a)) a
  --> β : ℝ → Matrix ν κ ℝ;  c' : Continuous β
  --> d' : ∀ (a : ℝ), HasDerivAt (fun ε => g (a, ε)) (β a) 0 ∧ HasDerivAt (fun a => g (a, 0)) ((ad N R) (β a)) a
  refine ⟨fun a => (h'.hom a).mul (h.hom a), fun s => by simp only [slide (h'.even s), Matrix.mul_assoc, h.even],
    fun a => β a * f (a, 0) + g (a, 0) * α a, ?_, fun a => ⟨der_mul (d' a).1 (d a).1, ?_⟩⟩
  --> ⊢ Continuous fun a => β a * f (a, 0) + g (a, 0) * α a
  · exact (c'.matrix_mul (continuous_iff_continuousAt.2 fun a => (d a).2.continuousAt)).add
      ((continuous_iff_continuousAt.2 fun a => (d' a).2.continuousAt).matrix_mul c)
  --> a : ℝ
  --> ⊢ HasDerivAt (fun a => g (a, 0) * f (a, 0)) ((ad M R) ((fun a => β a * f (a, 0) + g (a, 0) * α a) a)) a
  · rw [LinearMap.map_add, (h.hom a).ad_mul, (h'.hom a).mul_ad]; /-> ⊢ HasDerivAt (fun a => g (a, 0) * f (a, 0)) ((ad N R) (β a) * f (a, 0) + g (a, 0) * (ad M N) (α a)) a -/ exact der_mul (d' a).2 (d a).2

lemma map (h : Arc M N f) (Φ : Matrix κ ι ℝ →ₗ[ℝ] Matrix κ' ι' ℝ) (p : ∀ f, Hom M N f → Hom M' N' (Φ f))
    (q : ∀ α, N.P * α = α * M.P → N'.P * Φ α = Φ α * M'.P ∧ ad M' N' (Φ α) = Φ (ad M N α)) :
    Arc M' N' fun s => Φ (f s) := by
  obtain ⟨α, c, d⟩ := h.der
  --> α : ℝ → Matrix κ ι ℝ;  c : Continuous α
  --> d : ∀ (a : ℝ), HasDerivAt (fun ε => f (a, ε)) (α a) 0 ∧ HasDerivAt (fun a => f (a, 0)) ((ad M N) (α a)) a
  refine ⟨fun a => p _ (h.hom a), fun s => (q _ (h.even s)).1, _, Φ.continuous_of_finiteDimensional.comp c,
    fun a => ⟨der_map Φ (d a).1, (der_map Φ (d a).2).congr_deriv (q _ ?_).2.symm⟩⟩
  --> a : ℝ  ⊢ N.P * α a = α a * M.P
  have := der_map (mulLeftLinearMap ι ℝ N.P) (d a).1
  --> this : HasDerivAt (fun a_1 => (mulLeftLinearMap ι ℝ N.P) (f (a, a_1))) ((mulLeftLinearMap ι ℝ N.P) (α a)) 0
  simp only [mulLeftLinearMap_apply, h.even] at this
  --> this : HasDerivAt (fun a_1 => f (a, a_1) * M.P) (N.P * α a) 0
  exact this.unique (der_map (mulRightLinearMap κ ℝ M.P) (d a).1)

lemma primitive (h : Arc M N f) : ∃ α A : ℝ → Matrix κ ι ℝ, Continuous α ∧ Continuous (fun a => f (a, 0)) ∧ A 0 = 0 ∧
    A 1 = enM f ∧ ∀ a, HasDerivAt (fun ε => f (a, ε)) (α a) 0 ∧ HasDerivAt (fun a => f (a, 0)) (ad M N (α a)) a ∧
      HasDerivAt A (α a) a ∧ f (a, 0) = f 0 + ad M N (A a) := by
  obtain ⟨α, c, d⟩ := h.der
  --> α : ℝ → Matrix κ ι ℝ;  c : Continuous α
  --> d : ∀ (a : ℝ), HasDerivAt (fun ε => f (a, ε)) (α a) 0 ∧ HasDerivAt (fun a => f (a, 0)) ((ad M N) (α a)) a
  let A (a : ℝ) : Matrix κ ι ℝ := of fun o i => ∫ x in 0..a, α x o i
  have p (a) : HasDerivAt A (α a) a := der_iff.2 fun o i => ((c.matrix_elem o i).integral_hasStrictDerivAt 0 a).hasDerivAt
  have q : A 0 = 0 := Matrix.ext fun _ _ => intervalIntegral.integral_same
  have r (a) := ((d a).2.sub (der_map (ad M N) (p a))).congr_deriv (sub_self _)
  --> r : ∀ (a : ℝ), HasDerivAt ((fun a => f (a, 0)) - fun a => (ad M N) (A a)) 0 a
  refine ⟨α, A, c, continuous_iff_continuousAt.2 fun a => (d a).2.continuousAt, q, ?_, fun a => ⟨(d a).1, (d a).2, p a, ?_⟩⟩
  --> ⊢ A 1 = enM f
  · simp only [enM, en, (der_iff.1 (d _).1 _ _).deriv, A]
  --> a : ℝ  ⊢ f (a, 0) = f 0 + (ad M N) (A a)
  · refine eq_add_of_sub_eq ((is_const_of_deriv_eq_zero (fun a => (r a).differentiableAt) (fun a => (r a).deriv) a 0).trans ?_)
    --> ⊢ ((fun a => f (a, 0)) - fun a => (ad M N) (A a)) 0 = f 0
    simp [q, Prod.zero_eq_mk]

lemma ad_en (h : Arc M N f) : ad M N (enM f) = f fin - f 0 := by
  obtain ⟨_, A, -, -, -, e, d⟩ := h.primitive
  --> w✝ A : ℝ → Matrix κ ι ℝ;  e : A 1 = enM f
  --> d : ∀ (a : ℝ), HasDerivAt (fun ε => f (a, ε)) (w✝ a) 0 ∧ HasDerivAt (fun a => f (a, 0)) ((ad M N) (w✝ a)) a ∧ HasDerivAt A (w✝ a) a ∧ f (a, 0) = f 0 + (ad M N) (A a)
  rw [(d 1).2.2.2, e, add_sub_cancel_left]

theorem en_str [N.Lawful] {g : Par → Matrix ι κ ℝ} (h : Arc M N f) (k : Arc N M g) {ρ}
    (e : ad M N ρ = f fin - f 0) :
    en (fun s => N.str (f s * g s)) = N.str (f 0 * enM g) + N.str (enM f * g 0) + N.str (ρ * (g fin - g 0)) := by
  obtain ⟨α, A, c1, c2, a0, a1, d⟩ := h.primitive
  --> α A : ℝ → Matrix κ ι ℝ;  c1 : Continuous α;  c2 : Continuous fun a => f (a, 0);  a0 : A 0 = 0
  --> a1 : A 1 = enM f
  --> d : ∀ (a : ℝ), HasDerivAt (fun ε => f (a, ε)) (α a) 0 ∧ HasDerivAt (fun a => f (a, 0)) ((ad M N) (α a)) a ∧ HasDerivAt A (α a) a ∧ f (a, 0) = f 0 + (ad M N) (A a)
  obtain ⟨β, B, c3, c4, b0, b1, d'⟩ := k.primitive
  --> β B : ℝ → Matrix ι κ ℝ;  c3 : Continuous β;  c4 : Continuous fun a => g (a, 0);  b0 : B 0 = 0
  --> b1 : B 1 = enM g
  --> d' : ∀ (a : ℝ), HasDerivAt (fun ε => g (a, ε)) (β a) 0 ∧ HasDerivAt (fun a => g (a, 0)) ((ad N M) (β a)) a ∧ HasDerivAt B (β a) a ∧ g (a, 0) = g 0 + (ad N M) (B a)
  refine (en_eq (E := fun a => N.str (f 0 * B a) + N.str (A a * g (a, 0)))
    (continuous_const.matrix_mul ((c1.matrix_mul c4).add (c2.matrix_mul c3))).matrix_trace
    (fun a => der_str (der_mul (d a).1 (d' a).1)) fun a => ?_).trans ?_
  --> a : ℝ
  --> ⊢ HasDerivAt (fun a => N.str (f 0 * B a) + N.str (A a * g (a, 0))) (N.P * ((fun x => α x * g (x, 0)) + fun x => f (x, 0) * β x) a).trace a
  · refine ((der_str (der_map (mulLeftLinearMap κ ℝ (f 0)) (d' a).2.2.1)).add
      (der_str (der_mul (d a).2.2.1 (d' a).2.1))).congr_deriv (?_ : _ = N.str (α a * g (a, 0) + f (a, 0) * β a))
    --> ⊢ N.str ((mulLeftLinearMap κ ℝ (f 0)) (β a)) + N.str (α a * g (a, 0) + A a * (ad N M) (β a)) = N.str (α a * g (a, 0) + f (a, 0) * β a)
    rw [(d a).2.2.2, Matrix.add_mul, str_add, str_add, str_add, str_ad, add_left_comm]; /-> ⊢ N.str (α a * g (a, 0)) + (… + N.str (A a * (ad N M) (β a))) = N.str (α a * g (a, 0)) + (N.str (f 0 * β a) + N.str (A a * (ad N M) (β a))) -/ rfl
  --> ⊢ N.str (f 0 * B 1) + N.str (A 1 * g (1, 0)) - (N.str (f 0 * B 0) + N.str (A 0 * g (0, 0))) = …
  · rw [← k.ad_en, ← str_ad, e, ← h.ad_en, str_ad, add_assoc, ← str_add (enM f * _), ← Matrix.mul_add, k.ad_en]
    --> ⊢ … = N.str (f 0 * enM g) + N.str (enM f * (g 0 + (g fin - g 0)))
    simp [a0, a1, b0, b1, Mod.str]

end Arc
end Calculus

def Vec (M : Mod ι) (x : Par → ι → ℝ) : Prop := Arc (triv Unit) M fun s => of fun i _ => x s i

namespace Arc
variable {f : Par → Matrix κ ι ℝ} (h : Arc M N f)

lemma sum {μ : Type} (t : Finset μ) {f : μ → Par → Matrix κ ι ℝ} (h : ∀ k ∈ t, Arc M N (f k)) :
    Arc M N fun s => ∑ k ∈ t, f k s :=
  sum_fn t f ▸ sum_induction f (Arc M N) (fun _ _ => add) (const .zero) h

include h

lemma transpose : Arc N.dag M.dag fun s => (f s)ᵀ :=
  h.map (transposeLinearEquiv κ ι ℝ ℝ).1 (fun _ => .transpose) fun α e => ⟨by simpa using congr($e.symmᵀ), ad_transpose α⟩

lemma rev [M.Lawful] [N.Lawful] : Arc M.rev N.rev f := h.map .id (fun _ => .rev) fun α e => ⟨by simpa, ad_rev e⟩

lemma smul (c : ℝ) : Arc M N fun s => c • f s := by simpa using h.mul (.const (.smul .one c))

lemma pick {e : ι' → ι} {e' : κ' → κ} (a : Emb M' M e) (b : Emb N' N e') : Arc M' N' fun s => (f s).submatrix e' e := by
  have := ((const b.out).mul h).mul (const a.inn)
  --> this : Arc M' N' fun s => submatrix 1 e' id * f s * submatrix 1 id e
  simp only [pick_mul, mul_pick] at this; /-> this : Arc M' N' fun s => ((f s).submatrix e' id).submatrix id e -/ exact this

lemma kron [M.Lawful] [N.Lawful] [M'.Lawful] {x : Matrix κ' ι' ℝ} (k : Hom M' N' x) :
    Arc (M.tensor M') (N.tensor N') fun s => f s ⊗ₖ x := by
  refine h.map ⟨⟨(· ⊗ₖ x), (add_kronecker · · x)⟩, (smul_kronecker · · x)⟩ (fun _ h => h.tensor k) fun α e => ?_
  --> α : Matrix κ ι ℝ;  e : N.P * α = α * M.P  ⊢ (long)
  simp [Mod.tensor_P, ← mul_kronecker_mul, ad_kron e, k.Q, k.even, e, k.ad_eq]

lemma one_kron (R : Mod ν) [r : R.Lawful] : Arc (R.tensor M) (R.tensor N) fun s => 1 ⊗ₖ f s := by
  refine h.map ⟨⟨(1 ⊗ₖ ·), kronecker_add 1⟩, (kronecker_smul · 1)⟩ (fun _ => .tensor .one) fun α e => ?_
  --> α : Matrix κ ι ℝ;  e : N.P * α = α * M.P  ⊢ (long)
  simp [Mod.tensor_P, ← mul_kronecker_mul, ad_kron, e, Hom.one.ad_eq]

omit h in
lemma step [N.Lawful] [R.Lawful] [M'.Lawful] {μ : Type} [Fintype μ] [DecidableEq μ] {D : Mod μ} [D.Lawful] {f y w}
    (hw : Arc N' (R.dag.tensor D) w) (hf : Arc M (N.tensor N') f) (hy : Arc M' (N.dag.tensor R) y) :
    Arc M (M'.dag.tensor D) fun s => of fun o i => ∑ h, ∑ l, w s (l, o.2) h * ∑ x, f s (x, h) i * y s (x, l) o.1 := by
  have := hy.transpose
  --> this : Arc (N.dag.tensor R).dag M'.dag fun s => (y s)ᵀ
  rw [Mod.dag_tensor, Mod.dag_dag] at this
  --> this : Arc (N.tensor R.dag) M'.dag fun s => (y s)ᵀ
  refine (((this.kron .one).mul ((hw.one_kron N).pick .refl .assoc)).mul hf).congr fun s o i => ?_
  --> s : Par;  o : ι' × μ;  i : ι
  --> ⊢ of (fun o i => …) o i = (kroneckerMap (fun x1 x2 => x1 * x2) (y s)ᵀ 1 * (kroneckerMap (fun x1 x2 => x1 * x2) 1 (w s)).submatrix (⇑(Equiv.prodAssoc κ ν μ)) id * f s) o i
  rw [mul_apply, Fintype.sum_prod_type_right]
  --> ⊢ … = ∑ y_1, ∑ x, (… * …) o (x, y_1) * f s (x, y_1) i
  refine sum_congr rfl fun h _ => ?_
  --> h : κ';  x✝ : h ∈ univ  ⊢ … = ∑ x, … o (x, h) * f s (x, h) i
  simp only [mul_sum]
  --> ⊢ ∑ x, ∑ i_1, w s (x, o.2) h * (f s (i_1, h) i * y s (i_1, x) o.1) = …
  rw [sum_comm]
  --> ⊢ ∑ y_1, ∑ x, w s (x, o.2) h * (f s (y_1, h) i * y s (y_1, x) o.1) = …
  simp [mul_apply, Fintype.sum_prod_type, one_apply, mul_sum, mul_comm, mul_left_comm, mul_assoc]

lemma mulVec {x} (k : Vec M x) : Vec N fun s => f s *ᵥ x s := h.mul k
lemma col [Zero ι] [M.Vac] : Vec N fun s o => f s o 0 := h.pick .vac .refl
lemma row [Zero κ] [N.Vac] : Vec M.dag fun s => f s 0 := h.transpose.col

end Arc

lemma ad_vec (ρ : ι → ℝ) : ad (triv Unit) M (of fun i _ => ρ i) = of fun i _ => (M.N *ᵥ ρ) i := by
  simp [ad_apply, Mod.N, triv, -mulVec_mulVec]; /-> ⊢ (M.Q 0 * M.Q 1 * of fun i x => ρ i) = of fun i x => ((M.Q 0 * M.Q 1) *ᵥ ρ) i -/ rfl

lemma Hom.null {f : Matrix κ ι ℝ} {x} (h : Hom M N f) (k : M.Null x) : N.Null (f *ᵥ x) := by
  obtain ⟨ρ, e⟩ := k.N
  --> ρ : ι → ℝ;  e : M.N *ᵥ ρ = x
  refine ⟨⟨f *ᵥ ρ, by simp [← e, h.N_eq]⟩, fun o e => ?_, by rw [mulVec_mulVec, h.F, ← mulVec_mulVec, k.F]⟩
  --> o : κ;  e : (f *ᵥ x) o ≠ 0  ⊢ N.q o = 0
  obtain ⟨i, -, e⟩ := exists_ne_zero_of_sum_ne_zero e
  --> i : ι;  e : (fun j => f o j) i * x i ≠ 0
  exact (h.q o i (left_ne_zero_of_mul e)).trans (k.q i (right_ne_zero_of_mul e))

namespace Mod.Null
variable {x y : ι → ℝ} (h : M.Null x) (k : M.Null y)

lemma zero : M.Null 0 := ⟨⟨0, mulVec_zero _⟩, fun _ h => (h rfl).elim, mulVec_zero _⟩

include h
lemma smul (c : ℝ) : M.Null (c • x) := by simpa [smul_mulVec] using (Hom.one.smul c).null h
lemma P : M.P *ᵥ x = x := funext fun i => by by_cases e : x i = 0 <;> simp [Mod.P, mulVec_diagonal, e, h.q]
lemma Q [m : M.Lawful] (r : Fin 2) : M.Q r *ᵥ x = 0 := by
  obtain ⟨ρ, rfl⟩ := h.N
  --> ρ : ι → ℝ;  h : M.Null (M.N *ᵥ ρ)  ⊢ M.Q r *ᵥ M.N *ᵥ ρ = 0
  fin_cases r <;> simp [Mod.N, slide (M.Q_Q _), slide (m.anti 1 0), mul_assoc]

include k
lemma add : M.Null (x + y) := by
  obtain ⟨⟨a, b⟩, c, d⟩ := And.intro h.N k.N
  --> a : ι → ℝ;  b : M.N *ᵥ a = x;  c : ι → ℝ;  d : M.N *ᵥ c = y
  exact ⟨⟨a + c, by rw [mulVec_add, b, d]⟩, fun i e => (not_and_or.1 fun a => e (by simp [a.1, a.2])).elim (h.q i) (k.q i),
    by rw [mulVec_add, h.F, k.F]⟩

lemma sub : M.Null (x - y) := by simpa [sub_eq_add_neg] using h.add (k.smul (-1))

end Mod.Null

namespace Vec
variable {x y : Par → ι → ℝ} (h : Vec M x)
include h

lemma N_en : M.N *ᵥ (fun i => en (x · i)) = x fin - x 0 := by
  have a := h.ad_en
  --> a : (ad (triv Unit) M) (enM fun s => of fun i x_1 => x s i) = (of fun i x_1 => x fin i) - of fun i x_1 => x 0 i
  simp only [enM, of_apply, ad_vec] at a
  --> a : (of fun i x_1 => (M.N *ᵥ fun i => en fun x_2 => x x_2 i) i) = …
  exact funext fun i => congrFun₂ a i ()

lemma null : M.Null (x fin - x 0) :=
  have a := (h.hom 1).sub (h.hom 0)
  ⟨⟨_, h.N_en⟩, (a.q · ()), funext (congrFun₂ (a.F.trans (Matrix.mul_one _)) · ())⟩

theorem en_dot [Zero ι] (k : Vec M.dag y) (a : x 0 = Pi.single 0 1) (b : y 0 = Pi.single 0 1) {ρ}
    (e : M.N *ᵥ ρ = x fin - Pi.single 0 1) :
    en (fun s => y s ⬝ᵥ x s) = en (y · 0) + en (x · 0) + (y fin - Pi.single 0 1) ⬝ᵥ ρ := by
  have p := h.transpose
  --> p : Arc M.dag (triv Unit).dag fun s => (of fun i x_1 => x s i)ᵀ
  have q := ad_transpose (M := triv Unit) (N := M) (of fun i _ => ρ i)
  --> q : (ad M.dag (triv Unit).dag) (of fun i x => ρ i)ᵀ = ((ad (triv Unit) M) (of fun i x => ρ i))ᵀ
  rw [Mod.dag_triv] at p q
  --> p : Arc M.dag (triv Unit) fun s => (of fun i x_1 => x s i)ᵀ
  --> q : (ad M.dag (triv Unit)) (of fun i x => ρ i)ᵀ = ((ad (triv Unit) M) (of fun i x => ρ i))ᵀ
  rw [ad_vec, e, ← a] at q
  --> q : (ad M.dag (triv Unit)) (of fun i x => ρ i)ᵀ = (of fun i x_1 => (x fin - x 0) i)ᵀ
  simpa [Mod.str, trace, mul_apply, enM, a, b, dotProduct, Pi.single_apply, mul_comm] using p.en_str k q

end Vec

lemma ginv_spec (A : Matrix ι ι ℝ) : A * ginv A * A = A := by
  have := Module.Projective.of_basis (.ofVectorSpace ℝ A.mulVecLin.range)
  --> this : Module.Projective ℝ ↥A.mulVecLin.range
  obtain ⟨g, hg⟩ := A.mulVecLin.rangeRestrict.exists_rightInverse_of_surjective (LinearMap.range_rangeRestrict _)
  --> g : ↥A.mulVecLin.range →ₗ[ℝ] ι → ℝ;  hg : A.mulVecLin.rangeRestrict ∘ₗ g = LinearMap.id
  obtain ⟨k, rfl⟩ := g.exists_extend
  --> k : (ι → ℝ) →ₗ[ℝ] ι → ℝ
  --> hg : A.mulVecLin.rangeRestrict ∘ₗ k ∘ₗ A.mulVecLin.range.subtype = LinearMap.id
  refine Classical.epsilon_spec (p := fun h => A * h * A = A) ⟨k.toMatrix', ext_iff_mulVec.2 fun x => ?_⟩
  --> x : ι → ℝ  ⊢ (A * LinearMap.toMatrix' k * A) *ᵥ x = A *ᵥ x
  rw [← mulVec_mulVec, ← mulVec_mulVec, LinearMap.toMatrix'_mulVec]
  --> ⊢ A *ᵥ k (A *ᵥ x) = A *ᵥ x
  exact congr(($hg ⟨_, x, rfl⟩).1)

lemma Hom.single [Zero ι] [Zero κ] [M.Vac] [N.Vac] : Hom M N (single 0 0 1) := by
  convert (Emb.vac (M := N) (κ := Unit)).inn.mul (Emb.vac (M := M)).out
  --> ⊢ Matrix.single 0 0 1 = (submatrix 1 id fun x => 0) * submatrix 1 (fun x => 0) id
  ext; /-> i✝ : κ;  j✝ : ι  ⊢ Matrix.single 0 0 1 i✝ j✝ = ((submatrix 1 id fun x => 0) * submatrix 1 (fun x => 0) id) i✝ j✝ -/ simp [mul_apply, one_apply, single_apply, ← ite_and, eq_comm, and_comm]

lemma Hom.exact [n : N.Lawful] {f k p k' p'} (h : Hom M N f) (a : ad N N k = 1 - p) (b : ad M M k' = 1 - p') :
    ad M N (k * f + p * (f * k')) = f - p * (f * p') := by
  have c (r) : N.Q r * p = p * N.Q r := by
    rw [← sub_sub_cancel 1 p, ← a, mul_sub, sub_mul, mul_one, one_mul, sub_right_inj]
    --> ⊢ N.Q r * (ad N N) k = (ad N N) k * N.Q r
    fin_cases r <;> simp [ad_apply, Mod.N, mul_add, add_mul, mul_sub, sub_mul, mul_assoc, slide (N.Q_Q _), slide (n.anti 1 0)] <;> abel
  have d (α) : ad M N (p * α) = p * ad M N (α : Matrix κ ι ℝ) := by
    simp only [ad_apply, Mod.N, Matrix.mul_add, Matrix.mul_sub, Matrix.mul_assoc, slide (c _)]
  rw [LinearMap.map_add, d, h.ad_mul, h.mul_ad, a, b]
  --> ⊢ (1 - p) * f + p * (f * (1 - p')) = f - p * (f * p')
  simp [Matrix.sub_mul, Matrix.mul_sub]

/-- Intertwiners that agree on the trivial modules are joined by an arc. -/
lemma Hom.arc [M.Lawful] [N.Lawful] {x y k a k' b} (hx : Hom M N x) (hy : Hom M N y) (p : ad N N k = 1 - diagonal a)
    (q : ad M M k' = 1 - diagonal b) (e : ∀ o i, a o ≠ 0 → b i ≠ 0 → y o i = x o i) :
    ∃ f, Arc M N f ∧ f 0 = x ∧ f fin = y := by
  obtain ⟨α, h⟩ : ∃ α, ad M N α = y - x := ⟨_, ((hy.sub hx).exact p q).trans <| sub_eq_self.2 <| by
    --> ⊢ diagonal a * ((y - x) * diagonal b) = 0
    ext o i; have := e o i; simp only [diagonal_mul, mul_diagonal, Matrix.sub_apply, Matrix.zero_apply]; /-> o : κ;  i : ι;  this : a o ≠ 0 → b i ≠ 0 → y o i = x o i  ⊢ a o * ((y o i - x o i) * b i) = 0 -/ grind⟩
  have : ad M N (N.P * α * M.P) = N.P * ad M N α * M.P := by
    simp only [ad_apply, Mod.N, Matrix.mul_add, Matrix.add_mul, Matrix.mul_sub, Matrix.sub_mul, Matrix.mul_assoc,
      slide (M.P_Q _), slide (N.P_Q _), Matrix.neg_mul, Matrix.mul_neg, neg_neg]
  rw [h, (hy.sub hx).even, Matrix.mul_assoc (y - x), M.P_P, Matrix.mul_one] at this
  --> this : (ad M N) (N.P * α * M.P) = y - x
  refine ⟨_, .line hx (hy.sub hx) (α := (2⁻¹ : ℝ) • (α + N.P * α * M.P)) ?_ ?_, by simp, by simp⟩
  --> ⊢ N.P * 2⁻¹ • (α + N.P * α * M.P) = 2⁻¹ • (α + N.P * α * M.P) * M.P
  · simp [Matrix.mul_add, Matrix.add_mul, Matrix.mul_assoc, slide N.P_P, add_comm]
  --> ⊢ (ad M N) (2⁻¹ • (α + N.P * α * M.P)) = y - x
  · rw [LinearMap.map_smul, LinearMap.map_add, h, this]; /-> ⊢ 2⁻¹ • (y - x + (y - x)) = y - x -/ module

end
end Strip

end

section -- Strip.Word



/-! From one leg to words. -/
namespace Strip
noncomputable section
open Finset Matrix
open TN (tnIs tnMir tnQ1 tnBar)
open scoped Kronecker

/-- The projection on the trivial modules. -/
def P0 (d : ℕ) : Matrix (Fin d) (Fin d) ℝ := diagonal fun x => if x.1 < d % 4 then 1 else 0

class Signed (d : ℕ) : Prop where
  out : ∀ x < d, stMir d x < d ∧ stMir d (stMir d x) = x ∧ stBar d x < d ∧ stBar d (stBar d x) = x ∧
    stSg d (stBar d x) = stSg d x ∧ stSg d x * stSg d x = 1

class Standard (d : ℕ) : Prop extends (std d).Lawful, Signed d where
  F_Q : ∀ r, (std d).F * (std d).Q r = (2 * r.1 - 1 : ℝ) • ((std d).Q r.rev * (std d).F)
  F_F : (std d).F * (std d).F = (std d).P
  j_hom : Hom (std d) (std d).dag (jM d)
  mir_eq : (std d).comap mir = (std d).rev
  j_mir : (jM d).submatrix mir mir = jM d * (std d).P
  N_eq : (std d).N = mat (stN d)
  ad_NT : ad (std d) (std d) (std d).Nᵀ = 1 - P0 d
  Q_free : ∀ r y x, (std d).Q r y x ≠ 0 → d % 4 ≤ y ∧ d % 4 ≤ x
  F_free : ∀ y x, (std d).F y x ≠ 0 → y.1 = x ∨ d % 4 ≤ y ∧ d % 4 ≤ x
  F_zero : ∀ x < d, stF d 0 x = tnIs 0 x ∧ stF d x 0 = tnIs x 0

section
variable {d : ℕ} {ι : Type}

def bar (x : Fin d) : Fin d := ⟨stBar d x % d, Nat.mod_lt _ x.pos⟩

/-- `j μ`, the inverse and transpose of the cap. -/
def cup (d : ℕ) : Matrix (Fin d) (Fin d) ℝ := (jM d).submatrix id mir

lemma st_zero (d : ℕ) : stMir d 0 = 0 ∧ stBar d 0 = 0 ∧ stSg d 0 = 1 ∧ stQ1 d 0 = 1 := by
  simp only [stMir, stBar, stSg, stMir1, stBar1, stSg1, stQ1]
  split_ifs <;> simp_all [tnMir, tnQ1, tnBar]

@[simp] lemma mir_zero [NeZero d] : mir (0 : Fin d) = 0 := by simp [mir, st_zero]
@[simp] lemma bar_zero [NeZero d] : bar (0 : Fin d) = 0 := by simp [bar, st_zero]

variable [s : Signed d] (x y : Fin d) (i : ι)

lemma val_mir : (mir x).1 = stMir d x := Nat.mod_eq_of_lt (s.out x x.2).1
lemma val_bar : (bar x).1 = stBar d x := Nat.mod_eq_of_lt (s.out x x.2).2.2.1
@[simp] lemma mir_mir : mir (mir x) = x := by simp only [Fin.ext_iff, val_mir, s.out x x.2]
@[simp] lemma bar_bar : bar (bar x) = x := by simp only [Fin.ext_iff, val_bar, s.out x x.2]
lemma mir_inv : (mir (d := d)).Involutive := mir_mir
lemma stSg_bar : stSg d (bar x) = stSg d x ∧ stSg d x * stSg d x = 1 := val_bar x ▸ (s.out x x.2).2.2.2.2
lemma jM_apply : jM d x y = if y = bar x then stSg d x else 0 := if_congr (by rw [Fin.ext_iff, val_bar]) rfl rfl

lemma jM_comm : jM d x y = jM d y x := by
  have := stSg_bar x; have := bar_bar x; have := bar_bar y
  --> this✝¹ : stSg d ↑(bar x) = stSg d ↑x ∧ stSg d ↑x * stSg d ↑x = 1;  this✝ : bar (bar x) = x
  --> this : bar (bar y) = y
  simp only [jM_apply]; /-> ⊢ (if y = bar x then stSg d ↑x else 0) = if x = bar y then stSg d ↑y else 0 -/ grind

@[simp] lemma jM_transpose : (jM d)ᵀ = jM d := Matrix.ext fun _ _ => jM_comm ..
lemma jM_mulVec (v : Fin d → ℝ) : (jM d *ᵥ v) x = stSg d x * v (bar x) := by simp [mulVec, dotProduct, jM_apply]
lemma jM_mul (X : Matrix (Fin d) ι ℝ) : (jM d * X) x i = stSg d x * X (bar x) i := jM_mulVec x (X · i)
@[simp] lemma jM_jM : jM d * jM d = 1 := by ext; /-> i✝ j✝ : Fin d  ⊢ (jM d * jM d) i✝ j✝ = 1 i✝ j✝ -/ simp [jM_mul, jM_apply, stSg_bar, one_apply, eq_comm]
lemma cup_transpose : (cup d)ᵀ = (jM d).submatrix mir id := by simp [cup]

lemma cup_mulVec (v : Fin d → ℝ) : (cup d *ᵥ v) x = stSg d x * v (mir (bar x)) :=
  (Fintype.sum_bijective _ mir_inv.bijective _ _ (by simp [cup])).trans (jM_mulVec x (v ∘ mir))
lemma cup_mul (X : Matrix (Fin d) ι ℝ) : (cup d * X) x i = stSg d x * X (mir (bar x)) i := cup_mulVec x (X · i)
lemma cap_mul (X : Matrix (Fin d) ι ℝ) : ((cup d)ᵀ * X) x i = stSg d (mir x) * X (bar (mir x)) i := by
  rw [cup_transpose]; /-> ⊢ ((jM d).submatrix mir id * X) x i = stSg d ↑(mir x) * X (bar (mir x)) i -/ exact jM_mul ..
lemma mul_cap (X : Matrix ι (Fin d) ℝ) : (X * (cup d)ᵀ) i x = stSg d x * X i (mir (bar x)) :=
  (dotProduct_comm ..).trans (cup_mul x i Xᵀ)
lemma mul_cup (X : Matrix ι (Fin d) ℝ) : (X * cup d) i x = stSg d (mir x) * X i (bar (mir x)) :=
  (dotProduct_comm ..).trans (cap_mul x i Xᵀ)
end

variable {L m n : ℕ} {R : Type}

def take (m : ℕ) (w : Word L) : Word m := fun i => nth w i
def drop (m n : ℕ) (w : Word L) : Word n := fun i => nth w (m + i)

@[simp] lemma nth_val (w : Word L) (i : Fin L) : nth w i = w i := dif_pos i.2
@[simp] lemma take_self (w : Word L) : take L w = w := funext (nth_val w)
lemma nth_take (w : Word L) (h : n < m) : nth (take m w) n = nth w n := dif_pos h
lemma take_take (w : Word L) (h : n ≤ m) : take n (take m w) = take n w := funext fun i => nth_take w (i.2.trans_le h)
lemma take_init (w : Word (L + 1)) : take L w = Fin.init w := funext fun i => nth_val w i.castSucc
lemma nth_last (w : Word (L + 1)) : nth w L = w (.last L) := nth_val w (.last L)
@[simp] lemma mirror_zero : mirror (0 : Word L) = 0 := funext fun _ => mir_zero

lemma split_eq (w : Word (m + n)) : (take m w, drop m n w) = (Fin.appendEquiv m n).symm w :=
  Prod.ext (funext fun i => nth_val w (i.castAdd n)) (funext fun i => nth_val w (i.natAdd m))

lemma split_bij (h : m + n = L) : (fun w : Word L => (take m w, drop m n w)).Bijective := by
  subst h; simp only [split_eq]; /-> ⊢ Function.Bijective fun w => (Fin.appendEquiv m n).symm w -/ exact Equiv.bijective _

def unsnoc (w : Word (L + 1)) : Word L × Leg := (Fin.init w, w (.last L))
lemma unsnoc_bij : (unsnoc (L := L)).Bijective := ((Fin.snocEquiv fun _ => Leg).symm.trans (.prodComm ..)).bijective

def mpo [Monoid R] (T : ℕ → Leg → Leg → R) (w w' : Word L) : R := (List.ofFn fun i : Fin L => T i (w i) (w' i)).prod

section
variable [Monoid R] (T : ℕ → Leg → Leg → R)

@[simp] lemma mpo_zero (w w' : Word 0) : mpo T w w' = 1 := rfl

lemma mpo_succ (w w' : Word (L + 1)) :
    mpo T w w' = mpo T (unsnoc w).1 (unsnoc w').1 * T L (unsnoc w).2 (unsnoc w').2 := by
  rw [mpo, List.ofFn_succ', List.prod_concat]; /-> ⊢ (List.ofFn fun i => T (↑i.castSucc) (w i.castSucc) (w' i.castSucc)).prod * T (↑(Fin.last L)) (w (Fin.last L)) (w' (Fin.last L)) = … -/ rfl

lemma mpo_split (h : m + n = L) (w w' : Word L) :
    mpo T w w' = mpo T (take m w) (take m w') * mpo (fun i => T (m + i)) (drop m n w) (drop m n w') := by
  subst h
  --> w w' : Word (m + n)
  rw [mpo, List.ofFn_add, List.prod_append]
  --> ⊢ (List.ofFn fun i => T (↑(Fin.castLE ⋯ i)) (w (Fin.castLE ⋯ i)) (w' (Fin.castLE ⋯ i))).prod * (List.ofFn fun i => T (↑(Fin.natAdd m i)) (w (Fin.natAdd m i)) (w' (Fin.natAdd m i))).prod = …
  simp only [← nth_val w, ← nth_val w']; /-> ⊢ (List.ofFn fun i => T (↑(Fin.castLE ⋯ i)) (nth w ↑(Fin.castLE ⋯ i)) (nth w' ↑(Fin.castLE ⋯ i))).prod * (List.ofFn fun i => T (↑(Fin.natAdd m i)) (nth w ↑(Fin.natAdd m i)) (nth w' ↑(Fin.natAdd m i))).prod = … -/ rfl

lemma mpo_congr {T'} (h : ∀ i < L, T i = T' i) (w w' : Word L) : mpo T w w' = mpo T' w w' := by
  simp only [mpo, h, Fin.is_lt]
end

lemma kron_mpo (G : ℕ → Mat) (w w' : Word L) : kron G w w' = mpo G w w' := List.prod_ofFn.symm

section
variable [Ring R] [Algebra ℝ R]

lemma prod_ofFn_sum (T : Fin L → Leg → R) :
    (List.ofFn fun i => ∑ g, T i g).prod = ∑ g : Word L, (List.ofFn fun i => T i (g i)).prod :=
  (MultilinearMap.mkPiAlgebraFin ℝ L R).map_sum T

lemma prod_ofFn_smul (c : Fin L → ℝ) (T : Fin L → R) : (List.ofFn fun i => c i • T i).prod = (∏ i, c i) • (List.ofFn T).prod :=
  (MultilinearMap.mkPiAlgebraFin ℝ L R).map_smul_univ c T

lemma mpo_left (G : Mat) (T : ℕ → Leg → Leg → R) (w w' : Word L) :
    ∑ g, kron (fun _ => G) w g • mpo T g w' = mpo (fun i h h' => ∑ g, G h g • T i g h') w w' := by
  simp only [mpo, prod_ofFn_sum, prod_ofFn_smul]; /-> ⊢ ∑ g, kron (fun x => G) w g • (List.ofFn fun i => T (↑i) (g i) (w' i)).prod = ∑ x, (∏ i, G (w i) (x i)) • (List.ofFn fun i => T (↑i) (x i) (w' i)).prod -/ rfl

lemma mpo_right (G : Mat) (T : ℕ → Leg → Leg → R) (w w' : Word L) :
    ∑ g, kron (fun _ => G) w' g • mpo T w g = mpo (fun i h h' => ∑ g, G h' g • T i h g) w w' :=
  mpo_left G (fun i h h' => T i h' h) w' w
end

lemma mpo_mirror {κ : Type} [Fintype κ] [DecidableEq κ] {T T' : Leg → Leg → Matrix κ κ ℝ} {J : Matrix κ κ ℝ}
    (h : ∀ h h', T (mir h) (mir h') * J = J * (T' h' h)ᵀ) (w w' : Word L) :
    mpo (fun _ => T) (mirror w) (mirror w') * J = J * (mpo (fun _ => T') w' w)ᵀ := by
  induction L with
  --> w w' : Word 0
  | zero => simp
  | succ L ih =>
    --> ih : ∀ (w w' : Word L), mpo (fun x => T) (mirror w) (mirror w') * J = J * (mpo (fun x => T') w' w)ᵀ
    --> w w' : Word (L + 1)
    rw [mpo, List.ofFn_succ, List.prod_cons, mpo_succ, transpose_mul, ← mul_assoc, ← h, mul_assoc, mul_assoc, ← ih]
    --> ⊢ T (mirror w 0) (mirror w' 0) * ((List.ofFn fun i => T (mirror w i.succ) (mirror w' i.succ)).prod * J) = T (mir (unsnoc w).2) (mir (unsnoc w').2) * (mpo (fun x => T) (mirror (unsnoc w).1) (mirror (unsnoc w').1) * J)
    simp only [mirror, Fin.rev_succ]; /-> ⊢ T (mir (w (Fin.rev 0))) (mir (w' (Fin.rev 0))) * ((List.ofFn fun i => T (mir (w i.rev.castSucc)) (mir (w' i.rev.castSucc))).prod * J) = … -/ rfl

lemma kron_mul (G G' : ℕ → Mat) : kron (L := L) G * kron G' = kron fun i => G i * G' i := by
  ext; /-> i✝ j✝ : Word L  ⊢ (kron G * kron G') i✝ j✝ = kron (fun i => G i * G' i) i✝ j✝ -/ simp only [kron, mul_apply, of_apply, Fintype.prod_sum, prod_mul_distrib]

lemma kron_diagonal (f : ℕ → Leg → ℝ) : kron (L := L) (fun i => diagonal (f i)) = diagonal fun w => ∏ i : Fin L, f i (w i) := by
  ext; simp only [kron, of_apply, diagonal_apply, Fintype.prod_ite_zero, funext_iff]; /-> i✝ j✝ : Word L  ⊢ (if ∀ (i : Fin L), i✝ i = j✝ i then ∏ i, f (↑i) (i✝ i) else 0) = if ∀ (i : Fin L), i✝ i = j✝ i then ∏ i, f (↑i) (i✝ i) else 0 -/ congr

@[simp] lemma kron_one : kron (L := L) (fun _ => 1) = 1 := by simpa using kron_diagonal fun _ _ => 1
lemma kron_transpose (G : ℕ → Mat) : (kron (L := L) G)ᵀ = kron fun i => (G i)ᵀ := rfl

lemma kron_congr {G G' : ℕ → Mat} (h : ∀ i < L, G i = G' i) : kron (L := L) G = kron G' := by
  simp only [kron, h, Fin.is_lt]

lemma kron_smul (c : ℕ → ℝ) (G : ℕ → Mat) : kron (L := L) (fun i => c i • G i) = (∏ i ∈ range L, c i) • kron G := by
  ext; /-> i✝ j✝ : Word L  ⊢ kron (fun i => c i • G i) i✝ j✝ = ((∏ i ∈ range L, c i) • kron G) i✝ j✝ -/ simp [kron, prod_mul_distrib, prod_range]

lemma kron_split (h : m + n = L) (G : ℕ → Mat) (w w' : Word L) :
    kron G w w' = kron G (take m w) (take m w') * kron (fun i => G (m + i)) (drop m n w) (drop m n w') := by
  simp only [kron_mpo]; /-> ⊢ mpo G w w' = mpo G (take m w) (take m w') * mpo (fun i => G (m + i)) (drop m n w) (drop m n w') -/ exact mpo_split _ h ..

lemma kron_succ (G : ℕ → Mat) : kron (L := L + 1) G = (kron G ⊗ₖ G L).submatrix unsnoc unsnoc :=
  Matrix.ext fun _ _ => Fin.prod_univ_castSucc _

lemma kron_mirror (G : ℕ → Mat) :
    (kron (L := L) G).submatrix mirror mirror = kron fun i => (G (L - 1 - i)).submatrix mir mir :=
  Matrix.ext fun _ _ => (Fintype.prod_equiv Fin.revPerm _ _ fun i => by
    --> ⊢ (fun i => submatrix (G (L - 1 - i)) mir mir) (↑i) (x✝¹ i) (x✝ i) = G (↑(Fin.revPerm i)) (mirror x✝¹ (Fin.revPerm i)) (mirror x✝ (Fin.revPerm i))
    simp [mirror, Nat.sub_sub, add_comm]).symm

lemma words_P : (words L).P = kron fun _ => (std 34).P := by
  simp only [Mod.P, kron_diagonal]
  --> ⊢ (diagonal fun i => sg ((words L).q i)) = diagonal fun w => ∏ i, sg ((std 34).q (w i))
  have (f : Fin L → ℤ) (s : Finset _) : sg (∑ i ∈ s, f i) = ∏ i ∈ s, sg (f i) := by
    induction s using Finset.cons_induction <;> simp [sg_add, *]
  exact congrArg _ (funext fun w => this (fun i => (std 34).q (w i)) univ)

lemma words_zero : words 0 = triv _ := Mod.ext rfl rfl kron_one

lemma Emb.split (h : m + n = L) : Emb (words L) ((words m).tensor (words n)) fun w => (take m w, drop m n w) := by
  refine .of_comap (split_bij h) (Mod.ext (funext fun w => ?_) ?_ (Matrix.ext fun _ _ => (kron_split h (fun _ => _) ..).symm))
  --> w : Word L
  --> ⊢ (((words m).tensor (words n)).comap fun w => (take m w, drop m n w)).q w = (words L).q w
  · subst h; simp only [split_eq]; /-> w : Word (m + n)  ⊢ (((words m).tensor (words n)).comap fun w => (Fin.appendEquiv m n).symm w).q w = (words (m + n)).q w -/ exact (Fin.sum_univ_add fun i => (std 34).q (w i)).symm
  --> ⊢ (((words m).tensor (words n)).comap fun w => (take m w, drop m n w)).Q = (words L).Q
  ext r w w'
  --> r : Fin 2;  w w' : Word L
  --> ⊢ (((words m).tensor (words n)).comap fun w => (take m w, drop m n w)).Q r w w' = (words L).Q r w w'
  simp only [Mod.comap, Mod.tensor, words_P, submatrix_apply, Matrix.add_apply, kroneckerMap_apply, ← kron_one]
  --> ⊢ (words m).Q r (take m w) (take m w') * kron (fun x => 1) (drop m n w) (drop m n w') + kron (fun x => (std 34).P) (take m w) (take m w') * (words n).Q r (drop m n w) (drop m n w') = (words L).Q r w w'
  simp only [words, Matrix.sum_apply, kron_split h, sum_mul, mul_sum]
  subst h
  --> w w' : Word (m + n)  ⊢ (long)
  rw [sum_range_add]
  refine congrArg₂ (· + ·) ?_ ?_ <;> refine sum_congr rfl fun i hi => congrArg₂ (· * ·) ?_ ?_ <;>
    refine congrFun₂ (kron_congr fun k hk => ?_) .. <;> grind

lemma Emb.unsnoc : Emb (words (L + 1)) ((words L).tensor (std 34)) unsnoc := by
  have : Emb (words 1) (std 34) (· 0) :=
    .of_comap (Equiv.funUnique ..).bijective (by ext <;> simp [Mod.comap, words, kron])
  convert (split rfl).trans (refl.tensor this)
  --> ⊢ Strip.unsnoc = (Prod.map id fun x => x 0) ∘ fun w => (take L w, drop L 1 w)
  exact funext fun w => Prod.ext (take_init w).symm (nth_last w).symm

lemma Emb.Q_eq {ι κ : Type} [Fintype ι] [Fintype κ] [DecidableEq ι] [DecidableEq κ] {M : Mod ι} {N : Mod κ} {e}
    (h : Emb M N e) (he : e.Injective) : M = N.comap e := by
  have a {X : Matrix ι ι ℝ} {Y} (h : X * (1 : Matrix κ κ ℝ).submatrix e id = (1 : Matrix κ κ ℝ).submatrix e id * (Y : Matrix κ κ ℝ)) :
      X = Y.submatrix e e := by
    rw [pick_mul] at h
    --> h : X * submatrix 1 e id = Y.submatrix e id
    rw [← mul_one X, ← submatrix_one e he]; /-> ⊢ X * submatrix 1 e e = Y.submatrix e e -/ exact congrArg (submatrix · id e) h
  exact Mod.ext (funext fun i => h.out.q i (e i) ((one_apply_eq _).trans_ne one_ne_zero)) (funext fun r => a (h.out.Q r)) (a h.out.F)

instance [(std 34).Lawful] : (words L).Lawful := by
  induction L with
  --> ⊢ (words 0).Lawful
  | zero => rw [words_zero]; /-> ⊢ (triv (Word 0)).Lawful -/ infer_instance
  | succ L ih =>
    --> ih : (words L).Lawful  ⊢ (words (L + 1)).Lawful
    have h : ((words L).tensor (std 34)).Lawful := inferInstance
    rw [Emb.unsnoc.Q_eq unsnoc_bij.1]
    --> ⊢ (((words L).tensor (std 34)).comap unsnoc).Lawful
    refine ⟨fun r _ _ => h.shift r _ _, fun r s => ?_⟩
    --> r s : Fin 2
    --> ⊢ ….Q r * (((words L).tensor (std 34)).comap unsnoc).Q s = -((((words L).tensor (std 34)).comap unsnoc).Q s * (((words L).tensor (std 34)).comap unsnoc).Q r)
    simp only [Mod.comap, ← submatrix_mul _ _ _ _ _ unsnoc_bij, h.anti r s]; /-> ⊢ (-(((words L).tensor (std 34)).Q s * ((words L).tensor (std 34)).Q r)).submatrix unsnoc unsnoc = -(((words L).tensor (std 34)).Q s * ((words L).tensor (std 34)).Q r).submatrix unsnoc unsnoc -/ rfl

instance [(std 34).Vac] : (words L).Vac := by
  induction L with
  --> ⊢ (words 0).Vac
  | zero => rw [words_zero]; /-> ⊢ (triv (Word 0)).Vac -/ infer_instance
  | succ L ih =>
    --> ih : (words L).Vac  ⊢ (words (L + 1)).Vac
    have h : ((words L).tensor (std 34)).Vac := inferInstance
    rw [Emb.unsnoc.Q_eq unsnoc_bij.1]
    --> ⊢ (((words L).tensor (std 34)).comap unsnoc).Vac
    refine ⟨h.q, fun r _ => h.Q r _, fun i => ?_⟩
    --> i : Word (L + 1)  ⊢ ….F 0 i = 1 0 i ∧ (((words L).tensor (std 34)).comap unsnoc).F i 0 = 1 i 0
    rw [← submatrix_one _ unsnoc_bij.1]; /-> ⊢ … = submatrix 1 unsnoc unsnoc 0 i ∧ … = submatrix 1 unsnoc unsnoc i 0 -/ exact h.F _

variable [H : Standard 34]

@[simp] lemma mirror_mirror (w : Word L) : mirror (mirror w) = w := by unfold mirror; /-> ⊢ (fun i => mir (mir (w i.rev.rev))) = w -/ simp
lemma mirror_inv : (mirror (L := L)).Involutive := mirror_mirror

@[simp] lemma eta_transpose : (eta L)ᵀ = eta L := by simp only [eta, kron_transpose, jM_transpose]
@[simp] lemma eta_mul_eta : eta L * eta L = 1 := by simp only [eta, kron_mul, jM_jM, kron_one]
lemma words_F_F : (words L).F * (words L).F = (words L).P := by rw [words_P]; /-> ⊢ (words L).F * (words L).F = kron fun x => (std 34).P -/ simp only [words, kron_mul, H.F_F]
lemma eta_mirror : (eta L).submatrix mirror mirror = eta L * (words L).P := by
  simp only [eta, kron_mirror, H.j_mir, words_P, kron_mul]

lemma eta_hom : Hom (words L) (words L).dag (eta L) := by
  induction L with
  --> ⊢ Hom (words 0) (words 0).dag (eta 0)
  | zero => rw [words_zero, Mod.dag_triv]; /-> ⊢ Hom (triv (Word 0)) (triv (Word 0)) (eta 0) -/ exact .triv _
  | succ L ih =>
    --> ih : Hom (words L) (words L).dag (eta L)  ⊢ Hom (words (L + 1)) (words (L + 1)).dag (eta (L + 1))
    rw [eta, kron_succ]
    --> ⊢ Hom (words (L + 1)) (words (L + 1)).dag ((kroneckerMap (fun x1 x2 => x1 * x2) (kron fun x => jM 34) (jM 34)).submatrix unsnoc unsnoc)
    exact (Mod.dag_tensor (words L) (std 34) ▸ ih.tensor H.j_hom).pick .unsnoc (.dag .unsnoc)

lemma eta_ref : eta L *ᵥ ref L = ref L := by
  ext w; /-> w : Word L  ⊢ (eta L *ᵥ ref L) w = ref L w -/ simp [ref, eta, kron, jM_comm _ (0 : Leg), jM_apply (0 : Leg), st_zero, Fintype.prod_boole, Pi.single_apply, funext_iff]

lemma words_F_Q (r : Fin 2) : (words L).F * (words L).Q r = (2 * r.1 - 1 : ℝ) • ((words L).Q r.rev * (words L).F) := by
  simp only [words, mul_sum, sum_mul, smul_sum, kron_mul]
  --> ⊢ (∑ x ∈ range L, kron fun i => (std 34).F * if i < x then (std 34).P else if i = x then (std 34).Q r else 1) = ∑ x ∈ range L, (2 * ↑↑r - 1) • kron fun i => (if i < x then (std 34).P else if i = x then (std 34).Q r.rev else 1) * (std 34).F
  refine sum_congr rfl fun i hi => ?_
  --> i : ℕ;  hi : i ∈ range L
  --> ⊢ (kron fun i_1 => (std 34).F * if i_1 < i then (std 34).P else if i_1 = i then (std 34).Q r else 1) = (2 * ↑↑r - 1) • kron fun i_1 => (if i_1 < i then (std 34).P else if i_1 = i then (std 34).Q r.rev else 1) * (std 34).F
  rw [← prod_ite_eq_of_mem' _ i (fun _ => (2 * r.1 - 1 : ℝ)) hi, ← kron_smul]
  --> ⊢ … = kron fun i_1 => (if i_1 = i then 2 * ↑↑r - 1 else 1) • (… * (std 34).F)
  refine kron_congr fun k _ => ?_
  --> k : ℕ;  x✝ : k < L
  --> ⊢ ((std 34).F * if k < i then (std 34).P else if k = i then (std 34).Q r else 1) = (if k = i then 2 * ↑↑r - 1 else 1) • ((if k < i then (std 34).P else if k = i then (std 34).Q r.rev else 1) * (std 34).F)
  split_ifs <;> first | omega | simp only [H.F_Q, one_smul, ← H.F_F, mul_assoc, one_mul, mul_one]

lemma words_mirror : (words L).comap mirror = (words L).rev := by
  obtain ⟨a, b, c⟩ := Mod.mk.inj H.mir_eq
  --> a : (std 34).q ∘ mir = -(std 34).q
  --> b : (fun r => ((std 34).Q r).submatrix mir mir) = fun r => (std 34).Q r.rev * (std 34).P
  --> c : (std 34).F.submatrix mir mir = (std 34).F * (std 34).P
  have p : (std 34).P.submatrix mir mir = (std 34).P :=
    (submatrix_diagonal _ _ mir_inv.injective).trans (congr(($H.mir_eq).P).trans (Mod.rev_P _))
  simp only [Mod.comap, Mod.rev, words_P, Mod.mk.injEq]
  --> ⊢ (words L).q ∘ mirror = -(words L).q ∧ ((fun r => ((words L).Q r).submatrix mirror mirror) = fun r => (words L).Q r.rev * kron fun x => (std 34).P) ∧ (words L).F.submatrix mirror mirror = (words L).F * kron fun x => (std 34).P
  refine ⟨funext fun w => ?_, funext fun r => ?_, by simp only [words, kron_mirror, kron_mul, c]⟩
  --> w : Word L  ⊢ ((words L).q ∘ mirror) w = (-(words L).q) w
  · exact (Fintype.sum_equiv Fin.revPerm _ _ fun i => congrFun a (w i.rev)).trans (sum_neg_distrib fun i => (std 34).q (w i))
  --> r : Fin 2  ⊢ ((words L).Q r).submatrix mirror mirror = (words L).Q r.rev * kron fun x => (std 34).P
  simp only [words, sum_mul, kron_mul]
  --> ⊢ (∑ i ∈ range L, kron fun k => if k < i then (std 34).P else if k = i then (std 34).Q r else 1).submatrix mirror mirror = ∑ x ∈ range L, kron fun i => (if i < x then (std 34).P else if i = x then (std 34).Q r.rev else 1) * (std 34).P
  rw [← sum_range_reflect]
  --> ⊢ (∑ j ∈ range L, kron fun k => if k < L - 1 - j then (std 34).P else if k = L - 1 - j then (std 34).Q r else 1).submatrix mirror mirror = …
  ext w w'
  --> w w' : Word L  ⊢ … mirror mirror w w' = (∑ x ∈ range L, …) w w'
  have (G : ℕ → Mat) : kron G (mirror w) (mirror w') = _ := congrFun₂ (kron_mirror G) w w'
  --> this : ∀ (G : ℕ → Mat), kron G (mirror w) (mirror w') = kron (fun i => submatrix (G (L - 1 - i)) mir mir) w w'
  simp only [submatrix_apply, Matrix.sum_apply, this]
  --> ⊢ ∑ x ∈ range L, kron (fun i => submatrix (if L - 1 - i < L - 1 - x then (std 34).P else if L - 1 - i = L - 1 - x then (std 34).Q r else 1) mir mir) w w' = ∑ c ∈ range L, kron (fun i => (if i < c then (std 34).P else if i = c then (std 34).Q r.rev else 1) * (std 34).P) w w'
  refine sum_congr rfl fun i hi => congrFun₂ (kron_congr fun k hk => ?_) ..
  --> i : ℕ;  hi : i ∈ range L;  k : ℕ;  hk : k < L
  --> ⊢ submatrix (if L - 1 - k < L - 1 - i then (std 34).P else if L - 1 - k = L - 1 - i then (std 34).Q r else 1) mir mir = (if k < i then (std 34).P else if k = i then (std 34).Q r.rev else 1) * (std 34).P
  rw [mem_range] at hi
  --> hi : i < L
  split_ifs <;> first | omega | simp only [p, congrFun b r, submatrix_one _ mir_inv.injective, Mod.P_P, one_mul]

def Mir (L : ℕ) : Matrix (Word L) (Word L) ℝ := (1 : Matrix _ _ ℝ).submatrix mirror id

lemma Mir_eq : Mir L = (1 : Matrix _ _ ℝ).submatrix id mirror := by ext; /-> i✝ j✝ : Word L  ⊢ Mir L i✝ j✝ = submatrix 1 id mirror i✝ j✝ -/ simp [Mir, one_apply, mirror_inv.eq_iff]
@[simp] lemma Mir_transpose : (Mir L)ᵀ = Mir L := by rw [Mir, transpose_submatrix, transpose_one, ← Mir_eq]; /-> ⊢ Mir L = submatrix 1 mirror id -/ rfl
@[simp] lemma Mir_Mir : Mir L * Mir L = 1 := (pick_mul ..).trans (by simp [Mir, Function.comp_def, ← Function.id_def])

lemma Mir_mul (X : Matrix (Word L) (Word L) ℝ) : Mir L * X = X.submatrix mirror mirror * Mir L := by
  rw [Mir, pick_mul, ← Mir, Mir_eq, mul_pick]; ext; /-> i✝ j✝ : Word L  ⊢ X.submatrix mirror id i✝ j✝ = (X.submatrix mirror mirror).submatrix id mirror i✝ j✝ -/ simp

lemma q_mirror (w : Word L) : (words L).q (mirror w) = -(words L).q w := congr(($words_mirror).q w)

lemma Mir_comm : (∀ r, Mir L * (words L).Q r = (words L).Q r.rev * (words L).P * Mir L) ∧
    Mir L * (words L).F = (words L).F * (words L).P * Mir L ∧ Mir L * (words L).P = (words L).P * Mir L ∧
    Mir L * eta L = eta L * (words L).P * Mir L := by
  obtain ⟨-, b, c⟩ := Mod.mk.inj (words_mirror (L := L))
  --> b : (fun r => ((words L).Q r).submatrix mirror mirror) = fun r => (words L).Q r.rev * (words L).P
  --> c : (words L).F.submatrix mirror mirror = (words L).F * (words L).P
  simp only [Mir_mul, congrFun b, c, eta_mirror, Mod.P, submatrix_diagonal _ _ mirror_inv.injective,
    Function.comp_def, q_mirror, sg_neg, implies_true, and_self]

lemma Arc.bend {κ : Type} [Fintype κ] [DecidableEq κ] {N : Mod κ} [N.Lawful] {f} (h : Arc (words L).dag N f) :
    Vec (N.tensor (words L)) fun s p => f s p.1 (mirror p.2) := by
  let v (X : Matrix (Word L) (Word L) ℝ) : Matrix (Word L × Word L) Unit ℝ := of fun p _ => X.vec p
  have a (A B X : Matrix (Word L) (Word L) ℝ) : A ⊗ₖ B * v X = v (B * X * Aᵀ) :=
    Matrix.ext fun p _ => congrFun (kronecker_mulVec_vec ..) p
  have b : Hom (triv Unit) ((words L).dag.tensor (words L)) (v (Mir L)) := by
    refine ⟨fun o _ e => ?_, fun r => ?_, ?_⟩
    --> o : Word L × Word L;  x✝ : Unit;  e : v (Mir L) o x✝ ≠ 0
    --> ⊢ ((words L).dag.tensor (words L)).q o = (triv Unit).q x✝
    · exact eq_neg_iff_add_eq_zero.1 ((Hom.one.q _ _ e).symm.trans (q_mirror _))
    --> r : Fin 2  ⊢ ((words L).dag.tensor (words L)).Q r * v (Mir L) = v (Mir L) * (triv Unit).Q r
    · simp only [Mod.tensor, Matrix.add_mul, a, Mod.dag_P]
      --> ⊢ v (1 * Mir L * ((words L).dag.Q r)ᵀ) + v ((words L).Q r * Mir L * (words L).Pᵀ) = v (Mir L) * (triv Unit).Q r
      ext; /-> i✝ : Word L × Word L;  j✝ : Unit  ⊢ (… + …) i✝ j✝ = (v (Mir L) * (triv Unit).Q r) i✝ j✝ -/ simp [Mod.dag, triv, mul_assoc, Mir_comm, v]
    --> ⊢ ((words L).dag.tensor (words L)).F * v (Mir L) = v (Mir L) * (triv Unit).F
    · simp [Mod.tensor, a, Mod.dag, triv, mul_assoc, Mir_comm, slide words_F_F, slide (words L).P_P]
  refine ((h.kron .one).mul (.const b)).congr fun s o _ => ?_
  --> s : Par;  o : κ × Word L;  x✝ : Unit
  --> ⊢ of (fun i x => (fun s p => f s p.1 (mirror p.2)) s i) o x✝ = (kroneckerMap (fun x1 x2 => x1 * x2) (f s) 1 * v (Mir L)) o x✝
  simp [mul_apply, Fintype.sum_prod_type_right, one_apply, v, Mir]

lemma Vec.mirror {x} (h : Vec (words L) x) : Vec (words L) fun s w => x s (mirror w) :=
  (Mod.dag_triv (ι := Unit) ▸ h.transpose).bend.pick .refl (e' := ((), ·)) (.inr (M := triv Unit))

end
end Strip

end

section -- Strip.Local


/-! The finite checks, in terms of matrices. -/
namespace Strip
noncomputable section
open Finset Matrix
open TN (tnIs tnQ)
open scoped Kronecker

class Checked [Wall] : Prop where
  st : TabFacts

lemma tnIs_eq (i j : ℕ) : tnIs i j = if i = j then 1 else 0 := by simp [tnIs]
lemma tnIs_fin {n : ℕ} (i j : Fin n) : tnIs i j = (1 : Matrix _ _ ℝ) i j := by simp [tnIs, Fin.val_inj, one_apply]
lemma sg_std {d : ℕ} (x : Fin d) : sg ((std d).q x) = stPar d x := if_congr (by simp only [std]; grind) rfl rfl

lemma of_flag {p : Prop} [Decidable p] (h : (if p then 1 else 0) = 1) : p := by_contra fun n => nomatch (if_neg n).symm.trans h

section
variable {ι κ ν : Type} [Fintype ι] [Fintype κ] [DecidableEq ι] [DecidableEq κ] {M : Mod ι} {N : Mod κ}

lemma tensor_Q_mul (r : Fin 2) (f : Matrix (ι × κ) ν ℝ) (o i) : ((M.tensor N).Q r * f) o i =
    ∑ x, M.Q r o.1 x * f (x, o.2) i + sg (M.q o.1) * ∑ y, N.Q r o.2 y * f (o.1, y) i := by
  simp [Mod.tensor, Mod.P, mul_apply, add_mul, sum_add_distrib, Fintype.sum_prod_type, one_apply, diagonal_apply,
    mul_sum, mul_assoc]

lemma tensor_F_mul (f : Matrix (ι × κ) ν ℝ) (o i) : ((M.tensor N).F * f) o i = ∑ x, M.F o.1 x * ∑ y, N.F o.2 y * f (x, y) i := by
  simp only [Mod.tensor, mul_apply, Fintype.sum_prod_type, kroneckerMap_apply, mul_sum, mul_assoc]
end

section
variable {d : ℕ} [h : Standard d]

instance [NeZero d] : (std d).Vac where
  q := by simp [std, st_zero]
  Q r i := by simp only [std, mat, of_apply, stQ, tnQ, Fin.val_zero]; grind
  F i := by simp only [← tnIs_fin]; /-> ⊢ (std d).F 0 i = tnIs ↑0 ↑i ∧ (std d).F i 0 = tnIs ↑i ↑0 -/ exact h.F_zero i i.2

lemma P0_hom : Hom (std d) (std d) (P0 d) :=
  ⟨fun o i e => congrArg _ (not_imp_comm.1 (diagonal_apply_ne _) e),
    fun r => (diag_comm fun y x e => if_congr (by have := h.Q_free r y x e; omega) rfl rfl).symm,
    (diag_comm fun y x e => if_congr (by have := h.F_free y x e; omega) rfl rfl).symm⟩

lemma cap_eq : (cup d)ᵀ = (std d).P * cup d := by
  have := congr($(h.j_mir.trans h.j_hom.even.symm).submatrix id mir)
  --> this : ((jM d).submatrix mir mir).submatrix id mir = ((std d).dag.P * jM d).submatrix id mir
  rwa [submatrix_submatrix, mir_inv.comp_self, Function.comp_id, ← cup_transpose] at this

lemma cap_cup : (cup d)ᵀ * cup d = 1 := by
  rw [cup_transpose, ← submatrix_one _ mir_inv.injective, ← jM_jM]; /-> ⊢ (jM d).submatrix mir id * cup d = (jM d * jM d).submatrix mir mir -/ rfl

variable {ι : Type} [Fintype ι] [DecidableEq ι] {V : Mod ι} [V.Lawful]

lemma ad_split {k t} (e : ad V V k = 1 - diagonal t) :
    ad (V.tensor (std d)) (V.tensor (std d)) (1 ⊗ₖ (std d).Nᵀ + k ⊗ₖ P0 d) =
      1 - diagonal fun i => t i.1 * if i.2.1 < d % 4 then 1 else 0 := by
  refine .trans (b := 1 - (1 - ad V V k) ⊗ₖ P0 d) ?_ (by rw [e, sub_sub_cancel, P0, diagonal_kronecker_diagonal])
  --> ⊢ … = 1 - kroneckerMap (fun x1 x2 => x1 * x2) (1 - (ad V V) k) (P0 d)
  have a (r) : P0 d * (std d).Q r = 0 := by
    ext y x; have := h.Q_free r y x; simp only [P0, diagonal_mul, Matrix.zero_apply]; /-> y x : Fin d;  this : (std d).Q r y x ≠ 0 → d % 4 ≤ ↑y ∧ d % 4 ≤ ↑x  ⊢ (if ↑y < d % 4 then 1 else 0) * (std d).Q r y x = 0 -/ grind
  rw [LinearMap.map_add, ad_kron (by simp), h.ad_NT, Hom.one.ad_eq, ← one_kronecker_one]
  simp only [ad_apply, Mod.N, Mod.tensor, add_mul, mul_add, ← mul_kronecker_mul, mul_assoc, P0_hom.Q, slide (a _),
    one_mul, mul_one, zero_mul, mul_zero, kronecker_zero, zero_kronecker, add_zero, sub_self]
  ext
  --> i✝ j✝ : ι × Fin d  ⊢ (long)
  simp only [Matrix.add_apply, Matrix.sub_apply, Matrix.zero_apply, kroneckerMap_apply]; ring
end

def split : Matrix (Edge × Edge) Leg ℝ := of fun o h => stS h o.1 o.2

lemma sum_blocks (n : ℕ) (f : ℕ → ℝ) : ∑ i ∈ range (21 * n), f i = ∑ y ∈ range n, ∑ x ∈ range 21, f (21 * y + x) := by
  induction n with
  --> ⊢ ∑ i ∈ range (21 * 0), f i = ∑ y ∈ range 0, ∑ x ∈ range 21, f (21 * y + x)
  | zero => rfl
  --> ih : ∑ i ∈ range (21 * n), f i = ∑ y ∈ range n, ∑ x ∈ range 21, f (21 * y + x)
  --> ⊢ ∑ i ∈ range (21 * (n + 1)), f i = ∑ y ∈ range (n + 1), ∑ x ∈ range 21, f (21 * y + x)
  | succ n ih => rw [mul_add_one, sum_range_add, ih, sum_range_succ _ n]

variable [Wall] [C : Checked]

lemma standard_K {n : ℕ} (h : n < 3) : Standard (stK n) := by
  obtain ⟨s, -, h⟩ := C.st.1 n h
  --> s : stSigned (stK n) = 1
  generalize stK n = d at s h
  --> d : ℕ;  s : stSigned d = 1  ⊢ Standard d
  have : Signed d := ⟨of_flag s⟩
  have a (y x : Fin d) := h y y.2 x x.2
  simp only [sum_range, ← sg_std, tnIs_fin] at a
  choose b c1 c2 c3 c4 c5 c6 c7 c8 c9 c10 c11 using a
  --> c1 : ∀ (y x : Fin d), ∑ i, stF d ↑y ↑i * stF d ↑i ↑x = 1 y x * sg ((std d).q x)
  --> c2 : ∀ (y x : Fin d), ∑ i, stF d ↑i ↑y * stJ d ↑i ↑x = ∑ i, stJ d ↑y ↑i * stF d ↑i ↑x
  --> c3 : ∀ (y x : Fin d), stJ d ↑y ↑x = 0 ∨ stQ1 d ↑y = stQ1 d ↑x
  --> c4 : ∀ (y x : Fin d), stQ1 d (stMir d ↑x % d) + stQ1 d ↑x = 2
  --> c5 : ∀ (y x : Fin d), stF d (stMir d ↑y % d) (stMir d ↑x % d) = stF d ↑y ↑x * sg ((std d).q x)
  --> c6 : ∀ (y x : Fin d), stJ d (stMir d ↑y % d) (stMir d ↑x % d) = stJ d ↑y ↑x * sg ((std d).q x)
  --> c7 : ∀ (y x : Fin d), ∑ i, stQ d 0 ↑y ↑i * stQ d 1 ↑i ↑x = stN d ↑y ↑x
  --> c8 : ∀ (y x : Fin d), ∑ i, stN d ↑y ↑i * stN d ↑x ↑i + ∑ i, stN d ↑i ↑y * stN d ↑i ↑x - ∑ i, (∑ i_1, stQ d 0 ↑y ↑i_1 * stN d ↑i ↑i_1) * stQ d 1 ↑i ↑x + ∑ i, (∑ i_1, stQ d 1 ↑y ↑i_1 * stN d ↑i ↑i_1) * stQ d 0 ↑i ↑x = 1 y x - 1 y x * if ↑x < d % 4 then 1 else 0
  --> c9 : ∀ (y x : Fin d), stF d 0 ↑x = tnIs 0 ↑x;  c10 : ∀ (y x : Fin d), stF d (↑x) 0 = tnIs (↑x) 0
  --> c11 : ∀ (y x : Fin d), stF d ↑y ↑x = 0 ∨ ↑y = ↑x ∨ d % 4 ≤ ↑y ∧ d % 4 ≤ ↑x
  choose b1 b2 b3 b4 b5 using fun (r : Fin 2) y x => b y x r r.2
  --> b1 : ∀ (r : Fin 2) (y x : Fin d), stQ d ↑r ↑y ↑x = 0 ∨ stQ1 d ↑y + 2 * ↑r = stQ1 d ↑x + 1 ∧ d % 4 ≤ ↑y ∧ d % 4 ≤ ↑x
  --> b2 : ∀ (r : Fin 2) (y x : Fin d), ∀ s < 2, ∑ i, stQ d ↑r ↑y ↑i * stQ d s ↑i ↑x = -∑ i, stQ d s ↑y ↑i * stQ d ↑r ↑i ↑x
  --> b3 : ∀ (r : Fin 2) (y x : Fin d), ∑ i, stF d ↑y ↑i * stQ d ↑r ↑i ↑x = (2 * ↑↑r - 1) * ∑ i, stQ d (2 - (↑r + 1)) ↑y ↑i * stF d ↑i ↑x
  --> b4 : ∀ (r : Fin 2) (y x : Fin d), ∑ i, -stQ d (2 - (↑r + 1)) ↑i ↑y * stJ d ↑i ↑x = ∑ i, stJ d ↑y ↑i * stQ d ↑r ↑i ↑x
  --> b5 : ∀ (r : Fin 2) (y x : Fin d), stQ d (↑r) (stMir d ↑y % d) (stMir d ↑x % d) = stQ d (2 - (↑r + 1)) ↑y ↑x * sg ((std d).q x)
  have p {X Y : Matrix (Fin d) (Fin d) ℝ} (h : ∀ y x, X y x = Y y x * sg ((std d).q x)) : X = Y * (std d).P :=
    Matrix.ext fun y x => by rw [h, Mod.P, mul_diagonal]
  have n : (std d).N = mat (stN d) := Matrix.ext c7
  exact {
    shift r y x e := by have := (b1 r y x).resolve_left e; simp only [std]; /-> r : Fin 2;  y x : Fin d;  e : (std d).Q r y x ≠ 0;  this : stQ1 d ↑y + 2 * ↑r = stQ1 d ↑x + 1 ∧ d % 4 ≤ ↑y ∧ d % 4 ≤ ↑x  ⊢ ↑(stQ1 d ↑y) - 1 = ↑(stQ1 d ↑x) - 1 + (1 - 2 * ↑↑r) -/ omega
    anti r s := Matrix.ext fun y x => b2 r y x s s.2
    F_Q r := Matrix.ext (b3 r)
    F_F := (p c1).trans (one_mul _)
    j_hom := ⟨fun y x e => congr(($((c3 y x).resolve_left e) - 1 : ℤ)), fun r => Matrix.ext (b4 r), Matrix.ext c2⟩
    mir_eq := Mod.ext (funext fun x => by have := c4 x x; simp [Mod.comap, Mod.rev, std, mir]; /-> x : Fin d;  this : stQ1 d (stMir d ↑x % d) + stQ1 d ↑x = 2  ⊢ ↑(stQ1 d (stMir d ↑x % d)) - 1 = 1 - ↑(stQ1 d ↑x) -/ omega)
      (funext fun r => p (b5 r)) (p c5)
    j_mir := p c6
    N_eq := n
    ad_NT := by rw [ad_apply, n, ← one_mul (P0 d)]; ext y x; rw [Matrix.sub_apply 1, P0, mul_diagonal]; /-> y x : Fin d  ⊢ (mat (stN d) * (mat (stN d))ᵀ + (mat (stN d))ᵀ * mat (stN d) - (std d).Q 0 * (mat (stN d))ᵀ * (std d).Q 1 + (std d).Q 1 * (mat (stN d))ᵀ * (std d).Q 0) y x = 1 y x - 1 y x * if ↑x < d % 4 then 1 else 0 -/ exact c8 y x
    Q_free r y x e := ((b1 r y x).resolve_left e).2
    F_free y x := (c11 y x).resolve_left
    F_zero x h := ⟨c9 ⟨x, h⟩ ⟨x, h⟩, c10 ⟨x, h⟩ ⟨x, h⟩⟩ }

instance : Standard 1 := standard_K (n := 0) (by decide)
instance : Standard 21 := standard_K (n := 1) (by decide)
instance : Standard 34 := standard_K (n := 2) (by decide)

lemma split_hom : Hom (std 34) ((std 21).tensor (std 21)) split := by
  have a (o : Edge × Edge) (h : Leg) := C.st.2.1 h h.2 _ o.1.2 _ o.2.2
  simp only [sum_range, ← sg_std] at a
  refine ⟨fun o h e => ?_, fun r => Matrix.ext fun o h => (tensor_Q_mul ..).trans ((a o h).2.1 r r.2),
    Matrix.ext fun o h => (tensor_F_mul ..).trans (a o h).2.2.1⟩
  --> o : Fin 21 × Fin 21;  h : Fin 34;  e : split o h ≠ 0  ⊢ ((std 21).tensor (std 21)).q o = (std 34).q h
  have := (a o h).1.resolve_left e
  --> this : stQ1 21 ↑o.1 + stQ1 21 ↑o.2 = stQ1 34 ↑h + 1
  simp only [Mod.tensor, std]; /-> ⊢ ↑(stQ1 21 ↑o.1) - 1 + (↑(stQ1 21 ↑o.2) - 1) = ↑(stQ1 34 ↑h) - 1 -/ omega

lemma split_mir (h : Leg) (x y : Edge) : split (mir y, mir x) (mir h) = split (x, y) h :=
  (C.st.2.1 h h.2 x x.2 y y.2).2.2.2.1

lemma split_zero (x : Edge) : split (0, 0) 1 = 0 ∧ split (x, 0) 0 = tnIs x 0 ∧ split (0, x) 0 = tnIs x 0 :=
  (C.st.2.1 0 (by decide) x x.2 x x.2).2.2.2.2

lemma U_eq (h : Leg) : U h = jM 21 * of fun x y => split (x, y) h := by ext; rw [jM_mul]; simp only [of_apply, split, val_bar]; /-> i✝ j✝ : Edge  ⊢ U h i✝ j✝ = stSg 21 ↑i✝ * stS (↑h) (stBar 21 ↑i✝) ↑j✝ -/ rfl
lemma Ut_eq (h : Leg) : Ut h = ∑ g, jM 34 h g • U g := by simp [jM_apply, U, val_bar]; /-> ⊢ Ut h = stSg 34 ↑h • mat (stU (stBar 34 ↑h)) -/ rfl

lemma U_mir (h : Leg) : (jM 21 * U (mir h)).submatrix mir mir = (jM 21 * U h)ᵀ := by
  simp only [U_eq, ← mul_assoc, jM_jM, one_mul]; /-> ⊢ (of fun x y => split (x, y) (mir h)).submatrix mir mir = (of fun x y => split (x, y) h)ᵀ -/ exact Matrix.ext fun _ _ => split_mir ..

lemma wall_facts (x : Edge) : wall 0 = 1 ∧ wall (mir x) = wall x ∧ (jM 21 *ᵥ wall) (mir x) = (jM 21 *ᵥ wall) x := by
  simp only [jM_mulVec, wall, val_bar, val_mir]; /-> ⊢ stWall ↑0 = 1 ∧ stWall (stMir 21 ↑x) = stWall ↑x ∧ stSg 21 (stMir 21 ↑x) * stWall (stBar 21 (stMir 21 ↑x)) = stSg 21 ↑x * stWall (stBar 21 ↑x) -/ exact (C.st.2.2.2.1 x x.2).2.2.2

lemma cup_wall : cup 21 *ᵥ wall = jM 21 *ᵥ wall ∧ wall ᵥ* cup 21 = jM 21 *ᵥ wall :=
  ⟨funext fun x => by rw [cup_mulVec, jM_mulVec, (wall_facts _).2.1],
    by rw [← mulVec_transpose, cup_transpose]; /-> ⊢ (jM 21).submatrix mir id *ᵥ wall = jM 21 *ᵥ wall -/ exact funext fun x => (wall_facts x).2.2⟩

lemma wall_arc : ∃ ω, Vec (std 21) ω ∧ ω 0 = Pi.single 0 1 ∧ ω fin = wall := by
  have a (x : Edge) := C.st.2.2.2.1 x x.2
  --> a : ∀ (x : Edge), (stWall ↑x = 0 ∨ stQ1 21 ↑x = 1) ∧ (∀ r < 2, ∑ i ∈ range 21, stQ 21 r (↑x) i * stWall i = 0) ∧ ∑ i ∈ range 21, stF 21 (↑x) i * stWall i = stWall ↑x ∧ stWall 0 = 1 ∧ stWall (stMir 21 ↑x) = stWall ↑x ∧ stSg 21 (stMir 21 ↑x) * stWall (stBar 21 (stMir 21 ↑x)) = stSg 21 ↑x * stWall (stBar 21 ↑x)
  simp only [sum_range] at a
  --> a : ∀ (x : Edge), (stWall ↑x = 0 ∨ stQ1 21 ↑x = 1) ∧ (∀ r < 2, ∑ i, stQ 21 r ↑x ↑i * stWall ↑i = 0) ∧ ∑ i, stF 21 ↑x ↑i * stWall ↑i = stWall ↑x ∧ …
  have b : Hom (triv Unit) (std 21) (of fun x _ => wall x) :=
    ⟨fun x _ e => by simp [std, triv, (a x).1.resolve_left e],
      fun r => .trans (b := 0) (Matrix.ext fun x _ => (a x).2.1 r r.2) (Matrix.mul_zero _).symm,
      .trans (Matrix.ext fun x _ => (a x).2.2.1) (Matrix.mul_one _).symm⟩
  --> b : Hom (triv Unit) (std 21) (of fun x x_1 => wall x)
  obtain ⟨f, h, p, q⟩ := Emb.vac.inn.arc b Standard.ad_NT (k' := 0) (b := 1) (by simp) (by simp [wall_facts 0, one_apply])
  --> f : Par → Matrix (Fin 21) Unit ℝ;  h : Arc (triv Unit) (std 21) f
  --> p : f 0 = submatrix 1 id fun x => 0;  q : f fin = of fun x x_1 => wall x
  exact ⟨fun s x => f s x (), h, by ext; simp [p, one_apply, Pi.single_apply], by simp [q]⟩

lemma split_arc : ∃ f, Arc (std 34) ((std 21).tensor (std 21)) f ∧ f 0 = single 0 0 1 ∧ f fin = split := by
  refine Hom.single.arc split_hom (ad_split Standard.ad_NT) Standard.ad_NT fun (x, y) h a b => ?_
  --> x✝ : Fin 21 × Fin 21;  h : Fin 34;  b : (if ↑h < 34 % 4 then 1 else 0) ≠ 0;  x y : Fin 21
  --> a : ((if ↑(x, y).1 < 21 % 4 then 1 else 0) * if ↑(x, y).2 < 21 % 4 then 1 else 0) ≠ 0
  --> ⊢ split (x, y) h = single 0 0 1 (x, y) h
  obtain ⟨rfl, rfl, rfl | rfl⟩ : x = 0 ∧ y = 0 ∧ (h = 0 ∨ h = 1) := by simp at a b; /-> a : y = 0 ∧ x = 0;  b : ↑h ≤ 1 -/ omega
  --> ⊢ split (0, 0) 0 = single 0 0 1 (0, 0) 0
  exacts [(split_zero 0).2.1.trans (by simp [tnIs_eq, Prod.zero_eq_mk]), (split_zero 0).1.trans (by simp)]

lemma wide_eq {h g k f : ℕ} (a : h < 34) (b : g < 35) (c : k < 34) (d : f < 34) :
    ∑ o ∈ range (21 * wideN), stE3 h g o * stR3 k o f = ∑ i ∈ range 441, stE2 h g i * stR2 k i f := by
  obtain ⟨p, q, r⟩ := C.st.2.2.2.2.2.2.2.1
  --> p : wideN ≤ 21
  --> q : ∀ s < 3, ∀ a < 441, ∀ b < 441, stNz s a b = 0 ∨ (∑ n ∈ range (stRank s a 441), if stPos s a n = b then 1 else 0) = 1
  --> r : ∀ h < 34, ∀ g < 34, ∀ i < 441, stR2 h i g = ∑ n ∈ range (stRank 2 i 441), stWide 2 i (stPos 2 i n) * stR3 h (stPos 2 i n) g
  have key (s a) (f : ℕ → ℝ) (hs : s < 3) (ha : a < 441) :
      ∑ n ∈ range (stRank s a 441), stWide s a (stPos s a n) * f (stPos s a n) = ∑ b ∈ range 441, stWide s a b * f b := by
    rw [← sum_fiberwise_of_maps_to' (t := range 441) (g := stPos s a) (fun _ _ => by rw [mem_range, stPos]; omega) fun b => stWide s a b * f b]
    --> ⊢ ∑ j ∈ range 441, ∑ i ∈ range (stRank s a 441) with stPos s a i = j, stWide s a j * f j = ∑ b ∈ range 441, stWide s a b * f b
    refine sum_congr rfl fun b hb => ?_
    --> b : ℕ;  hb : b ∈ range 441
    --> ⊢ ∑ i ∈ range (stRank s a 441) with stPos s a i = b, stWide s a b * f b = stWide s a b * f b
    rw [sum_const, card_filter]
    --> ⊢ (∑ i ∈ range (stRank s a 441), if stPos s a i = b then 1 else 0) • (stWide s a b * f b) = stWide s a b * f b
    obtain e | e := q s hs a ha b (mem_range.1 hb)
    --> e : stNz s a b = 0
    · rw [show stWide s a b = 0 by simpa [stNz] using e, zero_mul, smul_zero]
    --> e : (∑ n ∈ range (stRank s a 441), if stPos s a n = b then 1 else 0) = 1
    · rw [e, one_smul]
  have x (i : Fin 441) : stR2 k i f = ∑ o : Fin (21 * wideN), wideX i o * stR3 k o f := by
    rw [r k c f d i i.2, key 2 i (stR3 k · f) (by decide) i.2, ← sum_subset (range_mono (by omega : 21 * wideN ≤ 441)), sum_range]
    --> ⊢ ∑ i_1, stWide 2 ↑i ↑i_1 * stR3 k (↑i_1) f = ∑ o, wideX ↑i ↑o * stR3 k (↑o) f
    · exact sum_congr rfl fun o _ => by simp [stWide, o.2.not_ge]
    --> ⊢ ∀ x ∈ range 441, x ∉ range (21 * wideN) → stWide 2 (↑i) x * stR3 k x f = 0
    · exact fun o _ e => by simp [stWide, not_lt.1 (mem_range.not.1 e)]
  have y (o : Fin (21 * wideN)) : stE3 h g o = ∑ i : Fin 441, stE2 h g i * wideX i o := by
    rw [stE3, key 0 o (stE2 h g) (by decide) (by omega), sum_range]
    --> ⊢ ∑ i, stWide 0 ↑o ↑i * stE2 h g ↑i = ∑ i, stE2 h g ↑i * wideX ↑i ↑o
    exact sum_congr rfl fun i _ => by simp [stWide, o.2.not_ge, mul_comm (wideX ..)]
  simp only [sum_range, x, y, mul_sum, sum_mul, mul_assoc]
  --> ⊢ ∑ x, ∑ x_1, stE2 h g ↑x_1 * (wideX ↑x_1 ↑x * stR3 k (↑x) f) = ∑ x, ∑ i, stE2 h g ↑x * (wideX ↑x ↑i * stR3 k (↑i) f)
  exact sum_comm

set_option linter.defProp false in
def ising := C.st.2.2.2.2.2.2.2.2.2.2

/-- One column of `n` layers. -/
def site (n : ℕ) (h h' : Leg) : Matrix (Fin (stK n)) (Fin (stK n)) ℝ := mat (n := stIc n) (stEc n h) * mat (m := stIc n) (n := stK n) (stRc n h')
def siteA (n : ℕ) (h h' : Leg) := stSg 34 h' • site n h (bar h')
def siteB (n : ℕ) (h' h : Leg) := stSg 34 h' • site n (bar h') h

lemma ER_mir {n : ℕ} (hn : n < 3) (h : Leg) :
    let E (h : Leg) : Matrix (Fin (stK n)) (Fin (stIc n)) ℝ := mat (stEc n h)
    let R (h : Leg) : Matrix (Fin (stIc n)) (Fin (stK n)) ℝ := mat (stRc n h)
    E (mir h) * (cup (stIc n))ᵀ = cup (stK n) * (R h)ᵀ ∧
      stSg 34 (mir h) • R (bar (mir h)) * cup (stK n) = (cup (stIc n))ᵀ * (stSg 34 h • E (bar h))ᵀ := by
  have := standard_K hn
  --> this : Standard (stK n)
  have : Signed (stIc n) := ⟨of_flag (C.st.1 n hn).2.1⟩
  have c (l : Fin (stK n)) (o : Fin (stIc n)) := C.st.2.2.2.2.2.2.1 n hn h h.2 l l.2 o o.2
  simp only [← val_mir, ← val_bar] at c
  --> c : ∀ (l : Fin (stK n)) (o : Fin (stIc n)), stSg (stIc n) ↑o * stEc n ↑(mir h) ↑l ↑(mir (bar o)) = stSg (stK n) ↑l * stRc n ↑h ↑o ↑(mir (bar l)) ∧ stSg (stK n) ↑(mir l) * (stSg 34 ↑(mir h) * stRc n ↑(bar (mir h)) ↑o ↑(bar (mir l))) = stSg (stIc n) ↑(mir o) * (stSg 34 ↑h * stEc n ↑(bar h) ↑l ↑(bar (mir o)))
  refine ⟨Matrix.ext fun l o => ?_, Matrix.ext fun o l => ?_⟩
  --> l : Fin (stK n);  o : Fin (stIc n)
  --> ⊢ ((fun h => mat (stEc n ↑h)) (mir h) * (cup (stIc n))ᵀ) l o = (cup (stK n) * ((fun h => mat (stRc n ↑h)) h)ᵀ) l o
  · rw [mul_cap, cup_mul]; /-> ⊢ stSg (stIc n) ↑o * (fun h => mat (stEc n ↑h)) (mir h) l (mir (bar o)) = stSg (stK n) ↑l * ((fun h => mat (stRc n ↑h)) h)ᵀ (mir (bar l)) o -/ exact (c l o).1
  --> o : Fin (stIc n);  l : Fin (stK n)
  --> ⊢ (stSg 34 ↑(mir h) • (fun h => mat (stRc n ↑h)) (bar (mir h)) * cup (stK n)) o l = ((cup (stIc n))ᵀ * (stSg 34 ↑h • (fun h => mat (stEc n ↑h)) (bar h))ᵀ) o l
  · rw [mul_cup, cap_mul]; /-> ⊢ stSg (stK n) ↑(mir l) * (stSg 34 ↑(mir h) • …) o (bar (mir l)) = stSg (stIc n) ↑(mir o) * … (bar (mir o)) l -/ exact (c l o).2

lemma site_mir {n : ℕ} (hn : n < 3) (h h' : Leg) : siteA n (mir h) (mir h') * cup (stK n) = cup (stK n) * (siteB n h' h)ᵀ := by
  have key {E E' : Matrix (Fin (stK n)) (Fin (stIc n)) ℝ} {R R' : Matrix (Fin (stIc n)) (Fin (stK n)) ℝ}
      (a : E * (cup (stIc n))ᵀ = cup (stK n) * R'ᵀ) (b : R * cup (stK n) = (cup (stIc n))ᵀ * E'ᵀ) :
      E * R * cup (stK n) = cup (stK n) * (E' * R')ᵀ := by
    simp only [transpose_mul, Matrix.mul_assoc, b, slide a]
  rw [siteA, siteB, site, site, ← Matrix.mul_smul, ← Matrix.smul_mul]
  --> ⊢ mat (stEc n ↑(mir h)) * stSg 34 ↑(mir h') • mat (stRc n ↑(bar (mir h'))) * cup (stK n) = cup (stK n) * (stSg 34 ↑h' • mat (stEc n ↑(bar h')) * mat (stRc n ↑h))ᵀ
  exact key (ER_mir hn h).1 (ER_mir hn h').2

lemma Ut_bar (h : Leg) : Ut h = stSg 34 h • U (bar h) := by simp [Ut_eq, jM_apply]

lemma Ut_mir (h : Leg) : Ut (mir h) * cup 21 = (Ut h * cup 21)ᵀ := by
  rw [transpose_mul, Ut_bar, Ut_bar]; /-> ⊢ stSg 34 ↑(mir h) • U (bar (mir h)) * cup 21 = (cup 21)ᵀ * (stSg 34 ↑h • U (bar h))ᵀ -/ exact (ER_mir (n := 1) (by decide) h).2

lemma site_one : siteA 1 = (fun h h' => U h * Ut h') ∧ siteB 1 = fun h' h => Ut h' * U h := by
  simp only [Ut_bar, Matrix.mul_smul, Matrix.smul_mul]; /-> ⊢ (siteA 1 = fun h h' => stSg 34 ↑h' • (U h * U (bar h'))) ∧ siteB 1 = fun h' h => stSg 34 ↑h' • (U (bar h') * U h) -/ exact ⟨rfl, rfl⟩

end
end Strip

end

section -- Strip.Basic


/-! The symmetries of the transfer matrix, and the variational theorem `Stable.bound`. -/
namespace Strip
noncomputable section
open Finset Matrix Filter Topology
open scoped Kronecker

/-- A table as a map from its first index to the other two. -/
def wmat {a b c : ℕ} (W : Fin a → Matrix (Fin b) (Fin c) ℝ) : Matrix (Fin b × Fin c) (Fin a) ℝ := of fun o h => W h o.1 o.2

structure Lift [Wall] (u : Par → Leg → Matrix Edge Edge ℝ) (ω : Par → Edge → ℝ) : Prop where
  arc : Arc (std 34) ((std 21).dag.tensor (std 21)) fun s => wmat (u s)
  vec : Vec (std 21) ω
  mir : ∀ s h, u s (mir h) = cup 21 * (u s h)ᵀ * cup 21
  u0 : u 0 = Pi.single (0 : Leg) (single (0 : Edge) (0 : Edge) (1 : ℝ))
  u1 : u fin = U
  ω0 : ω 0 = Pi.single 0 1
  ω1 : ω fin = wall

variable {L : ℕ} {x y : Word L → ℝ}

/-- `eta * layer`, for any site and wall. -/
def zigzag (L : ℕ) (u : Leg → Matrix Edge Edge ℝ) (ω : Edge → ℝ) : Matrix (Word L) (Word L) ℝ :=
  of fun w' w => ω ⬝ᵥ mpo (fun _ h h' => u h * u h') w w' *ᵥ cup 21 *ᵥ ω

lemma zigzag_zero : zigzag L (Pi.single 0 (single 0 0 1)) (Pi.single 0 1) = single 0 0 1 := by
  set u : Leg → Matrix Edge Edge ℝ := Pi.single 0 (single 0 0 1)
  --> ⊢ zigzag L u (Pi.single 0 1) = single 0 0 1
  have (w w' : Word L) : mpo (fun _ h h' => u h * u h') w w' 0 = if 0 = w' ∧ 0 = w then Pi.single 0 1 else 0 := by
    induction L with
    --> w w' : Word 0
    | zero => ext; /-> x✝ : Edge  ⊢ mpo (fun x h h' => u h * u h') w w' 0 x✝ = (if 0 = w' ∧ 0 = w then Pi.single 0 1 else 0) x✝ -/ simp [Subsingleton.elim 0 w, Subsingleton.elim w w', one_eq_pi_single]
    | succ L ih =>
      --> ih : ∀ (w w' : Word L), mpo (fun x h h' => u h * u h') w w' 0 = if 0 = w' ∧ 0 = w then Pi.single 0 1 else 0
      --> w w' : Word (L + 1)
      rw [mpo_succ, mul_apply_eq_vecMul, ih]
      --> ⊢ (if 0 = (unsnoc w').1 ∧ 0 = (unsnoc w).1 then Pi.single 0 1 else 0) ᵥ* (u (unsnoc w).2 * u (unsnoc w').2) = …
      simp only [← unsnoc_bij.1.eq_iff (a := 0), Prod.ext_iff, show unsnoc (0 : Word (L + 1)) = (0, 0) from rfl]
      --> ⊢ … = if (0 = (unsnoc w').1 ∧ 0 = (unsnoc w').2) ∧ 0 = (unsnoc w).1 ∧ 0 = (unsnoc w).2 then Pi.single 0 1 else 0
      by_cases a : (unsnoc w).2 = 0 <;> by_cases b : (unsnoc w').2 = 0
      --> a : (unsnoc w).2 = 0;  b : (unsnoc w').2 = 0
      · rw [a, b]; simp only [and_true]; /-> ⊢ … ᵥ* (u 0 * u 0) = if 0 = (unsnoc w').1 ∧ 0 = (unsnoc w).1 then Pi.single 0 1 else 0 -/ split_ifs <;> ext <;> simp [u, single_apply, Pi.single_apply, eq_comm]
      --> a : (unsnoc w).2 = 0;  b : ¬(unsnoc w').2 = 0
      all_goals simp [u, a, b, eq_comm (a := (0 : Leg))]
  --> this : ∀ (w w' : Word L), mpo (fun x h h' => u h * u h') w w' 0 = if 0 = w' ∧ 0 = w then Pi.single 0 1 else 0
  ext w' w
  --> w' w : Word L  ⊢ zigzag L u (Pi.single 0 1) w' w = single 0 0 1 w' w
  rw [zigzag, of_apply, single_one_dotProduct, mulVec, single_apply, this]
  --> ⊢ (fun j => (if 0 = w' ∧ 0 = w then Pi.single 0 1 else 0) j) ⬝ᵥ cup 21 *ᵥ Pi.single 0 1 = if 0 = w' ∧ 0 = w then 1 else 0
  split_ifs <;> simp [cup, jM, mat, stJ, st_zero]

lemma Emb.mir {d : ℕ} [h : Standard d] : Emb (std d) (std d).rev mir :=
  .of_comap mir_inv.bijective (by ext <;> simp [← h.mir_eq, Mod.comap])

lemma Emb.swap {ι : Type} [Fintype ι] [DecidableEq ι] {M : Mod ι} : Emb (M.rev.tensor M.rev) (M.tensor M).rev Prod.swap := by
  refine .of_comap Prod.swap_bijective ?_
  --> ⊢ (M.tensor M).rev.comap Prod.swap = M.rev.tensor M.rev
  rw [Mod.rev, Mod.tensor_P]
  --> ⊢ { q := -(M.tensor M).q, Q := fun r => (M.tensor M).Q r.rev * kroneckerMap (fun x1 x2 => x1 * x2) M.P M.P, F := (M.tensor M).F * kroneckerMap (fun x1 x2 => x1 * x2) M.P M.P }.comap Prod.swap = M.rev.tensor M.rev
  simp only [Mod.tensor, add_mul, ← mul_kronecker_mul, Mod.rev_P]
  ext <;> simp [Mod.comap, Mod.rev, mul_comm, add_comm, one_apply]

variable [Wall] [Checked]

lemma exists_lift : ∃ u ω, Lift u ω := by
  obtain ⟨ω, a, b, c⟩ := wall_arc
  --> ω : Par → Fin 21 → ℝ;  a : Vec (std 21) ω;  b : ω 0 = Pi.single 0 1;  c : ω fin = wall
  obtain ⟨f, p, q, r⟩ := split_arc
  --> f : Par → Matrix (Fin 21 × Fin 21) (Fin 34) ℝ;  p : Arc (std 34) ((std 21).tensor (std 21)) f
  --> q : f 0 = single 0 0 1;  r : f fin = split
  refine ⟨fun s h => jM 21 * of fun x y => 2⁻¹ * (f s (x, y) h + f s (mir y, mir x) (mir h)), ω, ?_, a,
    fun s h => ?_, ?_, ?_, b, c⟩
  --> ⊢ Arc (std 34) ((std 21).dag.tensor (std 21)) fun s => wmat fun h => jM 21 * of fun x y => 2⁻¹ * (f s (x, y) h + f s (mir y, mir x) (mir h))
  · refine ((Arc.const (Standard.j_hom.tensor .one)).mul
      ((p.add (p.rev.pick .mir (.trans (.tensor .mir .mir) .swap))).smul 2⁻¹)).congr fun s o i => ?_
    --> s : Par;  o : Fin 21 × Fin 21;  i : Fin 34
    --> ⊢ wmat (fun h => …) o i = (kroneckerMap (fun x1 x2 => x1 * x2) (jM 21) 1 * 2⁻¹ • (f s + (f s).submatrix (Prod.swap ∘ Prod.map mir mir) mir)) o i
    simp [mul_apply, Fintype.sum_prod_type, one_apply, wmat, -smul_add]
  --> s : Par;  h : Fin 34
  --> ⊢ (jM 21 * of fun x y => 2⁻¹ * (f s (x, y) (mir h) + f s (mir y, mir x) (mir (mir h)))) = cup 21 * (jM 21 * of fun x y => 2⁻¹ * (f s (x, y) h + f s (mir y, mir x) (mir h)))ᵀ * cup 21
  · ext x y
    --> x y : Fin 21  ⊢ … x y = (… * cup 21) x y
    simp only [mul_cup, cup_mul, transpose_apply, jM_mul, of_apply, mir_mir, bar_bar, stSg_bar]
    --> ⊢ stSg 21 ↑x * (2⁻¹ * (f s (bar x, y) (mir h) + f s (mir y, mir (bar x)) h)) = stSg 21 ↑(mir y) * (stSg 21 ↑x * (stSg 21 ↑(mir y) * (2⁻¹ * (f s (mir y, mir (bar x)) h + f s (bar x, y) (mir h)))))
    rw [mul_left_comm (stSg 21 (mir y)), ← mul_assoc (stSg 21 (mir y)), (stSg_bar _).2, one_mul, add_comm]
  --> ⊢ (fun h => jM 21 * of fun x y => 2⁻¹ * (f 0 (x, y) h + f 0 (mir y, mir x) (mir h))) = Pi.single 0 (single 0 0 1)
  · ext h x y
    --> h : Leg;  x y : Fin 21  ⊢ (jM 21 * …) x y = Pi.single 0 (single 0 0 1) h x y
    by_cases e : h = 0 <;> by_cases e' : x = 0 <;>
      simp [jM_mul, q, single_apply, Prod.ext_iff, ← mir_inv.eq_iff, ← Function.Involutive.eq_iff bar_bar, e, e',
        Ne.symm, ← two_mul, st_zero]
  --> ⊢ (fun h => jM 21 * of fun x y => 2⁻¹ * (f fin (x, y) h + f fin (mir y, mir x) (mir h))) = U
  · ext1; /-> x✝ : Leg  ⊢ (jM 21 * of fun x y => 2⁻¹ * (f fin (x, y) x✝ + f fin (mir y, mir x) (mir x✝))) = U x✝ -/ simp [r, split_mir, U_eq, ← two_mul]

lemma Lift.zigzag {u ω} (h : Lift u ω) : Arc (words L) (words L).dag fun s => zigzag L (u s) (ω s) := by
  have a {m n} (z : Par → Word m → Word n → Edge → ℝ)
      (k : Arc (words n) ((words m).dag.tensor (std 21)) fun s => of fun o i => z s o.1 i o.2) :
      Arc (words (m + 1)) ((words n).dag.tensor (std 21))
        fun s => of fun o i => (z s (unsnoc i).1 o.1 ᵥ* u s (unsnoc i).2) o.2 :=
    (h.arc.step (.const Emb.unsnoc.inn) k).congr fun s o i => by
      --> m n : ℕ;  z : Par → Word m → Word n → Edge → ℝ
      --> k : Arc (words n) ((words m).dag.tensor (std 21)) fun s => of fun o i => z s o.1 i o.2;  s : Par
      --> o : Word n × Fin 21;  i : Word (m + 1)
      --> ⊢ of (fun o i => (z s (unsnoc i).1 o.1 ᵥ* u s (unsnoc i).2) o.2) o i = of (fun o i => ∑ h, ∑ l, wmat (u s) (l, o.2) h * ∑ x, submatrix 1 id unsnoc (x, h) i * of (fun o i => z s o.1 i o.2) (x, l) o.1) o i
      simp [one_apply, Prod.ext_iff, ite_and, wmat, vecMul, dotProduct, mul_comm]
  have b : Arc (words L) ((words L).dag.tensor (std 21))
      fun s => of fun o i => (ω s ᵥ* mpo (fun _ h h' => u s h * u s h') o.1 i) o.2 := by
    induction L with
    | zero =>
      --> ⊢ Arc (words 0) ((words 0).dag.tensor (std 21)) …
      simp only [words_zero, Mod.dag_triv, mpo_zero, vecMul_one]
      --> ⊢ Arc (triv (Word 0)) ((triv (Word 0)).tensor (std 21)) fun s => of fun o i => ω s o.2
      exact h.vec.pick .vac .snd
    | succ L ih =>
      --> ih : Arc (words L) ((words L).dag.tensor (std 21)) fun s => of fun o i => (ω s ᵥ* mpo (fun x h h' => u s h * u s h') o.1 i) o.2
      --> ⊢ Arc (words (L + 1)) ((words (L + 1)).dag.tensor (std 21)) …
      simp only [mpo_succ, ← vecMul_vecMul]
      --> ⊢ Arc (words (L + 1)) … fun s => of fun o i => (ω s ᵥ* mpo (fun x h h' => u s h * u s h') (unsnoc o.1).1 (unsnoc i).1 ᵥ* u s (unsnoc o.1).2 ᵥ* u s (unsnoc i).2) o.2
      let z (s) (w w' : Word L) := ω s ᵥ* mpo (fun _ h h' => u s h * u s h') w w'
      exact a (fun s w' w => z s (unsnoc w).1 w' ᵥ* u s (unsnoc w).2) (a z ih)
  --> b : Arc (words L) ((words L).dag.tensor (std 21)) fun s => of fun o i => (ω s ᵥ* mpo (fun x h h' => u s h * u s h') o.1 i) o.2
  have c := (Arc.const Standard.j_hom).mul (h.vec.rev.pick (M' := triv Unit) (e := id)
    (.of_comap Function.bijective_id (by ext <;> simp [Mod.comap, Mod.rev, Mod.P, triv])) .mir)
  --> c : Arc (triv Unit) (std 21).dag fun s => jM 21 * (of fun i x => ω s i).submatrix Strip.mir id
  have d := c.transpose.one_kron (words L).dag
  --> d : Arc ((words L).dag.tensor (std 21).dag.dag) ((words L).dag.tensor (triv Unit).dag) fun s => kroneckerMap (fun x1 x2 => x1 * x2) 1 (jM 21 * (of fun i x => ω s i).submatrix Strip.mir id)ᵀ
  rw [Mod.dag_dag, Mod.dag_triv] at d
  --> d : Arc ((words L).dag.tensor (std 21)) ((words L).dag.tensor (triv Unit)) …
  refine ((words L).dag_dag ▸ ((d.mul b).pick .refl .unit).transpose :).congr fun s w' w => ?_
  --> s : Par;  w' w : Word L
  --> ⊢ Strip.zigzag L (u s) (ω s) w' w = ((kroneckerMap (fun x1 x2 => x1 * x2) 1 (jM 21 * (of fun i x => ω s i).submatrix Strip.mir id)ᵀ * of fun o i => (ω s ᵥ* mpo (fun x h h' => u s h * u s h') o.1 i) o.2).submatrix (fun x => (x, ())) id)ᵀ w' w
  rw [Strip.zigzag, of_apply, dotProduct_mulVec, dotProduct_comm, transpose_apply, submatrix_apply, mul_apply]
  --> ⊢ cup 21 *ᵥ ω s ⬝ᵥ ω s ᵥ* mpo (fun x h h' => u s h * u s h') w w' = ∑ j, kroneckerMap (fun x1 x2 => x1 * x2) 1 … (w, ()) j * of (fun o i => …) j (id w')
  simp [Fintype.sum_prod_type, one_apply, jM_mul, dotProduct, cup_mulVec, -transpose_mul]

lemma layer_eq : layer L = eta L * zigzag L U wall := by
  ext w' w
  --> w' w : Word L  ⊢ layer L w' w = (eta L * zigzag L U wall) w' w
  have := congr(wall ⬝ᵥ $(mpo_right (jM 34) (fun _ h h' => U h * U h') w w') *ᵥ jM 21 *ᵥ wall)
  --> this : wall ⬝ᵥ (∑ g, kron (fun x => jM 34) w' g • mpo (fun x h h' => U h * U h') w g) *ᵥ jM 21 *ᵥ wall = wall ⬝ᵥ mpo (fun i h h' => ∑ g, jM 34 h' g • (U h * U g)) w w' *ᵥ jM 21 *ᵥ wall
  simp only [← mul_smul_comm, ← mul_sum, ← Ut_eq, sum_mulVec, dotProduct_sum, smul_mulVec, dotProduct_smul] at this
  --> this : ∑ x, kron (fun x => jM 34) w' x • (wall ⬝ᵥ mpo (fun x h h' => U h * U h') w x *ᵥ jM 21 *ᵥ wall) = wall ⬝ᵥ mpo (fun i h h' => U h * Ut h') w w' *ᵥ jM 21 *ᵥ wall
  rw [zigzag, cup_wall.1]; /-> ⊢ layer L w' w = (eta L * of fun w' w => wall ⬝ᵥ mpo (fun x h h' => U h * U h') w w' *ᵥ jM 21 *ᵥ wall) w' w -/ exact this.symm

lemma eta_hom' : Hom (words L).dag (words L) (eta L) := by
  have {X Y} (h : X * eta L = eta L * Y) : Y * eta L = eta L * (X : Matrix (Word L) (Word L) ℝ) := by
    simpa [mul_assoc, slide eta_mul_eta] using congr(eta L * $h * eta L).symm
  exact ⟨eta_hom.q, fun r => this (eta_hom.Q r), this eta_hom.F⟩

lemma layer_hom : Hom (words L) (words L) (layer L) := by
  obtain ⟨u, ω, h⟩ := exists_lift
  --> u : Par → Leg → Matrix Edge Edge ℝ;  ω : Par → Edge → ℝ;  h : Lift u ω
  rw [layer_eq, ← h.u1, ← h.ω1]; /-> ⊢ Hom (words L) (words L) (eta L * zigzag L (u fin) (ω fin)) -/ exact eta_hom'.mul (h.zigzag.hom 1)

lemma layer_mirror (w' w : Word L) : layer L (mirror w') (mirror w) =
    wall ⬝ᵥ (List.ofFn fun i => Ut (w' i) * U (w i)).prod *ᵥ jM 21 *ᵥ wall := by
  have a (h h') : U (mir h) * Ut (mir h') * cup 21 = cup 21 * (Ut h' * U h)ᵀ := by
    have := site_mir (n := 1) (by decide) h h'
    --> this : siteA 1 (mir h) (mir h') * cup (stK 1) = cup (stK 1) * (siteB 1 h' h)ᵀ
    rwa [site_one.1, site_one.2] at this
  have b := congrArg (wall ⬝ᵥ · *ᵥ wall) (mpo_mirror (T := (U · * Ut ·)) (T' := (Ut · * U ·)) a w w')
  --> b : wall ⬝ᵥ (mpo (fun x x1 x2 => U x1 * Ut x2) (mirror w) (mirror w') * cup 21) *ᵥ wall = wall ⬝ᵥ (cup 21 * (mpo (fun x x1 x2 => Ut x1 * U x2) w' w)ᵀ) *ᵥ wall
  simp only [← mulVec_mulVec] at b
  --> b : wall ⬝ᵥ … *ᵥ cup 21 *ᵥ wall = wall ⬝ᵥ cup 21 *ᵥ … *ᵥ wall
  rwa [dotProduct_mulVec _ (cup 21), cup_wall.1, cup_wall.2,
    dotProduct_transpose_mulVec] at b

lemma layer_transpose : (layer L)ᵀ * eta L = eta L * (layer L).submatrix mirror mirror := by
  rw [layer_eq, transpose_mul, mul_assoc, eta_transpose, eta_mul_eta, mul_one, ← layer_eq]
  --> ⊢ (zigzag L U wall)ᵀ = eta L * (layer L).submatrix mirror mirror
  ext w' w
  --> w' w : Word L  ⊢ (zigzag L U wall)ᵀ w' w = (eta L * (layer L).submatrix mirror mirror) w' w
  have a (h) : ∑ g, jM 34 h g • Ut g = U h := by simp [jM_apply, Ut_bar, smul_smul, stSg_bar]
  have := congr(wall ⬝ᵥ $(mpo_left (jM 34) (fun _ h h' => Ut h * U h') w' w) *ᵥ jM 21 *ᵥ wall)
  --> this : wall ⬝ᵥ (∑ g, kron (fun x => jM 34) w' g • mpo (fun x h h' => Ut h * U h') g w) *ᵥ jM 21 *ᵥ wall = wall ⬝ᵥ mpo (fun i h h' => ∑ g, jM 34 h g • (Ut g * U h')) w' w *ᵥ jM 21 *ᵥ wall
  simp only [← smul_mul_assoc, ← sum_mul, a, sum_mulVec, dotProduct_sum, smul_mulVec, dotProduct_smul] at this
  --> this : ∑ x, kron (fun x => jM 34) w' x • (wall ⬝ᵥ mpo (fun x h h' => Ut h * U h') x w *ᵥ jM 21 *ᵥ wall) = wall ⬝ᵥ mpo (fun i h h' => U h * U h') w' w *ᵥ jM 21 *ᵥ wall
  simp only [zigzag, cup_wall.1, mul_apply, submatrix_apply, layer_mirror]; /-> ⊢ (of fun w' w => wall ⬝ᵥ mpo (fun x h h' => U h * U h') w w' *ᵥ jM 21 *ᵥ wall)ᵀ w' w = ∑ x, eta L w' x * wall ⬝ᵥ (List.ofFn fun i => Ut (x i) * U (w i)).prod *ᵥ jM 21 *ᵥ wall -/ exact this.symm

omit [Checked] in
lemma T_eq : 𝕋 L = Mir L * layer L := (pick_mul ..).symm

lemma T_q {w' w : Word L} (h : 𝕋 L w' w ≠ 0) : (words L).q w' = -(words L).q w := by
  rw [← layer_hom.q (mirror w') w h, q_mirror, neg_neg]

lemma T_P : (words L).P * 𝕋 L = 𝕋 L * (words L).P := diag_comm fun _ _ h => by rw [T_q h, sg_neg]

lemma T_Q (r : Fin 2) : 𝕋 L * (words L).Q r = (words L).Q r.rev * 𝕋 L * (words L).P := by
  rw [mul_assoc, ← T_P, T_eq, mul_assoc, ← layer_hom.Q]; /-> ⊢ Mir L * ((words L).Q r * layer L) = (words L).Q r.rev * ((words L).P * (Mir L * layer L)) -/ simp only [← mul_assoc, Mir_comm]

lemma T_F : 𝕋 L * (words L).F = (words L).F * 𝕋 L * (words L).P := by
  rw [mul_assoc, ← T_P, T_eq, mul_assoc, ← layer_hom.F]; /-> ⊢ Mir L * ((words L).F * layer L) = (words L).F * ((words L).P * (Mir L * layer L)) -/ simp only [← mul_assoc, Mir_comm]

lemma T_N : (words L).N * 𝕋 L = 𝕋 L * (words L).N := by
  simp only [Mod.N, slide (T_Q _), mul_assoc, Mod.P_Q, mul_neg, Mod.P_P, mul_one, rev_two,
    slide (Mod.Lawful.anti (M := words L) 1 0), neg_mul, neg_neg]

lemma T_symm : (𝕋 L)ᵀ * eta L = eta L * 𝕋 L * (words L).P := by
  rw [T_eq, transpose_mul, Mir_mul]
  --> ⊢ (layer L)ᵀ * (Mir L)ᵀ * eta L = eta L * ((layer L).submatrix mirror mirror * Mir L) * (words L).P
  simp only [Mir_transpose, mul_assoc, Mir_comm, slide layer_transpose]

lemma Mod.Null.T (h : Strip.Null x) : Strip.Null (𝕋 L *ᵥ x) := by
  obtain ⟨ρ, e⟩ := h.N
  --> ρ : Word L → ℝ;  e : (words L).N *ᵥ ρ = x
  refine ⟨⟨𝕋 L *ᵥ ρ, by simp [← e, T_N]⟩, fun w e => ?_, ?_⟩
  --> w : Word L;  e : (𝕋 L *ᵥ x) w ≠ 0  ⊢ (words L).q w = 0
  · exact neg_eq_zero.1 ((q_mirror w).symm.trans ((layer_hom.null h).q (mirror w) e))
  --> ⊢ (words L).F *ᵥ 𝕋 L *ᵥ x = 𝕋 L *ᵥ x
  · simpa only [← mulVec_mulVec, h.P, h.F] using congr($(T_F (L := L)) *ᵥ x).symm

lemma K_N (ρ : Word L → ℝ) (h : Null y) : K ((words L).N *ᵥ ρ) y = ρ ⬝ᵥ eta L *ᵥ y := by
  obtain ⟨σ, rfl⟩ := h.N
  --> σ : Word L → ℝ;  h : Null ((words L).N *ᵥ σ)
  --> ⊢ (K ((words L).N *ᵥ ρ)) ((words L).N *ᵥ σ) = ρ ⬝ᵥ eta L *ᵥ (words L).N *ᵥ σ
  rw [K, toBilin'_apply', ← vecMul_transpose _ ρ, ← dotProduct_mulVec, ← Mod.dag_N]
  --> ⊢ ρ ⬝ᵥ (words L).dag.N *ᵥ (eta L * ginv (words L).N) *ᵥ (words L).N *ᵥ σ = ρ ⬝ᵥ eta L *ᵥ (words L).N *ᵥ σ
  simp only [mulVec_mulVec, mul_assoc, slide eta_hom.N_eq]
  --> ⊢ ρ ⬝ᵥ (eta L * ((words L).N * (ginv (words L).N * (words L).N))) *ᵥ σ = ρ ⬝ᵥ (eta L * (words L).N) *ᵥ σ
  rw [← mul_assoc (words L).N, ginv_spec]

lemma K_symm (hx : Null x) (hy : Null y) : K x y = K y x := by
  obtain ⟨⟨ρ, rfl⟩, σ, rfl⟩ := And.intro hx.N hy.N
  --> ρ : Word L → ℝ;  hx : Null ((words L).N *ᵥ ρ);  σ : Word L → ℝ;  hy : Null ((words L).N *ᵥ σ)
  --> ⊢ (K ((words L).N *ᵥ ρ)) ((words L).N *ᵥ σ) = (K ((words L).N *ᵥ σ)) ((words L).N *ᵥ ρ)
  rw [K_N _ hx, K_N _ hy, mulVec_mulVec, mulVec_mulVec, ← dotProduct_transpose_mulVec, transpose_mul, eta_transpose,
    ← Mod.dag_N, eta_hom.N_eq]

lemma K_T (hx : Null x) (hy : Null y) : K (𝕋 L *ᵥ x) y = K x (𝕋 L *ᵥ y) := by
  obtain ⟨ρ, rfl⟩ := hx.N
  --> ρ : Word L → ℝ;  hx : Null ((words L).N *ᵥ ρ)
  --> ⊢ (K (𝕋 L *ᵥ (words L).N *ᵥ ρ)) y = (K ((words L).N *ᵥ ρ)) (𝕋 L *ᵥ y)
  rw [K_N _ hy.T, mulVec_mulVec, ← T_N, ← mulVec_mulVec, K_N _ hy, ← vecMul_transpose, ← dotProduct_mulVec,
    mulVec_mulVec, T_symm, ← mulVec_mulVec, hy.P, mulVec_mulVec]

lemma Mod.Null.pow (h : Strip.Null x) : ∀ n : ℕ, Strip.Null (𝕋 L ^ n *ᵥ x)
  | 0 => by simpa
  | n + 1 => by rw [pow_succ', ← mulVec_mulVec]; /-> ⊢ Strip.Null (𝕋 L *ᵥ 𝕋 L ^ n *ᵥ x) -/ exact (pow h n).T

lemma K_pow (hx : Null x) (hy : Null y) (n : ℕ) : K x (𝕋 L ^ n *ᵥ y) = K y (𝕋 L ^ n *ᵥ x) := by
  induction n generalizing x with
  --> ⊢ (K x) (𝕋 L ^ 0 *ᵥ y) = (K y) (𝕋 L ^ 0 *ᵥ x)
  | zero => simpa using K_symm hx hy
  --> ih : ∀ {x : Word L → ℝ}, Null x → (K x) (𝕋 L ^ n *ᵥ y) = (K y) (𝕋 L ^ n *ᵥ x)
  --> ⊢ (K x) (𝕋 L ^ (n + 1) *ᵥ y) = (K y) (𝕋 L ^ (n + 1) *ᵥ x)
  | succ n ih => conv_lhs => rw [pow_succ', ← mulVec_mulVec, ← K_T hx (hy.pow n), ih hx.T, mulVec_mulVec, ← pow_succ]

lemma vec_ref : Vec (words L) fun _ => ref L := (Arc.const Emb.vac.inn).congr fun _ _ _ => Pi.single_apply ..

lemma Lift.T {u ω} (h : Lift u ω) {x} (k : Vec (words L) x) (e : x 0 = ref L) :
    let y s := (Mir L * (eta L * Strip.zigzag L (u s) (ω s))) *ᵥ x s
    Vec (words L) y ∧ y 0 = ref L ∧ y fin = 𝕋 L *ᵥ x fin := by
  refine ⟨?_, ?_, by simp only [h.u1, h.ω1, T_eq, layer_eq]⟩
  --> ⊢ Vec (words L) fun s => (Mir L * (eta L * Strip.zigzag L (u s) (ω s))) *ᵥ x s
  · have := (((Arc.const eta_hom').mul h.zigzag).mulVec k).mirror
    --> this : Vec (words L) fun s w => ((eta L * Strip.zigzag L (u s) (ω s)) *ᵥ x s) (mirror w)
    simp only [Mir, pick_mul, show ∀ (M : Matrix _ (Word L) ℝ) v, M.submatrix (mirror (L := L)) id *ᵥ v = fun w => (M *ᵥ v) (mirror w) from fun _ _ => rfl]
    --> ⊢ Vec (words L) fun s w => ((eta L * Strip.zigzag L (u s) (ω s)) *ᵥ x s) (mirror w)
    exact this
  --> ⊢ (fun s => (Mir L * (eta L * Strip.zigzag L (u s) (ω s))) *ᵥ x s) 0 = ref L
  · have : single 0 0 1 *ᵥ ref L = ref L := by simp [ref, single_mulVec, -mulVec_single]; /-> ⊢ Function.update 0 0 1 = Pi.single 0 1 -/ rfl
    simp only [h.u0, h.ω0, zigzag_zero, e, ← mulVec_mulVec, this, eta_ref]
    --> ⊢ Mir L *ᵥ ref L = ref L
    ext; /-> x✝ : Word L  ⊢ (Mir L *ᵥ ref L) x✝ = ref L x✝ -/ simp [Mir_eq, ref, one_apply, Pi.single_apply]

lemma null_v : Null (resid L (ref L)) := by
  obtain ⟨u, ω, h⟩ := exists_lift
  --> u : Par → Leg → Matrix Edge Edge ℝ;  ω : Par → Edge → ℝ;  h : Lift u ω
  obtain ⟨a, b, c⟩ := h.T (vec_ref (L := L)) rfl
  --> a : Vec (words L) fun s => (Mir L * (eta L * zigzag L (u s) (ω s))) *ᵥ ref L
  --> b : (fun s => (Mir L * (eta L * zigzag L (u s) (ω s))) *ᵥ ref L) 0 = ref L
  --> c : (fun s => (Mir L * (eta L * zigzag L (u s) (ω s))) *ᵥ ref L) fin = 𝕋 L *ᵥ ref L
  exact (congrArg₂ (fun a b => Null (a - b)) c b).mp a.null

omit [Checked] in
lemma resid_eq : resid L x = resid L (ref L) + resid L (x - ref L) := by simp only [resid, mulVec_sub]; /-> ⊢ 𝕋 L *ᵥ x - x = 𝕋 L *ᵥ ref L - ref L + (𝕋 L *ᵥ x - 𝕋 L *ᵥ ref L - (x - ref L)) -/ abel

lemma null_resid (h : Null (x - ref L)) : Null (resid L x) := resid_eq (x := x) ▸ null_v.add (h.T.sub h)

namespace Stable
variable {Φ : (Word L → ℝ) → ℝ} (S : Stable L Φ)
include S

lemma summable (hx : Null x) (hy : Null y) : Summable fun n : ℕ => K x (𝕋 L ^ n *ᵥ y) := by
  have a {x} (h : Null x) := (summable_of_sum_range_le (fun _ => abs_nonneg _) (S x h)).of_abs
  --> a : ∀ {x : Word L → ℝ}, Null x → Summable fun x_1 => (K x) (𝕋 L ^ x_1 *ᵥ x)
  refine ((((a (hx.add hy)).sub (a hx)).sub (a hy)).div_const 2).congr fun n => ?_
  --> n : ℕ
  --> ⊢ ((K (x + y)) (𝕋 L ^ n *ᵥ (x + y)) - (K x) (𝕋 L ^ n *ᵥ x) - (K y) (𝕋 L ^ n *ᵥ y)) / 2 = (K x) (𝕋 L ^ n *ᵥ y)
  simp only [mulVec_add, LinearMap.map_add, LinearMap.add_apply, K_pow hy hx]; /-> ⊢ ((K x) (𝕋 L ^ n *ᵥ x) + (K x) (𝕋 L ^ n *ᵥ y) + ((K x) (𝕋 L ^ n *ᵥ y) + (K y) (𝕋 L ^ n *ᵥ y)) - (K x) (𝕋 L ^ n *ᵥ x) - (K y) (𝕋 L ^ n *ᵥ y)) / 2 = (K x) (𝕋 L ^ n *ᵥ y) -/ ring

lemma hasSum (hx : Null x) (hy : Null y) : HasSum (fun n : ℕ => K x (𝕋 L ^ n *ᵥ resid L y)) (-K x y) := by
  have a := (S.summable hx hy).hasSum
  --> a : HasSum (fun n => (K x) (𝕋 L ^ n *ᵥ y)) (∑' (b : ℕ), (K x) (𝕋 L ^ b *ᵥ y))
  simpa [resid, mulVec_sub, pow_succ] using ((hasSum_nat_add_iff' 1).2 a).sub a

theorem bound (h : Null (x - ref L)) : |rate L - estimate L (x - ref L)| ≤ Φ (resid L x) := by
  have d := null_resid h
  --> d : Null (resid L x)
  have : HasSum (fun n : ℕ => K (resid L x) (𝕋 L ^ n *ᵥ resid L x)) (rate L - estimate L (x - ref L)) := by
    convert ((S.summable null_v null_v).hasSum.add (S.hasSum null_v h)).add (S.hasSum d h) using 1 <;>
      simp only [resid_eq (x := x), mulVec_add, LinearMap.map_add, LinearMap.add_apply]
    · simp only [K_pow (x := resid L _) (h.T.sub h) null_v]
    --> ⊢ rate L - estimate L (x - ref L) = ∑' (b : ℕ), (K (resid L (ref L))) (𝕋 L ^ b *ᵥ resid L (ref L)) + -(K (resid L (ref L))) (x - ref L) + -((K (resid L (ref L))) (x - ref L) + (K (resid L (x - ref L))) (x - ref L))
    · rw [resid.eq_1 L (x - _), K.map_sub, LinearMap.sub_apply, K_T h h, rate, estimate]; /-> ⊢ ∑' (n : ℕ), (K (resid L (ref L))) (𝕋 L ^ n *ᵥ resid L (ref L)) - (2 * (K (resid L (ref L))) (x - ref L) + (K (x - ref L)) (𝕋 L *ᵥ (x - ref L)) - (K (x - ref L)) (x - ref L)) = … + -((K (resid L (ref L))) (x - ref L) + ((K (x - ref L)) (𝕋 L *ᵥ (x - ref L)) - (K (x - ref L)) (x - ref L))) -/ ring
  exact le_of_tendsto' this.tendsto_sum_nat.abs fun N => (abs_sum_le_sum_abs ..).trans (S _ d N)

end Stable

end
end Strip

end

section -- Strip.Ladder


/-! Sweeps as sums over words, and powers of `𝕋` as products over columns. -/
namespace Strip
noncomputable section
open Finset Matrix
open Ops (Tab Ten step unit)

variable {I : Type} [Fintype I] {L n m k c a b : ℕ}

def cdim (L : ℕ) : ℕ := if L % 2 = 0 then 1 else 34
def mid (w : Word L) : Fin (cdim L) := ⟨centre w, by unfold centre cdim; /-> ⊢ ↑(if L % 2 = 0 then 0 else nth w (L / 2)) < if L % 2 = 0 then 1 else 34 -/ split_ifs <;> omega⟩
def fold (w : Word L) := (left w, left (mirror w), mid w)

lemma mir_leg : ∀ h : Leg, mir (mir h) = h := by decide

lemma nth_mirror (w : Word L) (h : a + b + 1 = L) : nth (mirror w) a = mir (nth w b) := by
  rw [nth, nth, dif_pos (by omega), dif_pos (by omega)]
  --> ⊢ mirror w ⟨a, ⋯⟩ = mir (w ⟨b, ⋯⟩)
  exact congrArg (mir <| w ·) (Fin.ext (by simp; /-> ⊢ L - (a + 1) = b -/ omega))

lemma centre_mirror (w : Word L) : centre (mirror w) = mir (centre w) := by
  unfold centre; split_ifs
  --> h✝ : L % 2 = 0  ⊢ 0 = mir 0
  exacts [mir_zero.symm, nth_mirror w (by omega)]

lemma fold_bij : (fold (L := L)).Bijective := by
  refine (Fintype.bijective_iff_injective_and_card _).2 ⟨fun w w' e => funext fun i => ?_, ?_⟩
  --> w w' : Word L;  e : fold w = fold w';  i : Fin L  ⊢ w i = w' i
  · rw [← nth_val w, ← nth_val w']
    --> ⊢ nth w ↑i = nth w' ↑i
    obtain h | h | h : i < L / 2 ∨ L - 1 - i < L / 2 ∨ L % 2 ≠ 0 ∧ i = L / 2 := by omega
    · exact congrArg (·.1 ⟨i, h⟩) e
    · simpa only [fold, left, nth_mirror _ (show L - 1 - i + i + 1 = L by omega), mir_leg] using
        congrArg (mir <| ·.2.1 ⟨_, h⟩) e
    · simpa only [fold, mid, centre, h, if_false, Fin.val_inj] using congrArg (·.2.2.1) e
  --> ⊢ Fintype.card (Word L) = Fintype.card (Word (L / 2) × Word (L / 2) × Fin (cdim L))
  · simp only [Fintype.card_prod, Fintype.card_fun, Fintype.card_fin]
    --> ⊢ 34 ^ L = 34 ^ (L / 2) * (34 ^ (L / 2) * cdim L)
    rw [show cdim L = 34 ^ (L % 2) by rcases L.mod_two_eq_zero_or_one with h | h <;> simp [cdim, h], ← pow_add, ← pow_add]
    --> ⊢ 34 ^ L = 34 ^ (L / 2 + (L / 2 + L % 2))
    exact congrArg _ (by omega)

lemma mpo_fold {R : Type} [Monoid R] (T : ℕ → Leg → Leg → R) (w w' : Word L) :
    mpo T w w' = mpo T (left w) (left w') * (if L % 2 = 0 then 1 else T (L / 2) (centre w) (centre w')) *
      mpo (fun i => T (L / 2 + L % 2 + i)) (mirror (left (mirror w))) (mirror (left (mirror w'))) := by
  have (w : Word L) : mirror (left (mirror w)) = drop (L / 2 + L % 2) (L / 2) w :=
    funext fun i => (congrArg mir (nth_mirror w (by simp; omega))).trans (mir_leg _)
  rw [this, this, mpo_split T (show L / 2 + L % 2 + L / 2 = L by omega), centre, centre]
  --> ⊢ mpo T (take (L / 2 + L % 2) w) (take (L / 2 + L % 2) w') * mpo (fun i => T (L / 2 + L % 2 + i)) (drop (L / 2 + L % 2) (L / 2) w) (drop (L / 2 + L % 2) (L / 2) w') = (mpo T (left w) (left w') * if L % 2 = 0 then 1 else T (L / 2) (if L % 2 = 0 then 0 else nth w (L / 2)) (if L % 2 = 0 then 0 else nth w' (L / 2))) * mpo (fun i => T (L / 2 + L % 2 + i)) (drop (L / 2 + L % 2) (L / 2) w) (drop (L / 2 + L % 2) (L / 2) w')
  congr 1
  --> ⊢ … = mpo T (left w) (left w') * …
  rcases L.mod_two_eq_zero_or_one with h | h <;> rw [h]
  --> h : L % 2 = 0
  --> ⊢ mpo T (take (L / 2 + 0) w) (take (L / 2 + 0) w') = mpo T (left w) (left w') * if 0 = 0 then 1 else T (L / 2) (if 0 = 0 then 0 else nth w (L / 2)) (if 0 = 0 then 0 else nth w' (L / 2))
  exacts [(mul_one _).symm, mpo_succ ..]

section
variable {α β : Type} [Fintype α] [Fintype β] {X Y : Ten I} {u : α → Fin m → ℝ} {p q : α → I → ℝ}

def Rep (Y : Ten I) (u : α → Fin m → ℝ) (p q : α → I → ℝ) : Prop := ∀ o : Fin m, Y o = ∑ i, u i o • vecMulVec (p i) (q i)

omit [Fintype I] in
lemma Rep.transpose (h : Rep Y u p q) : Rep (fun o => (Y o)ᵀ) u q p := fun o => by simp [h o, transpose_sum]

lemma step_eq (W : ℕ → ℕ → ℕ → ℝ) (F Y : Ten I) (o : Fin k) :
    step ⟨c, m, k, W⟩ F Y o = ∑ h : Fin c, ∑ l : Fin m, W h l o • (F h * (Y l)ᵀ) := by
  simp only [step, o.2, if_true, sum_range]

lemma Rep.step (h : Rep Y u p q) (c k W F) :
    Rep (step ⟨c, m, k, W⟩ F Y) (fun i : α × Fin c => u i.1 ᵥ* mat (n := k) (W i.2)) (fun i => F i.2 *ᵥ q i.1) (p ·.1) := by
  intro o
  --> o : Fin k
  --> ⊢ Ops.step … F Y ↑o = ∑ i, (fun i => u i.1 ᵥ* mat (W ↑i.2)) i o • vecMulVec ((fun i => F ↑i.2 *ᵥ q i.1) i) ((fun x => p x.1) i)
  simp only [step_eq, h.transpose _, Fintype.sum_prod_type_right, vecMul, dotProduct, mul_sum, smul_sum, sum_smul,
    mul_smul_comm, mul_vecMulVec, smul_smul, mul_comm (W ..)]
  --> ⊢ ∑ x, ∑ x_1, ∑ x_2, (u x_2 x_1 * W ↑x ↑x_1 ↑o) • vecMulVec (F ↑x *ᵥ q x_2) (p x_2) = ∑ x, ∑ x_1, ∑ x_2, (u x_1 x_2 * mat (W ↑x) x_2 o) • vecMulVec (F ↑x *ᵥ q x_1) (p x_1)
  exact sum_congr rfl fun _ _ => sum_comm

lemma Rep.pair {v : β → Fin k → ℝ} {p' q'} (h : Rep X u p q) (h' : Rep Y v p' q') (C : Matrix (Fin m) (Fin k) ℝ) :
    ∑ l, ∑ o, C l o • (X l * Y o) = ∑ i : α × β, (u i.1 ⬝ᵥ C *ᵥ v i.2 * q i.1 ⬝ᵥ p' i.2) • vecMulVec (p i.1) (q' i.2) := by
  simp only [h _, h' _, sum_mul_sum, ← Fintype.sum_prod_type' (α₁ := α), smul_mul_smul, vecMulVec_mul_vecMulVec,
    vecMulVec_smul, smul_sum, smul_smul, sum_comm (α := α × β), ← sum_smul]
  --> ⊢ ∑ x, (∑ i, ∑ i_1, C i i_1 * (u x.1 i * v x.2 i_1 * q x.1 ⬝ᵥ p' x.2)) • vecMulVec (p x.1) (q' x.2) = …
  simp only [dotProduct.eq_1 (u _), mulVec, dotProduct.eq_1 _ (v _), mul_sum, sum_mul, mul_assoc, mul_left_comm]

variable [DecidableEq I] [Zero I] {F G : ℕ → Ten I}

omit [Fintype I] in
lemma unit_apply (o : ℕ) : (unit o : Matrix I I ℝ) = if o = 0 then single 0 0 1 else 0 := Pi.single_apply ..

lemma half_succ (F : ℕ → Ten I) (w : Word (L + 1)) : half F w = F L (unsnoc w).2 *ᵥ half F (unsnoc w).1 := by
  have (t) (h : t ≤ L) : chain (fun t => F t (nth w t)) t = chain (fun t => F t (nth (take L w) t)) t := by
    induction t with
    --> h : 0 ≤ L  ⊢ chain (fun t => F t ↑(nth w t)) 0 = chain (fun t => F t ↑(nth (take L w) t)) 0
    | zero => rfl
    --> ih : t ≤ L → chain (fun t => F t ↑(nth w t)) t = chain (fun t => F t ↑(nth (take L w) t)) t
    --> h : t + 1 ≤ L
    --> ⊢ chain (fun t => F t ↑(nth w t)) (t + 1) = chain (fun t => F t ↑(nth (take L w) t)) (t + 1)
    | succ t ih => rw [chain, chain, ih (by omega), nth_take _ h]
  rw [half, chain, this L le_rfl, take_init, nth_last]; /-> ⊢ F L ↑(w (Fin.last L)) *ᵥ chain (fun t => F t ↑(nth (Fin.init w) t)) L = … -/ rfl

def Rep2 (Y : Ten I) (G F : ℕ → Ten I) (u : Word a → Word b → Fin m → ℝ) : Prop :=
  Rep Y (fun i : Word a × Word b => u i.1 i.2) (half G ·.1) (half F ·.2)

lemma Rep2.step {u : Word a → Word b → Fin m → ℝ} (h : Rep2 Y G F u) (k W) :
    Rep2 (step ⟨34, m, k, W⟩ (F b) Y) F G fun w g => u g (unsnoc w).1 ᵥ* mat (n := k) (W (unsnoc w).2) := fun o => by
  --> ⊢ Ops.step { nh := 34, nl := m, no := k, w := W } (F b) Y ↑o = ∑ i, (fun i => (fun w g => u g (unsnoc w).1 ᵥ* mat (W ↑(unsnoc w).2)) i.1 i.2) i o • vecMulVec ((fun x => half F x.1) i) ((fun x => half G x.2) i)
  simp only [Rep.step h 34 k W (F b) o, half_succ]
  --> ⊢ ∑ x, (u x.1.1 x.1.2 ᵥ* mat (W ↑x.2)) o • vecMulVec (F b ↑x.2 *ᵥ half F x.1.2) (half G x.1.1) = ∑ x, (u x.2 (unsnoc x.1).1 ᵥ* mat (W ↑(unsnoc x.1).2)) o • vecMulVec (F b ↑(unsnoc x.1).2 *ᵥ half F (unsnoc x.1).1) (half G x.2)
  rw [Fintype.sum_prod_type_right (α₂ := Word a), Fintype.sum_prod_type, Fintype.sum_prod_type]
  --> ⊢ ∑ x, ∑ y, ∑ y_1, (u ((x, y), y_1).1.1 ((x, y), y_1).1.2 ᵥ* mat (W ↑((x, y), y_1).2)) o • vecMulVec (F b ↑((x, y), y_1).2 *ᵥ half F ((x, y), y_1).1.2) (half G ((x, y), y_1).1.1) = ∑ y, ∑ x, (u (x, y).2 (unsnoc (x, y).1).1 ᵥ* mat (W ↑(unsnoc (x, y).1).2)) o • vecMulVec (F b ↑(unsnoc (x, y).1).2 *ᵥ half F (unsnoc (x, y).1).1) (half G (x, y).2)
  exact sum_congr rfl fun g _ => (Fintype.sum_prod_type' _).symm.trans (unsnoc_bij.sum_comp _).symm

lemma Rep2.transpose {u : Word a → Word b → Fin m → ℝ} (h : Rep2 Y G F u) : Rep2 (fun o => (Y o)ᵀ) F G fun w g => u g w :=
  fun o => (Rep.transpose h o).trans (Prod.swap_bijective.sum_comp _).symm

lemma Rep2.legs {u : Word a → Word b → Fin m → ℝ} {l : Word a} (h : Rep2 Y (fun t => Pi.single (nth l t).1 1) F u) :
    Rep Y (u l) (fun _ => Pi.single 0 1) (half F) := fun o => by
  --> ⊢ Y ↑o = ∑ i, u l i o • vecMulVec ((fun x => Pi.single 0 1) i) (half F i)
  have (t) (g : Word t) : half (I := I) (fun t => Pi.single (nth l t).1 1) g = if g = take t l then Pi.single 0 1 else 0 := by
    induction t with
    --> g : Word 0  ⊢ half (fun t => Pi.single (↑(nth l t)) 1) g = if g = take 0 l then Pi.single 0 1 else 0
    | zero => exact (if_pos (Subsingleton.elim ..)).symm
    | succ t ih =>
      --> ih : ∀ (g : Word t), half (fun t => Pi.single (↑(nth l t)) 1) g = if g = take t l then Pi.single 0 1 else 0
      --> g : Word (t + 1)
      --> ⊢ half (fun t => Pi.single (↑(nth l t)) 1) g = if g = take (t + 1) l then Pi.single 0 1 else 0
      simp only [half_succ, ih, ← unsnoc_bij.1.eq_iff (a := g), Prod.ext_iff, Pi.single_apply, Fin.val_inj,
        show unsnoc (take (t + 1) l) = (take t l, nth l t) from rfl, ite_and]
      --> ⊢ ((if (unsnoc g).2 = nth l t then 1 else 0) *ᵥ if (unsnoc g).1 = take t l then Pi.single 0 1 else 0) = if (unsnoc g).1 = take t l then if (unsnoc g).2 = nth l t then Pi.single 0 1 else 0 else 0
      split_ifs <;> simp only [one_mulVec, zero_mulVec]
  rw [h o, Fintype.sum_prod_type, Fintype.sum_eq_single l] <;> simp +contextual [this]

lemma rep_pairs (Y : ℕ → Ten I) (u : Fin k → ℝ) (m E R) (h0 : ∀ o : Fin k, Y 0 o = u o • single 0 0 1)
    (h : ∀ t < a, Y (t + 1) = step ⟨34, m, k, R⟩ (G t) (step ⟨34, k, m, (E : ℕ → _) t⟩ (F t) (Y t))) :
    Rep2 (Y a) G F fun g w : Word a => u ᵥ* mpo (fun t h h' => mat (m := k) (n := m) (E t h) * mat (m := m) (n := k) (R h')) w g := by
  induction a with
  --> h : ∀ t < 0, Y (t + 1) = step { nh := 34, nl := m, no := k, w := R } (G t) (step { nh := 34, nl := k, no := m, w := E t } (F t) (Y t))
  --> ⊢ Rep2 (Y 0) G F fun g w => u ᵥ* mpo (fun t h h' => mat (E t ↑h) * mat (R ↑h')) w g
  | zero => intro o; /-> o : Fin k  ⊢ Y 0 ↑o = ∑ i, (fun i => (fun g w => …) i.1 i.2) i o • vecMulVec ((fun x => half G x.1) i) ((fun x => half F x.2) i) -/ simp [h0, half, chain, single_eq_single_vecMulVec_single]
  | succ a ih =>
    --> ih : (∀ t < a, Y (t + 1) = step { nh := 34, nl := m, no := k, w := R } (G t) (step { nh := 34, nl := k, no := m, w := E t } (F t) (Y t))) → Rep2 (Y a) G F fun g w => u ᵥ* mpo (fun t h h' => mat (E t ↑h) * mat (R ↑h')) w g
    --> h : ∀ t < a + 1, …
    --> ⊢ Rep2 (Y (a + 1)) G F fun g w => u ᵥ* mpo (fun t h h' => mat (E t ↑h) * mat (R ↑h')) w g
    simp only [h a a.lt_succ_self, mpo_succ, ← vecMul_vecMul]
    --> ⊢ Rep2 (step { nh := 34, nl := m, no := k, w := R } (G a) (step { nh := 34, nl := k, no := m, w := E a } (F a) (Y a))) G F fun g w => u ᵥ* mpo … (unsnoc w).1 (unsnoc g).1 ᵥ* mat (E a ↑(unsnoc w).2) ᵥ* mat (R ↑(unsnoc g).2)
    exact ((ih fun t e => h t (by omega)).step _ _).step _ _
end

instance : NeZero (stK n) := ⟨by unfold stK; /-> ⊢ (if n = 0 then 1 else if n = 1 then 21 else 34) ≠ 0 -/ grind⟩

variable [DecidableEq I] [Zero I] [Wall]

def tabOf (W : ℕ → ℕ → ℕ → ℕ → ℝ) (w : ℕ) : Tab := ⟨wDim w 0, wDim w 1, wDim w 2, W w⟩

def column (W : ℕ → ℕ → ℕ → ℕ → ℝ) (n e r : ℕ) (h h' : Leg) : Matrix (Fin (stK n)) (Fin (stK n)) ℝ :=
  mat (n := stI n) (W (12 * n + e) h) * mat (m := stI n) (n := stK n) (W (12 * n + r) h')

def legsA (W : ℕ → ℕ → ℕ → ℕ → ℝ) (n s : ℕ) (g w : Word a) : Fin (stK n) → ℝ :=
  Pi.single 0 1 ᵥ* mpo (fun t => column W n (if t = 0 then 0 else 2) (if s = 0 then 1 else 6)) w g

def wallB (n : ℕ) (o : Fin (stK n)) : ℝ := stWallB n o

lemma repA_upto (W) (F G : ℕ → Ten I) {s : ℕ} (hs : s ≠ 1) (ha : L % 2 = 0 → a ≤ L / 2) :
    Rep2 (sweep (fun t => tabOf W (stAt n s L t)) (alt F G) (2 * a)) G F (legsA (a := a) W n s) := by
  refine rep_pairs (fun t => sweep _ _ (2 * t)) _ _ _ _ (by simp [sweep, unit_apply, Pi.single_apply, -smul_single]) fun t ht => ?_
  --> t : ℕ;  ht : t < a
  --> ⊢ sweep (fun t => tabOf W (stAt n s L t)) (alt F G) (2 * (t + 1)) = step { nh := 34, nl := stI n, no := stK n, w := W (12 * n + if s = 0 then 1 else 6) } (G t) (step { nh := 34, nl := stK n, no := stI n, w := W (12 * n + if t = 0 then 0 else 2) } (F t) (sweep (fun t => tabOf W (stAt n s L t)) (alt F G) (2 * t)))
  have a : stAt n s L (2 * t + 1) = 12 * n + if s = 0 then 1 else 6 := by unfold stAt; /-> ⊢ (12 * n + if s = 1 then if 2 * t + 1 = 0 then 4 else 6 - (2 * t + 1) % 2 else if 2 * t + 1 = 0 then 0 else if L % 2 = 0 ∧ L ≤ 2 * t + 1 then 3 else if (2 * t + 1) % 2 = 0 then 2 else if s = 0 then 1 else 6) = 12 * n + if s = 0 then 1 else 6 -/ grind
  have b : stAt n s L (2 * t) = 12 * n + if t = 0 then 0 else 2 := by unfold stAt; /-> ⊢ (12 * n + if s = 1 then if 2 * t = 0 then 4 else 6 - 2 * t % 2 else if 2 * t = 0 then 0 else if L % 2 = 0 ∧ L ≤ 2 * t then 3 else if 2 * t % 2 = 0 then 2 else if s = 0 then 1 else 6) = 12 * n + if t = 0 then 0 else 2 -/ grind
  simp only [mul_add_one, sweep, a, b]
  --> ⊢ step (tabOf W (12 * n + if s = 0 then 1 else 6)) (alt F G (2 * t + 1)) (step (tabOf W (12 * n + if t = 0 then 0 else 2)) (alt F G (2 * t)) …) = step { nh := 34, nl := stI n, no := stK n, w := W (12 * n + if s = 0 then 1 else 6) } (G t) (step { nh := 34, nl := stK n, no := stI n, w := W (12 * n + if t = 0 then 0 else 2) } (F t) (sweep (fun t => tabOf W (stAt n s L t)) (alt F G) (2 * t)))
  congr 1
  --> ⊢ tabOf W (12 * n + if s = 0 then 1 else 6) = …
  · split_ifs <;> simp [tabOf, wDim, Nat.mul_add_div]
  --> ⊢ alt F G (2 * t + 1) = G t
  · simp [alt, Nat.mul_add_div]
  --> ⊢ step … (alt F G (2 * t)) … = step … (F t) …
  split_ifs with e
  --> e : t = 0
  --> ⊢ step (tabOf W (12 * n + 0)) (alt F G (2 * t)) … = step { nh := 34, nl := stK n, no := stI n, w := W (12 * n + 0) } (F t) …
  · ext o : 1; /-> o : ℕ  ⊢ step (tabOf W (12 * n + 0)) (alt F G (2 * t)) … o = step … (F t) … o -/ simp [tabOf, wDim, alt, e, sweep, step, unit_apply, apply_ite transpose, Nat.pos_of_neZero]
  --> e : ¬t = 0
  --> ⊢ step (tabOf W (12 * n + 2)) (alt F G (2 * t)) … = step { nh := 34, nl := stK n, no := stI n, w := W (12 * n + 2) } (F t) …
  · simp [tabOf, wDim, alt, Nat.mul_add_div]

lemma repA (W) (F G : ℕ → Ten I) {s : ℕ} (hs : s ≠ 1) :
    Rep2 (sweep (fun t => tabOf W (stAt n s L t)) (alt F G) (2 * (L / 2))) G F (legsA (a := L / 2) W n s) :=
  repA_upto W F G hs fun _ => le_rfl

lemma repB (F G : ℕ → Ten I) (e : F 0 = unit) : Rep2 (sweep (fun t => tab (stAt n 1 L t)) (alt F G) (2 * a + 1)) (fun p => F (p + 1)) G
    fun w g : Word a => wallB n ᵥ* mpo (fun _ => column wTab n 5 6) g w := by
  refine rep_pairs (fun t => sweep _ _ (2 * t + 1)) _ _ (fun _ => _) _ (fun o => ?_) fun t _ => ?_
  --> o : Fin (stK n)
  --> ⊢ sweep (fun t => tab (stAt n 1 L t)) (alt F G) (2 * 0 + 1) ↑o = wallB n o • single 0 0 1
  · simp [sweep, tab, stAt, wDim, wTab, alt, e, step, unit, Nat.mul_add_div, wallB]
  --> t : ℕ;  x✝ : t < a
  --> ⊢ sweep (fun t => tab (stAt n 1 L t)) (alt F G) (2 * (t + 1) + 1) = step { nh := 34, nl := stI n, no := stK n, w := wTab (12 * n + 6) } (F (t + 1)) (step { nh := 34, nl := stK n, no := stI n, w := wTab (12 * n + 5) } (G t) (sweep (fun t => tab (stAt n 1 L t)) (alt F G) (2 * t + 1)))
  · rw [sweep, mul_add_one, sweep]
    --> ⊢ step (tab (stAt n 1 L (2 * t + 2))) (alt F G (2 * t + 2)) (step (tab (stAt n 1 L (2 * t + 1))) (alt F G (2 * t + 1)) …) = step { nh := 34, nl := stI n, no := stK n, w := wTab (12 * n + 6) } (F (t + 1)) (step { nh := 34, nl := stK n, no := stI n, w := wTab (12 * n + 5) } (G t) (sweep (fun t => tab (stAt n 1 L t)) (alt F G) (2 * t + 1)))
    congr 1 <;> simp [tab, stAt, wDim, alt, Nat.mul_add_div]

def wide (n L : ℕ) : ℕ := if L % 2 = 0 then stK n else stI n
def atC (n L : ℕ) : ℕ := 12 * n + if L % 2 = 0 then 3 else 2

lemma sweepC (W) (F G : ℕ → Ten I) {s : ℕ} (hs : s ≠ 1) (hL : 2 ≤ L) :
    sweep (fun t => tabOf W (stAt n s L t)) (alt F G) (2 * (L / 2) + 1) = step ⟨cdim L, stK n, wide n L, W (atC n L)⟩
      (F (L / 2)) (sweep (fun t => tabOf W (stAt n s L t)) (alt F G) (2 * (L / 2))) := by
  rw [sweep, show stAt n s L (2 * (L / 2)) = atC n L by unfold stAt atC; grind, cdim, wide, atC]
  --> ⊢ step (tabOf W (12 * n + if L % 2 = 0 then 3 else 2)) (alt F G (2 * (L / 2))) … = step { nh := if L % 2 = 0 then 1 else 34, nl := stK n, no := if L % 2 = 0 then stK n else stI n, w := W (12 * n + if L % 2 = 0 then 3 else 2) } (F (L / 2)) (sweep (fun t => tabOf W (stAt n s L t)) (alt F G) (2 * (L / 2)))
  split_ifs <;> simp [tabOf, wDim, alt, Nat.mul_add_div]

variable [C : Checked]

lemma column_eq (hn : n < 3) : column wTab n 2 6 = site n ∧ column wTab n 2 1 = siteA n ∧ column wTab n 5 6 = siteB n := by
  have (h h' : Leg) (l o : Fin (stK n)) : site n h h' l o = ∑ i : Fin (stI n), stE n h l i * stR n h' i o := by
    obtain rfl | rfl | rfl : n = 0 ∨ n = 1 ∨ n = 2 := by omega
    --> ⊢ site 0 h h' l o = ∑ i, stE 0 ↑h ↑l ↑i * stR 0 ↑h' ↑i ↑o
    · rfl
    --> ⊢ site 1 h h' l o = ∑ i, stE 1 ↑h ↑l ↑i * stR 1 ↑h' ↑i ↑o
    · rfl
    --> ⊢ site 2 h h' l o = ∑ i, stE 2 ↑h ↑l ↑i * stR 2 ↑h' ↑i ↑o
    have := wide_eq h.2 (Nat.lt_succ_of_lt l.2) h'.2 o.2
    --> this : ∑ o_1 ∈ range (21 * wideN), stE3 (↑h) (↑l) o_1 * stR3 (↑h') o_1 ↑o = ∑ i ∈ range 441, stE2 (↑h) (↑l) i * stR2 (↑h') i ↑o
    rw [sum_range, sum_range] at this; /-> this : ∑ i, stE3 ↑h ↑l ↑i * stR3 ↑h' ↑i ↑o = ∑ i, stE2 ↑h ↑l ↑i * stR2 ↑h' ↑i ↑o -/ exact this.symm
  and_intros <;> ext <;>
    simp [siteA, siteB, this, column, mul_apply, mat, wTab, Nat.mul_add_div, val_bar, mul_sum, mul_assoc, mul_left_comm]

lemma legs_zero (s : ℕ) (g w : Word L) : legsA wTab 0 s g w 0 = (if s = 0 then 1 else eta L) g w := by
  have (t : ℕ) (h h') : column wTab 0 (if t = 0 then 0 else 2) (if s = 0 then 1 else 6) h h' = (if s = 0 then 1 else jM 34) h' h • 1 := by
    ext i j
    --> i j : Fin (stK 0)
    --> ⊢ column wTab 0 (if t = 0 then 0 else 2) (if s = 0 then 1 else 6) h h' i j = ((if s = 0 then 1 else jM 34) h' h • 1) i j
    rw [Matrix.smul_apply, show i = j from Subsingleton.elim (α := Fin 1) i j, one_apply_eq]
    --> ⊢ column wTab 0 (if t = 0 then 0 else 2) (if s = 0 then 1 else 6) h h' j j = (if s = 0 then 1 else jM 34) h' h • 1
    refine (Fintype.sum_eq_single (f := fun x : Leg => wTab _ h j x * wTab _ h' x j) h fun x e => ?_).trans ?_
    --> x : Leg;  e : x ≠ h
    --> ⊢ wTab (12 * 0 + if t = 0 then 0 else 2) ↑h ↑j ↑x * wTab (12 * 0 + if s = 0 then 1 else 6) ↑h' ↑x ↑j = 0
    · split_ifs <;> simp [wTab, stWallA, stE, tnIs_fin, e.symm]
    --> ⊢ wTab (12 * 0 + if t = 0 then 0 else 2) ↑h ↑j ↑h * wTab (12 * 0 + if s = 0 then 1 else 6) ↑h' ↑h ↑j = …
    · rw [← jM_jM (d := 34)]
      --> ⊢ … = (if s = 0 then jM 34 * jM 34 else jM 34) h' h • 1
      split_ifs <;> simp [wTab, stWallA, stE, stR, tnIs_eq, jM_mul, -jM_jM, ← val_bar] <;> simp [jM, mat]
  rw [← kron_one, eta]
  --> ⊢ legsA wTab 0 s g w 0 = (if s = 0 then kron fun x => 1 else kron fun x => jM 34) g w
  simp only [legsA, mpo, this, prod_ofFn_smul]
  --> ⊢ (Pi.single 0 1 ᵥ* ((∏ i, (if s = 0 then 1 else jM 34) (g i) (w i)) • (List.ofFn fun i => 1).prod)) 0 = …
  split_ifs <;> simp [kron]

lemma two_layers (w' w : Word (L + 1)) : (𝕋 _ ^ 2) w' w = legsA wTab 2 0 w' w ⬝ᵥ cup _ *ᵥ wallB 2 := by
  let Z {L} (w w' : Word L) := ∑ g, vecMulVec (wall ᵥ* mpo (fun _ a b => Ut a * U b) w' g) (wall ᵥ* mpo (fun _ a b => U a * Ut b) w g)
  let Rh (g : ℕ) : Matrix Edge Edge ℝ := if g = 34 then vecMulVec wall wall else (mat (stRh g))ᵀ
  let Lh (g : ℕ) : Matrix Edge Edge ℝ := mat (stLh g)
  let T (t : ℕ) : Leg → Leg → Mat := column wTab 2 (if t = 0 then 0 else 2) 1
  have r (g : Leg) (y x) : Rh g y x = stRh g x y := by simp [Rh, g.2.ne, mat]
  have rot (X : Matrix Edge Edge ℝ) : ∑ g, (U g)ᵀ * X * Ut g = ∑ g : Leg, trace (X * (Lh g)ᵀ) • Rh g := by
    ext y u
    --> y u : Edge  ⊢ (∑ g, (U g)ᵀ * X * Ut g) y u = (∑ g, (X * (Lh ↑g)ᵀ).trace • Rh ↑g) y u
    have (z x : Edge) := congrArg (X z x * ·) (C.st.2.2.2.2.1 z z.2 x x.2 y y.2 u u.2)
    --> this : ∀ (z x : Edge), X z x * ∑ g ∈ range 34, stU g ↑z ↑y * stUt g ↑x ↑u = X z x * ∑ g ∈ range 34, stLh g ↑z ↑x * stRh g ↑u ↑y
    simp only [sum_range, mul_sum, ← mul_assoc] at this
    --> this : ∀ (z x : Edge), ∑ x_1, X z x * stU ↑x_1 ↑z ↑y * stUt ↑x_1 ↑x ↑u = ∑ x_1, X z x * stLh ↑x_1 ↑z ↑x * stRh ↑x_1 ↑u ↑y
    simp only [Matrix.sum_apply, Matrix.smul_apply, smul_eq_mul, trace, Matrix.diag, mul_apply, sum_mul, r,
      sum_comm (γ := Leg), mul_comm _ (X ..)]
    --> ⊢ ∑ x, ∑ y_1, ∑ x_1, X y_1 x * (U x_1)ᵀ y y_1 * Ut x_1 x u = ∑ x, ∑ y_1, ∑ x_1, X x y_1 * (Lh ↑x_1)ᵀ y_1 x * stRh ↑x_1 ↑u ↑y
    exact sum_comm.trans (sum_congr rfl fun z _ => sum_congr rfl fun x _ => this z x)
  have col (t h h' g f) : T t h h' g f = trace ((Ut h')ᵀ * Rh (if t = 0 then 34 else g) * U h * (Lh f)ᵀ) := by
    trans stSg 34 h' * ∑ o ∈ range (21 * wideN), stE3 h (if t = 0 then 34 else g) o * stR3 (bar h') o f
    --> ⊢ T t h h' g f = stSg 34 ↑h' * ∑ o ∈ range (21 * wideN), stE3 (↑h) (if t = 0 then 34 else ↑g) o * stR3 (↑(bar h')) o ↑f
    · rw [sum_range, mul_sum]
      --> ⊢ T t h h' g f = ∑ i, stSg 34 ↑h' * (stE3 (↑h) (if t = 0 then 34 else ↑g) ↑i * stR3 ↑(bar h') ↑i ↑f)
      refine Fintype.sum_congr (fun o : Fin (21 * wideN) => wTab (24 + if t = 0 then 0 else 2) h g o * wTab 25 h' o f) _ fun o => ?_
      --> o : Fin (21 * wideN)
      --> ⊢ wTab (24 + if t = 0 then 0 else 2) ↑h ↑g ↑o * wTab 25 ↑h' ↑o ↑f = stSg 34 ↑h' * (stE3 (↑h) (if t = 0 then 34 else ↑g) ↑o * stR3 ↑(bar h') ↑o ↑f)
      split_ifs <;> simp [wTab, stWallA, stE, stR, val_bar, mul_left_comm]
    --> ⊢ stSg 34 ↑h' * ∑ o ∈ range (21 * wideN), stE3 (↑h) (if t = 0 then 34 else ↑g) o * stR3 (↑(bar h')) o ↑f = …
    rw [wide_eq h.2 (by split <;> omega) (bar h').2 f.2, sum_blocks 21, Matrix.mul_assoc _ _ (U h), trace_mul_cycle,
      ← transpose_mul, trace_mul_comm, Ut_bar, Matrix.smul_mul, transpose_smul, Matrix.mul_smul, trace_smul]
    --> ⊢ stSg 34 ↑h' * ∑ y ∈ range 21, ∑ x ∈ range 21, stE2 (↑h) (if t = 0 then 34 else ↑g) (21 * y + x) * stR2 (↑(bar h')) (21 * y + x) ↑f = stSg 34 ↑h' • (Rh (if t = 0 then 34 else ↑g) * U h * (U (bar h') * Lh ↑f)ᵀ).trace
    generalize (if t = 0 then 34 else g : ℕ) = g
    --> g : ℕ
    --> ⊢ stSg 34 ↑h' * ∑ y ∈ range 21, ∑ x ∈ range 21, stE2 (↑h) g (21 * y + x) * stR2 (↑(bar h')) (21 * y + x) ↑f = stSg 34 ↑h' • (Rh g * U h * (U (bar h') * Lh ↑f)ᵀ).trace
    simp only [sum_range]
    --> ⊢ stSg 34 ↑h' * ∑ i, ∑ i_1, stE2 (↑h) g (21 * ↑i + ↑i_1) * stR2 (↑(bar h')) (21 * ↑i + ↑i_1) ↑f = …
    refine congrArg _ (sum_congr rfl fun y _ => (sum_congr rfl fun x _ => ?_).trans mul_apply.symm)
    --> y : Fin 21;  x✝¹ : y ∈ univ;  x : Fin 21;  x✝ : x ∈ univ
    --> ⊢ stE2 (↑h) g (21 * ↑y + ↑x) * stR2 (↑(bar h')) (21 * ↑y + ↑x) ↑f = (Rh g * U h) y x * (U (bar h') * Lh ↑f)ᵀ x y
    have : (21 * y.1 + x) / 21 = y ∧ (21 * y.1 + x) % 21 = x := by omega
    simp only [stE2, stR2, stWU, this, sum_range, Rh]
    --> ⊢ (if g = 34 then stWall ↑y * ∑ i, stWall ↑i * stU ↑h ↑i ↑x else ∑ i, stRh g ↑i ↑y * stU ↑h ↑i ↑x) * ∑ i, stU ↑(bar h') ↑y ↑i * stLh ↑f ↑i ↑x = ((if g = 34 then vecMulVec wall wall else (mat (stRh g))ᵀ) * U h) y x * (U (bar h') * Lh ↑f)ᵀ x y
    split_ifs
    --> h✝ : g = 34
    --> ⊢ (stWall ↑y * ∑ i, stWall ↑i * stU ↑h ↑i ↑x) * … = (vecMulVec wall wall * U h) y x * (U (bar h') * Lh ↑f)ᵀ x y
    · rw [vecMulVec_mul]; /-> ⊢ … = vecMulVec wall (wall ᵥ* U h) y x * (U (bar h') * Lh ↑f)ᵀ x y -/ rfl
    --> h✝ : ¬g = 34
    --> ⊢ (∑ i, stRh g ↑i ↑y * stU ↑h ↑i ↑x) * … = ((mat (stRh g))ᵀ * U h) y x * (U (bar h') * Lh ↑f)ᵀ x y
    · rfl
  have succ {L} (w w' : Word (L + 1)) : Z w w' =
      ∑ g : Leg, trace ((Ut (unsnoc w').2)ᵀ * Z (unsnoc w).1 (unsnoc w').1 * U (unsnoc w).2 * (Lh g)ᵀ) • Rh g := by
    rw [← rot]
    --> ⊢ Z w w' = ∑ g, (U g)ᵀ * ((Ut (unsnoc w').2)ᵀ * Z (unsnoc w).1 (unsnoc w').1 * U (unsnoc w).2) * Ut g
    simp only [Z, mpo_succ, ← vecMul_vecMul, mul_sum, sum_mul, mul_vecMulVec, vecMulVec_mul, mulVec_transpose]
    --> ⊢ ∑ x, vecMulVec (wall ᵥ* mpo (fun x a b => Ut a * U b) (unsnoc w').1 (unsnoc x).1 ᵥ* Ut (unsnoc w').2 ᵥ* U (unsnoc x).2) (wall ᵥ* mpo (fun x a b => U a * Ut b) (unsnoc w).1 (unsnoc x).1 ᵥ* U (unsnoc w).2 ᵥ* Ut (unsnoc x).2) = ∑ x, ∑ x_1, vecMulVec (wall ᵥ* mpo (fun x a b => Ut a * U b) (unsnoc w').1 x_1 ᵥ* Ut (unsnoc w').2 ᵥ* U x) (wall ᵥ* mpo (fun x a b => U a * Ut b) (unsnoc w).1 x_1 ᵥ* U (unsnoc w).2 ᵥ* Ut x)
    rw [← Fintype.sum_prod_type_right', ← unsnoc_bij.sum_comp]
  have key : Z w w' = ∑ g, (Pi.single 0 1 ᵥ* mpo T w w') g • Rh g := by
    induction L with
    | zero =>
      --> w' w : Word (0 + 1)
      have : Z (unsnoc w).1 (unsnoc w').1 = Rh 34 := by simp [Z, Rh]
      simp [succ, mpo_succ, col, this]
    | succ L ih =>
      --> ih : ∀ (w' w : Word (L + 1)), Z w w' = ∑ g, (Pi.single 0 1 ᵥ* mpo T w w') g • Rh ↑g
      --> w' w : Word (L + 1 + 1)
      rw [succ, mpo_succ, ← vecMul_vecMul, ih]
      --> ⊢ ∑ g, (((Ut (unsnoc w').2)ᵀ * ∑ g, (Pi.single 0 1 ᵥ* mpo T (unsnoc w).1 (unsnoc w').1) g • Rh ↑g) * U (unsnoc w).2 * (Lh ↑g)ᵀ).trace • Rh ↑g = ∑ g, (Pi.single 0 1 ᵥ* mpo T (unsnoc w).1 (unsnoc w').1 ᵥ* T (L + 1) (unsnoc w).2 (unsnoc w').2) g • Rh ↑g
      generalize Pi.single 0 1 ᵥ* mpo T _ _ = v
      --> v : Leg → ℝ
      --> ⊢ ∑ g, (((Ut (unsnoc w').2)ᵀ * ∑ g, v g • Rh ↑g) * U (unsnoc w).2 * (Lh ↑g)ᵀ).trace • Rh ↑g = ∑ g, (v ᵥ* …) g • Rh ↑g
      simp [vecMul, dotProduct, col, mul_sum, sum_mul]
  have e : (𝕋 _ ^ 2) w' w = (jM 21 *ᵥ wall) ⬝ᵥ Z w w' *ᵥ jM 21 *ᵥ wall := by
    rw [sq, mul_apply, ← mirror_inv.bijective.sum_comp, sum_mulVec, dotProduct_sum]
    --> ⊢ ∑ i, 𝕋 (L + 1) w' (mirror i) * 𝕋 (L + 1) (mirror i) w = ∑ i, jM 21 *ᵥ wall ⬝ᵥ vecMulVec (wall ᵥ* mpo (fun x a b => Ut a * U b) w' i) (wall ᵥ* mpo (fun x a b => U a * Ut b) w i) *ᵥ jM 21 *ᵥ wall
    simp only [𝕋, submatrix_apply, id, layer_mirror w', mirror_mirror, vecMulVec_mulVec, smul_dotProduct,
      op_smul_eq_mul, dotProduct_comm (jM 21 *ᵥ wall), ← dotProduct_mulVec]
    --> ⊢ ∑ x, wall ⬝ᵥ (List.ofFn fun i => Ut (w' i) * U (x i)).prod *ᵥ jM 21 *ᵥ wall * layer (L + 1) x w = ∑ x, wall ⬝ᵥ mpo (fun x a b => Ut a * U b) w' x *ᵥ jM 21 *ᵥ wall * wall ⬝ᵥ mpo (fun x a b => U a * Ut b) w x *ᵥ jM 21 *ᵥ wall
    rfl
  --> e : (𝕋 (L + 1) ^ 2) w' w = jM 21 *ᵥ wall ⬝ᵥ Z w w' *ᵥ jM 21 *ᵥ wall
  rw [e, key, sum_mulVec, dotProduct_sum]
  --> ⊢ ∑ i, jM 21 *ᵥ wall ⬝ᵥ ((Pi.single 0 1 ᵥ* mpo T w w') i • Rh ↑i) *ᵥ jM 21 *ᵥ wall = …
  refine sum_congr rfl fun (g : Leg) _ => ?_
  --> g : Leg;  x✝ : g ∈ univ
  --> ⊢ jM 21 *ᵥ wall ⬝ᵥ ((Pi.single 0 1 ᵥ* mpo T w w') g • Rh ↑g) *ᵥ jM 21 *ᵥ wall = legsA wTab 2 0 w' w g * (cup (stK 2) *ᵥ wallB 2) g
  rw [smul_mulVec, dotProduct_smul]
  --> ⊢ (Pi.single 0 1 ᵥ* mpo T w w') g • (jM 21 *ᵥ wall ⬝ᵥ Rh ↑g *ᵥ jM 21 *ᵥ wall) = …
  refine congrArg _ (.trans ?_ ((C.st.2.2.2.2.2.1 g g.2).trans (.trans ?_ (cup_mulVec g (wallB 2)).symm)))
  --> ⊢ jM 21 *ᵥ wall ⬝ᵥ Rh ↑g *ᵥ jM 21 *ᵥ wall = ∑ y ∈ range 21, ∑ x ∈ range 21, stRh (↑g) x y * (stSg 21 y * stWall (stBar 21 y) * (stSg 21 x * stWall (stBar 21 x)))
  · rw [funext (jM_mulVec · wall)]
    --> ⊢ ((fun x => stSg 21 ↑x * wall (bar x)) ⬝ᵥ Rh ↑g *ᵥ fun x => stSg 21 ↑x * wall (bar x)) = …
    simp only [sum_range, dotProduct, mulVec, r, mul_sum, mul_left_comm _ (stRh ..), wall, val_bar]
  --> ⊢ stSg 34 ↑g * stWallB 2 (stMir 34 (stBar 34 ↑g)) = stSg 34 ↑g * wallB 2 (mir (bar g))
  · simp only [← val_bar, ← val_mir]; /-> ⊢ stSg 34 ↑g * stWallB 2 ↑(mir (bar g)) = stSg 34 ↑g * wallB 2 (mir (bar g)) -/ rfl

lemma pow_eq (hn : n < 3) (hL : 0 < L) (w' w : Word L) :
    (𝕋 L ^ n) (if n = 1 then mirror w' else w') w = legsA wTab n 0 w' w ⬝ᵥ cup _ *ᵥ wallB n := by
  obtain rfl | rfl | rfl : n = 0 ∨ n = 1 ∨ n = 2 := by omega
  --> ⊢ (𝕋 L ^ 0) (if 0 = 1 then mirror w' else w') w = legsA wTab 0 0 w' w ⬝ᵥ cup (stK 0) *ᵥ wallB 0
  · refine .trans ?_ (Fin.sum_univ_one _).symm
    --> ⊢ (𝕋 L ^ 0) (if 0 = 1 then mirror w' else w') w = legsA wTab 0 0 w' w 0 * (cup (stK 0) *ᵥ wallB 0) 0
    refine .trans ?_ (congrArg₂ (· * ·) (legs_zero 0 w' w) (cup_mulVec (d := 1) 0 _)).symm
    --> ⊢ … = (if 0 = 0 then 1 else eta L) w' w * (stSg 1 ↑0 * wallB 0 (mir (bar 0)))
    simp [st_zero, wallB, stWallB]
  --> ⊢ (𝕋 L ^ 1) (if 1 = 1 then mirror w' else w') w = legsA wTab 1 0 w' w ⬝ᵥ cup (stK 1) *ᵥ wallB 1
  · obtain ⟨L, rfl⟩ := Nat.exists_eq_add_one.2 hL
    --> hL : 0 < L + 1;  w' w : Word (L + 1)
    --> ⊢ (𝕋 (L + 1) ^ 1) (if 1 = 1 then mirror w' else w') w = legsA wTab 1 0 w' w ⬝ᵥ cup (stK 1) *ᵥ wallB 1
    let T (t : ℕ) : Leg → Leg → Matrix Edge Edge ℝ := column wTab 1 (if t = 0 then 0 else 2) 1
    have a (t) : T (t + 1) = _ := (column_eq hn).2.1.trans site_one.1
    --> a : ∀ (t : ℕ), T (t + 1) = fun h h' => U h * Ut h'
    have b (h h') : Pi.single 0 1 ᵥ* T 0 h h' = wall ᵥ* U h ᵥ* Ut h' := by
      rw [single_one_vecMul, show wall ᵥ* U h = fun o : Edge => stWU h o from funext fun o => by rw [stWU, sum_range]; rfl]; /-> ⊢ (T 0 h h').row 0 = (fun o => stWU ↑h ↑o) ᵥ* Ut h' -/ rfl
    show (𝕋 _ ^ 1) (mirror w') w = Pi.single 0 1 ᵥ* mpo T w w' ⬝ᵥ cup 21 *ᵥ wall
    --> ⊢ (𝕋 (L + 1) ^ 1) (mirror w') w = Pi.single 0 1 ᵥ* mpo T w w' ⬝ᵥ cup 21 *ᵥ wall
    rw [pow_one, 𝕋, submatrix_apply, mirror_mirror, layer, of_apply, dotProduct_mulVec, cup_wall.1]
    --> ⊢ wall ᵥ* (List.ofFn fun i => U (id w i) * Ut (w' i)).prod ⬝ᵥ jM 21 *ᵥ wall = Pi.single 0 1 ᵥ* mpo T w w' ⬝ᵥ jM 21 *ᵥ wall
    simp only [mpo, List.ofFn_succ, List.prod_cons, ← vecMul_vecMul, Fin.val_zero, Fin.val_succ, a, b, id]
  --> ⊢ (𝕋 L ^ 2) (if 2 = 1 then mirror w' else w') w = legsA wTab 2 0 w' w ⬝ᵥ cup (stK 2) *ᵥ wallB 2
  · obtain ⟨L, rfl⟩ := Nat.exists_eq_add_one.2 hL
    --> hL : 0 < L + 1;  w' w : Word (L + 1)
    --> ⊢ (𝕋 (L + 1) ^ 2) (if 2 = 1 then mirror w' else w') w = legsA wTab 2 0 w' w ⬝ᵥ cup (stK 2) *ᵥ wallB 2
    exact two_layers w' w

end
end Strip

end

section -- Strip.Sweep


/-! The energy of a closed sweep of arcs, in terms of their end points. -/
namespace Strip
noncomputable section
open Finset Matrix
open Ops (Tab Ten step unit)
open TN (tnIs)
open scoped Kronecker

variable {I J : Type} [Fintype I] [DecidableEq I] [Zero I] [Fintype J] [DecidableEq J] [Zero J] {c d m k n L : ℕ}

structure Split (M : Mod I) (k p : Matrix I I ℝ) : Prop where
  ad : ad M M k = 1 - p
  Q : ∀ r, p * M.Q r = 0 ∧ M.Q r * p = 0
  k : ∀ i, k 0 i = 0 ∧ k i 0 = 0

/-- `V` is trivial where `t = 1` and free elsewhere. -/
structure Free (V : Mod I) (t : I → ℝ) : Prop where
  ad : ad V V V.Nᵀ = 1 - diagonal t
  Q : ∀ r y x, V.Q r y x ≠ 0 → t y = 0 ∧ t x = 0

structure Table (c m k : ℕ) (W : Par → ℕ → ℕ → ℕ → ℝ) : Prop where
  arc : Arc (std c) ((std m).dag.tensor (std k)) fun s => of fun o h => W s h o.1 o.2
  row : ∀ s, s = 0 ∨ s = fin → (∀ o < k, W s 0 0 o = tnIs o 0) ∧ ∀ l < m, W s 0 l 0 = tnIs l 0
  col : ∀ h < c, W 0 h 0 0 = tnIs h 0

def tm (d : ℕ) (F : Ten I) : Matrix (I × Fin d) I ℝ := of fun o i => F o.2 i o.1
def Based (F : Ten I) : Prop := ∀ h b, F h b 0 = unit h b 0 ∧ F h 0 b = unit h 0 b

def pair (a : Matrix I I ℝ) (b : Matrix (Fin m) (Fin n) ℝ) (c : Matrix I I ℝ) (F X : Ten I) : ℝ :=
  ∑ y, ∑ y', ∑ h, ∑ l, ∑ x, ∑ x', a y y' * (b h l * (c x x' * (F h y x * X l y' x')))

def stepE (V : Mod I) (W : Tab) (F Y : Ten I) : ℝ :=
  let T : Matrix (Fin W.nh) (Fin W.nl) ℝ := mat (W.w · · 0)
  pair (single 0 0 1) ((std W.nh).N * T) 1 F Y + pair (single 0 0 1) (P0 W.nh * T) V.N F Y

def endE (V V' : Mod I) (t : I → ℝ) (d : ℕ) (Y Z : Ten I) : ℝ :=
  pair V.P (cup d * (std d).Nᵀ) 1 Y Z + pair (V.P * V.N) (cup d * P0 d) 1 Y Z + pair (V.P * diagonal t) (cup d * P0 d) V'.N Y Z

def closed (V : Mod I) (d : ℕ) (Y Z : Ten I) : ℝ := pair V.P (cup d) 1 Y fun o => (Z o)ᵀ

variable {V V' M M' : Mod I} {t : I → ℝ}

lemma Free.dag (h : Free V t) : Free V.dag t :=
  ⟨by rw [Mod.dag_N, ad_transpose, h.ad]; simp, fun r y x e => (h.Q r.rev x y (neg_ne_zero.1 e)).symm⟩

lemma Free.split [v : V.Vac] (h : Free V t) : Split V V.Nᵀ (diagonal t) :=
  ⟨h.ad, fun r => by constructor <;> ext y x <;> have := h.Q r y x <;> simp <;> tauto, by simp [Mod.N, mul_apply, v.Q]⟩

lemma Free.tensor [V.Vac] [V.Lawful] (h : Free V t) (d) [s : Standard d] [NeZero d] :
    Split (V.tensor (std d)) (1 ⊗ₖ (std d).Nᵀ + V.Nᵀ ⊗ₖ P0 d) (diagonal t ⊗ₖ P0 d) :=
  have a : Split (std d) _ (P0 d) := Free.split ⟨s.ad_NT, fun r y x e => by simp [s.Q_free r y x e]⟩
  ⟨by rw [ad_split h.ad, P0, diagonal_kronecker_diagonal],
    by simp [Mod.tensor, mul_add, add_mul, ← mul_kronecker_mul, a.Q, h.split.Q], by simp [-transpose_apply, a.k, h.split.k]⟩

lemma Arc.potential {N : Mod J} [N.Lawful] {f k p k' p'} (h : Arc M N f) (e : f 0 = single 0 0 1) (a : Split N k p)
    (b : Split M k' p') : ad M N (k * f fin + p * (f fin * k')) = f fin - f 0 := by
  have c := ((h.hom 1).sub (h.hom 0)).exact a.ad b.ad
  --> c : (ad M N) (k * (f (1, 0) - f (0, 0)) + p * ((f (1, 0) - f (0, 0)) * k')) = f (1, 0) - f (0, 0) - p * ((f (1, 0) - f (0, 0)) * p')
  have d : p * ((f fin - f 0) * p') = 0 := by
    simp [← h.ad_en, ad_apply, Mod.N, Matrix.add_mul, Matrix.sub_mul, Matrix.mul_assoc, b.Q, slide (a.Q _).1]
  have : k * f 0 = 0 ∧ f 0 * k' = 0 := by constructor <;> ext <;> simp [e, mul_apply, single_apply, ite_and, a.k, b.k]
  rw [← Prod.zero_eq_mk, d] at c
  --> c : (ad M N) (k * (f (1, 0) - f 0) + p * ((f (1, 0) - f 0) * k')) = f (1, 0) - f 0 - 0
  simpa only [Matrix.mul_sub, Matrix.sub_mul, this, sub_zero] using c

lemma Vec.potential [M.Lawful] {x k p} (h : Vec M x) (e : x 0 = Pi.single 0 1) (a : Split M k p) :
    M.N *ᵥ k *ᵥ x fin = x fin - Pi.single 0 1 := by
  have := Arc.potential h (by ext; simp [e, single_apply, Pi.single_apply, eq_comm]) a (k' := 0) (p' := 1)
    (by constructor <;> simp [triv])
  --> this : (ad (triv Unit) M) ((k * of fun i x_1 => x fin i) + p * ((of fun i x_1 => x fin i) * 0)) = (of fun i x_1 => x fin i) - of fun i x_1 => x 0 i
  rw [Matrix.mul_zero, Matrix.mul_zero, add_zero, e] at this
  --> this : (ad (triv Unit) M) (k * of fun i x_1 => x fin i) = (of fun i x_1 => x fin i) - of fun i x => Pi.single 0 1 i
  exact funext (congrFun₂ ((ad_vec (k *ᵥ x fin)).symm.trans this) · ())

lemma Arc.en_split {N : Mod J} [N.Lawful] [v : N.Vac] {f g k p k' p'} (h : Arc M N f) (h' : Arc N M g) (e : f 0 = single 0 0 1)
    (e' : g 0 = single 0 0 1) (a : Split N k p) (b : Split M k' p') :
    en (fun s => N.str (f s * g s)) = en (g · 0 0) + en (f · 0 0) + N.str ((k * f fin + p * (f fin * k')) * g fin) := by
  rw [h.en_str h' (h.potential e a b), e, e', Matrix.mul_sub]
  --> ⊢ N.str (single 0 0 1 * enM g) + N.str (enM f * single 0 0 1) + N.str ((k * f fin + p * (f fin * k')) * g fin - (k * f fin + p * (f fin * k')) * single 0 0 1) = …
  simp [Mod.str_apply, mul_sub, mul_apply, single_apply, ite_and, v.q, enM, a.k, b.k]

lemma tm_unit [NeZero d] : tm (I := I) d unit = single 0 0 1 := by
  ext o i; /-> o : I × Fin d;  i : I  ⊢ tm d unit o i = single 0 0 1 o i -/ by_cases e : o.2 = 0 <;> simp [tm, unit, e, Ne.symm, single_apply, Prod.ext_iff, and_comm]

lemma based_unit : Based (I := I) unit := fun _ _ => ⟨rfl, rfl⟩

lemma Based.col [NeZero d] {F : Ten I} (h : Based F) : (tm d F · 0) = Pi.single 0 1 :=
  funext fun o => (h _ _).2.trans ((congrFun₂ tm_unit o 0).trans (by simp [single_apply, Pi.single_apply, eq_comm]))

lemma Based.mulVec {F : Ten I} (h : Based F) (o) : F o *ᵥ Pi.single 0 1 = if o = 0 then Pi.single 0 1 else 0 := by
  ext; /-> x✝ : I  ⊢ (F o *ᵥ Pi.single 0 1) x✝ = (if o = 0 then Pi.single 0 1 else 0) x✝ -/ by_cases e : o = 0 <;> simp [h _ _, unit, e, single_apply, Pi.single_apply, eq_comm (a := (0 : I))]

lemma step_unit [NeZero c] [NeZero m] [NeZero k] {F : Ten I} {W : ℕ → ℕ → ℕ → ℝ} (h : Based F)
    (e : ∀ o < k, W 0 0 o = tnIs o 0) : step ⟨c, m, k, W⟩ F unit = unit := by
  have (o l : ℕ) : F o * (unit l)ᵀ = if l = 0 then unit o else 0 := by
    ext; by_cases a : l = 0 <;> by_cases b : o = 0 <;> simp [unit, a, b, mul_apply, single_apply, ite_and, h _ _]
    --> i✝ j✝ : I;  a : l = 0;  b : o = 0
    --> ⊢ (if 0 = j✝ then if 0 = i✝ then 1 else 0 else 0) = if 0 = i✝ then if 0 = j✝ then 1 else 0 else 0
    grind
  ext o : 1
  --> o : ℕ  ⊢ step { nh := c, nl := m, no := k, w := W } F unit o = unit o
  simp only [step, this]
  --> ⊢ (if o < k then ∑ x ∈ range c, ∑ x_1 ∈ range m, W x x_1 o • if x_1 = 0 then unit x else 0 else 0) = unit o
  by_cases a : o = 0 <;> simp +contextual [a, unit_apply, Nat.pos_of_neZero, e, tnIs_eq]

lemma sum_shuffle {α β : Type} [Fintype α] [Fintype β] {u : α → ℝ} {v : β → ℝ} (f : α → β) (g : β → α)
    (h : ∀ x, u x = v (f x)) (a : g.LeftInverse f := by exact fun _ => rfl) (b : g.RightInverse f := by exact fun _ => rfl) :
    ∑ x, u x = ∑ y, v y := Fintype.sum_equiv ⟨f, g, a, b⟩ u v h

def State (M M' : Mod I) (d : ℕ) (Y : Par → Ten I) (e : ℝ) : Prop :=
  (Arc M (M'.tensor (std d)) fun s => tm d (Y s)) ∧ Y 0 = unit ∧ en (Y · 0 0 0) = e

variable [V.Lawful] [V.Vac] [M.Vac] [M'.Vac] [M'.Lawful] {F Y Z : Par → Ten I} {W : Par → ℕ → ℕ → ℕ → ℝ}

lemma State.step [NeZero c] [NeZero m] [NeZero k] [Standard c] [Standard m] [Standard k] {e} (hy : State M' V.dag m Y e)
    (hV : Free V t) (hw : Table c m k W) (hf : Arc M (V.tensor (std c)) fun s => tm c (F s)) (f0 : Based (F 0)) :
    State M M'.dag k (fun s => step ⟨c, m, k, W s⟩ (F s) (Y s))
      (en (W · 0 0 0) + e + en (F · 0 0 0) + stepE V ⟨c, m, k, W fin⟩ (F fin) (Y fin)) := by
  obtain ⟨hy, y0, rfl⟩ := hy
  --> hy : Arc M' (V.dag.tensor (std m)) fun s => tm m (Y s);  y0 : Y 0 = unit
  --> ⊢ State M M'.dag k … ((((en fun x => W x 0 0 0) + en fun x => Y x 0 0 0) + en fun x => F x 0 0 0) + …)
  refine ⟨(hw.arc.step hf hy).congr fun s o i => by simp only [tm, of_apply, step_eq, Matrix.sum_apply]; /-> s : Par;  o : I × Fin k;  i : I  ⊢ ∑ x, ∑ c_1, (W s ↑x ↑c_1 ↑o.2 • (F s ↑x * (Y s ↑c_1)ᵀ)) i o.1 = ∑ h, ∑ l, W s ↑h ↑l ↑o.2 * ∑ x, F s (↑h) i x * Y s (↑l) o.1 x -/ rfl,
    by simp only [y0, step_unit f0 (hw.row 0 (.inl rfl)).1], ?_⟩
  --> ⊢ (en fun x => … x 0 0 0) = … + …
  obtain ⟨T, e⟩ : ∃ T : Par → Matrix (Fin c) (Fin m) ℝ, T = fun s => mat (W s · · 0) := ⟨_, rfl⟩
  have a : Arc (std m) (std c).dag T := e ▸ ((std m).dag_dag ▸ (hw.arc.pick .refl .inl).transpose :)
  have r (s) (hs : s = 0 ∨ s = fin) : T s 0 = Pi.single 0 1 := by ext l; /-> l : Fin m  ⊢ T s 0 l = Pi.single 0 1 l -/ simp [e, mat, hw.row s hs, tnIs_eq, Pi.single_apply]
  have b : Vec (std m) fun s l => Y s l 0 0 := hy.pick .vac .inr
  have b0 : (fun l : Fin m => Y 0 l 0 0) = Pi.single 0 1 := by ext l; /-> l : Fin m  ⊢ Y 0 (↑l) 0 0 = Pi.single 0 1 l -/ by_cases e : l = 0 <;> simp [y0, unit, e]
  have p := b.en_dot a.row b0 (r 0 (.inl rfl)) (b0 ▸ b.N_en)
  --> p : (en fun s => T s 0 ⬝ᵥ fun l => Y s (↑l) 0 0) = ((en fun x => T x 0 0) + en fun x => Y x (↑0) 0 0) + (T fin 0 - Pi.single 0 1) ⬝ᵥ fun i => en fun x => Y x (↑i) 0 0
  rw [r fin (.inr rfl), sub_self, zero_dotProduct, add_zero] at p
  --> p : (en fun s => T s 0 ⬝ᵥ fun l => Y s (↑l) 0 0) = (en fun x => T x 0 0) + en fun x => Y x (↑0) 0 0
  have y : Vec (V.tensor (std c)).dag fun s o => T s o.2 ⬝ᵥ (Y s · 0 o.1) := by
    rw [Mod.dag_tensor]
    --> ⊢ Vec (V.dag.tensor (std c).dag) fun s o => T s o.2 ⬝ᵥ fun x => Y s (↑x) 0 o.1
    exact ((a.one_kron V.dag).mulVec hy.col).congr (by simp [mulVec, dotProduct, Fintype.sum_prod_type, one_apply, tm])
  refine (congrArg en (funext fun s => ?_)).trans ((hf.col.en_dot y f0.col ?_ (hf.col.potential f0.col (hV.tensor c))).trans
    (congrArg₂ (· + _ + ·) (p.trans (e ▸ rfl)) ?_))
  --> s : Par  ⊢ … s 0 0 0 = (fun o => T s o.2 ⬝ᵥ fun x => Y s (↑x) 0 o.1) ⬝ᵥ fun o => tm c (F s) o 0
  · simp [Ops.step, Nat.pos_of_neZero, sum_range, Matrix.sum_apply, mul_apply, dotProduct, Fintype.sum_prod_type_right,
      mul_sum, sum_comm (γ := I), tm, e, mat, mul_comm, mul_assoc]
  --> ⊢ (fun o => T 0 o.2 ⬝ᵥ fun x => Y 0 (↑x) 0 o.1) = Pi.single 0 1
  · ext o
    --> o : I × Fin c  ⊢ (T 0 o.2 ⬝ᵥ fun x => Y 0 (↑x) 0 o.1) = Pi.single 0 1 o
    rw [dotProduct, Fintype.sum_eq_single 0] <;>
      simp +contextual [y0, unit, e, mat, hw.col, tnIs_eq, single_apply, Pi.single_apply, Prod.ext_iff, ite_and, eq_comm (a := (0 : I))]
  --> ⊢ (((fun o => T fin o.2 ⬝ᵥ fun x => Y fin (↑x) 0 o.1) - Pi.single 0 1) ⬝ᵥ (kroneckerMap (fun x1 x2 => x1 * x2) 1 (std c).Nᵀ + kroneckerMap (fun x1 x2 => x1 * x2) V.Nᵀ (P0 c)) *ᵥ fun o => tm c (F fin) o 0) = …
  · rw [sub_dotProduct, single_one_dotProduct, mulVec, funext fun i => ((hV.tensor c).k i).1, zero_dotProduct', sub_zero,
      add_mulVec, dotProduct_add, stepE, ← congrFun e fin]
    --> ⊢ ((… ⬝ᵥ … *ᵥ fun o => tm c (F fin) o 0) + (fun o => T fin o.2 ⬝ᵥ fun x => Y fin (↑x) 0 o.1) ⬝ᵥ … *ᵥ fun o => tm c (F fin) o 0) = pair (single 0 0 1) ((std ….nh).N * T fin) 1 (F fin) (Y fin) + pair (single 0 0 1) (P0 { nh := c, nl := m, no := k, w := W fin }.nh * T fin) V.N (F fin) (Y fin)
    have (A : Matrix I I ℝ) (B : Matrix (Fin c) (Fin c) ℝ) : (fun o => T fin o.2 ⬝ᵥ (Y fin · 0 o.1)) ⬝ᵥ (A ⊗ₖ B) *ᵥ (tm c (F fin) · 0) =
        pair (single 0 0 1) (Bᵀ * T fin) Aᵀ (F fin) (Y fin) := by
      simp only [pair, single_apply, ite_and, ite_mul, zero_mul, sum_ite_irrel, sum_const_zero, Fintype.sum_ite_eq]
      --> ⊢ … = ∑ x, ∑ x_1, ∑ x_2, ∑ x_3, 1 * ((Bᵀ * T fin) x x_1 * (Aᵀ x_2 x_3 * (F fin (↑x) 0 x_2 * Y fin (↑x_1) 0 x_3)))
      simp only [dotProduct, mulVec, mul_apply, mul_sum, sum_mul, ← Fintype.sum_prod_type', kroneckerMap_apply, transpose_apply, tm, of_apply]
      --> ⊢ ∑ x, T fin x.1.2 x.2.2 * Y fin (↑x.2.2) 0 x.1.1 * (A x.1.1 x.2.1.1 * B x.1.2 x.2.1.2 * F fin (↑x.2.1.2) 0 x.2.1.1) = ∑ x, 1 * (B x.2.2.2.2 x.1 * T fin x.2.2.2.2 x.2.1 * (A x.2.2.2.1 x.2.2.1 * (F fin (↑x.1) 0 x.2.2.1 * Y fin (↑x.2.1) 0 x.2.2.2.1)))
      exact sum_shuffle (fun ((y, g), (x, h), l) => (h, l, x, y, g)) (fun (h, l, x, y, g) => ((y, g), (x, h), l)) fun _ => by ring
    simp only [this, transpose_one, transpose_transpose, P0, diagonal_transpose]

lemma State.closed [NeZero d] [Standard 1] [h : Standard d] {e e'} (hy : State V.dag M' d Y e) (hz : State M' V.dag d Z e') (hV : Free V t)
    (hM : Free M' t) (μ : Table 1 d d fun _ _ l o => tnIs o (stMir d l)) :
    en (fun s => closed V d (Y s) (Z s)) = e + e' + endE V M' t d (Y fin) fun o => (Z fin o)ᵀ := by
  obtain ⟨hy, y0, rfl⟩ := hy
  --> hy : Arc V.dag (M'.tensor (std d)) fun s => tm d (Y s);  y0 : Y 0 = unit
  --> ⊢ … = (en fun x => Y x 0 0 0) + e' + …
  obtain ⟨hz, z0, rfl⟩ := hz
  --> hz : Arc M' (V.dag.tensor (std d)) fun s => tm d (Z s);  z0 : Z 0 = unit
  --> ⊢ … = ((en fun x => Y x 0 0 0) + en fun x => Z x 0 0 0) + …
  let g (Y : Ten I) : Matrix I (I × Fin d) ℝ := of fun c o => (cup d *ᵥ (Y · o.1 c)) o.2
  have a := (((Arc.const (Hom.one.tensor h.j_hom)).mul μ.arc).step (.const (Emb.inl (M := M'.dag)).inn) (M'.dag_dag.symm ▸ hy)).transpose
  --> a : Arc (V.dag.dag.tensor (std d).dag).dag M'.dag.dag fun s => (of fun o i => ∑ h, ∑ l, (kroneckerMap (fun x1 x2 => x1 * x2) 1 (jM d) * of fun o h => tnIs (↑o.2) (stMir d ↑o.1)) (l, o.2) h * ∑ x, submatrix 1 id (fun x => (x, 0)) (x, h) i * tm d (Y s) (x, l) o.1)ᵀ
  simp only [Mod.dag_tensor, Mod.dag_dag] at a
  --> a : Arc (V.dag.tensor (std d)) M' …
  replace a := a.congr (f' := fun s => g (Y s)) fun s c o => by
    --> s : Par;  c : I;  o : I × Fin d
    --> ⊢ g (Y s) c o = (of fun o i => ∑ h, ∑ l, (kroneckerMap (fun x1 x2 => x1 * x2) 1 (jM d) * of fun o h => tnIs (↑o.2) (stMir d ↑o.1)) (l, o.2) h * ∑ x, submatrix 1 id (fun x => (x, 0)) (x, h) i * tm d (Y s) (x, l) o.1)ᵀ c o
    simp [g, mulVec, dotProduct, mul_apply, Fintype.sum_prod_type, ← val_mir, tnIs_fin, one_apply, cup, tm]
  --> a : Arc (V.dag.tensor (std d)) M' fun s => g (Y s)
  have g0 : g (Y 0) = single 0 0 1 := by
    ext c o
    --> c : I;  o : I × Fin d  ⊢ g (Y 0) c o = single 0 0 1 c o
    by_cases e : o.2 = 0 <;> simp [g, cup_mulVec, y0, unit, e, st_zero, single_apply, Prod.ext_iff, and_comm, Ne.symm,
      mir_inv.eq_iff, Function.Involutive.eq_iff bar_bar]
  have key (A B C Y Z) : (V.dag.tensor (std d)).str ((A ⊗ₖ B : Matrix (I × Fin d) (I × Fin d) ℝ) * (tm d Z * (C : Matrix I I ℝ)ᵀ) * g Y) =
      pair (V.P * A) (cup d * B) C Y fun o => (Z o)ᵀ := by
    rw [Mod.str_apply, show cup d = (cup d)ᵀ * (std d).P by simpa using congrArg transpose cap_eq]
    --> ⊢ ∑ i, sg ((V.dag.tensor (std d)).q i) * … i i = pair (V.P * A) ((cup d)ᵀ * (std d).P * B) C Y fun o => (Z o)ᵀ
    simp only [pair, Mod.P, diagonal_mul, mul_apply (N := B), mul_diagonal]
    --> ⊢ … = ∑ x, ∑ x_1, ∑ x_2, ∑ x_3, ∑ x_4, ∑ x_5, sg (V.q x) * A x x_1 * ((∑ x, (cup d)ᵀ x_2 x * sg ((std d).q x) * B x x_3) * (C x_4 x_5 * (Y (↑x_2) x x_4 * (Z ↑x_3)ᵀ x_1 x_5)))
    simp only [g, dotProduct, mulVec, mul_apply, mul_sum, sum_mul, ← Fintype.sum_prod_type', kroneckerMap_apply, transpose_apply,
      tm, of_apply, Mod.dag, Mod.tensor, sg_add]
    exact sum_shuffle (fun ((b, m), c, l, (b', m'), c') => (b, b', l, m', c, c', m))
      (fun (b, b', l, m', c, c', m) => ((b, m), c, l, (b', m'), c')) fun _ => by ring
  refine .trans ?_ ((hz.en_split a (z0 ▸ tm_unit) g0 (hV.dag.tensor d) hM.split).trans (congrArg₂ (· + ·) ?_ ?_))
  --> ⊢ (en fun s => Strip.closed V d (Y s) (Z s)) = en fun s => (V.dag.tensor (std d)).str (tm d (Z s) * g (Y s))
  · exact congrArg en (funext fun s => by simpa [Strip.closed] using (key 1 1 1 (Y s) (Z s)).symm)
  --> ⊢ ((en fun x => g (Y x) 0 0) + en fun x => tm d (Z x) 0 0) = (en fun x => Y x 0 0 0) + en fun x => Z x 0 0 0
  · simp [g, cup_mulVec, st_zero, tm]
  --> ⊢ (V.dag.tensor (std d)).str (((kroneckerMap (fun x1 x2 => x1 * x2) 1 (std d).Nᵀ + kroneckerMap (fun x1 x2 => x1 * x2) V.dag.Nᵀ (P0 d)) * tm d (Z fin) + kroneckerMap (fun x1 x2 => x1 * x2) (diagonal t) (P0 d) * (tm d (Z fin) * M'.Nᵀ)) * g (Y fin)) = …
  · have (A : Matrix I I ℝ) (B) := key A B 1
    --> this : ∀ (A : Matrix I I ℝ) (B : Matrix (Fin d) (Fin d) ℝ) (Y Z : Ten I), (V.dag.tensor (std d)).str (kroneckerMap (fun x1 x2 => x1 * x2) A B * (tm d Z * 1ᵀ) * g Y) = pair (V.P * A) (cup d * B) 1 Y fun o => (Z o)ᵀ
    simp only [transpose_one, Matrix.mul_one] at this
    --> this : ∀ (A : Matrix I I ℝ) (B : Matrix (Fin d) (Fin d) ℝ) (Y Z : Ten I), (V.dag.tensor (std d)).str (… * tm d Z * g Y) = …
    simp only [Matrix.add_mul, str_add, key, this, endE, mul_one, Mod.dag_N, transpose_transpose]

def Good (M V : Mod I) (F : Par → Ten I) : Prop := Based (F 0) ∧ Arc M (V.tensor (std 34)) fun s => tm 34 (F s)

def dagFrom (V : Mod I) (c t : ℕ) : Mod I := if t < c then V else V.dag
instance : (dagFrom V c n).Lawful := by unfold dagFrom; /-> ⊢ (if n < c then V else V.dag).Lawful -/ split <;> infer_instance
instance : (dagFrom V c n).Vac := by unfold dagFrom; /-> ⊢ (if n < c then V else V.dag).Vac -/ split <;> infer_instance

variable [Wall]

def legDim (L t : ℕ) : ℕ := if L % 2 = 0 ∧ L ≤ t then 1 else 34
def midDim (n L t : ℕ) : ℕ := if t = 0 then 1 else if t % 2 = 0 ∨ L % 2 = 0 ∧ L ≤ t then stK n else stI n

lemma dim_at (hL : 2 ≤ L) (t : ℕ) : wDim (stAt n 2 L t) 0 = legDim L t ∧ wDim (stAt n 2 L t) 1 = midDim n L t ∧
    wDim (stAt n 2 L t) 2 = midDim n L (t + 1) := by
  simp only [stAt, Nat.reduceEqDiff, if_false]
  --> ⊢ wDim (12 * n + if t = 0 then 0 else if L % 2 = 0 ∧ L ≤ t then 3 else if t % 2 = 0 then 2 else 6) 0 = legDim L t ∧ wDim (12 * n + if t = 0 then 0 else if L % 2 = 0 ∧ L ≤ t then 3 else if t % 2 = 0 then 2 else 6) 1 = midDim n L t ∧ wDim (12 * n + if t = 0 then 0 else if L % 2 = 0 ∧ L ≤ t then 3 else if t % 2 = 0 then 2 else 6) 2 = midDim n L (t + 1)
  split_ifs <;> simp [wDim, Nat.mul_add_div, legDim, midDim] <;> grind

def run (W : ℕ → ℕ → ℕ → ℕ → ℝ) (n L : ℕ) : (ℕ → Ten I) → ℕ → Ten I := sweep fun t => tabOf W (stAt n 2 L t)

variable [C : Checked]

lemma standard_dim (d) (h : d = 1 ∨ d = 21 ∨ d = 34 := by grind [legDim, midDim, stK, stI]) : Standard d ∧ NeZero d := by
  obtain rfl | rfl | rfl := h <;> constructor <;> infer_instance

lemma sweep_state (hV : Free V t) (hn : n < 2) (hL : 2 ≤ L) {W : Par → ℕ → ℕ → ℕ → ℕ → ℝ} {F : Par → ℕ → Ten I}
    (hW : ∀ w, w / 12 = n → w % 12 ∈ [0, 2, 3, 6] → Table (wDim w 0) (wDim w 1) (wDim w 2) (W · w)) (N : ℕ) (hN : N ≤ c + 2)
    (hF : ∀ t < N, Good (dagFrom V c t) V (F · t)) :
    State (dagFrom V (c + 1) N) (dagFrom V (c + 2) N).dag (midDim n L N) (fun s => run (W s) n L (F s) N)
      (∑ t ∈ range N, (en (W · (stAt n 2 L t) 0 0 0) + en (F · t 0 0 0)
        + stepE V (tabOf (W fin) (stAt n 2 L t)) (F fin t) (run (W fin) n L (F fin) t))) := by
  induction N with
  --> hN : 0 ≤ c + 2;  hF : ∀ t < 0, Good (dagFrom V c t) V fun x => F x t
  --> ⊢ State (dagFrom V (c + 1) 0) (dagFrom V (c + 2) 0).dag (midDim n L 0) (fun s => run (W s) n L (F s) 0) (∑ t ∈ range 0, …)
  | zero => exact show State _ _ 1 _ _ from ⟨(Arc.const .single).congr fun _ => congrFun₂ tm_unit, rfl, en_const _⟩
  | succ N ih =>
    --> ih : N ≤ c + 2 → (∀ t < N, Good (dagFrom V c t) V fun x => F x t) → State (dagFrom V (c + 1) N) (dagFrom V (c + 2) N).dag (midDim n L N) (fun s => run (W s) n L (F s) N) (∑ t ∈ range N, (((en fun x => W x (stAt n 2 L t) 0 0 0) + en fun x => F x t 0 0 0) + stepE V (tabOf (W fin) (stAt n 2 L t)) (F fin t) (run (W fin) n L (F fin) t)))
    --> hN : N + 1 ≤ c + 2;  hF : ∀ t < N + 1, Good (dagFrom V c t) V fun x => F x t
    --> ⊢ State (dagFrom V (c + 1) (N + 1)) (dagFrom V (c + 2) (N + 1)).dag (midDim n L (N + 1)) (fun s => run (W s) n L (F s) (N + 1)) (∑ t ∈ range (N + 1), …)
    obtain ⟨⟨_, _⟩, ⟨_, _⟩, _, _⟩ :=
      And.intro (standard_dim (legDim L N)) (And.intro (standard_dim (midDim n L N)) (standard_dim (midDim n L (N + 1))))
    --> left✝² : Standard (legDim L N);  right✝² : NeZero (legDim L N);  left✝¹ : Standard (midDim n L N)
    --> right✝¹ : NeZero (midDim n L N);  left✝ : Standard (midDim n L (N + 1))
    --> right✝ : NeZero (midDim n L (N + 1))
    have y := ih (by omega) fun t h => hF t (by omega)
    --> y : State (dagFrom V (c + 1) N) (dagFrom V (c + 2) N).dag (midDim n L N) (fun s => run (W s) n L (F s) N) (∑ t ∈ range N, (((en fun x => W x (stAt n 2 L t) 0 0 0) + en fun x => F x t 0 0 0) + stepE V (tabOf (W fin) (stAt n 2 L t)) (F fin t) (run (W fin) n L (F fin) t)))
    have w := hW (stAt n 2 L N) (by grind [stAt]) (by grind [stAt])
    --> w : Table (wDim (stAt n 2 L N) 0) (wDim (stAt n 2 L N) 1) (wDim (stAt n 2 L N) 2) fun x => W x (stAt n 2 L N)
    obtain ⟨⟨p, q, r⟩, f0, f⟩ := And.intro (dim_at (n := n) hL N) (hF N N.lt_succ_self)
    --> p : wDim (stAt n 2 L N) 0 = legDim L N;  q : wDim (stAt n 2 L N) 1 = midDim n L N
    --> r : wDim (stAt n 2 L N) 2 = midDim n L (N + 1);  f0 : Based ((fun x => F x N) 0)
    --> f : Arc (dagFrom V c N) (V.tensor (std 34)) fun s => tm 34 ((fun x => F x N) s)
    rw [p, q, r] at w
    --> w : Table (legDim L N) (midDim n L N) (midDim n L (N + 1)) fun x => W x (stAt n 2 L N)
    rw [show dagFrom V (c + 2) N = V from if_pos hN] at y
    --> y : State (dagFrom V (c + 1) N) V.dag (midDim n L N) (fun s => run (W s) n L (F s) N) …
    convert y.step hV w (M := dagFrom V c N) (F := (F · N)) ?_ f0 using 1
    --> ⊢ dagFrom V (c + 1) (N + 1) = dagFrom V c N
    · simp [dagFrom]
    --> ⊢ (dagFrom V (c + 2) (N + 1)).dag = (dagFrom V (c + 1) N).dag
    · simp [dagFrom]
    --> ⊢ … = fun s => step { nh := legDim L N, nl := midDim n L N, no := midDim n L (N + 1), w := W s (stAt n 2 L N) } (F s N) (run (W s) n L (F s) N)
    · simp only [run, sweep, tabOf, p, q, r]
    --> ⊢ ∑ t ∈ range (N + 1), … = ((en fun x => W x (stAt n 2 L N) 0 0 0) + ∑ t ∈ range N, (((en fun x => W x (stAt n 2 L t) 0 0 0) + en fun x => F x t 0 0 0) + stepE V (tabOf (W fin) (stAt n 2 L t)) (F fin t) (run (W fin) n L (F fin) t)) + en fun x => F x N 0 0 0) + stepE V { nh := legDim L N, nl := midDim n L N, no := midDim n L (N + 1), w := W fin (stAt n 2 L N) } (F fin N) (run (W fin) n L (F fin) N)
    · simp only [sum_range_succ, tabOf, p, q, r]; ring
    --> ⊢ Arc (dagFrom V c N) (V.tensor (std (legDim L N))) fun s => tm (legDim L N) (F s N)
    · by_cases h : L % 2 = 0 ∧ L ≤ N
      --> h : L % 2 = 0 ∧ L ≤ N
      · rw [legDim, if_pos h]
        --> ⊢ Arc (dagFrom V c N) (V.tensor (std 1)) fun s => tm 1 (F s N)
        have : std 1 = triv _ := by ext <;> simp [Subsingleton.elim _ (0 : Fin 1), Mod.Vac.q, Mod.Vac.Q, Mod.Vac.F]
        --> this : std 1 = triv (Fin 1)
        rw [this]; /-> ⊢ Arc (dagFrom V c N) (V.tensor (triv (Fin 1))) fun s => tm 1 (F s N) -/ exact (f.pick .refl (Emb.refl.tensor .vac)).congr (by simp [tm])
      --> h : ¬(L % 2 = 0 ∧ L ≤ N)
      · rwa [legDim, if_neg h]

lemma table_const (w : ℕ) (hw : w ∈ [0, 2, 3, 6, 15]) : Table (wDim w 0) (wDim w 1) (wDim w 2) fun _ => wTab w := by
  obtain ⟨p, q, a⟩ := (C.st.2.2.2.2.2.2.2.2.2.1 w (by grind)).resolve_left (by simp at hw; /-> hw : w = 0 ∨ w = 2 ∨ w = 3 ∨ w = 6 ∨ w = 15  ⊢ ¬(w ≠ 0 ∧ w ≠ 2 ∧ w ≠ 3 ∧ w ≠ 6 ∧ w ≠ 15) -/ omega)
  --> p : ∀ o < wDim w 2, wTab w 0 0 o = tnIs o 0;  q : ∀ l < wDim w 1, wTab w 0 l 0 = tnIs l 0
  replace a (o : Fin _ × Fin _) (h : Fin _) := a h h.2 _ o.1.2 _ o.2.2
  simp only [sum_range, ← sg_std] at a
  refine ⟨.const ⟨fun o h e => ?_, fun r => Matrix.ext fun o h => (tensor_Q_mul ..).trans ((a o h).2.1 r r.2),
    Matrix.ext fun o h => (tensor_F_mul ..).trans (a o h).2.2⟩, fun _ _ => ⟨p, q⟩, fun h e => ?_⟩
  --> o : Fin (wDim w 1) × Fin (wDim w 2);  h : Fin (wDim w 0)
  --> e : of (fun o h => wTab w ↑h ↑o.1 ↑o.2) o h ≠ 0
  --> ⊢ ((std (wDim w 1)).dag.tensor (std (wDim w 2))).q o = (std (wDim w 0)).q h
  · have := (a o h).1.resolve_left e
    --> this : stQ1 (wDim w 1) ↑o.1 + stQ1 (wDim w 2) ↑o.2 = stQ1 (wDim w 0) ↑h + 1
    simp only [Mod.tensor, Mod.dag, std]; /-> ⊢ ↑(stQ1 (wDim w 1) ↑o.1) - 1 + (↑(stQ1 (wDim w 2) ↑o.2) - 1) = ↑(stQ1 (wDim w 0) ↑h) - 1 -/ omega
  --> h : ℕ;  e : h < wDim w 0  ⊢ wTab w h 0 0 = tnIs h 0
  clear a
  fin_cases hw <;> try first | rfl | cases Nat.lt_one_iff.1 e; rfl
  --> p : ∀ o < wDim 6 2, wTab 6 0 0 o = tnIs o 0;  q : ∀ l < wDim 6 1, wTab 6 0 l 0 = tnIs l 0
  --> e : h < wDim 6 0  ⊢ wTab 6 h 0 0 = tnIs h 0
  exact (jM_comm (⟨h, e⟩ : Leg) 0).trans (q h e)

def lifted (u : Leg → Matrix Edge Edge ℝ) (ω : Edge → ℝ) (w h l o : ℕ) : ℝ :=
  if e : h < 34 ∧ l < 21 ∧ o < 21 ∧ w ∈ [12, 14, 18] then
    (if w = 12 then ω ᵥ* u ⟨h, e.1⟩ else u ⟨h, e.1⟩ ⟨l, e.2.1⟩) ⟨o, e.2.2.1⟩ else wTab w h l o

lemma lifted_U : lifted U wall = wTab := by
  ext w h l o
  --> w h l o : ℕ  ⊢ lifted U wall w h l o = wTab w h l o
  refine dite_eq_right_iff.2 fun ⟨_, _, _, e⟩ => ?_
  --> x✝ : h < 34 ∧ l < 21 ∧ o < 21 ∧ w ∈ [12, 14, 18];  left✝² : h < 34;  left✝¹ : l < 21;  left✝ : o < 21
  --> e : w ∈ [12, 14, 18]  ⊢ (if w = 12 then wall ᵥ* U ⟨h, ⋯⟩ else U ⟨h, ⋯⟩ ⟨l, ⋯⟩) ⟨o, ⋯⟩ = wTab w h l o
  fin_cases e
  --> x✝ : h < 34 ∧ l < 21 ∧ o < 21 ∧ 12 ∈ [12, 14, 18]
  --> ⊢ (if 12 = 12 then wall ᵥ* U ⟨h, ⋯⟩ else U ⟨h, ⋯⟩ ⟨l, ⋯⟩) ⟨o, ⋯⟩ = wTab 12 h l o
  exacts [(sum_range fun z => stWall z * stU h z o).symm, rfl, rfl]

lemma Lift.table {u ω} (h : Lift u ω) (w : ℕ) (a : w / 12 = 1) (b : w % 12 ∈ [0, 2, 3, 6]) :
    Table (wDim w 0) (wDim w 1) (wDim w 2) fun s => lifted (u s) (ω s) w := by
  obtain rfl | e : w = 15 ∨ w ∈ [12, 14, 18] := by grind
  --> ⊢ Table (wDim 15 0) (wDim 15 1) (wDim 15 2) fun s => lifted (u s) (ω s) 15
  · convert table_const 15 (by decide); ext; /-> x✝³ : Par  ⊢ lifted (u x✝³) (ω x✝³) 15 x✝² x✝¹ x✝ = wTab 15 x✝² x✝¹ x✝ -/ simp [lifted]
  have z (h l o : ℕ) (a : h < 34) (b : l < 21) (c : o < 21) : lifted (u 0) (ω 0) w h l o = tnIs (h + (if w = 12 then 0 else l) + o) 0 := by
    rw [lifted, dif_pos ⟨a, b, c, e⟩, ‹Lift u ω›.u0, ‹Lift u ω›.ω0]
    --> ⊢ (if w = 12 then Pi.single 0 1 ᵥ* Pi.single 0 (single 0 0 1) ⟨h, ⋯⟩ else Pi.single 0 (single 0 0 1) ⟨h, ⋯⟩ ⟨l, ⋯⟩) ⟨o, ⋯⟩ = …
    by_cases d : h = 0 <;> split_ifs <;> simp [d, tnIs_eq, single_apply, eq_comm (a := (0 : Edge))]
  have := C.st.2.2.2.2.2.2.2.2.1
  --> this : ∀ x < 21, stU 0 0 x = tnIs x 0 ∧ stU 0 x 0 = tnIs x 0 ∧ stWU 0 x = tnIs x 0
  refine ⟨?_, ?_, by fin_cases e <;> simp +contextual [wDim, z]⟩
  --> ⊢ Arc (std (wDim w 0)) ((std (wDim w 1)).dag.tensor (std (wDim w 2))) fun s => of fun o h => lifted (u s) (ω s) w ↑h ↑o.1 ↑o.2
  · fin_cases e
    rotate_left
    --> a : 14 / 12 = 1;  b : 14 % 12 ∈ [0, 2, 3, 6]
    --> z : ∀ (h l o : ℕ), h < 34 → l < 21 → o < 21 → lifted (u 0) (ω 0) 14 h l o = tnIs ((h + if 14 = 12 then 0 else l) + o) 0
    --> ⊢ Arc (std (wDim 14 0)) ((std (wDim 14 1)).dag.tensor (std (wDim 14 2))) fun s => of fun o h => lifted (u s) (ω s) 14 ↑h ↑o.1 ↑o.2
    iterate 2 exact h.arc.congr fun s o i => dif_pos ⟨i.2, o.1.2, o.2.2, by decide⟩
    --> a : 12 / 12 = 1;  b : 12 % 12 ∈ [0, 2, 3, 6]
    --> z : ∀ (h l o : ℕ), h < 34 → l < 21 → o < 21 → lifted (u 0) (ω 0) 12 h l o = tnIs ((h + if 12 = 12 then 0 else l) + o) 0
    --> ⊢ Arc (std (wDim 12 0)) ((std (wDim 12 1)).dag.tensor (std (wDim 12 2))) fun s => of fun o h => lifted (u s) (ω s) 12 ↑h ↑o.1 ↑o.2
    show Arc (std 34) ((std 1).dag.tensor (std 21)) fun s => of fun o h => lifted (u s) (ω s) 12 h o.1 o.2
    refine (((h.vec.mul (.const Emb.vac.out)).transpose.kron .one).mul h.arc).congr fun s o i => ?_
    --> s : Par;  o : Fin 1 × Fin 21;  i : Fin 34
    --> ⊢ of (fun o h => lifted (u s) (ω s) 12 ↑h ↑o.1 ↑o.2) o i = (kroneckerMap (fun x1 x2 => x1 * x2) ((of fun i x => ω s i) * submatrix 1 (fun x => 0) id)ᵀ 1 * wmat (u s)) o i
    simp [lifted, mul_apply, Fintype.sum_prod_type, one_apply, wmat, vecMul, dotProduct, Subsingleton.elim o.1 0]
  --> ⊢ ∀ (s : Par), s = 0 ∨ s = fin → (∀ o < wDim w 2, lifted (u s) (ω s) w 0 0 o = tnIs o 0) ∧ ∀ l < wDim w 1, lifted (u s) (ω s) w 0 l 0 = tnIs l 0
  · rintro s (rfl | rfl) <;> fin_cases e <;>
      simp +contextual [wDim, stI, stK, z, h.u1, h.ω1, lifted_U, wTab, stWallA, stE, stR, this]

end
end Strip

end

section -- Strip.Energy


/-! The closed sweeps are `η(ψ, ψ)` and `η(ψ, 𝕋 ψ)` along the whole arc, so their energies give `estimate`. -/
namespace Strip
noncomputable section
open Finset Matrix
open Ops (Tab Ten step unit)
open TN (tnIs)

variable {I : Type} [Fintype I] [DecidableEq I] [Zero I] {L d : ℕ} {V : Mod I} {t : I → ℝ}

lemma half_based {F : ℕ → Ten I} (h : ∀ p < L, Based (F p)) (w : Word L) : half F w = if w = 0 then Pi.single 0 1 else 0 := by
  induction L with
  --> h : ∀ p < 0, Based (F p);  w : Word 0
  | zero => exact (if_pos (Subsingleton.elim ..)).symm
  | succ L ih =>
    --> ih : (∀ p < L, Based (F p)) → ∀ (w : Word L), half F w = if w = 0 then Pi.single 0 1 else 0
    --> h : ∀ p < L + 1, Based (F p);  w : Word (L + 1)
    simp only [half_succ, ih fun p e => h p (by omega), ← unsnoc_bij.1.eq_iff (a := w), Prod.ext_iff,
      show unsnoc (0 : Word (L + 1)) = (0, 0) from rfl, ite_and]
    --> ⊢ (F L ↑(unsnoc w).2 *ᵥ if (unsnoc w).1 = 0 then Pi.single 0 1 else 0) = if (unsnoc w).1 = 0 then if (unsnoc w).2 = 0 then Pi.single 0 1 else 0 else 0
    split <;> simp only [(h L L.lt_succ_self).mulVec, mulVec_zero, Fin.val_eq_zero_iff]

lemma psi_based {A B : ℕ → Ten I} (a : ∀ p ≤ L / 2, Based (A p)) (b : ∀ p < L / 2, Based (B p)) : psi L A B = ref L := by
  ext w
  --> w : Word L  ⊢ psi L A B w = ref L w
  have : left (0 : Word L) = 0 ∧ centre (0 : Word L) = 0 := by simp [funext_iff, left, centre, nth]
  simp only [ref, Pi.single_apply, ← fold_bij.1.eq_iff (a := w), fold, mid, mirror_zero, this, psi, glue, half_based b,
    half_based fun p h => a p h.le]
  --> ⊢ ((if left (mirror w) = 0 then Pi.single 0 1 else 0) ⬝ᵥ A (L / 2) ↑(centre w) *ᵥ if left w = 0 then Pi.single 0 1 else 0) = if (left w, left (mirror w), ⟨↑(centre w), ⋯⟩) = (0, 0, ⟨↑0, ⋯⟩) then 1 else 0
  by_cases x : left w = 0 <;> by_cases y : left (mirror w) = 0 <;> by_cases z : centre w = 0 <;>
    simp [x, y, z, (a _ le_rfl).mulVec, -mulVec_single]

lemma Rep.closed {α β : Type} [Fintype α] [Fintype β] {X Y : Ten I} {u : α → Fin d → ℝ} {v : β → Fin d → ℝ} {p q p' q'}
    (h : Rep X u p q) (h' : Rep Y v p' q') :
    closed V d X Y = ∑ i : α × β, u i.1 ⬝ᵥ cup d *ᵥ v i.2 * q i.1 ⬝ᵥ p' i.2 * (V.P *ᵥ q' i.2 ⬝ᵥ p i.1) := by
  have := congrArg V.str (h.pair h' (cup d))
  --> this : V.str (∑ l, ∑ o, cup d l o • (X ↑l * Y ↑o)) = V.str (∑ i, (u i.1 ⬝ᵥ cup d *ᵥ v i.2 * q i.1 ⬝ᵥ p' i.2) • vecMulVec (p i.1) (q' i.2))
  simp only [Mod.str, mul_sum, trace_sum, mul_smul_comm, trace_smul, trace_mul_comm V.P (vecMulVec _ _), vecMulVec_mul,
    trace_vecMulVec, ← mulVec_transpose, Mod.P_transpose, dotProduct_comm (p _)] at this
  --> this : ∑ x, ∑ x_1, cup d x x_1 • (V.P * (X ↑x * Y ↑x_1)).trace = ∑ x, (u x.1 ⬝ᵥ cup d *ᵥ v x.2 * q x.1 ⬝ᵥ p' x.2) • (V.P *ᵥ q' x.2 ⬝ᵥ p x.1)
  refine .trans ?_ this
  --> ⊢ Strip.closed V d X Y = ∑ x, ∑ x_1, cup d x x_1 • (V.P * (X ↑x * Y ↑x_1)).trace
  simp [Strip.closed, Strip.pair, Mod.P, diagonal_apply, one_apply, trace, mul_apply (M := X _)]
  --> ⊢ ∑ x, ∑ x_1, ∑ x_2, ∑ x_3, sg (V.q x) * (cup d x_1 x_2 * (X (↑x_1) x x_3 * Y (↑x_2) x_3 x)) = ∑ x, ∑ x_1, cup d x x_1 * ∑ i, sg (V.q i) * ∑ j, X (↑x) i j * Y (↑x_1) j i
  simp only [mul_sum, sum_comm (γ := I) (α := Fin d), mul_left_comm (sg _) (cup ..)]

lemma pair_unit {m n : ℕ} [NeZero m] [NeZero n] (a c : Matrix I I ℝ) (b : Matrix (Fin m) (Fin n) ℝ) :
    pair a b c unit unit = a 0 0 * (b 0 0 * c 0 0) := by
  have (h : ℕ) (y x : I) : unit h y x = if h = 0 then single 0 0 1 y x else 0 := by rw [unit_apply]; /-> ⊢ (if h = 0 then single 0 0 1 else 0) y x = if h = 0 then single 0 0 1 y x else 0 -/ split <;> rfl
  simp [pair, this, single_apply, ite_and]

abbrev Fold (L : ℕ) := Word (L / 2) × Word (L / 2) × Fin (cdim L)

lemma sum_folds {β : Type} [Fintype β] (X : Matrix (Word L) (Word L) ℝ) {x : Word L → ℝ} {v : β → ℝ} (f : Fold L × Fold L → β)
    (g : β → Fold L × Fold L) (h : ∀ w w', X w w' * x w' * x w = v (f (fold w, fold w')))
    (a : g.LeftInverse f := by exact fun _ => rfl) (b : g.RightInverse f := by exact fun _ => rfl) : ∑ y, v y = X *ᵥ x ⬝ᵥ x := by
  simp only [mulVec, dotProduct, sum_mul, ← Fintype.sum_prod_type', h]
  --> ⊢ ∑ y, v y = ∑ x, v (f (fold x.1, fold x.2))
  exact (((Equiv.bijective ⟨f, g, a, b⟩).comp (fold_bij.prodMap fold_bij)).sum_comp v).symm

lemma sum_alt {α : Type} (f : (Par → α) → ℝ) (F G : Par → ℕ → α) :
    ∑ t ∈ range (2 * d), f (fun s => alt (F s) (G s) t) = ∑ t ∈ range d, f (F · t) + ∑ t ∈ range d, f (G · t) := by
  induction d with
  --> ⊢ (∑ t ∈ range (2 * 0), f fun s => alt (F s) (G s) t) = (∑ t ∈ range 0, f fun x => F x t) + ∑ t ∈ range 0, f fun x => G x t
  | zero => simp
  --> ih : (∑ t ∈ range (2 * d), f fun s => alt (F s) (G s) t) = (∑ t ∈ range d, f fun x => F x t) + ∑ t ∈ range d, f fun x => G x t
  --> ⊢ (∑ t ∈ range (2 * (d + 1)), f fun s => alt (F s) (G s) t) = (∑ t ∈ range (d + 1), f fun x => F x t) + ∑ t ∈ range (d + 1), f fun x => G x t
  | succ d ih => simp only [mul_add_one, sum_range_succ, ih]; simp [alt, Nat.mul_add_div]; /-> ⊢ ((((∑ t ∈ range d, f fun x => F x t) + ∑ t ∈ range d, f fun x => G x t) + f fun s => F s d) + f fun s => G s d) = ((∑ t ∈ range d, f fun x => F x t) + f fun s => F s d) + ((∑ t ∈ range d, f fun x => G x t) + f fun s => G s d) -/ ring

variable [Wall]

def sweepE (V : Mod I) (n L : ℕ) (F : ℕ → Ten I) (a : ℕ) : ℝ := ∑ t ∈ range a, stepE V (tab (stAt n 2 L t)) (F t) (run wTab n L F t)

def netE (V V' : Mod I) (t : I → ℝ) (n L : ℕ) (F G : ℕ → Ten I) (a b : ℕ) : ℝ :=
  sweepE V n L F a + sweepE V n L G b + endE V V' t (stK n) (run wTab n L F a) fun o => (run wTab n L G b o)ᵀ

variable [Checked] [V.Lawful] [V.Vac] {A B : Par → ℕ → Ten I}

lemma half_arc (h : ∀ p < L, Good V V (A · p)) : Arc V (words L) fun s => of (half (A s)) := by
  induction L with
  --> h : ∀ p < 0, Good V V fun x => A x p  ⊢ Arc V (words 0) fun s => of (half (A s))
  | zero => rw [words_zero]; /-> ⊢ Arc V (triv (Word 0)) fun s => of (half (A s)) -/ exact (Arc.const Emb.vac.out).congr fun _ _ _ => one_eq_pi_single.symm
  | succ L ih =>
    --> ih : (∀ p < L, Good V V fun x => A x p) → Arc V (words L) fun s => of (half (A s))
    --> h : ∀ p < L + 1, Good V V fun x => A x p  ⊢ Arc V (words (L + 1)) fun s => of (half (A s))
    refine ((((ih fun p e => h p (by omega)).kron .one).mul (h L L.lt_succ_self).2).pick .refl .unsnoc).congr fun s w i => ?_
    --> s : Par;  w : Word (L + 1);  i : I
    --> ⊢ of (half (A s)) w i = (kroneckerMap (fun x1 x2 => x1 * x2) (of (half (A s))) 1 * tm 34 ((fun x => A x L) s)).submatrix unsnoc id w i
    simp [half_succ, mul_apply, Fintype.sum_prod_type, one_apply, mulVec, dotProduct, tm, mul_comm]

lemma half_even (h : ∀ p < L, Good V V (A · p)) (s) (w : Word L) :
    V.P *ᵥ half (A s) w = (∏ i, sg ((std 34).q (w i))) • half (A s) w := funext fun i => by
  --> ⊢ (V.P *ᵥ half (A s) w) i = ((∏ i, sg ((std 34).q (w i))) • half (A s) w) i
  have := congrFun₂ ((half_arc h).even s) w i
  --> this : ((words L).P * of (half (A s))) w i = (of (half (A s)) * V.P) w i
  rw [words_P] at this
  --> this : ((kron fun x => (std 34).P) * of (half (A s))) w i = (of (half (A s)) * V.P) w i
  simpa [Mod.P, kron_diagonal, mulVec_diagonal, mul_comm (sg _)] using this.symm

lemma psi_vec (a : ∀ p < L / 2, Good V V (A · p)) (b : ∀ p < L / 2, Good V V (B · p)) (c : Good V.dag V (A · (L / 2))) :
    Vec (words L) fun s => psi L (A s) (B s) := by
  have e : Emb (words L) (((words (L / 2)).tensor (std 34)).tensor (words (L / 2)))
      fun w => ((left w, centre w), drop (L / 2 + L % 2) (L / 2) w) := by
    have := Emb.split (show L / 2 + L % 2 + L / 2 = L by omega)
    --> this : Emb (words L) ((words (L / 2 + L % 2)).tensor (words (L / 2))) fun w => (take (L / 2 + L % 2) w, drop (L / 2 + L % 2) (L / 2) w)
    unfold centre
    --> ⊢ Emb (words L) … fun w => ((left w, if L % 2 = 0 then 0 else nth w (L / 2)), drop (L / 2 + L % 2) (L / 2) w)
    rcases L.mod_two_eq_zero_or_one with h | h <;> rw [h] at this ⊢
    --> this : Emb (words L) ((words (L / 2 + 0)).tensor (words (L / 2))) fun w => (take (L / 2 + 0) w, drop (L / 2 + 0) (L / 2) w)
    --> h : L % 2 = 0
    --> ⊢ Emb (words L) … fun w => ((left w, if 0 = 0 then 0 else nth w (L / 2)), drop (L / 2 + 0) (L / 2) w)
    exacts [(this.trans (.tensor (.inl (N := std 34)) .refl) :), (this.trans (.tensor .unsnoc .refl) :)]
  refine (((((half_arc a).kron .one).mul c.2).mul (half_arc b).transpose).bend.pick .refl e).congr fun s w _ => ?_
  --> s : Par;  w : Word L;  x✝ : Unit
  --> ⊢ of (fun i x => (fun s => psi L (A s) (B s)) s i) w x✝ = (of fun i x => (fun s p => (kroneckerMap (fun x1 x2 => x1 * x2) (of (half (A s))) 1 * tm 34 ((fun x => A x (L / 2)) s) * (of (half (B s)))ᵀ) p.1 (mirror p.2)) s i).submatrix (fun w => ((left w, centre w), drop (L / 2 + L % 2) (L / 2) w)) id w x✝
  have : mirror (left (mirror w)) = drop (L / 2 + L % 2) (L / 2) w :=
    funext fun i => (congrArg mir (nth_mirror w (by simp; omega))).trans (mir_leg _)
  simp [← this, psi, glue, mul_apply, Fintype.sum_prod_type, one_apply, mulVec, dotProduct, tm, mul_comm]

lemma closed_zero (hL : 2 ≤ L) (h : ∀ p < L / 2, Good V V (B · p)) (s) :
    closed V 1 (run wTab 0 L (alt (A s) (A s)) (2 * (L / 2) + 2)) (run wTab 0 L (alt (B s) (B s)) (2 * (L / 2))) =
      eta L *ᵥ psi L (A s) (B s) ⬝ᵥ psi L (A s) (B s) := by
  obtain ⟨W, e⟩ : ∃ W, W = wTab (if L % 2 = 0 then 3 else 6) := ⟨_, rfl⟩
  have z (A : ℕ → Ten I) : Rep2 (run wTab 0 L (alt A A) (2 * (L / 2))) A A fun g w (_ : Fin 1) => eta (L / 2) g w :=
    fun | 0 => (repA (n := 0) (s := 2) wTab A A (by decide) 0).trans (by simp only [legs_zero, Nat.reduceEqDiff, if_false])
  --> z : ∀ (A : ℕ → Ten I), Rep2 (run wTab 0 L (alt A A) (2 * (L / 2))) A A fun g w x => eta (L / 2) g w
  have a := (Rep.step (z (A s)) (cdim L) (wide 0 L) (wTab (atC 0 L)) (A s (L / 2))).step (cdim L) 1 W (A s (L / 2))
  --> a : Rep (step { nh := cdim L, nl := wide 0 L, no := 1, w := W } (A s (L / 2)) (step { nh := cdim L, nl := 1, no := wide 0 L, w := wTab (atC 0 L) } (A s (L / 2)) (run wTab 0 L (alt (A s) (A s)) (2 * (L / 2))))) (fun i => (fun g w x => eta (L / 2) g w) i.1.1.1 i.1.1.2 ᵥ* mat (wTab (atC 0 L) ↑i.1.2) ᵥ* mat (W ↑i.2)) (fun i => A s (L / 2) ↑i.2 *ᵥ half (A s) i.1.1.1) fun x => A s (L / 2) ↑x.1.2 *ᵥ half (A s) x.1.1.2
  have b : tabOf wTab (stAt 0 2 L (2 * (L / 2) + 1)) = ⟨cdim L, wide 0 L, 1, W⟩ := by
    rw [show stAt 0 2 L (2 * (L / 2) + 1) = if L % 2 = 0 then 3 else 6 by grind [stAt], e, cdim, wide]; /-> ⊢ tabOf wTab (if L % 2 = 0 then 3 else 6) = { nh := if L % 2 = 0 then 1 else 34, nl := if L % 2 = 0 then stK 0 else stI 0, no := 1, w := wTab (if L % 2 = 0 then 3 else 6) } -/ split <;> rfl
  have c (v : Fin 1 → ℝ) (w w' : Word L) : (v ᵥ* mat (n := wide 0 L) (wTab (atC 0 L) (mid w)) ᵥ* mat (n := 1) (W (mid w'))) 0 =
      v 0 * if L % 2 = 0 then 1 else jM 34 (centre w') (centre w) := by
    rw [e, wide, atC]
    --> ⊢ (v ᵥ* mat (wTab (12 * 0 + if L % 2 = 0 then 3 else 2) ↑(mid w)) ᵥ* mat (wTab (if L % 2 = 0 then 3 else 6) ↑(mid w'))) 0 = …
    rcases L.mod_two_eq_zero_or_one with h | h <;> rw [h]
    --> h : L % 2 = 0
    --> ⊢ (v ᵥ* mat (wTab (12 * 0 + if 0 = 0 then 3 else 2) ↑(mid w)) ᵥ* mat (wTab (if 0 = 0 then 3 else 6) ↑(mid w'))) 0 = v 0 * if 0 = 0 then 1 else jM 34 (centre w') (centre w)
    · show ∑ i : Fin 1, (∑ j, v j * tnIs i (stMir 1 j)) * tnIs 0 (stMir 1 i) = _
      --> ⊢ ∑ i, (∑ j, v j * tnIs (↑i) (stMir 1 ↑j)) * tnIs 0 (stMir 1 ↑i) = …
      simp [st_zero, tnIs_eq]
    --> h : L % 2 = 1
    --> ⊢ (v ᵥ* mat (wTab (12 * 0 + if 1 = 0 then 3 else 2) ↑(mid w)) ᵥ* mat (wTab (if 1 = 0 then 3 else 6) ↑(mid w'))) 0 = v 0 * if 1 = 0 then 1 else jM 34 (centre w') (centre w)
    · show ∑ i : Leg, (∑ j, v j * tnIs (centre w) i) * jM 34 (centre w') i = _
      --> ⊢ ∑ i, (∑ j, v j * tnIs ↑(centre w) ↑i) * jM 34 (centre w') i = …
      simp [tnIs_fin, one_apply]
  erw [← sweepC _ _ _ (by decide) hL] at a
  --> a : Rep (step … (A s (L / 2)) (sweep (fun t => tabOf wTab (stAt 0 2 L t)) (alt (A s) (A s)) (2 * (L / 2) + 1))) … … …
  rw [run, sweep, b, show alt (A s) (A s) (2 * (L / 2) + 1) = A s (L / 2) by simp [alt, Nat.mul_add_div],
    a.closed (Y := sweep _ _ _) (z _)]
  --> ⊢ ∑ i, (fun g w x => eta (L / 2) g w) i.1.1.1.1 i.1.1.1.2 ᵥ* mat (wTab (atC 0 L) ↑i.1.1.2) ᵥ* mat (W ↑i.1.2) ⬝ᵥ cup 1 *ᵥ (fun g w x => eta (L / 2) g w) i.2.1 i.2.2 * A s (L / 2) ↑i.1.1.2 *ᵥ half (A s) i.1.1.1.2 ⬝ᵥ half (B s) i.2.1 * V.P *ᵥ half (B s) i.2.2 ⬝ᵥ A s (L / 2) ↑i.1.2 *ᵥ half (A s) i.1.1.1.1 = …
  refine sum_folds _ (fun ((a, b, c), d, e, f) => ((((d, a), c), f), b, e)) (fun ((((d, a), c), f), b, e) => ((a, b, c), d, e, f))
    fun w w' => ?_
  --> w w' : Word L  ⊢ (long)
  have p (u v : Fin 1 → ℝ) : u ⬝ᵥ cup 1 *ᵥ v = u 0 * v 0 := by simp [dotProduct, cup_mulVec, st_zero]
  have q {L} (w w' : Word L) : eta L w w' = eta L w' w := congrFun₂ eta_transpose w' w
  have r := congrFun₂ eta_mirror (left (mirror w)) (left (mirror w'))
  --> r : (eta (L / 2)).submatrix mirror mirror (left (mirror w)) (left (mirror w')) = (eta (L / 2) * (words (L / 2)).P) (left (mirror w)) (left (mirror w'))
  --> ⊢ (long)
  rw [words_P, Mod.P, kron_diagonal, mul_diagonal, submatrix_apply, q (mirror _)] at r
  --> r : eta (L / 2) (mirror (left (mirror w'))) (mirror (left (mirror w))) = eta (L / 2) (left (mirror w)) (left (mirror w')) * ∏ i, sg ((std 34).q (left (mirror w') i))
  --> ⊢ (long)
  dsimp only [fold]
  --> ⊢ eta L w w' * psi L (A s) (B s) w' * psi L (A s) (B s) w = ((fun x => eta (L / 2) (left w') (left w)) ᵥ* mat (wTab (atC 0 L) ↑(mid w)) ᵥ* mat (W ↑(mid w')) ⬝ᵥ cup 1 *ᵥ fun x => eta (L / 2) (left (mirror w)) (left (mirror w'))) * A s (L / 2) ↑(mid w) *ᵥ half (A s) (left w) ⬝ᵥ half (B s) (left (mirror w)) * V.P *ᵥ half (B s) (left (mirror w')) ⬝ᵥ A s (L / 2) ↑(mid w') *ᵥ half (A s) (left w')
  have m {L} (w w' : Word L) : mpo (R := ℝ) (fun _ => jM 34) w w' = eta L w w' := (kron_mpo ..).symm
  have := mpo_fold (R := ℝ) (fun _ => jM 34) w' w
  --> this : mpo (fun x => jM 34) w' w = (mpo (fun x => jM 34) (left w') (left w) * if L % 2 = 0 then 1 else jM 34 (centre w') (centre w)) * mpo (fun i => jM 34) (mirror (left (mirror w'))) (mirror (left (mirror w)))
  rw [m, m, m] at this
  --> this : eta L w' w = (eta (L / 2) (left w') (left w) * …) * eta (L / 2) (mirror (left (mirror w'))) (mirror (left (mirror w)))
  rw [p, c, half_even h, q, this, r, smul_dotProduct, dotProduct_comm _ (half _ _)]
  simp only [psi, glue, mid, smul_eq_mul]; ring

def flank (u : Leg → Matrix Edge Edge ℝ) (ω : Edge → ℝ) (w w' : Word L) : Edge → ℝ :=
  ω ᵥ* mpo (fun _ h h' => u h * u h') (left w) (left (mirror w')) ᵥ* if L % 2 = 0 then submatrix 1 mir id else u (centre w)

lemma flank_eq (hL : 2 ≤ L) (u ω) (w w' : Word L) :
    legsA (lifted u ω) 1 2 (left (mirror w')) (left w) ᵥ* mat (lifted u ω (atC 1 L) (mid w)) = flank u ω w w' := by
  have a (h : Leg) : mat (lifted u ω 14 h) = u h ∧ mat (lifted u ω 18 h) = u h ∧
      (Pi.single 0 1 : Edge → ℝ) ᵥ* mat (lifted u ω 12 h) = ω ᵥ* u h := by and_intros <;> ext <;> simp [mat, lifted]
  have b {d} (e : 0 < d) (w g : Word d) : legsA (lifted u ω) 1 2 g w = ω ᵥ* mpo (fun _ h h' => u h * u h') w g := by
    obtain ⟨d, rfl⟩ := Nat.exists_eq_add_one.2 e
    --> e : 0 < d + 1;  w g : Word (d + 1)
    show (Pi.single 0 1 : Edge → ℝ) ᵥ* mpo (fun _ h h' => mat (m := 21) (n := 21) (lifted u ω _ h) * mat (m := 21) (n := 21) (lifted u ω 18 h')) w g = _
    --> ⊢ Pi.single 0 1 ᵥ* mpo (fun x h h' => mat (lifted u ω (12 * 1 + if x = 0 then 0 else 2) ↑h) * mat (lifted u ω 18 ↑h')) w g = …
    simp [mpo, List.ofFn_succ, ← vecMul_vecMul, -single_vecMul, a]
  --> b : ∀ {d : ℕ}, 0 < d → ∀ (w g : Word d), legsA (lifted u ω) 1 2 g w = ω ᵥ* mpo (fun x h h' => u h * u h') w g
  refine congrArg₂ (vecMul (m := Edge)) (b (by omega) ..) ?_
  --> ⊢ mat (lifted u ω (atC 1 L) ↑(mid w)) = if L % 2 = 0 then submatrix 1 mir id else u (centre w)
  unfold atC; split
  --> h✝ : L % 2 = 0  ⊢ mat (lifted u ω (12 * 1 + 3) ↑(mid w)) = submatrix 1 mir id
  · exact Matrix.ext fun i j : Edge => (dif_neg (by simp)).trans <|
      show tnIs j (stMir 21 i) = if mir i = j then 1 else 0 by simp [← val_mir, tnIs_fin, one_apply, eq_comm]
  --> h✝ : ¬L % 2 = 0  ⊢ mat (lifted u ω (12 * 1 + 2) ↑(mid w)) = u (centre w)
  · exact (a (centre w)).1

namespace Lift
variable {u ω} (h : Lift u ω)
include h

lemma zigzag_fold (s) (w w' : Word L) : Strip.zigzag L (u s) (ω s) (mirror w') w =
    (∏ i, sg ((std 34).q (left (mirror w) i))) * (flank (u s) (ω s) w w' ⬝ᵥ cup 21 *ᵥ flank (u s) (ω s) w' w) := by
  have j2 : cup 21 * cup 21 = (std 21).P := by simpa [cap_eq, ← mul_assoc] using congrArg ((std 21).P * ·) (cap_cup (d := 21))
  have j3 : cup 21 * (std 21).P = (cup 21)ᵀ := by rw [cap_eq, ← j2, mul_assoc]
  have j1 : cup 21 * (cup 21)ᵀ = 1 := by rw [← j3, ← mul_assoc, j2, Mod.P_P]
  have j4 : cup 21 *ᵥ ω s = (cup 21)ᵀ *ᵥ ω s := by
    have := h.vec.even s
    --> this : ((std 21).P * of fun i x => ω s i) = (of fun i x => ω s i) * (triv Unit).P
    rw [Mod.triv_P, Matrix.mul_one] at this
    --> this : ((std 21).P * of fun i x => ω s i) = of fun i x => ω s i
    rw [← j3, ← mulVec_mulVec]; /-> ⊢ cup 21 *ᵥ ω s = cup 21 *ᵥ (std 21).P *ᵥ ω s -/ exact congrArg _ (funext (congrFun₂ this.symm · ()))
  have a (g g') : u s (Strip.mir g) * u s (Strip.mir g') * (cup 21)ᵀ = (cup 21)ᵀ * (sg ((std 34).q g) • (u s g' * u s g))ᵀ := by
    have : (u s g)ᵀ * (std 21).P = sg ((std 34).q g) • ((std 21).P * (u s g)ᵀ) := by
      ext x y
      --> x : Edge;  y : Fin 21
      --> ⊢ ((u s g)ᵀ * (std 21).P) x y = (sg ((std 34).q g) • ((std 21).P * (u s g)ᵀ)) x y
      have := congrFun₂ (h.arc.even s) (y, x) g
      --> this : (((std 21).dag.tensor (std 21)).P * wmat (u s)) (y, x) g = (wmat (u s) * (std 34).P) (y, x) g
      simp only [Mod.P, diagonal_mul, mul_diagonal, Mod.tensor, Mod.dag, sg_add, wmat, of_apply, Matrix.smul_apply,
        transpose_apply, smul_eq_mul] at this ⊢
      --> this : sg ((std 21).q y) * sg ((std 21).q x) * u s g y x = u s g y x * sg ((std 34).q g)
      --> ⊢ u s g y x * sg ((std 21).q y) = sg ((std 34).q g) * (sg ((std 21).q x) * u s g y x)
      linear_combination sg ((std 21).q x) * this - sg ((std 21).q y) * u s g y x * sg_mul_sg ((std 21).q x)
    simp only [h.mir, mul_assoc, j1, mul_one, slide j2, slide this, smul_mul_assoc, mul_smul_comm, slide j3, transpose_smul, transpose_mul]
  have b := mpo_mirror (T := (u s · * u s ·)) (T' := fun g' g => sg ((std 34).q g) • (u s g' * u s g)) a (left (mirror w)) (left w')
  --> b : mpo (fun x x1 x2 => u s x1 * u s x2) (mirror (left (mirror w))) (mirror (left w')) * (cup 21)ᵀ = (cup 21)ᵀ * (mpo (fun x g' g => sg ((std 34).q g) • (u s g' * u s g)) (left w') (left (mirror w)))ᵀ
  conv_rhs at b => rw [mpo, prod_ofFn_smul, transpose_smul, ← mpo.eq_1 fun _ => (u s · * u s ·)]
  --> b : … = (cup 21)ᵀ * (∏ i, sg ((std 34).q (left (mirror w) i))) • (mpo (fun x x1 x2 => u s x1 * u s x2) (left w') (left (mirror w)))ᵀ
  have c (g g') : (if L % 2 = 0 then 1 else u s g * u s (Strip.mir g')) * (cup 21)ᵀ =
      (if L % 2 = 0 then submatrix 1 Strip.mir id else u s g) * cup 21 * (if L % 2 = 0 then submatrix 1 Strip.mir id else u s g')ᵀ := by
    split
    --> h✝ : L % 2 = 0  ⊢ 1 * (cup 21)ᵀ = submatrix 1 Strip.mir id * cup 21 * (submatrix 1 Strip.mir id)ᵀ
    · rw [pick_mul, transpose_submatrix, transpose_one, mul_pick]; ext; /-> i✝ : Edge;  j✝ : Fin 21  ⊢ (1 * (cup 21)ᵀ) i✝ j✝ = ((cup 21).submatrix Strip.mir id).submatrix id Strip.mir i✝ j✝ -/ simp [cup]
    --> h✝ : ¬L % 2 = 0  ⊢ u s g * u s (Strip.mir g') * (cup 21)ᵀ = u s g * cup 21 * (u s g')ᵀ
    · simp only [h.mir, mul_assoc, j1, mul_one]
  rw [Strip.zigzag, of_apply, mpo_fold, flank, flank, vecMul_vecMul, vecMul_vecMul, ← dotProduct_mulVec, ← mulVec_transpose]
  simp only [j4, mulVec_mulVec, mul_assoc, mirror_mirror, centre_mirror, b, slide (c ..), transpose_mul, mul_smul_comm,
    smul_mulVec, dotProduct_smul, smul_eq_mul]

lemma closed_one (hL : 2 ≤ L) (hB : ∀ p < L / 2, Good V V (B · p)) (s) :
    let Y := run (lifted (u s) (ω s)) 1 L (alt (A s) (B s)) (2 * (L / 2) + 1)
    closed V 21 Y Y = (Strip.zigzag L (u s) (ω s) *ᵥ psi L (A s) (B s)) ∘ mirror ⬝ᵥ psi L (A s) (B s) := by
  have a := Rep.step (repA (n := 1) (L := L) (s := 2) (lifted (u s) (ω s)) (A s) (B s) (by decide)) (cdim L) (wide 1 L)
    (lifted (u s) (ω s) (atC 1 L)) (A s (L / 2))
  --> a : Rep (step { nh := cdim L, nl := stK 1, no := wide 1 L, w := lifted (u s) (ω s) (atC 1 L) } (A s (L / 2)) (sweep (fun t => tabOf (lifted (u s) (ω s)) (stAt 1 2 L t)) (alt (A s) (B s)) (2 * (L / 2)))) (fun i => legsA (lifted (u s) (ω s)) 1 2 i.1.1 i.1.2 ᵥ* mat (lifted (u s) (ω s) (atC 1 L) ↑i.2)) (fun i => A s (L / 2) ↑i.2 *ᵥ half (A s) i.1.2) fun x => half (B s) x.1.1
  rw [← sweepC _ _ _ (by decide) hL, show wide 1 L = 21 from ite_self _] at a
  --> a : Rep (sweep … (alt (A s) (B s)) (2 * (L / 2) + 1)) … … fun x => half (B s) x.1.1
  dsimp only
  --> ⊢ closed V 21 (run (lifted (u s) (ω s)) 1 L (alt (A s) (B s)) (2 * (L / 2) + 1)) (run (lifted (u s) (ω s)) 1 L (alt (A s) (B s)) (2 * (L / 2) + 1)) = …
  rw [run, a.closed a]
  --> ⊢ ∑ i, legsA (lifted (u s) (ω s)) 1 2 i.1.1.1 i.1.1.2 ᵥ* mat (lifted (u s) (ω s) (atC 1 L) ↑i.1.2) ⬝ᵥ cup 21 *ᵥ legsA (lifted (u s) (ω s)) 1 2 i.2.1.1 i.2.1.2 ᵥ* mat (lifted (u s) (ω s) (atC 1 L) ↑i.2.2) * half (B s) i.1.1.1 ⬝ᵥ A s (L / 2) ↑i.2.2 *ᵥ half (A s) i.2.1.2 * V.P *ᵥ half (B s) i.2.1.1 ⬝ᵥ A s (L / 2) ↑i.1.2 *ᵥ half (A s) i.1.1.2 = …
  refine sum_folds (fun w => Strip.zigzag L (u s) (ω s) (mirror w)) (fun ((a, b, c), d, e, f) => (((b, d), f), (e, a), c))
    (fun (((b, d), f), (e, a), c) => ((a, b, c), d, e, f)) fun w' w => ?_
  --> w' w : Word L  ⊢ (long)
  simp only [fold, half_even hB, flank_eq hL]
  --> ⊢ Strip.zigzag L (u s) (ω s) (mirror w') w * psi L (A s) (B s) w * psi L (A s) (B s) w' = flank (u s) (ω s) w w' ⬝ᵥ cup 21 *ᵥ flank (u s) (ω s) w' w * half (B s) (left (mirror w')) ⬝ᵥ A s (L / 2) ↑(mid w') *ᵥ half (A s) (left w') * (∏ i, sg ((std 34).q (left (mirror w) i))) • half (B s) (left (mirror w)) ⬝ᵥ A s (L / 2) ↑(mid w) *ᵥ half (A s) (left w)
  simp only [mid, h.zigzag_fold, smul_dotProduct, psi, glue, smul_eq_mul]; ring

lemma en_estimate {x} (k : Vec (words L) x) (e : x 0 = ref L) :
    en (fun s => (Strip.zigzag L (u s) (ω s) *ᵥ x s) ∘ mirror ⬝ᵥ x s) - en (fun s => eta L *ᵥ x s ⬝ᵥ x s) =
      en (fun s => Strip.zigzag L (u s) (ω s) 0 0) + estimate L (x fin - ref L) := by
  obtain ⟨y, y0, y1⟩ := h.T k e
  --> y : Vec (words L) fun s => (Mir L * (eta L * Strip.zigzag L (u s) (ω s))) *ᵥ x s
  --> y0 : (fun s => (Mir L * (eta L * Strip.zigzag L (u s) (ω s))) *ᵥ x s) 0 = ref L
  --> y1 : (fun s => (Mir L * (eta L * Strip.zigzag L (u s) (ω s))) *ᵥ x s) fin = 𝕋 L *ᵥ x fin
  have n := e ▸ k.null
  --> n : (words L).Null (x fin - ref L)
  obtain ⟨ρ, r⟩ := n.N
  --> ρ : Word L → ℝ;  r : (words L).N *ᵥ ρ = x fin - ref L
  have key {y} (a : Vec (words L).dag y) (b : y 0 = ref L) {z} (d : Null z) (c : y fin = eta L *ᵥ (z + ref L)) :
      en (fun s => y s ⬝ᵥ x s) = en (y · 0) + en (x · 0) + K (x fin - ref L) z := by
    rw [k.en_dot a e b r, ← ref, c, mulVec_add, eta_ref, add_sub_cancel_right, ← r, K_N _ d, dotProduct_comm]
  have a := key ((Arc.const eta_hom).mulVec k) (by simp only [e, eta_ref]) n (by simp)
  --> a : (en fun s => eta L *ᵥ x s ⬝ᵥ x s) = ((en fun x_1 => (eta L *ᵥ x x_1) 0) + en fun x_1 => x x_1 0) + (K (x fin - ref L)) (x fin - ref L)
  have b := key ((Arc.const eta_hom).mulVec y) ((congrArg _ y0).trans eta_ref) (n.T.add null_v)
    (congrArg _ (y1.trans (by simp [resid, mulVec_sub])))
  --> b : (en fun s => eta L *ᵥ (Mir L * (eta L * Strip.zigzag L (u s) (ω s))) *ᵥ x s ⬝ᵥ x s) = ((en fun x_1 => (eta L *ᵥ (Mir L * (eta L * Strip.zigzag L (u x_1) (ω x_1))) *ᵥ x x_1) 0) + en fun x_1 => x x_1 0) + (K (x fin - ref L)) (𝕋 L *ᵥ (x fin - ref L) + resid L (ref L))
  have c := key h.zigzag.row (by ext; simp [h.u0, h.ω0, zigzag_zero, ref, single_apply, Pi.single_apply, eq_comm]) null_v (by
    --> ⊢ Strip.zigzag L (u fin) (ω fin) 0 = eta L *ᵥ (resid L (ref L) + ref L)
    have := layer_transpose (L := L)
    --> this : (layer L)ᵀ * eta L = eta L * (layer L).submatrix mirror mirror
    conv_lhs at this => rw [layer_eq, transpose_mul, mul_assoc, eta_transpose, eta_mul_eta, mul_one]
    --> this : (Strip.zigzag L U wall)ᵀ = eta L * (layer L).submatrix mirror mirror
    rw [h.u1, h.ω1, resid, sub_add_cancel, mulVec_mulVec, ref, mulVec_single_one]
    --> ⊢ Strip.zigzag L U wall 0 = (eta L * 𝕋 L).col 0
    exact funext fun w => (congrFun₂ this w 0).trans (by simp [mul_apply, 𝕋]))
  --> c : (en fun s => Strip.zigzag L (u s) (ω s) 0 ⬝ᵥ x s) = ((en fun x => Strip.zigzag L (u x) (ω x) 0 0) + en fun x_1 => x x_1 0) + (K (x fin - ref L)) (resid L (ref L))
  have p (v) : (eta L *ᵥ v) 0 = v 0 := by
    rw [← single_one_dotProduct 0 (_ *ᵥ _), dotProduct_mulVec, ← mulVec_transpose, eta_transpose, ← ref, eta_ref, ref, single_one_dotProduct]
  have q (v) : Mir L *ᵥ v = v ∘ mirror := congrArg (· ∘ mirror) (one_mulVec v)
  have o (s : Par) (v) : eta L *ᵥ Mir L *ᵥ eta L *ᵥ v ⬝ᵥ x s = v ∘ mirror ⬝ᵥ x s := by
    have := k.even s
    --> this : ((words L).P * of fun i x_1 => x s i) = (of fun i x_1 => x s i) * (triv Unit).P
    rw [Mod.triv_P, Matrix.mul_one] at this
    --> this : ((words L).P * of fun i x_1 => x s i) = of fun i x_1 => x s i
    rw [mulVec_mulVec v, Mir_comm.2.2.2, mulVec_mulVec, mul_assoc, ← mul_assoc, eta_mul_eta, one_mul, ← mulVec_mulVec, q,
      ← vecMul_transpose, Mod.P_transpose, ← dotProduct_mulVec]
    --> ⊢ v ∘ mirror ⬝ᵥ (words L).P *ᵥ x s = v ∘ mirror ⬝ᵥ x s
    exact congrArg _ (funext (congrFun₂ this · ()))
  simp only [← mulVec_mulVec, o] at b
  --> b : (en fun s => (Strip.zigzag L (u s) (ω s) *ᵥ x s) ∘ mirror ⬝ᵥ x s) = ((en fun x_1 => (eta L *ᵥ Mir L *ᵥ eta L *ᵥ Strip.zigzag L (u x_1) (ω x_1) *ᵥ x x_1) 0) + en fun x_1 => x x_1 0) + …
  simp only [p, q, Function.comp_apply, mirror_zero, mulVec.eq_1 (Strip.zigzag _ _ _), c] at a b
  --> a : (en fun s => eta L *ᵥ x s ⬝ᵥ x s) = ((en fun x_1 => x x_1 0) + en fun x_1 => x x_1 0) + (K (x fin - ref L)) (x fin - ref L)
  --> b : … = (((en fun x => Strip.zigzag L (u x) (ω x) 0 0) + en fun x_1 => x x_1 0) + (K (x fin - ref L)) (resid L (ref L)) + en fun x_1 => x x_1 0) + …
  rw [a, b, estimate, LinearMap.map_add, K_symm n null_v]; ring

lemma en_one (hV : Free V t) (hL : 2 ≤ L) (a : ∀ p ≤ L / 2, Good (dagFrom V (L / 2) p) V (A · p)) (b : ∀ p < L / 2, Good V V (B · p)) :
    en (fun s => (Strip.zigzag L (u s) (ω s) *ᵥ psi L (A s) (B s)) ∘ mirror ⬝ᵥ psi L (A s) (B s)) =
      2 * ∑ t ∈ range (2 * (L / 2) + 1), (en (fun s => lifted (u s) (ω s) (stAt 1 2 L t) 0 0 0) + en fun s => alt (A s) (B s) t 0 0 0)
        + netE V V.dag t 1 L (alt (A fin) (B fin)) (alt (A fin) (B fin)) (2 * (L / 2) + 1) (2 * (L / 2) + 1) := by
  have y := sweep_state (c := 2 * (L / 2)) (F := fun s => alt (A s) (B s)) hV one_lt_two hL h.table _ (Nat.le_succ _) fun t e => by
    --> hV : Free V t✝;  t : ℕ;  e : t < 2 * (L / 2) + 1
    --> ⊢ Good (dagFrom V (2 * (L / 2)) t) V fun x => alt (A x) (B x) t
    unfold alt; split
    --> h✝ : t % 2 = 0  ⊢ Good (dagFrom V (2 * (L / 2)) t) V fun x => A x (t / 2)
    · convert a (t / 2) (by omega) using 1; /-> ⊢ dagFrom V (2 * (L / 2)) t = dagFrom V (L / 2) (t / 2) -/ exact if_congr (by omega) rfl rfl
    --> h✝ : ¬t % 2 = 0  ⊢ Good (dagFrom V (2 * (L / 2)) t) V fun x => B x (t / 2)
    · rw [dagFrom, if_pos (by omega)]; /-> ⊢ Good V V fun x => B x (t / 2) -/ exact b _ (by omega)
  rw [dagFrom, dagFrom, if_neg (by omega), if_pos (by omega), show midDim 1 L (_ + 1) = 21 from ite_self _] at y
  --> y : State V.dag V.dag 21 (fun s => run (lifted (u s) (ω s)) 1 L (alt (A s) (B s)) (2 * (L / 2) + 1)) (∑ t ∈ range (2 * (L / 2) + 1), (((en fun x => lifted (u x) (ω x) (stAt 1 2 L t) 0 0 0) + en fun x => alt (A x) (B x) t 0 0 0) + stepE V (tabOf (lifted (u fin) (ω fin)) (stAt 1 2 L t)) (alt (A fin) (B fin) t) (run (lifted (u fin) (ω fin)) 1 L (alt (A fin) (B fin)) t)))
  have := y.closed y hV hV.dag (table_const 15 (by decide))
  rw [funext (h.closed_one hL b)] at this
  simp only [this, netE, sweepE, h.u1, h.ω1, lifted_U, sum_add_distrib, show stK 1 = 21 from rfl, show tab = tabOf wTab from rfl]; ring

lemma net_unit (hL : 2 ≤ L) (a) : netE V V.dag t 1 L (fun _ => unit) (fun _ => unit) a a = 0 := by
  obtain ⟨_, _⟩ := forall_and.1 fun t => standard_dim (legDim L t)
  --> left✝ : ∀ (x : ℕ), Standard (legDim L x);  right✝ : ∀ (x : ℕ), NeZero (legDim L x)
  obtain ⟨_, _⟩ := forall_and.1 fun t => standard_dim (midDim 1 L t)
  --> left✝ : ∀ (x : ℕ), Standard (midDim 1 L x);  right✝ : ∀ (x : ℕ), NeZero (midDim 1 L x)
  have p (t) : run (I := I) wTab 1 L (fun _ => unit) t = unit := by
    induction t with
    --> t : I → ℝ  ⊢ run wTab 1 L (fun x => unit) 0 = unit
    | zero => rfl
    | succ t ih =>
      --> ih : run wTab 1 L (fun x => unit) t = unit  ⊢ run wTab 1 L (fun x => unit) (t + 1) = unit
      have e := ((h.table (stAt 1 2 L t) (by grind [stAt]) (by grind [stAt])).row fin (.inr rfl)).1
      --> e : ∀ o < wDim (stAt 1 2 L t) 2, lifted (u fin) (ω fin) (stAt 1 2 L t) 0 0 o = tnIs o 0
      rw [run, sweep, ← run, ih]
      --> ⊢ step (tabOf wTab (stAt 1 2 L t)) unit unit = unit
      simp only [h.u1, h.ω1, lifted_U, tabOf, dim_at hL] at e ⊢
      --> e : ∀ o < midDim 1 L (t + 1), wTab (stAt 1 2 L t) 0 0 o = tnIs o 0
      --> ⊢ step { nh := legDim L t, nl := midDim 1 L t, no := midDim 1 L (t + 1), w := wTab (stAt 1 2 L t) } unit unit = unit
      exact step_unit based_unit e
  have q : (fun o => (unit o : Matrix I I ℝ)ᵀ) = unit := by ext1; /-> ⊢ (unit x✝)ᵀ = unit x✝ -/ simp [unit_apply, apply_ite transpose]
  have r (c m k : ℕ) [NeZero c] [NeZero m] [Standard c] (W) : stepE V ⟨c, m, k, W⟩ unit unit = 0 := by
    simp [stepE, pair_unit, mul_apply, Mod.N, Mod.Vac.Q]
  have := standard_K (n := 1) (by decide)
  --> this : Standard (stK 1)
  simp [netE, sweepE, p, q, dim_at hL, endE, tab, pair_unit, mul_apply, Mod.N, Mod.Vac.Q, r]

end Lift

theorem estimate_eq (hV : Free V t) (hL : 2 ≤ L) (a : ∀ p ≤ L / 2, Good (dagFrom V (L / 2) p) V (A · p))
    (b : ∀ p < L / 2, Good V V (B · p)) : Null (psi L (A fin) (B fin) - ref L) ∧ estimate L (psi L (A fin) (B fin) - ref L) =
      netE V V.dag t 1 L (alt (A fin) (B fin)) (alt (A fin) (B fin)) (2 * (L / 2) + 1) (2 * (L / 2) + 1)
        - netE V V t 0 L (alt (A fin) (A fin)) (alt (B fin) (B fin)) (2 * (L / 2) + 2) (2 * (L / 2)) := by
  obtain ⟨u, ω, h⟩ := exists_lift
  --> u : Par → Leg → Matrix Edge Edge ℝ;  ω : Par → Edge → ℝ;  h : Lift u ω
  have x := psi_vec (A := A) (fun p e => by simpa [dagFrom, e] using a p e.le) b (by simpa [dagFrom] using a _ le_rfl)
  --> x : Vec (words L) fun s => psi L (A s) (B s)
  have x0 := psi_based (fun p e => (a p e).1) fun p e => (b p e).1
  --> x0 : (psi L (fun p => (fun x => A x p) 0) fun p => (fun x => B x p) 0) = ref L
  refine ⟨x0 ▸ x.null, ?_⟩
  --> ⊢ estimate L (psi L (A fin) (B fin) - ref L) = netE V V.dag t 1 L (alt (A fin) (B fin)) (alt (A fin) (B fin)) (2 * (L / 2) + 1) (2 * (L / 2) + 1) - netE V V t 0 L (alt (A fin) (A fin)) (alt (B fin) (B fin)) (2 * (L / 2) + 2) (2 * (L / 2))
  have g (M : Mod I) [M.Vac] : Good M V fun _ => unit := ⟨based_unit, (Arc.const .single).congr fun _ => congrFun₂ tm_unit⟩
  --> g : ∀ (M : Mod I) [M.Vac], Good M V fun x => unit
  have c := h.en_one (A := fun _ _ => unit) (B := fun _ _ => unit) hV hL (fun _ _ => g _) fun _ _ => g _
  --> c : (en fun s => (zigzag L (u s) (ω s) *ᵥ psi L (fun x => unit) fun x => unit) ∘ mirror ⬝ᵥ psi L (fun x => unit) fun x => unit) = 2 * ∑ t ∈ range (2 * (L / 2) + 1), ((en fun s => lifted (u s) (ω s) (stAt 1 2 L t) 0 0 0) + en fun s => alt (fun x => unit) (fun x => unit) t 0 0 0) + netE V V.dag t 1 L (alt (fun x => unit) fun x => unit) (alt (fun x => unit) fun x => unit) (2 * (L / 2) + 1) (2 * (L / 2) + 1)
  rw [psi_based (fun _ _ => based_unit) fun _ _ => based_unit,
    show alt (fun _ => unit) (fun _ => unit) = fun _ => (unit : Ten I) from funext fun _ => ite_self _, h.net_unit hL] at c
  --> c : (en fun s => (zigzag L (u s) (ω s) *ᵥ ref L) ∘ mirror ⬝ᵥ ref L) = 2 * ∑ t ∈ range (2 * (L / 2) + 1), (… + en fun s => (fun x => unit) t 0 0 0) + 0
  have corner (M : Matrix _ _ ℝ) : (M *ᵥ ref L) ∘ mirror ⬝ᵥ ref L = M 0 0 := by simp [ref]
  simp only [corner, en_const, add_zero] at c
  --> c : (en fun s => zigzag L (u s) (ω s) 0 0) = 2 * ∑ x ∈ range (2 * (L / 2) + 1), en fun s => lifted (u s) (ω s) (stAt 1 2 L x) 0 0 0
  have w (w : ℕ) (a : w / 12 = 0) (b : w % 12 ∈ [0, 2, 3, 6]) := table_const w (by grind)
  --> w : ∀ (w : ℕ), w / 12 = 0 → w % 12 ∈ [0, 2, 3, 6] → Table (wDim w 0) (wDim w 1) (wDim w 2) fun x => wTab w
  have y := sweep_state (c := 2 * (L / 2)) (F := fun s => alt (A s) (A s)) hV two_pos hL w _ le_rfl fun t e => by
    --> hV : Free V t✝;  t : ℕ;  e : t < 2 * (L / 2) + 2
    --> ⊢ Good (dagFrom V (2 * (L / 2)) t) V fun x => alt (A x) (A x) t
    simp only [alt, ite_self]; convert a (t / 2) (by omega) using 1; exact if_congr (by omega) rfl rfl
  --> y : State (dagFrom V (2 * (L / 2) + 1) (2 * (L / 2) + 2)) (dagFrom V (2 * (L / 2) + 2) (2 * (L / 2) + 2)).dag (midDim 0 L (2 * (L / 2) + 2)) (fun s => run wTab 0 L (alt (A s) (A s)) (2 * (L / 2) + 2)) (∑ t ∈ range (2 * (L / 2) + 2), (((en fun x => wTab (stAt 0 2 L t) 0 0 0) + en fun x => alt (A x) (A x) t 0 0 0) + stepE V (tabOf wTab (stAt 0 2 L t)) (alt (A fin) (A fin) t) (run wTab 0 L (alt (A fin) (A fin)) t)))
  have z := sweep_state (c := 2 * (L / 2)) (F := fun s => alt (B s) (B s)) hV two_pos hL w _ (Nat.le_add_right ..) fun t e => by
    --> hV : Free V t✝;  t : ℕ;  e : t < 2 * (L / 2)
    --> ⊢ Good (dagFrom V (2 * (L / 2)) t) V fun x => alt (B x) (B x) t
    simp only [alt, ite_self, dagFrom, e]; /-> ⊢ Good (if True then V else V.dag) V fun x => B x (t / 2) -/ exact b _ (by omega)
  --> z : State (dagFrom V (2 * (L / 2) + 1) (2 * (L / 2))) (dagFrom V (2 * (L / 2) + 2) (2 * (L / 2))).dag (midDim 0 L (2 * (L / 2))) (fun s => run wTab 0 L (alt (B s) (B s)) (2 * (L / 2))) (∑ t ∈ range (2 * (L / 2)), (((en fun x => wTab (stAt 0 2 L t) 0 0 0) + en fun x => alt (B x) (B x) t 0 0 0) + stepE V (tabOf wTab (stAt 0 2 L t)) (alt (B fin) (B fin) t) (run wTab 0 L (alt (B fin) (B fin)) t)))
  have m (t) (e : t % 2 = 0) : midDim 0 L t = 1 := by simp [midDim, e, stK]
  simp (disch := omega) only [dagFrom, if_pos, if_neg, m, Mod.dag_dag] at y z
  --> y : State V.dag V 1 … …;  z : State V V.dag 1 … …
  have p := y.closed z hV hV (table_const 3 (by decide))
  have q := h.en_estimate x x0
  --> q : ((en fun s => (zigzag L (u s) (ω s) *ᵥ psi L (A s) (B s)) ∘ mirror ⬝ᵥ psi L (A s) (B s)) - en fun s => eta L *ᵥ psi L (A s) (B s) ⬝ᵥ psi L (A s) (B s)) = (en fun s => zigzag L (u s) (ω s) 0 0) + estimate L (psi L (A fin) (B fin) - ref L)
  simp only [closed_zero hL b] at p
  have r (F G : Par → ℕ → Ten I) := sum_alt (d := L / 2) (fun F : Par → Ten I => en (F · 0 0 0)) F G
  --> r : ∀ (F G : Par → ℕ → Ten I), (∑ t ∈ range (2 * (L / 2)), en fun x => (fun s => alt (F s) (G s) t) x 0 0 0) = (∑ t ∈ range (L / 2), en fun x => (fun x => F x t) x 0 0 0) + ∑ t ∈ range (L / 2), en fun x => (fun x => G x t) x 0 0 0
  have s (F G : ℕ → Ten I) : alt F G (2 * (L / 2)) = F (L / 2) ∧ alt F G (2 * (L / 2) + 1) = G (L / 2) := by simp [alt, Nat.mul_add_div]
  rw [h.en_one hV hL a b, p, c] at q
  simp only [sum_add_distrib, en_const, sum_const_zero, sum_range_succ fun t => en fun s => alt (A s) (_ : ℕ → Ten I) t 0 0 0, r, s] at q
  rw [netE.eq_1 V V, sweepE, sweepE, show stK 0 = 1 from rfl, show tab = tabOf wTab from rfl]
  --> ⊢ … = … - (∑ t ∈ range (2 * (L / 2) + 2), stepE V (tabOf wTab (stAt 0 2 L t)) (alt (A fin) (A fin) t) (run wTab 0 L (alt (A fin) (A fin)) t) + ∑ t ∈ range (2 * (L / 2)), stepE V (tabOf wTab (stAt 0 2 L t)) (alt (B fin) (B fin) t) (run wTab 0 L (alt (B fin) (B fin)) t) + endE V V t 1 (run wTab 0 L (alt (A fin) (A fin)) (2 * (L / 2) + 2)) fun o => (run wTab 0 L (alt (B fin) (B fin)) (2 * (L / 2)) o)ᵀ)
  linear_combination -q

end
end Strip

end

section -- Strip.Mps




/-! The stored MPS is in `ref + Null`, and `energy` computes its `estimate`. -/
namespace Strip
noncomputable section
open Finset Matrix
open Ops hiding tab wTab wDim
open scoped Kronecker

variable [Wall] [Layout] [Mps] (w n s : ℕ) (F X : Ten Bond)

def pairing (cell : ℕ → Fin opS → Fin opS → ℕ → Fin opS → Fin opS → ℝ) : ℝ :=
  ∑ y : Fin opS, ∑ y' : Fin opS, ∑ k ∈ range (mpsTerms w), mpsCoef w k 0 y y' * ∑ h ∈ range (wDim w 0), ∑ l ∈ range (wDim w 1),
    mpsCoef w k 1 h l * ∑ x : Fin opS, ∑ x' : Fin opS, mpsCoef w k 2 x x' * cell h y x l y' x'

def stepEnergy : ℝ := pairing w fun h y x l y' x' => ∑ i, F h (y, 0) (x, i) * X l (y', 0) (x', i)
def endEnergy : ℝ := pairing w fun h y x l y' x' => ∑ i, ∑ j, F h (y, j) (x, i) * X l (x', i) (y', j)

def state : ℕ → Ten Bond := sweep (fun t => tab (stAt n 2 (skWidth w) t)) fun t => input (mpsItem w n s t)

def energy : ℝ :=
  ∑ s ∈ range 2, ∑ t ∈ range (mpsLen w n s), stepEnergy (stAt n 2 (skWidth w) t) (input (mpsItem w n s t)) (state w n s t)
    + endEnergy (12 * n + 7) (state w n 0 (mpsLen w n 0)) (state w n 1 (mpsLen w n 1))

def trial : Word (skWidth w) → ℝ := psi _ (fun p => input (skMps w 0 p)) fun p => input (skMps w 1 p)

/-- `V` and its dagger, without and with multiplicities. -/
def bond (d : ℕ) : Mod (Fin opS) := ⟨fun x => bondQ1 x - 8, fun r => mat (mpsG d r), mat (mpsG d 2)⟩
abbrev bonds (d : ℕ) : Mod Bond := (bond d).tensor (triv _)

variable {w F X}

lemma bonds_one : bonds 1 = (bonds 0).dag := by
  rw [bonds, Mod.dag_tensor, Mod.dag_triv]
  --> ⊢ (bond 1).tensor (triv (Fin opM)) = (bond 0).dag.tensor (triv (Fin opM))
  exact congrArg (Mod.tensor · _) (Mod.ext rfl (funext fun | 0 | 1 => rfl) rfl)

lemma sg_bond (x : Fin opS) : sg ((bond 0).q x) = bondPar x := if_congr (by simp only [bond]; grind) rfl rfl

lemma bonds_N : (bonds 0).N = mat bondN ⊗ₖ 1 := by
  rw [show mat bondN = (bond 0).N from Matrix.ext fun _ _ => sum_range _]; /-> ⊢ (bonds 0).N = kroneckerMap (fun x1 x2 => x1 * x2) (bond 0).N 1 -/ simp [Mod.N, Mod.tensor, triv, ← mul_kronecker_mul]

lemma pairing_eq (e : Fin opM → ℝ) {cell} (h : ∀ h y x l y' x', cell h y x l y' x' = ∑ i, ∑ j, e j * (F h (y, j) (x, i) * X l (y', j) (x', i))) :
    pairing w cell = ∑ k ∈ range (mpsTerms w),
      pair (mat (mpsCoef w k 0) ⊗ₖ diagonal e) (@mat (wDim w 0) (wDim w 1) (mpsCoef w k 1)) (mat (mpsCoef w k 2) ⊗ₖ 1) F X := by
  have {m n : ℕ} (a a' c c') (b : Matrix (Fin m) (Fin n) ℝ) : pair (a ⊗ₖ a') b (c ⊗ₖ c') F X =
      ∑ y, ∑ y', a y y' * ∑ h, ∑ l, b h l * ∑ x, ∑ x', c x x' *
        ∑ i, ∑ i', c' i i' * ∑ j, ∑ j', a' j j' * (F h (y, j) (x, i) * X l (y', j') (x', i')) := by
    flat_sums simp only [pair, mul_sum, kroneckerMap_apply]
    --> ⊢ ∑ y, ∑ y', ∑ h, ∑ l, ∑ x, ∑ x', a y.1 y'.1 * a' y.2 y'.2 * (b h l * (c x.1 x'.1 * c' x.2 x'.2 * (F (↑h) y x * X (↑l) y' x'))) = ∑ y, ∑ y', ∑ i, ∑ i_1, ∑ i_2, ∑ i_3, ∑ i_4, ∑ i_5, ∑ i_6, ∑ i_7, a y y' * (b i i_1 * (c i_2 i_3 * (c' i_4 i_5 * (a' i_6 i_7 * (F ↑i (y, i_6) (i_2, i_4) * X ↑i_1 (y', i_7) (i_3, i_5))))))
    flat_sums simp only [← Fintype.sum_prod_type']
    exact sum_shuffle (fun (y, y', h, l, x, x') => (y.1, y'.1, h, l, x.1, x'.1, x.2, x'.2, y.2, y'.2))
      (fun (y, y', h, l, x, x', i, i', j, j') => ((y, j), (y', j'), h, l, (x, i), x', i')) fun _ => by dsimp only; /-> x✝ : (Fin opS × Fin opM) × (Fin opS × Fin opM) × Fin m × Fin n × (Fin opS × Fin opM) × Fin opS × Fin opM  ⊢ (long) -/ ring
  flat_sums simp only [pairing, this, h, one_apply, diagonal_apply, ite_mul, one_mul, zero_mul, Fintype.sum_ite_eq, mat, of_apply,
    sum_comm (t := range (mpsTerms w)), sum_range (n := wDim _ _)]

lemma bond_facts (B : MpsFacts) : (bond 0).Lawful ∧ (bond 0).Vac ∧ Free (bonds 0) (bondT ·.1) ∧
    Hom (bonds 0) (bonds 0) (diagonal (bondT ·.1)) := by
  have a (y x : Fin opS) := B.1.2.2 y y.2 x x.2
  simp only [sum_range, tnIs_fin] at a
  choose c1 c2 c3 c4 b using a
  --> c1 : ∀ (y x : Fin opS), bondG 2 0 ↑x = TN.tnIs 0 ↑x
  --> c2 : ∀ (y x : Fin opS), bondG 2 (↑x) 0 = TN.tnIs (↑x) 0
  --> c3 : ∀ (y x : Fin opS), bondG 2 ↑y ↑x = 0 ∨ bondT ↑y = bondT ↑x
  --> c4 : ∀ (y x : Fin opS), ∑ i, bondN ↑y ↑i * bondN ↑x ↑i + ∑ i, bondN ↑i ↑y * bondN ↑i ↑x - ∑ i, (∑ i_1, bondG 0 ↑y ↑i_1 * bondN ↑i ↑i_1) * bondG 1 ↑i ↑x + ∑ i, (∑ i_1, bondG 1 ↑y ↑i_1 * bondN ↑i ↑i_1) * bondG 0 ↑i ↑x = 1 y x - 1 y x * bondT ↑x
  --> b : ∀ (y x : Fin opS), ∀ r < 2, bondG r 0 ↑x = 0 ∧ bondG r (↑x) 0 = 0 ∧ (bondG r ↑y ↑x = 0 ∨ bondQ1 ↑y + 2 * r = bondQ1 ↑x + 1 ∧ bondT ↑y = 0 ∧ bondT ↑x = 0) ∧ ∀ s < 2, ∑ i, bondG r ↑y ↑i * bondG s ↑i ↑x = -∑ i, bondG s ↑y ↑i * bondG r ↑i ↑x
  choose b1 b2 b3 b4 using fun (r : Fin 2) y x => b y x r r.2
  --> b1 : ∀ (r : Fin 2) (y x : Fin opS), bondG (↑r) 0 ↑x = 0
  --> b2 : ∀ (r : Fin 2) (y x : Fin opS), bondG (↑r) (↑x) 0 = 0
  --> b3 : ∀ (r : Fin 2) (y x : Fin opS), bondG ↑r ↑y ↑x = 0 ∨ bondQ1 ↑y + 2 * ↑r = bondQ1 ↑x + 1 ∧ bondT ↑y = 0 ∧ bondT ↑x = 0
  --> b4 : ∀ (r : Fin 2) (y x : Fin opS), ∀ s < 2, ∑ i, bondG ↑r ↑y ↑i * bondG s ↑i ↑x = -∑ i, bondG s ↑y ↑i * bondG ↑r ↑i ↑x
  have : (bond 0).Lawful :=
    ⟨fun r y x e => by have := (b3 r y x).resolve_left e; simp only [bond]; omega, fun r s => Matrix.ext fun y x => b4 r y x s s.2⟩
  have p : ad (bond 0) (bond 0) (mat bondN)ᵀ = 1 - 1 * diagonal (bondT ·.1) := by
    rw [ad_apply, ← show mat bondN = (bond 0).N from Matrix.ext fun _ _ => sum_range _]
    --> ⊢ mat bondN * (mat bondN)ᵀ + (mat bondN)ᵀ * mat bondN - (bond 0).Q 0 * (mat bondN)ᵀ * (bond 0).Q 1 + (bond 0).Q 1 * (mat bondN)ᵀ * (bond 0).Q 0 = 1 - 1 * diagonal fun x => bondT ↑x
    ext y x; rw [Matrix.sub_apply 1, mul_diagonal]; /-> y x : Fin opS  ⊢ (… + …) y x = 1 y x - 1 y x * bondT ↑x -/ exact c4 y x
  have q (r y x) (e : (bonds 0).Q r y x ≠ 0) : bondT y.1 = 0 ∧ bondT x.1 = 0 :=
    ((b3 r y.1 x.1).resolve_left fun h : (bond 0).Q r y.1 x.1 = 0 => e (by simp [Mod.tensor, triv, h])).2
  refine ⟨this, ⟨by simp [bond, B.1.1], fun r x => ⟨b1 r x x, b2 r x x⟩, fun x => by simpa [← tnIs_fin] using ⟨c1 x x, c2 x x⟩⟩,
    ⟨.trans (b := ad (bond 0) (bond 0) (mat bondN)ᵀ ⊗ₖ 1) ?_ ?_, q⟩, fun o i e => congrArg _ (not_imp_comm.1 (diagonal_apply_ne _) e),
    fun r => (diag_comm fun y x e => by simp only [q r y x e]).symm,
    (diag_comm fun y x e => (c3 y.1 x.1).resolve_left (left_ne_zero_of_mul e)).symm⟩
  --> ⊢ (ad (bonds 0) (bonds 0)) (bonds 0).Nᵀ = kroneckerMap (fun x1 x2 => x1 * x2) ((ad (bond 0) (bond 0)) (mat bondN)ᵀ) 1
  · rw [bonds_N, ← kroneckerMap_transpose]
    --> ⊢ (ad (bonds 0) (bonds 0)) (kroneckerMap (fun x1 x2 => x1 * x2) (mat bondN)ᵀ 1ᵀ) = …
    ext; /-> i✝ j✝ : Bond  ⊢ (ad (bonds 0) (bonds 0)) … i✝ j✝ = kroneckerMap (fun x1 x2 => x1 * x2) … 1 i✝ j✝ -/ simp [ad_apply, Mod.N, Mod.tensor, triv, ← mul_kronecker_mul, add_mul, sub_mul]
  --> ⊢ kroneckerMap (fun x1 x2 => x1 * x2) ((ad (bond 0) (bond 0)) (mat bondN)ᵀ) 1 = 1 - diagonal fun x => bondT ↑x.1
  · ext; simp [p, one_apply, diagonal_apply, Prod.ext_iff]; /-> i✝ j✝ : Fin opS × Fin opM  ⊢ (if i✝.2 = j✝.2 then (if i✝.1 = j✝.1 then 1 else 0) - if i✝.1 = j✝.1 then bondT ↑i✝.1 else 0 else 0) = (if i✝.1 = j✝.1 ∧ i✝.2 = j✝.2 then 1 else 0) - if i✝.1 = j✝.1 ∧ i✝.2 = j✝.2 then bondT ↑i✝.1 else 0 -/ grind

lemma small_hom {f d : ℕ} (H : ∀ h < fmLegs f, ∀ x < opS, ∀ e < fmAt f h (x + 1) - fmAt f h x, mpsEntry f d h x (fmAt f h x + e) = 1)
    (k : ℕ) : Hom (bond d) ((bond 0).tensor (std 34)) (tm 34 (small f k)) := by
  have a {y h x : ℕ} (hx : x < opS) (e : mpsS f k y h x ≠ 0) : ∃ e, (fmBlk e = k ∧ fmRow e = y) ∧ mpsEntry f d h x e = 1 := by
    obtain ⟨l, e⟩ := ite_ne_right_iff.1 e
    --> l : h < fmLegs f;  e : fmEntry f k y h x ≠ 0
    obtain ⟨i, m, e⟩ := exists_ne_zero_of_sum_ne_zero e
    --> i : ℕ;  m : i ∈ range (fmAt f h (x + 1) - fmAt f h x)
    --> e : (if fmBlk (fmAt f h x + i) = k ∧ fmRow (fmAt f h x + i) = y then fmVal (fmAt f h x + i) else 0) ≠ 0
    exact ⟨_, (ite_ne_right_iff.1 e).1, H h l x hx i (mem_range.1 m)⟩
  have b (y x : Fin opS) (h : Leg) : mpsHom f d k y h x = 1 := by
    refine by_contra fun n => n (if_pos fun r hr => ?_)
    --> n : ¬mpsHom f d k ↑y ↑h ↑x = 1;  r : ℕ;  hr : r < 3
    --> ⊢ (if r = 2 then ∑ i ∈ range opS, if bondG 2 (↑x) i = 0 then 0 else bondG 2 (↑x) i * mpsLeg f k 2 (↑y) (↑h) i else (∑ i ∈ range opS, if bondG r (↑x) i = 0 then 0 else bondG r (↑x) i * mpsS f k (↑y) (↑h) i) + bondPar ↑x * mpsLeg f k r ↑y ↑h ↑x) = ∑ i ∈ range opS, if mpsG d r i ↑y = 0 then 0 else mpsG d r i ↑y * mpsS f k i ↑h ↑x
    have z {y' g i : ℕ} (l : i < opS) (p : mpsNear 2 h g ≠ 0) (q : mpsNear 0 x i ≠ 0) (r : mpsNear d y' y ≠ 0) : mpsS f k y' g i = 0 := by
      by_contra e
      --> e : ¬mpsS f k y' g i = 0  ⊢ False
      obtain ⟨e, ⟨rfl, rfl⟩, c⟩ := a l e
      --> c : mpsEntry f d g i e✝ = 1
      --> a : ∀ {y h x : ℕ}, x < opS → mpsS f (fmBlk e✝) y h x ≠ 0 → ∃ e, (fmBlk e = fmBlk e✝ ∧ fmRow e = y) ∧ mpsEntry f d h x e = 1
      --> n : ¬mpsHom f d (fmBlk e✝) ↑y ↑h ↑x = 1;  r : mpsNear d (fmRow e✝) ↑y ≠ 0
      --> e : ¬mpsS f (fmBlk e✝) (fmRow e✝) g i = 0
      exact n (((((of_flag c).2 h h.2).resolve_left p x x.2).resolve_left q y y.2).resolve_left r)
    have p {d y x : ℕ} (e : mpsG d r y x ≠ 0) : mpsNear d y x ≠ 0 := by interval_cases r <;> simp [mpsNear, e]
    have q {d x : ℕ} : mpsNear d x x ≠ 0 := by simp [mpsNear]
    have s {n} {c v : ℕ → ℝ} (h : ∀ i < n, c i ≠ 0 → v i = 0) : ∑ i ∈ range n, (if c i = 0 then 0 else c i * v i) = 0 :=
      sum_eq_zero (by simp +contextual [h])
    have g {i} (l : i < opS) (e : mpsNear 0 x i ≠ 0) : mpsLeg f k r y h i = 0 := s fun _ _ c => z l (p c) e q
    refine .trans ?_ (s fun _ _ c => z x.2 q q (p c)).symm
    --> ⊢ (if r = 2 then ∑ i ∈ range opS, if bondG 2 (↑x) i = 0 then 0 else bondG 2 (↑x) i * mpsLeg f k 2 (↑y) (↑h) i else (∑ i ∈ range opS, if bondG r (↑x) i = 0 then 0 else bondG r (↑x) i * mpsS f k (↑y) (↑h) i) + bondPar ↑x * mpsLeg f k r ↑y ↑h ↑x) = 0
    split
    --> h✝ : r = 2
    --> ⊢ (∑ i ∈ range opS, if bondG 2 (↑x) i = 0 then 0 else bondG 2 (↑x) i * mpsLeg f k 2 (↑y) (↑h) i) = 0
    · subst r; /-> hr : 2 < 3;  p : ∀ {d y x : ℕ}, mpsG d 2 y x ≠ 0 → mpsNear d y x ≠ 0;  g : ∀ {i : ℕ}, i < opS → mpsNear 0 (↑x) i ≠ 0 → mpsLeg f k 2 (↑y) (↑h) i = 0 -/ exact s fun _ l c => g l (p c)
    --> h✝ : ¬r = 2
    --> ⊢ (∑ i ∈ range opS, if bondG r (↑x) i = 0 then 0 else bondG r (↑x) i * mpsS f k (↑y) (↑h) i) + bondPar ↑x * mpsLeg f k r ↑y ↑h ↑x = 0
    · rw [g x.2 q, mul_zero, add_zero]; /-> ⊢ (∑ i ∈ range opS, if bondG r (↑x) i = 0 then 0 else bondG r (↑x) i * mpsS f k (↑y) (↑h) i) = 0 -/ exact s fun _ l c => z l q (p c) q
  have c (c v : ℝ) : (if c = 0 then 0 else c * v) = c * v := by simp +contextual
  replace b (o : Fin opS × Leg) (y) := of_flag (b y o.1 o.2)
  --> b : ∀ (o : Fin opS × Leg) (y : Fin opS), ∀ r < 3, (if r = 2 then ∑ i ∈ range opS, if bondG 2 (↑o.1) i = 0 then 0 else bondG 2 (↑o.1) i * mpsLeg f k 2 (↑y) (↑o.2) i else (∑ i ∈ range opS, if bondG r (↑o.1) i = 0 then 0 else bondG r (↑o.1) i * mpsS f k (↑y) (↑o.2) i) + bondPar ↑o.1 * mpsLeg f k r ↑y ↑o.2 ↑o.1) = ∑ i ∈ range opS, if mpsG d r i ↑y = 0 then 0 else mpsG d r i ↑y * mpsS f k i ↑o.2 ↑o.1
  simp only [mpsLeg, ↓c, sum_range, mul_comm (mpsG d ..)] at b
  --> b : ∀ (o : Fin opS × Leg) (y : Fin opS), ∀ r < 3, (if r = 2 then ∑ i, bondG 2 ↑o.1 ↑i * ∑ i_1, mpsG 2 2 ↑o.2 ↑i_1 * mpsS f k ↑y ↑i_1 ↑i else ∑ i, bondG r ↑o.1 ↑i * mpsS f k ↑y ↑o.2 ↑i + bondPar ↑o.1 * ∑ i, mpsG 2 r ↑o.2 ↑i * mpsS f k ↑y ↑i ↑o.1) = ∑ i, mpsS f k ↑i ↑o.2 ↑o.1 * mpsG d r ↑i ↑y
  refine ⟨fun o y e => ?_, fun r => Matrix.ext fun o y => ?_, Matrix.ext fun o y => (tensor_F_mul ..).trans (b o y 2 (by decide))⟩
  --> o : Fin opS × Fin 34;  y : Fin opS;  e : tm 34 (small f k) o y ≠ 0
  --> ⊢ ((bond 0).tensor (std 34)).q o = (bond d).q y
  · obtain ⟨e, p, q⟩ := a o.1.2 e
    --> e : ℕ;  p : fmBlk e = k ∧ fmRow e = ↑y;  q : mpsEntry f d (↑o.2) (↑o.1) e = 1
    have := p.2 ▸ (of_flag q).1
    --> this : bondQ1 ↑o.1 + stQ1 34 ↑o.2 = bondQ1 ↑y + 1
    simp only [Mod.tensor, bond, std]; /-> ⊢ ↑(bondQ1 ↑o.1) - 8 + (↑(stQ1 34 ↑o.2) - 1) = ↑(bondQ1 ↑y) - 8 -/ omega
  --> r : Fin 2;  o : Fin opS × Fin 34;  y : Fin opS
  --> ⊢ (((bond 0).tensor (std 34)).Q r * tm 34 (small f k)) o y = (tm 34 (small f k) * (bond d).Q r) o y
  · rw [tensor_Q_mul, sg_bond]
    --> ⊢ ∑ x, (bond 0).Q r o.1 x * tm 34 (small f k) (x, o.2) y + bondPar ↑o.1 * ∑ y_1, (std 34).Q r o.2 y_1 * tm 34 (small f k) (o.1, y_1) y = …
    fin_cases r; /-> ⊢ ∑ x, (bond 0).Q ((fun i => i) ⟨0, ⋯⟩) o.1 x * tm 34 (small f k) (x, o.2) y + bondPar ↑o.1 * ∑ y_1, (std 34).Q ((fun i => i) ⟨0, ⋯⟩) o.2 y_1 * tm 34 (small f k) (o.1, y_1) y = (tm 34 (small f k) * (bond d).Q ((fun i => i) ⟨0, ⋯⟩)) o y -/ exacts [b o y 0 (by decide), b o y 1 (by decide)]

variable [Checked]

lemma input_good (A : LayoutFacts) (B : MpsFacts) (hw : w < 2) (hs : s < 2) (p : ℕ) : ∃ F, F fin = input (skMps w s p) ∧
    (p < skWidth w / 2 + 1 - s → Good (dagFrom (bonds 0) (skWidth w / 2) p) (bonds 0) F) := by
  by_cases hp : p < skWidth w / 2 + 1 - s
  swap; /-> hp : ¬p < skWidth w / 2 + 1 - s -/ exact ⟨fun _ => _, rfl, fun h => (hp h).elim⟩
  --> hp : p < skWidth w / 2 + 1 - s
  obtain ⟨_, _, v, k⟩ := bond_facts B
  --> left✝¹ : (bond 0).Lawful;  left✝ : (bond 0).Vac;  v : Free (bonds 0) fun x => bondT ↑x.1
  --> k : Hom (bonds 0) (bonds 0) (diagonal fun x => bondT ↑x.1)
  obtain ⟨a, b, c, d, e⟩ := B.2.1 w hw s hs p hp
  --> a : skMps w s p < opIns;  b : opFmt (skMps w s p) < 32768
  --> c : mpsUses (opFmt (skMps w s p)) (mpsDag w p) ≠ 0;  d : 0 < fmLegs (opFmt (skMps w s p))
  --> e : ∀ h < 2, ∀ y < opS, mpsBase (skMps w s p) h y = 1
  generalize skMps w s p = t at *
  --> t : ℕ;  a : t < opIns;  b : opFmt t < 32768;  c : mpsUses (opFmt t) (mpsDag w p) ≠ 0
  --> d : 0 < fmLegs (opFmt t);  e : ∀ h < 2, ∀ y < opS, mpsBase t h y = 1
  --> ⊢ ∃ F, F fin = input t ∧ (p < skWidth w / 2 + 1 - s → Good (dagFrom (bonds 0) (skWidth w / 2) p) (bonds 0) F)
  have h : Hom (bonds (mpsDag w p)) ((bonds 0).tensor (std 34)) (tm 34 (input t)) := by
    have : Emb ((bonds 0).tensor (std 34)) (((bond 0).tensor (std 34)).tensor (triv _)) fun o => ((o.1.1, o.2), o.1.2) :=
      .of_comap (Function.bijective_iff_has_inverse.2 ⟨fun o => ((o.1.1, o.2), o.1.2), fun _ => rfl, fun _ => rfl⟩) (by
        --> ⊢ ((((bond 0).tensor (std 34)).tensor (triv (Fin opM))).comap fun o => ((o.1.1, o.2), o.1.2)) = (bonds 0).tensor (std 34)
        rw [Mod.tensor.eq_1 (bonds 0), Mod.tensor_P, Mod.triv_P]; /-> ⊢ … = { q := fun p => (bonds 0).q p.1 + (std 34).q p.2, Q := fun r => kroneckerMap (fun x1 x2 => x1 * x2) ((bonds 0).Q r) 1 + kroneckerMap (fun x1 x2 => x1 * x2) (kroneckerMap (fun x1 x2 => x1 * x2) (bond 0).P 1) ((std 34).Q r), F := kroneckerMap (fun x1 x2 => x1 * x2) (bonds 0).F (std 34).F } -/ ext <;> simp [Mod.comap, Mod.tensor, triv] <;> ring)
    --> this : Emb ((bonds 0).tensor (std 34)) (((bond 0).tensor (std 34)).tensor (triv (Fin opM))) fun o => ((o.1.1, o.2), o.1.2)
    convert sum_induction (s := range (fmBlocks (opFmt t))) _ (Hom _ _) (fun _ _ => .add) .zero fun k _ =>
      ((small_hom ((B.2.2.1 _ b _ (by grind [mpsDag])).resolve_left c) k).tensor (.triv (block (opEntry t) k)ᵀ)).pick .refl this
    --> ⊢ tm 34 (input t) = ∑ x ∈ range (fmBlocks (opFmt t)), (kroneckerMap (fun x1 x2 => x1 * x2) (tm 34 (small (opFmt t) x)) (block (opEntry t) x)ᵀ).submatrix (fun o => ((o.1.1, o.2), o.1.2)) id
    ext; rw [Matrix.sum_apply, input_eq]; /-> i✝ : Bond × Fin 34;  j✝ : Bond  ⊢ tm 34 (dense (opFmt t) (opEntry t)) i✝ j✝ = ∑ c ∈ range (fmBlocks (opFmt t)), (kroneckerMap (fun x1 x2 => x1 * x2) (tm 34 (small (opFmt t) c)) (block (opEntry t) c)ᵀ).submatrix (fun o => ((o.1.1, o.2), o.1.2)) id i✝ j✝ -/ exact dense_apply ..
  rw [show bonds (mpsDag w p) = dagFrom (bonds 0) (skWidth w / 2) p by grind [mpsDag, dagFrom, bonds_one]] at h
  --> h : Hom (dagFrom (bonds 0) (skWidth w / 2) p) ((bonds 0).tensor (std 34)) (tm 34 (input t))
  set M := dagFrom (bonds 0) (skWidth w / 2) p
  --> ⊢ ∃ F, F fin = input t ∧ (p < skWidth w / 2 + 1 - s → Good M (bonds 0) F)
  have m : Free M (bondT ·.1) ∧ Hom M M (diagonal (bondT ·.1)) := by
    unfold M dagFrom; split; /-> h✝ : p < skWidth w / 2  ⊢ (Free (bonds 0) fun x => bondT ↑x.1) ∧ Hom (bonds 0) (bonds 0) (diagonal fun x => bondT ↑x.1) -/ exacts [⟨v, k⟩, ⟨v.dag, by simpa using k.transpose⟩]
  have T (x : ℕ) (h : bondT x ≠ 0) : bondT x = 1 := by rw [bondT, tnIs_eq] at h ⊢; /-> h : (if (∑ r ∈ range 2, ∑ i ∈ range opS, if bondG r x i = 0 ∧ bondG r i x = 0 then 0 else 1) = 0 then 1 else 0) ≠ 0  ⊢ (if (∑ r ∈ range 2, ∑ i ∈ range opS, if bondG r x i = 0 ∧ bondG r i x = 0 then 0 else 1) = 0 then 1 else 0) = 1 -/ exact if_pos (ite_ne_right_iff.1 h).1
  obtain ⟨f, arc, f0, f1⟩ := (((k.tensor P0_hom).mul h).mul m.2).arc h (ad_split v.ad) m.1.ad
    (by simp +contextual [P0, diagonal_kronecker_diagonal, T])
  --> f : Par → Matrix (Bond × Fin 34) Bond ℝ;  arc : Arc M ((bonds 0).tensor (std 34)) f
  --> f0 : f 0 = kroneckerMap (fun x1 x2 => x1 * x2) (diagonal fun x => bondT ↑x.1) (P0 34) * tm 34 (input t) * diagonal fun x => bondT ↑x.1
  --> f1 : f fin = tm 34 (input t)
  refine ⟨fun s h => if e : h < 34 then of fun y x => f s (x, ⟨h, e⟩) y else s.1 • input t h,
    funext fun h => by dsimp only; split; exacts [f1 ▸ rfl, one_smul ..], fun _ => ⟨fun h b => ?_, arc.congr (by simp [tm])⟩⟩
  --> h : ℕ;  b : Bond
  --> ⊢ (fun s h => if e : h < 34 then of fun y x => f s (x, ⟨h, e⟩) y else s.1 • input t h) 0 h b 0 = unit h b 0 ∧ (fun s h => if e : h < 34 then of fun y x => f s (x, ⟨h, e⟩) y else s.1 • input t h) 0 h 0 b = unit h 0 b
  have (l : h < 2) (z : bondT b.1 ≠ 0) : input t h b 0 = TN.tnIs (h + b.1 + b.2) 0 ∧ input t h 0 b = TN.tnIs (h + b.1 + b.2) 0 := by
    rw [input_eq]
    --> ⊢ dense (opFmt t) (opEntry t) h b 0 = TN.tnIs (h + ↑b.1 + ↑b.2) 0 ∧ dense (opFmt t) (opEntry t) h 0 b = TN.tnIs (h + ↑b.1 + ↑b.2) 0
    by_cases g : fmLegs (opFmt t) ≤ h
    --> g : fmLegs (opFmt t) ≤ h
    · simp [dense_of_le _ g, tnIs_eq, (d.trans_le g).ne']
    --> g : ¬fmLegs (opFmt t) ≤ h
    have (y x : Bond) : dense (opFmt t) (opEntry t) h y x = mpsAt t h y.1 y.2 x.1 x.2 :=
      .trans (by simp [dense_apply, Fin.val_inj]) (A.sum_small (A.input_lt a) (not_le.1 g) x.1 fun r k => if r = y.1 then opEntry t k y.2 x.2 else 0)
    rw [this, this]; /-> ⊢ mpsAt t h ↑b.1 ↑b.2 ↑0.1 ↑0.2 = TN.tnIs (h + ↑b.1 + ↑b.2) 0 ∧ mpsAt t h ↑0.1 ↑0.2 ↑b.1 ↑b.2 = TN.tnIs (h + ↑b.1 + ↑b.2) 0 -/ exact ((of_flag (e h l _ b.1.2)).resolve_left g).resolve_left z _ b.2.2
  have u : unit h b 0 = TN.tnIs (h + b.1 + b.2) 0 ∧ unit h 0 b = TN.tnIs (h + b.1 + b.2) 0 := by
    by_cases e : h = 0 <;> simp [unit, e, tnIs_eq, single_apply, eq_comm (b := b), Prod.ext_iff]
  have z := B.1.2.1
  --> z : bondT 0 = 1
  specialize T b.1
  --> T : bondT ↑b.1 ≠ 0 → bondT ↑b.1 = 1
  simp only [u, tnIs_eq] at this ⊢
  --> this : h < 2 → bondT ↑b.1 ≠ 0 → (input t h b 0 = if h + ↑b.1 + ↑b.2 = 0 then 1 else 0) ∧ input t h 0 b = if h + ↑b.1 + ↑b.2 = 0 then 1 else 0
  --> ⊢ ((if e : h < 34 then of fun y x => f 0 (x, ⟨h, e⟩) y else 0.1 • input t h) b 0 = if h + ↑b.1 + ↑b.2 = 0 then 1 else 0) ∧ (if e : h < 34 then of fun y x => f 0 (x, ⟨h, e⟩) y else 0.1 • input t h) 0 b = if h + ↑b.1 + ↑b.2 = 0 then 1 else 0
  by_cases l : h < 34 <;> simp [l, f0, P0, diagonal_kronecker_diagonal, tm, -Fin.val_eq_zero_iff] <;> clear * - this z T l <;> grind

lemma stepEnergy_eq {L t : ℕ} (hL : 2 ≤ L) : stepEnergy (stAt n 2 L t) F X = stepE (bonds 0) (tab (stAt n 2 L t)) F X := by
  have h : stAt n 2 L t % 12 ≠ 7 := by grind [stAt]
  have s : Standard (wDim (stAt n 2 L t) 0) := (dim_at hL t).1 ▸ (standard_dim (legDim L t)).1
  generalize stAt n 2 L t = w at *
  --> w : ℕ;  h : w % 12 ≠ 7;  s : Standard (wDim w 0)  ⊢ stepEnergy w F X = stepE (bonds 0) (tab w) F X
  have : (single 0 0 1 : Matrix Bond Bond ℝ) = single 0 0 1 ⊗ₖ diagonal (Pi.single 0 1) := by
    rw [diagonal_single, single_kronecker_single, one_mul]; /-> ⊢ single 0 0 1 = single (0, 0) (0, 0) 1 -/ rfl
  dsimp only [stepE, tab]
  --> ⊢ stepEnergy w F X = pair (single 0 0 1) ((std (wDim w 0)).N * mat fun x1 x2 => wTab w x1 x2 0) 1 F X + pair (single 0 0 1) (P0 (wDim w 0) * mat fun x1 x2 => wTab w x1 x2 0) (bonds 0).N F X
  rw [bonds_N, this, ← one_kronecker_one, stepEnergy, pairing_eq (F := F) (X := X) (Pi.single 0 1) (by simp [Pi.single_apply]),
    mpsTerms, if_neg h, s.N_eq, sum_range_succ, sum_range_one]
  refine congr(pair ($(?_) ⊗ₖ _) $(?_) ($(?_) ⊗ₖ _) F X + pair ($(?_) ⊗ₖ _) $(?_) ($(?_) ⊗ₖ _) F X) <;> ext <;>
    simp [sum_range, mpsCoef, h, mpsStep, single_apply, P0, tnIs_fin, tnIs_eq _ 0, mul_apply (M := of _), mat, stN, eq_comm]

lemma endEnergy_eq (hn : n < 2) : endEnergy (12 * n + 7) F X =
    endE (bonds 0) (dagFrom (bonds 0) 1 n) (bondT ·.1) (stK n) F fun o => (X o)ᵀ := by
  have s := standard_K (n := n) (by omega)
  --> s : Standard (stK n)
  have a : (dagFrom (bonds 0) 1 n).N = mat (fun x y => if stK n = 1 then bondN x y else bondN y x) ⊗ₖ 1 := by
    interval_cases n <;> simp [dagFrom, bonds_N, stK, ← kroneckerMap_transpose, -Mod.dag_tensor]; /-> hn : 1 < 2;  s : Standard (stK 1)  ⊢ kroneckerMap (fun x1 x2 => x1 * x2) (mat bondN)ᵀ 1 = kroneckerMap (fun x1 x2 => x1 * x2) (mat fun x y => bondN y x) 1 -/ rfl
  have b : diagonal (fun x : Bond => bondT x.1) = diagonal (bondT ·.1) ⊗ₖ 1 := by rw [← diagonal_one, diagonal_kronecker_diagonal]; /-> ⊢ (diagonal fun x => bondT ↑x.1) = diagonal fun mn => bondT ↑mn.1 * 1 -/ simp
  obtain ⟨c, d, e⟩ : wDim (12 * n + 7) 0 = stK n ∧ wDim (12 * n + 7) 1 = stK n ∧ mpsTerms (12 * n + 7) = 3 := by
    simp [wDim, mpsTerms, Nat.mul_add_div]
  rw [endEnergy, pairing_eq (F := F) (X := fun o => (X o)ᵀ) 1 (by simp), c, d, e, sum_range_succ, sum_range_succ, sum_range_one]
  simp only [endE, a, b, bonds_N, Mod.tensor_P, Mod.triv_P, ← mul_kronecker_mul, mul_one, ← one_kronecker_one, s.N_eq, diagonal_one']
  refine congr(pair ($(?_) ⊗ₖ _) $(?_) ($(?_) ⊗ₖ _) F _ + pair ($(?_) ⊗ₖ _) $(?_) ($(?_) ⊗ₖ _) F _ + pair ($(?_) ⊗ₖ _) $(?_) ($(?_) ⊗ₖ _) F _) <;>
    ext <;> simp +contextual [mpsCoef, c, mpsEnd, Mod.P, P0, sg_bond, sum_range, diagonal_apply, tnIs_fin, one_apply, mul_apply (M := submatrix _ _ _),
      mat, stN, cup, jM, mir, Fin.val_inj]

theorem trial_spec (A : LayoutFacts) (B : MpsFacts) (hw : w < 2) :
    Null (trial w - ref _) ∧ estimate _ (trial w - ref _) = energy w 1 - energy w 0 := by
  obtain ⟨_, _, v, -⟩ := bond_facts B
  --> left✝¹ : (bond 0).Lawful;  left✝ : (bond 0).Vac;  v : Free (bonds 0) fun x => bondT ↑x.1
  choose F f a using input_good 0 A B hw two_pos
  --> F : ℕ → Par → Ten Bond;  f : ∀ (p : ℕ), F p fin = input (skMps w 0 p)
  --> a : ∀ p < skWidth w / 2 + 1 - 0, Good (dagFrom (bonds 0) (skWidth w / 2) p) (bonds 0) (F p)
  choose G g b using input_good 1 A B hw one_lt_two
  --> G : ℕ → Par → Ten Bond;  g : ∀ (p : ℕ), G p fin = input (skMps w 1 p)
  --> b : ∀ p < skWidth w / 2 + 1 - 1, Good (dagFrom (bonds 0) (skWidth w / 2) p) (bonds 0) (G p)
  have := estimate_eq (A := fun s p => F p s) (B := fun s p => G p s) v (B.2.2.2 w hw) (fun p e => a p (by omega))
    fun p e => by simpa [dagFrom, e] using b p e
  simp only [f, g] at this
  refine ⟨this.1, this.2.trans ?_⟩
  have d : alt (fun p => input (skMps w 0 p)) (fun p => input (skMps w 1 p)) = fun t => input (skMps w (t % 2) (t / 2)) :=
    funext fun t => by rcases t.mod_two_eq_zero_or_one with h | h <;> simp [alt, h]
  have e (F : ℕ → Ten Bond) : alt F F = fun t => F (t / 2) := funext fun _ => ite_self _
  simp only [energy, stepEnergy_eq _ (B.2.2.2 w hw), endEnergy_eq _ two_pos, endEnergy_eq _ one_lt_two, netE, sweepE, d, e, sum_range (n := 2), Fin.sum_univ_two]
  rfl

theorem rate_bound (A : LayoutFacts) (B : MpsFacts) (hw : w < 2) {Φ} (S : Stable (skWidth w) Φ) :
    |rate (skWidth w) - (energy w 1 - energy w 0)| ≤ Φ (resid _ (trial w)) :=
  (trial_spec A B hw).2 ▸ S.bound (trial_spec A B hw).1

end
end Strip

end

section -- Strip.Move




/-! The trial state can be cut at any leg in its bulk, and so can its images under `𝕋` and `𝕋²`. -/
namespace Strip
noncomputable section
open Finset Matrix
open Ops hiding tab wTab wDim

variable {L a b n w t k : ℕ}

def cut (a b : ℕ) (u : Word L) := (take a u, take b (mirror u), nth u a)

lemma cut_bij (e : a + 1 + b = L) : (@cut L a b).Bijective := by
  refine (Fintype.bijective_iff_injective_and_card _).2 ⟨fun u v c => funext fun i => ?_, by simp [← e]; /-> ⊢ 34 ^ (a + 1 + b) = 34 ^ a * (34 ^ b * 34) -/ ring⟩
  --> u v : Word L;  c : cut a b u = cut a b v;  i : Fin L  ⊢ u i = v i
  rw [← nth_val u, ← nth_val v]
  --> ⊢ nth u ↑i = nth v ↑i
  obtain h | h | h : i < a ∨ L - 1 - i < b ∨ i = a := by omega
  · exact congrArg (·.1 ⟨i, h⟩) c
  · simpa only [cut, take, nth_mirror _ (show L - 1 - i + i + 1 = L by omega), mir_leg] using congrArg (mir <| ·.2.1 ⟨_, h⟩) c
  · exact h ▸ congrArg (·.2.2) c

lemma mpo_cut {R : Type} [Monoid R] (e : a + 1 + b = L) (T : ℕ → Leg → Leg → R) (u v : Word L) :
    mpo T u v = mpo T (take a u) (take a v) * T a (nth u a) (nth v a) *
      mpo (fun i => T (a + 1 + i)) (mirror (take b (mirror u))) (mirror (take b (mirror v))) := by
  have (u : Word L) : mirror (take b (mirror u)) = drop (a + 1) b u :=
    funext fun i => (congrArg mir (nth_mirror u (by simp; omega))).trans (mir_leg _)
  rw [this, this, mpo_split T e, mpo_succ]; /-> ⊢ mpo T (unsnoc (take (a + 1) u)).1 (unsnoc (take (a + 1) v)).1 * T a (unsnoc (take (a + 1) u)).2 (unsnoc (take (a + 1) v)).2 * mpo (fun i => T (a + 1 + i)) (drop (a + 1) b u) (drop (a + 1) b v) = … * mpo (fun i => T (a + 1 + i)) (drop (a + 1) b u) (drop (a + 1) b v) -/ rfl

lemma nrm_cut (e : a + 1 + b = L) (G : ℕ → Mat) (f : Word a → Word b → Leg → ℝ) :
    nrm G (fun u : Word L => f (take a u) (take b (mirror u)) (nth u a)) =
      ∑ l, ∑ l', ∑ r, ∑ r', kron G l l' * kron (fun t => (G (L - 1 - t)).submatrix mir mir) r r' * (f l r ⬝ᵥ G a *ᵥ f l' r') := by
  have m (r r' : Word b) : kron (fun i => G (a + 1 + i)) (mirror r) (mirror r') = kron (fun t => (G (L - 1 - t)).submatrix mir mir) r r' :=
    congrFun₂ ((kron_mirror fun i => G (a + 1 + i)).trans (kron_congr fun i hi => by congr 2; omega)) r r'
  trans ∑ p : Word a × Word b × Leg, ∑ q : Word a × Word b × Leg, kron G p.1 q.1 * kron (fun t => (G (L - 1 - t)).submatrix mir mir) p.2.1 q.2.1 *
    (f p.1 p.2.1 p.2.2 * (G a p.2.2 q.2.2 * f q.1 q.2.1 q.2.2))
  --> ⊢ … = ∑ p, ∑ q, kron G p.1 q.1 * kron … p.2.1 q.2.1 * (f p.1 p.2.1 p.2.2 * (G a p.2.2 q.2.2 * f q.1 q.2.1 q.2.2))
  · refine Fintype.sum_bijective _ (cut_bij e) _ _ fun u => (mul_sum ..).trans (Fintype.sum_bijective _ (cut_bij e) _ _ fun v => ?_)
    --> u v : Word L
    --> ⊢ (fun u => …) u * ((fun j => kron G u j) v * (fun u => f (take a u) (take b (mirror u)) (nth u a)) v) = kron G (cut a b u).1 (cut a b v).1 * kron … (cut a b u).2.1 (cut a b v).2.1 * (f (cut a b u).1 (cut a b u).2.1 (cut a b u).2.2 * (G a (cut a b u).2.2 (cut a b v).2.2 * f (cut a b v).1 (cut a b v).2.1 (cut a b v).2.2))
    rw [← m]; simp only [kron_mpo, mpo_cut e G, cut]; /-> ⊢ … * (mpo G (take a u) (take a v) * G a (nth u a) (nth v a) * mpo (fun i => G (a + 1 + i)) (mirror (take b (mirror u))) (mirror (take b (mirror v))) * f (take a v) (take b (mirror v)) (nth v a)) = mpo G (take a u) (take a v) * mpo (fun i => G (a + 1 + i)) (mirror (take b (mirror u))) (mirror (take b (mirror v))) * (… * (G a (nth u a) (nth v a) * f (take a v) (take b (mirror v)) (nth v a))) -/ ring
  --> ⊢ ∑ p, ∑ q, kron G p.1 q.1 * kron … p.2.1 q.2.1 * (f p.1 p.2.1 p.2.2 * (G a p.2.2 q.2.2 * f q.1 q.2.1 q.2.2)) = ∑ l, ∑ l', ∑ r, ∑ r', kron G l l' * kron (fun t => submatrix (G (L - 1 - t)) mir mir) r r' * f l r ⬝ᵥ G a *ᵥ f l' r'
  · flat_sums simp only [Fintype.sum_prod_type, dotProduct, mulVec, mul_sum, sum_comm (γ := Leg) (α := Word _)]
    --> ⊢ ∑ x, ∑ x_1, ∑ y, ∑ y_1, ∑ x_2, ∑ y_2, kron G x y * kron … x_1 y_1 * (f x x_1 x_2 * (G a x_2 y_2 * f y y_1 y_2)) = ∑ l, ∑ l', ∑ r, ∑ r', ∑ i, ∑ i_1, … * (f l r i * (G a i i_1 * f l' r' i_1))
    exact sum_congr rfl fun _ _ => sum_comm

section
variable [Wall] [Checked]

lemma legs_cut (hn : n < 3) (ha : a ≠ 0) (e : a + 1 + b = L) (v u : Word L) : legsA wTab n 0 v u ⬝ᵥ cup _ *ᵥ wallB n =
    legsA wTab n 0 (take a v) (take a u) ᵥ* mat (n := stI n) (wTab (12 * n + 2) (nth u a)) ⬝ᵥ
      mat (wTab (stMid n 1) · · (nth v a)) *ᵥ (wallB n ᵥ* mpo (fun _ => column wTab n 5 6) (take b (mirror v)) (take b (mirror u))) := by
  have := standard_K hn
  --> this : Standard (stK n)
  suffices siteA n (nth u a) (nth v a) * cup (stK n) =
      @mat (stK n) (stI n) (wTab (12 * n + 2) (nth u a)) * @mat (stI n) (stK n) (wTab (stMid n 1) · · (nth v a)) by
    --> this : siteA n (nth u a) (nth v a) * cup (stK n) = mat (wTab (12 * n + 2) ↑(nth u a)) * mat fun x1 x2 => wTab (stMid n 1) x1 x2 ↑(nth v a)
    rw [legsA, mpo_cut e, legsA, ← mulVec_transpose _ (wallB n)]
    simp only [← dotProduct_mulVec, mulVec_mulVec, Matrix.mul_assoc, Nat.add_eq_zero_iff, ha, false_and, if_true, if_false,
      column_eq hn, mpo_mirror (site_mir hn), slide this]
  rw [← (column_eq hn).2.1, column, Matrix.mul_assoc]
  --> ⊢ mat (wTab (12 * n + 2) ↑(nth u a)) * (mat (wTab (12 * n + 1) ↑(nth v a)) * cup (stK n)) = …
  refine congrArg _ (Matrix.ext fun i j => ?_)
  --> i : Fin (stI n);  j : Fin (stK n)  ⊢ … i j = mat (fun x1 x2 => wTab (stMid n 1) x1 x2 ↑(nth v a)) i j
  simp [stMid, mul_cup, mat, wTab, Nat.mul_add_div, val_mir, val_bar, add_assoc, mul_comm (stSg (stK n) _)]

lemma tab_open : tab (stMid n 1) = ⟨stI n, stK n, 34, wTab (stMid n 1)⟩ := by simp [tab, stMid, wDim, add_assoc, Nat.mul_add_div]

lemma mid_swap {I : Type} [Fintype I] (X Y : Ten I) (h : Leg) (i : I) :
    step (tab (stMid 1 1)) X Y (mir h) i i = step (tab (stMid 1 1)) Y X h i i := by
  have (x y : Edge) : wTab (stMid 1 1) x y (mir h) = wTab (stMid 1 1) y x h := by
    have a := congrFun₂ (Ut_mir h) x y
    --> a : (Ut (mir h) * cup 21) x y = (Ut h * cup 21)ᵀ x y
    simp only [transpose_apply, mul_cup, mul_comm (stSg 21 _)] at a
    --> a : Ut (mir h) x (bar (mir y)) * stSg 21 ↑(mir y) = Ut h y (bar (mir x)) * stSg 21 ↑(mir x)
    simp only [Ut, mat, of_apply, val_bar, val_mir (d := 21)] at a
    --> a : stUt (↑(mir h)) (↑x) (stBar 21 (stMir 21 ↑y)) * stSg 21 (stMir 21 ↑y) = stUt (↑h) (↑y) (stBar 21 (stMir 21 ↑x)) * stSg 21 (stMir 21 ↑x)
    exact a
  rw [tab_open, show stI 1 = 21 from rfl, show stK 1 = 21 from rfl, step_eq, step_eq, sum_comm]
  --> ⊢ (∑ y, ∑ x, wTab (stMid 1 1) ↑x ↑y ↑(mir h) • (X ↑x * (Y ↑y)ᵀ)) i i = (∑ h_1, ∑ l, wTab (stMid 1 1) ↑h_1 ↑l ↑h • (Y ↑h_1 * (X ↑l)ᵀ)) i i
  simp only [Matrix.sum_apply, Matrix.smul_apply, mul_apply, transpose_apply, this, mul_comm]
end

variable [Wall] [Checked] [Layout] [Mps] [Move]

/-- Only column 0 is nonzero. -/
def Half (w n s : ℕ) (l : Word a) : Ten Bond :=
  sweep (fun t => tab (stAt n s 1 t)) (alt (fun p => input (mpsSide w s p)) fun t => Pi.single (nth l t).1 1) (2 * a + 1)

def Turned (w n s : ℕ) (l : Word a) : Ten Bond :=
  if s = 0 then fun o => (Half w n s l o)ᵀ else step (tab (12 * n + 9)) (fun o => (Half w n s l o)ᵀ) (input mpsC0)

def rung (w n : ℕ) (l : Word a) (r : Word b) (h : Leg) : ℝ :=
  step (tab (stMid n 1)) (Turned w n (n % 2) l) (Turned w n (1 - n % 2) r) h 0 0

lemma entry_word (e : opDigits t = 2) (k j i : ℕ) : opEntry t k j i = opUnit t k i * (mpsWord t k j i - mpsZero t) := by
  simp only [opEntry, e, sum_range_succ, opPlace, mpsWord, mpsDigit, mpsZero]
  congr 1; split_ifs <;> simp <;> ring

lemma times_spec {x s y : ℕ} (h : mpsTimes t x s n y = 1) : (x - mpsZero t : ℝ) = (-1) ^ s * n * (y - mpsZero mpsBulk) := by
  have a := of_flag h
  --> a : if s % 2 = 0 then x + n * (mpsZero mpsBulk - y) = mpsZero t + n * (y - mpsZero mpsBulk) else x + n * (y - mpsZero mpsBulk) = mpsZero t + n * (mpsZero mpsBulk - y)
  have b : (y - mpsZero mpsBulk : ℕ) + (mpsZero mpsBulk : ℝ) = (mpsZero mpsBulk - y : ℕ) + y := by norm_cast; /-> ⊢ y - mpsZero mpsBulk + mpsZero mpsBulk = mpsZero mpsBulk - y + y -/ omega
  rw [neg_one_pow_eq_pow_mod_two]
  --> ⊢ ↑x - ↑(mpsZero t) = (-1) ^ (s % 2) * ↑n * (↑y - ↑(mpsZero mpsBulk))
  rcases s.mod_two_eq_zero_or_one with e | e <;> rw [e] at a ⊢ <;> have c := congrArg (Nat.cast (R := ℝ)) a <;>
    simp only [Nat.cast_add, Nat.cast_mul] at c
  --> a : if 0 = 0 then … else …;  e : s % 2 = 0
  --> c : ↑x + ↑n * ↑(mpsZero mpsBulk - y) = ↑(mpsZero t) + ↑n * ↑(y - mpsZero mpsBulk)
  --> ⊢ ↑x - ↑(mpsZero t) = (-1) ^ 0 * ↑n * (↑y - ↑(mpsZero mpsBulk))
  exacts [by linear_combination c + n * b, by linear_combination c - n * b]

variable (A : LayoutFacts) (M : MoveFacts)
include A M

lemma centre_apply (p q : Bond) : input mpsC0 0 p q = if q.1 = bondBar p.1 ∧ q.2 = p.2 then bondSg p.1 * mpsCentre (bondType p.1) p.2 else 0 := by
  obtain ⟨d, -, l, -, legs, -⟩ := M.2.2.2
  --> d : opDigits mpsC0 = 2;  l : mpsC0 < opIns;  legs : 0 < fmLegs (opFmt mpsC0)
  obtain ⟨a, b⟩ := (M.2.2.1 _ q.1.2).2.2.2.2 _ q.2.2
  --> a : ∀ y < opS, mpsAt mpsC0 0 y ↑q.2 ↑q.1 ↑q.2 = if ↑q.1 = bondBar y then bondSg y * mpsCentre (bondType y) ↑q.2 else 0
  --> b : ∀ e < fmAt (opFmt mpsC0) 0 (↑q.1 + 1) - fmAt (opFmt mpsC0) 0 ↑q.1, ∀ j < opM, j = ↑q.2 ∨ mpsWord mpsC0 (fmBlk (fmAt (opFmt mpsC0) 0 ↑q.1 + e)) j ↑q.2 = mpsZero mpsC0
  have : input mpsC0 0 p q = mpsAt mpsC0 0 p.1 p.2 q.1 q.2 := .trans (by simp [input_eq, dense_apply, Fin.val_inj])
    (A.sum_small (A.input_lt l) legs q.1 fun r k => if r = p.1 then opEntry mpsC0 k p.2 q.2 else 0)
  by_cases e : q.2 = p.2
  --> e : q.2 = p.2
  · simp only [this, ← e, a _ p.1.2, and_true]
  --> e : ¬q.2 = p.2
  rw [this, if_neg (mt And.right e)]
  --> ⊢ mpsAt mpsC0 0 ↑p.1 ↑p.2 ↑q.1 ↑q.2 = 0
  exact sum_eq_zero fun n hn => by simp [entry_word d, (b n (mem_range.1 hn) _ p.2.2).resolve_left (by omega)]

lemma centre_symm : (input mpsC0 0)ᵀ = input mpsC0 0 := by
  ext p q
  --> p q : Bond  ⊢ (input mpsC0 0)ᵀ p q = input mpsC0 0 p q
  have a (x : Fin opS) := (M.2.2.1 x x.2).2.imp_right (And.imp_right And.left)
  --> a : ∀ (x : Fin opS), bondBar (bondBar ↑x) = ↑x ∧ bondSg (bondBar ↑x) = bondSg ↑x ∧ bondType (bondBar ↑x) = bondType ↑x
  rw [transpose_apply, centre_apply A M, centre_apply A M]
  --> ⊢ (if ↑p.1 = bondBar ↑q.1 ∧ p.2 = q.2 then bondSg ↑q.1 * mpsCentre (bondType ↑q.1) ↑q.2 else 0) = if ↑q.1 = bondBar ↑p.1 ∧ q.2 = p.2 then bondSg ↑p.1 * mpsCentre (bondType ↑p.1) ↑p.2 else 0
  exact if_ctx_congr (by constructor <;> exact fun h => by simp only [h, a, and_self]) (fun h => by simp only [h, a]) fun _ => rfl

lemma centre_mul (h : ℕ) (p q : Bond) : (input mpsC0 0 * input mpsBulk h) p q =
    ∑ k ∈ range (fmBlocks (opFmt mpsBulk)), mpsW k p.1 h q.1 * (mpsCentre (bondType p.1) p.2 * opEntry mpsBulk k p.2 q.2) := by
  rw [mul_apply, Fintype.sum_eq_single (⟨_, (M.2.2.1 _ p.1.2).1⟩, p.2), centre_apply A M, if_pos ⟨rfl, rfl⟩, input_eq, dense_apply, mul_sum]
  --> ⊢ ∑ i ∈ range (fmBlocks (opFmt mpsBulk)), bondSg ↑p.1 * mpsCentre (bondType ↑p.1) ↑p.2 * (small (opFmt mpsBulk) i h (⟨bondBar ↑p.1, ⋯⟩, p.2).1 q.1 * opEntry mpsBulk i ↑(⟨bondBar ↑p.1, ⋯⟩, p.2).2 ↑q.2) = …
  · exact sum_congr rfl fun _ _ => mul_mul_mul_comm ..
  --> ⊢ ∀ (x : Fin opS × Fin opM), x ≠ (⟨bondBar ↑p.1, ⋯⟩, p.2) → input mpsC0 0 p x * input mpsBulk h x q = 0
  · intro r e; /-> r : Fin opS × Fin opM;  e : r ≠ (⟨bondBar ↑p.1, ⋯⟩, p.2)  ⊢ input mpsC0 0 p r * input mpsBulk h r q = 0 -/ rw [centre_apply A M, if_neg fun h => e (Prod.ext (Fin.ext h.1) h.2), zero_mul]

lemma small_cases (k h : ℕ) (y x : Fin opS) : mpsSmall k y h x = 1 ∨ mpsW k y h x = 0 ∧ mpsS (opFmt mpsC1) k y h x = 0 := by
  refine or_iff_not_imp_left.2 fun n => ?_
  --> n : ¬mpsSmall k (↑y) h ↑x = 1  ⊢ mpsW k (↑y) h ↑x = 0 ∧ mpsS (opFmt mpsC1) k (↑y) h ↑x = 0
  have (s z : ℕ) (hs : s < 2) (e : (if s = 0 then z else bondBar z) = y) : mpsS (opFmt (mpsName s)) k z h x = 0 :=
    ite_eq_right_iff.2 fun l => sum_eq_zero fun i hi => if_neg (by rintro ⟨rfl, rfl⟩; /-> s : ℕ;  hs : s < 2;  l : h < fmLegs (opFmt (mpsName s));  i : ℕ;  hi : i ∈ range (fmAt (opFmt (mpsName s)) h (↑x + 1) - fmAt (opFmt (mpsName s)) h ↑x);  n : ¬mpsSmall (fmBlk (fmAt (opFmt (mpsName s)) h ↑x + i)) (↑y) h ↑x = 1;  e : (if s = 0 then fmRow (fmAt (opFmt (mpsName s)) h ↑x + i) else bondBar (fmRow (fmAt (opFmt (mpsName s)) h ↑x + i))) = ↑y  ⊢ False -/ exact n (e ▸ M.2.1 x x.2 s hs h l i (mem_range.1 hi)))
  exact ⟨mul_eq_zero_of_right _ (this 1 _ one_lt_two (M.2.2.1 y y.2).2.1), this 0 y two_pos rfl⟩

omit A in
lemma block_all (hk : k < fmBlocks (opFmt mpsBulk)) (j i : Fin opM) : mpsBlock k j i = 1 := by
  obtain ⟨l, e, m⟩ := M.1 k hk
  --> l : mpsTwin k < fmBlocks (opFmt mpsBulk);  e : mpsTwin (mpsTwin k) = k
  --> m : ∀ i < opM, opUnit mpsBulk k i = mpsUnit 1 * ↑(mpsDiag 1 (mpsType k) i) ∧ (mpsC1 = 0 ∨ opUnit mpsC1 k i = mpsUnit 0 * opUnit mpsBulk k i) ∧ mpsColumn k i = 1
  have a := of_flag (m i i.2).2.2
  --> a : if ↑i < opCols mpsBulk k then (∀ p < 2, opLen mpsBulk k (↑i) p ≤ opCols mpsBulk (mpsTwin k) ∧ (mpsC1 = 0 ∨ opLen mpsC1 k (↑i) p ≤ opCols mpsBulk (mpsTwin k))) ∧ ∀ j < opCols mpsBulk (mpsTwin k), mpsBlock k j ↑i = 1 else mpsC1 = 0 ∨ opCols mpsC1 k ≤ ↑i
  have b := of_flag ((M.1 _ l).2.2 j j.2).2.2
  --> b : if ↑j < opCols mpsBulk (mpsTwin k) then (∀ p < 2, opLen mpsBulk (mpsTwin k) (↑j) p ≤ opCols mpsBulk (mpsTwin (mpsTwin k)) ∧ (mpsC1 = 0 ∨ opLen mpsC1 (mpsTwin k) (↑j) p ≤ opCols mpsBulk (mpsTwin (mpsTwin k)))) ∧ ∀ j_1 < opCols mpsBulk (mpsTwin (mpsTwin k)), mpsBlock (mpsTwin k) j_1 ↑j = 1 else mpsC1 = 0 ∨ opCols mpsC1 (mpsTwin k) ≤ ↑j
  rw [e] at b
  --> b : if ↑j < opCols mpsBulk (mpsTwin k) then (∀ p < 2, opLen mpsBulk (mpsTwin k) (↑j) p ≤ opCols mpsBulk k ∧ (mpsC1 = 0 ∨ opLen mpsC1 (mpsTwin k) (↑j) p ≤ opCols mpsBulk k)) ∧ ∀ j_1 < opCols mpsBulk k, mpsBlock (mpsTwin k) j_1 ↑j = 1 else …
  clear m M
  by_cases h : i < opCols mpsBulk k ∧ j < opCols mpsBulk (mpsTwin k)
  --> h : ↑i < opCols mpsBulk k ∧ ↑j < opCols mpsBulk (mpsTwin k)
  · exact ((if_pos h.1).mp a).2 j h.2
  --> h : ¬(↑i < opCols mpsBulk k ∧ ↑j < opCols mpsBulk (mpsTwin k))
  have z {t k j i} (h : ∀ p < 2, ¬(i < opCols t k ∧ j < opLen t k i p)) : mpsWord t k j i = mpsZero t := by simp [mpsWord, mpsDigit, mpsZero, h]
  have t (t s n) : mpsTimes t (mpsZero t) s n (mpsZero mpsBulk) = 1 := by simp [mpsTimes]
  refine if_pos ⟨?_, or_iff_not_imp_left.2 fun c => ?_⟩ <;> rw [z, z, t] <;> clear z t <;> grind

lemma centre_moves (h : Leg) : input mpsC0 0 * input mpsBulk h = (input mpsC0 0 * input mpsBulk (mir h))ᵀ := by
  ext ⟨y, j⟩ ⟨x, i⟩
  --> y : Fin opS;  j : Fin opM;  x : Fin opS;  i : Fin opM
  --> ⊢ (input mpsC0 0 * input mpsBulk ↑h) (y, j) (x, i) = (input mpsC0 0 * input mpsBulk ↑(mir h))ᵀ (y, j) (x, i)
  have m (k) (hk : k ∈ _) := M.1 k (mem_range.1 hk)
  --> m : ∀ k ∈ range (fmBlocks (opFmt mpsBulk)), mpsTwin k < fmBlocks (opFmt mpsBulk) ∧ mpsTwin (mpsTwin k) = k ∧ ∀ i < opM, opUnit mpsBulk k i = mpsUnit 1 * ↑(mpsDiag 1 (mpsType k) i) ∧ (mpsC1 = 0 ∨ opUnit mpsC1 k i = mpsUnit 0 * opUnit mpsBulk k i) ∧ mpsColumn k i = 1
  rw [transpose_apply, centre_mul A M, centre_mul A M]
  --> ⊢ ∑ k ∈ range (fmBlocks (opFmt mpsBulk)), mpsW k ↑(y, j).1 ↑h ↑(x, i).1 * (mpsCentre (bondType ↑(y, j).1) ↑(y, j).2 * opEntry mpsBulk k ↑(y, j).2 ↑(x, i).2) = ∑ k ∈ range (fmBlocks (opFmt mpsBulk)), mpsW k ↑(x, i).1 ↑(mir h) ↑(y, j).1 * (mpsCentre (bondType ↑(x, i).1) ↑(x, i).2 * opEntry mpsBulk k ↑(x, i).2 ↑(y, j).2)
  refine sum_nbij' mpsTwin mpsTwin ?a ?a ?b ?b fun k hk => ?_
  --> ⊢ ∀ a ∈ range (fmBlocks (opFmt mpsBulk)), mpsTwin a ∈ range (fmBlocks (opFmt mpsBulk))
  case a => exact fun k hk => mem_range.2 (m k hk).1
  --> ⊢ ∀ a ∈ range (fmBlocks (opFmt mpsBulk)), mpsTwin (mpsTwin a) = a
  case b => exact fun k hk => (m k hk).2.1
  --> k : ℕ;  hk : k ∈ range (fmBlocks (opFmt mpsBulk))
  --> ⊢ … = mpsW (mpsTwin k) ↑(x, i).1 ↑(mir h) ↑(y, j).1 * (… * opEntry mpsBulk (mpsTwin k) ↑(x, i).2 ↑(y, j).2)
  obtain ⟨l, e, m⟩ := m k hk
  --> l : mpsTwin k < fmBlocks (opFmt mpsBulk);  e : mpsTwin (mpsTwin k) = k
  --> m : ∀ i < opM, opUnit mpsBulk k i = mpsUnit 1 * ↑(mpsDiag 1 (mpsType k) i) ∧ (mpsC1 = 0 ∨ opUnit mpsC1 k i = mpsUnit 0 * opUnit mpsBulk k i) ∧ mpsColumn k i = 1
  obtain s | s := small_cases A M k h y x
  --> s : mpsSmall k ↑y ↑h ↑x = 1
  · obtain ⟨a, b, c, -⟩ := of_flag s
    --> a : mpsW (mpsTwin k) (↑x) (stMir 34 ↑h) ↑y = (-1) ^ mpsNeg k * mpsW k ↑y ↑h ↑x
    --> b : bondType ↑y = mpsType (mpsTwin k);  c : bondType ↑x = mpsType k
    simp only [val_mir, a, b, c, entry_word M.2.2.2.2.1, times_spec (of_flag (block_all M (mem_range.1 hk) j i)).1, (m i i.2).1, ((M.1 _ l).2.2 j j.2).1, mpsCentre]
    ring_nf; simp only [pow_mul', neg_one_sq, one_pow, mul_one]
  --> s : mpsW k ↑y ↑h ↑x = 0 ∧ mpsS (opFmt mpsC1) k ↑y ↑h ↑x = 0
  obtain t | t := small_cases A M (mpsTwin k) (mir h) x y
  --> t : mpsSmall (mpsTwin k) ↑x ↑(mir h) ↑y = 1
  · have := (of_flag t).1
    --> this : mpsW (mpsTwin (mpsTwin k)) (↑y) (stMir 34 ↑(mir h)) ↑x = (-1) ^ mpsNeg (mpsTwin k) * mpsW (mpsTwin k) ↑x ↑(mir h) ↑y
    rw [e, ← val_mir, mir_mir, s.1] at this
    --> this : 0 = (-1) ^ mpsNeg (mpsTwin k) * mpsW (mpsTwin k) ↑x ↑(mir h) ↑y
    simp only [s.1, neg_one_pow_mul_eq_zero_iff.1 this.symm, zero_mul]
  --> t : mpsW (mpsTwin k) ↑x ↑(mir h) ↑y = 0 ∧ mpsS (opFmt mpsC1) (mpsTwin k) ↑x ↑(mir h) ↑y = 0
  · simp only [s.1, t.1, zero_mul]

lemma centre_open (c : mpsC1 ≠ 0 ∧ opDigits mpsC1 = 2 ∧ fmBlocks (opFmt mpsC1) = fmBlocks (opFmt mpsBulk)) (h : ℕ) :
    input mpsC1 h = input mpsC0 0 * input mpsBulk h := by
  ext ⟨y, j⟩ ⟨x, i⟩
  --> y : Fin opS;  j : Fin opM;  x : Fin opS;  i : Fin opM
  --> ⊢ input mpsC1 h (y, j) (x, i) = (input mpsC0 0 * input mpsBulk h) (y, j) (x, i)
  rw [centre_mul A M, input_eq, dense_apply, c.2.2]
  --> ⊢ ∑ k ∈ range (fmBlocks (opFmt mpsBulk)), small (opFmt mpsC1) k h (y, j).1 (x, i).1 * opEntry mpsC1 k ↑(y, j).2 ↑(x, i).2 = ∑ k ∈ range (fmBlocks (opFmt mpsBulk)), mpsW k (↑(y, j).1) h ↑(x, i).1 * (mpsCentre (bondType ↑(y, j).1) ↑(y, j).2 * opEntry mpsBulk k ↑(y, j).2 ↑(x, i).2)
  refine sum_congr rfl fun k hk => ?_
  --> k : ℕ;  hk : k ∈ range (fmBlocks (opFmt mpsBulk))
  --> ⊢ small (opFmt mpsC1) k h (y, j).1 (x, i).1 * opEntry mpsC1 k ↑(y, j).2 ↑(x, i).2 = mpsW k (↑(y, j).1) h ↑(x, i).1 * (mpsCentre (bondType ↑(y, j).1) ↑(y, j).2 * opEntry mpsBulk k ↑(y, j).2 ↑(x, i).2)
  show mpsS _ k y h x * _ = _
  --> ⊢ mpsS (opFmt mpsC1) k (↑y) h ↑x * opEntry mpsC1 k ↑(y, j).2 ↑(x, i).2 = …
  obtain ⟨-, u, m⟩ := (M.1 k (mem_range.1 hk)).2.2 i i.2
  --> u : mpsC1 = 0 ∨ opUnit mpsC1 k ↑i = mpsUnit 0 * opUnit mpsBulk k ↑i;  m : mpsColumn k ↑i = 1
  obtain s | s := small_cases A M k h y x
  --> s : mpsSmall k (↑y) h ↑x = 1
  · obtain ⟨-, a, -, b⟩ := of_flag s
    --> a : bondType ↑y = mpsType (mpsTwin k)
    --> b : mpsC1 = 0 ∨ mpsS (opFmt mpsC1) k (↑y) h ↑x = mpsW k (↑y) h ↑x
    simp only [a, b.resolve_left c.1, u.resolve_left c.1, entry_word M.2.2.2.2.1, entry_word c.2.1,
      times_spec ((of_flag (block_all M (mem_range.1 hk) j i)).2.resolve_left c.1), mpsCentre]
    --> ⊢ mpsW k (↑y) h ↑x * (mpsUnit 0 * opUnit mpsBulk k ↑i * ((-1) ^ mpsDiag 0 (mpsType (mpsTwin k)) ↑j * ↑(mpsDiag 1 (mpsType (mpsTwin k)) ↑j) * (↑(mpsWord mpsBulk k ↑j ↑i) - ↑(mpsZero mpsBulk)))) = mpsW k (↑y) h ↑x * (mpsUnit 0 * (-1) ^ mpsDiag 0 (mpsType (mpsTwin k)) ↑j * ↑(mpsDiag 1 (mpsType (mpsTwin k)) ↑j) * (opUnit mpsBulk k ↑i * (↑(mpsWord mpsBulk k ↑j ↑i) - ↑(mpsZero mpsBulk))))
    ring
  --> s : mpsW k (↑y) h ↑x = 0 ∧ mpsS (opFmt mpsC1) k (↑y) h ↑x = 0
  · simp only [s, zero_mul]

lemma trial_cut (hw : w < 2) (ha : mpsMin ≤ a) (hb : mpsMin ≤ b) (e : a + b = skWidth w) (u) : trial w u =
    half (fun p => input (mpsSide w 1 (p + 1))) (take b (mirror u)) ⬝ᵥ input mpsC0 0 *ᵥ half (fun p => input (mpsSide w 0 p)) (take a u) := by
  let f (a b) := half (fun p => input (mpsSide w 1 (p + 1))) (take b (mirror u)) ⬝ᵥ input mpsC0 0 *ᵥ half (fun p => input (mpsSide w 0 p)) (take a u)
  have succ (F : ℕ → Ten Bond) (a) (u : Word (skWidth w)) : half F (take (a + 1) u) = F a (nth u a) *ᵥ half F (take a u) := half_succ ..
  have const (a b : ℕ) (ha : mpsMin ≤ a) (hb : mpsMin ≤ b) (e : a + b = skWidth w) : f a b = f mpsMin (skWidth w - mpsMin) := by
    induction a, ha using Nat.le_induction generalizing b with
    --> ha : mpsMin ≤ a✝;  e : mpsMin + b = skWidth w  ⊢ f mpsMin b = f mpsMin (skWidth w - mpsMin)
    | base => exact congrArg _ (by omega)
    | succ a ha ih =>
      --> ha✝ : mpsMin ≤ a✝¹;  e✝ : a✝¹ + b✝ = skWidth w
      --> ih : ∀ (b : ℕ), mpsMin ≤ b → a + b = skWidth w → f a b = f mpsMin (skWidth w - mpsMin)
      --> e : a + 1 + b = skWidth w  ⊢ f (a + 1) b = f mpsMin (skWidth w - mpsMin)
      rw [← ih (b + 1) (by omega) (by omega)]
      --> ⊢ f (a + 1) b = f a (b + 1)
      simp only [f, succ, show mpsSide w 0 a = mpsBulk by simp [mpsSide, ha.not_gt], show mpsSide w 1 (b + 1) = mpsBulk by simp [mpsSide, hb.not_gt]]
      --> ⊢ half (fun p => input (mpsSide w 1 (p + 1))) (take b (mirror u)) ⬝ᵥ input mpsC0 0 *ᵥ input mpsBulk ↑(nth u a) *ᵥ half (fun p => input (mpsSide w 0 p)) (take a u) = input mpsBulk ↑(nth (mirror u) b) *ᵥ half (fun p => input (mpsSide w 1 (p + 1))) (take b (mirror u)) ⬝ᵥ input mpsC0 0 *ᵥ half (fun p => input (mpsSide w 0 p)) (take a u)
      rw [mulVec_mulVec, centre_moves A M, transpose_mul, centre_symm A M, ← mulVec_mulVec, dotProduct_mulVec, vecMul_transpose,
        nth_mirror u (b := a) (by omega)]
  obtain ⟨m, bulk, c⟩ := M.2.2.2.2.2.2.2.2.2 w hw
  --> m : mpsMin ≤ skWidth w / 2
  --> bulk : ∀ p < skWidth w / 2, p < mpsMin ∨ skMps w 0 p = mpsBulk ∧ skMps w 1 p = mpsBulk
  --> c : if skWidth w % 2 = 0 then skMps w 0 (skWidth w / 2) = mpsC0 else skMps w 0 (skWidth w / 2) = mpsC1 ∧ mpsC1 ≠ 0 ∧ opDigits mpsC1 = 2 ∧ fmBlocks (opFmt mpsC1) = fmBlocks (opFmt mpsBulk)
  have same (s) (hs : s < 2) (a) (ha : a ≤ skWidth w / 2) (u : Word (skWidth w)) :
      half (fun p => input (skMps w s p)) (take a u) = half (fun p => input (mpsSide w s (p + s))) (take a u) := by
    induction a with
    --> e : a + b = skWidth w;  ha : 0 ≤ skWidth w / 2
    --> ⊢ half (fun p => input (skMps w s p)) (take 0 u) = half (fun p => input (mpsSide w s (p + s))) (take 0 u)
    | zero => rw [half, half, chain, chain]
    | succ a ih =>
      --> ih : a ≤ skWidth w / 2 → half (fun p => input (skMps w s p)) (take a u) = half (fun p => input (mpsSide w s (p + s))) (take a u)
      --> ha : a + 1 ≤ skWidth w / 2
      --> ⊢ half (fun p => input (skMps w s p)) (take (a + 1) u) = half … (take (a + 1) u)
      rw [succ, succ, ih (by omega), show mpsSide w s (a + s) = skMps w s a by interval_cases s <;> rcases bulk a ha with h | h <;> simp [mpsSide, h]]
  refine .trans ?_ (const a b ha hb e).symm
  --> ⊢ trial w u = f mpsMin (skWidth w - mpsMin)
  simp only [trial, psi, glue, show left = take (L := skWidth w) _ from rfl, same 0 two_pos _ le_rfl, same 1 one_lt_two _ le_rfl, centre]
  --> ⊢ half (fun p => input (mpsSide w 1 (p + 1))) (take (skWidth w / 2) (mirror u)) ⬝ᵥ input (skMps w 0 (skWidth w / 2)) ↑(if skWidth w % 2 = 0 then 0 else nth u (skWidth w / 2)) *ᵥ half (fun p => input (mpsSide w 0 (p + 0))) (take (skWidth w / 2) u) = f mpsMin (skWidth w - mpsMin)
  split_ifs at c ⊢ with h
  --> h : skWidth w % 2 = 0;  c : skMps w 0 (skWidth w / 2) = mpsC0
  --> ⊢ … ⬝ᵥ input (skMps w 0 (skWidth w / 2)) ↑0 *ᵥ … = f mpsMin (skWidth w - mpsMin)
  · rw [c]; /-> ⊢ … ⬝ᵥ input mpsC0 ↑0 *ᵥ … = f mpsMin (skWidth w - mpsMin) -/ exact const _ _ m m (by omega)
  --> h : ¬skWidth w % 2 = 0
  --> c : skMps w 0 (skWidth w / 2) = mpsC1 ∧ mpsC1 ≠ 0 ∧ opDigits mpsC1 = 2 ∧ fmBlocks (opFmt mpsC1) = fmBlocks (opFmt mpsBulk)
  --> ⊢ … ⬝ᵥ input (skMps w 0 (skWidth w / 2)) ↑(nth u (skWidth w / 2)) *ᵥ … = f mpsMin (skWidth w - mpsMin)
  · rw [c.1, centre_open A M c.2, ← mulVec_mulVec, ← const (skWidth w / 2 + 1) _ (by omega) m (by omega)]
    --> ⊢ … ⬝ᵥ input mpsC0 0 *ᵥ input mpsBulk ↑(nth u (skWidth w / 2)) *ᵥ … = f (skWidth w / 2 + 1) (skWidth w / 2)
    simp only [f, succ, show mpsSide w 0 (skWidth w / 2) = mpsBulk by simp [mpsSide, m.not_gt], Nat.add_zero]

theorem ladder (hw : w < 2) (hn : n < 3) (ha : mpsMin ≤ a) (hb : mpsMin ≤ b) (e : a + 1 + b = skWidth w) :
    𝕋 _ ^ n *ᵥ trial w = fun u => rung w n (take a u) (take b (mirror u)) (nth u a) := by
  have key {a b} (ha : mpsMin ≤ a) (hb : mpsMin ≤ b) (e : a + 1 + b = skWidth w) (v) : (𝕋 _ ^ n *ᵥ trial w) (if n = 1 then mirror v else v) =
      step (tab (stMid n 1)) (Turned w n 0 (take a v)) (Turned w n 1 (take b (mirror v))) (nth v a) 0 0 := by
    have pos := (M.2.2.2.2.2.2.2.2.1.trans_le ha).ne'
    --> pos : a ≠ 0
    have x := (((repA_upto (n := n) (L := 1) wTab (fun p => input (mpsSide w 0 p)) _ zero_ne_one nofun).legs (l := take a v)).step
      34 (stI n) (wTab (12 * n + 2)) (input (mpsSide w 0 a))).transpose
    replace x : Rep (Turned w n 0 (take a v)) _ _ _ := fun o => .trans (by
      --> o : Fin (stI n)
      --> ⊢ Turned w n 0 (take a v) ↑o = (fun o => (step { nh := 34, nl := stK n, no := stI n, w := wTab (12 * n + 2) } (input (mpsSide w 0 a)) (sweep (fun t => tabOf wTab (stAt n 0 1 t)) (alt (fun p => input (mpsSide w 0 p)) fun t => Pi.single (↑(nth (take a v) t)) 1) (2 * a)) o)ᵀ) ↑o
      simp [Turned, Half, sweep, show tab (stAt n 0 1 (2 * a)) = ⟨34, stK n, stI n, wTab (12 * n + 2)⟩ by simp [tab, stAt, pos, wDim, Nat.mul_add_div],
        alt.eq_1 _ _ (2 * a), show tabOf wTab = tab from rfl]) (x o)
    --> x : Rep (Turned w n 0 (take a v)) (fun i => legsA wTab n 0 (take a v) i.1 ᵥ* mat (wTab (12 * n + 2) ↑i.2)) (fun x => Pi.single 0 1) fun i => input (mpsSide w 0 a) ↑i.2 *ᵥ half (fun p => input (mpsSide w 0 p)) i.1
    have y := ((repB (n := n) (L := 1) (fun p => input (mpsSide w 1 p)) _ A.input_zero).transpose.legs (l := take b (mirror v)))
    --> y : Rep (fun o => (sweep (fun t => tab (stAt n 1 1 t)) (alt (fun p => input (mpsSide w 1 p)) fun t => Pi.single (↑(nth (take b (mirror v)) t)) 1) (2 * b + 1) o)ᵀ) (fun g => wallB n ᵥ* mpo (fun x => column wTab n 5 6) (take b (mirror v)) g) (fun x => Pi.single 0 1) (half fun p => input (mpsSide w 1 (p + 1)))
    have turn {Y : Ten Bond} {u : Word b → Fin (stK n) → ℝ} {p q} (h : Rep Y u p q) :
        Rep (fun o => (step (tab (12 * n + 9)) Y (input mpsC0) o)ᵀ) u (input mpsC0 0 *ᵥ q ·) p := Rep.transpose fun o => by
      --> Y : Ten Bond;  u : Word b → Fin (stK n) → ℝ;  p q : Word b → Bond → ℝ;  h : Rep Y u p q
      --> o : Fin (stK n)
      --> ⊢ step (tab (12 * n + 9)) Y (input mpsC0) ↑o = ∑ i, u i o • vecMulVec (p i) (input mpsC0 0 *ᵥ q i)
      simp [step, tab, wDim, wTab, Nat.mul_add_div, tnIs_eq, h o, sum_mul, vecMulVec_mul, vecMul_transpose]
    have c := x.pair (turn y) (mat (wTab (stMid n 1) · · (nth v a)))
    conv_lhs at c => simp only [mat, of_apply, transpose_transpose]
    rw [tab_open, step_eq, Turned.eq_1 w n 1, if_neg one_ne_zero, Half, c, Matrix.sum_apply]
    --> ⊢ … = ∑ c, ((legsA wTab n 0 (take a v) c.1.1 ᵥ* mat (wTab (12 * n + 2) ↑c.1.2) ⬝ᵥ (mat fun x1 x2 => wTab (stMid n 1) x1 x2 ↑(nth v a)) *ᵥ wallB n ᵥ* mpo (fun x => column wTab n 5 6) (take b (mirror v)) c.2 * input (mpsSide w 0 a) ↑c.1.2 *ᵥ half (fun p => input (mpsSide w 0 p)) c.1.1 ⬝ᵥ input mpsC0 0 *ᵥ half (fun p => input (mpsSide w 1 (p + 1))) c.2) • vecMulVec (Pi.single 0 1) (Pi.single 0 1)) 0 0
    refine Fintype.sum_bijective (fun u => ((take a u, nth u a), take b (mirror u)))
      ((((Equiv.refl _).prodCongr (.prodComm ..)).trans (Equiv.prodAssoc ..).symm).bijective.comp (cut_bij e)) _ _ fun u => ?_
    --> u : Word (skWidth w)  ⊢ (long)
    simp only [Matrix.smul_apply, vecMulVec_apply, Pi.single_eq_same, mul_one, smul_eq_mul]
    --> ⊢ (𝕋 (skWidth w) ^ n) (if n = 1 then mirror v else v) u * trial w u = legsA wTab n 0 (take a v) (take a u) ᵥ* mat (wTab (12 * n + 2) ↑(nth u a)) ⬝ᵥ … *ᵥ wallB n ᵥ* mpo (fun x => column wTab n 5 6) (take b (mirror v)) (take b (mirror u)) * input (mpsSide w 0 a) ↑(nth u a) *ᵥ half (fun p => input (mpsSide w 0 p)) (take a u) ⬝ᵥ input mpsC0 0 *ᵥ half … (take b (mirror u))
    rw [pow_eq hn (by omega), legs_cut hn pos e, trial_cut A M hw (by omega) hb e, ← dotProduct_transpose_mulVec (input mpsC0 0), centre_symm A M, half_succ]; rfl
  --> key : ∀ {a b : ℕ}, mpsMin ≤ a → mpsMin ≤ b → a + 1 + b = skWidth w → ∀ (v : Word (skWidth w)), (𝕋 (skWidth w) ^ n *ᵥ trial w) (if n = 1 then mirror v else v) = step (tab (stMid n 1)) (Turned w n 0 (take a v)) (Turned w n 1 (take b (mirror v))) (↑(nth v a)) 0 0
  ext u
  --> u : Word (skWidth w)
  --> ⊢ (𝕋 (skWidth w) ^ n *ᵥ trial w) u = rung w n (take a u) (take b (mirror u)) (nth u a)
  by_cases h : n = 1
  --> h : n = 1
  · have := key hb ha (by omega) (mirror u)
    --> this : (𝕋 (skWidth w) ^ n *ᵥ trial w) (if n = 1 then mirror (mirror u) else mirror u) = step (tab (stMid n 1)) (Turned w n 0 (take b (mirror u))) (Turned w n 1 (take a (mirror (mirror u)))) (↑(nth (mirror u) b)) 0 0
    rw [if_pos h, mirror_mirror, nth_mirror u (b := a) (by omega)] at this
    --> this : (𝕋 (skWidth w) ^ n *ᵥ trial w) u = step (tab (stMid n 1)) (Turned w n 0 (take b (mirror u))) (Turned w n 1 (take a u)) (↑(mir (nth u a))) 0 0
    rw [this, h, mid_swap]; /-> ⊢ step (tab (stMid 1 1)) (Turned w 1 1 (take a u)) (Turned w 1 0 (take b (mirror u))) (↑(nth u a)) 0 0 = rung w 1 (take a u) (take b (mirror u)) (nth u a) -/ rfl
  --> h : ¬n = 1
  · have := key ha hb e u
    --> this : (𝕋 (skWidth w) ^ n *ᵥ trial w) (if n = 1 then mirror u else u) = step (tab (stMid n 1)) (Turned w n 0 (take a u)) (Turned w n 1 (take b (mirror u))) (↑(nth u a)) 0 0
    rw [if_neg h] at this
    --> this : (𝕋 (skWidth w) ^ n *ᵥ trial w) u = …
    rw [this, rung, show n % 2 = 0 by omega]

theorem nrm_resid (hw : w < 2) (hn : n < 2) (ha : mpsMin ≤ a) (hb : mpsMin ≤ b) (e : a + 1 + b = skWidth w) (G : ℕ → Mat) :
    nrm G (𝕋 _ ^ n *ᵥ resid _ (trial w)) = ∑ l : Word a, ∑ l', ∑ r : Word b, ∑ r',
      kron G l l' * kron (fun t => (G (skWidth w - 1 - t)).submatrix mir mir) r r' *
        ((rung w (n + 1) l r - rung w n l r) ⬝ᵥ G a *ᵥ (rung w (n + 1) l' r' - rung w n l' r')) := by
  rw [resid, mulVec_sub, mulVec_mulVec, ← pow_succ, ladder A M hw (by omega) ha hb e, ladder A M hw (by omega) ha hb e]
  --> ⊢ nrm G ((fun u => rung w (n + 1) (take a u) (take b (mirror u)) (nth u a)) - fun u => rung w n (take a u) (take b (mirror u)) (nth u a)) = …
  exact nrm_cut e G fun l r => rung w (n + 1) l r - rung w n l r

end
end Strip

end

section -- Ops.Gain



/-! A step is a product with the blocks, of norm `foBig`, followed by a small mixing, of norm `foSmall`. -/
namespace Ops
noncomputable section
open Finset Matrix

section
variable {α : Type} {s : Finset α} {n : ℕ} {d : ℕ → ℝ} {w : α → ℝ} {A : α → ℕ → ℝ}

lemma of_psd {G : ℕ → ℕ → ℝ} {x : ℕ → ℝ} (P : 0 ≤ ∑ i ∈ range n, ∑ j ∈ range n, x i * ((if i = j then d i else 0) - G i j) * x j)
    (e : ∀ i < n, ∀ j < n, G i j = ∑ a ∈ s, w a * (A a i * A a j)) : ∑ a ∈ s, w a * (∑ i ∈ range n, A a i * x i) ^ 2 ≤ ∑ i ∈ range n, d i * x i ^ 2 := by
  simp +contextual only [mul_sub, sub_mul, sum_sub_distrib, sub_nonneg, mul_ite, ite_mul, mul_zero, zero_mul, sum_ite_eq, if_true,
    fun i j a b => e i (mem_range.1 a) j (mem_range.1 b)] at P
  --> P : ∑ x_1 ∈ range n, ∑ x_2 ∈ range n, (x x_1 * ∑ a ∈ s, w a * (A a x_1 * A a x_2)) * x x_2 ≤ ∑ x_1 ∈ range n, x x_1 * d x_1 * x x_1
  simp only [sq, sum_mul_sum]
  --> ⊢ ∑ x_1 ∈ s, w x_1 * ∑ i ∈ range n, ∑ j ∈ range n, A x_1 i * x i * (A x_1 j * x j) ≤ ∑ x_1 ∈ range n, d x_1 * (x x_1 * x x_1)
  simp only [mul_sum, sum_mul] at P ⊢
  --> P : ∑ x_1 ∈ range n, ∑ x_2 ∈ range n, ∑ i ∈ s, x x_1 * (w i * (A i x_1 * A i x_2)) * x x_2 ≤ …
  --> ⊢ ∑ x_1 ∈ s, ∑ x_2 ∈ range n, ∑ i ∈ range n, w x_1 * (A x_1 x_2 * x x_2 * (A x_1 i * x i)) ≤ …
  rw [sum_comm_cycle] at P
  --> P : ∑ z ∈ s, ∑ x_1 ∈ range n, ∑ y ∈ range n, x x_1 * (w z * (A z x_1 * A z y)) * x y ≤ …
  convert P using 2 <;> [(congr! 2; ring); ring]

lemma dual_le (P : ∀ x : ℕ → ℝ, ∑ a ∈ s, w a * (∑ i ∈ range n, A a i * x i) ^ 2 ≤ ∑ i ∈ range n, d i * x i ^ 2) (hw : ∀ a, 0 < w a) (u : α → ℝ) :
    ∑ i ∈ range n, (∑ a ∈ s, A a i * u a) ^ 2 / d i ≤ ∑ a ∈ s, u a ^ 2 / w a := by
  let x (i) := (∑ a ∈ s, A a i * u a) / d i
  have m (a) (r : ℝ) : 2 * (u a * r) ≤ u a ^ 2 / w a + w a * r ^ 2 := by
    have := hw a; field_simp; /-> this : 0 < w a  ⊢ 2 * u a * r * w a ≤ u a ^ 2 + r ^ 2 * w a ^ 2 -/ linarith [sq_nonneg (u a - w a * r)]
  have a := sum_le_sum (s := s) fun a _ => m a (∑ i ∈ range n, A a i * x i)
  --> a : ∑ i ∈ s, 2 * (u i * ∑ i_1 ∈ range n, A i i_1 * x i_1) ≤ ∑ i ∈ s, (u i ^ 2 / w i + w i * (∑ i_1 ∈ range n, A i i_1 * x i_1) ^ 2)
  have b : ∑ a ∈ s, u a * ∑ i ∈ range n, A a i * x i = ∑ i ∈ range n, (∑ a ∈ s, A a i * u a) ^ 2 / d i := by
    simp only [mul_sum]; rw [sum_comm]; congr! 1
    --> a✝ : x✝ ∈ range n  ⊢ ∑ x_1 ∈ s, u x_1 * (A x_1 x✝ * x x✝) = (∑ a ∈ s, A a x✝ * u a) ^ 2 / d x✝
    rw [sq, mul_div_assoc, sum_mul]; congr! 1; /-> a✝¹ : x✝¹ ∈ range n;  x✝ : α;  a✝ : x✝ ∈ s  ⊢ u x✝ * (A x✝ x✝¹ * x x✝¹) = A x✝ x✝¹ * u x✝ * ((∑ a ∈ s, A a x✝¹ * u a) / d x✝¹) -/ ring
  have c (y d : ℝ) : d * (y / d) ^ 2 = y ^ 2 / d := by grind
  rw [← mul_sum, b, sum_add_distrib] at a
  --> a : 2 * ∑ i ∈ range n, (∑ a ∈ s, A a i * u a) ^ 2 / d i ≤ ∑ x ∈ s, u x ^ 2 / w x + ∑ x_1 ∈ s, w x_1 * (∑ i ∈ range n, A x_1 i * x i) ^ 2
  linarith [(P x).trans_eq (sum_congr rfl fun _ _ => c ..)]

lemma sq_perturb {B Q : ℕ → ℝ} (e : ∀ i < n, |B i - Q i| ≤ 1) (x : ℕ → ℝ) :
    (∑ i ∈ range n, B i * x i) ^ 2 ≤ 129 / 128 * (∑ i ∈ range n, Q i * x i) ^ 2 + 129 * n * ∑ i ∈ range n, x i ^ 2 := by
  have a := sum_mul_sq_le_sq_mul_sq (range n) (fun i => B i - Q i) x
  --> a : (∑ i ∈ range n, (B i - Q i) * x i) ^ 2 ≤ (∑ i ∈ range n, (B i - Q i) ^ 2) * ∑ i ∈ range n, x i ^ 2
  grw [sum_le_card_nsmul _ _ _ fun i l => (sq_le_one_iff_abs_le_one _).2 (e i (mem_range.1 l))] at a
  --> a : (∑ i ∈ range n, (B i - Q i) * x i) ^ 2 ≤ #(range n) • 1 * ∑ i ∈ range n, x i ^ 2
  simp only [sub_mul, sum_sub_distrib, card_range, nsmul_one] at a
  --> a : (∑ x_1 ∈ range n, B x_1 * x x_1 - ∑ x_1 ∈ range n, Q x_1 * x x_1) ^ 2 ≤ ↑n * ∑ i ∈ range n, x i ^ 2
  linarith [sq_nonneg (128 * ∑ i ∈ range n, B i * x i - 129 * ∑ i ∈ range n, Q i * x i)]

lemma sum_runs [AddCommMonoid α] (f : ℕ → α) (m n) : ∑ k ∈ range (m * n), f k = ∑ k ∈ range n, ∑ i : Fin m, f (m * k + i) := by
  induction n <;> simp [mul_add, sum_range_add, sum_range (n := m), *]
end

variable [Layout] [Prog] [Error] [Strip.Wall] [Strip.Checked] [Strip.Mps] [Strip.Move] {t k a c : ℕ}

lemma pvMac_eq (p q n : ℕ) : pvMac p q n = ∑ j ∈ range n, foQ (p + j) % 2097152 * (foQ (q + j) % 2097152) := by
  conv_rhs => rw [← Nat.div_add_mod n 6, sum_range_add, sum_runs]
  --> ⊢ pvMac p q n = ∑ k ∈ range (n / 6), ∑ i, foQ (p + (6 * k + ↑i)) % 2097152 * (foQ (q + (6 * k + ↑i)) % 2097152) + ∑ x ∈ range (n % 6), foQ (p + (6 * (n / 6) + x)) % 2097152 * (foQ (q + (6 * (n / 6) + x)) % 2097152)
  simp only [pvMac, Nat.mod_one, Fin.sum_univ_six]; rfl

def coarse (t : ℕ) (p : Σ _ : ℕ, ℕ) (i : ℕ) : ℝ := (foQ (foPtr t p.1 i + p.2) % 2097152 : ℕ) - 1048576
def stacked (t a : ℕ) := {k ∈ range foK | foSide 1 k = a}.sigma fun k => range (foHeight t k)

lemma gram_coarse (i) (hi : i < foShape t 1 a) (j) (hj : j < foShape t 1 a) :
    foGram t a (max i j) (min i j) - 1048576 * (foMean t a i + foMean t a j) = ∑ p ∈ stacked t a, coarse t p i * coarse t p j := by
  wlog l : j ≤ i generalizing i j
  --> this : ∀ i < foShape t 1 a, ∀ j < foShape t 1 a, j ≤ i → ↑(foGram t a (max i j) (min i j)) - 1048576 * (foMean t a i + foMean t a j) = ∑ p ∈ stacked t a, coarse t p i * coarse t p j
  --> l : ¬j ≤ i
  · rw [max_comm, min_comm, add_comm, this j hj i hi (by omega)]; /-> ⊢ ∑ p ∈ stacked t a, coarse t p j * coarse t p i = ∑ p ∈ stacked t a, coarse t p i * coarse t p j -/ simp only [mul_comm]
  --> l : j ≤ i
  simp only [max_eq_left, min_eq_right, foGram, foMean, l, hi, hj, and_self, if_true, ← sum_filter, Nat.cast_sum, ← sum_add_distrib, mul_sum, ← sum_sub_distrib, stacked, sum_sigma]
  --> ⊢ ∑ x ∈ range foK with foSide 1 x = a, (↑(pvMac (foPtr t x i) (foPtr t x j) (foHeight t x)) - 1048576 * (foSum (foPtr t x i) (foHeight t x) + foSum (foPtr t x j) (foHeight t x))) = ∑ a ∈ range foK with foSide 1 a = a, ∑ s ∈ range (foHeight t a), coarse t ⟨a, s⟩ i * coarse t ⟨a, s⟩ j
  congr! 1
  --> a✝ : x✝ ∈ {a_1 ∈ range foK | foSide 1 a_1 = a}
  --> ⊢ ↑(pvMac (foPtr t x✝ i) (foPtr t x✝ j) (foHeight t x✝)) - 1048576 * (foSum (foPtr t x✝ i) (foHeight t x✝) + foSum (foPtr t x✝ j) (foHeight t x✝)) = ∑ s ∈ range (foHeight t x✝), coarse t ⟨x✝, s⟩ i * coarse t ⟨x✝, s⟩ j
  simp only [pvMac_eq, foSum, coarse, Nat.cast_sum, Nat.cast_mul, sub_mul, mul_sub, sum_sub_distrib, ← mul_sum, ← sum_mul, sum_const, card_range]; ring

lemma column_spec {i : ℕ} (d : opDigits t = 2) (C : foColumn t k i = 1) (j : ℕ) : if j < foHeight t k then
    |foBig t 1 * foC k * dw (foSide 0 k) j * opEntry t k j i / dw (foSide 1 k) i - coarse t ⟨k, j⟩ i| ≤ 1 else opEntry t k j i = 0 := by
  obtain ⟨a, b, u, C⟩ := Strip.of_flag C
  --> a : opLen t k i 0 ≤ foHeight t k;  b : opLen t k i 1 ≤ foHeight t k
  --> u : foHeight t k = 0 ∨ ↑(foMul t 0 (foSide 1 k) i * foD (foSide 1 k) i) = foBig t 1 * opUnit t k i * ↑(foMul t 1 (foSide 1 k) i)
  --> C : ∀ j < foHeight t k, foClose (Strip.mpsWord t k j i) (Strip.mpsZero t) (foC k * foMul t 0 (foSide 1 k) i * foD (foSide 0 k) j) (foMul t 1 (foSide 1 k) i) (foQ (foPtr t k i + j) % 2097152) = 1
  split_ifs with l
  swap; /-> l : ¬j < foHeight t k  ⊢ opEntry t k j i = 0 -/ simp [opEntry, d, sum_range_succ, mt (lt_of_lt_of_le · a) l, mt (lt_of_lt_of_le · b) l]
  --> l : j < foHeight t k
  --> ⊢ |foBig t 1 * ↑(foC k) * dw (foSide 0 k) j * opEntry t k j i / dw (foSide 1 k) i - coarse t ⟨k, j⟩ i| ≤ 1
  have n {w z m d q} (h : foClose w z m d q = 1) {x : ℝ} (e : (w - z) * m = x * d) : |x - (q - 1048576)| ≤ 1 := by
    obtain ⟨-, h⟩ | ⟨p, h⟩ := ite_eq_iff.1 h
    swap
    --> p : ¬d < 4398046511104;  h : (if |(↑w - ↑z) * ↑m - (↑q - 1048576) * ↑d| ≤ ↑d then 1 else 0) = 1
    · have p : (0 : ℝ) < d := Nat.cast_pos.2 (by omega)
      obtain ⟨a, b⟩ := abs_le.1 (Strip.of_flag h)
      --> a : -↑d ≤ (↑w - ↑z) * ↑m - (↑q - 1048576) * ↑d;  b : (↑w - ↑z) * ↑m - (↑q - 1048576) * ↑d ≤ ↑d
      refine abs_le.2 ⟨?_, ?_⟩ <;> exact le_of_mul_le_mul_right (by linarith) p
    --> h : foNear w z m d q = 1
    obtain ⟨a, b⟩ := Strip.of_flag h
    --> a : q * d + (z - w) * m ≤ 1048576 * d + (w - z) * m
    --> b : 1048576 * d + (w - z) * m < q * d + (z - w) * m + d
    obtain ⟨c, p⟩ : w - z + z = z - w + w ∧ 0 < d := by omega
    rify at a b c p
    --> a : ↑q * ↑d + ↑(z - w) * ↑m ≤ 1048576 * ↑d + ↑(w - z) * ↑m
    --> b : 1048576 * ↑d + ↑(w - z) * ↑m < ↑q * ↑d + ↑(z - w) * ↑m + ↑d;  c : ↑(w - z) + ↑z = ↑(z - w) + ↑w
    --> p : 0 < ↑d
    have := congr($c * m)
    --> this : (↑(w - z) + ↑z) * ↑m = (↑(z - w) + ↑w) * ↑m
    refine abs_le.2 ⟨?_, ?_⟩ <;> exact le_of_mul_le_mul_right (by linarith) p
  refine n (C j l) ?_
  --> ⊢ (↑(Strip.mpsWord t k j i) - ↑(Strip.mpsZero t)) * ↑(foC k * foMul t 0 (foSide 1 k) i * foD (foSide 0 k) j) = … * ↑(foMul t 1 (foSide 1 k) i)
  replace u := u.resolve_left (by omega)
  --> u : ↑(foMul t 0 (foSide 1 k) i * foD (foSide 1 k) i) = foBig t 1 * opUnit t k i * ↑(foMul t 1 (foSide 1 k) i)
  rw [div_mul_eq_mul_div, eq_div_iff (dw_ne _ _), Strip.entry_word d]
  --> ⊢ … * dw (foSide 1 k) i = … * (opUnit t k i * (↑(Strip.mpsWord t k j i) - ↑(Strip.mpsZero t))) * ↑(foMul t 1 (foSide 1 k) i)
  push_cast [dw] at u ⊢
  --> u : ↑(foMul t 0 (foSide 1 k) i) * ↑(foD (foSide 1 k) i) = foBig t 1 * opUnit t k i * ↑(foMul t 1 (foSide 1 k) i)
  --> ⊢ … * (↑(foC k) * ↑(foMul t 0 (foSide 1 k) i) * ↑(foD (foSide 0 k) j)) * ↑(foD (foSide 1 k) i) = foBig t 1 * ↑(foC k) * ↑(foD (foSide 0 k) j) * … * ↑(foMul t 1 (foSide 1 k) i)
  linear_combination (Strip.mpsWord t k j i - Strip.mpsZero t : ℝ) * foC k * foD (foSide 0 k) j * u

variable (F : LayoutFacts) (E : ErrorFacts) (ht : t < opIns) (f : opFmt t = foFmt)
include E ht f

lemma big_le (ha : a < 7) (v : Fin opM → ℝ) : ∑ k ∈ range foK with foSide 1 k = a, ∑ j : Fin opM,
    (dw (foSide 0 k) j * ∑ i : Fin opM, opEntry t k j i * v i) ^ 2 / foW 0 k ≤ foBig t 0 ^ 2 * ∑ i : Fin opM, (dw a i * v i) ^ 2 := by
  obtain ⟨v, rfl⟩ := Fin.val_injective.surjective_comp_right v
  --> v : ℕ → ℝ
  --> ⊢ ∑ k ∈ range foK with foSide 1 k = a, ∑ j, (dw (foSide 0 k) ↑j * ∑ i, opEntry t k ↑j ↑i * (fun g => g ∘ Fin.val) v i) ^ 2 / foW 0 k ≤ foBig t 0 ^ 2 * ∑ i, (dw a ↑i * (fun g => g ∘ Fin.val) v i) ^ 2
  obtain ⟨d, p, m, C⟩ := (E.2.2.1 t ht).resolve_left (· f)
  --> d : opDigits t = 2;  p : 0 < foBig t 1;  m : ∀ a < 7, foShape t 1 a ≤ opM
  --> C : ∀ k < foK, foHeight t k ≤ opM ∧ opCols t k ≤ foShape t 1 (foSide 1 k) ∧ ∀ i < foShape t 1 (foSide 1 k), foColumn t k i = 1
  let x (i) := dw a i * v i
  let N := ∑ i ∈ range (foShape t 1 a), x i ^ 2
  have P := of_psd (E.2.2.2.1 t ht a ha x) fun i hi j hj => congr(_ * $(gram_coarse i hi j hj)).trans (mul_sum ..)
  --> P : ∑ a_1 ∈ stacked t a, 129 / 128 * (∑ i ∈ range (foShape t 1 a), coarse t a_1 i * x i) ^ 2 ≤ ∑ i ∈ range (foShape t 1 a), ((foBig t 1 * foBig t 0) ^ 2 - ↑(129 * foK * opM * foShape t 1 a)) * x i ^ 2
  have r {n} (l : n ≤ opM) (g : ℕ → ℝ) (z : ∀ j, ¬ j < n → g j = 0) : ∑ j : Fin opM, g j = ∑ j ∈ range n, g j := by
    rw [← sum_range, sum_subset (range_mono l) fun j _ l => z j (mt mem_range.2 l)]
  have c : #(stacked t a) ≤ foK * opM := by
    grw [stacked, card_sigma, sum_le_card_nsmul _ _ _ fun k l => (card_range _).trans_le (C k (mem_range.1 (mem_filter.1 l).1)).1, card_filter_le, card_range]; /-> ⊢ foK • opM ≤ foK * opM -/ rfl
  have l : N ≤ ∑ i : Fin opM, (dw a i * v i) ^ 2 := (sum_mono_set_of_nonneg (fun _ => sq_nonneg _) (range_mono (m a ha))).trans_eq (sum_range _)
  refine le_trans (le_of_mul_le_mul_left ?_ (pow_pos p 2)) (mul_le_mul_of_nonneg_left l (sq_nonneg _))
  --> ⊢ foBig t 1 ^ 2 * … ≤ foBig t 1 ^ 2 * (foBig t 0 ^ 2 * N)
  trans ∑ p ∈ stacked t a, (129 / 128 * (∑ i ∈ range (foShape t 1 a), coarse t p i * x i) ^ 2 + 129 * foShape t 1 a * N)
  swap
  --> ⊢ ∑ p ∈ stacked t a, (129 / 128 * (∑ i ∈ range (foShape t 1 a), coarse t p i * x i) ^ 2 + 129 * ↑(foShape t 1 a) * N) ≤ foBig t 1 ^ 2 * (foBig t 0 ^ 2 * N)
  · grw [sum_add_distrib, P, sum_const, nsmul_eq_mul, c, ← mul_sum]; push_cast [N]; /-> ⊢ ((foBig t 1 * foBig t 0) ^ 2 - 129 * ↑foK * ↑opM * ↑(foShape t 1 a)) * ∑ i ∈ range (foShape t 1 a), x i ^ 2 + ↑foK * ↑opM * (129 * ↑(foShape t 1 a) * ∑ i ∈ range (foShape t 1 a), x i ^ 2) ≤ foBig t 1 ^ 2 * (foBig t 0 ^ 2 * ∑ i ∈ range (foShape t 1 a), x i ^ 2) -/ linarith
  --> ⊢ … ≤ ∑ p ∈ stacked t a, (129 / 128 * (∑ i ∈ range (foShape t 1 a), coarse t p i * x i) ^ 2 + 129 * ↑(foShape t 1 a) * N)
  rw [stacked, sum_sigma, mul_sum]
  --> ⊢ ∑ i ∈ range foK with foSide 1 i = a, foBig t 1 ^ 2 * ∑ j, (dw (foSide 0 i) ↑j * ∑ i_1, opEntry t i ↑j ↑i_1 * (fun g => g ∘ Fin.val) v i_1) ^ 2 / foW 0 i ≤ ∑ a_1 ∈ range foK with foSide 1 a_1 = a, ∑ s ∈ range (foHeight t a_1), (129 / 128 * (∑ i ∈ range (foShape t 1 a), coarse t ⟨a_1, s⟩ i * x i) ^ 2 + 129 * ↑(foShape t 1 a) * N)
  refine sum_le_sum fun k e => ?_
  --> k : ℕ;  e : k ∈ {k ∈ range foK | foSide 1 k = a}
  --> ⊢ foBig t 1 ^ 2 * ∑ j, (dw (foSide 0 k) ↑j * ∑ i, opEntry t k ↑j ↑i * (fun g => g ∘ Fin.val) v i) ^ 2 / foW 0 k ≤ ∑ s ∈ range (foHeight t k), (129 / 128 * (∑ i ∈ range (foShape t 1 a), coarse t ⟨k, s⟩ i * x i) ^ 2 + 129 * ↑(foShape t 1 a) * N)
  obtain ⟨hk, rfl⟩ := mem_filter.1 e
  --> hk : k ∈ range foK;  ha : foSide 1 k < 7
  --> P : ∑ a ∈ stacked t (foSide 1 k), 129 / 128 * (∑ i ∈ range (foShape t 1 (foSide 1 k)), coarse t a i * x i) ^ 2 ≤ ∑ i ∈ range (foShape t 1 (foSide 1 k)), ((foBig t 1 * foBig t 0) ^ 2 - ↑(129 * foK * opM * foShape t 1 (foSide 1 k))) * x i ^ 2
  --> c : #(stacked t (foSide 1 k)) ≤ foK * opM;  l : N ≤ ∑ i, (dw (foSide 1 k) ↑i * v ↑i) ^ 2
  --> e : k ∈ {k_1 ∈ range foK | foSide 1 k_1 = foSide 1 k}
  --> ⊢ … ≤ ∑ s ∈ range (foHeight t k), (129 / 128 * (∑ i ∈ range (foShape t 1 (foSide 1 k)), coarse t ⟨k, s⟩ i * x i) ^ 2 + 129 * ↑(foShape t 1 (foSide 1 k)) * N)
  obtain ⟨h, w, C⟩ := C k (mem_range.1 hk)
  --> h : foHeight t k ≤ opM;  w : opCols t k ≤ foShape t 1 (foSide 1 k)
  --> C : ∀ i < foShape t 1 (foSide 1 k), foColumn t k i = 1
  replace C (i l) := column_spec d (C i l)
  --> C : ∀ i < foShape t 1 (foSide 1 k), ∀ (j : ℕ), if j < foHeight t k then |foBig t 1 * ↑(foC k) * dw (foSide 0 k) j * opEntry t k j i / dw (foSide 1 k) i - coarse t ⟨k, j⟩ i| ≤ 1 else opEntry t k j i = 0
  have z (j i) (l : ¬ i < foShape t 1 (foSide 1 k)) : opEntry t k j i = 0 := mul_eq_zero_of_left (opUnit_of_le (by omega)) _
  simp only [Function.comp, fun j => r (m _ ha) (fun i => opEntry t k j i * v i) fun i l => by simp [z j i l]]
  --> ⊢ foBig t 1 ^ 2 * ∑ x, (dw (foSide 0 k) ↑x * ∑ j ∈ range (foShape t 1 (foSide 1 k)), opEntry t k (↑x) j * v j) ^ 2 / foW 0 k ≤ …
  rw [r h (fun j => (dw _ j * ∑ i ∈ _, opEntry t k j i * v i) ^ 2 / _) fun j l => by
    --> j : ℕ;  l : ¬j < foHeight t k
    --> ⊢ (dw (foSide 0 k) j * ∑ i ∈ range (foShape t 1 (foSide 1 k)), opEntry t k j i * v i) ^ 2 / foW 0 k = 0
    rw [sum_eq_zero fun i hi => mul_eq_zero_of_left ((if_neg l).mp (C i (mem_range.1 hi) j)) _]; simp, mul_sum]
  --> ⊢ ∑ i ∈ range (foHeight t k), foBig t 1 ^ 2 * ((dw (foSide 0 k) i * ∑ i_1 ∈ range (foShape t 1 (foSide 1 k)), opEntry t k i i_1 * v i_1) ^ 2 / foW 0 k) ≤ …
  refine sum_le_sum fun j l => .trans ?_ (sq_perturb (fun i hi => (if_pos (mem_range.1 l)).mp (C i hi j)) x)
  --> j : ℕ;  l : j ∈ range (foHeight t k)
  --> ⊢ foBig t 1 ^ 2 * ((dw (foSide 0 k) j * ∑ i ∈ range (foShape t 1 (foSide 1 k)), opEntry t k j i * v i) ^ 2 / foW 0 k) ≤ (∑ i ∈ range (foShape t 1 (foSide 1 k)), foBig t 1 * ↑(foC k) * dw (foSide 0 k) j * opEntry t k j i / dw (foSide 1 k) i * x i) ^ 2
  grw [div_eq_inv_mul, (inv_le_iff_one_le_mul₀' (foW_pos ..)).2 (E.2.1.2.1 k (mem_range.1 hk)), Nat.cast_pow, ← mul_pow, ← mul_pow]
  --> ⊢ (foBig t 1 * (↑(foC k) * …)) ^ 2 ≤ …
  simp only [mul_sum, x]
  --> ⊢ (∑ i ∈ range (foShape t 1 (foSide 1 k)), foBig t 1 * (↑(foC k) * (dw (foSide 0 k) j * (opEntry t k j i * v i)))) ^ 2 ≤ (∑ x ∈ range (foShape t 1 (foSide 1 k)), … * opEntry t k j x / dw (foSide 1 k) x * (dw (foSide 1 k) x * v x)) ^ 2
  exact le_of_eq (congrArg (· ^ 2) (sum_congr rfl fun i _ => by field_simp [dw_ne _ i]))

include F

lemma small_sides {h y x} : small foFmt k h y x = 0 ∨ foSide 0 k = foT y ∧ foSide 1 k = foT x := by
  refine or_iff_not_imp_right.2 fun n => ite_eq_right_iff.2 fun l => sum_eq_zero fun e he => if_neg fun a => n ?_
  --> n : ¬(foSide 0 k = foT ↑y ∧ foSide 1 k = foT ↑x);  l : h < fmLegs foFmt;  e : ℕ
  --> he : e ∈ range (fmAt foFmt h (↑x + 1) - fmAt foFmt h ↑x)
  --> a : fmBlk (fmAt foFmt h ↑x + e) = k ∧ fmRow (fmAt foFmt h ↑x + e) = ↑y
  --> ⊢ foSide 0 k = foT ↑y ∧ foSide 1 k = foT ↑x
  exact a.1 ▸ a.2 ▸ (E.2.1.2.2 x x.2).2 h (l.trans_eq E.2.1.1) e (mem_range.1 he)

lemma foSS_eq (y z : Fin opS) {h g} (hh : h ∈ range 34) (hg : g ∈ range 34) :
    foSS y z h g = ∑ x : Fin opS, ∑ k ∈ range foK, small foFmt k h y x * (foW 1 x * foW 0 k * small foFmt k g z x) := by
  rw [foSS]; split_ifs with n
  --> n : foT ↑y ≠ foT ↑z
  --> ⊢ 0 = ∑ x, ∑ k ∈ range foK, small foFmt k h y x * (foW 1 ↑x * foW 0 k * small foFmt k g z x)
  · refine (sum_eq_zero fun x _ => sum_eq_zero fun k _ => ?_).symm
    --> x : Fin opS;  x✝¹ : x ∈ univ;  k : ℕ;  x✝ : k ∈ range foK
    --> ⊢ small foFmt k h y x * (foW 1 ↑x * foW 0 k * small foFmt k g z x) = 0
    have a (h y) := small_sides (k := k) (h := h) (y := y) (x := x) F E ht f
    --> a : ∀ (h : ℕ) (y : Fin opS), small foFmt k h y x = 0 ∨ foSide 0 k = foT ↑y ∧ foSide 1 k = foT ↑x
    obtain b | b := a h y <;> obtain c | c := a g z <;> first | omega | simp only [b, c, zero_mul, mul_zero]
  --> n : ¬foT ↑y ≠ foT ↑z
  --> ⊢ ∑ x ∈ range opS, ∑ e ∈ range (fmAt foFmt h (x + 1) - fmAt foFmt h x), foBoth (fmAt foFmt h x + e) (↑y) (↑z) g x = …
  rw [mem_range, ← E.2.1.1] at hh hg
  --> hh : h < fmLegs foFmt;  hg : g < fmLegs foFmt
  refine (sum_range _).trans (sum_congr rfl fun x _ => ?_)
  --> x : Fin opS;  x✝ : x ∈ univ
  --> ⊢ ∑ e ∈ range (fmAt foFmt h (↑x + 1) - fmAt foFmt h ↑x), foBoth (fmAt foFmt h ↑x + e) (↑y) (↑z) g ↑x = …
  have := F.sum_small (F.input_lt ht) (f ▸ hh) x fun u k => if u = y then foW 1 x * foW 0 k * small foFmt k g z x else 0
  --> this : (∑ y_1, ∑ k ∈ range (fmBlocks (opFmt t)), small (opFmt t) k h y_1 x * if ↑y_1 = ↑y then foW 1 ↑x * foW 0 k * small foFmt k g z x else 0) = ∑ n ∈ range (fmAt (opFmt t) h (↑x + 1) - fmAt (opFmt t) h ↑x), fmVal (fmAt (opFmt t) h ↑x + n) * if fmRow (fmAt (opFmt t) h ↑x + n) = ↑y then foW 1 ↑x * foW 0 (fmBlk (fmAt (opFmt t) h ↑x + n)) * small foFmt (fmBlk (fmAt (opFmt t) h ↑x + n)) g z x else 0
  simpa [f, Fin.val_inj, foBoth, foK, small, hg] using this.symm

def mixing (c : ℕ) (p : ℕ × Fin opS × ℕ) (o : ℕ) (y : Fin opS) : ℝ := ∑ h ∈ range 34, Strip.wTab (foTable c) h p.1 o * small foFmt p.2.2 h y p.2.1
def mixVar (c : ℕ) (p : ℕ × Fin opS × ℕ) : ℝ := foW 0 p.2.2 * (foW (foDim c 1 + 2) p.1 * foW 1 p.2.1)

lemma foAA_eq {o p} (ho : o < foDim c 2) (hp : p < foDim c 2) (y z : Fin opS) :
    foAA c o p y z = ∑ a ∈ range (foDim c 1) ×ˢ univ ×ˢ range foK, mixVar c a * (mixing c a o y * mixing c a p z) := by
  have s (u v : ℝ) : (if u = 0 then 0 else u * v) = u * v := by simp +contextual
  have n {s : Finset ℕ} {g : ℕ → ℝ} (e : ∑ i ∈ s, (if g i = 0 then 0 else 1) = 0) {i} (l : i ∈ s) : g i = 0 := by simpa using sum_eq_zero_iff.1 e i l
  have w (h g) : foWW c o p h g = _ := ite_eq_right_iff.2 fun e => (sum_eq_zero fun l hl => by obtain e | e := e <;> simp [n e hl]).symm
  --> w : ∀ (h g : ℕ), foWW c o p h g = ∑ l ∈ range (foDim c 1), if foTab c o h l = 0 then 0 else foTab c o h l * (foTab c p g l * foW (foDim c 1 + 2) l)
  trans ∑ h ∈ range 34, ∑ g ∈ range 34, foWW c o p h g * foSS y z h g
  --> ⊢ foAA c o p ↑y ↑z = ∑ h ∈ range 34, ∑ g ∈ range 34, foWW c o p h g * foSS (↑y) (↑z) h g
  · simp only [foAA, s, mul_comm (foWW ..), (max_lt ho hp).not_ge, or_false]
    --> ⊢ (if foT ↑y ≠ foT ↑z then 0 else ∑ x ∈ range 34, if foAny (↑y) (↑z) x = 0 ∨ foUsed c o x = 0 then 0 else ∑ x_1 ∈ range 34, foSS (↑y) (↑z) x x_1 * foWW c o p x x_1) = ∑ x ∈ range 34, ∑ x_1 ∈ range 34, foSS (↑y) (↑z) x x_1 * foWW c o p x x_1
    split_ifs with e
    --> e : foT ↑y ≠ foT ↑z  ⊢ 0 = ∑ x ∈ range 34, ∑ x_1 ∈ range 34, foSS (↑y) (↑z) x x_1 * foWW c o p x x_1
    · simp [foSS, e]
    --> e : ¬foT ↑y ≠ foT ↑z  ⊢ (∑ x ∈ range 34, …) = …
    refine sum_congr rfl fun h _ => ite_eq_right_iff.2 fun e => (sum_eq_zero fun g hg => ?_).symm
    --> h : ℕ;  x✝ : h ∈ range 34;  e : foAny (↑y) (↑z) h = 0 ∨ foUsed c o h = 0;  g : ℕ;  hg : g ∈ range 34
    --> ⊢ foSS (↑y) (↑z) h g * foWW c o p h g = 0
    exact mul_eq_zero.2 (e.imp (n · hg) fun e => if_pos (.inl e))
  --> ⊢ ∑ h ∈ range 34, ∑ g ∈ range 34, foWW c o p h g * foSS (↑y) (↑z) h g = …
  simp only [mixing, sum_mul_sum]
  --> ⊢ … = ∑ x ∈ …, mixVar c x * ∑ i ∈ range 34, ∑ j ∈ range 34, Strip.wTab (foTable c) i x.1 o * small foFmt x.2.2 i y x.2.1 * (Strip.wTab (foTable c) j x.1 p * small foFmt x.2.2 j z x.2.1)
  simp only [mul_sum]
  --> ⊢ … = ∑ x ∈ …, ∑ x_1 ∈ range 34, ∑ i ∈ range 34, mixVar c x * (Strip.wTab (foTable c) x_1 x.1 o * small foFmt x.2.2 x_1 y x.2.1 * (Strip.wTab (foTable c) i x.1 p * small foFmt x.2.2 i z x.2.1))
  refine .trans (sum_congr rfl fun h hh => sum_congr rfl fun g hg => ?_) sum_comm_cycle
  --> h : ℕ;  hh : h ∈ range 34;  g : ℕ;  hg : g ∈ range 34
  --> ⊢ foWW c o p h g * foSS (↑y) (↑z) h g = ∑ z_1 ∈ …, mixVar c z_1 * (Strip.wTab (foTable c) h z_1.1 o * small foFmt z_1.2.2 h y z_1.2.1 * (Strip.wTab (foTable c) g z_1.1 p * small foFmt z_1.2.2 g z z_1.2.1))
  simp only [w, s, foSS_eq F E ht f y z hh hg, ↓sum_mul, mul_sum, sum_product]
  --> ⊢ ∑ x, ∑ x_1 ∈ range (foDim c 1), ∑ i ∈ range foK, foTab c o h x_1 * (foTab c p g x_1 * foW (foDim c 1 + 2) x_1) * (small foFmt i h y x * (foW 1 ↑x * foW 0 i * small foFmt i g z x)) = ∑ x ∈ range (foDim c 1), ∑ x_1, ∑ x_2 ∈ range foK, mixVar c (x, x_1, x_2) * (Strip.wTab (foTable c) h x o * small foFmt x_2 h y x_1 * (Strip.wTab (foTable c) g x p * small foFmt x_2 g z x_1))
  refine sum_comm.trans (sum_congr rfl fun l hl => ?_)
  --> l : ℕ;  hl : l ∈ range (foDim c 1)
  --> ⊢ ∑ x, ∑ i ∈ range foK, foTab c o h l * (foTab c p g l * foW (foDim c 1 + 2) l) * … = ∑ x, ∑ x_1 ∈ range foK, mixVar c (l, x, x_1) * (Strip.wTab (foTable c) h l o * small foFmt x_1 h y x * (Strip.wTab (foTable c) g l p * small foFmt x_1 g z x))
  congr! 2
  --> a✝¹ : x✝¹ ∈ univ;  a✝ : x✝ ∈ range foK
  --> ⊢ … * (small foFmt x✝ h y x✝¹ * (foW 1 ↑x✝¹ * foW 0 x✝ * small foFmt x✝ g z x✝¹)) = mixVar c (l, x✝¹, x✝) * (Strip.wTab (foTable c) h l o * small foFmt x✝ h y x✝¹ * (Strip.wTab (foTable c) g l p * small foFmt x✝ g z x✝¹))
  simp only [foTab, mem_range.1 hl, ho, hp, and_self, if_true, mixVar]; /-> ⊢ Strip.wTab (foTable c) h l o * (Strip.wTab (foTable c) g l p * foW (foDim c 1 + 2) l) * … = foW 0 x✝ * (foW (foDim c 1 + 2) l * foW 1 ↑x✝¹) * … -/ ring

lemma small_le (hc : c < 4) (u : ℕ × Fin opS × ℕ → ℝ) : ∑ o ∈ range (foDim c 2), ∑ y : Fin opS,
    (∑ a ∈ range (foDim c 1) ×ˢ univ ×ˢ range foK, mixing c a o y * u a) ^ 2 / (foW (foDim c 2 + 2) o * foW 1 y) ≤
      foSmall c ^ 2 * ∑ a ∈ range (foDim c 1) ×ˢ univ ×ˢ range foK, u a ^ 2 / mixVar c a := by
  obtain ⟨-, p, P⟩ := E.2.2.2.2 c hc
  --> p : 0 < foSmall c
  have := dual_le (A := fun a i => mixing c a (i / opS) (.ofNat _ i)) (fun x => of_psd (P x) fun i hi j hj =>
    foAA_eq F E ht f (Nat.div_lt_of_lt_mul hi) (Nat.div_lt_of_lt_mul hj) (.ofNat _ i) (.ofNat _ j)) (by simp [mixVar, foW_pos]) u
  --> this : ∑ i ∈ range (opS * foDim c 2), (∑ a ∈ range (foDim c 1) ×ˢ univ ×ˢ range foK, mixing c a (i / opS) (Fin.ofNat opS i) * u a) ^ 2 / (foSmall c ^ 2 * (foW (foDim c 2 + 2) (i / opS) * foW 1 (i % opS))) ≤ ∑ a ∈ range (foDim c 1) ×ˢ univ ×ˢ range foK, u a ^ 2 / mixVar c a
  grw [← this, sum_runs]
  --> ⊢ … ≤ foSmall c ^ 2 * ∑ k ∈ range (foDim c 2), ∑ i, (∑ a ∈ …, mixing c a ((opS * k + ↑i) / opS) (Fin.ofNat opS (opS * k + ↑i)) * u a) ^ 2 / (foSmall c ^ 2 * (foW (foDim c 2 + 2) ((opS * k + ↑i) / opS) * foW 1 ((opS * k + ↑i) % opS)))
  simp only [mul_sum, Fin.ofNat, Nat.mul_add_mod, Nat.mul_add_div (NeZero.pos opS), Nat.mod_eq_of_lt (Fin.is_lt _), Nat.div_eq_of_lt (Fin.is_lt _),
    ← mul_div_assoc, mul_div_mul_left _ _ (pow_pos p 2).ne', add_zero, le_rfl]

lemma heft_step (hc : c < 4) (X : Ten Bond) :
    heft (foDim c 2) (step (Strip.tab (foTable c)) (input t) X) ≤ |foSmall c * foBig t 0| * heft (foDim c 1) X := by
  rw [← heft_transpose (X := X), heft_eq, heft_eq, ← Real.sqrt_sq_eq_abs, ← Real.sqrt_mul (sq_nonneg _), mul_sum]
  --> ⊢ √(∑ q, dw (foT ↑q.1) ↑q.2 ^ 2 / foW 1 ↑q.1 * vecSq (foDim c 2) fun x1 x2 => step (Strip.tab (foTable c)) (input t) X x1 x2 q) ≤ √(∑ i, (foSmall c * foBig t 0) ^ 2 * (dw (foT ↑i.1) ↑i.2 ^ 2 / foW 1 ↑i.1 * vecSq (foDim c 1) fun x1 x2 => (X x1)ᵀ x2 i))
  refine Real.sqrt_le_sqrt (sum_le_sum fun q _ => ?_)
  --> q : Bond;  x✝ : q ∈ univ
  --> ⊢ (dw (foT ↑q.1) ↑q.2 ^ 2 / foW 1 ↑q.1 * …) ≤ (foSmall c * foBig t 0) ^ 2 * (dw (foT ↑q.1) ↑q.2 ^ 2 / foW 1 ↑q.1 * vecSq (foDim c 1) fun x1 x2 => (X x1)ᵀ x2 q)
  rw [mul_left_comm]
  --> ⊢ … ≤ dw (foT ↑q.1) ↑q.2 ^ 2 / foW 1 ↑q.1 * ((foSmall c * foBig t 0) ^ 2 * …)
  refine mul_le_mul_of_nonneg_left ?_ (div_nonneg (sq_nonneg _) (foW_pos ..).le)
  --> ⊢ (vecSq (foDim c 2) …) ≤ (foSmall c * foBig t 0) ^ 2 * …
  let u (j : Fin opM) (p : ℕ × Fin opS × ℕ) := if foSide 1 p.2.2 = foT p.2.1 then dw (foSide 0 p.2.2) j * ∑ i : Fin opM, opEntry t p.2.2 j i * X p.1 q (p.2.1, i) else 0
  have e {o} (ho : o ∈ range (foDim c 2)) (y : Fin opS) (j : Fin opM) : dw (foT y) j * step (Strip.tab (foTable c)) (input t) X o (y, j) q =
      ∑ a ∈ range (foDim c 1) ×ˢ univ ×ˢ range foK, mixing c a o y * u j a := by
    have m (h l x k) : small foFmt k h y x * u j (l, x, k) = small foFmt k h y x * (dw (foT y) j * ∑ i : Fin opM, opEntry t k j i * X l q (x, i)) := by
      obtain e | e := small_sides (k := k) (h := h) (y := y) (x := x) F E ht f <;> simp only [u, e, zero_mul, if_true]
    rw [step, if_pos (by exact mem_range.1 ho), sum_comm, show (Strip.tab _).nh = 34 from (E.2.2.2.2 c hc).1, Matrix.sum_apply, mul_sum, sum_product]
    --> ⊢ ∑ i ∈ range (Strip.tab (foTable c)).nl, dw (foT ↑y) ↑j * (∑ x ∈ range 34, (Strip.tab (foTable c)).w x i o • (input t x * (X i)ᵀ)) (y, j) q = ∑ x ∈ range (foDim c 1), ∑ y_1 ∈ univ ×ˢ range foK, mixing c (x, y_1) o y * u j (x, y_1)
    refine sum_congr rfl fun l _ => ?_
    --> l : ℕ;  x✝ : l ∈ range (foDim c 1)
    --> ⊢ dw (foT ↑y) ↑j * (∑ x ∈ range 34, (Strip.tab (foTable c)).w x l o • (input t x * (X l)ᵀ)) (y, j) q = ∑ y_1 ∈ univ ×ˢ range foK, mixing c (l, y_1) o y * u j (l, y_1)
    simp only [↓Matrix.sum_apply, sum_product, mixing, sum_mul, mul_assoc, m, Matrix.smul_apply, mul_apply, Fintype.sum_prod_type, input_eq, dense_apply, f, smul_eq_mul, mul_sum, transpose_apply]
    --> ⊢ ∑ x ∈ range 34, ∑ x_1, ∑ x_2, ∑ i ∈ range (fmBlocks foFmt), dw (foT ↑y) ↑j * ((Strip.tab (foTable c)).w x l o * (small foFmt i x y x_1 * (opEntry t i ↑j ↑x_2 * X l q (x_1, x_2)))) = ∑ x, ∑ x_1 ∈ range foK, ∑ x_2 ∈ range 34, ∑ x_3, Strip.wTab (foTable c) x_2 l o * (small foFmt x_1 x_2 y x * (dw (foT ↑y) ↑j * (opEntry t x_1 ↑j ↑x_3 * X l q (x, x_3))))
    refine .trans (sum_congr rfl fun h _ => sum_congr rfl fun x _ => sum_comm.trans ?_) sum_comm_cycle.symm
    --> h : ℕ;  x✝¹ : h ∈ range 34;  x : Fin opS;  x✝ : x ∈ univ
    --> ⊢ ∑ y_1 ∈ range (fmBlocks foFmt), ∑ x_1, dw (foT ↑y) ↑j * ((Strip.tab (foTable c)).w h l o * (small foFmt y_1 h y x * (opEntry t y_1 ↑j ↑x_1 * X l q (x, x_1)))) = ∑ y_1 ∈ range foK, ∑ x_1, Strip.wTab (foTable c) h l o * (small foFmt y_1 h y x * (dw (foT ↑y) ↑j * (opEntry t y_1 ↑j ↑x_1 * X l q (x, x_1))))
    congr! 2; simp only [Strip.tab]; /-> a✝¹ : x✝¹ ∈ range foK;  a✝ : x✝ ∈ univ  ⊢ dw (foT ↑y) ↑j * (Strip.wTab (foTable c) h l o * (small foFmt x✝¹ h y x * (opEntry t x✝¹ ↑j ↑x✝ * X l q (x, x✝)))) = Strip.wTab (foTable c) h l o * (small foFmt x✝¹ h y x * (dw (foT ↑y) ↑j * (opEntry t x✝¹ ↑j ↑x✝ * X l q (x, x✝)))) -/ ring
  have a := sum_le_sum (s := univ) fun j _ => small_le F E ht f hc (u j)
  --> a : ∑ i, ∑ o ∈ range (foDim c 2), ∑ y, (∑ a ∈ range (foDim c 1) ×ˢ univ ×ˢ range foK, mixing c a o y * u i a) ^ 2 / (foW (foDim c 2 + 2) o * foW 1 ↑y) ≤ ∑ i, foSmall c ^ 2 * ∑ a ∈ range (foDim c 1) ×ˢ univ ×ˢ range foK, u i a ^ 2 / mixVar c a
  rw [← sum_comm_cycle, ← mul_sum, sum_comm (t := _ ×ˢ _)] at a
  --> a : ∑ x ∈ range (foDim c 2), ∑ y, ∑ z, (∑ a ∈ …, mixing c a x y * u z a) ^ 2 / (foW (foDim c 2 + 2) x * foW 1 ↑y) ≤ foSmall c ^ 2 * ∑ y ∈ …, ∑ x, u x y ^ 2 / mixVar c y
  simp +contextual only [vecSq, Fintype.sum_prod_type, e]
  --> ⊢ ∑ x ∈ range (foDim c 2), ∑ x_1, ∑ x_2, (∑ x_3 ∈ range (foDim c 1) ×ˢ univ ×ˢ range foK, mixing c x_3 x x_1 * u x_2 x_3) ^ 2 / (foW (foDim c 2 + 2) x * foW 1 ↑x_1) ≤ (foSmall c * foBig t 0) ^ 2 * ∑ x ∈ range (foDim c 1), ∑ x_1, ∑ x_2, (dw (foT ↑x_1) ↑x_2 * (X x)ᵀ (x_1, x_2) q) ^ 2 / (foW (foDim c 1 + 2) x * foW 1 ↑x_1)
  grw [a, mul_pow, mul_assoc]
  --> ⊢ foSmall c ^ 2 * ∑ y ∈ …, ∑ x, u x y ^ 2 / mixVar c y ≤ foSmall c ^ 2 * (foBig t 0 ^ 2 * …)
  gcongr
  --> ⊢ … ≤ foBig t 0 ^ 2 * …
  simp only [sum_product, mixVar, ← div_div _ (foW 0 _), ← sum_div _ _ (_ * _), mul_sum, ← mul_div_assoc]
  --> ⊢ ∑ x ∈ range (foDim c 1), ∑ x_1, (∑ i ∈ range foK, ∑ x_2, u x_2 (x, x_1, i) ^ 2 / foW 0 i) / … ≤ ∑ x ∈ range (foDim c 1), ∑ x_1, (∑ i, foBig t 0 ^ 2 * (dw (foT ↑x_1) ↑i * (X x)ᵀ (x_1, i) q) ^ 2) / (foW (foDim c 1 + 2) x * foW 1 ↑x_1)
  refine sum_le_sum fun l _ => sum_le_sum fun x _ => div_le_div_of_nonneg_right ?_ (mul_pos (foW_pos ..) (foW_pos ..)).le
  --> l : ℕ;  x✝¹ : l ∈ range (foDim c 1);  x : Fin opS;  x✝ : x ∈ univ
  --> ⊢ ∑ i ∈ range foK, ∑ x_1, u x_1 (l, x, i) ^ 2 / foW 0 i ≤ ∑ i, foBig t 0 ^ 2 * (dw (foT ↑x) ↑i * (X l)ᵀ (x, i) q) ^ 2
  grw [← mul_sum, ← big_le E ht f (E.2.1.2.2 x x.2).1]
  --> ⊢ … ≤ ∑ k ∈ range foK with foSide 1 k = foT ↑x, ∑ j, (dw (foSide 0 k) ↑j * ∑ i, opEntry t k ↑j ↑i * (X l)ᵀ (x, i) q) ^ 2 / foW 0 k
  simp [u, ite_div, sum_filter]

end
end Ops

end

section -- Ops.Error


/-! The error of a truncated sweep. -/
namespace Ops
noncomputable section
open Finset Matrix

variable [Layout] [Prog] {t k h b : ℕ} {raw : Raw}

lemma of_plain (P : foPlain t = 1) (hk : k < fmBlocks (opFmt t)) {i : ℕ} (l : i < opCols t k) :
    exLen t k i = 0 ∧ opScale t k i = opScale t k 0 ∧ ∀ p < opCut t, opLen t k i p ≤ foRows t k :=
  (Ne.ite_eq_left_iff one_ne_zero).1 P k hk i l

variable (F : LayoutFacts)
include F

lemma abs_lost (l : t < opT) (P : foPlain t = 1) (hk : k < fmBlocks (opFmt t)) (raw : Raw) (j i : ℕ) :
    |full raw t k j i - kept raw t k j i| ≤ if i < opCols t k ∧ j < foRows t k then |opUnit t k 0| * foSlack t else 0 := by
  split_ifs with a
  --> a : i < opCols t k ∧ j < foRows t k
  --> ⊢ |full raw t k j i - kept raw t k j i| ≤ |opUnit t k 0| * foSlack t
  · rw [full_sub_kept, abs_mul, min_eq_left (F.cut_le l), opUnit, opUnit, if_pos a.1, if_pos (by omega), (of_plain P hk a.1).2.1]
    --> ⊢ |opScale t k 0 / opDen t| * |∑ p ∈ range (opCut t), opPlace t p * ↑(digit raw t k j i p)| ≤ |opScale t k 0 / opDen t| * foSlack t
    grw [abs_sum_le_sum_abs, foSlack]
    --> ⊢ |opScale t k 0 / opDen t| * ∑ i_1 ∈ range (opCut t), |opPlace t i_1 * ↑(digit raw t k j i i_1)| ≤ |opScale t k 0 / opDen t| * ∑ p ∈ range (opCut t), opPlace t p * ↑(max (opOff t p) (opTop t p - opOff t p))
    gcongr with p
    --> p : ℕ;  a✝ : p ∈ range (opCut t)
    --> ⊢ |opPlace t p * ↑(digit raw t k j i p)| ≤ opPlace t p * ↑(max (opOff t p) (opTop t p - opOff t p))
    rw [abs_mul, abs_of_nonneg (opPlace_nonneg ..)]
    --> ⊢ opPlace t p * |↑(digit raw t k j i p)| ≤ opPlace t p * ↑(max (opOff t p) (opTop t p - opOff t p))
    refine mul_le_mul_of_nonneg_left ?_ (opPlace_nonneg ..)
    --> ⊢ |↑(digit raw t k j i p)| ≤ ↑(max (opOff t p) (opTop t p - opOff t p))
    norm_cast; rw [digit, abs_le]; /-> ⊢ (-… ≤ if j < opLen t k i p then ↑(min (raw t k j i p) (opTop t p)) - ↑(opOff t p) else 0) ∧ (if j < opLen t k i p then ↑(min (raw t k j i p) (opTop t p)) - ↑(opOff t p) else 0) ≤ ↑(max (opOff t p) (opTop t p - opOff t p)) -/ split_ifs <;> omega
  --> a : ¬(i < opCols t k ∧ j < foRows t k)  ⊢ |full raw t k j i - kept raw t k j i| ≤ 0
  by_cases! b : i < opCols t k
  --> b : i < opCols t k
  · simp [kept_eq_full fun p hp => ((of_plain P hk b).2.2 p hp).trans (not_lt.1 fun c => a ⟨b, c⟩)]
  --> b : opCols t k ≤ i
  · simp [full_sub_kept, opUnit_of_le b]

variable [Error] [Strip.Wall] [Strip.Mps] [Strip.Move]

lemma heft_lost (e : foId (b + 1) = t) (l : t < opT) (P : foPlain t = 1) (raw : Raw) :
    heft (fmLegs (opFmt t)) (dense (opFmt t) (full raw t - kept raw t)) ≤ foOut b := by
  simp only [foOut, e, sum_range (n := opS), foLost]
  refine Real.sqrt_le_sqrt (sum_le_sum fun h e => sum_le_sum fun y _ => sum_le_sum fun x _ =>
    div_le_div_of_nonneg_right (pow_le_pow_left₀ (wn_nonneg _) ?_ 2) (foV_pos ..).le)
  --> h : ℕ;  e : h ∈ range (fmLegs (opFmt t));  y : Fin opS;  x✝¹ : y ∈ univ;  x : Fin opS;  x✝ : x ∈ univ
  --> ⊢ wn (dw (foT ↑y)) (dw (foT ↑x)) (cell … h y x) ≤ ∑ e ∈ range (fmAt (opFmt t) h (↑x + 1) - fmAt (opFmt t) h ↑x), if fmRow (fmAt (opFmt t) h ↑x + e) = ↑y then |fmVal (fmAt (opFmt t) h ↑x + e)| * (|opUnit t (fmBlk (fmAt (opFmt t) h ↑x + e)) 0| * foSlack t * √(↑(foMass (foT ↑y) (min (foRows t (fmBlk (fmAt (opFmt t) h ↑x + e))) opM)) * ↑(foMass (foT ↑x) (min (opCols t (fmBlk (fmAt (opFmt t) h ↑x + e))) opM)))) else 0
  rw [mem_range] at e
  --> e : h < fmLegs (opFmt t)
  grw [F.cell_dense l e, ← sum_filter, wn_sum]
  refine sum_le_sum fun n hn => ?_
  --> n : ℕ
  --> hn : n ∈ {n ∈ range (fmAt (opFmt t) h (↑x + 1) - fmAt (opFmt t) h ↑x) | fmRow (fmAt (opFmt t) h ↑x + n) = ↑y}
  --> ⊢ wn (dw (foT ↑y)) (dw (foT ↑x)) (fmVal (fmAt (opFmt t) h ↑x + n) • block (full raw t - kept raw t) (fmBlk (fmAt (opFmt t) h ↑x + n))) ≤ |fmVal (fmAt (opFmt t) h ↑x + n)| * (|opUnit t (fmBlk (fmAt (opFmt t) h ↑x + n)) 0| * foSlack t * √(↑(foMass (foT ↑y) (min (foRows t (fmBlk (fmAt (opFmt t) h ↑x + n))) opM)) * ↑(foMass (foT ↑x) (min (opCols t (fmBlk (fmAt (opFmt t) h ↑x + n))) opM))))
  have a (j i) := sq_le_sq.2 ((abs_lost F l P (F.fits l e x (mem_filter.1 hn).1).2.1 raw j i).trans (le_abs_self _))
  --> a : ∀ (j i : ℕ), (full raw t (fmBlk (fmAt (opFmt t) h ↑x + n)) j i - kept raw t (fmBlk (fmAt (opFmt t) h ↑x + n)) j i) ^ 2 ≤ (if i < opCols t (fmBlk (fmAt (opFmt t) h ↑x + n)) ∧ j < foRows t (fmBlk (fmAt (opFmt t) h ↑x + n)) then |opUnit t (fmBlk (fmAt (opFmt t) h ↑x + n)) 0| * foSlack t else 0) ^ 2
  generalize fmBlk _ = k at a
  --> k : ℕ
  --> a : ∀ (j i : ℕ), (full raw t k j i - kept raw t k j i) ^ 2 ≤ (if i < opCols t k ∧ j < foRows t k then |opUnit t k 0| * foSlack t else 0) ^ 2
  --> ⊢ wn (dw (foT ↑y)) (dw (foT ↑x)) (fmVal (fmAt (opFmt t) h ↑x + n) • block (full raw t - kept raw t) k) ≤ |fmVal (fmAt (opFmt t) h ↑x + n)| * (|opUnit t k 0| * foSlack t * √(↑(foMass (foT ↑y) (min (foRows t k) opM)) * ↑(foMass (foT ↑x) (min (opCols t k) opM))))
  have b : 0 ≤ |opUnit t k 0| * foSlack t := by unfold foSlack opPlace; /-> ⊢ 0 ≤ |opUnit t k 0| * ∑ p ∈ range (opCut t), (∏ q ∈ range (min p (opDigits t)), ↑(opBase t q)) * ↑(max (opOff t p) (opTop t p - opOff t p)) -/ positivity
  generalize |opUnit t k 0| * foSlack t = q at a b
  --> q : ℝ;  a : ∀ (j i : ℕ), … ≤ (if i < opCols t k ∧ j < foRows t k then q else 0) ^ 2;  b : 0 ≤ q
  --> ⊢ … ≤ |fmVal (fmAt (opFmt t) h ↑x + n)| * (q * …)
  rw [wn_smul, wn_eq, ← Real.sqrt_sq b, ← Real.sqrt_mul (sq_nonneg q)]
  --> ⊢ |fmVal (fmAt (opFmt t) h ↑x + n)| * √(∑ i, dw (foT ↑x) ↑i ^ 2 * ∑ j, (dw (foT ↑y) ↑j * block (full raw t - kept raw t) k j i) ^ 2) ≤ |fmVal (fmAt (opFmt t) h ↑x + n)| * √(q ^ 2 * …)
  gcongr
  --> ⊢ ∑ i, … ≤ q ^ 2 * …
  simp only [foMass, Nat.cast_sum, sum_min_fin, ↓mul_sum, mul_sum, sum_mul, mul_pow, block, of_apply, Pi.sub_apply]
  --> ⊢ ∑ x_1, ∑ x_2, dw (foT ↑x) ↑x_1 ^ 2 * (dw (foT ↑y) ↑x_2 ^ 2 * (full raw t k ↑x_2 ↑x_1 - kept raw t k ↑x_2 ↑x_1) ^ 2) ≤ ∑ x_1, ∑ i, q ^ 2 * ((if ↑i < foRows t k then ↑(foD (foT ↑y) ↑i ^ 2) else 0) * if ↑x_1 < opCols t k then ↑(foD (foT ↑x) ↑x_1 ^ 2) else 0)
  refine sum_le_sum fun i _ => sum_le_sum fun j _ => ?_
  --> i : Fin opM;  x✝¹ : i ∈ univ;  j : Fin opM;  x✝ : j ∈ univ
  --> ⊢ dw (foT ↑x) ↑i ^ 2 * (dw (foT ↑y) ↑j ^ 2 * (full raw t k ↑j ↑i - kept raw t k ↑j ↑i) ^ 2) ≤ q ^ 2 * ((if ↑j < foRows t k then ↑(foD (foT ↑y) ↑j ^ 2) else 0) * if ↑i < opCols t k then ↑(foD (foT ↑x) ↑i ^ 2) else 0)
  grw [a, ite_and]
  --> ⊢ dw (foT ↑x) ↑i ^ 2 * (dw (foT ↑y) ↑j ^ 2 * (if ↑i < opCols t k then if ↑j < foRows t k then q else 0 else 0) ^ 2) ≤ …
  split_ifs <;> push_cast [dw] <;> linarith

/-- Node `b` approximates `X`. -/
def Near (raw : Raw) (b : ℕ) (X : Ten Bond) : Prop :=
  foId b < opT ∧ foPlain (foId b) = 1 ∧ (∀ h, fmLegs (opFmt (foId b)) ≤ h → X h = 0) ∧ heft (fmLegs (opFmt (foId b))) (X - ten raw (foId b)) ≤ foErr b

omit F in
lemma Near.cell {X} (N : Near raw b X) (l : h < fmLegs (opFmt (foId b))) (y x : Fin opS) :
    wn (dw (foT y)) (dw (foT x)) (cell (X - ten raw (foId b)) h y x) ≤ foErr b * √(foV (fmLegs (opFmt (foId b))) h y x) := by
  grw [wn_le_heft l, N.2.2.2]

omit F in
lemma Near.exact {X} (N : Near raw b X) (e : foErr b = 0) : X = ten raw (foId b) := by
  ext h p q
  --> h : ℕ;  p q : Bond  ⊢ X h p q = ten raw (foId b) h p q
  obtain l | l := le_or_gt (fmLegs (opFmt (foId b))) h
  --> l : fmLegs (opFmt (foId b)) ≤ h
  · rw [N.2.2.1 h l, ten, dense_of_le _ l]
  --> l : h < fmLegs (opFmt (foId b))
  have := N.cell l p.1 q.1
  --> this : wn (dw (foT ↑p.1)) (dw (foT ↑q.1)) (Ops.cell (X - ten raw (foId b)) h p.1 q.1) ≤ foErr b * √(foV (fmLegs (opFmt (foId b))) h ↑p.1 ↑q.1)
  rw [e, zero_mul, wn, @norm_le_zero_iff _ frobeniusNormedAddCommGroup.toNormedAddGroup] at this
  --> this : ((diagonal fun x => dw (foT ↑p.1) ↑x) * Ops.cell (X - ten raw (foId b)) h p.1 q.1 * diagonal fun x => dw (foT ↑q.1) ↑x) = 0
  simpa [dw_ne, Ops.cell, sub_eq_zero] using congrFun₂ this p.2 q.2

variable [Strip.Checked] (E : ErrorFacts) {job : ℕ} {rnd : Rnd} (V : Valid job rnd raw)
include E V

lemma near_unit (e : foId b = 0) (l : b ≤ foNodes) : Near raw b unit := by
  rw [Near, e, V.ten_input F.ins_pos, ← F.input_zero]
  --> ⊢ 0 < opT ∧ foPlain 0 = 1 ∧ (∀ (h : ℕ), fmLegs (opFmt 0) ≤ h → input 0 h = 0) ∧ heft (fmLegs (opFmt 0)) (input 0 - input 0) ≤ foErr b
  exact ⟨F.input_lt F.ins_pos, E.1.1, fun _ => dense_of_le _, by simpa [heft_eq, vecSq] using E.1.2.1 b (by omega)⟩

lemma Near.step {X : Ten Bond} (N : Near raw b X) (T : tab = Strip.tab) (hj : job < opJobs) (ok : foNode b = 1) (a : jobOp job ≤ foId (b + 1))
    (a' : foId (b + 1) < jobOp (job + 1)) : Near raw (b + 1) (step (Strip.tab (opTab (foId (b + 1)))) (input (opF (foId (b + 1)))) X) := by
  obtain ⟨tr, hY, hF, f, nl, no, P, w, C⟩ := Strip.of_flag ok
  --> tr : opTr (foId (b + 1)) = 0;  hY : opY (foId (b + 1)) = foId b;  hF : opF (foId (b + 1)) < opIns
  --> f : opFmt (opF (foId (b + 1))) = foFmt
  --> nl : fmLegs (opFmt (foId b)) = Strip.wDim (opTab (foId (b + 1))) 1
  --> no : fmLegs (opFmt (foId (b + 1))) = Strip.wDim (opTab (foId (b + 1))) 2
  --> P : foPlain (foId (b + 1)) = 1
  --> w : opTab (foId (b + 1)) = foTable (foCert (foId (b + 1))) ∨ foErr b = 0
  --> C : |foSmall (foCert (foId (b + 1))) * foBig (opF (foId (b + 1))) 0| * foErr b + foOut b ≤ foErr (b + 1)
  unfold Near
  --> ⊢ foId (b + 1) < opT ∧ foPlain (foId (b + 1)) = 1 ∧ (∀ (h : ℕ), fmLegs (opFmt (foId (b + 1))) ≤ h → Ops.step (Strip.tab (opTab (foId (b + 1)))) (input (opF (foId (b + 1)))) X h = 0) ∧ heft (fmLegs (opFmt (foId (b + 1)))) (Ops.step (Strip.tab (opTab (foId (b + 1)))) (input (opF (foId (b + 1)))) X - ten raw (foId (b + 1))) ≤ foErr (b + 1)
  generalize e : foId (b + 1) = t at *
  --> t : ℕ;  e : foId (b + 1) = t;  a : jobOp job ≤ t;  a' : t < jobOp (job + 1);  tr : opTr t = 0
  --> hY : opY t = foId b;  hF : opF t < opIns;  f : opFmt (opF t) = foFmt
  --> nl : fmLegs (opFmt (foId b)) = Strip.wDim (opTab t) 1;  no : fmLegs (opFmt t) = Strip.wDim (opTab t) 2
  --> P : foPlain t = 1;  w : opTab t = foTable (foCert t) ∨ foErr b = 0
  --> C : |foSmall (foCert t) * foBig (opF t) 0| * foErr b + foOut b ≤ foErr (b + 1)
  --> ⊢ t < opT ∧ foPlain t = 1 ∧ (∀ (h : ℕ), fmLegs (opFmt t) ≤ h → Ops.step (Strip.tab (opTab t)) (input (opF t)) X h = 0) ∧ heft (fmLegs (opFmt t)) (Ops.step (Strip.tab (opTab t)) (input (opF t)) X - ten raw t) ≤ foErr (b + 1)
  have l := F.lt_T hj a'
  --> l : t < opT
  refine ⟨l, P, fun o e => if_neg (no ▸ e).not_gt, ?_⟩
  --> ⊢ heft (fmLegs (opFmt t)) (Ops.step (Strip.tab (opTab t)) (input (opF t)) X - ten raw t) ≤ foErr (b + 1)
  have op := V.op t a a'
  --> op : dense (opFmt t) (full raw t - extra rnd t) = source (ten raw) t
  rw [source, if_pos tr, hY, V.ten_input hF, T, dense_congr (N := full raw t) fun k hk j _ i _ => by
    --> op : dense (opFmt t) (full raw t - extra rnd t) = Ops.step (Strip.tab (opTab t)) (input (opF t)) (ten raw (foId b))
    --> k : ℕ;  hk : k < fmBlocks (opFmt t);  j : ℕ;  x✝¹ : j < opM;  i : ℕ;  x✝ : i < opM
    --> ⊢ (full raw t - extra rnd t) k j i = full raw t k j i
    by_cases c : i < opCols t k <;> simp [extra, opUnit, c, of_plain P hk]] at op
  --> op : dense (opFmt t) (full raw t) = Ops.step (Strip.tab (opTab t)) (input (opF t)) (ten raw (foId b))
  have s (W) (A Y : Ten Bond) : Ops.step W A X = Ops.step W A (X - Y) + Ops.step W A Y := by
    ext o : 1; simp only [Ops.step, Pi.add_apply]; /-> o : ℕ  ⊢ (if o < W.no then ∑ h ∈ range W.nh, ∑ l ∈ range W.nl, W.w h l o • (A h * (X l)ᵀ) else 0) = (if o < W.no then ∑ h ∈ range W.nh, ∑ l ∈ range W.nl, W.w h l o • (A h * ((X - Y) l)ᵀ) else 0) + if o < W.no then ∑ h ∈ range W.nh, ∑ l ∈ range W.nl, W.w h l o • (A h * (Y l)ᵀ) else 0 -/ split <;> simp [mul_sub, smul_sub]
  grw [← C, ← heft_lost F e l P raw, dense_sub, op, s _ _ (ten raw (foId b)), add_sub_assoc, heft_add, ← N.2.2.2]
  refine add_le_add ?_ le_rfl
  --> ⊢ heft (fmLegs (opFmt t)) (Ops.step (Strip.tab (opTab t)) (input (opF t)) (X - ten raw (foId b))) ≤ |foSmall (foCert t) * foBig (opF t) 0| * heft (fmLegs (opFmt (foId b))) (X - ten raw (foId b))
  obtain w | w := w
  --> w : opTab t = foTable (foCert t)
  · rw [nl, no, w]; /-> ⊢ heft (Strip.wDim (foTable (foCert t)) 2) (Ops.step (Strip.tab (foTable (foCert t))) (input (opF t)) (X - ten raw (foId b))) ≤ … * heft (Strip.wDim (foTable (foCert t)) 1) (X - ten raw (foId b)) -/ exact heft_step F E hF f (Nat.mod_lt _ four_pos) _
  --> w : foErr b = 0
  · simp [← N.exact w, heft_eq, vecSq, Ops.step]

end
end Ops

end

section -- Ops.Hub



/-! The factor `C0` of the centre is left out of the sweeps, and put into their end. -/
namespace Ops
noncomputable section
open Finset Matrix

variable [Layout] [Prog] [Error] [Strip.Wall] [Strip.Mps] [Strip.Move] [Nets]

def geared (f g : ℕ) : Sq →ₗ[ℝ] Sq := mulLeftLinearMap _ ℝ (diagonal (foGain f ·.1)) ∘ₗ mulRightLinearMap _ ℝ (diagonal (foGain g ·.1))

lemma geared_apply (f g M j i) : geared f g M j i = foGain f j * (M j i * foGain g i) := by simp [geared]

def hub (f : ℕ) : Matrix Bond Bond ℝ := if f = 0 then 1 else input Strip.mpsC0 0
def hubs (f g : ℕ) (X : Ten Bond) : Ten Bond := fun o => hub f * X o * (hub g)ᵀ
def barred (f : ℕ) (y : Fin opS) : Fin opS := ⟨foBar f y, Nat.mod_lt _ y.pos⟩

def bare (c s : ℕ) : ℕ → Ten Bond := Strip.sweep (fun t => Strip.tab (Strip.stAt (c % 2) 2 (Strip.skWidth (c / 2)) t)) fun t => input (foItem c s t)

lemma hub_zero : hub 0 = 1 := if_pos rfl
lemma hubs_zero (X) : hubs 0 0 X = X := funext fun _ => by simp [hubs, hub_zero]

lemma foHub_zero {c s t : ℕ} (l : t = 0 ∨ t + 1 < foLen c s) : foHub c t = 0 := by
  simp only [foHub, foLen, Strip.mpsLen] at l ⊢; /-> l : t = 0 ∨ t + 1 < if Strip.skWidth (c / 2) % 2 = 0 then Strip.skWidth (c / 2) else 2 * (Strip.skWidth (c / 2) / 2) + if c % 2 = 1 then 1 else 2 - 2 * s  ⊢ (if t < Strip.skWidth (c / 2) then 0 else Strip.skWidth (c / 2) % 2) = 0 -/ split_ifs at * <;> omega

lemma foLen_le (c s : ℕ) : foLen c s ≤ Strip.mpsLen (c / 2) (c % 2) s := by unfold foLen Strip.mpsLen; /-> ⊢ (if Strip.skWidth (c / 2) % 2 = 0 then Strip.skWidth (c / 2) else 2 * (Strip.skWidth (c / 2) / 2) + if c % 2 = 1 then 1 else 2 - 2 * s) ≤ 2 * (Strip.skWidth (c / 2) / 2) + if c % 2 = 1 then 1 else 2 - 2 * s -/ split <;> omega

def ending (c s : ℕ) : Ten Bond := Strip.state (c / 2) (c % 2) s (Strip.mpsLen (c / 2) (c % 2) s)

variable [Strip.Checked] (A : LayoutFacts) (M : Strip.MoveFacts)
include A M

lemma hub_mul (f) (X : Matrix Bond Bond ℝ) (y j q) : (hub f * X) (y, j) q = foSg f y * foGain (foType f y) j * X (barred f y, j) q := by
  by_cases e : f = 0
  --> e : f = 0
  · simp [e, hub, foSg, foGain, foType, barred, foBar, Nat.mod_eq_of_lt]
  --> e : ¬f = 0
  have : (barred f y).1 = Strip.bondBar y := by simp [barred, foBar, e, Nat.mod_eq_of_lt (M.2.2.1 y y.2).1]
  rw [hub, if_neg e, mul_apply, Fintype.sum_eq_single (barred f y, j), Strip.centre_apply A M, if_pos ⟨this, rfl⟩]
  --> ⊢ Strip.bondSg ↑(y, j).1 * Strip.mpsCentre (Strip.bondType ↑(y, j).1) ↑(y, j).2 * X (barred f y, j) q = …
  · simp [e, foSg, foGain, foType, foT]
  --> ⊢ ∀ (x : Fin opS × Fin opM), x ≠ (barred f y, j) → input Strip.mpsC0 0 (y, j) x * X x q = 0
  · intro r e; /-> r : Fin opS × Fin opM;  e : r ≠ (barred f y, j)  ⊢ input Strip.mpsC0 0 (y, j) r * X r q = 0 -/ rw [Strip.centre_apply A M, if_neg fun h => e (Prod.ext (Fin.ext (this ▸ h.1)) h.2), zero_mul]

lemma cell_hubs (f g X h y x) :
    cell (hubs f g X) h y x = (foSg f y * foSg g x) • geared (foType f y) (foType g x) (cell X h (barred f y) (barred g x)) := by
  ext j i
  --> j i : Fin opM  ⊢ cell (hubs f g X) h y x j i = ((foSg f ↑y * foSg g ↑x) • …) j i
  have : X h * (hub g)ᵀ = (hub g * (X h)ᵀ)ᵀ := (transpose_mul (hub g) (X h)ᵀ).symm
  simp only [cell, hubs, of_apply, mul_assoc, this, transpose_apply, hub_mul A M, Matrix.smul_apply, geared_apply, smul_eq_mul]; /-> ⊢ foSg f ↑y * (foGain (foType f ↑y) ↑j * (foSg g ↑x * (foGain (foType g ↑x) ↑i * X h (barred f y, j) (barred g x, i)))) = foSg f ↑y * (foSg g ↑x * (foGain (foType f ↑y) ↑j * (X h (barred f y, j) (barred g x, i) * foGain (foType g ↑x) ↑i))) -/ ring

lemma cell_hub (f X h y x) : cell (hubs f 0 X) h y x = foSg f y • geared (foType f y) 0 (cell X h (barred f y) x) := by
  rw [cell_hubs A M, show barred 0 x = x from Fin.ext (Nat.mod_eq_of_lt x.2), show foSg 0 x = 1 from rfl, mul_one]; /-> ⊢ foSg f ↑y • (geared (foType f ↑y) (foType 0 ↑x)) (cell X h (barred f y) x) = … -/ rfl

lemma item_eq {c s t : ℕ} (hc : c < 4) (hs : s < 2) (l : t < foLen c s) :
    input (Strip.mpsItem (c / 2) (c % 2) s t) = hubs (foHub c (t + 1)) 0 (input (foItem c s t)) := by
  ext h : 1
  --> h : ℕ
  --> ⊢ input (Strip.mpsItem (c / 2) (c % 2) s t) h = hubs (foHub c (t + 1)) 0 (input (foItem c s t)) h
  rw [hubs, hub_zero, transpose_one, mul_one, hub, foItem]
  --> ⊢ … = (if foHub c (t + 1) = 0 then 1 else input Strip.mpsC0 0) * input (if foHub c (t + 1) = 0 then Strip.mpsItem (c / 2) (c % 2) s t else Strip.mpsBulk) h
  split_ifs with e
  --> e : foHub c (t + 1) = 0
  --> ⊢ input (Strip.mpsItem (c / 2) (c % 2) s t) h = 1 * input (Strip.mpsItem (c / 2) (c % 2) s t) h
  · rw [one_mul]
  --> e : ¬foHub c (t + 1) = 0
  --> ⊢ input (Strip.mpsItem (c / 2) (c % 2) s t) h = input Strip.mpsC0 0 * input Strip.mpsBulk h
  obtain ⟨a, b, d⟩ : Strip.skWidth (c / 2) % 2 ≠ 0 ∧ (if c % 2 = 1 then t % 2 else s) = 0 ∧ t / 2 = Strip.skWidth (c / 2) / 2 := by
    simp only [foHub, foLen, Strip.mpsLen] at e l; /-> l : t < if Strip.skWidth (c / 2) % 2 = 0 then Strip.skWidth (c / 2) else 2 * (Strip.skWidth (c / 2) / 2) + if c % 2 = 1 then 1 else 2 - 2 * s;  e : ¬(if t + 1 < Strip.skWidth (c / 2) then 0 else Strip.skWidth (c / 2) % 2) = 0 -/ split_ifs at * <;> omega
  have := (M.2.2.2.2.2.2.2.2.2 (c / 2) (by omega)).2.2
  --> this : if Strip.skWidth (c / 2) % 2 = 0 then Strip.skMps (c / 2) 0 (Strip.skWidth (c / 2) / 2) = Strip.mpsC0 else Strip.skMps (c / 2) 0 (Strip.skWidth (c / 2) / 2) = Strip.mpsC1 ∧ Strip.mpsC1 ≠ 0 ∧ opDigits Strip.mpsC1 = 2 ∧ fmBlocks (opFmt Strip.mpsC1) = fmBlocks (opFmt Strip.mpsBulk)
  rw [if_neg a] at this
  --> this : Strip.skMps (c / 2) 0 (Strip.skWidth (c / 2) / 2) = Strip.mpsC1 ∧ Strip.mpsC1 ≠ 0 ∧ opDigits Strip.mpsC1 = 2 ∧ fmBlocks (opFmt Strip.mpsC1) = fmBlocks (opFmt Strip.mpsBulk)
  rw [Strip.mpsItem, b, d, this.1, Strip.centre_open A M this.2]

lemma state_eq {c s t : ℕ} (hc : c < 4) (hs : s < 2) (l : t ≤ foLen c s) :
    Strip.state (c / 2) (c % 2) s t = hubs (foHub c t) (foHub c (t - 1)) (bare c s t) := by
  induction t with
  --> l : 0 ≤ foLen c s
  --> ⊢ Strip.state (c / 2) (c % 2) s 0 = hubs (foHub c 0) (foHub c (0 - 1)) (bare c s 0)
  | zero => rw [foHub_zero (s := s) (.inl rfl), hubs_zero]; /-> ⊢ Strip.state (c / 2) (c % 2) s 0 = bare c s 0 -/ rfl
  | succ t ih =>
    --> ih : t ≤ foLen c s → Strip.state (c / 2) (c % 2) s t = hubs (foHub c t) (foHub c (t - 1)) (bare c s t)
    --> l : t + 1 ≤ foLen c s
    --> ⊢ Strip.state (c / 2) (c % 2) s (t + 1) = hubs (foHub c (t + 1)) (foHub c (t + 1 - 1)) (bare c s (t + 1))
    refine (congrArg₂ (step _) (item_eq A M hc hs l) (ih (by omega))).trans (funext fun o => ?_)
    --> o : ℕ
    --> ⊢ step ((fun t => Strip.tab (Strip.stAt (c % 2) 2 (Strip.skWidth (c / 2)) t)) t) (hubs (foHub c (t + 1)) 0 (input (foItem c s t))) (hubs (foHub c t) (foHub c (t - 1)) (bare c s t)) o = hubs (foHub c (t + 1)) (foHub c (t + 1 - 1)) (bare c s (t + 1)) o
    simp [hubs, foHub_zero (c := c) (s := s) (t := t - 1) (by omega), hub_zero, bare, Strip.sweep, step, mul_sum, sum_mul, mul_assoc]

variable {c s t : ℕ} (hc : c < 4)
include hc

lemma at_hub (a : foLen c s ≤ t) (l : t < Strip.mpsLen (c / 2) (c % 2) s) :
    Strip.stAt (c % 2) 2 (Strip.skWidth (c / 2)) t = 12 * (c % 2) + 3 ∧ Strip.mpsItem (c / 2) (c % 2) s t = Strip.mpsC0 := by
  obtain ⟨m, -, C⟩ := M.2.2.2.2.2.2.2.2.2 (c / 2) (by omega)
  --> m : Strip.mpsMin ≤ Strip.skWidth (c / 2) / 2
  --> C : if Strip.skWidth (c / 2) % 2 = 0 then Strip.skMps (c / 2) 0 (Strip.skWidth (c / 2) / 2) = Strip.mpsC0 else Strip.skMps (c / 2) 0 (Strip.skWidth (c / 2) / 2) = Strip.mpsC1 ∧ Strip.mpsC1 ≠ 0 ∧ opDigits Strip.mpsC1 = 2 ∧ fmBlocks (opFmt Strip.mpsC1) = fmBlocks (opFmt Strip.mpsBulk)
  have := M.2.2.2.2.2.2.2.2.1.trans_le m
  --> this : 0 < Strip.skWidth (c / 2) / 2
  obtain ⟨e, b, d⟩ : Strip.skWidth (c / 2) % 2 = 0 ∧ (if c % 2 = 1 then t % 2 else s) = 0 ∧ t / 2 = Strip.skWidth (c / 2) / 2 := by
    simp only [foLen, Strip.mpsLen] at a l; /-> a : (if Strip.skWidth (c / 2) % 2 = 0 then Strip.skWidth (c / 2) else 2 * (Strip.skWidth (c / 2) / 2) + if c % 2 = 1 then 1 else 2 - 2 * s) ≤ t;  l : t < 2 * (Strip.skWidth (c / 2) / 2) + if c % 2 = 1 then 1 else 2 - 2 * s -/ split_ifs at a l ⊢ <;> omega
  rw [if_pos e] at C
  --> C : Strip.skMps (c / 2) 0 (Strip.skWidth (c / 2) / 2) = Strip.mpsC0
  rw [Strip.mpsItem, b, d, Strip.stAt, if_neg (by decide), if_neg (by omega), if_pos (by omega)]
  --> ⊢ 12 * (c % 2) + 3 = 12 * (c % 2) + 3 ∧ Strip.skMps (c / 2) 0 (Strip.skWidth (c / 2) / 2) = Strip.mpsC0
  exact ⟨rfl, C⟩

lemma state_turn (a : foLen c s ≤ t) (l : t < Strip.mpsLen (c / 2) (c % 2) s) {o} (ho : o < Strip.stK (c % 2)) :
    Strip.state (c / 2) (c % 2) s (t + 1) o = hub 1 * (Strip.state (c / 2) (c % 2) s t (Strip.stMir (Strip.stK (c % 2)) o))ᵀ := by
  have := Strip.standard_K (n := c % 2) (by omega)
  --> this : Strip.Standard (Strip.stK (c % 2))
  have w (n) : Strip.tab (12 * n + 3) = ⟨1, Strip.stK n, Strip.stK n, fun _ l o => TN.tnIs o (Strip.stMir (Strip.stK n) l)⟩ := by
    simp [Strip.tab, Strip.wDim, Strip.wTab, Nat.mul_add_div, funext_iff]
  --> w : ∀ (n : ℕ), Strip.tab (12 * n + 3) = { nh := 1, nl := Strip.stK n, no := Strip.stK n, w := fun x l o => TN.tnIs o (Strip.stMir (Strip.stK n) l) }
  lift o to Fin (Strip.stK (c % 2)) using ho
  --> o : Fin (Strip.stK (c % 2))
  --> ⊢ Strip.state (c / 2) (c % 2) s (t + 1) ↑o = hub 1 * (Strip.state (c / 2) (c % 2) s t (Strip.stMir (Strip.stK (c % 2)) ↑o))ᵀ
  simp only [Strip.state, Strip.sweep, at_hub A M hc a l, w, Strip.step_eq, ← Strip.val_mir, Strip.tnIs_fin]
  --> ⊢ ∑ x, ∑ x_1, 1 o (Strip.mir x_1) • (input Strip.mpsC0 ↑x * (Strip.sweep (fun t => Strip.tab (Strip.stAt (c % 2) 2 (Strip.skWidth (c / 2)) t)) (fun t => input (Strip.mpsItem (c / 2) (c % 2) s t)) t ↑x_1)ᵀ) = hub 1 * (Strip.sweep (fun t => Strip.tab (Strip.stAt (c % 2) 2 (Strip.skWidth (c / 2)) t)) (fun t => input (Strip.mpsItem (c / 2) (c % 2) s t)) t ↑(Strip.mir o))ᵀ
  simp [one_apply, ← Strip.mir_inv.eq_iff, hub]

lemma ending_odd (hs : s < 2) (e : Strip.skWidth (c / 2) % 2 ≠ 0) :
    ending c s = hubs (if c % 2 = 1 then 1 else 1 - s) (1 - s - c % 2) (bare c s (foLen c s)) := by
  have l : foLen c s = _ := if_neg e
  --> l : foLen c s = Strip.mpsLen (c / 2) (c % 2) s
  rw [ending, ← l, state_eq A M hc hs le_rfl, l]
  --> ⊢ hubs (foHub c (Strip.mpsLen (c / 2) (c % 2) s)) (foHub c (Strip.mpsLen (c / 2) (c % 2) s - 1)) (bare c s (Strip.mpsLen (c / 2) (c % 2) s)) = hubs (if c % 2 = 1 then 1 else 1 - s) (1 - s - c % 2) (bare c s (Strip.mpsLen (c / 2) (c % 2) s))
  congr 1 <;> unfold foHub Strip.mpsLen <;> split_ifs <;> omega

lemma ending_even (n : c % 2 = 1) (e : Strip.skWidth (c / 2) % 2 = 0) {o} (ho : o < Strip.stK (c % 2)) :
    ending c 0 o = hubs 1 0 (fun o => (bare c 0 (foLen c 0) (Strip.stMir 21 o))ᵀ) o := by
  have l : Strip.mpsLen (c / 2) (c % 2) 0 = foLen c 0 + 1 := by simp only [foLen, Strip.mpsLen, n, e, if_true]; /-> ⊢ 2 * (Strip.skWidth (c / 2) / 2) + 1 = Strip.skWidth (c / 2) + 1 -/ omega
  rw [ending, l, state_turn A M hc le_rfl (by omega) ho, state_eq A M hc two_pos le_rfl]
  --> ⊢ hub 1 * (hubs (foHub c (foLen c 0)) (foHub c (foLen c 0 - 1)) (bare c 0 (foLen c 0)) (Strip.stMir (Strip.stK (c % 2)) o))ᵀ = …
  simp [foHub, e, hubs, hub_zero, n, Strip.stK]

lemma ending_zero (n : c % 2 = 0) : ending c 0 0 = hubs 1 1 (bare c 0 (foLen c 0)) 0 ∧ ending c 1 = bare c 1 (foLen c 1) := by
  by_cases e : Strip.skWidth (c / 2) % 2 = 0
  swap; /-> e : ¬Strip.skWidth (c / 2) % 2 = 0 -/ simp [ending_odd A M hc, e, n, hubs_zero, -Nat.mod_two_ne_zero, -Nat.mod_two_not_eq_zero]
  --> e : Strip.skWidth (c / 2) % 2 = 0
  obtain ⟨l, m⟩ : Strip.mpsLen (c / 2) (c % 2) 0 = foLen c 0 + 1 + 1 ∧ Strip.mpsLen (c / 2) (c % 2) 1 = foLen c 1 := by
    simp only [foLen, Strip.mpsLen, n, e, if_true, zero_ne_one, if_false]; /-> ⊢ 2 * (Strip.skWidth (c / 2) / 2) + (2 - 2 * 0) = Strip.skWidth (c / 2) + 1 + 1 ∧ 2 * (Strip.skWidth (c / 2) / 2) + (2 - 2 * 1) = Strip.skWidth (c / 2) -/ omega
  have z : Strip.stMir (Strip.stK (c % 2)) 0 = 0 := by rw [n]; /-> ⊢ Strip.stMir (Strip.stK 0) 0 = 0 -/ rfl
  rw [ending, ending, l, m, state_turn A M hc le_self_add (by omega) (NeZero.pos _), z, state_turn A M hc le_rfl (by omega) (NeZero.pos _), z,
    state_eq A M hc two_pos le_rfl, state_eq A M hc one_lt_two le_rfl]
  --> ⊢ hub 1 * (hub 1 * (hubs (foHub c (foLen c 0)) (foHub c (foLen c 0 - 1)) (bare c 0 (foLen c 0)) 0)ᵀ)ᵀ = hubs 1 1 (bare c 0 (foLen c 0)) 0 ∧ hubs (foHub c (foLen c 1)) (foHub c (foLen c 1 - 1)) (bare c 1 (foLen c 1)) = bare c 1 (foLen c 1)
  simp [foHub, e, hubs_zero, hubs.eq_1 1, mul_assoc]

end
end Ops

end

section -- Ops.Form



/-! The verifier evaluates a multilinear form of the two sides of each claim. -/
set_option maxHeartbeats 200000
namespace Ops
noncomputable section
open Finset Matrix

variable [Layout] (r : ℕ → ℕ → ℝ) {t k i c n : ℕ}

def probe (c : ℕ) (b : Bond) : ℝ := r (c + 2) b.1 * r c b.2

def form (n c : ℕ) (T : Ten Bond) : ℝ := ∑ o ∈ range n, r 4 o * (probe r c ᵥ* T o) ⬝ᵥ probe r (1 - c)

lemma form_sub (S T : Ten Bond) : form r n c (S - T) = form r n c S - form r n c T := by
  simp [form, vecMul_sub, mul_sub]

lemma form_of_le {m : ℕ} {T : Ten Bond} (l : m ≤ n) (e : ∀ o, m ≤ o → T o = 0) : form r n c T = form r m c T :=
  eventually_constant_sum (fun o l => by simp [e o l]) l

lemma form_transpose (l : c < 2) (T : Ten Bond) : form r n c (fun o => (T o)ᵀ) = form r n (1 - c) T := by
  simp [form, vecMul_transpose, dotProduct_comm _ (probe r (1 - c)), dotProduct_mulVec, show 1 - (1 - c) = c by omega]

lemma form_step (W : Tab) (F Y : Ten Bond) (l : W.no ≤ n) : form r n c (step W F Y) =
    ∑ h ∈ range W.nh, ∑ l ∈ range W.nl, (∑ o ∈ range W.no, W.w h l o * r 4 o) * (probe r c ᵥ* F h) ⬝ᵥ (probe r (1 - c) ᵥ* Y l) := by
  rw [form_of_le r (T := step W F Y) l fun o l => if_neg l.not_gt]
  --> ⊢ form r W.no c (step W F Y) = …
  simp only [sum_mul]
  --> ⊢ form r W.no c (step W F Y) = ∑ x ∈ range W.nh, ∑ x_1 ∈ range W.nl, ∑ i ∈ range W.no, W.w x x_1 i * r 4 i * probe r c ᵥ* F x ⬝ᵥ probe r (1 - c) ᵥ* Y x_1
  rw [sum_comm_cycle]
  --> ⊢ form r W.no c (step W F Y) = ∑ z ∈ range W.no, ∑ x ∈ range W.nh, ∑ y ∈ range W.nl, W.w x y z * r 4 z * probe r c ᵥ* F x ⬝ᵥ probe r (1 - c) ᵥ* Y y
  refine sum_congr rfl fun o ho => ?_
  --> o : ℕ;  ho : o ∈ range W.no
  --> ⊢ r 4 o * probe r c ᵥ* step W F Y o ⬝ᵥ probe r (1 - c) = ∑ x ∈ range W.nh, ∑ y ∈ range W.nl, W.w x y o * r 4 o * …
  simp only [step, if_pos (mem_range.1 ho), vecMul_sum, sum_dotProduct, mul_sum]
  --> ⊢ ∑ x ∈ range W.nh, ∑ i ∈ range W.nl, r 4 o * probe r c ᵥ* (W.w x i o • (F x * (Y i)ᵀ)) ⬝ᵥ probe r (1 - c) = …
  congr! 2 with h - l
  --> h l : ℕ;  a✝ : l ∈ range W.nl
  --> ⊢ r 4 o * probe r c ᵥ* (W.w h l o • (F h * (Y l)ᵀ)) ⬝ᵥ probe r (1 - c) = W.w h l o * r 4 o * probe r c ᵥ* F h ⬝ᵥ probe r (1 - c) ᵥ* Y l
  rw [vecMul_smul, smul_dotProduct, ← vecMul_vecMul, ← dotProduct_mulVec, mulVec_transpose, smul_eq_mul]; /-> ⊢ r 4 o * (W.w h l o * …) = W.w h l o * r 4 o * probe r c ᵥ* F h ⬝ᵥ probe r (1 - c) ᵥ* Y l -/ ring

lemma LayoutFacts.probe_dense (F : LayoutFacts) (l : t < opT) (M : Blocks) {h : ℕ} (e : h < fmLegs (opFmt t)) (x i) :
    (probe r c ᵥ* dense (opFmt t) M h) (x, i) = ∑ n ∈ range (fmAt (opFmt t) h (x + 1) - fmAt (opFmt t) h x),
      fmVal (fmAt (opFmt t) h x + n) * (r (c + 2) (fmRow (fmAt (opFmt t) h x + n)) *
        ∑ j ∈ range opM, M (fmBlk (fmAt (opFmt t) h x + n)) j i * r c j) := by
  rw [← F.sum_small l e x fun y k => r (c + 2) y * ∑ j ∈ range opM, M k j i * r c j]
  --> ⊢ … = ∑ y, ∑ k ∈ range (fmBlocks (opFmt t)), small (opFmt t) k h y x * (r (c + 2) ↑y * ∑ j ∈ range opM, M k j ↑i * r c j)
  simp only [vecMul, dotProduct, dense_apply, Fintype.sum_prod_type, mul_sum, sum_range (n := opM), probe]
  --> ⊢ ∑ x_1, ∑ x_2, ∑ x_3 ∈ range (fmBlocks (opFmt t)), r (c + 2) ↑x_1 * r c ↑x_2 * (small (opFmt t) x_3 h x_1 x * M x_3 ↑x_2 ↑i) = ∑ x_1, ∑ x_2 ∈ range (fmBlocks (opFmt t)), ∑ i_1, small (opFmt t) x_2 h x_1 x * (r (c + 2) ↑x_1 * (M x_2 ↑i_1 ↑i * r c ↑i_1))
  refine sum_congr rfl fun y _ => sum_comm.trans ?_
  --> y : Fin opS;  x✝ : y ∈ univ
  --> ⊢ ∑ y_1 ∈ range (fmBlocks (opFmt t)), ∑ x_1, r (c + 2) ↑y * r c ↑x_1 * (small (opFmt t) y_1 h y x * M y_1 ↑x_1 ↑i) = ∑ x_1 ∈ range (fmBlocks (opFmt t)), ∑ i_1, small (opFmt t) x_1 h y x * (r (c + 2) ↑y * (M x_1 ↑i_1 ↑i * r c ↑i_1))
  congr! 2; /-> a✝¹ : x✝¹ ∈ range (fmBlocks (opFmt t));  a✝ : x✝ ∈ univ  ⊢ r (c + 2) ↑y * r c ↑x✝ * (small (opFmt t) x✝¹ h y x * M x✝¹ ↑x✝ ↑i) = small (opFmt t) x✝¹ h y x * (r (c + 2) ↑y * (M x✝¹ ↑x✝ ↑i * r c ↑x✝)) -/ ring

lemma LayoutFacts.ten_of_wid (F : LayoutFacts) (l : t < opT) (raw : Raw) (h b) {x : Fin opS} {i : Fin opM}
    (e : opWid t x ≤ i) : ten raw t h b (x, i) = 0 := by
  obtain a | a := le_or_gt (fmLegs (opFmt t)) h
  --> a : fmLegs (opFmt t) ≤ h
  · rw [ten, dense_of_le _ a]; /-> ⊢ 0 b (x, i) = 0 -/ rfl
  --> a : h < fmLegs (opFmt t)
  simp only [ten, dense_apply, small, of_apply, if_pos a, fmEntry, sum_mul]
  --> ⊢ ∑ x_1 ∈ range (fmBlocks (opFmt t)), ∑ i_1 ∈ range (fmAt (opFmt t) h (↑x + 1) - fmAt (opFmt t) h ↑x), (if fmBlk (fmAt (opFmt t) h ↑x + i_1) = x_1 ∧ fmRow (fmAt (opFmt t) h ↑x + i_1) = ↑b.1 then fmVal (fmAt (opFmt t) h ↑x + i_1) else 0) * kept raw t x_1 ↑b.2 ↑i = 0
  refine sum_eq_zero fun k _ => sum_eq_zero fun n hn => ?_
  --> k : ℕ;  x✝ : k ∈ range (fmBlocks (opFmt t));  n : ℕ
  --> hn : n ∈ range (fmAt (opFmt t) h (↑x + 1) - fmAt (opFmt t) h ↑x)
  --> ⊢ (if fmBlk (fmAt (opFmt t) h ↑x + n) = k ∧ fmRow (fmAt (opFmt t) h ↑x + n) = ↑b.1 then fmVal (fmAt (opFmt t) h ↑x + n) else 0) * kept raw t k ↑b.2 ↑i = 0
  split_ifs with b
  --> b : fmBlk (fmAt (opFmt t) h ↑x + n) = k ∧ fmRow (fmAt (opFmt t) h ↑x + n) = ↑b✝.1
  --> ⊢ fmVal (fmAt (opFmt t) h ↑x + n) * kept raw t k ↑b✝.2 ↑i = 0
  · rw [← b.1, kept, above_of_le ((F.fits l a x hn).2.2.trans e), mul_zero]
  --> b : ¬(fmBlk (fmAt (opFmt t) h ↑x + n) = k ∧ fmRow (fmAt (opFmt t) h ↑x + n) = ↑b✝.1)
  --> ⊢ 0 * kept raw t k ↑b✝.2 ↑i = 0
  · simp

lemma sum_min_opM (f : ℕ → ℝ) (n : ℕ) : ∑ j ∈ range (min n opM), f j = ∑ j ∈ range opM, if j < n then f j else 0 := by
  rw [← sum_filter]; congr; grind

def sided (t : ℕ) (D : Ten Bond) : Ten Bond := if opSide t % 2 = 0 then D else fun o => (D o)ᵀ

lemma form_sided (D : Ten Bond) : form r n 0 (sided t D) = form r n (opSide t % 2) D := by
  obtain e | e := (opSide t).mod_two_eq_zero_or_one <;> simp [sided, e, form_transpose]

lemma sided_eq_zero {D : Ten Bond} : sided t D n = 0 ↔ D n = 0 := by unfold sided; /-> ⊢ (if opSide t % 2 = 0 then D else fun o => (D o)ᵀ) n = 0 ↔ D n = 0 -/ split_ifs <;> simp

omit [Layout] in
lemma vfJoin_add (x y z w u : ℕ) : vfJoin (x + vfLo w * u) (y + vfMid w * u) (z + vfHi w * u) = vfJoin x y z + w * u := by
  have d (x : ℕ) : ((x % 2097152 : ℕ) : ℝ) = x - 2097152 * (x / 2097152 : ℕ) := eq_sub_of_add_eq (mod_cast x.mod_add_div _)
  have e (x y z : ℕ) : vfJoin x y z = x + 2097152 * (y + 2097152 * z) := by push_cast [vfJoin, vfShift, vfLo, d]; /-> ⊢ (↑z + ↑((y + x / 2097152) / 2097152)) * 4398046511104 + ((↑y + ↑(x / 2097152) - 2097152 * ↑((y + x / 2097152) / 2097152)) * 2097152 + (↑x - 2097152 * ↑(x / 2097152))) = ↑x + 2097152 * (↑y + 2097152 * ↑z) -/ ring
  push_cast [e, vfLo, vfMid, vfHi, d]; /-> ⊢ ↑x + (↑w - 2097152 * ↑(w / 2097152)) * ↑u + 2097152 * (↑y + (↑(w / 2097152) - 2097152 * ↑(w / 2097152 / 2097152)) * ↑u + 2097152 * (↑z + ↑(w / 2097152 / 2097152) * ↑u)) = ↑x + 2097152 * (↑y + 2097152 * ↑z) + ↑w * ↑u -/ ring

variable [Run]

def vecs (c j : ℕ) : ℝ := vfVec c j

omit [Layout] in
lemma vfU_eq (l : c < 2) (j : ℕ) : vfU (2 * j + c) = vecs c j := by
  unfold vfU vecs; /-> ⊢ ↑(vfVec ((2 * j + c) % 2) ((2 * j + c) / 2)) = ↑(vfVec c j) -/ congr 2 <;> omega

omit [Layout] in
lemma vfU_mod (n : ℕ) : vfU n % 274877906944 = vfU n := by unfold vfU vfVec; /-> ⊢ vfCh (5 * (n / 2) + n % 2) % 4611686018427387904 / 16777216 % 274877906944 = vfCh (5 * (n / 2) + n % 2) % 4611686018427387904 / 16777216 -/ omega

variable [Prog]

def words (rnd : Rnd) : Raw := fun t k j i p =>
  vfRaw t p (opPtr t k i p) (opStride t k i p) j (if opCut t ≤ p then 0 else if j < if p = 0 then exLen t k i else 0 then rnd t k j i else 0)

lemma vfGet_eq : vfGet = kept (words rnd) := by ext; /-> x✝³ x✝² x✝¹ x✝ : ℕ  ⊢ vfGet x✝³ x✝² x✝¹ x✝ = kept (words rnd) x✝³ x✝² x✝¹ x✝ -/ simp +contextual only [kept_eq_sum, words, if_true, vfGet]

lemma vfDot_eq (l : c < 2) {p m : ℕ} (hn : n ≤ opM) (hm : m ≤ opM) : vfDot c t k i p n m = ∑ j ∈ range opM,
    ((if j < n then (min (vfRaw t p (opPtr t k i p) (opStride t k i p) j (if j < m then rnd t k j i else 0)) (opTop t p) : ℕ) - (opOff t p : ℝ) else 0) -
      if j < m then exInt (exKind t k i) j (rnd t k j i) - (exOff t : ℝ) else 0) * vecs c j := by
  unfold vfDot
  extract_lets -underBinder +onlyGivenNames a b top off size kind mid word fast
  --> a b top off size kind mid : ℕ;  word : ℕ → ℕ;  fast : ℕ  ⊢ (long)
  let G (j r : ℕ) : ℝ := ∑ e ∈ range r, word (j + e) * vfU (2 * (j + e) + c)
  have z {j} (l : size ≤ j) : (word j * vfU (2 * j + c) : ℝ) = 0 := by simp [word, l.not_gt]
  let w (g e) := if (if g < fast then a / 1099511627776 else 0) = 0 then word (4 * g + e)
    else top - min (pvRaw (a / 1099511627776) (vfAt a b g + e * (b / 4294967296)) 0) top + off
  have hw (g e) (l : e < 4) : w g e = word (4 * g + e) := ite_eq_left_iff.2 fun h => by
    --> g e : ℕ;  l : e < 4;  h : ¬(if g < fast then a / 1099511627776 else 0) = 0
    --> ⊢ top - min (pvRaw (a / 1099511627776) (vfAt a b g + e * (b / 4294967296)) 0) top + off = word (4 * g + e)
    have : m = 0 ∧ 4 * g + e < n ∧ ¬t < opIns ∧ ¬a < 1099511627776 ∧ (4 * g + e) / 4 = g ∧ (4 * g + e) % 4 = e := by
      unfold fast at h; /-> h : ¬(if g < if m = 0 ∧ opIns ≤ t then n / 4 else 0 then a / 1099511627776 else 0) = 0 -/ split_ifs at h <;> omega
    simp [word, size, mid, vfRaw, this]
  let u (g e) := vfU (8 * g + c + 6 - e)
  have hu (g e) (l : e < 4) : vfU (2 * (4 * g + e) + c) = u g (6 - 2 * e) := congrArg _ (by omega)
  let A (f : ℕ → ℕ) (g x : ℕ) := x + (f (w g 0) * u g 6 + f (w g 1) * u g 4 + f (w g 2) * u g 2 + f (w g 3) * u g 0)
  have h (g x y z) : vfJoin (A vfLo g x) (A vfMid g y) (A vfHi g z) = vfJoin x y z + G (4 * g) 4 := by
    simp only [A, hu, hw, Nat.reduceLT, Nat.reduceMul, Nat.reduceSub, vfJoin_add, G, sum_range_succ, sum_range_zero, zero_add, ← add_assoc]
  have s (x : ℝ) (g r) : (if size ≤ 4 * (g + 1) then x + G (4 * g) 4 else x + G (4 * g) 4 + G (4 * (g + 1)) r) = x + G (4 * g) (4 + r) := by
    rw [ite_eq_right_iff.2 fun l => left_eq_add.2 (sum_eq_zero fun _ _ => z (by omega))]
    --> ⊢ x + G (4 * g) 4 + ∑ x ∈ range r, ↑(word (4 * (g + 1) + x)) * ↑(vfU (2 * (4 * (g + 1) + x) + c)) = x + G (4 * g) (4 + r)
    simp only [G, sum_range_add, mul_add_one, add_assoc]
  let P (r) (f : ℕ → ℕ → ℕ → ℕ → ℝ) := ∀ g x y z, f g x y z = vfJoin x y z + G (4 * g) r
  let len {r f} (_ : P r f) := r
  simp only [A, u, w] at h
  extract_lets -underBinder +onlyGivenNames f
  --> f : ℕ → ℕ → ℕ → ℕ → ℝ  ⊢ (long)
  have p : P 4 f := fun _ _ _ _ => by simp only [f, Nat.mod_one, zero_ne_one, and_self, if_false, vfU_mod, h]
  iterate 7
    unfold P at p
    clear_value f
    extract_lets -underBinder +onlyGivenNames f
    replace p := fun g x y z => show f g x y z = vfJoin x y z + G (4 * g) (4 + len p) by
      simp only [f, Nat.mod_one, zero_ne_one, and_self, if_false, vfU_mod, ite_self, p, h, s]; rfl
  --> p✝⁶ : ∀ (g x y z : ℕ), f✝⁶ g x y z = vfJoin x y z + G (4 * g) 4
  --> p✝⁵ : ∀ (g x y z : ℕ), f✝⁵ g x y z = vfJoin x y z + G (4 * g) (4 + len p✝⁶)
  --> p✝⁴ : ∀ (g x y z : ℕ), f✝⁴ g x y z = vfJoin x y z + G (4 * g) (4 + len p✝⁵)
  --> p✝³ : ∀ (g x y z : ℕ), f✝³ g x y z = vfJoin x y z + G (4 * g) (4 + len p✝⁴)
  --> p✝² : ∀ (g x y z : ℕ), f✝² g x y z = vfJoin x y z + G (4 * g) (4 + len p✝³)
  --> p✝¹ : ∀ (g x y z : ℕ), f✝¹ g x y z = vfJoin x y z + G (4 * g) (4 + len p✝²)
  --> p✝ : ∀ (g x y z : ℕ), f✝ g x y z = vfJoin x y z + G (4 * g) (4 + len p✝¹)
  --> p : ∀ (g x y z : ℕ), f g x y z = vfJoin x y z + G (4 * g) (4 + len p✝)
  --> ⊢ ↑(top + mid) * vfSum c size - ∑ s ∈ range ((size + 31) / 32), f (8 * s) 0 0 0 = ∑ j ∈ range opM, ((if j < n then ↑(min (vfRaw t p✝⁷ (opPtr t k i p✝⁷) (opStride t k i p✝⁷) j (if j < m then rnd t k j i else 0)) (opTop t p✝⁷)) - ↑(opOff t p✝⁷) else 0) - …) * vecs c j
  have e (q) : ∑ s ∈ range q, f (8 * s) 0 0 0 = ∑ j ∈ range (32 * q), (word j * vfU (2 * j + c) : ℝ) := by
    induction q with
    --> ⊢ ∑ s ∈ range 0, f (8 * s) 0 0 0 = ∑ j ∈ range (32 * 0), ↑(word j) * ↑(vfU (2 * j + c))
    | zero => rfl
    --> ih : ∑ s ∈ range q, f (8 * s) 0 0 0 = ∑ j ∈ range (32 * q), ↑(word j) * ↑(vfU (2 * j + c))
    --> ⊢ ∑ s ∈ range (q + 1), f (8 * s) 0 0 0 = ∑ j ∈ range (32 * (q + 1)), ↑(word j) * ↑(vfU (2 * j + c))
    | succ q ih => rw [sum_range_succ, ih, p, mul_add_one 32, sum_range_add, show vfJoin 0 0 0 = 0 by simp [vfJoin, vfLo], zero_add, ← mul_assoc]; /-> ⊢ ∑ j ∈ range (32 * q), ↑(word j) * ↑(vfU (2 * j + c)) + G (4 * 8 * q) (4 + len p✝) = ∑ x ∈ range (32 * q), ↑(word x) * ↑(vfU (2 * x + c)) + ∑ x ∈ range 32, ↑(word (32 * q + x)) * ↑(vfU (2 * (32 * q + x) + c)) -/ rfl
  rw [e, eventually_constant_sum @z (by omega), vfSum, mul_sum, ← sum_sub_distrib,
    eventually_constant_sum (N := size) (fun j l => by rw [if_neg, if_neg, sub_self, zero_mul] <;> omega) (max_le hn hm)]
  --> ⊢ ∑ x ∈ range size, (↑(top + mid) * ↑(vfVec c x) - ↑(word x) * ↑(vfU (2 * x + c))) = ∑ k_1 ∈ range size, ((if k_1 < n then ↑(min (vfRaw t p✝⁷ (opPtr t k i p✝⁷) (opStride t k i p✝⁷) k_1 (if k_1 < m then rnd t k k_1 i else 0)) (opTop t p✝⁷)) - ↑(opOff t p✝⁷) else 0) - if k_1 < m then ↑(exInt (exKind t k i) k_1 (rnd t k k_1 i)) - ↑(exOff t) else 0) * vecs c k_1
  refine sum_congr rfl fun j hj => ?_
  --> j : ℕ;  hj : j ∈ range size
  --> ⊢ ↑(top + mid) * ↑(vfVec c j) - ↑(word j) * ↑(vfU (2 * j + c)) = ((if j < n then ↑(min (vfRaw t p✝⁷ (opPtr t k i p✝⁷) (opStride t k i p✝⁷) j (if j < m then rnd t k j i else 0)) (opTop t p✝⁷)) - ↑(opOff t p✝⁷) else 0) - if j < m then ↑(exInt (exKind t k i) j (rnd t k j i)) - ↑(exOff t) else 0) * vecs c j
  simp only [word, vfU_eq l, if_pos (mem_range.1 hj), vecs, kind, mid]
  --> ⊢ ↑(top + if m = 0 then 0 else exOff t) * ↑(vfVec c j) - ↑((if j < n then top - min (vfRaw t p✝⁷ a b j (if j < m then rnd t k j i else 0)) top + off else top) + if j < m then exInt (if m = 0 then 0 else exKind t k i) j (if j < m then rnd t k j i else 0) else if m = 0 then 0 else exOff t) * ↑(vfVec c j) = … * ↑(vfVec c j)
  split_ifs <;> first | omega | (simp only [Nat.cast_add, Nat.cast_sub (min_le_right ..), a, b, top, off]; ring)

lemma vfDigit_eq (l : c < 2) (p m : ℕ) (use : Prop) [Decidable use]
    (e : use → m = if opCut t ≤ p then 0 else if p = 0 then exLen t k i else 0) : vfDigit c t k i p (if use then opLen t k i p else 0) m = ∑ j ∈ range opM,
    ((if use then opPlace t p * digit (words rnd) t k j i p else 0) - if j < m then opPlace t p * (exInt (exKind t k i) j (rnd t k j i) - exOff t) else 0) * vecs c j := by
  rw [vfDigit, vfDot_eq l (min_le_right ..) (min_le_right ..), ite_eq_right_iff.2 fun b => by simp [Nat.add_eq_zero_iff.1 b], mul_sum]
  --> ⊢ ∑ i_1 ∈ range opM, opPlace t p * (((if i_1 < min (if use then opLen t k i p else 0) opM then ↑(min (vfRaw t p (opPtr t k i p) (opStride t k i p) i_1 (if i_1 < min m opM then rnd t k i_1 i else 0)) (opTop t p)) - ↑(opOff t p) else 0) - if i_1 < min m opM then ↑(exInt (exKind t k i) i_1 (rnd t k i_1 i)) - ↑(exOff t) else 0) * vecs c i_1) = …
  refine sum_congr rfl fun j hj => ?_
  --> j : ℕ;  hj : j ∈ range opM
  --> ⊢ opPlace t p * (((if j < … then ↑(min (vfRaw t p (opPtr t k i p) (opStride t k i p) j (if j < min m opM then rnd t k j i else 0)) (opTop t p)) - ↑(opOff t p) else 0) - if j < min m opM then … - ↑(exOff t) else 0) * vecs c j) = ((if use then opPlace t p * ↑(digit (words rnd) t k j i p) else 0) - if j < m then opPlace t p * (↑(exInt (exKind t k i) j (rnd t k j i)) - ↑(exOff t)) else 0) * vecs c j
  by_cases u : use
  --> u : use
  · by_cases v : opCut t ≤ p <;> simp [u, e u, v, digit, words, mem_range.1 hj, ← mul_assoc, mul_sub]
  --> u : ¬use
  · simp [u, mem_range.1 hj, ← mul_assoc, mul_sub]

/-- The blocks that `vfTotal` reads. -/
def seen (e t : ℕ) : Blocks := if e = 0 then kept (words rnd) t else full (words rnd) t - extra rnd t

variable (F : LayoutFacts)
include F

omit [Run] [Prog] in
lemma den_unit (l : t < opT) (a : i < opCols t k) : opScale t k i = opDen t * opUnit t k i := by
  rw [opUnit, if_pos a, mul_div_cancel₀ _ (F.den_pos l).ne']

lemma vfKept_eq (hc : c < 2) (l : t < opT) (a : i < opCols t k) : vfKept c t k i = opDen t * ∑ j ∈ range opM, kept (words rnd) t k j i * vecs c j := by
  have x (p) := vfDigit_eq (t := t) (k := k) (i := i) hc (opCut t + p) 0 True (by simp)
  --> x : ∀ (p : ℕ), vfDigit c t k i (opCut t + p) (if True then opLen t k i (opCut t + p) else 0) 0 = ∑ j ∈ range opM, ((if True then opPlace t (opCut t + p) * ↑(digit (words rnd) t k j i (opCut t + p)) else 0) - if j < 0 then opPlace t (opCut t + p) * (↑(exInt (exKind t k i) j (rnd t k j i)) - ↑(exOff t)) else 0) * vecs c j
  simp only [if_true, Nat.not_lt_zero, if_false, sub_zero] at x
  --> x : ∀ (p : ℕ), vfDigit c t k i (opCut t + p) (opLen t k i (opCut t + p)) 0 = ∑ x ∈ range opM, opPlace t (opCut t + p) * ↑(digit (words rnd) t k x i (opCut t + p)) * vecs c x
  refine (ite_eq_right_iff.2 fun e => by simp only [vfCache, e]).trans ?_
  --> ⊢ vfCol c t k i = opDen t * ∑ j ∈ range opM, kept (words rnd) t k j i * vecs c j
  simp only [vfCol, x, den_unit F l a]
  --> ⊢ opDen t * opUnit t k i * ∑ x ∈ range (opDigits t - opCut t), ∑ x_1 ∈ range opM, opPlace t (opCut t + x) * ↑(digit (words rnd) t k x_1 i (opCut t + x)) * vecs c x_1 = …
  rw [sum_comm]
  --> ⊢ opDen t * opUnit t k i * ∑ y ∈ range opM, ∑ x ∈ range (opDigits t - opCut t), opPlace t (opCut t + x) * ↑(digit (words rnd) t k y i (opCut t + x)) * vecs c y = …
  simp only [kept, above, sum_Ico_eq_sum_range, mul_sum, sum_mul, mul_assoc]

lemma vfRest_eq (hc : c < 2) (l : t < opT) {e} (one : e ≠ 0 → exMul t = 1) :
    (if i < opCols t k then vfKept c t k i + if e = 0 then 0 else vfRest c t k i else 0) = opDen t * ∑ j ∈ range opM, seen e t k j i * vecs c j := by
  unfold seen
  --> ⊢ … = opDen t * ∑ j ∈ range opM, (if e = 0 then kept (words rnd) t else full (words rnd) t - extra rnd t) k j i * vecs c j
  split_ifs with a b
  --> a : i < opCols t k;  b : e = 0
  --> ⊢ vfKept c t k i + 0 = opDen t * ∑ x ∈ range opM, kept (words rnd) t k x i * vecs c x
  · rw [vfKept_eq F hc l a, add_zero]
  --> a : i < opCols t k;  b : ¬e = 0
  --> ⊢ vfKept c t k i + vfRest c t k i = opDen t * ∑ x ∈ range opM, (full (words rnd) t - extra rnd t) k x i * vecs c x
  · have x (p) := vfDigit_eq (t := t) (k := k) (i := i) hc p _ (p < opCut t) fun e => (if_neg e.not_ge).symm
    --> x : ∀ (p : ℕ), vfDigit c t k i p (if p < opCut t then opLen t k i p else 0) (if p = 0 then exLen t k i else 0) = ∑ j ∈ range opM, ((if p < opCut t then opPlace t p * ↑(digit (words rnd) t k j i p) else 0) - if j < if p = 0 then exLen t k i else 0 then opPlace t p * (↑(exInt (exKind t k i) j (rnd t k j i)) - ↑(exOff t)) else 0) * vecs c j
    simp only [vfRest, x, vfKept_eq F hc l a, den_unit F l a]
    --> ⊢ opDen t * ∑ j ∈ range opM, kept (words rnd) t k j i * vecs c j + opDen t * opUnit t k i * ∑ x ∈ range (max (opCut t) 1), ∑ j ∈ range opM, ((if x < opCut t then opPlace t x * ↑(digit (words rnd) t k j i x) else 0) - if j < if x = 0 then exLen t k i else 0 then opPlace t x * (↑(exInt (exKind t k i) j (rnd t k j i)) - ↑(exOff t)) else 0) * vecs c j = …
    rw [sum_comm, mul_assoc, ← mul_add, mul_sum _ _ (opUnit ..), ← sum_add_distrib]
    --> ⊢ opDen t * ∑ x ∈ range opM, (kept (words rnd) t k x i * vecs c x + opUnit t k i * ∑ x_1 ∈ range (max (opCut t) 1), ((if x_1 < opCut t then opPlace t x_1 * ↑(digit (words rnd) t k x i x_1) else 0) - if x < if x_1 = 0 then exLen t k i else 0 then opPlace t x_1 * (↑(exInt (exKind t k i) x (rnd t k x i)) - ↑(exOff t)) else 0) * vecs c x) = …
    congr! 2 with j
    --> j : ℕ;  a✝ : j ∈ range opM
    --> ⊢ kept (words rnd) t k j i * vecs c j + opUnit t k i * ∑ x ∈ range (max (opCut t) 1), ((if x < opCut t then opPlace t x * ↑(digit (words rnd) t k j i x) else 0) - if j < if x = 0 then exLen t k i else 0 then opPlace t x * (↑(exInt (exKind t k i) j (rnd t k j i)) - ↑(exOff t)) else 0) * vecs c j = (full (words rnd) t - extra rnd t) k j i * vecs c j
    have d := full_sub_kept (words rnd) t k j i
    --> d : full (words rnd) t k j i - kept (words rnd) t k j i = opUnit t k i * ∑ p ∈ range (min (opCut t) (opDigits t)), opPlace t p * ↑(digit (words rnd) t k j i p)
    rw [← sum_mul, sum_sub_distrib, ← sum_filter, show filter _ _ = range (min (opCut t) (opDigits t)) by grind [F.cut_le l],
      sum_eq_single_of_mem (s := range (max _ _)) 0 (by simp) fun p _ e => by simp [e], show opPlace t 0 = 1 by simp [opPlace]]
    --> ⊢ kept (words rnd) t k j i * vecs c j + opUnit t k i * ((∑ a ∈ range (min (opCut t) (opDigits t)), opPlace t a * ↑(digit (words rnd) t k j i a) - if j < if 0 = 0 then exLen t k i else 0 then 1 * … else 0) * vecs c j) = …
    simp only [Pi.sub_apply, extra, one b, if_true]
    --> ⊢ kept (words rnd) t k j i * vecs c j + opUnit t k i * ((… - if j < exLen t k i then … else 0) * vecs c j) = (full (words rnd) t k j i - opUnit t k i * if j < exLen t k i then 1 * (↑(exInt (exKind t k i) j (rnd t k j i)) - ↑(exOff t)) else 0) * vecs c j
    linear_combination -vecs c j * d
  --> a : ¬i < opCols t k;  h✝ : e = 0
  --> ⊢ 0 = opDen t * ∑ x ∈ range opM, kept (words rnd) t k x i * vecs c x
  all_goals simp [kept, full, above, extra, opUnit, a]

lemma vfTotal_eq (hc : c < 2) (l : t < opT) (hn : fmLegs (opFmt t) ≤ n) {e} (one : e ≠ 0 → exMul t = 1) :
    vfTotal c e t = opDen t * form vecs n c (dense (opFmt t) (seen e t)) := by
  rw [form_of_le _ hn fun _ => dense_of_le _, form, mul_sum]
  --> ⊢ vfTotal c e t = ∑ i ∈ range (fmLegs (opFmt t)), opDen t * (vecs 4 i * probe vecs c ᵥ* dense (opFmt t) (seen e t) i ⬝ᵥ probe vecs (1 - c))
  refine sum_congr rfl fun o ho => ?_
  --> o : ℕ;  ho : o ∈ range (fmLegs (opFmt t))
  --> ⊢ ↑(vfVec 4 o) * ∑ x ∈ range opS, (fun a b => ∑ n ∈ range (b - a), vfCoef c (a + n) * (fun k => ∑ i ∈ range (opCols t k), (vfKept c t k i + if e = 0 then 0 else vfRest c t k i) * ↑(vfU (2 * i + (1 - c)))) (fmBlk (a + n))) (fmAt (opFmt t) o x) (fmAt (opFmt t) o (x + 1)) * vfSmall (1 - c) x = opDen t * (vecs 4 o * probe vecs c ᵥ* dense (opFmt t) (seen e t) o ⬝ᵥ probe vecs (1 - c))
  rw [mul_left_comm, dotProduct, Fintype.sum_prod_type, mul_sum _ _ (opDen t), sum_range]
  --> ⊢ ↑(vfVec 4 o) * ∑ i, … (fmAt (opFmt t) o ↑i) (fmAt (opFmt t) o (↑i + 1)) * vfSmall (1 - c) ↑i = vecs 4 o * ∑ i, opDen t * ∑ y, (probe vecs c ᵥ* dense (opFmt t) (seen e t) o) (i, y) * probe vecs (1 - c) (i, y)
  refine congrArg _ (sum_congr rfl fun x _ => ?_)
  --> x : Fin opS;  x✝ : x ∈ univ
  --> ⊢ … (fmAt (opFmt t) o ↑x) (fmAt (opFmt t) o (↑x + 1)) * vfSmall (1 - c) ↑x = opDen t * ∑ y, … (x, y) * probe vecs (1 - c) (x, y)
  simp only [F.probe_dense _ l _ (mem_range.1 ho), sum_mul]
  rw [sum_comm, mul_sum]
  refine sum_congr rfl fun m hm => ?_
  --> m : ℕ;  hm : m ∈ range (fmAt (opFmt t) o (↑x + 1) - fmAt (opFmt t) o ↑x)  ⊢ (long)
  rw [← min_eq_left (F.cols_le l (F.fits l (mem_range.1 ho) x hm).2.1), sum_min_opM, sum_range, mul_sum, mul_sum, sum_mul]
  congr! 1 with i
  --> i : Fin opM;  a✝ : i ∈ univ  ⊢ (long)
  rw [← ite_zero_mul, vfRest_eq F hc l one, vfU_eq (by omega)]
  --> ⊢ vfCoef c (fmAt (opFmt t) o ↑x + m) * ((opDen t * ∑ j ∈ range opM, seen e t (fmBlk (fmAt (opFmt t) o ↑x + m)) j ↑i * vecs c j) * vecs (1 - c) ↑i) * vfSmall (1 - c) ↑x = opDen t * (fmVal (fmAt (opFmt t) o ↑x + m) * (vecs (c + 2) (fmRow (fmAt (opFmt t) o ↑x + m)) * ∑ j ∈ range opM, seen e t (fmBlk (fmAt (opFmt t) o ↑x + m)) j ↑i * vecs c j) * probe vecs (1 - c) (x, i))
  simp only [probe, vfCoef, vfSmall, vecs]; /-> ⊢ fmVal (fmAt (opFmt t) o ↑x + m) * ↑(vfVec (c + 2) (fmRow (fmAt (opFmt t) o ↑x + m))) * ((opDen t * ∑ j ∈ range opM, … * ↑(vfVec c j)) * ↑(vfVec (1 - c) ↑i)) * ↑(vfVec (1 - c + 2) ↑x) = opDen t * (fmVal (fmAt (opFmt t) o ↑x + m) * (↑(vfVec (c + 2) (fmRow (fmAt (opFmt t) o ↑x + m))) * ∑ j ∈ range opM, … * ↑(vfVec c j)) * (↑(vfVec (1 - c + 2) ↑x) * ↑(vfVec (1 - c) ↑i))) -/ ring

lemma vfGather_eq (hc : c < 2) (l : t < opT) (h) (x : Fin opS) (i : Fin opM) : vfGather c t h x i = opDen t * (probe vecs c ᵥ* ten (words rnd) t h) (x, i) := by
  simp only [vfGather]
  --> ⊢ (if h < fmLegs (opFmt t) then ∑ x_1 ∈ range (fmAt (opFmt t) h (↑x + 1) - fmAt (opFmt t) h ↑x), if ↑i < opCols t (fmBlk (fmAt (opFmt t) h ↑x + x_1)) then vfCoef c (fmAt (opFmt t) h ↑x + x_1) * vfKept c t (fmBlk (fmAt (opFmt t) h ↑x + x_1)) ↑i else 0 else 0) = …
  split_ifs with e
  --> e : h < fmLegs (opFmt t)  ⊢ (∑ x_1 ∈ …, …) = …
  · rw [ten, F.probe_dense _ l _ e, mul_sum]
    --> ⊢ … = ∑ i_1 ∈ range (fmAt (opFmt t) h (↑x + 1) - fmAt (opFmt t) h ↑x), opDen t * (fmVal (fmAt (opFmt t) h ↑x + i_1) * (vecs (c + 2) (fmRow (fmAt (opFmt t) h ↑x + i_1)) * ∑ j ∈ range opM, kept (words rnd) t (fmBlk (fmAt (opFmt t) h ↑x + i_1)) j ↑i * vecs c j))
    congr! 1
    --> a✝ : x✝ ∈ range (fmAt (opFmt t) h (↑x + 1) - fmAt (opFmt t) h ↑x)
    --> ⊢ (if ↑i < opCols t (fmBlk (fmAt (opFmt t) h ↑x + x✝)) then vfCoef c (fmAt (opFmt t) h ↑x + x✝) * vfKept c t (fmBlk (fmAt (opFmt t) h ↑x + x✝)) ↑i else 0) = opDen t * (fmVal (fmAt (opFmt t) h ↑x + x✝) * (vecs (c + 2) (fmRow (fmAt (opFmt t) h ↑x + x✝)) * ∑ j ∈ range opM, kept (words rnd) t (fmBlk (fmAt (opFmt t) h ↑x + x✝)) j ↑i * vecs c j))
    split_ifs with a
    --> a : ↑i < opCols t (fmBlk (fmAt (opFmt t) h ↑x + x✝))
    --> ⊢ vfCoef c (fmAt (opFmt t) h ↑x + x✝) * vfKept c t (fmBlk (fmAt (opFmt t) h ↑x + x✝)) ↑i = opDen t * (fmVal (fmAt (opFmt t) h ↑x + x✝) * (vecs (c + 2) (fmRow (fmAt (opFmt t) h ↑x + x✝)) * ∑ j ∈ range opM, kept (words rnd) t (fmBlk (fmAt (opFmt t) h ↑x + x✝)) j ↑i * vecs c j))
    · simp only [vfKept_eq F hc l a, vfCoef, vfSmall, vecs]; /-> ⊢ fmVal (fmAt (opFmt t) h ↑x + x✝) * ↑(vfVec (c + 2) (fmRow (fmAt (opFmt t) h ↑x + x✝))) * (opDen t * ∑ j ∈ range opM, … * ↑(vfVec c j)) = opDen t * (fmVal (fmAt (opFmt t) h ↑x + x✝) * (↑(vfVec (c + 2) (fmRow (fmAt (opFmt t) h ↑x + x✝))) * ∑ j ∈ range opM, kept (words rnd) t (fmBlk (fmAt (opFmt t) h ↑x + x✝)) j ↑i * ↑(vfVec c j))) -/ ring
    --> a : ¬↑i < opCols t (fmBlk (fmAt (opFmt t) h ↑x + x✝))
    --> ⊢ 0 = opDen t * (fmVal (fmAt (opFmt t) h ↑x + x✝) * (vecs (c + 2) (fmRow (fmAt (opFmt t) h ↑x + x✝)) * ∑ j ∈ range opM, kept (words rnd) t (fmBlk (fmAt (opFmt t) h ↑x + x✝)) j ↑i * vecs c j))
    · simp [kept, above_of_le (not_lt.1 a)]
  --> e : ¬h < fmLegs (opFmt t)  ⊢ 0 = opDen t * (probe vecs c ᵥ* ten (words rnd) t h) (x, i)
  · simp [ten, dense_of_le _ (not_lt.1 e)]

lemma step_eq {w f y : ℕ} (hc : c < 2) (a : f < opT) (b : y < opT) (hn : wDim w 2 ≤ n) :
    ∑ x ∈ range opS, ∑ l ∈ range (wDim w 1), ∑ i ∈ range (min (if fmAt (opFmt y) l (x + 1) - fmAt (opFmt y) l x = 0 then 0 else opWid f x) (opWid y x)),
      (if i < if fmAt (opFmt y) l (x + 1) - fmAt (opFmt y) l x = 0 then 0 else opWid f x then
        ∑ h ∈ range (wDim w 0), (∑ o ∈ range (wDim w 2), wTab w h l o * vfVec 4 o) * if i < opWid f x then vfGather c f h x i else 0 else 0) * vfGather (1 - c) y l x i =
    opDen f * opDen y * form vecs n c (step (tab w) (ten (words rnd) f) (ten (words rnd) y)) := by
  rw [form_step _ _ _ _ hn, sum_comm]
  conv_rhs => rw [sum_comm, mul_sum]
  refine sum_congr rfl fun l _ => ?_
  --> l : ℕ;  x✝ : l ∈ range (tab w).nl
  --> ⊢ ∑ x ∈ range opS, … = opDen f * opDen y * ∑ x ∈ range (tab w).nh, (∑ o ∈ range (tab w).no, (tab w).w x l o * vecs 4 o) * probe vecs c ᵥ* ten (words rnd) f x ⬝ᵥ probe vecs (1 - c) ᵥ* ten (words rnd) y l
  simp only [dotProduct, mul_sum (univ : Finset Bond)]
  --> ⊢ … = opDen f * opDen y * ∑ x ∈ range (tab w).nh, ∑ i, … * ((probe vecs c ᵥ* ten (words rnd) f x) i * (probe vecs (1 - c) ᵥ* ten (words rnd) y l) i)
  conv_rhs => rw [sum_comm, mul_sum, Fintype.sum_prod_type]
  --> ⊢ … = ∑ x, ∑ y_1, opDen f * opDen y * ∑ x_1 ∈ range (tab w).nh, (∑ o ∈ range (tab w).no, (tab w).w x_1 l o * vecs 4 o) * ((probe vecs c ᵥ* ten (words rnd) f x_1) (x, y_1) * … (x, y_1))
  refine (sum_range _).trans (sum_congr rfl fun x _ => ?_)
  --> x : Fin opS;  x✝ : x ∈ univ
  --> ⊢ ∑ i ∈ range (min (if fmAt (opFmt y) l (↑x + 1) - fmAt (opFmt y) l ↑x = 0 then 0 else opWid f ↑x) (opWid y ↑x)), (if i < if fmAt (opFmt y) l (↑x + 1) - fmAt (opFmt y) l ↑x = 0 then 0 else opWid f ↑x then ∑ h ∈ range (wDim w 0), … * if i < opWid f ↑x then vfGather c f h (↑x) i else 0 else 0) * vfGather (1 - c) y l (↑x) i = …
  rw [← min_eq_left ((min_le_right (ite ..) _).trans (F.wid_le b x)), sum_min_opM, sum_range]
  --> ⊢ (∑ i, if ↑i < min … (opWid y ↑x) then (if ↑i < … then ∑ h ∈ range (wDim w 0), … * if ↑i < opWid f ↑x then vfGather c f h ↑x ↑i else 0 else 0) * vfGather (1 - c) y l ↑x ↑i else 0) = …
  refine sum_congr rfl fun i _ => ?_
  --> i : Fin opM;  x✝ : i ∈ univ
  --> ⊢ (if … then … else 0) = opDen f * opDen y * ∑ x_1 ∈ range (tab w).nh, … * (… (x, i) * … (x, i))
  rw [mul_sum]
  --> ⊢ … = ∑ i_1 ∈ range (tab w).nh, opDen f * opDen y * ((∑ o ∈ range (tab w).no, (tab w).w i_1 l o * vecs 4 o) * ((probe vecs c ᵥ* ten (words rnd) f i_1) (x, i) * …))
  simp only [show ∀ w u v, opDen f * opDen y * (w * (u * v)) = w * (opDen f * u) * (opDen y * v) by intros; /-> w✝ u✝ v✝ : ℝ  ⊢ opDen f * opDen y * (w✝ * (u✝ * v✝)) = w✝ * (opDen f * u✝) * (opDen y * v✝) -/ ring,
    ← vfGather_eq F hc a, ← vfGather_eq F (c := 1 - c) (by omega) b, ← sum_mul, tab]
  --> ⊢ … = (∑ i_1 ∈ range (wDim w 0), (∑ o ∈ range (wDim w 2), wTab w i_1 l o * vecs 4 o) * vfGather c f i_1 ↑x ↑i) * vfGather (1 - c) y l ↑x ↑i
  have z {c t} (hc : c < 2) (a : t < opT) (e : ¬i < opWid t x) (h) : vfGather c t h x i = 0 := by
    simp [vfGather_eq F hc a, vecMul, F.ten_of_wid a _ _ _ (not_lt.1 e)]
  by_cases d : fmAt (opFmt y) l (x + 1) - fmAt (opFmt y) l x = 0
  --> d : fmAt (opFmt y) l (↑x + 1) - fmAt (opFmt y) l ↑x = 0
  · simp [vfGather, d]
  --> d : ¬fmAt (opFmt y) l (↑x + 1) - fmAt (opFmt y) l ↑x = 0
  by_cases e : i < opWid f x
  --> e : ↑i < opWid f ↑x
  · by_cases g : i < opWid y x <;> simp [d, e, g, vecs, z (c := 1 - c) (by omega) b]
  --> e : ¬↑i < opWid f ↑x
  · simp [d, e, z hc a]

omit F [Layout] [Run] [Prog] in
lemma of_loops {p : ℕ → Prop} {x} (e : @ite _ (∀ a < (n - k) / 49 + 1, ∀ b < 7, ∀ c < 7, p (k + 7 * (7 * a + b) + c)) x 1 0 = 1) (a : k ≤ t) (b : t < n) : p t := by
  convert (Ne.ite_eq_left_iff one_ne_zero).1 e ((t - k) / 7 / 7) (by omega) ((t - k) / 7 % 7) (by omega) ((t - k) % 7) (by omega)
  --> ⊢ t = k + 7 * (7 * ((t - k) / 7 / 7) + (t - k) / 7 % 7) + (t - k) % 7
  omega

lemma form_of_ok (ok : vfOk = 1) (hj : job < opJobs) (a : jobOp job ≤ t) (b : t < jobOp (job + 1))
    (hn : ∀ t < opT, fmLegs (opFmt t) ≤ n ∧ wDim (opTab t) 2 ≤ n) :
    form vecs n 0 (sided t (dense (opFmt t) (full (words rnd) t - extra rnd t) - source (ten (words rnd)) t)) = 0 := by
  have l := F.lt_T hj b
  --> l : t < opT
  have hc := (opSide t).mod_lt two_pos
  --> hc : opSide t % 2 < 2
  obtain ⟨lF, lY⟩ := (F.args_lt l (F.ins_le hj a)).imp l.trans' l.trans'
  --> lF : opF t < opT;  lY : opY t < opT
  have all {t} := of_loops (t := t) (p := (vfOp · = 1)) ok
  --> all : ∀ {t : ℕ}, jobOp job ≤ t → t < jobOp (job + 1) → vfOp t = 1
  simp only [vfOp, Ne.ite_eq_left_iff one_ne_zero] at all
  --> all : ∀ {t : ℕ}, jobOp job ≤ t → t < jobOp (job + 1) → jobOp (job + 1) ≤ t ∨ jobOp job ≤ opLike t ∧ opLike t < t ∧ opLike (opLike t) = opLike t ∨ opLike t = t ∧ vfGood t (opSide t % 2) (opTab t) (opF t) (opFmt (opY t)) = 1
  obtain ⟨r, lr, hr, e⟩ : ∃ r ≤ t, opLike t = r ∧ vfGood r (opSide r % 2) (opTab r) (opF r) (opFmt (opY r)) = 1 :=
    ⟨opLike t, by have := all a b; replace all := @all (opLike t); clear * - all this b; grind⟩
  unfold vfGood at e
  extract_lets -underBinder m width weight row left step good at e
  --> m : ℕ;  width : ℕ → ℕ → ℕ;  weight : ℕ → ℕ → ℝ;  row left : ℕ → ℕ → ℕ → ℝ;  step : ℕ → ℝ
  --> good : ℕ → ℕ
  --> e : (if ∀ a < (jobOp (job + 1) - r) / 49 + 1, ∀ b < 7, ∀ e < 7, good (r + 7 * (7 * a + b) + e) = 1 then 1 else 0) = 1
  replace e := of_loops (p := (good · = 1)) e lr b
  --> e : good t = 1
  obtain ⟨e₁, e₂, e₃, e₄, one, e⟩ := ((((Ne.ite_eq_left_iff one_ne_zero).1 e).resolve_left b.not_ge).resolve_left (· hr)).resolve_right t.cast_nonneg.not_gt
  --> e₁ : opSide t % 2 = opSide r % 2;  e₂ : opTab t = opTab r;  e₃ : opF t = opF r
  --> e₄ : opFmt (opY t) = opFmt (opY r);  one : exMul t = 1
  --> e : vfTotal (opSide r % 2) 1 t = if opTr t = 0 then opDen t / (opDen (opF r) * opDen (opY t)) * step (opY t) else opDen t / opDen (opY t) * vfTotal (1 - opSide r % 2) 0 (opY t)
  have z (u v : ℝ) : (if u = 0 then 0 else u * v) = u * v := by simp +contextual
  simp only [step, left, row, weight, width, ← e₁, ← e₂, ← e₃, ← e₄, z] at e
  rw [vfTotal_eq F hc l (hn _ l).1 fun _ => one, vfTotal_eq F (by omega) lY (hn _ lY).1 (by simp),
    step_eq F hc lF lY (hn _ l).2, ← form_transpose _ hc, ← sub_eq_zero] at e
  --> e : (opDen t * form vecs n (opSide t % 2) (dense (opFmt t) (seen 1 t)) - if opTr t = 0 then opDen t / (opDen (opF t) * opDen (opY t)) * (opDen (opF t) * opDen (opY t) * form vecs n (opSide t % 2) (Ops.step (tab (opTab t)) (ten (words rnd) (opF t)) (ten (words rnd) (opY t)))) else opDen t / opDen (opY t) * (opDen (opY t) * form vecs n (opSide t % 2) fun o => (dense (opFmt (opY t)) (seen 0 (opY t)) o)ᵀ)) = 0
  simp only [seen, one_ne_zero, if_false, if_true] at e
  --> e : (opDen t * form vecs n (opSide t % 2) (dense (opFmt t) (full (words rnd) t - extra rnd t)) - if opTr t = 0 then … else opDen t / opDen (opY t) * (opDen (opY t) * form vecs n (opSide t % 2) fun o => (dense (opFmt (opY t)) (kept (words rnd) (opY t)) o)ᵀ)) = 0
  have := F.den_pos lF; have := F.den_pos lY
  --> this✝ : 0 < opDen (opF t);  this : 0 < opDen (opY t)
  refine eq_zero_of_ne_zero_of_mul_left_eq_zero (F.den_pos l).ne' (.trans ?_ e)
  rw [form_sided, form_sub, source]
  unfold ten
  split_ifs <;> field_simp

end
end Ops

end

section -- Glue.Luck


/-! The sketches read the draw's own numbers and Perc reads its parts. These are independent, so the two share one `10⁻⁹`. -/
namespace Glue
open MeasureTheory Measure Chance

def own (P : Draw → Prop) (e : Draw) : Prop := ∃ d, P d ∧ randint d = randint e
def parts (P : Draw → Prop) (e : Draw) : Prop := ∃ d, P d ∧ ∀ i < 99, part d i = part e i

/-- The nats of luck that an event doesn't need. -/
noncomputable def spare (P : Draw → Prop) : ℝ := Real.log (10 ^ 9 * law.real {d | P d})

variable {P : Draw → Prop}

lemma law_split : law {d | P d} ≤ law {d | own P d} * law {d | parts P d} := by
  let j (k : Bool × List ℕ × ℕ) := if k.1 = false ∧ k.2.1 = [] ∨ k.1 ∧ k.2.1.headD 99 < 99 then k.2 else (99 :: k.1.toNat :: k.2.1, k.2.2)
  have inj : j.Injective := by rintro ⟨_ | _, l, n⟩ ⟨_ | _, l', n'⟩ <;> grind
  have a : MeasurePreserving _ law (law.prod law) := ((MeasurePreserving.mk (by fun_prop) (infinitePi_map_eval_prod Bool.false_ne_true)).comp
    ⟨(MeasurableEquiv.curry ..).measurable, infinitePi_map_curry fun (_ : Bool) (_ : List ℕ × ℕ) => (volume : Measure unitInterval)⟩).comp
      ⟨by fun_prop, map_infinitePi_infinitePi_of_inj (P := fun _ => volume) inj⟩
  --> a : MeasurePreserving (((fun ω => (ω false, ω true)) ∘ ⇑(MeasurableEquiv.curry Bool (List ℕ × ℕ) ↑unitInterval)) ∘ fun ω i => ω (j i)) law (law.prod law)
  rw [← prod_prod]
  --> ⊢ law {d | P d} ≤ (law.prod law) ({d | own P d} ×ˢ {d | parts P d})
  exact (a.measure_preimage_le _).trans'
    (measure_mono fun d h => ⟨⟨d, h, rfl⟩, d, h, fun i l => funext fun k => congrArg d (if_pos (.inr ⟨rfl, l⟩) : j (true, i :: k.1, k.2) = _).symm⟩)

variable (p : 1 / 10 ^ 9 < law.real {d | P d})
include p

lemma own_likely : 1 / 10 ^ 9 < law.real {d | own P d} := p.trans_le (measureReal_mono fun d h => ⟨d, h, rfl⟩)
lemma parts_likely : 1 / 10 ^ 9 < law.real {d | parts P d} := p.trans_le (measureReal_mono fun d h => ⟨d, h, fun _ _ => rfl⟩)
lemma spare_nonneg : 0 ≤ spare P := Real.log_nonneg (by linarith)
lemma exp_spare : (spare P).exp = 10 ^ 9 * law.real {d | P d} := Real.exp_log (by linarith)

theorem spare_split : Real.log 1000000000 ≤ spare (own P) + spare (parts P) := by
  have : law.real _ ≤ law.real _ * law.real _ := (ENNReal.toReal_mono (by finiteness) (@law_split P)).trans_eq ENNReal.toReal_mul
  --> this : law.real {d | P d} ≤ law.real {d | own P d} * law.real {d | parts P d}
  rw [Real.log_le_iff_le_exp (by simp), Real.exp_add, exp_spare (own_likely p), exp_spare (parts_likely p)]
  --> ⊢ 1000000000 ≤ 10 ^ 9 * law.real {d | own P d} * (10 ^ 9 * law.real {d | parts P d})
  linarith

end Glue

end

section -- Ops.Prob


/-! Finitely many `randint`s are uniform, and a nonzero multilinear form rarely vanishes. -/
namespace Ops
noncomputable section
open Finset Function MeasureTheory Chance
open scoped BigOperators

open Classical in
def freq {α : Type} [Fintype α] (p : α → Prop) : ℝ := 𝔼 x, if p x then 1 else 0

section
variable {α β : Type} [Fintype α] [Fintype β]

lemma freq_nonneg (p : α → Prop) : 0 ≤ freq p := expect_nonneg fun _ _ => by positivity
lemma freq_le_one [Nonempty α] (p : α → Prop) : freq p ≤ 1 := expect_le univ_nonempty fun _ _ => by split_ifs <;> simp
lemma freq_mono {p q : α → Prop} (e : ∀ x, p x → q x) : freq p ≤ freq q := expect_le_expect fun x _ => by grind
lemma freq_equiv (e : α ≃ β) (p : β → Prop) : freq (fun x => p (e x)) = freq p := Fintype.expect_equiv e _ _ fun _ => rfl
lemma freq_prod (p : α × β → Prop) : freq p = 𝔼 x, freq fun y => p (x, y) := expect_product univ univ _
end

variable {ι : Type} [Fintype ι] [DecidableEq ι] {N : ℕ} [NeZero N]

def sample (N : ℕ) [NeZero N] (d : Draw) (j : ℕ) : Fin N := ⟨randint d j N, randint_lt d j (NeZero.pos N)⟩

lemma law_le_freq {f : ι → ℕ} (hf : Injective f) (p : (ι → Fin N) → Prop) :
    law.real {d | p fun k => sample N d (f k)} ≤ freq p := by
  have a (x : ι → Fin N) : law.real (⋂ k, {d | randint d (f k) N = x k}) = 1 / N ^ Fintype.card ι := by
    rw [Measure.real, (indep_uniform.precomp hf).meas_iInter (s := fun k => {d | randint d (f k) N = x k}) fun k => ⟨{u | ⌊N * u⌋₊ % N = x k},
      (measurable_from_nat (f := … (left out)
    --> ⊢ (∏ i, law {d | randint d (f i) N = ↑(x i)}).toReal = 1 / ↑N ^ Fintype.card ι
    simp [← measureReal_def, law_randint]
  calc _ ≤ law.real (⋃ x, {d | p x ∧ d ∈ ⋂ k, {d | randint d (f k) N = x k}}) :=
        measureReal_mono fun d e => Set.mem_iUnion.2 ⟨fun k => sample N d (f k), e, Set.mem_iInter.2 fun _ => rfl⟩
    _ ≤ _ := measureReal_iUnion_fintype_le _
    _ = _ := by
      rw [freq, expect_eq_sum_div_card, sum_div]
      --> ⊢ … = ∑ i, (if p i then 1 else 0) / ↑(#univ)
      congr! 1 with x
      --> x : ι → Fin N;  a✝ : x ∈ univ
      --> ⊢ law.real {d | p x ∧ d ∈ ⋂ k, {d | randint d (f k) N = ↑(x k)}} = (if p x then 1 else 0) / ↑(#univ)
      split_ifs with e <;> simp only [e, true_and, false_and, Set.ofPred_mem_eq, a] <;> simp

lemma freq_affine (c : ι) {q : ℕ} (hq : 0 < q) {Φ Ψ : (ι → Fin N) → ℝ}
    (e : ∀ x, ∃ b, ∀ y, Φ (update x c y) = (y / q : ℕ) * Ψ x + b) : freq (Φ · = 0) ≤ freq (Ψ · = 0) + q / N := by
  have s := freq_equiv (Involutive.toPerm (fun p : (ι → Fin N) × Fin N => (update p.1 c p.2, p.1 c)) fun p => by simp) (Φ ·.1 = 0)
  --> s : (freq fun x => Φ ((Involutive.toPerm (fun p => (update p.1 c p.2, p.1 c)) ⋯) x).1 = 0) = freq fun x => Φ x.1 = 0
  simp only [freq_prod] at s
  --> s : (𝔼 x, freq fun y => Φ (… (x, y)).1 = 0) = 𝔼 i, freq fun y => Φ i = 0
  calc _ = 𝔼 x, freq fun y => Φ (update x c y) = 0 := (s.trans (by simp [freq])).symm
    _ ≤ 𝔼 x, ((if Ψ x = 0 then 1 else 0) + q / N : ℝ) := expect_le_expect fun x _ => ?_
    _ = _ := by simp [freq, expect_add_distrib]
  --> x : ι → Fin N;  x✝ : x ∈ univ
  --> ⊢ (freq fun y => Φ (update x c y) = 0) ≤ (if Ψ x = 0 then 1 else 0) + ↑q / ↑N
  split_ifs with a
  --> a : Ψ x = 0  ⊢ (freq fun y => Φ (update x c y) = 0) ≤ 1 + ↑q / ↑N
  · exact le_add_of_le_of_nonneg (freq_le_one _) (by positivity)
  --> a : ¬Ψ x = 0  ⊢ (freq fun y => Φ (update x c y) = 0) ≤ 0 + ↑q / ↑N
  obtain ⟨b, hb⟩ := e x
  --> b : ℝ;  hb : ∀ (y : Fin N), Φ (update x c y) = ↑(↑y / q) * Ψ x + b
  simp only [freq, expect_eq_sum_div_card, sum_boole, card_fin, zero_add, hb]
  --> ⊢ ↑(#{x_1 | ↑(↑x_1 / q) * Ψ x + b = 0}) / ↑N ≤ ↑q / ↑N
  gcongr
  --> ⊢ #{x_1 | ↑(↑x_1 / q) * Ψ x + b = 0} ≤ q
  refine (card_le_card_of_injOn (·.1 % q) (fun y _ => mem_range.2 (Nat.mod_lt _ hq)) fun y u z v w => ?_).trans (card_range q).le
  --> y : Fin N;  u : y ∈ ↑{x_1 | ↑(↑x_1 / q) * Ψ x + b = 0};  z : Fin N
  --> v : z ∈ ↑{x_1 | ↑(↑x_1 / q) * Ψ x + b = 0};  w : (fun x => ↑x % q) y = (fun x => ↑x % q) z  ⊢ y = z
  exact Fin.ext (Nat.ext_div_mod (by simpa [a] using (mem_filter.1 u).2.trans (mem_filter.1 v).2.symm) w)

def mform (K : ℕ → ℕ) (r : ℕ → ℕ → ℝ) : ℕ → (List ℕ → ℝ) → ℝ
  | 0, T => T []
  | d + 1, T => ∑ a ∈ range (K d), r d a * mform K r d fun l => T (a :: l)

lemma mform_congr {K : ℕ → ℕ} {r s : ℕ → ℕ → ℝ} {d : ℕ} (e : ∀ c < d, ∀ a < K c, r c a = s c a) : mform K r d = mform K s d := by
  induction d with
  --> e : ∀ c < 0, ∀ a < K c, r c a = s c a  ⊢ mform K r 0 = mform K s 0
  | zero => rfl
  | succ d ih =>
    --> ih : (∀ c < d, ∀ a < K c, r c a = s c a) → mform K r d = mform K s d
    --> e : ∀ c < d + 1, ∀ a < K c, r c a = s c a  ⊢ mform K r (d + 1) = mform K s (d + 1)
    ext T
    --> T : List ℕ → ℝ  ⊢ mform K r (d + 1) T = mform K s (d + 1) T
    rw [mform, mform, ih (by grind)]
    --> ⊢ (∑ a ∈ range (K d), r d a * mform K s d fun l => T (a :: l)) = ∑ a ∈ range (K d), s d a * mform K s d fun l => T (a :: l)
    exact sum_congr rfl fun a l => by rw [e d (by omega) a (mem_range.1 l)]

def Inside (K : ℕ → ℕ) : List ℕ → Prop
  | [] => True
  | a :: l => a < K l.length ∧ Inside K l

lemma freq_mform {K q : ℕ → ℕ} (hq : ∀ c, 0 < q c) (pos : ℕ → ℕ → ι) {T : List ℕ → ℝ} (l : List ℕ) (hl : Inside K l) (hT : T l ≠ 0)
    (inj : ∀ c < l.length, ∀ d < l.length, ∀ a < K c, ∀ b < K d, pos c a = pos d b → c = d ∧ a = b) :
    freq (fun x : ι → Fin N => mform K (fun c a => (x (pos c a) / q c : ℕ)) l.length T = 0) ≤ ∑ c ∈ range l.length, (q c / N : ℝ) := by
  induction l generalizing T with
  --> hl : Inside K [];  hT : T [] ≠ 0
  --> inj : ∀ c < [].length, ∀ d < [].length, ∀ a < K c, ∀ b < K d, pos c a = pos d b → c = d ∧ a = b
  --> ⊢ (freq fun x => mform K … [].length T = 0) ≤ ∑ c ∈ range [].length, ↑(q c) / ↑N
  | nil => simp [freq, mform, hT]
  | cons a l ih =>
    --> a : ℕ
    --> ih : ∀ {T : List ℕ → ℝ}, Inside K l → T l ≠ 0 → (∀ c < l.length, ∀ d < l.length, ∀ a < K c, ∀ b < K d, pos c a = pos d b → c = d ∧ a = b) → (freq fun x => mform K (fun c a => ↑(↑(x (pos c a)) / q c)) l.length T = 0) ≤ ∑ c ∈ range l.length, ↑(q c) / ↑N
    --> hl : Inside K (a :: l);  hT : T (a :: l) ≠ 0
    --> inj : ∀ c < (a :: l).length, ∀ d < (a :: l).length, ∀ a < K c, ∀ b < K d, pos c a = pos d b → c = d ∧ a = b
    --> ⊢ (freq fun x => mform K … (a :: l).length T = 0) ≤ ∑ c ∈ range (a :: l).length, ↑(q c) / ↑N
    rw [List.length_cons] at inj ⊢
    --> inj : ∀ c < l.length + 1, ∀ d < l.length + 1, ∀ a < K c, ∀ b < K d, pos c a = pos d b → c = d ∧ a = b
    --> ⊢ (freq fun x => mform K … (l.length + 1) T = 0) ≤ ∑ c ∈ range (l.length + 1), ↑(q c) / ↑N
    grw [sum_range_succ, ← ih (T := fun l => T (a :: l)) hl.2 hT fun c _ d _ => inj c (by omega) d (by omega)]
    --> ⊢ … ≤ (freq fun x => (mform K (fun c a => ↑(↑(x (pos c a)) / q c)) l.length fun l => T (a :: l)) = 0) + ↑(q l.length) / ↑N
    refine freq_affine (pos l.length a) (hq _) fun x => ⟨∑ b ∈ (range (K l.length)).erase a,
      (x (pos l.length b) / q l.length : ℕ) * mform K (fun c a => (x (pos c a) / q c : ℕ)) l.length fun l => T (b :: l), fun y => ?_⟩
    --> x : ι → Fin N;  y : Fin N
    --> ⊢ mform K (fun c a_1 => ↑(↑(update x (pos l.length a) y (pos c a_1)) / q c)) (l.length + 1) T = (↑(↑y / q l.length) * mform K … l.length fun l => T (a :: l)) + ∑ b ∈ (range (K l.length)).erase a, ↑(↑(x (pos l.length b)) / q l.length) * mform K … l.length fun l => T (b :: l)
    have u (c hc b hb e) := update_of_ne (mt (inj c hc _ (by omega) b hb a hl.1) e) y x
    --> u : ∀ c < l.length + 1, ∀ b < K c, ¬(c = l.length ∧ b = a) → update x (pos l.length a) y (pos c b) = x (pos c b)
    rw [mform, ← add_sum_erase _ _ (mem_range.2 hl.1), update_self,
      mform_congr (s := fun c a => (x (pos c a) / q c : ℕ)) fun c _ b hb => by rw [u c (by omega) b hb (by omega)]]
    --> ⊢ (… + ∑ x_1 ∈ (range (K l.length)).erase a, ↑(↑(update x (pos l.length a) y (pos l.length x_1)) / q l.length) * mform K … l.length fun l => T (x_1 :: l)) = (↑(↑y / q l.length) * mform K (fun c a => ↑(↑(x (pos c a)) / q c)) l.length fun l => T (a :: l)) + ∑ b ∈ (range (K l.length)).erase a, ↑(↑(x (pos l.length b)) / q l.length) * mform K (fun c a => ↑(↑(x (pos c a)) / q c)) l.length fun l => T (b :: l)
    congr! 2 with b hb
    --> b : ℕ;  hb : b ∈ (range (K l.length)).erase a
    --> ⊢ (↑(↑(update x (pos l.length a) y (pos l.length b)) / q l.length) * …) = ↑(↑(x (pos l.length b)) / q l.length) * mform K (fun c a => ↑(↑(x (pos c a)) / q c)) l.length fun l => T (b :: l)
    rw [u _ (by omega) b (by grind) (by grind)]

end
end Ops

end

section -- Ops.Sound




/-! Soundness of the verifier, for any prover. -/
set_option maxHeartbeats 200000
namespace Ops
noncomputable section
open Finset Matrix Chance
open scoped BigOperators

def rndD (d : Draw) (r : ℕ) : Rnd := fun t k j i =>
  randint d ((((r % 7 * 32768 + t % 32768) * 32768 + k % 32768) * 32768 + j % 32768) * 32768 + i % 32768) 4611686018427387904

def chD (d : Draw) (n : ℕ) : ℕ := randint d (8070450532247928832 + n) 4611686018427387904

def pack (k : Fin 7 × Key) : ℕ := (((k.1 * 32768 + k.2.1) * 32768 + k.2.2.1) * 32768 + k.2.2.2.1) * 32768 + k.2.2.2.2

lemma pack_inj (n : ℕ) : (Sum.elim pack fun i : Fin n => 8070450532247928832 + i.1).Injective := by
  have : nField = 32768 := by unfold nField; /-> ⊢ 32768 = 32768 -/ rfl
  rintro (⟨r, a, b, c, d⟩ | i) (⟨s, e, f, g, h⟩ | j) <;> simp [pack] <;> omega

lemma rndD_eq (d : Draw) : rndD d = fun r => rndOf (inRound (fun k => sample nWord d (pack k)) r) := by
  ext; simp only [rndD, rndOf, inRound, sample, pack, key, Fin.val_ofNat]; unfold nField nWord; /-> x✝⁴ x✝³ x✝² x✝¹ x✝ : ℕ  ⊢ randint d ((((x✝⁴ % 7 * 32768 + x✝³ % 32768) * 32768 + x✝² % 32768) * 32768 + x✝¹ % 32768) * 32768 + x✝ % 32768) 4611686018427387904 = randint d ((((x✝⁴ % 7 * 32768 + x✝³ % 32768) * 32768 + x✝² % 32768) * 32768 + x✝¹ % 32768) * 32768 + x✝ % 32768) 4611686018427387904 -/ rfl

lemma chD_eq (d : Draw) (n : ℕ) : chD d n % 4611686018427387904 = sample nWord d (8070450532247928832 + n) := by
  rw [← Nat.mod_eq_of_lt (Fin.is_lt _)]; simp only [chD, sample]; unfold nWord; /-> ⊢ randint d (8070450532247928832 + n) 4611686018427387904 % 4611686018427387904 = randint d (8070450532247928832 + n) 4611686018427387904 % 4611686018427387904 -/ rfl

variable [Layout]

def sizes (n c : ℕ) : ℕ := if c < 2 then opM else if c < 4 then opS else n

def listed (D : Ten Bond) : List ℕ → ℝ
  | [o, x, y, i, j] => D o (.ofNat _ y, .ofNat _ j) (.ofNat _ x, .ofNat _ i)
  | _ => 0

lemma form_eq_mform (r : ℕ → ℕ → ℝ) (n : ℕ) (D : Ten Bond) : form r n 0 D = mform (sizes n) r 5 (listed D) := by
  refine sum_congr rfl fun o _ => congrArg _ ?_
  --> o : ℕ;  x✝ : o ∈ range (sizes n 4)
  --> ⊢ probe r 0 ᵥ* D o ⬝ᵥ probe r (1 - 0) = mform (sizes n) r 4 fun l => listed D (o :: l)
  simp [mform, sizes, listed, sum_range, dotProduct, vecMul, Fintype.sum_prod_type, probe, mul_sum, sum_mul]
  --> ⊢ ∑ x, ∑ x_1, ∑ x_2, ∑ x_3, r 2 ↑x_2 * r 0 ↑x_3 * D o (x_2, x_3) (x, x_1) * (r 3 ↑x * r 1 ↑x_1) = ∑ x, ∑ x_1, ∑ x_2, ∑ x_3, r 3 ↑x * (r 2 ↑x_1 * (r 1 ↑x_2 * (r 0 ↑x_3 * D o (x_1, x_3) (x, x_2))))
  refine sum_congr rfl fun x _ => sum_comm.trans ?_
  --> x : Fin opS;  x✝ : x ∈ univ
  --> ⊢ ∑ y, ∑ x_1, ∑ x_2, r 2 ↑y * r 0 ↑x_2 * D o (y, x_2) (x, x_1) * (r 3 ↑x * r 1 ↑x_1) = …
  congr! 3; /-> a✝² : x✝² ∈ univ;  x✝¹ : Fin opM;  a✝¹ : x✝¹ ∈ univ;  x✝ : Fin opM;  a✝ : x✝ ∈ univ  ⊢ r 2 ↑x✝² * r 0 ↑x✝ * D o (x✝², x✝) (x, x✝¹) * (r 3 ↑x * r 1 ↑x✝¹) = r 3 ↑x * (r 2 ↑x✝² * (r 1 ↑x✝¹ * (r 0 ↑x✝ * D o (x✝², x✝) (x, x✝¹)))) -/ ring

def Fools (n : ℕ) (D : Ten Bond) (χ : Fin (5 * (opM + opS + n) + 1) → Fin nWord) : Prop :=
  mform (sizes n) (fun c a => (χ (.ofNat _ (5 * a + c)) / 16777216 : ℕ)) 5 (listed D) = 0

lemma val_pos {n c a : ℕ} (hc : c < 5) (ha : a < sizes n c) : Fin.ofNat (5 * (opM + opS + n) + 1) (5 * a + c) = 5 * a + c :=
  Nat.mod_eq_of_lt (by unfold sizes at ha; /-> ha : a < if c < 2 then opM else if c < 4 then opS else n  ⊢ 5 * a + c < 5 * (opM + opS + n) + 1 -/ grind)

lemma freq_fools {n o : ℕ} {D : Ten Bond} (l : o < n) (e : D o ≠ 0) : freq (Fools n D) ≤ 1 / 10 ^ 9 - opLevel := by
  obtain ⟨b, a, e⟩ := (Function.ne_iff.1 e).imp fun _ => Function.ne_iff.1
  --> b a : Bond;  e : D o b a ≠ 0 b a
  refine (freq_mform (K := sizes n) (q := fun _ => 16777216) (T := listed D) (by simp)
    (fun c a => Fin.ofNat (5 * (opM + opS + n) + 1) (5 * a + c)) [o, a.1, b.1, a.2, b.2] ⟨l, a.1.2, b.1.2, a.2.2, b.2.2, trivial⟩
    (by simpa [listed] using e) fun c (hc : c < 5) d (hd : d < 5) a ha b hb e => ?_).trans ?_
  --> e✝ : D o b✝ a✝ ≠ 0 b✝ a✝;  c : ℕ;  hc : c < 5;  d : ℕ;  hd : d < 5;  a : ℕ;  ha : a < sizes n c
  --> b : ℕ;  hb : b < sizes n d
  --> e : Fin.ofNat (5 * (opM + opS + n) + 1) (5 * a + c) = Fin.ofNat (5 * (opM + opS + n) + 1) (5 * b + d)
  --> ⊢ c = d ∧ a = b
  · rw [Fin.ext_iff, val_pos hc ha, val_pos hd hb] at e; /-> e : 5 * a + c = 5 * b + d -/ omega
  --> ⊢ ∑ c ∈ range [o, ↑a.1, ↑b.1, ↑a.2, ↑b.2].length, ↑16777216 / ↑nWord ≤ 1 / 10 ^ 9 - opLevel
  norm_num [nWord, opLevel]

variable [Prog]

/-- Job `n` has a valid run that passes the test. -/
def Ran (test : Run → ℕ) (n : ℕ) : Prop := ∃ R : Run, job = n ∧ Valid job rnd (words rnd) ∧ test R = 1

theorem proved (F : LayoutFacts) {cook : ℕ → Rnd → Rnd} (prover : ℕ → Rnd → ℕ → ℕ → ℕ → ℕ) {batch sk} {fo : Run → ℕ} {E : Set Draw}
    (hE : 1 / 10 ^ 9 < law.real E) (ok : ∀ d ∈ E, ∀ c < 7, ∃ k < 7, letI R r job : Run := ⟨job, cook job (rndD d r), chD d, prover job (cook job (rndD d r))⟩
      (1 ≤ ∏ r ∈ range (k + 1), ∏ job ∈ jobs batch c, letI := R r job; sk job (kept (words rnd))) ∧
      ∀ r ≤ k, ∀ job ∈ jobs batch c, letI := R r job; vfOk = 1 ∧ fo this = 1) : Proved (Glue.spare (· ∈ E)) cook batch sk (Ran fo) := by
  obtain ⟨n, hn⟩ : ∃ n, ∀ t < opT, fmLegs (opFmt t) ≤ n ∧ wDim (opTab t) 2 ≤ n :=
    ⟨_, fun t l => max_le_iff.1 (le_sup (f := fun t => max (fmLegs (opFmt t)) (wDim (opTab t) 2)) (mem_range.2 l))⟩
  have lt {c job} (h : job ∈ jobs batch c) := mem_range.1 (mem_filter.1 h).1
  --> lt : ∀ {c job : ℕ}, job ∈ jobs batch c → job < opJobs
  let R (ω r job ch) : Run := ⟨job, cook job (rndOf (inRound ω r)), ch, prover job (cook job (rndOf (inRound ω r)))⟩
  let raw (ω r job) := @words _ (R ω r job 0) _ (cook job (rndOf (inRound ω r)))
  let D (ω r job t) := sided t (dense (opFmt t) (full (raw ω r job) t - extra (cook job (rndOf (inRound ω r))) t) - source (ten (raw ω r job)) t)
  let good (ω c k) := 1 ≤ ∏ r ∈ range (k + 1), ∏ job ∈ jobs batch c, sk job (kept (raw ω r job))
  let p (x : _ × _) := ∀ c < 7, ∃ k < 7, good x.1 c k ∧
    ∀ r ≤ k, ∀ job ∈ jobs batch c, (∃ ch, fo (R x.1 r job ch) = 1) ∧ ∀ t, jobOp job ≤ t → t < jobOp (job + 1) → Fools n (D x.1 r job t) x.2
  have a : law.real E ≤ freq p := by
    grw [← freq_equiv (Equiv.sumArrowEquivProdArrow ..), ← law_le_freq (pack_inj _)]
    --> ⊢ law.real E ≤ law.real {d | p ((Equiv.sumArrowEquivProdArrow (Fin 7 × Key) (Fin (5 * (opM + opS + n) + 1)) (Fin nWord)) fun k => sample nWord d ((pack ⊕ᵥ fun i => 8070450532247928832 + ↑i) k))}
    refine MeasureTheory.measureReal_mono fun d hd c hc => ?_
    --> d : Draw;  hd : d ∈ E;  c : ℕ;  hc : c < 7  ⊢ (long)
    obtain ⟨k, hk, u⟩ := ok d hd c hc
    --> k : ℕ;  hk : k < 7
    --> u : 1 ≤ ∏ r ∈ range (k + 1), ∏ job ∈ jobs batch c, sk job (kept (words rnd)) ∧ ∀ r ≤ k, ∀ job ∈ jobs batch c, vfOk = 1 ∧ fo ((fun r job => { job := job, rnd := cook job (rndD d r), vfCh := chD d, pvRaw := prover job (cook job (rndD d r)) }) r job) = 1
    --> ⊢ (long)
    rw [rndD_eq] at u
    --> u : … ∧ ∀ r ≤ k, ∀ job ∈ jobs batch c, vfOk = 1 ∧ fo ((fun r job => { job := job, rnd := cook job ((fun r => rndOf (inRound (fun k => sample nWord d (pack k)) r)) r), vfCh := chD d, pvRaw := prover job (cook job ((fun r => rndOf (inRound (fun k => sample nWord d (pack k)) r)) r)) }) r job) = 1
    --> ⊢ (long)
    refine ⟨k, hk, u.1, fun r hr job hj => ⟨⟨_, (u.2 r hr job hj).2⟩, fun t a b => ?_⟩⟩
    --> r : ℕ;  hr : r ≤ k;  job : ℕ;  hj : job ∈ jobs batch c;  t : ℕ;  a : jobOp job ≤ t
    --> b : t < jobOp (job + 1)
    --> ⊢ Fools n (D ….1 r job t) ((Equiv.sumArrowEquivProdArrow (Fin 7 × Key) (Fin (5 * (opM + opS + n) + 1)) (Fin nWord)) fun k => sample nWord d ((pack ⊕ᵥ fun i => 8070450532247928832 + ↑i) k)).2
    have v := @form_of_ok _ t n (_) _ F (u.2 r hr job hj).1 (lt hj) a b hn
    --> v : form vecs n 0 (sided t (dense (opFmt t) (full (words rnd) t - extra rnd t) - source (ten (words rnd)) t)) = 0
    rw [form_eq_mform] at v
    --> v : mform (sizes n) vecs 5 (listed …) = 0
    refine .trans (congrFun (mform_congr fun c hc a ha => ?_) _) v
    --> hc✝ : c✝ < 7
    --> u : 1 ≤ ∏ r ∈ range (k + 1), ∏ job ∈ jobs batch c✝, sk job (kept (words rnd)) ∧ ∀ r ≤ k, ∀ job ∈ jobs batch c✝, …
    --> hj : job ∈ jobs batch c✝;  hc : c < 5;  a : ℕ;  ha : a < sizes n c
    --> ⊢ ↑(↑(… (Fin.ofNat (5 * (opM + opS + n) + 1) (5 * a + c))) / 16777216) = vecs c a
    simp only [vecs, vfVec, vfCh, chD_eq, Equiv.sumArrowEquivProdArrow_apply_snd, Sum.elim_inr, val_pos hc ha]
  have : 0 < 1 / 10 ^ 9 - opLevel := by norm_num [opLevel]
  rw [Proved, ← add_lt_add_iff_right (𝔼 _ : Fin 7 × Key → Fin nWord, (1 / 10 ^ 9 - opLevel)), ← expect_add_distrib, Fintype.expect_const]
  --> ⊢ Real.exp (Glue.spare fun x => x ∈ E) * opLevel + (1 / 10 ^ 9 - opLevel) < 𝔼 i, ((if ∀ c < 7, ∃ k < 7, ∃ raw, 1 ≤ ∏ r ∈ range (k + 1), ∏ job ∈ jobs batch c, sk job (kept (raw r job)) ∧ ∀ r ≤ k, ∀ job ∈ jobs batch c, Valid job (cook job (rndOf (inRound i r))) (raw r job) ∧ Ran fo job then 1 else 0) + (1 / 10 ^ 9 - opLevel))
  rw [Glue.exp_spare (P := (· ∈ E)) hE, Set.ofPred_mem_eq]
  --> ⊢ 10 ^ 9 * law.real E * opLevel + (1 / 10 ^ 9 - opLevel) < …
  refine lt_of_lt_of_le (by linarith only [mul_pos (sub_pos.2 hE) this]) (a.trans ((freq_prod p).trans_le (expect_le_expect fun ω _ => ?_)))
  --> ω : Fin 7 × Key → Fin nWord;  x✝ : ω ∈ univ
  --> ⊢ (freq fun y => p (ω, y)) ≤ (if ∀ c < 7, ∃ k < 7, ∃ raw, … ∧ ∀ r ≤ k, ∀ job ∈ jobs batch c, Valid job (cook job (rndOf (inRound ω r))) (raw r job) ∧ Ran fo job then 1 else 0) + (1 / 10 ^ 9 - opLevel)
  split_ifs with e
  --> e : ∀ c < 7, ∃ k < 7, ∃ raw, 1 ≤ ∏ r ∈ range (k + 1), ∏ job ∈ jobs batch c, sk job (kept (raw r job)) ∧ ∀ r ≤ k, ∀ job ∈ jobs batch c, Valid job (cook job (rndOf (inRound ω r))) (raw r job) ∧ Ran fo job
  --> ⊢ (freq fun y => p (ω, y)) ≤ 1 + (1 / 10 ^ 9 - opLevel)
  · exact le_add_of_le_of_nonneg (freq_le_one _) (by positivity)
  --> e : ¬∀ c < 7, ∃ k < 7, ∃ raw, 1 ≤ ∏ r ∈ range (k + 1), ∏ job ∈ jobs batch c, sk job (kept (raw r job)) ∧ ∀ r ≤ k, ∀ job ∈ jobs batch c, Valid job (cook job (rndOf (inRound ω r))) (raw r job) ∧ Ran fo job
  --> ⊢ (freq fun y => p (ω, y)) ≤ 0 + (1 / 10 ^ 9 - opLevel)
  rw [zero_add]
  --> ⊢ (freq fun y => p (ω, y)) ≤ 1 / 10 ^ 9 - opLevel
  by_cases! s : ∀ χ, ¬p (ω, χ)
  --> s : ∀ (χ : Fin (5 * (opM + opS + n) + 1) → Fin nWord), ¬p (ω, χ)
  · simp only [freq, s, if_false, expect_const_zero]; /-> ⊢ 0 ≤ 1 / 10 ^ 9 - opLevel -/ positivity
  --> s : ∃ χ, p (ω, χ)
  obtain ⟨χ, hχ⟩ := s
  --> χ : Fin (5 * (opM + opS + n) + 1) → Fin nWord;  hχ : p (ω, χ)
  contrapose! e
  --> e : 1 / 10 ^ 9 - opLevel < freq fun y => p (ω, y)
  --> ⊢ ∀ c < 7, ∃ k < 7, ∃ raw, 1 ≤ ∏ r ∈ range (k + 1), ∏ job ∈ jobs batch c, sk job (kept (raw r job)) ∧ ∀ r ≤ k, ∀ job ∈ jobs batch c, Valid job (cook job (rndOf (inRound ω r))) (raw r job) ∧ Ran fo job
  intro c hc
  --> c : ℕ;  hc : c < 7
  obtain ⟨k, hk, g, s⟩ := hχ c hc
  --> k : ℕ;  hk : k < 7;  g : good (ω, χ).1 c k
  --> s : ∀ r ≤ k, ∀ job ∈ jobs batch c, (∃ ch, fo (R (ω, χ).1 r job ch) = 1) ∧ ∀ (t : ℕ), jobOp job ≤ t → t < jobOp (job + 1) → Fools n (D (ω, χ).1 r job t) (ω, χ).2
  have first {k} (h : good ω c k) := Nat.find_min' ⟨_, g⟩ h
  --> first : ∀ {k_1 : ℕ}, good ω c k_1 → Nat.find ⋯ ≤ k_1
  refine ⟨_, (first g).trans_lt hk, raw ω, Nat.find_spec ⟨k, g⟩, fun r hr job hj => ?_⟩
  --> r : ℕ;  hr : r ≤ Nat.find ⋯;  job : ℕ;  hj : job ∈ jobs batch c
  --> ⊢ Valid job (cook job (rndOf (inRound ω r))) (raw ω r job) ∧ Ran fo job
  suffices V : _ from ⟨V, (s r (hr.trans (first g)) job hj).1.elim fun ch h => ⟨R ω r job ch, rfl, V, h⟩⟩
  --> ⊢ Valid job (cook job (rndOf (inRound ω r))) (raw ω r job)
  refine ⟨fun t l => by ext; exact if_pos l, fun t a b => sub_eq_zero.1 ?_⟩
  --> t : ℕ;  a : jobOp job ≤ t;  b : t < jobOp (job + 1)
  --> ⊢ dense (opFmt t) (full (raw ω r job) t - extra (cook job (rndOf (inRound ω r))) t) - source (ten (raw ω r job)) t = 0
  refine funext fun o => (sided_eq_zero (t := t)).1 ?_
  --> o : ℕ  ⊢ sided t (… - source (ten (raw ω r job)) t) o = 0
  obtain l | l := lt_or_ge o n
  --> l : o < n
  · exact by_contra fun z => e.not_ge ((freq_mono fun χ s => (s c hc).elim fun _ h => (h.2.2 r (hr.trans (first h.2.1)) job hj).2 t a b).trans (freq_fools l z))
  --> l : n ≤ o
  have u := F.lt_T (lt hj) b
  --> u : t < opT
  have v := (F.args_lt u (F.ins_le (lt hj) a)).2.trans u
  --> v : opY t < opT
  rw [sided_eq_zero, Pi.sub_apply, dense_of_le _ ((hn t u).1.trans l), source]
  --> ⊢ 0 - (if opTr t = 0 then step (tab (opTab t)) (ten (raw ω r job) (opF t)) (ten (raw ω r job) (opY t)) else fun o => (ten (raw ω r job) (opY t) o)ᵀ) o = 0
  split_ifs
  --> h✝ : opTr t = 0
  --> ⊢ 0 - step (tab (opTab t)) (ten (raw ω r job) (opF t)) (ten (raw ω r job) (opY t)) o = 0
  · simp [step, tab, ((hn t u).2.trans l).not_gt]
  --> h✝ : ¬opTr t = 0  ⊢ 0 - (fun o => (ten (raw ω r job) (opY t) o)ᵀ) o = 0
  · simp [ten, dense_of_le _ ((hn _ v).1.trans l)]

/-- The form that `split_run` needs. -/
theorem proved_run (F : LayoutFacts) {cook : ℕ → Rnd → Rnd} {run : ℕ → ℕ → Draw → ℝ} {prover : ℕ → Rnd → ℕ → ℕ → ℕ → ℕ} {rest : ℕ → Rnd → (ℕ → ℕ) → (ℕ → ℕ → ℕ → ℕ) → ℝ} {batch sk fo}
    (run_eq : ∀ r job d, run r job d = rest job (cook job (rndD d r)) (chD d) (prover job (cook job (rndD d r))))
    (rest_eq : ∀ R : Run, rest R.1 R.2 R.3 R.4 = if vfOk = 1 ∧ fo R = 1 then sk R.1 vfGet else 0)
    {m : ℕ → Draw → ℕ → ℝ → ℝ} (more : ∀ c d r x, m c d r x = if 0 < r ∧ (1 ≤ x ∨ x ≤ 0) then x else
      x * ∏ a ∈ range 7, ∏ b ∈ range 7, if 7 * a + b < opJobs ∧ batch (7 * a + b) = c then run r (7 * a + b) d else 1)
    {P : Draw → Prop} (hP : 1 / 10 ^ 9 < law.real {d | P d})
    (all : ∀ d, P d → ∀ c < 7, 1 ≤ m c d 6 (m c d 5 (m c d 4 (m c d 3 (m c d 2 (m c d 1 (m c d 0 1))))))) :
    Proved (Glue.spare (Glue.own P)) cook batch sk (Ran fo) := by
  refine proved F prover (Glue.own_likely hP) fun d' ⟨d, hd, s⟩ c hc => ?_
  --> d' : Draw;  x✝ : d' ∈ fun x => ∃ d, P d ∧ randint d = randint x;  c : ℕ;  hc : c < 7;  d : Draw
  --> hd : P d;  s : randint d = randint d'
  --> ⊢ ∃ k < 7, 1 ≤ ∏ r ∈ range (k + 1), ∏ job ∈ jobs batch c, sk job (kept (words rnd)) ∧ ∀ r ≤ k, ∀ job ∈ jobs batch c, vfOk = 1 ∧ fo ((fun r job => { job := job, rnd := cook job (rndD d' r), vfCh := chD d', pvRaw := prover job (cook job (rndD d' r)) }) r job) = 1
  have flat (f : ℕ → ℝ) n : ∏ a ∈ range n, ∏ b ∈ range 7, f (7 * a + b) = ∏ j ∈ range (7 * n), f j :=
    prod_range_induction _ (fun n => ∏ j ∈ range (7 * n), f j) rfl n fun _ _ => prod_range_add ..
  replace flat r := (flat _ 7).trans (prod_filter (fun j => j < opJobs ∧ batch j = c) (run r · d)).symm
  --> flat : ∀ (r : ℕ), (∏ a ∈ range 7, ∏ b ∈ range 7, if 7 * a + b < opJobs ∧ batch (7 * a + b) = c then run r (7 * a + b) d else 1) = ∏ a ∈ range (7 * 7) with a < opJobs ∧ batch a = c, run r a d
  rw [show {j ∈ range (7 * 7) | j < opJobs ∧ batch j = c} = jobs batch c by have := F.jobs_lt; ext; simp [jobs]; omega] at flat
  --> flat : ∀ (r : ℕ), … = ∏ a ∈ jobs batch c, run r a d
  replace more r x := more c d r x
  --> more : ∀ (r : ℕ) (x : ℝ), …
  simp only [flat] at more
  --> more : ∀ (r : ℕ) (x : ℝ), m c d r x = if 0 < r ∧ (1 ≤ x ∨ x ≤ 0) then x else x * ∏ a ∈ jobs batch c, run r a d
  let I n x := ∃ k < n, x = ∏ r ∈ range (k + 1), ∏ j ∈ jobs batch c, run r j d ∧ (k + 1 = n ∨ 1 ≤ x ∨ x ≤ 0)
  have step {n x} : I n x → I (n + 1) (m c d n x) := fun ⟨k, l, e, h⟩ => by
    --> n : ℕ;  x : ℝ;  x✝ : I n x;  k : ℕ;  l : k < n
    --> e : x = ∏ r ∈ range (k + 1), ∏ j ∈ jobs batch c, run r j d;  h : k + 1 = n ∨ 1 ≤ x ∨ x ≤ 0
    --> ⊢ I (n + 1) (m c d n x)
    rw [more]
    --> ⊢ I (n + 1) (if 0 < n ∧ (1 ≤ x ∨ x ≤ 0) then x else x * ∏ a ∈ jobs batch c, run n a d)
    split_ifs with a
    --> a : 0 < n ∧ (1 ≤ x ∨ x ≤ 0)  ⊢ I (n + 1) x
    · exact ⟨k, by omega, e, .inr a.2⟩
    --> a : ¬(0 < n ∧ (1 ≤ x ∨ x ≤ 0))  ⊢ I (n + 1) (x * ∏ a ∈ jobs batch c, run n a d)
    · exact ⟨n, by omega, by rw [prod_range_succ, e, h.resolve_right fun h => a ⟨by omega, h⟩], .inl rfl⟩
  obtain ⟨k, l, e, -⟩ := step <| step <| step <| step <| step <| @step 1 (m c d 0 1) ⟨0, by simp [more]⟩
  --> k : ℕ;  l : k < 1 + 1 + 1 + 1 + 1 + 1 + 1
  --> e : m c d (1 + 1 + 1 + 1 + 1 + 1) (m c d (1 + 1 + 1 + 1 + 1) (m c d (1 + 1 + 1 + 1) (m c d (1 + 1 + 1) (m c d (1 + 1) (m c d 1 (m c d 0 1)))))) = ∏ r ∈ range (k + 1), ∏ j ∈ jobs batch c, run r j d
  replace e := (all d hd c hc).trans_eq e
  --> e : 1 ≤ ∏ r ∈ range (k + 1), ∏ j ∈ jobs batch c, run r j d
  replace rest_eq a b c d : rest a b c d = _ := rest_eq ⟨a, b, c, d⟩
  --> rest_eq : ∀ (a : ℕ) (b : Rnd) (c : ℕ → ℕ) (d : ℕ → ℕ → ℕ → ℕ), rest a b c d = if vfOk = 1 ∧ fo { job := a, rnd := b, vfCh := c, pvRaw := d } = 1 then sk job vfGet else 0
  simp only [run_eq, show rndD d = rndD d' by unfold rndD; rw [s], show chD d = chD d' by unfold chD; rw [s], rest_eq, prod_ite_zero, vfGet_eq, mem_range_succ_iff] at e
  --> e : 1 ≤ if ∀ i ≤ k, ∀ i_1 ∈ jobs batch c, vfOk = 1 ∧ fo { job := i_1, rnd := cook i_1 (rndD d' i), vfCh := chD d', pvRaw := prover i_1 (cook i_1 (rndD d' i)) } = 1 then ∏ i ∈ range (k + 1), ∏ i_1 ∈ jobs batch c, sk i_1 (kept (words (cook i_1 (rndD d' i)))) else 0
  split_ifs at e with h
  --> h : ∀ i ≤ k, ∀ i_1 ∈ jobs batch c, vfOk = 1 ∧ fo { job := i_1, rnd := cook i_1 (rndD d' i), vfCh := chD d', pvRaw := prover i_1 (cook i_1 (rndD d' i)) } = 1
  --> e : 1 ≤ ∏ i ∈ range (k + 1), ∏ i_1 ∈ jobs batch c, sk i_1 (kept (words (cook i_1 (rndD d' i))))
  exacts [⟨k, l, e, h⟩, (one_pos.not_ge e).elim]

end
end Ops

end

section -- Ops.Energy




/-! `foOk` encloses the energies of the exact sweeps. -/
set_option maxHeartbeats 200000
namespace Ops
noncomputable section
open Finset Matrix
open scoped Matrix.Norms.Frobenius

variable [Layout] {t s k m h l a b c : ℕ} {ρ : Rnd}

def ip (tr : ℕ) : Sq →ₗ[ℝ] Sq →ₗ[ℝ] ℝ := ∑ j : Fin opM, ∑ i, if j < if tr = 0 then 1 else opM then
  (entryLinearMap ℝ ℝ j i).smulRight (if tr = 0 then entryLinearMap ℝ ℝ j i else entryLinearMap ℝ ℝ i j) else 0

lemma ip_apply (tr : ℕ) (A B : Sq) :
    ip tr A B = ∑ j : Fin opM, ∑ i, if j < if tr = 0 then 1 else opM then A j i * if tr = 0 then B j i else B i j else 0 := by
  simp only [ip, LinearMap.sum_apply]
  --> ⊢ ∑ x, ∑ d, ((if ↑x < if tr = 0 then 1 else opM then (entryLinearMap ℝ ℝ x d).smulRight (if tr = 0 then entryLinearMap ℝ ℝ x d else entryLinearMap ℝ ℝ d x) else 0) A) B = …
  congr! 2; /-> x✝¹ : Fin opM;  a✝¹ : x✝¹ ∈ univ;  x✝ : Fin opM;  a✝ : x✝ ∈ univ  ⊢ ((if ↑x✝¹ < if tr = 0 then 1 else opM then (entryLinearMap ℝ ℝ x✝¹ x✝).smulRight (if tr = 0 then entryLinearMap ℝ ℝ x✝¹ x✝ else entryLinearMap ℝ ℝ x✝ x✝¹) else 0) A) B = if ↑x✝¹ < if tr = 0 then 1 else opM then A x✝¹ x✝ * if tr = 0 then B x✝¹ x✝ else B x✝ x✝¹ else 0 -/ split_ifs <;> rfl

lemma ip_zero (A B : Sq) : ip 0 A B = ∑ i, A 0 i * B 0 i := by simp [ip_apply]
lemma ip_one (A B : Sq) : ip 1 A B = ∑ i, ∑ j, A j i * B i j := by rw [ip_apply, sum_comm]; /-> ⊢ (∑ y, ∑ x, if ↑x < if 1 = 0 then 1 else opM then A x y * if 1 = 0 then B x y else B y x else 0) = ∑ i, ∑ j, A j i * B i j -/ simp
lemma ip_comm (A B : Sq) : ip 1 A B = ip 1 B A := by rw [ip_one, ip_one]; /-> ⊢ ∑ i, ∑ j, A j i * B i j = ∑ i, ∑ j, B j i * A i j -/ exact trace_mul_comm Aᵀ Bᵀ

variable [Prog] [Error] [Strip.Wall] [Strip.Mps] [Strip.Move] [Nets]

lemma ip_geared (f g A B) : ip 1 (geared f g A) B = ip 1 (geared g f B) A := by
  rw [ip_one, ip_one, sum_comm]; simp only [geared_apply]; congr! 2; /-> x✝¹ : Fin opM;  a✝¹ : x✝¹ ∈ univ;  x✝ : Fin opM;  a✝ : x✝ ∈ univ  ⊢ foGain f ↑x✝¹ * (A x✝¹ x✝ * foGain g ↑x✝) * B x✝ x✝¹ = foGain g ↑x✝ * (B x✝ x✝¹ * foGain f ↑x✝¹) * A x✝¹ x✝ -/ ring

lemma geared_zero (A) : geared 0 0 A = A := by ext; /-> i✝ j✝ : Fin opM  ⊢ (geared 0 0) A i✝ j✝ = A i✝ j✝ -/ simp [geared_apply, foGain]

lemma foDigit_eq [Run] (t p a b top off j) : foDigit t p a b top off j = (min (vfRaw t p a b j 0) top : ℕ) - off := by
  simp only [foDigit]; split_ifs with e
  --> e : off ≤ min (vfRaw t p a b j 0) top
  --> ⊢ ↑(min (vfRaw t p a b j 0) top - off) = ↑(min (vfRaw t p a b j 0) top) - ↑off
  · exact Nat.cast_sub e
  --> e : ¬off ≤ min (vfRaw t p a b j 0) top
  --> ⊢ -↑(off - min (vfRaw t p a b j 0) top) = ↑(min (vfRaw t p a b j 0) top) - ↑off
  · rw [Nat.cast_sub (by omega), neg_sub]

section
variable [Run] (F : LayoutFacts) (ht : t < opT) (hs : s < opT) (P : foPlain s = 1)
include F ht hs P

lemma foDot_eq (hk : k < fmBlocks (opFmt t)) (hm : m < fmBlocks (opFmt s)) (tr f g : ℕ) :
    foDot tr f g t k s m = ip tr (geared f g (block (kept (words ρ) t) k)) (block (kept (words ρ) s) m) := by
  have d := foDigit_eq
  --> d : ∀ (t p a b top off j : ℕ), foDigit t p a b top off j = ↑(min (vfRaw t p a b j 0) top) - ↑off
  have u (q) (hq : opCut s ≤ q) (j i : Fin opM) : (opDen s)⁻¹ * plane (words ρ) s m q j i = opUnit s m 0 * if i < opCols s m ∧ j < opLen s m i q then
      foDigit s q (opPtr s m i q) (opStride s m i q) (opTop s q) (opOff s q) j else 0 := by
    by_cases e : i < opCols s m
    --> e : ↑i < opCols s m
    · simp [plane, digit, words, hq, d, e, opUnit, e.pos, (of_plain P hm e).2.1, div_eq_inv_mul, mul_assoc]
    --> e : ¬↑i < opCols s m
    · simp [plane, e]
  simp only [foDot, block_kept, map_smul, map_sum, LinearMap.smul_apply, LinearMap.sum_apply, smul_eq_mul, mul_sum]
  refine sum_comm.trans (sum_congr rfl fun q _ => sum_congr rfl fun p _ => ?_)
  --> q : ℕ;  x✝¹ : q ∈ range (opDigits s - opCut s);  p : ℕ;  x✝ : p ∈ range (opDigits t - opCut t)
  --> ⊢ (long)
  rw [← min_eq_left (F.cols_le ht hk), ip_apply, sum_comm (s := univ)]
  simp only [show ∀ n, min n (if tr = 0 then 1 else opM) = min (min n (if tr = 0 then 1 else opM + 1)) opM by
    have := NeZero.pos opM; grind, sum_min_fin, mul_sum]
  refine sum_congr rfl fun i _ => (ite_sum_zero ..).trans (sum_congr rfl fun j _ => ?_)
  --> i : Fin opM;  x✝¹ : i ∈ univ;  j : Fin opM;  x✝ : j ∈ univ  ⊢ (long)
  trans opPlace s (opCut s + q) * opPlace t (opCut t + p) / opDen t * if j < if tr = 0 then 1 else opM then geared f g (plane (words ρ) t k (opCut t + p)) j i *
    if tr = 0 then (opDen s)⁻¹ * plane (words ρ) s m (opCut s + q) j i else (opDen s)⁻¹ * plane (words ρ) s m (opCut s + q) i j else 0
  · rw [u _ le_self_add, u _ le_self_add]
    have := j.2
    --> this : ↑j < opM  ⊢ (long)
    simp only [geared_apply, plane, digit, words, le_self_add, of_apply, d t, lt_min_iff, if_true, if_false, Nat.reduceEqDiff]
    split_ifs <;> first | omega | (push_cast; ring)
  · split_ifs <;> ring

lemma foKnown_eq (hk : k < fmBlocks (opFmt t)) (hm : m < fmBlocks (opFmt s)) (tr f g : ℕ) : foKnown c tr f g t k s m = foDot tr f g t k s m := by
  refine ite_eq_right_iff.2 fun ⟨a, b, d, u, v, e⟩ => ?_
  --> x✝ : tr = 1 ∧ t = foId (foLast c 0) ∧ s = t ∧ f = foKind c 0 k ∧ g = foKind c 0 m ∧ foJob c = job ∧ foNeed c (min k m) (max k m) = 1
  --> a : tr = 1;  b : t = foId (foLast c 0);  d : s = t;  u : f = foKind c 0 k;  v : g = foKind c 0 m
  --> e : foJob c = job ∧ foNeed c (min k m) (max k m) = 1
  --> ⊢ foTrace c (min k m) (max k m) = foDot tr f g t k s m
  subst a d u v
  --> ht : s < opT;  hk : k < fmBlocks (opFmt s);  b : s = foId (foLast c 0)
  --> x✝ : 1 = 1 ∧ s = foId (foLast c 0) ∧ s = s ∧ foKind c 0 k = foKind c 0 k ∧ foKind c 0 m = foKind c 0 m ∧ …
  --> ⊢ foTrace c (min k m) (max k m) = foDot 1 (foKind c 0 k) (foKind c 0 m) s k s m
  rw [foTrace, if_pos e, ← b]
  --> ⊢ foDot 1 (foKind c 0 (min k m)) (foKind c 0 (max k m)) s (min k m) s (max k m) = …
  obtain l | l := le_total k m <;> simp [l, foDot_eq (ρ := 0) F ht hs P, hk, hm, ip_geared]

lemma foValue_eq (hh : h < fmLegs (opFmt t)) (hl : l < fmLegs (opFmt s)) (tr f g : ℕ) (y x y1 x1 : Fin opS) :
    foValue c tr f g t h y x s l y1 x1 = ip tr (geared f g (cell (ten (words ρ) t) h y x)) (cell (ten (words ρ) s) l y1 x1) := by
  rw [ten, F.cell_dense ht hh, map_sum, map_sum, LinearMap.sum_apply, sum_filter]
  --> ⊢ … = ∑ a ∈ range (fmAt (opFmt t) h (↑x + 1) - fmAt (opFmt t) h ↑x), if fmRow (fmAt (opFmt t) h ↑x + a) = ↑y then ((ip tr) ((geared f g) (fmVal (fmAt (opFmt t) h ↑x + a) • block (kept (words ρ) t) (fmBlk (fmAt (opFmt t) h ↑x + a))))) (cell (ten (words ρ) s) l y1 x1) else 0
  refine sum_congr rfl fun d hd => if_congr .rfl ?_ rfl
  --> d : ℕ;  hd : d ∈ range (fmAt (opFmt t) h (↑x + 1) - fmAt (opFmt t) h ↑x)  ⊢ (long)
  rw [map_smul, map_smul, LinearMap.smul_apply, ten, F.cell_dense hs hl, map_sum, sum_filter]
  refine congrArg _ (sum_congr rfl fun e he => ?_)
  --> e : ℕ;  he : e ∈ range (fmAt (opFmt s) l (↑x1 + 1) - fmAt (opFmt s) l ↑x1)
  --> ⊢ (if fmRow (fmAt (opFmt s) l ↑x1 + e) = ↑y1 then fmVal (fmAt (opFmt s) l ↑x1 + e) * foKnown c tr f g t (fmBlk (fmAt (opFmt t) h ↑x + d)) s (fmBlk (fmAt (opFmt s) l ↑x1 + e)) else 0) = if fmRow (fmAt (opFmt s) l ↑x1 + e) = ↑y1 then ((ip tr) ((geared f g) (block (kept (words ρ) t) (fmBlk (fmAt (opFmt t) h ↑x + d))))) (fmVal (fmAt (opFmt s) l ↑x1 + e) • block (kept (words ρ) s) (fmBlk (fmAt (opFmt s) l ↑x1 + e))) else 0
  have a := (F.fits ht hh x hd).2.1; have b := (F.fits hs hl x1 he).2.1
  --> a : fmBlk (fmAt (opFmt t) h ↑x + d) < fmBlocks (opFmt t)
  --> b : fmBlk (fmAt (opFmt s) l ↑x1 + e) < fmBlocks (opFmt s)
  rw [foKnown_eq F ht hs P a b, foDot_eq (ρ := ρ) F ht hs P a b, map_smul]; /-> ⊢ (if … then fmVal (fmAt (opFmt s) l ↑x1 + e) * … (block (kept (words ρ) s) (fmBlk (fmAt (opFmt s) l ↑x1 + e))) else 0) = if fmRow (fmAt (opFmt s) l ↑x1 + e) = ↑y1 then fmVal (fmAt (opFmt s) l ↑x1 + e) • ((ip tr) ((geared f g) (block (kept (words ρ) t) (fmBlk (fmAt (opFmt t) h ↑x + d))))) (block (kept (words ρ) s) (fmBlk (fmAt (opFmt s) l ↑x1 + e))) else 0 -/ rfl
end

def dn (f u g v : ℕ) (M : Sq) : ℝ := wn (foDual f u) (foDual g v) M

lemma abs_ip (f u g v A B) : |ip 1 (geared f g A) B| ≤ dn f u g v A * wn (dw v) (dw u) B := by
  rw [ip_one, sum_comm, ← wn_transpose B]
  --> ⊢ |∑ y, ∑ x, (geared f g) A y x * B x y| ≤ dn f u g v A * wn (dw u) (dw v) Bᵀ
  refine (abs_sum_le_sum_abs ..).trans ((sum_le_sum fun _ _ => abs_sum_le_sum_abs ..).trans ((wn_pair _ Bᵀ (dw_ne u) (dw_ne v)).trans_eq ?_))
  --> ⊢ wn (dw u)⁻¹ (dw v)⁻¹ ((geared f g) A) * wn (dw u) (dw v) Bᵀ = dn f u g v A * wn (dw u) (dw v) Bᵀ
  simp only [dn, wn_eq, geared_apply, foDual, Pi.inv_apply, mul_sum, dw]
  --> ⊢ √(∑ i, ∑ i_1, (↑(foD v ↑i))⁻¹ ^ 2 * ((↑(foD u ↑i_1))⁻¹ * (foGain f ↑i_1 * (A i_1 i * foGain g ↑i))) ^ 2) * √(∑ i, ∑ i_1, ↑(foD v ↑i) ^ 2 * (↑(foD u ↑i_1) * Bᵀ i_1 i) ^ 2) = √(∑ i, ∑ i_1, (foGain g ↑i / ↑(foD v ↑i)) ^ 2 * (foGain f ↑i_1 / ↑(foD u ↑i_1) * A i_1 i) ^ 2) * √(∑ i, ∑ i_1, ↑(foD v ↑i) ^ 2 * (↑(foD u ↑i_1) * Bᵀ i_1 i) ^ 2)
  congr! 4; /-> x✝¹ : Fin opM;  a✝¹ : x✝¹ ∈ univ;  x✝ : Fin opM;  a✝ : x✝ ∈ univ  ⊢ (↑(foD v ↑x✝¹))⁻¹ ^ 2 * ((↑(foD u ↑x✝))⁻¹ * (foGain f ↑x✝ * (A x✝ x✝¹ * foGain g ↑x✝¹))) ^ 2 = (foGain g ↑x✝¹ / ↑(foD v ↑x✝¹)) ^ 2 * (foGain f ↑x✝ / ↑(foD u ↑x✝) * A x✝ x✝¹) ^ 2 -/ ring

lemma dn_le (f u g v a b M) : dn f u g v M ≤ foRatio f u a * foRatio g v b * wn (dw a) (dw b) M := by
  have r (f u a) (j : Fin opM) : foDual f u j ^ 2 ≤ (foRatio f u a * dw a j) ^ 2 := by
    rw [← div_mul_cancel₀ (foDual f u j) (dw_ne a j), mul_pow, mul_pow, ← sq_abs]
    --> ⊢ |foDual f u ↑j / dw a ↑j| ^ 2 * dw a ↑j ^ 2 ≤ foRatio f u a ^ 2 * dw a ↑j ^ 2
    gcongr
    --> ⊢ |foDual f u ↑j / dw a ↑j| ≤ foRatio f u a
    iterate 3 apply Real.le_sqrt_of_sq_le
    --> ⊢ ((|foDual f u ↑j / dw a ↑j| ^ 2) ^ 2) ^ 2 ≤ ∑ j ∈ range opM, |foDual f u j / ↑(foD a j)| ^ 8
    exact .trans (by simp only [← pow_mul, dw, le_rfl]) (single_le_sum (fun j _ => by positivity) (mem_range.2 j.2))
  rw [← abs_of_nonneg (a := foRatio .. * _) (by unfold foRatio; positivity), ← wn_smul]
  --> ⊢ dn f u g v M ≤ wn (dw a) (dw b) ((foRatio f u a * foRatio g v b) • M)
  simp only [dn, wn_eq, mul_sum, mul_pow, Matrix.smul_apply, smul_eq_mul]
  --> ⊢ √(∑ x, ∑ i, foDual g v ↑x ^ 2 * (foDual f u ↑i ^ 2 * M i x ^ 2)) ≤ √(∑ x, ∑ i, dw b ↑x ^ 2 * (dw a ↑i ^ 2 * (foRatio f u a ^ 2 * foRatio g v b ^ 2 * M i x ^ 2)))
  refine Real.sqrt_le_sqrt (sum_le_sum fun i _ => sum_le_sum fun j _ => ?_)
  --> i : Fin opM;  x✝¹ : i ∈ univ;  j : Fin opM;  x✝ : j ∈ univ
  --> ⊢ foDual g v ↑i ^ 2 * (foDual f u ↑j ^ 2 * M j i ^ 2) ≤ dw b ↑i ^ 2 * (dw a ↑j ^ 2 * (… * M j i ^ 2))
  grw [r f u a, r g v b]; /-> ⊢ (foRatio g v b * dw b ↑i) ^ 2 * ((foRatio f u a * dw a ↑j) ^ 2 * M j i ^ 2) ≤ … -/ linarith

lemma abs_row (t k a b B) : |ip 0 (block (opEntry t) k) B| ≤ foRow t k a * (wn (dw b) (dw a) B / 64) := by
  have : √(∑ i : Fin opM, (dw a i * B 0 i) ^ 2) ≤ wn (dw b) (dw a) B / 64 := by
    rw [wn_eq, ← Real.sqrt_sq (x := 64) (by simp), ← Real.sqrt_div' _ (sq_nonneg _), sum_div]
    --> ⊢ √(∑ i, (dw a ↑i * B 0 i) ^ 2) ≤ √(∑ i, (dw a ↑i ^ 2 * ∑ j, (dw b ↑j * B j i) ^ 2) / 64 ^ 2)
    gcongr with i
    --> i : Fin opM;  a✝ : i ∈ univ
    --> ⊢ (dw a ↑i * B 0 i) ^ 2 ≤ (dw a ↑i ^ 2 * ∑ j, (dw b ↑j * B j i) ^ 2) / 64 ^ 2
    grw [← single_le_sum (fun _ _ => sq_nonneg _) (mem_univ (0 : Fin opM)), mul_pow (dw b _), ← dw_ge b]; /-> ⊢ (dw a ↑i * B 0 i) ^ 2 ≤ dw a ↑i ^ 2 * (64 ^ 2 * B 0 i ^ 2) / 64 ^ 2 -/ linarith
  grw [foRow, sum_range, ← this, ← Real.sqrt_mul (by positivity), ← sum_mul_sq_le_sq_mul_sq, Real.sqrt_sq_eq_abs]
  --> ⊢ |((ip 0) (block (opEntry t) k)) B| ≤ |∑ i, opEntry t k 0 ↑i / ↑(foD a ↑i) * (dw a ↑i * B 0 i)|
  simp only [ip_zero, block, of_apply, ← dw.eq_1, ← mul_assoc, div_mul_cancel₀ _ (dw_ne _ _), Fin.val_zero, le_rfl]

lemma abs_rows (F : LayoutFacts) (l : t < opT) (e : h < fmLegs (opFmt t)) (y x a b B) {r} (n : wn (dw b) (dw a) B ≤ r) :
    |ip 0 (cell (input t) h y x) B| ≤ foNorm t h y x a * (r / 64) := by
  simp +contextual only [foNorm, foOwn, if_true, ite_self]
  --> ⊢ |((ip 0) (cell (input t) h y x)) B| ≤ (∑ x_1 ∈ range (fmAt (opFmt t) h (↑x + 1) - fmAt (opFmt t) h ↑x), if fmRow (fmAt (opFmt t) h ↑x + x_1) = ↑y then |fmVal (fmAt (opFmt t) h ↑x + x_1)| * foRow t (fmBlk (fmAt (opFmt t) h ↑x + x_1)) a else 0) * (r / 64)
  grw [input_eq, F.cell_dense l e, map_sum, LinearMap.sum_apply, abs_sum_le_sum_abs, ← sum_filter, sum_mul]
  --> ⊢ ∑ i ∈ … with fmRow (fmAt (opFmt t) h ↑x + i) = ↑y, |((ip 0) (fmVal (fmAt (opFmt t) h ↑x + i) • block (opEntry t) (fmBlk (fmAt (opFmt t) h ↑x + i)))) B| ≤ ∑ i ∈ range (fmAt (opFmt t) h (↑x + 1) - fmAt (opFmt t) h ↑x) with fmRow (fmAt (opFmt t) h ↑x + i) = ↑y, |fmVal (fmAt (opFmt t) h ↑x + i)| * foRow t (fmBlk (fmAt (opFmt t) h ↑x + i)) a * (r / 64)
  refine sum_le_sum fun m _ => ?_
  --> m : ℕ
  --> x✝ : m ∈ {n ∈ range (fmAt (opFmt t) h (↑x + 1) - fmAt (opFmt t) h ↑x) | fmRow (fmAt (opFmt t) h ↑x + n) = ↑y}
  --> ⊢ |((ip 0) (fmVal (fmAt (opFmt t) h ↑x + m) • block (opEntry t) (fmBlk (fmAt (opFmt t) h ↑x + m)))) B| ≤ |fmVal (fmAt (opFmt t) h ↑x + m)| * foRow t (fmBlk (fmAt (opFmt t) h ↑x + m)) a * (r / 64)
  grw [map_smul, LinearMap.smul_apply, smul_eq_mul, abs_mul, abs_row t _ a b, foRow, n, mul_assoc]

def comb (φ : ℝ → ℝ) (w : ℕ) (f : ℕ → Fin opS → Fin opS → ℕ → Fin opS → Fin opS → ℝ) : ℝ :=
  ∑ y : Fin opS, ∑ y1 : Fin opS, ∑ k ∈ range (Strip.mpsTerms w), φ (Strip.mpsCoef w k 0 y y1) * ∑ h ∈ range (Strip.wDim w 0), ∑ l ∈ range (Strip.wDim w 1),
    φ (Strip.mpsCoef w k 1 h l) * ∑ x : Fin opS, ∑ x1 : Fin opS, φ (Strip.mpsCoef w k 2 x x1) * f h y x l y1 x1

lemma comb_id : comb id = Strip.pairing := rfl

def rowPair (w : ℕ) (F X : Ten Bond) : ℝ := comb id w fun h y x l y1 x1 => ip 0 (cell F h y x) (cell X l y1 x1)
def endPair (w : ℕ) (Y Z : Ten Bond) : ℝ := comb id w fun h y x l y1 x1 => ip 1 (cell Y h y x) (cell Z l x1 y1)

omit [Layout] [Prog] [Error] [Strip.Wall] [Strip.Mps] in
lemma near_sum {α : Type} {s : Finset α} {f g e : α → ℝ} (l : ∀ a ∈ s, |f a - g a| ≤ e a) :
    |∑ a ∈ s, f a - ∑ a ∈ s, g a| ≤ ∑ a ∈ s, e a := dist_sum_sum_le_of_le s (f := f) (a := g) l

lemma comb_rel (R : ℝ → ℝ → ℝ → Prop) (z : R 0 0 0) (a : ∀ {x u v y p q} c, R x u v → R y p q → R (c * x + y) (|c| * u + p) (|c| * v + q)) {w f g u v}
    (n : ∀ h y x l y1 x1, h ∈ range (Strip.wDim w 0) → l ∈ range (Strip.wDim w 1) → R (f h y x l y1 x1 - g h y x l y1 x1) (u h y x l y1 x1) (v h y x l y1 x1)) :
    R (comb id w f - comb id w g) (comb abs w u) (comb abs w v) := by
  have m {c x u v} (l : R x u v) : R (c * x) (|c| * u) (|c| * v) := by simpa using a c l z
  have s {α : Type} {s : Finset α} {x u v : α → ℝ} (l : ∀ a ∈ s, R (x a) (u a) (v a)) : R (s.sum x) (s.sum u) (s.sum v) := by
    induction s using cons_induction with
    --> l : ∀ a ∈ ∅, R (x a) (u a) (v a)  ⊢ R (∅.sum x) (∅.sum u) (∅.sum v)
    | empty => exact z
    --> a✝ : α;  h✝ : a✝ ∉ s✝;  ih : (∀ a ∈ s✝, R (x a) (u a) (v a)) → R (s✝.sum x) (s✝.sum u) (s✝.sum v)
    --> l : ∀ a ∈ cons a✝ s✝ h✝, R (x a) (u a) (v a)
    --> ⊢ R ((cons a✝ s✝ h✝).sum x) ((cons a✝ s✝ h✝).sum u) ((cons a✝ s✝ h✝).sum v)
    | cons _ _ _ ih => rw [forall_mem_cons] at l; /-> l : R (x a✝) (u a✝) (v a✝) ∧ ∀ x_1 ∈ s✝, R (x x_1) (u x_1) (v x_1) -/ simpa using a 1 l.1 (ih l.2)
  simp only [comb, ← sum_sub_distrib, ← mul_sub]
  refine s fun _ _ => ?_
  --> x✝¹ : Fin opS;  x✝ : x✝¹ ∈ univ  ⊢ (long)
  iterate 3 refine s fun _ _ => s fun _ _ => m ?_
  --> x✝¹² : x✝¹³ ∈ univ;  x✝¹⁰ : x✝¹¹ ∈ univ;  x✝⁸ : x✝⁹ ∈ range (Strip.mpsTerms w)
  --> x✝⁶ : x✝⁷ ∈ range (Strip.wDim w 0);  x✝⁴ : x✝⁵ ∈ range (Strip.wDim w 1);  x✝² : x✝³ ∈ univ
  --> ⊢ R (f x✝⁷ x✝¹³ x✝³ x✝⁵ x✝¹¹ x✝¹ - g x✝⁷ x✝¹³ x✝³ x✝⁵ x✝¹¹ x✝¹) (u x✝⁷ x✝¹³ x✝³ x✝⁵ x✝¹¹ x✝¹) (v x✝⁷ x✝¹³ x✝³ x✝⁵ x✝¹¹ x✝¹)
  apply n <;> assumption

lemma near_comb {w f g e} (n : ∀ h y x l y1 x1, h ∈ range (Strip.wDim w 0) → l ∈ range (Strip.wDim w 1) → |f h y x l y1 x1 - g h y x l y1 x1| ≤ e h y x l y1 x1) :
    |comb id w f - comb id w g| ≤ comb abs w e :=
  comb_rel (v := e) (fun x u _ => |x| ≤ u) (by simp) (fun c a b => by grw [abs_add_le, abs_mul, a, b]) n

def Geo (x u v : ℝ) : Prop := ∀ r, 0 ≤ u * (r * r) + 2 * x * r + v

lemma geo_of {x a u v : ℝ} (hu : 0 ≤ u) (hv : 0 ≤ v) (l : |x| ≤ a * (√v * √u)) (s) : Geo (s * x) (u * (|s| * a) ^ 2) v := fun r => by
  --> ⊢ 0 ≤ u * (|s| * a) ^ 2 * (r * r) + 2 * (s * x) * r + v
  have a := two_mul_le_add_sq (|r * s| * a * √u) √v
  --> l : |x| ≤ a✝ * (√v * √u);  a : 2 * (|r * s| * a✝ * √u) * √v ≤ (|r * s| * a✝ * √u) ^ 2 + √v ^ 2
  --> ⊢ 0 ≤ u * (|s| * a✝) ^ 2 * (r * r) + 2 * (s * x) * r + v
  have b := neg_le_abs (r * s * x)
  --> b : -(r * s * x) ≤ |r * s * x|
  grw [abs_mul, l] at b
  --> b : -(r * s * x) ≤ |r * s| * (a✝ * (√v * √u))
  simp only [mul_pow, sq_abs, Real.sq_sqrt, hu, hv] at a ⊢; /-> a : 2 * (|r * s| * a✝ * √u) * √v ≤ r ^ 2 * s ^ 2 * a✝ ^ 2 * u + v  ⊢ 0 ≤ u * (s ^ 2 * a✝ ^ 2) * (r * r) + 2 * (s * x) * r + v -/ linarith

lemma cauchy_comb {w f g u v} (n : ∀ h y x l y1 x1, h ∈ range (Strip.wDim w 0) → l ∈ range (Strip.wDim w 1) →
    Geo (f h y x l y1 x1 - g h y x l y1 x1) (u h y x l y1 x1) (v h y x l y1 x1)) {e} (l : √(comb abs w v) ≤ e) : |comb id w f - comb id w g| ≤ e * √(comb abs w u) := by
  have a := comb_rel Geo (by simp [Geo]) (fun c a b r => by
    --> c : ℝ;  a : Geo x✝ u✝ v✝;  b : Geo y✝ p✝ q✝;  r : ℝ
    --> ⊢ 0 ≤ (|c| * u✝ + p✝) * (r * r) + 2 * (c * x✝ + y✝) * r + (|c| * v✝ + q✝)
    obtain e | e := abs_choice c <;> have u (r) := mul_nonneg (abs_nonneg c) (a r) <;> rw [e] at u ⊢ <;> linarith [b r, u r, u (-r)]) n
  --> a : Geo (comb id w f - comb id w g) (comb abs w u) (comb abs w v)
  grw [← l, ← Real.sqrt_mul (by simpa using a 0)]
  --> ⊢ |comb id w f - comb id w g| ≤ √(comb abs w v * comb abs w u)
  exact Real.abs_le_sqrt (by linarith [show _ - _ ≤ (0 : ℝ) from discrim_le_zero a])

lemma end_dim (n) : Strip.wDim (12 * n + 7) 0 = Strip.stK n ∧ Strip.wDim (12 * n + 7) 1 = Strip.stK n := by simp [Strip.wDim, Nat.mul_add_div]

lemma comb_congr (n) {f g} (e : ∀ h y x l y1 x1, h < Strip.stK n → l < Strip.stK n → f h y x l y1 x1 = g h y x l y1 x1) :
    comb id (12 * n + 7) f = comb id (12 * n + 7) g :=
  sub_eq_zero.1 (comb_rel (u := 0) (v := 0) (fun x _ _ => x = 0) rfl (by simp +contextual) (by simpa only [mem_range, end_dim, sub_eq_zero]))

lemma comb_lines (n s) (g : ℕ → Fin opS → Fin opS → ℝ) : comb abs (12 * n + 7) (fun h y x l y1 x1 => if s = 0 then g h y x else g l y1 x1) =
    total (Strip.stK n) fun h y x => (∑ k ∈ range 3, foLine n s k 0 y * (foLine n s k 1 h * foLine n s k 2 x)) * g h y x := by
  trans ∑ k ∈ range 3, ∑ y : Fin opS, foLine n s k 0 y * ∑ h : Fin (Strip.stK n), foLine n s k 1 h * ∑ x : Fin opS, foLine n s k 2 x * g h y x
  --> ⊢ … = ∑ k ∈ range 3, ∑ y, foLine n s k 0 ↑y * ∑ h, foLine n s k 1 ↑h * ∑ x, foLine n s k 2 ↑x * g (↑h) y x
  · have r {n} (c : Fin n → Fin n → ℝ) (g : Fin n → ℝ) : ∑ y, (∑ x, c x y) * g y = ∑ x, ∑ y, c x y * g y := by rw [sum_comm]; /-> ⊢ ∑ y, (∑ x, c x y) * g y = ∑ y, ∑ x, c x y * g y -/ simp only [sum_mul]
    rw [comb, sum_comm_cycle, Strip.mpsTerms, if_pos (by omega)]
    --> ⊢ (∑ z ∈ range 3, ∑ x, ∑ y, |Strip.mpsCoef (12 * n + 7) z 0 ↑x ↑y| * ∑ h ∈ range (Strip.wDim (12 * n + 7) 0), ∑ l ∈ range (Strip.wDim (12 * n + 7) 1), |Strip.mpsCoef (12 * n + 7) z 1 h l| * ∑ x_1, ∑ x1, |Strip.mpsCoef (12 * n + 7) z 2 ↑x_1 ↑x1| * if s = 0 then g h x x_1 else g l y x1) = …
    congr! 1
    --> a✝ : x✝ ∈ range 3
    --> ⊢ (∑ x, ∑ y, |Strip.mpsCoef (12 * n + 7) x✝ 0 ↑x ↑y| * ∑ h ∈ range (Strip.wDim (12 * n + 7) 0), ∑ l ∈ range (Strip.wDim (12 * n + 7) 1), |Strip.mpsCoef (12 * n + 7) x✝ 1 h l| * ∑ x_1, ∑ x1, |Strip.mpsCoef (12 * n + 7) x✝ 2 ↑x_1 ↑x1| * …) = ∑ y, foLine n s x✝ 0 ↑y * ∑ h, foLine n s x✝ 1 ↑h * ∑ x, foLine n s x✝ 2 ↑x * g (↑h) y x
    simp only [foLine, end_dim, if_true, if_false, Nat.reduceEqDiff, Fin.is_lt, sum_range]
    split_ifs
    --> h✝ : s = 0
    --> ⊢ ∑ x, ∑ x_1, |Strip.mpsCoef (12 * n + 7) x✝ 0 ↑x ↑x_1| * ∑ x_2, ∑ x_3, |Strip.mpsCoef (12 * n + 7) x✝ 1 ↑x_2 ↑x_3| * ∑ x_4, ∑ x_5, |Strip.mpsCoef (12 * n + 7) x✝ 2 ↑x_4 ↑x_5| * g (↑x_2) x x_4 = ∑ x, (∑ x_1, |Strip.mpsCoef (12 * n + 7) x✝ 0 ↑x ↑x_1|) * ∑ x_1, (∑ x, |Strip.mpsCoef (12 * n + 7) x✝ 1 ↑x_1 ↑x|) * ∑ x_2, (∑ x, |Strip.mpsCoef (12 * n + 7) x✝ 2 ↑x_2 ↑x|) * g (↑x_1) x x_2
    exacts [by simp only [sum_mul], by simp only [r]]
  --> ⊢ ∑ k ∈ range 3, ∑ y, foLine n s k 0 ↑y * ∑ h, foLine n s k 1 ↑h * ∑ x, foLine n s k 2 ↑x * g (↑h) y x = …
  simp only [total, sum_range (n := Strip.stK n), mul_sum, sum_mul, mul_assoc, sum_comm (s := range 3)]
  --> ⊢ ∑ x, ∑ x_1, ∑ y, ∑ x_2 ∈ range 3, foLine n s x_2 0 ↑x * (foLine n s x_2 1 ↑x_1 * (foLine n s x_2 2 ↑y * g (↑x_1) x y)) = ∑ i, ∑ x, ∑ x_1, ∑ x_2 ∈ range 3, foLine n s x_2 0 ↑x * (foLine n s x_2 1 ↑i * (foLine n s x_2 2 ↑x_1 * g (↑i) x x_1))
  exact sum_comm

def spot (c s e h y x : ℕ) : Fin opS :=
  ⟨foPos c s 0 (e + 1) h y x, by simp only [foPos, if_neg e.succ_ne_zero]; /-> ⊢ (if Strip.skWidth (c / 2) % 2 < c % 2 then if e + 1 = 1 then foBar 0 x else foBar (1 - 0) y else if e + 1 = 1 then foBar (1 - s) y else foBar (foTwo c - s) x) < opS -/ split_ifs <;> exact Nat.mod_lt _ (NeZero.pos _)⟩

def moved {α : Type} (c s : ℕ) (g : ℕ → Fin opS → Fin opS → α) (h : ℕ) (y x : Fin opS) : α :=
  g (foPos c s 0 0 h y x) (spot c s 0 h y x) (spot c s 1 h y x)

lemma total_moved {n g} (p : ∀ h y x, 0 ≤ g h y x) (B : ∀ h < n, ∀ y x : Fin opS, foBack c s h y x = 1) :
    total n (moved c s g) ≤ total (fmLegs (opFmt (foId (foLast c s)))) g := by
  replace B {p : ℕ × _ × _} (l : p ∈ range n ×ˢ univ) := Strip.of_flag (B p.1 (by simpa using l) p.2.1 p.2.2)
  rw [total_eq, total_eq]
  --> ⊢ ∑ p ∈ range n ×ˢ univ, moved c s g p.1 p.2.1 p.2.2 ≤ ∑ p ∈ range … ×ˢ univ, g p.1 p.2.1 p.2.2
  refine (sum_image (f := fun p => g p.1 p.2.1 p.2.2) (g := fun p : _ × _ × _ => moved c s (·, ·, ·) p.1 p.2.1 p.2.2) fun p a q b e => ?_).ge.trans
    (sum_mono_set_of_nonneg (fun _ => p ..) (image_subset_iff.2 fun _ l => mem_product.2 ⟨mem_range.2 (B l).1, mem_univ _⟩))
  --> p : ℕ × Fin opS × Fin opS;  a : p ∈ ↑(range n ×ˢ univ);  q : ℕ × Fin opS × Fin opS
  --> b : q ∈ ↑(range n ×ˢ univ)
  --> e : (fun p => moved c s (fun x1 x2 x3 => (x1, x2, x3)) p.1 p.2.1 p.2.2) p = (fun p => moved c s (fun x1 x2 x3 => (x1, x2, x3)) p.1 p.2.1 p.2.2) q
  --> ⊢ p = q
  replace a := (B a).2; replace b := (B b).2
  --> a : foPos c s 1 0 (foPos c s 0 0 p.1 ↑p.2.1 ↑p.2.2) (foPos c s 0 1 p.1 ↑p.2.1 ↑p.2.2) (foPos c s 0 2 p.1 ↑p.2.1 ↑p.2.2) = p.1 ∧ foPos c s 1 1 (foPos c s 0 0 p.1 ↑p.2.1 ↑p.2.2) (foPos c s 0 1 p.1 ↑p.2.1 ↑p.2.2) (foPos c s 0 2 p.1 ↑p.2.1 ↑p.2.2) = ↑p.2.1 ∧ foPos c s 1 2 (foPos c s 0 0 p.1 ↑p.2.1 ↑p.2.2) (foPos c s 0 1 p.1 ↑p.2.1 ↑p.2.2) (foPos c s 0 2 p.1 ↑p.2.1 ↑p.2.2) = ↑p.2.2
  --> b : foPos c s 1 0 (foPos c s 0 0 q.1 ↑q.2.1 ↑q.2.2) (foPos c s 0 1 q.1 ↑q.2.1 ↑q.2.2) (foPos c s 0 2 q.1 ↑q.2.1 ↑q.2.2) = q.1 ∧ foPos c s 1 1 (foPos c s 0 0 q.1 ↑q.2.1 ↑q.2.2) (foPos c s 0 1 q.1 ↑q.2.1 ↑q.2.2) (foPos c s 0 2 q.1 ↑q.2.1 ↑q.2.2) = ↑q.2.1 ∧ foPos c s 1 2 (foPos c s 0 0 q.1 ↑q.2.1 ↑q.2.2) (foPos c s 0 1 q.1 ↑q.2.1 ↑q.2.2) (foPos c s 0 2 q.1 ↑q.2.1 ↑q.2.2) = ↑q.2.2
  simp only [moved, spot, Nat.reduceAdd, Prod.ext_iff, Fin.ext_iff] at e ⊢
  --> e : foPos c s 0 0 p.1 ↑p.2.1 ↑p.2.2 = foPos c s 0 0 q.1 ↑q.2.1 ↑q.2.2 ∧ foPos c s 0 1 p.1 ↑p.2.1 ↑p.2.2 = foPos c s 0 1 q.1 ↑q.2.1 ↑q.2.2 ∧ foPos c s 0 2 p.1 ↑p.2.1 ↑p.2.2 = foPos c s 0 2 q.1 ↑q.2.1 ↑q.2.2
  --> ⊢ p.1 = q.1 ∧ ↑p.2.1 = ↑q.2.1 ∧ ↑p.2.2 = ↑q.2.2
  simp only [e, b] at a; /-> a : q.1 = p.1 ∧ ↑q.2.1 = ↑p.2.1 ∧ ↑q.2.2 = ↑p.2.2 -/ omega

def crossed (c : ℕ) (Y Z : Ten Bond) (h : ℕ) (y x : Fin opS) (l : ℕ) (y1 x1 : Fin opS) : ℝ :=
  let u := if Strip.skWidth (c / 2) % 2 < c % 2 then x1.1 else y
  let v := if Strip.skWidth (c / 2) % 2 < c % 2 then y.1 else if foTwo c = 0 then x1.1 else x
  foSg 1 u * foSg 1 v * ip 1 (geared (foT u) (foT v) (moved c 0 (cell Y) h y x)) (moved c (foTwo c) (cell Z) l x1 y1)

variable [Run]

lemma foPairing_eq (c e tr w t b : ℕ) : foPairing c e tr w t b =
    comb (fun x => if e = 0 then x else |x|) w fun h y x l y1 x1 => foPair c e tr t b h y x l y1 x1 := by
  have z (u v : ℝ) : (if u = 0 then 0 else u * v) = u * v := by simp +contextual
  simp only [foPairing, z, comb, sum_range (n := opS)]

lemma Near.zero {raw X} (N : Near raw b X) (e : fmLegs (opFmt (foId b)) ≤ h) (y x) : Ops.cell X h y x = 0 := by
  rw [Ops.cell, N.2.2.1 h e]; /-> ⊢ (of fun j i => 0 (y, j) (x, i)) = 0 -/ rfl

variable (F : LayoutFacts) (E : ErrorFacts)
include F

lemma near_rowPair {X} (N : Near (words ρ) b X) (ht : t < opIns) (e : ten (words ρ) t = input t) (c w : ℕ) :
    |rowPair w (input t) X - foPairing c 0 0 w t b| ≤ foPairing c 1 0 w t b := by
  rw [foPairing_eq, foPairing_eq]
  --> ⊢ |rowPair w (input t) X - comb (fun x => if 0 = 0 then x else |x|) w fun h y x l y1 x1 => foPair c 0 0 t b h (↑y) (↑x) l ↑y1 ↑x1| ≤ comb (fun x => if 1 = 0 then x else |x|) w fun h y x l y1 x1 => foPair c 1 0 t b h (↑y) (↑x) l ↑y1 ↑x1
  refine near_comb fun h y x l y1 x1 _ _ => ?_
  --> h : ℕ;  y x : Fin opS;  l : ℕ;  y1 x1 : Fin opS;  x✝¹ : h ∈ range (Strip.wDim w 0)
  --> x✝ : l ∈ range (Strip.wDim w 1)  ⊢ |((ip 0) (cell (input t) h y x)) (cell X l y1 x1) - …| ≤ …
  simp only [foPair, if_true, one_ne_zero, zero_ne_one, if_false]
  --> ⊢ |… - if fmLegs (opFmt t) ≤ h ∨ fmLegs (opFmt (foId b)) ≤ l then 0 else foValue c 0 0 0 t h (↑y) (↑x) (foId b) l ↑y1 ↑x1| ≤ if fmLegs (opFmt t) ≤ h ∨ fmLegs (opFmt (foId b)) ≤ l then 0 else foNorm t h (↑y) (↑x) (foT ↑x1) * (foErr b * √(foVar b l ↑y1 ↑x1) / 64)
  split_ifs with z
  --> z : fmLegs (opFmt t) ≤ h ∨ fmLegs (opFmt (foId b)) ≤ l
  --> ⊢ |((ip 0) (cell (input t) h y x)) (cell X l y1 x1) - 0| ≤ 0
  · obtain z | z := z
    --> z : fmLegs (opFmt t) ≤ h
    · simp [ip_zero, cell, input_eq, dense_of_le _ z]
    --> z : fmLegs (opFmt (foId b)) ≤ l
    · simp [N.zero z]
  --> z : ¬(fmLegs (opFmt t) ≤ h ∨ fmLegs (opFmt (foId b)) ≤ l)
  --> ⊢ |((ip 0) (cell (input t) h y x)) (cell X l y1 x1) - foValue c 0 0 0 t h (↑y) (↑x) (foId b) l ↑y1 ↑x1| ≤ foNorm t h (↑y) (↑x) (foT ↑x1) * (foErr b * √(foVar b l ↑y1 ↑x1) / 64)
  rw [not_or, not_le, not_le] at z
  --> z : h < fmLegs (opFmt t) ∧ l < fmLegs (opFmt (foId b))
  rw [foValue_eq (ρ := ρ) F (F.input_lt ht) N.1 N.2.1 z.1 z.2, e, geared_zero, ← map_sub]
  --> ⊢ |((ip 0) (cell (input t) h y x)) (cell X l y1 x1 - cell (ten (words ρ) (foId b)) l y1 x1)| ≤ …
  exact abs_rows F (F.input_lt ht) z.1 _ _ _ _ _ (N.cell z.2 ..)

lemma dn_end (e : foJob c = job) (hs : s ≤ foTwo c) (l : foId (foLast c s) < opT) (z : h < fmLegs (opFmt (foId (foLast c s)))) (f u g v y x) :
    dn f u g v (cell (ten (words ρ) (foId (foLast c s))) h y x) ≤ foEndNorm c s f u g v h y x := by
  simp only [foEndNorm]
  grw [dn, ten, F.cell_dense l z, ← sum_filter, wn_sum]
  refine sum_le_sum fun m hm => ?_
  --> m : ℕ
  --> hm : m ∈ {n ∈ range (fmAt (opFmt (foId (foLast c s))) h (↑x + 1) - fmAt (opFmt (foId (foLast c s))) h ↑x) | fmRow (fmAt (opFmt (foId (foLast c s))) h ↑x + n) = ↑y}
  --> ⊢ (long)
  have := F.den_pos l
  --> this : 0 < opDen (foId (foLast c s))  ⊢ (long)
  grw [wn_smul, block_kept, wn_smul, wn_sum, abs_inv, abs_of_pos this, inv_mul_eq_div]
  gcongr with p hp
  --> p : ℕ;  hp : p ∈ range (opDigits (foId (foLast c s)) - opCut (foId (foLast c s)))  ⊢ (long)
  rw [ite_eq_right_iff.2 fun ⟨a, b, c, d⟩ => by
    --> e : foJob c✝ = job;  hs : s ≤ foTwo c✝;  l : foId (foLast c✝ s) < opT
    --> z : h < fmLegs (opFmt (foId (foLast c✝ s)))
    --> hm : m ∈ {n ∈ range (fmAt (opFmt (foId (foLast c✝ s))) h (↑x + 1) - fmAt (opFmt (foId (foLast c✝ s))) h ↑x) | fmRow (fmAt (opFmt (foId (foLast c✝ s))) h ↑x + n) = ↑y}
    --> this : 0 < opDen (foId (foLast c✝ s))
    --> hp : p ∈ range (opDigits (foId (foLast c✝ s)) - opCut (foId (foLast c✝ s)))
    --> x✝ : f = foKind c✝ 0 (fmBlk (fmAt (opFmt (foId (foLast c✝ s))) h ↑x + m)) ∧ g = foKind c✝ 1 (fmBlk (fmAt (opFmt (foId (foLast c✝ s))) h ↑x + m)) ∧ u = f ∧ v = g
    --> a : f = foKind c✝ 0 (fmBlk (fmAt (opFmt (foId (foLast c✝ s))) h ↑x + m))
    --> b : g = foKind c✝ 1 (fmBlk (fmAt (opFmt (foId (foLast c✝ s))) h ↑x + m));  c : u = f;  d : v = g
    --> ⊢ foStored c✝ s (fmBlk (fmAt (opFmt (foId (foLast c✝ s))) h ↑x + m)) p = foSquares f u g v (foId (foLast c✝ s)) (fmBlk (fmAt (opFmt (foId (foLast c✝ s))) h ↑x + m)) (opCut (foId (foLast c✝ s)) + p)
    subst a b c d; /-> c : ℕ;  e : foJob c = job;  hs : s ≤ foTwo c;  l : foId (foLast c s) < opT;  z : h < fmLegs (opFmt (foId (foLast c s)));  hm : m ∈ {n ∈ range (fmAt (opFmt (foId (foLast c s))) h (↑x + 1) - fmAt (opFmt (foId (foLast c s))) h ↑x) | fmRow (fmAt (opFmt (foId (foLast c s))) h ↑x + n) = ↑y};  this : 0 < opDen (foId (foLast c s));  hp : p ∈ range (opDigits (foId (foLast c s)) - opCut (foId (foLast c s)))  ⊢ (long) -/ exact if_pos ⟨e, hs, (F.fits l z x (mem_filter.1 hm).1).2.1, Nat.add_lt_of_lt_sub' (mem_range.1 hp)⟩]
  --> ⊢ wn (foDual f u) (foDual g v) (opPlace (foId (foLast c s)) (opCut (foId (foLast c s)) + p) • plane (words ρ) (foId (foLast c s)) (fmBlk (fmAt (opFmt (foId (foLast c s))) h ↑x + m)) (opCut (foId (foLast c s)) + p)) ≤ opPlace (foId (foLast c s)) (opCut (foId (foLast c s)) + p) * foSquares f u g v (foId (foLast c s)) (fmBlk (fmAt (opFmt (foId (foLast c s))) h ↑x + m)) (opCut (foId (foLast c s)) + p)
  simp only [wn_smul, abs_of_nonneg (opPlace_nonneg ..), foSquares, sum_min_fin]
  simp only [wn_eq, mul_sum, ite_sum_zero, plane, digit, words, foDigit_eq, of_apply, le_self_add, if_true]
  apply le_of_eq; congr! 4
  --> x✝¹ : Fin opM;  a✝¹ : x✝¹ ∈ univ;  x✝ : Fin opM;  a✝ : x✝ ∈ univ  ⊢ (long)
  split_ifs <;> push_cast <;> ring

section
variable {Y Z : Ten Bond} (M : Near (words ρ) (foLast c 0) Y) (N : Near (words ρ) (foLast c (foTwo c)) Z) (e : foJob c = job)

abbrev lastTen (ρ : Rnd) (c s : ℕ) := ten (words ρ) (foId (foLast c s))
abbrev lastErr (ρ : Rnd) (c s : ℕ) (X : Ten Bond) := moved c s (portion (fmLegs (opFmt (foId (foLast c s)))) (X - lastTen ρ c s))

include M N e

lemma foEnd_spec {y x y1 x1 : Fin opS} (hh : foBack c 0 h y x = 1) (hl : foBack c (foTwo c) l x1 y1 = 1) :
    let C (Y Z) := crossed c Y Z h y x l y1 x1
    let T := lastTen ρ c
    foEnd c 0 h y x l y1 x1 = C (T 0) (T (foTwo c)) ∧ Geo (C Y (T (foTwo c)) - C (T 0) (T (foTwo c))) (foEnd c 1 h y x l y1 x1) (lastErr ρ c 0 Y h y x) ∧
      Geo (C Y Z - C Y (T (foTwo c))) (foEnd c 2 h y x l y1 x1) (lastErr ρ c (foTwo c) Z l x1 y1) := by
  replace hh := (Strip.of_flag hh).1
  --> hh : foPos c 0 0 0 h ↑y ↑x < fmLegs (opFmt (foId (foLast c 0)))
  replace hl := (Strip.of_flag hl).1
  --> hl : foPos c (foTwo c) 0 0 l ↑x1 ↑y1 < fmLegs (opFmt (foId (foLast c (foTwo c))))
  have p (e s h y x) : foPos c s 0 (e + 1) h y x = spot c s e h y x := rfl
  simp only [foEnd, foCross, crossed, moved, lastErr, lastTen, foVar, if_true, if_false, Nat.reduceEqDiff, ← mul_sub, p 0, p 1]
  refine ⟨by rw [foValue_eq (ρ := ρ) F M.1 N.1 N.2.1 hh hl], ?_, ?_⟩ <;> refine geo_of (foV_pos ..).le (portion_nonneg ..) ?_ _ <;> rw [← wn_portion, cell_sub]
  · rw [ip_geared, ip_geared _ _ (cell (ten _ (foId (foLast c 0))) _ _ _), ← map_sub]
    exact (abs_ip ..).trans (mul_le_mul_of_nonneg_right (dn_end F e le_rfl N.1 hl ..) (wn_nonneg _))
  rw [← map_sub, ← add_sub_cancel (moved c 0 (cell (lastTen ρ c 0)) h y x) (cell Y _ _ _)]
  refine (abs_ip ..).trans (mul_le_mul_of_nonneg_right ((wn_add ..).trans (add_le_add (dn_end F e (Nat.zero_le _) M.1 hh ..) ?_)) (wn_nonneg _))
  exact (dn_le ..).trans (mul_le_mul_of_nonneg_left (M.cell hh ..) (by unfold foRatio; /-> ⊢ 0 ≤ √√√(∑ j ∈ range opM, |foDual (foT (if Strip.skWidth (c / 2) % 2 < c % 2 then ↑x1 else ↑y)) (foT ↑(spot c (foTwo c) 1 l ↑x1 ↑y1)) j / ↑(foD (foT ↑(spot c 0 0 h ↑y ↑x)) j)| ^ 8) * √√√(∑ j ∈ range opM, |foDual (foT (if Strip.skWidth (c / 2) % 2 < c % 2 then ↑y else if foTwo c = 0 then ↑x1 else ↑x)) (foT ↑(spot c (foTwo c) 0 l ↑x1 ↑y1)) j / ↑(foD (foT ↑(spot c 0 1 h ↑y ↑x)) j)| ^ 8) -/ positivity))

lemma near_crossed (W : NetsFacts) (hc : c < 4) : |comb id (12 * (c % 2) + 7) (crossed c Y Z) - foPairing c 0 1 (12 * (c % 2) + 7) 0 0| ≤
    foErr (foLast c 0) * √(foPairing c 1 1 (12 * (c % 2) + 7) 0 0) + foErr (foLast c (foTwo c)) * √(foPairing c 2 1 (12 * (c % 2) + 7) 0 0) := by
  have B (s hs h) (l : h < Strip.stK (c % 2)) (y x : Fin opS) := (W.2.2.2 c hc).2.2.2 s hs h (by rwa [(end_dim _).1]) y y.2 x x.2
  --> B : ∀ s < 2, ∀ h < Strip.stK (c % 2), ∀ (y x : Fin opS), foBack c (if s = 0 then 0 else foTwo c) h ↑y ↑x = 1 ∧ ∑ k ∈ range 3, foLine (c % 2) s k 0 ↑y * (foLine (c % 2) s k 1 h * foLine (c % 2) s k 2 ↑x) ≤ 1
  have L (s) (hs : s < 2) (g) (p : ∀ h y x, 0 ≤ g h y x) : _ ≤ total (Strip.stK (c % 2)) g := (comb_lines (c % 2) s g).trans_le
    (sum_le_sum fun h l => sum_le_sum fun y _ => sum_le_sum fun x _ => mul_le_of_le_one_left (p ..) (B s hs h (mem_range.1 l) y x).2)
  --> L : ∀ s < 2, ∀ (g : ℕ → Fin opS → Fin opS → ℝ), (∀ (h : ℕ) (y x : Fin opS), 0 ≤ g h y x) → (comb abs (12 * (c % 2) + 7) fun h y x l y1 x1 => if s = 0 then g h y x else g l y1 x1) ≤ total (Strip.stK (c % 2)) g
  have S (h y x l y1 x1 hh hl) := foEnd_spec F M N e (B 0 two_pos h hh y x).1 (B 1 one_lt_two l hl x1 y1).1
  simp only [foPairing_eq, foPair, if_true, if_false, Nat.reduceEqDiff]
  --> ⊢ |… - comb (fun x => x) (12 * (c % 2) + 7) fun h y x l y1 x1 => foEnd c 0 h (↑y) (↑x) l ↑y1 ↑x1| ≤ foErr (foLast c 0) * √(comb (fun x => |x|) (12 * (c % 2) + 7) fun h y x l y1 x1 => foEnd c 1 h (↑y) (↑x) l ↑y1 ↑x1) + foErr (foLast c (foTwo c)) * √(comb (fun x => |x|) (12 * (c % 2) + 7) fun h y x l y1 x1 => foEnd c 2 h (↑y) (↑x) l ↑y1 ↑x1)
  rw [← Function.id_def, comb_congr _ fun h y x l y1 x1 a b => (S h y x l y1 x1 a b).1]
  --> ⊢ |… - comb id (12 * (c % 2) + 7) fun h y x l y1 x1 => (fun Y Z => crossed c Y Z h y x l y1 x1) (lastTen ρ c 0) (lastTen ρ c (foTwo c))| ≤ …
  have a := (L 0 two_pos (lastErr ρ c 0 Y) fun _ _ _ => portion_nonneg ..).trans (total_moved portion_nonneg fun h l y x => (B 0 two_pos h l y x).1)
  --> a : (comb abs (12 * (c % 2) + 7) fun h y x l y1 x1 => if 0 = 0 then lastErr ρ c 0 Y h y x else lastErr ρ c 0 Y l y1 x1) ≤ total (fmLegs (opFmt (foId (foLast c 0)))) (portion (fmLegs (opFmt (foId (foLast c 0)))) (Y - lastTen ρ c 0))
  have b := (L 1 one_lt_two (fun h y x => lastErr ρ c (foTwo c) Z h x y) fun _ _ _ => portion_nonneg ..).trans
    ((sum_congr rfl fun _ _ => sum_comm).trans_le (total_moved portion_nonneg fun h l y x => (B 1 one_lt_two h l y x).1))
  --> b : (comb abs (12 * (c % 2) + 7) fun h y x l y1 x1 => if 1 = 0 then lastErr ρ c (foTwo c) Z h x y else lastErr ρ c (foTwo c) Z l x1 y1) ≤ total (fmLegs (opFmt (foId (foLast c (foTwo c))))) (portion (fmLegs (opFmt (foId (foLast c (foTwo c))))) (Z - lastTen ρ c (foTwo c)))
  refine ((abs_sub_le _ (comb id (12 * (c % 2) + 7) (crossed c Y (lastTen ρ c (foTwo c)))) _).trans_eq (add_comm ..)).trans
    (add_le_add (cauchy_comb ?_ ((Real.sqrt_le_sqrt a).trans M.2.2.2)) (cauchy_comb ?_ ((Real.sqrt_le_sqrt b).trans N.2.2.2))) <;>
    simp only [mem_range, end_dim] <;> intro h y x l y1 x1 a b
  --> h : ℕ;  y x : Fin opS;  l : ℕ;  y1 x1 : Fin opS;  a : h < Strip.stK (c % 2)
  --> b : l < Strip.stK (c % 2)
  --> ⊢ Geo (crossed c Y (lastTen ρ c (foTwo c)) h y x l y1 x1 - crossed c (lastTen ρ c 0) (lastTen ρ c (foTwo c)) h y x l y1 x1) (foEnd c 1 h (↑y) (↑x) l ↑y1 ↑x1) (if True then lastErr ρ c 0 Y h y x else lastErr ρ c 0 Y l y1 x1)
  exacts [(S h y x l y1 x1 a b).2.1, (S h y x l y1 x1 a b).2.2]
end

variable [Strip.Checked] (C : Strip.MoveFacts)
include C

lemma endPair_eq (hc : c < 4) : endPair (12 * (c % 2) + 7) (ending c 0) (ending c (foTwo c)) =
    comb id (12 * (c % 2) + 7) (crossed c (bare c 0 (foLen c 0)) (bare c (foTwo c) (foLen c (foTwo c)))) := by
  refine comb_congr _ fun h y x l y1 x1 hh hl => ?_
  --> h : ℕ;  y x : Fin opS;  l : ℕ;  y1 x1 : Fin opS;  hh : h < Strip.stK (c % 2)
  --> hl : l < Strip.stK (c % 2)
  --> ⊢ ((ip 1) (cell (ending c 0) h y x)) (cell (ending c (foTwo c)) l x1 y1) = crossed c (bare c 0 (foLen c 0)) … h y x l y1 x1
  have k {X Y : Ten Bond} {h} (e : X h = Y h) : cell X h = cell Y h := by unfold cell; /-> ⊢ (fun y x => of fun j i => X h (y, j) (x, i)) = fun y x => of fun j i => Y h (y, j) (x, i) -/ rw [e]
  have m (f g A B) (u v : ℝ) : ip 1 (u • geared f 0 A) (v • geared g 0 B) = u * v * ip 1 (geared f g A) B := by
    simp only [ip_one, mul_sum, Matrix.smul_apply, geared_apply, smul_eq_mul, show ∀ j, foGain 0 j = 1 from fun _ => rfl]
    --> ⊢ ∑ x, ∑ x_1, u * (foGain f ↑x_1 * (A x_1 x * 1)) * (v * (foGain g ↑x * (B x x_1 * 1))) = ∑ x, ∑ i, u * v * (foGain f ↑i * (A i x * foGain g ↑x) * B x i)
    congr! 2; /-> x✝¹ : Fin opM;  a✝¹ : x✝¹ ∈ univ;  x✝ : Fin opM;  a✝ : x✝ ∈ univ  ⊢ u * (foGain f ↑x✝ * (A x✝ x✝¹ * 1)) * (v * (foGain g ↑x✝¹ * (B x✝¹ x✝ * 1))) = u * v * (foGain f ↑x✝ * (A x✝ x✝¹ * foGain g ↑x✝¹) * B x✝¹ x✝) -/ ring
  have z (x : Fin opS) : foBar 0 x = x := Nat.mod_eq_of_lt x.2
  obtain p | p := c.mod_two_eq_zero_or_one <;>
    simp only [crossed, moved, spot, foPos, foTwo, ← Nat.mod_add_mod c, p, Nat.reduceAdd, Nat.reduceMod, Nat.reduceSub, Nat.reduceEqDiff, if_true, if_false, z, Nat.lt_one_iff, Nat.not_lt_zero]
  --> p : c % 2 = 0
  --> ⊢ ((ip 1) (cell (ending c 0) h y x)) (cell (ending c 1) l x1 y1) = foSg 1 ↑y * foSg 1 ↑x * ((ip 1) ((geared (foT ↑y) (foT ↑x)) (cell (bare c 0 (foLen c 0)) h ⟨foBar 1 ↑y, ⋯⟩ ⟨foBar 1 ↑x, ⋯⟩))) (cell (bare c 1 (foLen c 1)) l ⟨↑x1, ⋯⟩ ⟨↑y1, ⋯⟩)
  · obtain rfl : h = 0 := Nat.lt_one_iff.1 (hh.trans_eq (if_pos p))
    --> ⊢ ((ip 1) (cell (ending c 0) 0 y x)) (cell (ending c 1) l x1 y1) = foSg 1 ↑y * foSg 1 ↑x * ((ip 1) ((geared (foT ↑y) (foT ↑x)) (cell (bare c 0 (foLen c 0)) 0 ⟨foBar 1 ↑y, ⋯⟩ ⟨foBar 1 ↑x, ⋯⟩))) …
    rw [k (ending_zero F C hc p).1, (ending_zero F C hc p).2, cell_hubs F C, map_smul]; /-> ⊢ ((foSg 1 ↑y * foSg 1 ↑x) • (ip 1) ((geared (foType 1 ↑y) (foType 1 ↑x)) (cell (bare c 0 (foLen c 0)) 0 (barred 1 y) (barred 1 x)))) (cell (bare c 1 (foLen c 1)) l x1 y1) = … -/ rfl
  --> p : c % 2 = 1  ⊢ (long)
  by_cases q : Strip.skWidth (c / 2) % 2 = 0 <;> simp only [q, if_true, if_false]
  --> q : Strip.skWidth (c / 2) % 2 = 0
  --> ⊢ ((ip 1) (cell (ending c 0) h y x)) (cell (ending c 0) l x1 y1) = foSg 1 ↑x1 * foSg 1 ↑y * ((ip 1) ((geared (foT ↑x1) (foT ↑y)) (cell (bare c 0 (foLen c 0)) (Strip.stMir 21 h) ⟨↑x, ⋯⟩ ⟨foBar 1 ↑y, ⋯⟩))) (cell (bare c 0 (foLen c 0)) (Strip.stMir 21 l) ⟨↑y1, ⋯⟩ ⟨foBar 1 ↑x1, ⋯⟩)
  · have (f g : ℕ) (A B) : ip 1 (geared f g A) B = ip 1 (geared g f Aᵀ) Bᵀ := by
      rw [ip_one, ip_one, sum_comm]; simp only [geared_apply, transpose_apply]; congr! 2; /-> x✝¹ : Fin opM;  a✝¹ : x✝¹ ∈ univ;  x✝ : Fin opM;  a✝ : x✝ ∈ univ  ⊢ foGain f ↑x✝¹ * (A x✝¹ x✝ * foGain g ↑x✝) * B x✝ x✝¹ = foGain g ↑x✝ * (A x✝¹ x✝ * foGain f ↑x✝¹) * B x✝ x✝¹ -/ ring
    rw [k (ending_even F C hc p q hh), k (ending_even F C hc p q hl), cell_hub F C, cell_hub F C, m, this, mul_comm (foSg 1 y)]; /-> ⊢ foSg 1 ↑x1 * foSg 1 ↑y * ((ip 1) ((geared (foType 1 ↑x1) (foType 1 ↑y)) (cell (fun o => (bare c 0 (foLen c 0) (Strip.stMir 21 o))ᵀ) h (barred 1 y) x)ᵀ)) (cell (fun o => (bare c 0 (foLen c 0) (Strip.stMir 21 o))ᵀ) l (barred 1 x1) y1)ᵀ = … -/ rfl
  --> q : ¬Strip.skWidth (c / 2) % 2 = 0
  --> ⊢ ((ip 1) (cell (ending c 0) h y x)) (cell (ending c 0) l x1 y1) = foSg 1 ↑y * foSg 1 ↑x1 * ((ip 1) ((geared (foT ↑y) (foT ↑x1)) (cell (bare c 0 (foLen c 0)) h ⟨foBar 1 ↑y, ⋯⟩ ⟨↑x, ⋯⟩))) (cell (bare c 0 (foLen c 0)) l ⟨foBar 1 ↑x1, ⋯⟩ ⟨↑y1, ⋯⟩)
  · rw [ending_odd F C hc two_pos q, if_pos p, show 1 - 0 - c % 2 = 0 by omega, cell_hub F C, cell_hub F C, m]; /-> ⊢ foSg 1 ↑y * foSg 1 ↑x1 * ((ip 1) ((geared (foType 1 ↑y) (foType 1 ↑x1)) (cell (bare c 0 (foLen c 0)) h (barred 1 y) x))) (cell (bare c 0 (foLen c 0)) l (barred 1 x1) y1) = … -/ rfl

variable (W : NetsFacts) (T : tab = Strip.tab)
include W

lemma hub_row (f) (X : Matrix Bond Bond ℝ) (x) : (hub f * X) (0, 0) x = X (0, 0) x := by
  rw [hub_mul F C]
  --> ⊢ foSg f ↑0 * foGain (foType f ↑0) ↑0 * X (barred f 0, 0) x = X (0, 0) x
  by_cases e : f = 0 <;> simp [e, foSg, foGain, foType, barred, foBar, foT, W.2.1, W.2.2.1]

omit F C W in
lemma coef_row {w} (b : w % 12 ≠ 7) (k) (y z : Fin opS) : y = 0 ∧ z = 0 ∨ Strip.mpsCoef w k 0 y z = 0 :=
  or_iff_not_imp_left.2 fun e => by simp [Strip.mpsCoef, b, Strip.mpsStep, Strip.tnIs_eq, e]

lemma rowPair_hub (hc : c < 4) (Y) : rowPair (12 * (c % 2) + 3) (input Strip.mpsC0) Y = 0 := by
  have a (x) : input Strip.mpsC0 0 (0, 0) x = if (0, 0) = x then 1 else 0 := mul_one (input Strip.mpsC0 0) ▸ hub_row F C W 1 1 x
  simp only [rowPair, comb, id, show Strip.wDim (12 * (c % 2) + 3) 0 = 1 by simp [Strip.wDim], sum_range_one, mul_sum]
  --> ⊢ ∑ x, ∑ x_1, ∑ x_2 ∈ range (Strip.mpsTerms (12 * (c % 2) + 3)), ∑ x_3 ∈ range (Strip.wDim (12 * (c % 2) + 3) 1), ∑ x_4, ∑ i, Strip.mpsCoef (12 * (c % 2) + 3) x_2 0 ↑x ↑x_1 * (Strip.mpsCoef (12 * (c % 2) + 3) x_2 1 0 x_3 * (Strip.mpsCoef (12 * (c % 2) + 3) x_2 2 ↑x_4 ↑i * ((ip 0) (cell (input Strip.mpsC0) 0 x x_4)) (cell Y x_3 x_1 i))) = 0
  refine sum_eq_zero fun y _ => sum_eq_zero fun z _ => sum_eq_zero fun k hk => sum_eq_zero fun l hl => sum_eq_zero fun x _ => sum_eq_zero fun u _ => ?_
  --> y : Fin opS;  x✝³ : y ∈ univ;  z : Fin opS;  x✝² : z ∈ univ;  k : ℕ
  --> hk : k ∈ range (Strip.mpsTerms (12 * (c % 2) + 3));  l : ℕ
  --> hl : l ∈ range (Strip.wDim (12 * (c % 2) + 3) 1);  x : Fin opS;  x✝¹ : x ∈ univ;  u : Fin opS
  --> x✝ : u ∈ univ
  --> ⊢ Strip.mpsCoef (12 * (c % 2) + 3) k 0 ↑y ↑z * (Strip.mpsCoef (12 * (c % 2) + 3) k 1 0 l * (Strip.mpsCoef (12 * (c % 2) + 3) k 2 ↑x ↑u * ((ip 0) (cell (input Strip.mpsC0) 0 y x)) (cell Y l z u))) = 0
  obtain e | e := coef_row (w := 12 * (c % 2) + 3) (by omega) k y z
  swap; /-> e : Strip.mpsCoef (12 * (c % 2) + 3) k 0 ↑y ↑z = 0 -/ rw [e, zero_mul]
  --> e : y = 0 ∧ z = 0
  obtain rfl | n := eq_or_ne 0 x
  --> x✝ : 0 ∈ univ
  --> ⊢ … * (… * (Strip.mpsCoef (12 * (c % 2) + 3) k 2 ↑0 ↑u * ((ip 0) (cell (input Strip.mpsC0) 0 y 0)) (cell Y l z u))) = 0
  · obtain e | e := (W.2.2.2 c hc).2.2.1 k (mem_range.1 hk) l (mem_range.1 hl) u u.2 <;> simp [e]
  --> n : 0 ≠ x
  · simp [ip_zero, cell, e, a, n]

lemma rowPair_hubs (n L t f g p q X Y) : rowPair (Strip.stAt n 2 L t) (hubs f g X) (hubs p q Y) = rowPair (Strip.stAt n 2 L t) (hubs 0 g X) (hubs 0 q Y) := by
  have a (f g X h x) : hubs f g X h (0, 0) x = (X h * (hub g)ᵀ) (0, 0) x := by rw [hubs, mul_assoc, hub_row F C W]
  have b : Strip.stAt n 2 L t % 12 ≠ 7 := by unfold Strip.stAt; /-> ⊢ (12 * n + if 2 = 1 then if t = 0 then 4 else 6 - t % 2 else if t = 0 then 0 else if L % 2 = 0 ∧ L ≤ t then 3 else if t % 2 = 0 then 2 else if 2 = 0 then 1 else 6) % 12 ≠ 7 -/ split_ifs <;> omega
  unfold rowPair comb
  refine sum_congr rfl fun y _ => sum_congr rfl fun z _ => sum_congr rfl fun k _ => ?_
  --> y : Fin opS;  x✝² : y ∈ univ;  z : Fin opS;  x✝¹ : z ∈ univ;  k : ℕ
  --> x✝ : k ∈ range (Strip.mpsTerms (Strip.stAt n 2 L t))  ⊢ (long)
  obtain e | e := coef_row b k y z
  --> e : y = 0 ∧ z = 0  ⊢ (long)
  · simp only [e, ip_zero, cell, of_apply, a]
  --> e : Strip.mpsCoef (Strip.stAt n 2 L t) k 0 ↑y ↑z = 0  ⊢ (long)
  · simp only [e, id, zero_mul]

include E T

lemma near_energy (V : Valid job ρ (words ρ)) (ok : foOk = 1) (hc : c < 4) (e : foJob c = job) :
    |Strip.energy (c / 2) (c % 2) - foMid c| ≤ foRad c := by
  obtain ⟨hj, wire, -⟩ := W.2.2.2 c hc
  --> hj : foJob c < opJobs
  --> wire : ∀ s < foTwo c + 1, foId (foFirst c s) = 0 ∧ foLast c s ≤ foNodes ∧ ∀ n < foLen c s, foLink c s n (foId (foFirst c s + n + 1)) = 1
  have link (s hs t l) := Strip.of_flag ((wire s hs).2.2 t l)
  --> link : ∀ s < foTwo c + 1, ∀ t < foLen c s, jobOp (foJob c) ≤ foId (foFirst c s + t + 1) ∧ foId (foFirst c s + t + 1) < jobOp (foJob c + 1) ∧ opTab (foId (foFirst c s + t + 1)) = Strip.stAt (c % 2) 2 (Strip.skWidth (c / 2)) t ∧ opF (foId (foFirst c s + t + 1)) = foItem c s t
  have node (s) (hs : s < foTwo c + 1) (t) (l : t < foLen c s) : foNode (foFirst c s + t) = 1 :=
    (E.1.2.2 _ ((Nat.add_lt_add_left l _).trans_le (wire s hs).2.1)).resolve_left (F.ins_pos.trans_le (F.ins_le hj (link s hs t l).1)).ne'
  rw [← e] at V
  --> V : Valid (foJob c) ρ (words ρ)
  let X := Strip.state (c / 2) (c % 2)
  have two : foTwo c < 2 := Nat.mod_lt _ two_pos
  have N (s) (hs : s < foTwo c + 1) (t) (l : t ≤ foLen c s) : Near (words ρ) (foFirst c s + t) (bare c s t) := by
    induction t with
    --> l : 0 ≤ foLen c s  ⊢ Near (words ρ) (foFirst c s + 0) (bare c s 0)
    | zero => exact near_unit F E V (wire s hs).1 (le_self_add.trans (wire s hs).2.1)
    | succ t ih =>
      --> ih : t ≤ foLen c s → Near (words ρ) (foFirst c s + t) (bare c s t);  l : t + 1 ≤ foLen c s
      --> ⊢ Near (words ρ) (foFirst c s + (t + 1)) (bare c s (t + 1))
      obtain ⟨a, b, w, f⟩ := link s hs t l
      --> a : jobOp (foJob c) ≤ foId (foFirst c s + t + 1)
      --> b : foId (foFirst c s + t + 1) < jobOp (foJob c + 1)
      --> w : opTab (foId (foFirst c s + t + 1)) = Strip.stAt (c % 2) 2 (Strip.skWidth (c / 2)) t
      --> f : opF (foId (foFirst c s + t + 1)) = foItem c s t
      have := (ih (by omega)).step F E V T hj (node s hs t l) a b
      --> this : Near (words ρ) (foFirst c s + t + 1) (step (Strip.tab (opTab (foId (foFirst c s + t + 1)))) (input (opF (foId (foFirst c s + t + 1)))) (bare c s t))
      rwa [w, f] at this
  let S (s) := ∑ t ∈ range (foLen c s), rowPair (Strip.stAt (c % 2) 2 (Strip.skWidth (c / 2)) t) (input (Strip.mpsItem (c / 2) (c % 2) s t)) (X s t)
  have R (s) (hs : s < foTwo c + 1) : |S s - foSteps c 0 s| ≤ foSteps c 1 s := near_sum fun t l => by
    --> s : ℕ;  hs : s < foTwo c + 1;  t : ℕ;  l : t ∈ range (foLen c s)
    --> ⊢ |rowPair (Strip.stAt (c % 2) 2 (Strip.skWidth (c / 2)) t) (input (Strip.mpsItem (c / 2) (c % 2) s t)) (X s t) - foPairing c 0 0 (opTab (foId (foFirst c s + t + 1))) (opF (foId (foFirst c s + t + 1))) (foFirst c s + t)| ≤ foPairing c 1 0 (opTab (foId (foFirst c s + t + 1))) (opF (foId (foFirst c s + t + 1))) (foFirst c s + t)
    rw [mem_range] at l
    --> l : t < foLen c s
    obtain ⟨-, -, w, f⟩ := link s hs t l
    --> w : opTab (foId (foFirst c s + t + 1)) = Strip.stAt (c % 2) 2 (Strip.skWidth (c / 2)) t
    --> f : opF (foId (foFirst c s + t + 1)) = foItem c s t
    have i := (Strip.of_flag (node s hs t l)).2.2.1
    --> i : opF (foId (foFirst c s + t + 1)) < opIns
    unfold X
    --> ⊢ |rowPair … … (Strip.state (c / 2) (c % 2) s t) - …| ≤ …
    rw [item_eq F C hc (by omega) l, state_eq F C hc (by omega) l.le, rowPair_hubs F C W, foHub_zero (s := s) (by omega), hubs_zero, hubs_zero, ← w, ← f]
    --> ⊢ |rowPair … (input (opF (foId (foFirst c s + t + 1)))) (bare c s t) - foPairing c 0 0 … (opF (foId (foFirst c s + t + 1))) (foFirst c s + t)| ≤ foPairing c 1 0 (opTab (foId (foFirst c s + t + 1))) (opF (foId (foFirst c s + t + 1))) (foFirst c s + t)
    exact near_rowPair F (N s hs t l.le) i (V.ten_input i) ..
  have o := (Strip.of_flag ok c hc).resolve_left (· e)
  --> o : foMiss c ≤ foRad c
  have z (e) : (if foTwo c = 0 then foSteps c e 0 else foSteps c e (foTwo c)) = foSteps c e (foTwo c) := by simp +contextual
  simp only [foMiss, foTotal, z, if_true, one_ne_zero, if_false] at o
  --> o : |foSteps c 0 0 + foSteps c 0 (foTwo c) + foPairing c 0 1 (12 * (c % 2) + 7) 0 0 - foMid c| + (foSteps c 1 0 + foSteps c 1 (foTwo c) + (foErr (foLast c 0) * √(foPairing c 1 1 (12 * (c % 2) + 7) 0 0) + foErr (foLast c (foTwo c)) * √(foPairing c 2 1 (12 * (c % 2) + 7) 0 0))) ≤ foRad c
  grw [← o, ← R 0 (by omega), ← R _ (by omega), ← near_crossed F (N 0 (by omega) _ le_rfl) (N _ (by omega) _ le_rfl) e W hc, ← endPair_eq F C hc, ← abs_add_three, ← abs_add_le]
  --> ⊢ … ≤ |foSteps c 0 0 + foSteps c 0 (foTwo c) + foPairing c 0 1 (12 * (c % 2) + 7) 0 0 - foMid c + (S 0 - foSteps c 0 0 + (S (foTwo c) - foSteps c 0 (foTwo c)) + (endPair (12 * (c % 2) + 7) (ending c 0) (ending c (foTwo c)) - foPairing c 0 1 (12 * (c % 2) + 7) 0 0))|
  refine le_of_eq (congrArg _ ?_)
  --> ⊢ Strip.energy (c / 2) (c % 2) - foMid c = foSteps c 0 0 + foSteps c 0 (foTwo c) + foPairing c 0 1 (12 * (c % 2) + 7) 0 0 - foMid c + (S 0 - foSteps c 0 0 + (S (foTwo c) - foSteps c 0 (foTwo c)) + (endPair (12 * (c % 2) + 7) (ending c 0) (ending c (foTwo c)) - foPairing c 0 1 (12 * (c % 2) + 7) 0 0))
  have all (s) : S s = _ := sum_subset (range_mono (foLen_le c s)) fun t l a => by
    --> s t : ℕ;  l : t ∈ range (Strip.mpsLen (c / 2) (c % 2) s);  a : t ∉ range (foLen c s)
    --> ⊢ rowPair (Strip.stAt (c % 2) 2 (Strip.skWidth (c / 2)) t) (input (Strip.mpsItem (c / 2) (c % 2) s t)) (X s t) = 0
    simp only [at_hub F C hc (not_lt.1 (mt mem_range.2 a)) (mem_range.1 l), rowPair_hub F C W hc]
  --> all : ∀ (s : ℕ), S s = ∑ x ∈ range (Strip.mpsLen (c / 2) (c % 2) s), rowPair (Strip.stAt (c % 2) 2 (Strip.skWidth (c / 2)) x) (input (Strip.mpsItem (c / 2) (c % 2) s x)) (X s x)
  simp only [Strip.energy, sum_range_succ, sum_range_zero, all, X, ending, rowPair, endPair, ip_zero, ip_one, foTwo, Strip.stepEnergy, Strip.endEnergy, comb_id, cell, of_apply]
  rw [Nat.add_mod]
  obtain p | p := Nat.mod_two_eq_zero_or_one c <;> simp only [p, Nat.reduceMod, Nat.reduceAdd, Strip.state, Strip.mpsLen, Strip.mpsItem, if_true] <;> ring

omit [Run] in
theorem energy_bound (P : ∀ job < opJobs, Ran (fun _ => foOk) job) {w} (hw : w < 2) :
    |Strip.energy w 1 - Strip.energy w 0 - foCentre w| ≤ foRadius w := by
  have B (n) (hn : n < 2) : |Strip.energy w n - foMid (2 * w + n)| ≤ foRad (2 * w + n) := by
    obtain ⟨R, e, V, ok⟩ := P _ (W.2.2.2 (2 * w + n) (by omega)).1
    --> R : Run;  e : job = foJob (2 * w + n);  V : Valid job rnd (words rnd);  ok : (fun x => foOk) R = 1
    convert near_energy F E C W T V ok (by omega) e.symm <;> omega
  grw [foRadius, foCentre, ← B 1 one_lt_two, ← add_zero (2 * w), ← B 0 two_pos, ← abs_sub, sub_sub_sub_comm]

end
end Ops

end

section -- Sketch.Spread


/-! Spread variables, and the small-ball inequality for a matrix of them. All probability is finite averaging. -/
namespace Sketch
noncomputable section
open Finset Real
open scoped BigOperators

/-- Adding `ξ` flattens Gaussians like the heat flow for time `b` in dimension `2h`, down to the scale `u0`;
at that scale it has no atom above `fl`. -/
def Spread {B : Type} [Fintype B] (h b u0 fl : ℝ) (ξ : B → ℝ) : Prop :=
  (∀ u, u0 ≤ u → ∀ y, 𝔼 v, exp (-(y + ξ v) ^ 2 / u) ≤ (u / (u + b)) ^ h * exp (-y ^ 2 / (u + b))) ∧
  ∀ y, 𝔼 v, exp (-(y + ξ v) ^ 2 / u0) ≤ fl

abbrev Form (V : Type) [AddCommGroup V] [Module ℝ V] := LinearMap.BilinForm ℝ V

variable {V : Type} [AddCommGroup V] [Module ℝ V]

def sq2 (q : Form V) (v : V) : ℝ := q v v
def Pos (q : Form V) : Prop := ∀ v, 0 ≤ sq2 q v

lemma sq2_smul {b : ℝ} (q : Form V) (v : V) : sq2 q (b • v) = b ^ 2 * sq2 q v := by rw [sq2, LinearMap.map_smul₂, map_smul, sq, mul_assoc]; /-> ⊢ b • b • (q v) v = b * (b * sq2 q v) -/ rfl

lemma Pos.line {q : Form V} (hq : Pos q) (y β : V) :
    ∃ t s, 0 ≤ s ∧ ∀ z : ℝ, sq2 q (y + z • β) = sq2 q β * (t + z) ^ 2 + s := by
  have e (z : ℝ) : sq2 q (y + z • β) = sq2 q β * (z * z) + (q y β + q β y) * z + sq2 q y := by
    simp only [sq2, map_add, map_smul, LinearMap.add_apply, LinearMap.smul_apply, smul_eq_mul]; /-> ⊢ (q y) y + z * (q β) y + z * ((q y) β + z * (q β) β) = (q β) β * (z * z) + ((q y) β + (q β) y) * z + (q y) y -/ ring
  obtain ⟨t, ht⟩ : ∃ t, q y β + q β y = 2 * sq2 q β * t := by
    by_cases h : sq2 q β = 0
    --> h : sq2 q β = 0
    · have := discrim_le_zero fun z => e z ▸ hq (y + z • β)
      --> this : discrim (sq2 q β) ((q y) β + (q β) y) (sq2 q y) ≤ 0
      simpa [discrim, h] using this
    --> h : ¬sq2 q β = 0
    · exact ⟨_, (mul_div_cancel₀ _ (by positivity)).symm⟩
  exact ⟨t, _, hq (y + (-t) • β), fun z => by rw [e, e, ht]; /-> z : ℝ  ⊢ sq2 q β * (z * z) + 2 * sq2 q β * t * z + sq2 q y = sq2 q β * (t + z) ^ 2 + (sq2 q β * (-t * -t) + 2 * sq2 q β * t * -t + sq2 q y) -/ ring⟩

lemma exp_div_mono {x u u' : ℝ} (hx : 0 ≤ x) (hu : 0 < u) (h : u ≤ u') : exp (-x / u) ≤ exp (-x / u') := by
  rw [neg_div, neg_div]; /-> ⊢ rexp (-(x / u)) ≤ rexp (-(x / u')) -/ gcongr

section indep
variable {ι B α : Type} [Fintype ι] [DecidableEq ι] [Fintype B] [Nonempty B]

lemma expect_indep (S : Set ι) (g : (ι → B) → (ι → B) → ℝ)
    (h1 : ∀ ω', DependsOn (g · ω') S) (h2 : ∀ ω, DependsOn (g ω) Sᶜ) :
    𝔼 ω, g ω ω = 𝔼 ω, 𝔼 ω', g ω ω' := by
  classical
  rw [← expect_product', ← expect_congr rfl fun ω _ => Fintype.expect_const (ι := ι → B) (g ω ω), ← expect_product']
  --> ⊢ 𝔼 i ∈ univ ×ˢ univ, g i.1 i.1 = 𝔼 i ∈ univ ×ˢ univ, g i.1 i.2
  refine (Fintype.expect_bijective (fun p => (S.piecewise p.1 p.2, S.piecewise p.2 p.1))
    (Function.Involutive.bijective fun p => ?_) _ _ fun p => ?_).symm
  --> p : (ι → B) × (ι → B)
  --> ⊢ (S.piecewise (S.piecewise p.1 p.2, S.piecewise p.2 p.1).1 (S.piecewise p.1 p.2, S.piecewise p.2 p.1).2, S.piecewise (S.piecewise p.1 p.2, S.piecewise p.2 p.1).2 (S.piecewise p.1 p.2, S.piecewise p.2 p.1).1) = p
  · ext i <;> by_cases h : i ∈ S <;> simp [h]
  --> p : (ι → B) × (ι → B)
  --> ⊢ g p.1 p.2 = g (S.piecewise p.1 p.2, S.piecewise p.2 p.1).1 (S.piecewise p.1 p.2, S.piecewise p.2 p.1).1
  · exact (h1 _ fun i h => by simp [h]).trans (h2 _ fun i (h : i ∉ S) => by simp [h])

lemma expect_fresh (c : ι) (g : (ι → B) → B → ℝ) (h : ∀ v, DependsOn (g · v) {c}ᶜ) :
    𝔼 ω, g ω (ω c) = 𝔼 ω, 𝔼 v, g ω v := by
  refine (expect_indep {c}ᶜ (fun ω ω' => g ω (ω' c)) (fun _ => h _) fun ω _ _ e => congrArg _ (e c (by simp))).trans
    (expect_congr rfl fun ω _ => ?_)
  --> ω : ι → B;  x✝ : ω ∈ univ  ⊢ 𝔼 ω', g ω (ω' c) = 𝔼 v, g ω v
  rw [Fintype.expect_equiv (Equiv.funSplitAt c B) (fun ω' => g ω (ω' c)) (fun p => g ω p.1) fun _ => rfl,
    ← univ_product_univ, expect_product]
  --> ⊢ 𝔼 i, 𝔼 j, g ω (i, j).1 = 𝔼 v, g ω v
  simp only [Fintype.expect_const]

lemma expect_prod (tm : ι → α) (s : Finset α) (f : α → (ι → B) → ℝ)
    (h : ∀ r ∈ s, DependsOn (f r) {i | tm i = r}) : 𝔼 ω, ∏ r ∈ s, f r ω = ∏ r ∈ s, 𝔼 ω, f r ω := by
  induction s using cons_induction with
  --> h : ∀ r ∈ ∅, DependsOn (f r) {i | tm i = r}  ⊢ 𝔼 ω, ∏ r ∈ ∅, f r ω = ∏ r ∈ ∅, 𝔼 ω, f r ω
  | empty => simp
  | cons a s ha ih =>
    --> a : α;  ha : a ∉ s
    --> ih : (∀ r ∈ s, DependsOn (f r) {i | tm i = r}) → 𝔼 ω, ∏ r ∈ s, f r ω = ∏ r ∈ s, 𝔼 ω, f r ω
    --> h : ∀ r ∈ cons a s ha, DependsOn (f r) {i | tm i = r}
    --> ⊢ 𝔼 ω, ∏ r ∈ cons a s ha, f r ω = ∏ r ∈ cons a s ha, 𝔼 ω, f r ω
    rw [forall_mem_cons] at h
    --> h : DependsOn (f a) {i | tm i = a} ∧ ∀ x ∈ s, DependsOn (f x) {i | tm i = x}
    simp only [prod_cons, ← ih h.2, Fintype.expect_mul_expect]
    --> ⊢ 𝔼 i, f a i * ∏ r ∈ s, f r i = 𝔼 i, 𝔼 j, f a i * ∏ r ∈ s, f r j
    exact expect_indep {i | tm i = a} (fun ω ω' => f a ω * ∏ r ∈ s, f r ω') (fun _ _ _ e => congrArg (· * _) (h.1 e))
      fun _ _ _ e => congrArg _ (prod_congr rfl fun r hr => h.2 r hr fun i hi => e i fun hj => ha (hj ▸ hi ▸ hr))

variable {h b u0 fl u : ℝ} {q : Form V}

lemma Spread.heat {ξ : B → ℝ} (H : Spread h b u0 fl ξ) (hb : 0 ≤ b) (hq : Pos q) (y β : V) (hu : 0 < u)
    (h0 : u0 * sq2 q β ≤ u) :
    𝔼 v, exp (-sq2 q (y + ξ v • β) / u) ≤ (u / (u + b * sq2 q β)) ^ h * exp (-sq2 q y / (u + b * sq2 q β)) := by
  obtain ⟨t, s, hs, e⟩ := hq.line y β
  --> t s : ℝ;  hs : 0 ≤ s;  e : ∀ (z : ℝ), sq2 q (y + z • β) = sq2 q β * (t + z) ^ 2 + s
  have e0 := e 0
  --> e0 : sq2 q (y + 0 • β) = sq2 q β * (t + 0) ^ 2 + s
  simp only [zero_smul, add_zero] at e0
  --> e0 : sq2 q y = sq2 q β * t ^ 2 + s
  simp only [e, e0]
  --> ⊢ 𝔼 i, rexp (-(sq2 q β * (t + ξ i) ^ 2 + s) / u) ≤ (u / (u + b * sq2 q β)) ^ h * rexp (-(sq2 q β * t ^ 2 + s) / (u + b * sq2 q β))
  obtain hn | hn := (hq β).eq_or_lt
  --> hn : 0 = sq2 q β
  · simp [← hn, hu.ne']
  --> hn : 0 < sq2 q β
  generalize sq2 q β = n at *
  --> n : ℝ;  h0 : u0 * n ≤ u;  e : ∀ (z : ℝ), sq2 q (y + z • β) = n * (t + z) ^ 2 + s
  --> e0 : sq2 q y = n * t ^ 2 + s;  hn : 0 < n
  --> ⊢ 𝔼 i, rexp (-(n * (t + ξ i) ^ 2 + s) / u) ≤ (u / (u + b * n)) ^ h * rexp (-(n * t ^ 2 + s) / (u + b * n))
  have k (x u : ℝ) : exp (-(n * x + s) / u) = exp (-x / (u / n)) * exp (-s / u) := by
    rw [← exp_add, div_div_eq_mul_div]; /-> ⊢ rexp (-(n * x + s) / u) = rexp (-x * n / u + -s / u) -/ ring_nf
  have k' : (u + b * n) / n = u / n + b := by field_simp
  simp only [k, ← expect_mul, ← mul_assoc]
  --> ⊢ (𝔼 i, rexp (-(t + ξ i) ^ 2 / (u / n))) * rexp (-s / u) ≤ (u / (u + b * n)) ^ h * rexp (-t ^ 2 / ((u + b * n) / n)) * rexp (-s / (u + b * n))
  rw [← div_div_div_cancel_right₀ hn.ne' u (u + b * n), k']
  --> ⊢ … ≤ (u / n / (u / n + b)) ^ h * rexp (-t ^ 2 / (u / n + b)) * rexp (-s / (u + b * n))
  exact mul_le_mul (H.1 _ ((le_div_iff₀ hn).2 h0) t) (exp_div_mono hs hu (le_add_of_nonneg_right (by positivity)))
    (exp_nonneg _) (by positivity)

omit [Nonempty B] in
lemma Spread.small {ξ : B → ℝ} (H : Spread h b u0 fl ξ) (hq : Pos q) (y β : V) (hu : 0 < u)
    (h0 : u < u0 * sq2 q β) : 𝔼 v, exp (-sq2 q (y + ξ v • β) / u) ≤ fl := by
  obtain ⟨t, s, hs, e⟩ := hq.line y β
  --> t s : ℝ;  hs : 0 ≤ s;  e : ∀ (z : ℝ), sq2 q (y + z • β) = sq2 q β * (t + z) ^ 2 + s
  have := pos_of_mul_pos_left (hu.trans h0) (hq β)
  --> this : 0 < u0
  refine (expect_le_expect fun v _ => exp_le_exp.2 ?_).trans (H.2 t)
  --> v : B;  x✝ : v ∈ univ  ⊢ -sq2 q (y + ξ v • β) / u ≤ -(t + ξ v) ^ 2 / u0
  rw [e, div_le_div_iff₀ hu this]
  --> ⊢ -(sq2 q β * (t + ξ v) ^ 2 + s) * u0 ≤ -(t + ξ v) ^ 2 * u
  nlinarith [sq_nonneg (t + ξ v)]

omit [Module ℝ V] in
lemma expect_peel [DecidableEq α] {C : Finset α} {idx : α → ι} (hi : Set.InjOn idx C) (X : α → B → V) (y : V)
    (f : V → ℝ) {c : α} (hc : c ∈ C) : 𝔼 ω : ι → B, f (y + ∑ a ∈ C, X a (ω (idx a)))
      = 𝔼 ω : ι → B, 𝔼 v, f (y + ∑ a ∈ C.erase c, X a (ω (idx a)) + X c v) := by
  rw [← expect_fresh (idx c)]
  --> ⊢ 𝔼 ω, f (y + ∑ a ∈ C, X a (ω (idx a))) = 𝔼 ω, f (y + ∑ a ∈ C.erase c, X a (ω (idx a)) + X c (ω (idx c)))
  · simp only [add_assoc, sum_erase_add _ _ hc]
  --> ⊢ ∀ (v : B), DependsOn (fun x => f (y + ∑ a ∈ C.erase c, X a (x (idx a)) + X c v)) {idx c}ᶜ
  · intro v ω ω' e
    --> v : B;  ω ω' : (i : ι) → (fun a => B) i;  e : ∀ i ∈ {idx c}ᶜ, ω i = ω' i
    --> ⊢ … ω = (fun x => f (y + ∑ a ∈ C.erase c, X a (x (idx a)) + X c v)) ω'
    dsimp only
    --> ⊢ f (y + ∑ a ∈ C.erase c, X a (ω (idx a)) + X c v) = f (y + ∑ a ∈ C.erase c, X a (ω' (idx a)) + X c v)
    rw [sum_congr rfl fun a ha => by rw [e (idx a) (hi.ne (mem_of_mem_erase ha) hc (ne_of_mem_erase ha))]]

lemma row_heat (hb : 0 ≤ b) (hq : Pos q) (y : V) (β : α → V) {C : Finset α} {idx : α → ι} (hi : Set.InjOn idx C)
    {ξ : α → B → ℝ} (H : ∀ c ∈ C, Spread h b u0 fl (ξ c)) (hu : 0 < u) (h0 : ∀ c ∈ C, u0 * sq2 q (β c) ≤ u) :
    𝔼 ω : ι → B, exp (-sq2 q (y + ∑ c ∈ C, ξ c (ω (idx c)) • β c) / u)
      ≤ (u / (u + b * ∑ c ∈ C, sq2 q (β c))) ^ h * exp (-sq2 q y / (u + b * ∑ c ∈ C, sq2 q (β c))) := by
  classical
  induction C using Finset.induction generalizing u with
  --> hi : Set.InjOn idx ↑∅;  H : ∀ c ∈ ∅, Spread h b u0 fl (ξ c);  h0 : ∀ c ∈ ∅, u0 * sq2 q (β c) ≤ u
  --> ⊢ 𝔼 ω, rexp (-sq2 q (y + ∑ c ∈ ∅, ξ c (ω (idx c)) • β c) / u) ≤ (u / (u + b * ∑ c ∈ ∅, sq2 q (β c))) ^ h * rexp (-sq2 q y / (u + b * ∑ c ∈ ∅, sq2 q (β c)))
  | empty => simp [hu.ne']
  | insert a C ha ih =>
    --> a : α;  ha : a ∉ C
    --> ih : ∀ {u : ℝ}, Set.InjOn idx ↑C → (∀ c ∈ C, Spread h b u0 fl (ξ c)) → 0 < u → (∀ c ∈ C, u0 * sq2 q (β c) ≤ u) → 𝔼 ω, rexp (-sq2 q (y + ∑ c ∈ C, ξ c (ω (idx c)) • β c) / u) ≤ (u / (u + b * ∑ c ∈ C, sq2 q (β c))) ^ h * rexp (-sq2 q y / (u + b * ∑ c ∈ C, sq2 q (β c)))
    --> hi : Set.InjOn idx ↑(insert a C);  H : ∀ c ∈ insert a C, Spread h b u0 fl (ξ c)
    --> h0 : ∀ c ∈ insert a C, u0 * sq2 q (β c) ≤ u
    --> ⊢ 𝔼 ω, rexp (-sq2 q (y + ∑ c ∈ insert a C, ξ c (ω (idx c)) • β c) / u) ≤ (u / (u + b * ∑ c ∈ insert a C, sq2 q (β c))) ^ h * rexp (-sq2 q y / (u + b * ∑ c ∈ insert a C, sq2 q (β c)))
    rw [forall_mem_insert] at H h0
    --> H : Spread h b u0 fl (ξ a) ∧ ∀ x ∈ C, Spread h b u0 fl (ξ x)
    --> h0 : u0 * sq2 q (β a) ≤ u ∧ ∀ x ∈ C, u0 * sq2 q (β x) ≤ u
    rw [expect_peel hi (fun c v => ξ c v • β c) y (fun z => exp (-sq2 q z / u)) (mem_insert_self a C),
      erase_insert ha, sum_insert ha, mul_add, ← add_assoc]
    --> ⊢ 𝔼 ω, 𝔼 v, rexp (-sq2 q (y + ∑ a ∈ C, ξ a (ω (idx a)) • β a + ξ a v • β a) / u) ≤ (u / (u + b * sq2 q (β a) + b * ∑ x ∈ C, sq2 q (β x))) ^ h * rexp (-sq2 q y / (u + b * sq2 q (β a) + b * ∑ x ∈ C, sq2 q (β x)))
    have p1 := mul_nonneg hb (hq (β a))
    --> p1 : 0 ≤ b * sq2 q (β a)
    have p2 := mul_nonneg hb (sum_nonneg fun c (_ : c ∈ C) => hq (β c))
    --> p2 : 0 ≤ b * ∑ i ∈ C, sq2 q (β i)
    refine (expect_le_expect fun ω _ => H.1.heat hb hq _ _ hu h0.1).trans ?_
    --> ⊢ 𝔼 i, (u / (u + b * sq2 q (β a))) ^ h * rexp (-sq2 q (y + ∑ a ∈ C, ξ a (i (idx a)) • β a) / (u + b * sq2 q (β a))) ≤ …
    grw [← mul_expect, ih (hi.mono (by simp)) H.2 (by positivity) fun c hc => by linarith [h0.2 c hc], ← mul_assoc,
      ← mul_rpow (by positivity) (by positivity), div_mul_div_cancel₀ (by positivity)]

lemma block_heat {σ fl : ℕ → ℝ} (hb : ∀ r, 0 ≤ σ r) (hf : ∀ r, 0 ≤ fl r) (hq : Pos q) (R : ℕ) (y : ℕ → V) (β : α → V) {C : Finset α}
    {idx : ℕ → α → ι} {row : ι → ℕ} (hi : ∀ r < R, Set.InjOn (idx r) C ∧ ∀ c, row (idx r c) = r)
    {ξ : ℕ → α → B → ℝ} (H : ∀ r, ∀ c ∈ C, Spread h (σ r) u0 (fl r) (ξ r c)) (hu : 0 < u) : letI v r := u + σ r * ∑ c ∈ C, sq2 q (β c)
    𝔼 ω : ι → B, exp (-(∑ r ∈ range R, sq2 q (y r + ∑ c ∈ C, ξ r c (ω (idx r c)) • β c)) / u)
      ≤ ∏ r ∈ range R, (u / v r) ^ h * exp (-sq2 q (y r) / v r) + ∏ r ∈ range R, fl r := by
  have p r := mul_nonneg (hb r) (sum_nonneg fun c (_ : c ∈ C) => hq (β c))
  --> p : ∀ (r : ℕ), 0 ≤ σ r * ∑ i ∈ C, sq2 q (β i)
  simp only [← sum_neg_distrib, sum_div, exp_sum]
  --> ⊢ 𝔼 i, ∏ x ∈ range R, rexp (-sq2 q (y x + ∑ c ∈ C, ξ x c (i (idx x c)) • β c) / u) ≤ ∏ x ∈ range R, (u / (u + σ x * ∑ c ∈ C, sq2 q (β c))) ^ h * rexp (-sq2 q (y x) / (u + σ x * ∑ c ∈ C, sq2 q (β c))) + ∏ r ∈ range R, fl r
  rw [expect_prod row _ _ fun r hr ω ω' e => by simp only [e _ ((hi r (mem_range.1 hr)).2 _)]]
  --> ⊢ ∏ r ∈ range R, 𝔼 ω, rexp (-sq2 q (y r + ∑ c ∈ C, ξ r c (ω (idx r c)) • β c) / u) ≤ …
  have k {f : ℕ → (ι → B) → ℝ} {g : ℕ → ℝ} (e : ∀ r < R, 𝔼 ω, exp (f r ω) ≤ g r) :=
    prod_le_prod (fun r _ => expect_nonneg fun _ _ => exp_nonneg _) fun r hr => e r (mem_range.1 hr)
  --> k : ∀ {f : ℕ → (ι → B) → ℝ} {g : ℕ → ℝ}, (∀ r < R, 𝔼 ω, rexp (f r ω) ≤ g r) → ∏ i ∈ range R, 𝔼 i_1, rexp (f i i_1) ≤ ∏ i ∈ range R, g i
  by_cases! h0 : ∀ c ∈ C, u0 * sq2 q (β c) ≤ u
  --> h0 : ∀ c ∈ C, u0 * sq2 q (β c) ≤ u
  · exact le_add_of_le_of_nonneg (k fun r hr => row_heat (hb r) hq _ _ (hi r hr).1 (H r) hu h0) (prod_nonneg fun r _ => hf r)
  --> h0 : ∃ c ∈ C, u < u0 * sq2 q (β c)
  · classical
    obtain ⟨c, hc, h0⟩ := h0
    --> c : α;  hc : c ∈ C;  h0 : u < u0 * sq2 q (β c)
    refine le_add_of_nonneg_of_le (prod_nonneg fun r _ => by have := p r; positivity) (k fun r hr => ?_)
    --> r : ℕ;  hr : r < R  ⊢ 𝔼 ω, rexp (-sq2 q (y r + ∑ c ∈ C, ξ r c (ω (idx r c)) • β c) / u) ≤ fl r
    rw [expect_peel (hi r hr).1 (fun c v => ξ r c v • β c) _ (fun z => exp (-sq2 q z / u)) hc]
    --> ⊢ 𝔼 ω, 𝔼 v, rexp (-sq2 q (y r + ∑ a ∈ C.erase c, ξ r a (ω (idx r a)) • β a + ξ r c v • β c) / u) ≤ fl r
    exact expect_le univ_nonempty fun ω _ => (H r c hc).small hq _ _ hu h0

open MeasureTheory in
/-- `x ^ -ν` is a mixture of Gaussians. `Gamma` and the derivatives of `log` and `rpow` take a minute to replay. -/
lemma gauss_mix {ν : ℝ} (hν : 0 < ν) : let F (x : ℝ) := (Set.Ioi 0).indicator fun u : ℝ => u ^ (-ν - 1) * exp (-x / u)
    ∃ c, 0 < c ∧ ∀ {x}, 0 < x → ∫ u, F x u = x ^ (-ν) * c := by
  intro F
  --> F : ℝ → ℝ → ℝ  ⊢ ∃ c, 0 < c ∧ ∀ {x : ℝ}, 0 < x → ∫ (u : ℝ), F x u = x ^ (-ν) * c
  have m : Measurable fun u : ℝ => u ^ (-ν - 1) * exp (-1 / u) := by fun_prop
  have log' {u} (h : 0 < u) : HasDerivAt log u⁻¹ u := .of_local_left_inverse (continuousAt_log h.ne')
    ((hasDerivAt_exp _).congr_deriv (exp_log h)) h.ne' ((lt_mem_nhds h).mono fun _ => exp_log)
  have i := integrableOn_Ioi_deriv_of_nonneg' (a := 0)
    (fun u (h : 0 ≤ u) => (((log' (by positivity)).comp_add_const u (ν + 1)⁻¹).mul_const (-ν)).exp.div_const (-ν))
    (fun u (h : 0 < u) => by rw [mul_neg _⁻¹, mul_neg (exp _), neg_div_neg_eq]; /-> u : ℝ;  h : 0 < u  ⊢ 0 ≤ rexp (log (u + (ν + 1)⁻¹) * -ν) * ((u + (ν + 1)⁻¹)⁻¹ * ν) / ν -/ positivity)
    ((tendsto_exp_atBot.comp ((tendsto_log_atTop.comp (Filter.tendsto_atTop_add_const_right _ _ Filter.tendsto_id)).atTop_mul_const_of_neg
      (neg_neg_of_pos hν))).div_const _)
  --> i : IntegrableOn (fun u => rexp (log (u + (ν + 1)⁻¹) * -ν) * ((u + (ν + 1)⁻¹)⁻¹ * -ν) / -ν) (Set.Ioi 0) volume
  refine ⟨∫ u, F 1 u, (integral_pos_iff_support_of_nonneg (Set.indicator_nonneg fun u (h : 0 < u) => by positivity) ?_).2 ?_, fun {x} hx => ?_⟩
  --> ⊢ Integrable (Set.indicator (fun u => instLT.1 0 u) fun u => u ^ (-ν - 1) * rexp (-1 / u)) volume
  · refine (integrable_indicator_iff measurableSet_Ioi).2 (i.mono' m.aestronglyMeasurable
      (ae_restrict_of_forall_mem measurableSet_Ioi fun u (h : 0 < u) => ?_))
    --> u : ℝ;  h : 0 < u
    --> ⊢ ‖u ^ (-ν - 1) * rexp (-1 / u)‖ ≤ rexp (log (u + (ν + 1)⁻¹) * -ν) * ((u + (ν + 1)⁻¹)⁻¹ * -ν) / -ν
    have p : 0 < u + (ν + 1)⁻¹ := by positivity
    have := rpow_le_rpow_of_nonpos p (le_of_eq_of_le (by field_simp; ring) (mul_le_mul_of_nonneg_left (add_one_le_exp (u * (ν + 1))⁻¹) h.le))
      (by linarith : -ν - 1 ≤ 0)
    --> this : (u * rexp (u * (ν + 1))⁻¹) ^ (-ν - 1) ≤ (u + (ν + 1)⁻¹) ^ (-ν - 1)
    rw [mul_rpow h.le (exp_nonneg _), ← exp_mul, rpow_sub_one p.ne', show (u * (ν + 1))⁻¹ * (-ν - 1) = -1 / u by field_simp; ring] at this
    --> this : u ^ (-ν - 1) * rexp (-1 / u) ≤ (u + (ν + 1)⁻¹) ^ (-ν) / (u + (ν + 1)⁻¹)
    rwa [norm_of_nonneg (by positivity), ← mul_assoc, mul_div_cancel_right₀ _ (neg_ne_zero.2 hν.ne'), ← rpow_def_of_pos p]
  --> ⊢ 0 < volume (Function.support (Set.indicator (fun u => instLT.1 0 u) fun u => u ^ (-ν - 1) * rexp (-1 / u)))
  · refine lt_of_lt_of_le (by simp) (measure_mono (s := Set.Ioi 0) fun u h => Set.indicator_apply_ne_zero.2 ⟨h, ?_⟩)
    --> u : ℝ;  h : u ∈ Set.Ioi 0  ⊢ u ∈ Function.support fun u => u ^ (-ν - 1) * rexp (-1 / u)
    exact (mul_pos (rpow_pos_of_pos h _) (exp_pos _)).ne'
  --> x : ℝ;  hx : 0 < x  ⊢ ∫ (u : ℝ), F x u = x ^ (-ν) * ∫ (u : ℝ), F 1 u
  have e (u) : F x u = x ^ (-ν - 1) * F 1 (x⁻¹ * u) := by
    simp only [F, Set.indicator_apply, Set.mem_Ioi, mul_pos_iff_of_pos_left (inv_pos.2 hx), mul_ite, mul_zero]
    --> ⊢ (if 0 < u then u ^ (-ν - 1) * rexp (-x / u) else 0) = if 0 < u then x ^ (-ν - 1) * ((x⁻¹ * u) ^ (-ν - 1) * rexp (-1 / (x⁻¹ * u))) else 0
    refine if_ctx_congr .rfl (fun h => ?_) fun _ => rfl
    --> h : 0 < u
    --> ⊢ u ^ (-ν - 1) * rexp (-x / u) = x ^ (-ν - 1) * ((x⁻¹ * u) ^ (-ν - 1) * rexp (-1 / (x⁻¹ * u)))
    rw [← mul_assoc, ← mul_rpow hx.le (by positivity)]; /-> ⊢ u ^ (-ν - 1) * rexp (-x / u) = (x * (x⁻¹ * u)) ^ (-ν - 1) * rexp (-1 / (x⁻¹ * u)) -/ field_simp
  rw [funext e, integral_const_mul, ← integral_map (measurable_const_mul _).aemeasurable (m.indicator measurableSet_Ioi).aestronglyMeasurable,
    Real.map_volume_mul_left (inv_ne_zero hx.ne'), integral_smul_measure, inv_inv, abs_of_pos hx, ENNReal.toReal_ofReal hx.le, smul_eq_mul,
    ← mul_assoc, ← rpow_add_one hx.ne', sub_add_cancel]

/-- With a vector of norm `g r ^ 2 * Z` in row `r`, the mixture of the bounds in `block_heat` lies below a shift of the mixture for `Z + k * w`. -/
def Moves (h k : ℝ) (R : ℕ) (σ g : ℕ → ℝ) (ν κ : ℝ) : Prop := ∀ Z w, 0 < Z → 0 ≤ w → ∀ r, ∃ c μ, 0 ≤ c ∧ 0 < μ ∧ ∀ u, 0 < u →
  h * ∑ j ∈ range R, log (u / (u + σ j * w)) - (ν + 1) * log (u / (u + c)) - g r ^ 2 * Z / (u + σ r * w) + μ * (Z + k * w) / (u + c) ≤ κ + ν * log μ

open MeasureTheory in
lemma power_of_heat [Fintype α] {X : α → ℝ} {ν ε w k κ δ Z : ℝ} {R : ℕ} {σ g x : ℕ → ℝ} (hν : 0 < ν) (hε : 0 < ε) (hX : ∀ ω, 0 ≤ X ω)
    (hx : ∀ r, 0 ≤ x r) (hZ : 0 < Z) (eZ : ∑ r ∈ range R, x r = Z) (hw : 0 ≤ w) (hk : 0 ≤ k) (T : Moves h k R σ g ν κ)
    (H : ∀ u, 0 < u → 𝔼 ω, exp (-(ε + X ω) / u)
      ≤ exp (h * ∑ j ∈ range R, log (u / (u + σ j * w))) * exp (∑ r ∈ range R, x r * -(g r ^ 2 / (u + σ r * w))) + δ * exp (-ε / u)) :
    𝔼 ω, (ε + X ω) ^ (-ν) ≤ exp κ * (Z + k * w) ^ (-ν) + δ * ε ^ (-ν) := by
  let F (x : ℝ) := (Set.Ioi 0).indicator fun u : ℝ => u ^ (-ν - 1) * exp (-x / u)
  obtain ⟨Γ, hΓ, mix⟩ := gauss_mix hν
  --> Γ : ℝ;  hΓ : 0 < Γ
  --> mix : ∀ {x : ℝ}, 0 < x → ∫ (u : ℝ), (fun x => (Set.Ioi 0).indicator fun u => u ^ (-ν - 1) * rexp (-x / u)) x u = x ^ (-ν) * Γ
  choose c μ hc hμ T using T Z w hZ hw
  --> c μ : ℕ → ℝ;  hc : ∀ (r : ℕ), 0 ≤ c r;  hμ : ∀ (r : ℕ), 0 < μ r
  --> T : ∀ (r : ℕ) (u : ℝ), 0 < u → h * ∑ j ∈ range R, log (u / (u + σ j * w)) - (ν + 1) * log (u / (u + c r)) - g r ^ 2 * Z / (u + σ r * w) + μ r * (Z + k * w) / (u + c r) ≤ κ + ν * log (μ r)
  have e {x} (hx : 0 < x) : ∫ u, F x u = _ := mix hx
  --> e : ∀ {x : ℝ}, 0 < x → ∫ (u : ℝ), F x u = x ^ (-ν) * Γ
  have i {x} (hx : 0 < x) : Integrable (F x) := .of_integral_ne_zero (by rw [e hx]; /-> hx✝ : ∀ (r : ℕ), 0 ≤ x✝ r;  eZ : ∑ r ∈ range R, x✝ r = Z;  H : ∀ (u : ℝ), 0 < u → 𝔼 ω, rexp (-(ε + X ω) / u) ≤ … * rexp (∑ r ∈ range R, x✝ r * -(g r ^ 2 / (u + σ r * w))) + δ * rexp (-ε / u);  x : ℝ;  hx : 0 < x  ⊢ x ^ (-ν) * Γ ≠ 0 -/ positivity)
  have p ω := add_pos_of_pos_of_nonneg hε (hX ω)
  --> p : ∀ (ω : α), 0 < ε + X ω
  have p' : 0 < Z + k * w := by positivity
  have one : ∑ r ∈ range R, x r / Z = 1 := by rw [← sum_div, eZ, div_self hZ.ne']
  have i0 r (_ : r ∈ range R) := (((i (mul_pos (hμ r) p')).comp_add_right (c r)).const_mul (exp κ * μ r ^ ν)).const_mul (x r / Z)
  --> i0 : ∀ r ∈ range R, Integrable (fun x_2 => x r / Z * (rexp κ * μ r ^ ν * F (μ r * (Z + k * w)) (x_2 + c r))) volume
  have i1 := integrable_finsetSum _ i0
  --> i1 : Integrable (fun a => ∑ i ∈ range R, x i / Z * (rexp κ * μ i ^ ν * F (μ i * (Z + k * w)) (a + c i))) volume
  have i2 := (i hε).const_mul δ
  --> i2 : Integrable (fun x => δ * F ε x) volume
  have key := integral_mono ((integrable_finsetSum univ fun ω _ => i (p ω)).div_const (Fintype.card α)) (i1.add i2) fun u => by
    --> u : ℝ
    --> ⊢ (∑ i, F (ε + X i) u) / ↑(Fintype.card α) ≤ ((fun a => ∑ i ∈ range R, x i / Z * (rexp κ * μ i ^ ν * F (μ i * (Z + k * w)) (a + c i))) + fun x => δ * F ε x) u
    simp only [F, Pi.add_apply, Set.indicator_apply, Set.mem_Ioi, ← Fintype.expect_eq_sum_div_card]
    --> ⊢ (𝔼 x, if 0 < u then u ^ (-ν - 1) * rexp (-(ε + X x) / u) else 0) ≤ ∑ x_1 ∈ range R, x x_1 / Z * (rexp κ * μ x_1 ^ ν * if 0 < u + c x_1 then (u + c x_1) ^ (-ν - 1) * rexp (-(μ x_1 * (Z + k * w)) / (u + c x_1)) else 0) + δ * if 0 < u then u ^ (-ν - 1) * rexp (-ε / u) else 0
    by_cases hu : 0 < u <;> simp only [hu, if_true, if_false]
    --> hu : 0 < u  ⊢ 𝔼 i, u ^ (-ν - 1) * rexp (-(ε + X i) / u) ≤ … + δ * (u ^ (-ν - 1) * rexp (-ε / u))
    · grw [← mul_expect, H u hu, mul_add, mul_left_comm _ δ, ← mul_assoc]
      --> ⊢ u ^ (-ν - 1) * rexp (h * ∑ j ∈ range R, log (u / (u + σ j * w))) * rexp (∑ r ∈ range R, x r * -(g r ^ 2 / (u + σ r * w))) + δ * (u ^ (-ν - 1) * rexp (-ε / u)) ≤ …
      have J := convexOn_exp.map_sum_le (p := fun r => Z * -(g r ^ 2 / (u + σ r * w))) (fun r _ => div_nonneg (hx r) hZ.le) one fun _ _ => trivial
      --> J : rexp (∑ i ∈ range R, (x i / Z) • (Z * -(g i ^ 2 / (u + σ i * w)))) ≤ ∑ i ∈ range R, (x i / Z) • rexp (Z * -(g i ^ 2 / (u + σ i * w)))
      simp only [smul_eq_mul, ← mul_assoc, div_mul_cancel₀ _ hZ.ne'] at J
      --> J : rexp (∑ x_1 ∈ range R, x x_1 * -(g x_1 ^ 2 / (u + σ x_1 * w))) ≤ ∑ x_1 ∈ range R, x x_1 / Z * rexp (Z * -(g x_1 ^ 2 / (u + σ x_1 * w)))
      grw [J, mul_sum _ _ (_ * _)]
      --> ⊢ ∑ i ∈ range R, … * (x i / Z * rexp (Z * -(g i ^ 2 / (u + σ i * w)))) + δ * (u ^ (-ν - 1) * rexp (-ε / u)) ≤ …
      refine add_le_add_left (sum_le_sum fun r _ => (mul_left_comm ..).trans_le (mul_le_mul_of_nonneg_left ?_ (div_nonneg (hx r) hZ.le))) _
      --> r : ℕ;  x✝ : r ∈ range R
      --> ⊢ … * rexp (Z * -(g r ^ 2 / (u + σ r * w))) ≤ rexp κ * μ r ^ ν * if 0 < u + c r then (u + c r) ^ (-ν - 1) * rexp (-(μ r * (Z + k * w)) / (u + c r)) else 0
      have l := add_pos_of_pos_of_nonneg hu (hc r)
      --> l : 0 < u + c r
      simp only [if_pos l, rpow_def_of_pos hu, rpow_def_of_pos l, rpow_def_of_pos (hμ r), ← exp_add, exp_le_exp]
      --> ⊢ log u * (-ν - 1) + h * … + Z * -(g r ^ 2 / (u + σ r * w)) ≤ κ + log (μ r) * ν + (log (u + c r) * (-ν - 1) + -(μ r * (Z + k * w)) / (u + c r))
      linear_combination T r u hu + (ν + 1) * log_div hu.ne' l.ne'
    --> hu : ¬0 < u  ⊢ 𝔼 i, 0 ≤ … + δ * 0
    · rw [expect_const_zero, mul_zero δ, add_zero]
      --> ⊢ 0 ≤ ∑ x_1 ∈ range R, x x_1 / Z * (rexp κ * μ x_1 ^ ν * if 0 < u + c x_1 then (u + c x_1) ^ (-ν - 1) * rexp (-(μ x_1 * (Z + k * w)) / (u + c x_1)) else 0)
      exact sum_nonneg fun r _ => by have := hx r; have := hμ r; /-> r : ℕ;  x✝ : r ∈ range R;  this✝ : 0 ≤ x r;  this : 0 < μ r  ⊢ 0 ≤ x r / Z * (rexp κ * μ r ^ ν * if 0 < u + c r then (u + c r) ^ (-ν - 1) * rexp (-(μ r * (Z + k * w)) / (u + c r)) else 0) -/ split_ifs <;> positivity
  --> key : ∫ (x : ℝ), (∑ i, F (ε + X i) x) / ↑(Fintype.card α) ≤ ∫ (x_1 : ℝ), ((fun a => ∑ i ∈ range R, x i / Z * (rexp κ * μ i ^ ν * F (μ i * (Z + k * w)) (a + c i))) + fun x => δ * F ε x) x_1
  rw [integral_div, integral_finsetSum _ fun ω _ => i (p ω), integral_add' i1 i2, integral_finsetSum _ i0, ← Fintype.expect_eq_sum_div_card] at key
  --> key : 𝔼 i, ∫ (a : ℝ), F (ε + X i) a ≤ (∑ i ∈ range R, ∫ (a : ℝ), …) + ∫ (a : ℝ), δ * F ε a
  have m r : exp κ * μ r ^ ν * ((μ r * (Z + k * w)) ^ (-ν) * Γ) = exp κ * (Z + k * w) ^ (-ν) * Γ := by
    have := hμ r; rw [mul_rpow this.le p'.le, rpow_neg this.le]; /-> this : 0 < μ r  ⊢ rexp κ * μ r ^ ν * ((μ r ^ ν)⁻¹ * (Z + k * w) ^ (-ν) * Γ) = rexp κ * (Z + k * w) ^ (-ν) * Γ -/ field_simp
  simp only [integral_const_mul, integral_add_right_eq_self, e (p _), e hε, e (mul_pos (hμ _) p'), m, ← sum_mul, one, ← expect_mul] at key
  --> key : (𝔼 i, (ε + X i) ^ (-ν)) * Γ ≤ 1 * (rexp κ * (Z + k * w) ^ (-ν) * Γ) + δ * (ε ^ (-ν) * Γ)
  exact le_of_mul_le_mul_right (by linarith only [key]) hΓ

/-- Adding `R` independent spread multiples of each `β c` makes `(ε + ‖·‖²) ^ -ν` smaller on average. -/
theorem block_power {ν ε k κ : ℝ} {σ g fl : ℕ → ℝ} {R : ℕ} (hν : 0 < ν) (hε : 0 < ε) (hk : 0 ≤ k) (hb : ∀ r, 0 ≤ σ r) (hf : ∀ r, 0 ≤ fl r) (hq : Pos q)
    (g0 : 0 < R ∧ g 0 = 1) (T : Moves h k R σ g ν κ) (y : ℕ → V) (β : α → V) {C : Finset α} {idx : ℕ → α → ι} {row : ι → ℕ}
    (hi : ∀ r < R, Set.InjOn (idx r) C ∧ ∀ c, row (idx r c) = r) {ξ : ℕ → α → B → ℝ} (H : ∀ r, ∀ c ∈ C, Spread h (σ r) u0 (fl r) (ξ r c)) :
    𝔼 ω : ι → B, (ε + ∑ r ∈ range R, sq2 q (g r • y r + ∑ c ∈ C, ξ r c (ω (idx r c)) • β c)) ^ (-ν)
      ≤ exp κ * (ε + ∑ r ∈ range R, sq2 q (y r) + k * ∑ c ∈ C, sq2 q (β c)) ^ (-ν) + (∏ r ∈ range R, fl r) * ε ^ (-ν) := by
  have w := sum_nonneg fun c (_ : c ∈ C) => hq (β c)
  --> w : 0 ≤ ∑ i ∈ C, sq2 q (β i)
  refine power_of_heat (x := fun r => (if r = 0 then ε else 0) + sq2 q (y r)) hν hε (fun _ => sum_nonneg fun _ _ => hq _) (fun _ => add_nonneg (by positivity) (hq _))
    (add_pos_of_pos_of_nonneg hε (sum_nonneg fun _ _ => hq _)) (by simp [sum_add_distrib, g0]) w hk T fun u hu => ?_
  --> u : ℝ;  hu : 0 < u
  --> ⊢ 𝔼 ω, rexp (-… / u) ≤ rexp (h * ∑ j ∈ range R, log (u / (u + σ j * ∑ c ∈ C, sq2 q (β c)))) * rexp (∑ r ∈ range R, ((if r = 0 then ε else 0) + sq2 q (y r)) * -(g r ^ 2 / (u + σ r * ∑ c ∈ C, sq2 q (β c)))) + (∏ r ∈ range R, fl r) * rexp (-ε / u)
  simp only [neg_add, add_div, exp_add, ← mul_expect, add_mul, sum_add_distrib, ite_zero_mul, sum_ite_eq', mem_range, g0, if_true]
  --> ⊢ rexp (-ε / u) * 𝔼 i, rexp ((-∑ r ∈ range R, sq2 q (g r • y r + ∑ c ∈ C, ξ r c (i (idx r c)) • β c)) / u) ≤ … * (rexp (ε * -(1 ^ 2 / (u + σ 0 * ∑ c ∈ C, sq2 q (β c)))) * rexp (∑ x ∈ range R, sq2 q (y x) * -(g x ^ 2 / (u + σ x * ∑ c ∈ C, sq2 q (β c))))) + …
  grw [block_heat hb hf hq R _ β hi H hu, mul_add, mul_comm _ (∏ r ∈ _, fl r), mul_left_comm (exp _), prod_mul_distrib]
  have l r := le_add_of_nonneg_right (a := u) (mul_nonneg (hb r) w)
  --> l : ∀ (r : ℕ), u ≤ u + σ r * ∑ i ∈ C, sq2 q (β i)  ⊢ (long)
  simp only [rpow_def_of_pos (div_pos hu (hu.trans_le (l _))), ← exp_sum, ← sum_mul, mul_comm h]
  gcongr ?_ * (_ * exp (∑ r ∈ _, ?_)) + _
  --> ⊢ rexp (-ε / u) ≤ rexp (ε * -(1 ^ 2 / (u + σ 0 * ∑ c ∈ C, sq2 q (β c))))
  · exact (exp_div_mono hε.le hu (l 0)).trans_eq (by ring_nf)
  --> r : ℕ;  a✝ : r ∈ range R
  --> ⊢ -sq2 q (g r • y r) / (u + σ r * ∑ c ∈ C, sq2 q (β c)) ≤ sq2 q (y r) * -(g r ^ 2 / (u + σ r * ∑ c ∈ C, sq2 q (β c)))
  · rw [sq2_smul]; /-> ⊢ -(g r ^ 2 * sq2 q (y r)) / (u + σ r * ∑ c ∈ C, sq2 q (β c)) ≤ … -/ exact le_of_eq (by ring)

end indep
end
end Sketch

end

section -- Sketch.Fair



/-! Path `γ` holds a part `m γ * x γ` of the norm, and the potential is `∏ x γ ^ -m γ`, with a cap and a floor.
By Hölder, a group of random numbers costs one moment, whose order is the mass of the paths that it affects. -/
namespace Sketch
noncomputable section
open Finset Real
open scoped BigOperators

abbrev Label := Fin 4

structure Par (Γ : Type) [Fintype Γ] where
  (ν : ℕ) (ε c : ℝ) (m : Γ → ℝ)
  pos : 0 < ν ∧ 0 < ε ∧ 0 < c
  nonneg : ∀ γ, 0 ≤ m γ
  total : ∑ γ, m γ = ν

variable {Ω Γ : Type} [Fintype Ω] [Fintype Γ] (P : Par Γ) {φ : Ω → ℝ} {a a' b t K K' : ℝ}

def Fair (φ : Ω → ℝ) (a K : ℝ) : Prop := 𝔼 ω, exp (a * φ ω - K) ≤ 1

lemma exp_mix (h0 : 0 ≤ t) (h1 : t ≤ 1) : exp ((1 - t) * a + t * b) ≤ (1 - t) * exp a + t * exp b :=
  convexOn_exp.2 trivial trivial (sub_nonneg.2 h1) h0 (sub_add_cancel ..)

lemma Fair.mix (H : Fair φ a K) (H' : Fair φ a' K') (h0 : 0 ≤ t) (h1 : t ≤ 1) : Fair φ ((1 - t) * a + t * a') ((1 - t) * K + t * K') := by
  refine (expect_le_expect fun ω _ => (exp_mix h0 h1 (a := a * φ ω - K) (b := a' * φ ω - K')).trans_eq' (congrArg _ (by ring))).trans ?_
  --> ⊢ 𝔼 i, ((1 - t) * rexp (a * φ i - K) + t * rexp (a' * φ i - K')) ≤ 1
  rw [expect_add_distrib, ← mul_expect, ← mul_expect]
  --> ⊢ (1 - t) * 𝔼 i, rexp (a * φ i - K) + t * 𝔼 i, rexp (a' * φ i - K') ≤ 1
  exact (add_le_add (mul_le_of_le_one_right (sub_nonneg.2 h1) H) (mul_le_of_le_one_right h0 H')).trans_eq (sub_add_cancel ..)

def halves (κ : ℕ → ℝ) (j : ℕ) : ℝ := (κ (j / 2) + κ ((j + 1) / 2)) / 2

/-- Interpolates the values `κ j` at `j / 2`. -/
def between (κ : ℕ → ℝ) (a : ℝ) : ℝ := let n := ⌈2 * a⌉₊ - 1; (1 - (2 * a - n)) * κ n + (2 * a - n) * κ (n + 1)

namespace Par

lemma split [Nonempty Γ] {ν : ℕ} (h : 0 < ν ∧ 0 < a ∧ 0 < b) {X : Γ → ℝ} (hX : 0 ≤ X) :
    ∃ P : Par Γ, (ν = P.ν ∧ a = P.ε ∧ b = P.c) ∧ ∀ γ, P.m γ * ((∑ γ, X γ) / ν) = X γ := by
  obtain ⟨Y, hY, p, e⟩ : ∃ Y, 0 ≤ Y ∧ ∑ γ, Y γ ≠ 0 ∧ (X = 0 ∨ X = Y) := by
    obtain e | l := hX.eq_or_lt'
    --> e : X = 0
    exacts [⟨1, zero_le_one, by simp, .inl e⟩, ⟨X, hX, (Fintype.sum_pos l).ne', .inr rfl⟩]
  refine ⟨⟨ν, a, b, (Y · * (ν / ∑ γ, Y γ)), h, fun γ => mul_nonneg (hY γ) (div_nonneg ν.cast_nonneg (Fintype.sum_nonneg hY)),
    by rw [← sum_mul, mul_div_cancel₀ _ p]⟩, ⟨rfl, rfl, rfl⟩, fun γ => ?_⟩
  --> γ : Γ
  --> ⊢ { ν := ν, ε := a, c := b, m := fun x => Y x * (↑ν / ∑ γ, Y γ), pos := h, nonneg := ⋯, total := ⋯ }.m γ * ((∑ γ, X γ) / ↑ν) = X γ
  obtain rfl | rfl := e <;> simp [mul_assoc, p, h.1.ne']

def lp (x : ℝ) : ℝ := log ((P.ε + x)⁻¹ + P.c)
def Ψ (x : Γ → ℝ) : ℝ := ∑ γ, P.m γ * P.lp (x γ)

lemma cell (A : Finset Γ) : ∃ n < 2 * P.ν, ∃ t : ℝ, 0 ≤ t ∧ t ≤ 1 ∧ ∑ γ ∈ A, P.m γ = (n + t) / 2 ∧
    ∀ κ, between κ (∑ γ ∈ A, P.m γ) = (1 - t) * κ n + t * κ (n + 1) := by
  have h0 := sum_nonneg fun γ (_ : γ ∈ A) => P.nonneg γ
  --> h0 : 0 ≤ ∑ i ∈ A, P.m i
  have h1 := (sum_le_univ_sum_of_nonneg (s := A) P.nonneg).trans_eq P.total
  --> h1 : ∑ x ∈ A, P.m x ≤ ↑P.ν
  generalize ∑ γ ∈ A, P.m γ = a at *
  --> a : ℝ;  h0 : 0 ≤ a;  h1 : a ≤ ↑P.ν
  --> ⊢ ∃ n < 2 * P.ν, ∃ t, 0 ≤ t ∧ t ≤ 1 ∧ a = (↑n + t) / 2 ∧ ∀ (κ : ℕ → ℝ), between κ a = (1 - t) * κ n + t * κ (n + 1)
  have : ⌈2 * a⌉₊ ≤ 2 * P.ν := Nat.ceil_le.2 (by push_cast; /-> ⊢ 2 * a ≤ 2 * ↑P.ν -/ linarith)
  refine ⟨_, by have := P.pos.1; omega, _, sub_nonneg.2 ((Nat.le_floor_iff (by positivity)).1 (Nat.sub_le_of_le_add (Nat.ceil_le_floor_add_one (2 * a)))),
    ?_, by ring, fun _ => rfl⟩
  --> ⊢ 2 * a - ↑(⌈2 * a⌉₊ - 1) ≤ 1
  rw [sub_le_iff_le_add', ← Nat.cast_succ, ← Nat.ceil_le]; /-> ⊢ ⌈2 * a⌉₊ ≤ (⌈2 * a⌉₊ - 1).succ -/ omega

lemma between_top (κ : ℕ → ℝ) : between κ (∑ γ, P.m γ) = κ (2 * P.ν) := by
  have e : 2 * P.ν = 2 * P.ν - 1 + 1 := by have := P.pos.1; /-> this : 0 < P.ν -/ omega
  rw [P.total, between, ← Nat.cast_ofNat, ← Nat.cast_mul, Nat.ceil_natCast, e]; /-> ⊢ (1 - (↑(2 * P.ν - 1 + 1) - ↑(2 * P.ν - 1 + 1 - 1))) * κ (2 * P.ν - 1 + 1 - 1) + (↑(2 * P.ν - 1 + 1) - ↑(2 * P.ν - 1 + 1 - 1)) * κ (2 * P.ν - 1 + 1 - 1 + 1) = κ (2 * P.ν - 1 + 1) -/ simp

def Tame (κ : ℕ → ℝ) (X : Ω → ℝ) (x : ℝ) : Prop := 0 ≤ x ∧ (∀ ω, 0 ≤ X ω) ∧
  ∀ {a e}, 0 ≤ a → 0 ≤ e → ∀ j ≤ 2 * P.ν, Fair (fun ω => P.lp (e + a * X ω) - P.lp (e + a * x)) (j / 2) (κ j)

lemma holder {φ : Γ → Ω → ℝ} {κ : ℕ → ℝ} (A : Finset Γ) (H : ∀ γ, ∀ j ≤ 2 * P.ν, Fair (φ γ) (j / 2) (κ j)) :
    𝔼 ω, exp (∑ γ ∈ A, P.m γ * φ γ ω - between κ (∑ γ ∈ A, P.m γ)) ≤ 1 := by
  replace H γ : Fair (φ γ) (∑ γ ∈ A, P.m γ) (between κ (∑ γ ∈ A, P.m γ)) := by
    obtain ⟨n, hn, t, h0, h1, e, k⟩ := P.cell A
    --> n : ℕ;  hn : n < 2 * P.ν;  t : ℝ;  h0 : 0 ≤ t;  h1 : t ≤ 1;  e : ∑ γ ∈ A, P.m γ = (↑n + t) / 2
    --> k : ∀ (κ : ℕ → ℝ), between κ (∑ γ ∈ A, P.m γ) = (1 - t) * κ n + t * κ (n + 1)
    rw [k, e, show (n + t) / 2 = (1 - t) * (n / 2) + t * ((n + 1 : ℕ) / 2) by push_cast; /-> ⊢ (↑n + t) / 2 = (1 - t) * (↑n / 2) + t * ((↑n + 1) / 2) -/ ring]
    --> ⊢ Fair (φ γ) ((1 - t) * (↑n / 2) + t * (↑(n + 1) / 2)) ((1 - t) * κ n + t * κ (n + 1))
    exact (H γ n hn.le).mix (H γ _ hn) h0 h1
  generalize between κ _ = K at H
  --> K : ℝ;  H : ∀ (γ : Γ), Fair (φ γ) (∑ γ ∈ A, P.m γ) K  ⊢ 𝔼 ω, rexp (∑ γ ∈ A, P.m γ * φ γ ω - K) ≤ 1
  obtain z | p := (sum_nonneg fun γ (_ : γ ∈ A) => P.nonneg γ).eq_or_lt'
  --> z : ∑ i ∈ A, P.m i = 0
  · obtain ⟨γ, -⟩ := exists_ne_zero_of_sum_ne_zero (P.total.trans_ne (Nat.cast_ne_zero.2 P.pos.1.ne'))
    --> γ : Γ
    simpa +contextual only [Fair, (sum_eq_zero_iff_of_nonneg fun γ _ => P.nonneg γ).1 z, zero_mul, sum_const_zero] using H γ
  --> p : 0 < ∑ i ∈ A, P.m i
  generalize e : ∑ γ ∈ A, P.m γ = a at H p
  --> a : ℝ;  e : ∑ γ ∈ A, P.m γ = a;  H : ∀ (γ : Γ), Fair (φ γ) a K;  p : 0 < a
  refine le_of_mul_le_mul_left (le_trans ?_ ((sum_le_sum fun γ (_ : γ ∈ A) => mul_le_mul_of_nonneg_left (H γ) (P.nonneg γ)).trans_eq (by rw [← sum_mul, e]))) p
  --> ⊢ a * 𝔼 ω, rexp (∑ γ ∈ A, P.m γ * φ γ ω - K) ≤ ∑ i ∈ A, P.m i * 𝔼 ω, rexp (a * φ i ω - K)
  simp only [mul_expect, ← expect_sum_comm]
  --> ⊢ 𝔼 i, a * rexp (∑ γ ∈ A, P.m γ * φ γ i - K) ≤ 𝔼 i, ∑ j ∈ A, P.m j * rexp (a * φ j i - K)
  refine expect_le_expect fun ω _ => ?_
  --> ω : Ω;  x✝ : ω ∈ univ
  --> ⊢ a * rexp (∑ γ ∈ A, P.m γ * φ γ ω - K) ≤ ∑ j ∈ A, P.m j * rexp (a * φ j ω - K)
  generalize e' : ∑ γ ∈ A, P.m γ * φ γ ω = s
  --> s : ℝ;  e' : ∑ γ ∈ A, P.m γ * φ γ ω = s  ⊢ a * rexp (s - K) ≤ ∑ j ∈ A, P.m j * rexp (a * φ j ω - K)
  refine le_of_eq_of_le (b := ∑ γ ∈ A, P.m γ * ((φ γ ω * a - s + 1) * exp (s - K))) ?_ (sum_le_sum fun γ _ => mul_le_mul_of_nonneg_left ?_ (P.nonneg γ))
  --> ⊢ a * rexp (s - K) = ∑ γ ∈ A, P.m γ * ((φ γ ω * a - s + 1) * rexp (s - K))
  · simp only [← mul_assoc, ← sum_mul, mul_add, mul_sub, sum_add_distrib, sum_sub_distrib, e, e']; /-> ⊢ a * rexp (s - K) = (s * a - a * s + a * 1) * rexp (s - K) -/ ring
  --> γ : Γ;  x✝ : γ ∈ A  ⊢ (φ γ ω * a - s + 1) * rexp (s - K) ≤ rexp (a * φ γ ω - K)
  · grw [add_one_le_exp, ← exp_add, sub_add_sub_cancel, mul_comm]

variable {ι B α V : Type} [Fintype ι] [DecidableEq ι] [Fintype B] [Nonempty B] [AddCommGroup V] [Module ℝ V]

theorem groups (tm : ι → ℕ) {n : ℕ} {X : ℕ → Γ → (ι → B) → ℝ} {x : ℕ → Γ → ℝ} {κ : ℕ → ℕ → ℝ} (A : ℕ → Finset Γ) {a e : Γ → ℝ}
    (ha : ∀ γ, 0 ≤ a γ) (he : ∀ γ, 0 ≤ e γ)
    (H : ∀ y < n, ∀ γ, P.Tame (κ y) (X y γ) (x y γ) ∧ DependsOn (X y γ) {i | tm i = y} ∧ (γ ∉ A y → ∀ ω, X y γ ω = x y γ)) :
    𝔼 ω, exp (P.Ψ fun γ => e γ + a γ * ∑ y ∈ range n, X y γ ω)
      ≤ exp (∑ y ∈ range n, between (κ y) (∑ γ ∈ A y, P.m γ) + P.Ψ fun γ => e γ + a γ * ∑ y ∈ range n, x y γ) := by
  induction n generalizing e with
  --> H : ∀ y < 0, ∀ (γ : Γ), P.Tame (κ y) (X y γ) (x y γ) ∧ DependsOn (X y γ) {i | tm i = y} ∧ (γ ∉ A y → ∀ (ω : ι → B), X y γ ω = x y γ)
  --> ⊢ 𝔼 ω, rexp (P.Ψ fun γ => e γ + a γ * ∑ y ∈ range 0, X y γ ω) ≤ rexp (∑ y ∈ range 0, between (κ y) (∑ γ ∈ A y, P.m γ) + P.Ψ fun γ => e γ + a γ * ∑ y ∈ range 0, x y γ)
  | zero => simp
  | succ n ih =>
    --> ih : ∀ {e : Γ → ℝ}, (∀ (γ : Γ), 0 ≤ e γ) → (∀ y < n, ∀ (γ : Γ), P.Tame (κ y) (X y γ) (x y γ) ∧ DependsOn (X y γ) {i | tm i = y} ∧ (γ ∉ A y → ∀ (ω : ι → B), X y γ ω = x y γ)) → 𝔼 ω, rexp (P.Ψ fun γ => e γ + a γ * ∑ y ∈ range n, X y γ ω) ≤ rexp (∑ y ∈ range n, between (κ y) (∑ γ ∈ A y, P.m γ) + P.Ψ fun γ => e γ + a γ * ∑ y ∈ range n, x y γ)
    --> H : ∀ y < n + 1, …
    --> ⊢ 𝔼 ω, rexp (P.Ψ fun γ => e γ + a γ * ∑ y ∈ range (n + 1), X y γ ω) ≤ rexp (∑ y ∈ range (n + 1), between (κ y) (∑ γ ∈ A y, P.m γ) + P.Ψ fun γ => e γ + a γ * ∑ y ∈ range (n + 1), x y γ)
    obtain ⟨H, H'⟩ := Nat.forall_lt_succ_right.1 H
    --> H : ∀ m < n, ∀ (γ : Γ), P.Tame (κ m) (X m γ) (x m γ) ∧ DependsOn (X m γ) {i | tm i = m} ∧ (γ ∉ A m → ∀ (ω : ι → B), X m γ ω = x m γ)
    --> H' : ∀ (γ : Γ), P.Tame (κ n) (X n γ) (x n γ) ∧ DependsOn (X n γ) {i | tm i = n} ∧ (γ ∉ A n → ∀ (ω : ι → B), X n γ ω = x n γ)
    choose T d z using H'
    --> T : ∀ (γ : Γ), P.Tame (κ n) (X n γ) (x n γ);  d : ∀ (γ : Γ), DependsOn (X n γ) {i | tm i = n}
    --> z : ∀ γ ∉ A n, ∀ (ω : ι → B), X n γ ω = x n γ
    simp only [sum_range_succ_comm, mul_add, ← add_assoc]
    --> ⊢ 𝔼 i, rexp (P.Ψ fun γ => e γ + a γ * X n γ i + a γ * ∑ y ∈ range n, X y γ i) ≤ rexp (between (κ n) (∑ γ ∈ A n, P.m γ) + ∑ y ∈ range n, between (κ y) (∑ γ ∈ A y, P.m γ) + P.Ψ fun γ => e γ + a γ * x n γ + a γ * ∑ y ∈ range n, x y γ)
    rw [add_assoc, exp_add]
    --> ⊢ … ≤ rexp (between (κ n) (∑ γ ∈ A n, P.m γ)) * rexp (… + …)
    refine le_trans ?_ (mul_le_mul_of_nonneg_left (ih (fun γ => add_nonneg (he γ) (mul_nonneg (ha γ) (T γ).1)) H) (exp_nonneg _))
    --> ⊢ … ≤ … * 𝔼 ω, rexp (P.Ψ fun γ => e γ + a γ * x n γ + a γ * ∑ y ∈ range n, X y γ ω)
    rw [mul_expect]
    --> ⊢ … ≤ 𝔼 i, … * rexp (P.Ψ fun γ => e γ + a γ * x n γ + a γ * ∑ y ∈ range n, X y γ i)
    refine (expect_indep {i | tm i ≠ n} (fun ω ω' => exp (P.Ψ fun γ => e γ + a γ * X n γ ω' + a γ * ∑ y ∈ range n, X y γ ω)) (fun _ _ _ h => ?_)
      fun _ _ _ h => by simp only [d _ fun i hi => h i (not_not.2 hi)]).trans_le (expect_le_expect fun ω _ => ?_)
    --> x✝² : ι → B;  x✝¹ x✝ : (i : ι) → (fun a => B) i;  h : ∀ i ∈ {i | tm i ≠ n}, x✝¹ i = x✝ i
    --> ⊢ (fun x => rexp (P.Ψ fun γ => e γ + a γ * X n γ x✝² + a γ * ∑ y ∈ range n, X y γ x)) x✝¹ = (fun x => rexp (P.Ψ fun γ => e γ + a γ * X n γ x✝² + a γ * ∑ y ∈ range n, X y γ x)) x✝
    · simp only [fun γ => sum_congr rfl fun y hy => (H y (mem_range.1 hy) γ).2.1 fun i hi => h i (hi.trans_ne (mem_range.1 hy).ne)]
    --> ω : ι → B;  x✝ : ω ∈ univ
    --> ⊢ 𝔼 ω', rexp (P.Ψ fun γ => e γ + a γ * X n γ ω' + a γ * ∑ y ∈ range n, X y γ ω) ≤ … * rexp (P.Ψ fun γ => e γ + a γ * x n γ + a γ * ∑ y ∈ range n, X y γ ω)
    rw [← exp_add, ← div_le_one (exp_pos _), expect_div]
    --> ⊢ 𝔼 i, rexp (P.Ψ fun γ => e γ + a γ * X n γ i + a γ * ∑ y ∈ range n, X y γ ω) / rexp (between (κ n) (∑ γ ∈ A n, P.m γ) + P.Ψ …) ≤ 1
    refine (expect_congr rfl fun ω' _ => ?_).trans_le (P.holder (A n) fun γ => (T γ).2.2 (ha γ)
      (add_nonneg (he γ) (mul_nonneg (ha γ) (sum_nonneg fun y hy => (H y (mem_range.1 hy) γ).1.2.1 ω))))
    --> ω' : ι → B;  x✝ : ω' ∈ univ
    --> ⊢ rexp (P.Ψ fun γ => e γ + a γ * X n γ ω' + a γ * ∑ y ∈ range n, X y γ ω) / … = rexp (∑ γ ∈ A n, P.m γ * (P.lp (e γ + a γ * ∑ i ∈ range n, X i γ ω + a γ * X n γ ω') - P.lp (e γ + a γ * ∑ i ∈ range n, X i γ ω + a γ * x n γ)) - between (κ n) (∑ γ ∈ A n, P.m γ))
    rw [← exp_sub, eq_comm, sum_subset (subset_univ (A n)) fun γ _ h => by rw [z γ h, sub_self, mul_zero]]
    --> ⊢ rexp (∑ x_1, P.m x_1 * (P.lp (e x_1 + a x_1 * ∑ i ∈ range n, X i x_1 ω + a x_1 * X n x_1 ω') - P.lp (e x_1 + a x_1 * ∑ i ∈ range n, X i x_1 ω + a x_1 * x n x_1)) - between (κ n) (∑ γ ∈ A n, P.m γ)) = rexp (… - …)
    simp only [mul_sub, sum_sub_distrib, sub_add_eq_sub_sub_swap, add_right_comm _ (_ * ∑ _ ∈ _, _), Ψ]

/-- Row `r` has variance `σ r` and multiplies its mean by `g r`. -/
def Allows (δ h k : ℝ) (R : ℕ) (σ g fl κ : ℕ → ℝ) : Prop := 0 ≤ k ∧ (∀ r, 0 ≤ σ r) ∧ (∀ r, 0 ≤ fl r) ∧ (0 < R ∧ g 0 = 1) ∧
  (∏ r ∈ range R, fl r) * (1 / P.ε / P.c + 1) ^ P.ν ≤ δ ∧ ∀ n ≤ P.ν, 0 ≤ κ n - δ ∧ ∀ i ≤ n, Moves h k R σ g i (κ n - δ)

variable {P} in
theorem Allows.tame {q : Form V} {h u0 k δ : ℝ} {R : ℕ} {σ g fl κ : ℕ → ℝ} {C : Finset α} (A : P.Allows δ h k R σ g fl κ) (hq : Pos q)
    (y : ℕ → V) (β : α → V) {idx : ℕ → α → ι} {row : ι → ℕ} (hi : ∀ r < R, Set.InjOn (idx r) C ∧ ∀ c, row (idx r c) = r)
    {ξ : ℕ → α → B → ℝ} (H : ∀ r, ∀ c ∈ C, Spread h (σ r) u0 (fl r) (ξ r c)) :
    P.Tame (halves κ) (fun ω : ι → B => ∑ r ∈ range R, sq2 q (g r • y r + ∑ c ∈ C, ξ r c (ω (idx r c)) • β c))
      (∑ r ∈ range R, sq2 q (y r) + k * ∑ c ∈ C, sq2 q (β c)) := by
  obtain ⟨hk, hb, hf, g0, small, T⟩ := A
  --> hk : 0 ≤ k;  hb : ∀ (r : ℕ), 0 ≤ σ r;  hf : ∀ (r : ℕ), 0 ≤ fl r;  g0 : 0 < R ∧ g 0 = 1
  --> small : (∏ r ∈ range R, fl r) * (1 / P.ε / P.c + 1) ^ P.ν ≤ δ
  --> T : ∀ n ≤ P.ν, 0 ≤ κ n - δ ∧ ∀ i ≤ n, Moves h k R σ g (↑i) (κ n - δ)
  obtain ⟨-, hε, hc⟩ := P.pos
  --> hε : 0 < P.ε;  hc : 0 < P.c
  have p {α} (s : Finset α) (v : α → V) := sum_nonneg fun a (_ : a ∈ s) => hq (v a)
  --> p : ∀ {α : Type ?u.134} (s : Finset α) (v : α → V), 0 ≤ ∑ i ∈ s, sq2 q (v i)
  have fl0 := prod_nonneg fun r (_ : r ∈ range R) => hf r
  --> fl0 : 0 ≤ ∏ i ∈ range R, fl i
  set X := fun ω : ι → B => ∑ r ∈ range R, sq2 q (g r • y r + ∑ c ∈ C, ξ r c (ω (idx r c)) • β c)
  --> ⊢ P.Tame (halves κ) X (∑ r ∈ range R, sq2 q (y r) + k * ∑ c ∈ C, sq2 q (β c))
  set x := _ + k * _
  --> ⊢ P.Tame (halves κ) X x
  have hx : 0 ≤ x := add_nonneg (p ..) (mul_nonneg hk (p ..))
  have hX ω : 0 ≤ X ω := p ..
  refine ⟨hx, hX, fun {a e} ha he => ?_⟩
  --> a e : ℝ;  ha : 0 ≤ a;  he : 0 ≤ e
  --> ⊢ ∀ j ≤ 2 * P.ν, Fair (fun ω => P.lp (e + a * X ω) - P.lp (e + a * x)) (↑j / 2) (halves κ j)
  suffices F : ∀ n ≤ P.ν, Fair (fun ω => P.lp (e + a * X ω) - P.lp (e + a * x)) n (κ n) from fun j hj => by
    --> F : ∀ n ≤ P.ν, Fair (fun ω => P.lp (e + a * X ω) - P.lp (e + a * x)) (↑n) (κ n);  j : ℕ
    --> hj : j ≤ 2 * P.ν
    convert (F (j / 2) (by omega)).mix (F ((j + 1) / 2) (by omega)) one_half_pos.le one_half_lt_one.le using 1
    --> ⊢ ↑j / 2 = (1 - 1 / 2) * ↑(j / 2) + 1 / 2 * ↑((j + 1) / 2)
    · linear_combination (mod_cast by omega : (j : ℝ) = (j / 2 : ℕ) + ((j + 1) / 2 : ℕ)) / 2
    --> ⊢ halves κ j = (1 - 1 / 2) * κ (j / 2) + 1 / 2 * κ ((j + 1) / 2)
    · rw [halves]; /-> ⊢ (κ (j / 2) + κ ((j + 1) / 2)) / 2 = (1 - 1 / 2) * κ (j / 2) + 1 / 2 * κ ((j + 1) / 2) -/ ring
  intro n hn
  --> n : ℕ;  hn : n ≤ P.ν
  obtain ⟨one, T⟩ := (T n hn).imp_left one_le_exp
  --> one : 1 ≤ rexp (κ n - δ);  T : ∀ i ≤ n, Moves h k R σ g (↑i) (κ n - δ)
  have mom (i) (l : i ≤ n) : 𝔼 ω, (P.ε + (e + a * X ω))⁻¹ ^ i ≤ exp (κ n - δ) * (P.ε + (e + a * x))⁻¹ ^ i + (∏ r ∈ range R, fl r) * (P.ε + e)⁻¹ ^ i := by
    obtain rfl | z := i.eq_zero_or_pos
    --> l : 0 ≤ n
    --> ⊢ 𝔼 ω, (P.ε + (e + a * X ω))⁻¹ ^ 0 ≤ rexp (κ n - δ) * (P.ε + (e + a * x))⁻¹ ^ 0 + (∏ r ∈ range R, fl r) * (P.ε + e)⁻¹ ^ 0
    · simpa only [pow_zero, mul_one, Fintype.expect_const] using le_add_of_le_of_nonneg one fl0
    --> z : i > 0
    have := block_power (q := a • q) (Nat.cast_pos.2 z) (add_pos_of_pos_of_nonneg hε he) hk hb hf (fun v => mul_nonneg ha (hq v)) g0 (T i l) y β hi H
    --> this : 𝔼 ω, (P.ε + e + ∑ r ∈ range R, sq2 (a • q) (g r • y r + ∑ c ∈ C, ξ r c (ω (idx r c)) • β c)) ^ (-↑i) ≤ rexp (κ n - δ) * (P.ε + e + ∑ r ∈ range R, sq2 (a • q) (y r) + k * ∑ c ∈ C, sq2 (a • q) (β c)) ^ (-↑i) + (∏ r ∈ range R, fl r) * (P.ε + e) ^ (-↑i)
    simpa only [show ∀ v, sq2 (a • q) v = a * sq2 q v from fun _ => rfl, ← mul_sum, mul_left_comm _ a, ← mul_add, add_assoc, rpow_neg_natCast,
      zpow_neg, zpow_natCast, inv_pow] using this
  clear_value X x
  have : 𝔼 ω, ((P.ε + (e + a * X ω))⁻¹ + P.c) ^ n ≤ exp (κ n - δ) * ((P.ε + (e + a * x))⁻¹ + P.c) ^ n + (∏ r ∈ range R, fl r) * ((P.ε + e)⁻¹ + P.c) ^ n := by
    simp only [add_pow, expect_sum_comm, ← expect_mul, mul_sum, ← sum_add_distrib, ← mul_assoc, ← add_mul]
    --> ⊢ ∑ x ∈ range (n + 1), (𝔼 i, (P.ε + (e + a * X i))⁻¹ ^ x) * P.c ^ (n - x) * ↑(n.choose x) ≤ ∑ x_1 ∈ range (n + 1), (rexp (κ n - δ) * (P.ε + (e + a * x))⁻¹ ^ x_1 + (∏ r ∈ range R, fl r) * (P.ε + e)⁻¹ ^ x_1) * P.c ^ (n - x_1) * ↑(n.choose x_1)
    exact sum_le_sum fun i l => by grw [mom i (mem_range_succ_iff.1 l)]
  have ex {x} (h : 0 ≤ x) : exp (n * P.lp (e + a * x)) = ((P.ε + (e + a * x))⁻¹ + P.c) ^ n := by rw [exp_nat_mul, lp, exp_log (by positivity)]
  have hδ : 0 ≤ δ := le_trans (by positivity) small
  simp only [Fair, mul_sub, exp_sub, ex hx, ex (hX _), ← expect_div]
  --> ⊢ (𝔼 i, ((P.ε + (e + a * X i))⁻¹ + P.c) ^ n) / ((P.ε + (e + a * x))⁻¹ + P.c) ^ n / rexp (κ n) ≤ 1
  grw [div_le_one (exp_pos _), this, add_div, mul_div_cancel_right₀ _ (by positivity), mul_div_assoc, ← div_pow]
  --> ⊢ rexp (κ n - δ) + (∏ r ∈ range R, fl r) * (((P.ε + e)⁻¹ + P.c) / ((P.ε + (e + a * x))⁻¹ + P.c)) ^ n ≤ rexp (κ n)
  trans exp (κ n - δ) + exp (κ n - δ) * δ
  --> ⊢ … ≤ rexp (κ n - δ) + rexp (κ n - δ) * δ
  · refine add_le_add_right (le_trans ?_ (small.trans (le_mul_of_one_le_left hδ one))) _
    --> ⊢ … ≤ (∏ r ∈ range R, fl r) * (1 / P.ε / P.c + 1) ^ P.ν
    grw [← pow_le_pow_right₀ (le_add_of_nonneg_left (by positivity)) hn, div_add_one hc.ne', one_div]
    --> ⊢ … ≤ (∏ r ∈ range R, fl r) * ((P.ε⁻¹ + P.c) / P.c) ^ n
    gcongr _ * ((?_⁻¹ + _) / ?_) ^ _
    --> ⊢ P.ε ≤ P.ε + e
    exacts [le_add_of_nonneg_right he, le_add_of_nonneg_left (by positivity)]
  --> ⊢ rexp (κ n - δ) + rexp (κ n - δ) * δ ≤ rexp (κ n)
  · grw [add_comm, ← mul_add_one, add_one_le_exp, ← exp_add, sub_add_cancel]

variable {P} {κ κ' : ℕ → ℝ} {x : ℝ}

lemma Tame.const (h : 0 ≤ x) : P.Tame (Ω := ι → B) 0 (fun _ => x) x := ⟨h, fun _ => h, by simp [Fair]⟩

lemma Tame.add {X : Ω → ℝ} (T : P.Tame κ X x) (h : 0 ≤ b) : P.Tame κ (b + X ·) (b + x) :=
  ⟨add_nonneg h T.1, fun ω => add_nonneg h (T.2.1 ω), fun ha he => by simpa only [mul_add, add_assoc] using T.2.2 ha (add_nonneg he (mul_nonneg ha h))⟩

lemma Tame.trans {X : (ι → B) → ℝ} {Y : (ι → B) → (ι → B) → ℝ} (T : P.Tame κ X x) (U : ∀ ω, P.Tame κ' (Y ω) (X ω)) (S : Set ι)
    (h1 : DependsOn Y S) (h2 : ∀ ω, DependsOn (Y ω) Sᶜ) : P.Tame (κ + κ') (fun ω => Y ω ω) x := by
  refine ⟨T.1, fun ω => (U ω).2.1 ω, fun {a e} ha he j hj => le_trans ?_ (T.2.2 ha he j hj)⟩
  --> a e : ℝ;  ha : 0 ≤ a;  he : 0 ≤ e;  j : ℕ;  hj : j ≤ 2 * P.ν
  --> ⊢ 𝔼 ω, rexp (↑j / 2 * (fun ω => P.lp (e + a * (fun ω => Y ω ω) ω) - P.lp (e + a * x)) ω - (κ + κ') j) ≤ 𝔼 ω, rexp (↑j / 2 * (fun ω => P.lp (e + a * X ω) - P.lp (e + a * x)) ω - κ j)
  refine (expect_indep S (fun ω ω' => exp (j / 2 * (P.lp (e + a * Y ω ω') - P.lp (e + a * x)) - (κ j + κ' j))) (fun _ _ _ h => by simp only [h1 h])
    fun _ _ _ h => by simp only [h2 _ h]).trans_le (expect_le_expect fun ω _ => ?_)
  --> ω : ι → B;  x✝ : ω ∈ univ
  --> ⊢ 𝔼 ω', rexp (↑j / 2 * (P.lp (e + a * Y ω ω') - P.lp (e + a * x)) - (κ j + κ' j)) ≤ …
  rw [← div_le_one (exp_pos _), expect_div]
  --> ⊢ 𝔼 i, rexp (↑j / 2 * (P.lp (e + a * Y ω i) - P.lp (e + a * x)) - (κ j + κ' j)) / … ≤ 1
  exact (expect_congr rfl fun _ _ => (exp_sub ..).symm.trans (congrArg _ (by ring))).trans_le ((U ω).2.2 ha he j hj)

variable (P)

def cost (n : ℕ) (κ : ℕ → ℕ → ℝ) (ℓ : Γ → Label) : ℝ := ∑ y ∈ range (3 + n), between (κ y) (∑ γ with y < 3 → skClass (ℓ γ) = y, P.m γ)

/-- A slice of the cube at an integer height is spanned by its corners. -/
lemma corners {f g h : ℕ → ℝ} {i j k n : ℕ} {V : ℝ} (a0 : 0 ≤ a) (a1 : a ≤ 1) (b0 : 0 ≤ b) (b1 : b ≤ 1) (t0 : 0 ≤ t) (t1 : t ≤ 1)
    (e : i + a + (j + b) + (k + t) = n) (H : ∀ x y z, x < 2 ∧ y < 2 ∧ z < 2 ∧ i + x + (j + y) + (k + z) = n → f x + g y + h z ≤ V) :
    (1 - a) * f 0 + a * f 1 + ((1 - b) * g 0 + b * g 1) + ((1 - t) * h 0 + t * h 1) ≤ V := by
  obtain ⟨d, rfl⟩ := Nat.exists_eq_add_of_le (mod_cast (by linarith : (i + j + k : ℝ) ≤ n) : i + j + k ≤ n)
  --> d : ℕ;  e : ↑i + a + (↑j + b) + (↑k + t) = ↑(i + j + k + d)
  --> H : ∀ (x y z : ℕ), x < 2 ∧ y < 2 ∧ z < 2 ∧ i + x + (j + y) + (k + z) = i + j + k + d → f x + g y + h z ≤ V
  obtain rfl : t = d - a - b := by push_cast at e; /-> e : ↑i + a + (↑j + b) + (↑k + t) = ↑i + ↑j + ↑k + ↑d -/ linarith
  --> ⊢ (1 - a) * f 0 + a * f 1 + ((1 - b) * g 0 + b * g 1) + ((1 - (↑d - a - b)) * h 0 + (↑d - a - b) * h 1) ≤ V
  obtain _ | _ | _ | _ | d := d <;> push_cast at t0 t1 ⊢
  --> H : ∀ (x y z : ℕ), x < 2 ∧ y < 2 ∧ z < 2 ∧ i + x + (j + y) + (k + z) = i + j + k + 0 → f x + g y + h z ≤ V
  --> e : ↑i + a + (↑j + b) + (↑k + (↑0 - a - b)) = ↑(i + j + k + 0);  t0 : 0 ≤ 0 - a - b
  --> t1 : 0 - a - b ≤ 1
  --> ⊢ (1 - a) * f 0 + a * f 1 + ((1 - b) * g 0 + b * g 1) + ((1 - (0 - a - b)) * h 0 + (0 - a - b) * h 1) ≤ V
  · rw [show a = 0 by linarith, show b = 0 by linarith]; /-> ⊢ (1 - 0) * f 0 + 0 * f 1 + ((1 - 0) * g 0 + 0 * g 1) + ((1 - (0 - 0 - 0)) * h 0 + (0 - 0 - 0) * h 1) ≤ V -/ linarith only [H 0 0 0 (by omega)]
  --> H : ∀ (x y z : ℕ), x < 2 ∧ y < 2 ∧ z < 2 ∧ i + x + (j + y) + (k + z) = i + j + k + (0 + 1) → f x + g y + h z ≤ V
  --> e : ↑i + a + (↑j + b) + (↑k + (↑(0 + 1) - a - b)) = ↑(i + j + k + (0 + 1));  t0 : 0 ≤ 1 - a - b
  --> t1 : 1 - a - b ≤ 1
  --> ⊢ (1 - a) * f 0 + a * f 1 + ((1 - b) * g 0 + b * g 1) + ((1 - (1 - a - b)) * h 0 + (1 - a - b) * h 1) ≤ V
  · linear_combination a * H 1 0 0 (by omega) + b * H 0 1 0 (by omega) + (1 - a - b) * H 0 0 1 (by omega)
  --> H : ∀ (x y z : ℕ), x < 2 ∧ y < 2 ∧ z < 2 ∧ i + x + (j + y) + (k + z) = i + j + k + (0 + 1 + 1) → f x + g y + h z ≤ V
  --> t0 : 0 ≤ 2 - a - b;  t1 : 2 - a - b ≤ 1
  --> e : ↑i + a + (↑j + b) + (↑k + (↑(0 + 1 + 1) - a - b)) = ↑(i + j + k + (0 + 1 + 1))
  --> ⊢ (1 - a) * f 0 + a * f 1 + ((1 - b) * g 0 + b * g 1) + ((1 - (2 - a - b)) * h 0 + (2 - a - b) * h 1) ≤ V
  · rw [← sub_nonneg] at a1 b1 t1
    --> a1 : 0 ≤ 1 - a;  b1 : 0 ≤ 1 - b;  t1 : 0 ≤ 1 - (2 - a - b)
    linear_combination (1 - a) * H 0 1 1 (by omega) + (1 - b) * H 1 0 1 (by omega) + (1 - (2 - a - b)) * H 1 1 0 (by omega)
  --> H : ∀ (x y z : ℕ), x < 2 ∧ y < 2 ∧ z < 2 ∧ i + x + (j + y) + (k + z) = i + j + k + (0 + 1 + 1 + 1) → f x + g y + h z ≤ V
  --> t0 : 0 ≤ 3 - a - b;  t1 : 3 - a - b ≤ 1
  --> e : ↑i + a + (↑j + b) + (↑k + (↑(0 + 1 + 1 + 1) - a - b)) = ↑(i + j + k + (0 + 1 + 1 + 1))
  --> ⊢ (1 - a) * f 0 + a * f 1 + ((1 - b) * g 0 + b * g 1) + ((1 - (3 - a - b)) * h 0 + (3 - a - b) * h 1) ≤ V
  · rw [show a = 1 by linarith, show b = 1 by linarith]; /-> ⊢ (1 - 1) * f 0 + 1 * f 1 + ((1 - 1) * g 0 + 1 * g 1) + ((1 - (3 - 1 - 1)) * h 0 + (3 - 1 - 1) * h 1) ≤ V -/ linarith only [H 1 1 1 (by omega)]
  --> H : ∀ (x y z : ℕ), x < 2 ∧ y < 2 ∧ z < 2 ∧ i + x + (j + y) + (k + z) = i + j + k + (d + 1 + 1 + 1 + 1) → f x + g y + h z ≤ V
  --> e : ↑i + a + (↑j + b) + (↑k + (↑(d + 1 + 1 + 1 + 1) - a - b)) = ↑(i + j + k + (d + 1 + 1 + 1 + 1))
  --> t0 : 0 ≤ ↑d + 1 + 1 + 1 + 1 - a - b;  t1 : ↑d + 1 + 1 + 1 + 1 - a - b ≤ 1
  --> ⊢ … + ((1 - (↑d + 1 + 1 + 1 + 1 - a - b)) * h 0 + (↑d + 1 + 1 + 1 + 1 - a - b) * h 1) ≤ V
  · linarith [d.cast_nonneg (α := ℝ)]

theorem value (n : ℕ) (κ : ℕ → ℕ → ℝ) {ℓ : Γ → Label} {x : Γ → ℝ} {μ u : ℝ} (Z : ℕ → ℝ) (τ : ℕ → ℕ → ℝ) (hx : ∀ γ, 0 ≤ x γ) (hμ : 0 ≤ μ)
    (hτ : ∀ y j, 0 < τ y j) (hZ : ∀ y < 3, μ * ∑ γ with skClass (ℓ γ) = y, P.m γ * x γ ≤ μ * Z y) :
    let B y j := u * κ y ((j + 1) / 2) + μ * (((j + 1) / 2 : ℕ) / 2 * (log (τ y (j / 2)) + P.ε / τ y (j / 2) - 1) + Z y / τ y (j / 2))
    u * P.cost n κ ℓ - μ * P.Ψ x ≤ log (∑ i ∈ range (4 * P.ν), ∑ j ∈ range (4 * P.ν), ∑ k ∈ range (4 * P.ν),
      if (i + 1) / 2 + (j + 1) / 2 + (k + 1) / 2 = 2 * P.ν then exp (100000 * (B 0 i + B 1 j + B 2 k)) else 0) / 100000
      + u * ∑ y ∈ range n, κ (3 + y) (2 * P.ν) := by
  intro B
  --> B : ℕ → ℕ → ℝ
  --> ⊢ u * P.cost n κ ℓ - μ * P.Ψ x ≤ log (∑ i ∈ range (4 * P.ν), ∑ j ∈ range (4 * P.ν), ∑ k ∈ range (4 * P.ν), if (i + 1) / 2 + (j + 1) / 2 + (k + 1) / 2 = 2 * P.ν then rexp (100000 * (B 0 i + B 1 j + B 2 k)) else 0) / 100000 + u * ∑ y ∈ range n, κ (3 + y) (2 * P.ν)
  have one (y) (hy : y < 3) : ∃ n < 2 * P.ν, ∃ t : ℝ, 0 ≤ t ∧ t ≤ 1 ∧ ∑ γ with skClass (ℓ γ) = y, P.m γ = (n + t) / 2 ∧
      u * between (κ y) (∑ γ with y < 3 → skClass (ℓ γ) = y, P.m γ) - μ * ∑ γ with skClass (ℓ γ) = y, P.m γ * P.lp (x γ)
        ≤ (1 - t) * B y (2 * n) + t * B y (2 * n + 1) := by
    obtain ⟨n, hn, t, h0, h1, e, k⟩ := P.cell {γ | skClass (ℓ γ) = y}
    --> hn : n < 2 * P.ν;  t : ℝ;  h0 : 0 ≤ t;  h1 : t ≤ 1
    --> e : ∑ γ with skClass ↑(ℓ γ) = y, P.m γ = (↑n + t) / 2
    --> k : ∀ (κ : ℕ → ℝ), between κ (∑ γ with skClass ↑(ℓ γ) = y, P.m γ) = (1 - t) * κ n + t * κ (n + 1)
    refine ⟨n, hn, t, h0, h1, e, ?_⟩
    --> ⊢ u * between (κ y) (∑ γ with y < 3 → skClass ↑(ℓ γ) = y, P.m γ) - μ * ∑ γ with skClass ↑(ℓ γ) = y, P.m γ * P.lp (x γ) ≤ (1 - t) * B y (2 * n) + t * B y (2 * n + 1)
    simp only [hy, true_imp_iff, k, B, show 2 * n / 2 = n ∧ (2 * n + 1) / 2 = n ∧ (2 * n + 1 + 1) / 2 = n + 1 by omega, Nat.cast_succ]
    --> ⊢ u * ((1 - t) * κ y n + t * κ y (n + 1)) - … ≤ (1 - t) * (u * κ y n + μ * (↑n / 2 * (log (τ y n) + P.ε / τ y n - 1) + Z y / τ y n)) + t * (u * κ y (n + 1) + μ * ((↑n + 1) / 2 * (log (τ y n) + P.ε / τ y n - 1) + Z y / τ y n))
    specialize hτ y n
    --> hτ : 0 < τ y n
    generalize τ y n = τ at hτ
    --> τ : ℝ;  hτ : 0 < τ
    --> ⊢ … ≤ (1 - t) * (u * κ y n + μ * (↑n / 2 * (log τ + P.ε / τ - 1) + Z y / τ)) + t * (u * κ y (n + 1) + μ * ((↑n + 1) / 2 * (log τ + P.ε / τ - 1) + Z y / τ))
    have l γ : 1 - log τ - P.ε / τ ≤ P.lp (x γ) + x γ / τ := by
      have p := add_pos_of_pos_of_nonneg P.pos.2.1 (hx γ)
      --> p : 0 < P.ε + x γ
      have : _ ≤ P.lp (x γ) := log_le_log (inv_pos.2 p) (le_add_of_nonneg_right P.pos.2.2.le)
      --> this : log (P.ε + x γ)⁻¹ ≤ P.lp (x γ)
      linear_combination this + log_le_sub_one_of_pos (div_pos p hτ) - log_div p.ne' hτ.ne' - log_inv (P.ε + x γ)
    replace l := sum_le_sum (s := {γ | skClass (ℓ γ) = y}) fun γ _ => mul_le_mul_of_nonneg_left (l γ) (P.nonneg γ)
    --> l : ∑ i with skClass ↑(ℓ i) = y, P.m i * (1 - log τ - P.ε / τ) ≤ ∑ i with skClass ↑(ℓ i) = y, P.m i * (P.lp (x i) + x i / τ)
    simp only [mul_add, sum_add_distrib, ← sum_mul, e, mul_div, ← sum_div] at l
    --> l : (↑n + t) / 2 * (1 - log τ - P.ε / τ) ≤ ∑ x_1 with skClass ↑(ℓ x_1) = y, P.m x_1 * P.lp (x x_1) + (∑ i with skClass ↑(ℓ i) = y, P.m i * x i) / τ
    linear_combination μ * l + hZ y hy / τ
  choose! i hi t t0 t1 e le using one
  --> i : ℕ → ℕ;  hi : ∀ y < 3, i y < 2 * P.ν;  t : ℕ → ℝ;  t0 : ∀ y < 3, 0 ≤ t y;  t1 : ∀ y < 3, t y ≤ 1
  --> e : ∀ y < 3, ∑ γ with skClass ↑(ℓ γ) = y, P.m γ = (↑(i y) + t y) / 2
  --> le : ∀ y < 3, u * between (κ y) (∑ γ with y < 3 → skClass ↑(ℓ γ) = y, P.m γ) - μ * ∑ γ with skClass ↑(ℓ γ) = y, P.m γ * P.lp (x γ) ≤ (1 - t y) * B y (2 * i y) + t y * B y (2 * i y + 1)
  have fib := sum_fiberwise_of_maps_to (M := ℝ) (s := univ) (t := range 3) (g := fun γ => skClass (ℓ γ)) fun γ _ => by generalize ℓ γ = k; /-> γ : Γ;  x✝ : γ ∈ univ;  k : Label  ⊢ skClass ↑k ∈ range 3 -/ decide +revert
  --> fib : ∀ (f : Γ → ℝ), ∑ j ∈ range 3, ∑ i with skClass ↑(ℓ i) = j, f i = ∑ i, f i
  rw [cost, sum_range_add, mul_add, add_sub_right_comm]
  --> ⊢ u * ∑ x ∈ range 3, between (κ x) (∑ γ with x < 3 → skClass ↑(ℓ γ) = x, P.m γ) - μ * P.Ψ x + u * ∑ x ∈ range n, between (κ (3 + x)) (∑ γ with 3 + x < 3 → skClass ↑(ℓ γ) = 3 + x, P.m γ) ≤ …
  refine add_le_add ?_ (by simp [P.between_top])
  --> ⊢ u * ∑ x ∈ range 3, between (κ x) (∑ γ with x < 3 → skClass ↑(ℓ γ) = x, P.m γ) - μ * P.Ψ x ≤ log (∑ i ∈ range (4 * P.ν), ∑ j ∈ range (4 * P.ν), ∑ k ∈ range (4 * P.ν), if (i + 1) / 2 + (j + 1) / 2 + (k + 1) / 2 = 2 * P.ν then rexp (100000 * (B 0 i + B 1 j + B 2 k)) else 0) / 100000
  rw [Ψ, ← fib, mul_sum, mul_sum, ← sum_sub_distrib]
  --> ⊢ ∑ x_1 ∈ range 3, (u * between (κ x_1) (∑ γ with x_1 < 3 → skClass ↑(ℓ γ) = x_1, P.m γ) - μ * ∑ i with skClass ↑(ℓ i) = x_1, P.m i * P.lp (x i)) ≤ …
  refine (sum_le_sum fun y hy => le y (mem_range.1 hy)).trans ?_
  --> ⊢ ∑ i_1 ∈ range 3, ((1 - t i_1) * B i_1 (2 * i i_1) + t i_1 * B i_1 (2 * i i_1 + 1)) ≤ …
  obtain ⟨a, b, c⟩ : 0 < 3 ∧ 1 < 3 ∧ 2 < 3 := by omega
  replace fib := (fib _).trans P.total
  --> fib : ∑ j ∈ range 3, ∑ i with skClass ↑(ℓ i) = j, P.m i = ↑P.ν
  simp only [sum_range_succ, sum_range_zero, zero_add, e, a, b, c] at fib ⊢
  --> fib : (↑(i 0) + t 0) / 2 + (↑(i 1) + t 1) / 2 + (↑(i 2) + t 2) / 2 = ↑P.ν
  --> ⊢ (1 - t 0) * B 0 (2 * i 0) + t 0 * B 0 (2 * i 0 + 1) + ((1 - t 1) * B 1 (2 * i 1) + t 1 * B 1 (2 * i 1 + 1)) + ((1 - t 2) * B 2 (2 * i 2) + t 2 * B 2 (2 * i 2 + 1)) ≤ …
  refine corners (f := (B 0 <| 2 * i 0 + ·)) (g := (B 1 <| 2 * i 1 + ·)) (h := (B 2 <| 2 * i 2 + ·)) (i := i 0) (j := i 1) (k := i 2) (n := 2 * P.ν)
    (t0 _ a) (t1 _ a) (t0 _ b) (t1 _ b) (t0 _ c) (t1 _ c) (by push_cast; linarith only [fib]) fun x y z h => ?_
  --> hx : ∀ (γ : Γ), 0 ≤ x✝ γ;  hZ : ∀ y < 3, μ * ∑ γ with skClass ↑(ℓ γ) = y, P.m γ * x✝ γ ≤ μ * Z y
  --> le : ∀ y < 3, … - μ * ∑ γ with skClass ↑(ℓ γ) = y, P.m γ * P.lp (x✝ γ) ≤ …;  x y z : ℕ
  --> h : x < 2 ∧ y < 2 ∧ z < 2 ∧ i 0 + x + (i 1 + y) + (i 2 + z) = 2 * P.ν
  --> ⊢ B 0 (2 * i 0 + x) + B 1 (2 * i 1 + y) + B 2 (2 * i 2 + z) ≤ …
  have pick {f : ℕ → ℝ} {v} (y x) (h : y < 3 ∧ x < 2) (p : ∀ j, 0 ≤ f j) (l : v ≤ f (2 * i y + x)) : v ≤ ∑ j ∈ range (4 * P.ν), f j :=
    l.trans (single_le_sum (fun j _ => p j) (mem_range.2 (by have := hi y h.1; /-> hx : ∀ (γ : Γ), 0 ≤ x✝¹ γ;  hZ : ∀ y < 3, μ * ∑ γ with skClass ↑(ℓ γ) = y, P.m γ * x✝¹ γ ≤ μ * Z y;  le : ∀ y < 3, … - μ * ∑ γ with skClass ↑(ℓ γ) = y, P.m γ * P.lp (x✝¹ γ) ≤ …;  h✝ : x✝ < 2 ∧ y✝ < 2 ∧ z < 2 ∧ i 0 + x✝ + (i 1 + y✝) + (i 2 + z) = 2 * P.ν;  f : ℕ → ℝ;  v : ℝ;  h : y < 3 ∧ x < 2;  p : ∀ (j : ℕ), 0 ≤ f j;  l : v ≤ f (2 * i y + x);  this : i y < 2 * P.ν  ⊢ 2 * i y + x < 4 * P.ν -/ omega)))
  rw [le_div_iff₀' (by norm_num), ← log_exp (_ * _)]
  --> ⊢ log (rexp (100000 * (… + B 2 (2 * i 2 + z)))) ≤ …
  exact log_le_log (exp_pos _) (pick 0 x (by omega) (fun _ => by positivity) (pick 1 y (by omega) (fun _ => by positivity)
    (pick 2 z (by omega) (fun _ => by positivity) (if_pos (by omega)).ge)))

end Par
end
end Sketch

end

section -- Sketch.Chain



/-! Sketches in the abstract. `Run` is the type of accepted runs, and `w` gives a run's random words. Path `γ` has label `d u γ` on leg `u`.
A state has a vector of `V` for each row `r` and sector `x`; a `Form V` stands for the exact rest of the computation. -/
namespace Sketch
noncomputable section
open Finset Real
open scoped BigOperators

variable {V U α β ι B Γ Run : Type} [AddCommGroup V] [Module ℝ V] [AddCommGroup U] [Module ℝ U] {n : ℕ}

def pair (s : Finset α) (G : α → α → ℝ) (v : α → V) (q : Form V) : ℝ := ∑ a ∈ s, ∑ b ∈ s, G a b * q (v a) (v b)

def pull (s : Finset α) (G : α → α → ℝ) (L : α → V →ₗ[ℝ] U) (q : Form U) : Form V :=
  ∑ a ∈ s, ∑ b ∈ s, G a b • q.compl₁₂ (L a) (L b)

lemma pull_apply (s : Finset α) (G : α → α → ℝ) (L : α → V →ₗ[ℝ] U) (q : Form U) (v v' : V) :
    pull s G L q v v' = ∑ a ∈ s, ∑ b ∈ s, G a b * q (L a v) (L b v') := by
  simp only [pull, LinearMap.sum_apply]; /-> ⊢ ∑ x ∈ s, ∑ d ∈ s, ((G x d • LinearMap.compl₁₂ q (L x) (L d)) v) v' = … -/ rfl

lemma sq2_pull (s : Finset α) (G : α → α → ℝ) (L : α → V →ₗ[ℝ] U) (q : Form U) (v : V) :
    sq2 (pull s G L q) v = pair s G (L · v) q := pull_apply ..

lemma pair_sum (s : Finset α) (t : Finset β) (c : β → ℝ) (g : β → α → ℝ) (v : α → V) (q : Form V) :
    pair s (fun a b => ∑ k ∈ t, c k * (g k a * g k b)) v q = ∑ k ∈ t, c k * sq2 q (∑ a ∈ s, g k a • v a) := by
  simp only [pair, sum_mul, sq2, LinearMap.map_sum₂, LinearMap.map_smul₂]
  --> ⊢ ∑ x ∈ s, ∑ x_1 ∈ s, ∑ i ∈ t, c i * (g i x * g i x_1) * (q (v x)) (v x_1) = ∑ x ∈ t, c x * ∑ x_1 ∈ s, g x x_1 • (q (v x_1)) (∑ a ∈ s, g x a • v a)
  simp only [map_sum, map_smul, smul_eq_mul, mul_sum, sum_comm (s := t), mul_assoc]

def Gram (G : α → α → ℝ) : Prop := ∃ (κ : Type) (_ : Fintype κ) (g : κ → α → ℝ), ∀ a b, G a b = ∑ k, g k a * g k b

lemma Gram.comp {G : α → α → ℝ} (H : Gram G) (f : β → α) : Gram fun a b => G (f a) (f b) :=
  have ⟨_, _, g, e⟩ := H
  ⟨_, _, fun k a => g k (f a), fun _ _ => e ..⟩

lemma Gram.prod {G : Fin n → α → α → ℝ} (H : ∀ t, Gram (G t)) : Gram fun a b => ∏ t, G t a b := by
  choose κ _ g e using H
  --> κ : Fin n → Type;  x✝ : (t : Fin n) → Fintype (κ t);  g : (t : Fin n) → κ t → α → ℝ
  --> e : ∀ (t : Fin n) (a b : α), G t a b = ∑ k, g t k a * g t k b
  exact ⟨∀ t, κ t, inferInstance, fun k a => ∏ t, g t (k t) a, by simp only [e, Fintype.prod_sum, prod_mul_distrib, implies_true]⟩

lemma Gram.of_psd {A : ℕ → ℕ → ℝ} (e : ∀ i j, A i j = A j i) (H : ∀ x : ℕ → ℝ, 0 ≤ ∑ i ∈ range n, ∑ j ∈ range n, x i * A i j * x j)
    (i : α → ℕ) (c : α → ℝ) : Gram fun a b => (if i a < n then c a else 0) * ((if i b < n then c b else 0) * A (i a) (i b)) := by
  have : (Matrix.of fun i j : Fin n => A i j).PosSemidef := by
    refine .of_dotProduct_mulVec_nonneg (Matrix.ext fun i j => e j i) fun x => ?_
    --> x : Fin n → ℝ  ⊢ 0 ≤ star x ⬝ᵥ (Matrix.of fun i j => A ↑i ↑j).mulVec x
    simpa [sum_range, dotProduct, Matrix.mulVec, mul_sum, mul_assoc] using H fun i => if h : i < n then x ⟨i, h⟩ else 0
  obtain ⟨m, g, e⟩ := this.cholesky
  --> m : ℕ;  g : Matrix (Fin m) (Fin n) ℝ;  e : (Matrix.of fun i j => A ↑i ↑j) = g.transpose * g
  refine ⟨Fin m, inferInstance, fun k a => if h : i a < n then c a * g k ⟨_, h⟩ else 0, fun a b => ?_⟩
  --> a b : α
  --> ⊢ (fun a b => …) a b = ∑ k, (fun k a => if h : i a < n then c a * g k ⟨i a, h⟩ else 0) k a * (fun k a => if h : i a < n then c a * g k ⟨i a, h⟩ else 0) k b
  dsimp only
  --> ⊢ … = ∑ k, (if h : i a < n then c a * g k ⟨i a, h⟩ else 0) * if h : i b < n then c b * g k ⟨i b, h⟩ else 0
  split_ifs with p q <;> simp only [mul_zero, zero_mul, sum_const_zero, mul_mul_mul_comm (c a), ← mul_sum]
  --> p : i a < n;  q : i b < n
  --> ⊢ c a * (c b * A (i a) (i b)) = c a * c b * ∑ i_1, g i_1 ⟨i a, p⟩ * g i_1 ⟨i b, q⟩
  rw [mul_assoc]; /-> ⊢ c a * (c b * A (i a) (i b)) = c a * (c b * ∑ i_1, g i_1 ⟨i a, p⟩ * g i_1 ⟨i b, q⟩) -/ exact congr(_ * (_ * $e ⟨_, p⟩ ⟨_, q⟩))

lemma Gram.pair {G : α → α → ℝ} (H : Gram G) (s : Finset α) (v : α → V) {q : Form V} (hq : Pos q) : 0 ≤ pair s G v q := by
  obtain ⟨_, _, g, e⟩ := H
  --> w✝ : Fintype w✝¹;  g : w✝¹ → α → ℝ;  e : ∀ (a b : α), G a b = ∑ k, g k a * g k b
  have := pair_sum s univ 1 g v q
  --> this : Sketch.pair s (fun a b => ∑ k, 1 k * (g k a * g k b)) v q = ∑ k, 1 k * sq2 q (∑ a ∈ s, g k a • v a)
  simp only [Pi.one_apply, one_mul, ← e] at this
  --> this : Sketch.pair s (fun a b => G a b) v q = ∑ x, sq2 q (∑ a ∈ s, g x a • v a)
  exact this ▸ sum_nonneg fun _ _ => hq _

lemma Gram.pull {G : α → α → ℝ} (H : Gram G) (s : Finset α) (L : α → V →ₗ[ℝ] U) {q : Form U} (hq : Pos q) : Pos (pull s G L q) :=
  fun _ => (H.pair s _ hq).trans_eq (sq2_pull ..).symm

/-- The projector on label `k`. It has rank one in each group `y`. -/
def proj (sg : Label → Fin n → ℝ) (k : Label) (x z : Fin n) : ℝ := if skType x = skType z then skWt k (skType x) * (sg k x * sg k z) else 0
def coord (c : Fin n → ℝ) (y : ℕ) : (Fin n → V) →ₗ[ℝ] V := ∑ x : Fin n, (if skType x = y then c x else 0) • .proj x
def en (R : ℕ) (sg : Label → Fin n → ℝ) (k : Label) (q : Form V) (Y : ℕ → Fin n → V) : ℝ := ∑ r ∈ range R, pair univ (proj sg k) (Y r) q

variable {sg sg' : Label → Fin n → ℝ}

lemma coord_apply (c : Fin n → ℝ) (y : ℕ) (v : Fin n → V) : coord c y v = ∑ x : Fin n, (if skType x = y then c x else 0) • v x := LinearMap.sum_apply ..

lemma pair_proj (k : Label) (v : Fin n → V) (q : Form V) : pair univ (proj sg k) v q = ∑ y ∈ range (3 + n), sq2 (skWt k y • q) (coord (sg k) y v) := by
  simp only [coord_apply]
  --> ⊢ pair univ (proj sg k) v q = ∑ x ∈ range (3 + n), sq2 (skWt (↑k) x • q) (∑ x_1, (if skType ↑x_1 = x then sg k x_1 else 0) • v x_1)
  refine .trans (congrArg (pair _ · v q) (funext₂ fun x z => ?_)) (pair_sum ..)
  --> x z : Fin n
  --> ⊢ proj sg k x z = ∑ k_1 ∈ range (3 + n), skWt (↑k) k_1 * ((if skType ↑x = k_1 then sg k x else 0) * if skType ↑z = k_1 then sg k z else 0)
  simp only [ite_zero_mul _ (sg k x)]
  --> ⊢ proj sg k x z = ∑ x_1 ∈ range (3 + n), skWt (↑k) x_1 * if skType ↑x = x_1 then sg k x * if skType ↑z = x_1 then sg k z else 0 else 0
  simp only [mul_ite_zero, sum_ite_eq, proj, eq_comm (a := skType z)]
  --> ⊢ (if skType ↑x = skType ↑z then skWt (↑k) (skType ↑x) * (sg k x * sg k z) else 0) = if skType ↑x ∈ range (3 + n) then if skType ↑x = skType ↑z then skWt (↑k) (skType ↑x) * (sg k x * sg k z) else 0 else 0
  exact (if_pos (by grind [skType])).symm

lemma Pos.weight {q : Form V} (hq : Pos q) (k y : ℕ) : Pos (skWt k y • q) := fun v => mul_nonneg (by unfold skWt; positivity) (hq v)

lemma Pos.proj {q : Form V} (hq : Pos q) (k : Label) (v : Fin n → V) : 0 ≤ pair univ (proj sg k) v q :=
  (sum_nonneg fun _ _ => hq.weight ..).trans_eq (pair_proj ..).symm

def label (d : ℕ → Γ → Label) (p : ℕ) (γ : Γ) : Label := ∑ u ∈ range p, d u γ

variable [Fintype ι] [DecidableEq ι] [Fintype B] [Nonempty B] [Fintype Γ]

/-- The state `Y` after `p` legs is a function of the words in `S`. If the paths can share out the exact norms `Q`,
then they can share out the sketched norms `E` with a potential that is on average at most `exp K` times larger. -/
def Dom (w : Run → ι → B) (P : Par Γ) (d : ℕ → Γ → Label) (S : Set ι) (p R : ℕ) (E : Label → Form V → (ℕ → Fin n → V) → ℝ) (K : ℝ)
    (Y : Run → ℕ → Fin n → V) (Q : Γ → Form V → ℝ) : Prop :=
  ∃ Z : (ι → B) → ℕ → Fin n → V, DependsOn Z S ∧ (∀ ρ, ∀ r < R, Y ρ r = Z (w ρ) r) ∧
    ∀ ⦃J : Type⦄ ⦃_ : DecidableEq J⦄ (win : Γ → J) (q : J → Form V) (x : Γ → ℝ) (φ : _ → ℝ) C, (∀ j, Pos (q j)) → (∀ γ, 0 ≤ x γ) →
      (∀ δ, ∑ γ with win γ = win δ ∧ ∀ u < p, d u γ = d u δ, P.m γ * x γ ≤ Q δ (q (win δ))) →
      (∀ Y x, (∀ γ, 0 ≤ x γ) → (∀ j k, ∑ γ with win γ = j ∧ label d p γ = k, P.m γ * x γ ≤ E k (q j) Y) → φ Y ≤ exp (C + P.Ψ x)) →
      𝔼 ω, φ (Z ω) ≤ exp (K + C + P.Ψ x)

variable {w : Run → ι → B} {P : Par Γ} {d d' : ℕ → Γ → Label} {S S' : Set ι} {p p' R R' : ℕ} {K K' h b u0 fl δ : ℝ}
  {E E' : Label → Form V → (ℕ → Fin n → V) → ℝ} {Y Y' : Run → ℕ → Fin n → V} {Q Q' : Γ → Form V → ℝ}

lemma Dom.start [NeZero n] (hR : 0 < R) (hs : sg 0 0 = 1) {Z : ℕ → Fin n → V} (e : ∀ x ≠ 0, Z 0 x = 0) :
    Dom w P d S 0 R (en R sg) 0 (fun _ => Z) fun _ q => sq2 q (Z 0 0) := by
  refine ⟨fun _ => Z, fun _ _ _ => rfl, fun _ _ _ => rfl, fun J _ win q x φ C hq hx le H => ?_⟩
  --> J : Type;  x✝ : DecidableEq J;  win : Γ → J;  q : J → Form V;  x : Γ → ℝ;  φ : (ℕ → Fin n → V) → ℝ
  --> C : ℝ;  hq : ∀ (j : J), Pos (q j);  hx : ∀ (γ : Γ), 0 ≤ x γ
  --> le : ∀ (δ : Γ), ∑ γ with win γ = win δ ∧ ∀ u < 0, d u γ = d u δ, P.m γ * x γ ≤ (fun x q => sq2 q (Z 0 0)) δ (q (win δ))
  --> H : ∀ (Y : ℕ → Fin n → V) (x : Γ → ℝ), (∀ (γ : Γ), 0 ≤ x γ) → (∀ (j : J) (k : Label), ∑ γ with win γ = j ∧ label d 0 γ = k, P.m γ * x γ ≤ en R sg k (q j) Y) → φ Y ≤ rexp (C + P.Ψ x)
  --> ⊢ 𝔼 ω, φ ((fun x => Z) ω) ≤ rexp (0 + C + P.Ψ x)
  rw [Fintype.expect_const, zero_add]
  --> ⊢ φ Z ≤ rexp (C + P.Ψ x)
  refine H Z x hx fun j k => le_trans ?_ (single_le_sum (fun _ _ => (hq j).proj ..) (mem_range.2 hR))
  --> j : J;  k : Label
  --> ⊢ ∑ γ with win γ = j ∧ label d 0 γ = k, P.m γ * x γ ≤ pair univ (proj sg k) (Z 0) (q j)
  by_cases h : ∃ δ, win δ = j ∧ label d 0 δ = k
  --> h : ∃ δ, win δ = j ∧ label d 0 δ = k
  · obtain ⟨δ, rfl, rfl⟩ := h
    --> δ : Γ
    --> ⊢ ∑ γ with win γ = win δ ∧ label d 0 γ = label d 0 δ, P.m γ * x γ ≤ pair univ (proj sg (label d 0 δ)) (Z 0) (q (win δ))
    simp only [label, sum_range_zero, Nat.not_lt_zero, false_implies, implies_true] at le ⊢
    --> le : ∀ (δ : Γ), ∑ x_1 with win x_1 = win δ ∧ True, P.m x_1 * x x_1 ≤ sq2 (q (win δ)) (Z 0 0)
    --> ⊢ ∑ x_1 with win x_1 = win δ ∧ True, P.m x_1 * x x_1 ≤ pair univ (proj sg 0) (Z 0) (q (win δ))
    rw [pair, Fintype.sum_eq_single 0 fun x h => by simp [e x h], Fintype.sum_eq_single 0 fun x h => by simp [e x h],
      show proj sg 0 0 0 = 1 by simp [proj, hs, skWt, skType, skClass], one_mul]
    --> ⊢ ∑ x_1 with win x_1 = win δ ∧ True, P.m x_1 * x x_1 ≤ ((q (win δ)) (Z 0 0)) (Z 0 0)
    exact le δ
  --> h : ¬∃ δ, win δ = j ∧ label d 0 δ = k
  · rw [filter_false_of_mem fun γ _ e => h ⟨γ, e⟩]; /-> ⊢ ∑ γ ∈ ∅, P.m γ * x γ ≤ pair univ (proj sg k) (Z 0) (q j) -/ exact (hq j).proj ..

lemma Dom.lin (D : Dom w P d S p R (en R sg) K Y Q) (M : V →ₗ[ℝ] V) :
    Dom w P d S p R (en R sg) K (fun ρ r x => M (Y ρ r x)) fun γ q => Q γ (q.compl₁₂ M M) := by
  obtain ⟨Z, d, e, H⟩ := D
  --> Z : (ι → B) → ℕ → Fin n → V;  d : DependsOn Z S;  e : ∀ (ρ : Run), ∀ r < R, Y ρ r = Z (w ρ) r
  --> ⊢ Dom w P d✝ S p R (en R sg) K (fun ρ r x => M (Y ρ r x)) fun γ q => Q γ (LinearMap.compl₁₂ q M M)
  exact ⟨fun ω r x => M (Z ω r x), fun _ _ h => by simp only [d h], fun ρ r hr => by simp only [e ρ r hr], fun J _ win q x φ C hq hx le h =>
    H win (fun j => (q j).compl₁₂ M M) x (fun Y => φ fun r x => M (Y r x)) C (fun j v => hq j (M v)) hx le fun _ => h _⟩

lemma Dom.congr (D : Dom w P d S p R E K Y Q) (hS : S ⊆ S') (hK : K ≤ K') (hY : Y = Y') (hQ : ∀ γ q, Q γ q = Q' γ q) :
    Dom w P d S' p R E K' Y' Q' :=
  hY ▸ funext₂ hQ ▸ D.imp fun _ ⟨a, b, H⟩ => ⟨a.mono hS, b, fun _ _ _ _ _ _ _ a b c d => (H _ _ _ _ _ a b c d).trans (by grw [hK])⟩

lemma Dom.merge (D : Dom w P d S p R E K Y Q) (W : Label → Form V → Form V) (hW : ∀ e q, Pos q → Pos (W e q)) :
    Dom w P d S (p + 1) R (fun k q Y => ∑ e, E (k - e) (W e q) Y) K Y fun γ q => Q γ (W (d p γ) q) := by
  refine D.imp fun Z ⟨a, b, H⟩ => ⟨a, b, fun J _ win q x φ C hq hx le h => @H _ inferInstance (fun γ => (win γ, d p γ)) (fun j => W j.2 (q j.1))
    x φ C (fun _ => hW _ _ (hq _)) hx (fun δ => (le δ).trans_eq' ?_) fun Y x hx le => h Y x hx fun j k => ?_⟩
  --> Z : (ι → B) → ℕ → Fin n → V;  a : DependsOn Z S;  b : ∀ (ρ : Run), ∀ r < R, Y ρ r = Z (w ρ) r
  --> J : Type;  x✝ : DecidableEq J;  win : Γ → J;  q : J → Form V;  x : Γ → ℝ;  φ : (ℕ → Fin n → V) → ℝ
  --> C : ℝ;  hq : ∀ (j : J), Pos (q j);  hx : ∀ (γ : Γ), 0 ≤ x γ
  --> le : ∀ (δ : Γ), ∑ γ with win γ = win δ ∧ ∀ u < p + 1, d u γ = d u δ, P.m γ * x γ ≤ (fun γ q => Q γ (W (d p γ) q)) δ (q (win δ))
  --> h : ∀ (Y : ℕ → Fin n → V) (x : Γ → ℝ), (∀ (γ : Γ), 0 ≤ x γ) → (∀ (j : J) (k : Label), ∑ γ with win γ = j ∧ label d (p + 1) γ = k, P.m γ * x γ ≤ (fun k q Y => ∑ e, E (k - e) (W e q) Y) k (q j) Y) → φ Y ≤ rexp (C + P.Ψ x)
  --> δ : Γ
  --> ⊢ ∑ γ with win γ = win δ ∧ ∀ u < p + 1, d u γ = d u δ, P.m γ * x γ = ∑ γ with (win γ, d p γ) = (win δ, d p δ) ∧ ∀ u < p, d u γ = d u δ, P.m γ * x γ
  · simp only [Nat.forall_lt_succ_right, Prod.mk.injEq, and_comm (a := ∀ _, _), and_assoc]
  --> D : Dom w P d S p R E K Y✝ Q;  Z : (ι → B) → ℕ → Fin n → V;  a : DependsOn Z S
  --> b : ∀ (ρ : Run), ∀ r < R, Y✝ ρ r = Z (w ρ) r;  J : Type;  x✝¹ : DecidableEq J;  win : Γ → J
  --> q : J → Form V;  x✝ : Γ → ℝ;  φ : (ℕ → Fin n → V) → ℝ;  C : ℝ;  hq : ∀ (j : J), Pos (q j)
  --> hx✝ : ∀ (γ : Γ), 0 ≤ x✝ γ
  --> le✝ : ∀ (δ : Γ), ∑ γ with win γ = win δ ∧ ∀ u < p + 1, d u γ = d u δ, P.m γ * x✝ γ ≤ (fun γ q => Q γ (W (d p γ) q)) δ (q (win δ))
  --> h : ∀ (Y : ℕ → Fin n → V) (x : Γ → ℝ), (∀ (γ : Γ), 0 ≤ x γ) → (∀ (j : J) (k : Label), ∑ γ with win γ = j ∧ label d (p + 1) γ = k, P.m γ * x γ ≤ (fun k q Y => ∑ e, E (k - e) (W e q) Y) k (q j) Y) → φ Y ≤ rexp (C + P.Ψ x)
  --> Y : ℕ → Fin n → V;  x : Γ → ℝ;  hx : ∀ (γ : Γ), 0 ≤ x γ
  --> le : ∀ (j : J × Label) (k : Label), ∑ γ with (win γ, d p γ) = j ∧ label d p γ = k, P.m γ * x γ ≤ E k (W j.2 (q j.1)) Y
  --> j : J;  k : Label
  --> ⊢ ∑ γ with win γ = j ∧ label d (p + 1) γ = k, P.m γ * x γ ≤ (fun k q Y => ∑ e, E (k - e) (W e q) Y) k (q j) Y
  refine (sum_fiberwise _ (d p) _).ge.trans (sum_le_sum fun e _ => (le (j, e) _).trans_eq' (sum_congr ?_ fun _ _ => rfl))
  --> hx✝ : ∀ (γ : Γ), 0 ≤ x✝¹ γ;  le✝ : ∀ (δ : Γ), ∑ γ with …, P.m γ * x✝¹ γ ≤ …;  e : Label
  --> x✝ : e ∈ univ
  --> ⊢ {γ | (win γ, d p γ) = (j, e) ∧ label d p γ = k - e} = {i ∈ {γ | win γ = j ∧ label d (p + 1) γ = k} | d p i = e}
  rw [filter_filter]
  --> ⊢ {γ | (win γ, d p γ) = (j, e) ∧ label d p γ = k - e} = {a | (win a = j ∧ label d (p + 1) a = k) ∧ d p a = e}
  refine filter_congr fun γ _ => ?_
  --> hx✝ : ∀ (γ : Γ), 0 ≤ x✝² γ;  le✝ : ∀ (δ : Γ), ∑ γ with …, P.m γ * x✝² γ ≤ …;  γ : Γ;  x✝ : γ ∈ univ
  --> ⊢ (win γ, d p γ) = (j, e) ∧ label d p γ = k - e ↔ (win γ = j ∧ label d (p + 1) γ = k) ∧ d p γ = e
  by_cases h : d p γ = e <;> simp [label, sum_range_succ, eq_sub_iff_add_eq, h]

lemma Dom.move (D : Dom w P d S p R E K Y Q) (sub : S ⊆ S') (f : (ℕ → Fin n → V) → (ι → B) → ℕ → Fin n → V) (dep : ∀ Z, DependsOn (f Z) (S' \ S))
    (hY : ∀ ρ Z, (∀ r < R, Y ρ r = Z r) → ∀ r < R', Y' ρ r = f Z (w ρ) r) (tm : ι → ℕ) (G : ℕ) (κ : ℕ → ℕ → ℝ) (A : ℕ → Label → Prop) [DecidableRel A]
    (T : ∀ Z k q, Pos q → ∃ (X : ℕ → _ → ℝ) (x : ℕ → ℝ), (∀ y < G, P.Tame (κ y) (X y) (x y) ∧ DependsOn (X y) {i | tm i = y} ∧ (¬A y k → ∀ ω, X y ω = x y)) ∧
      (∀ ω, E' k q (f Z ω) = ∑ y ∈ range G, X y ω) ∧ E k q Z ≤ ∑ y ∈ range G, x y) :
    Dom w P d S' p R' E' (K + ∑ y ∈ range G, between (κ y) (∑ γ with A y (label d p γ), P.m γ)) Y' Q := by
  obtain ⟨Z, a, e, H⟩ := D
  --> Z : (ι → B) → ℕ → Fin n → V;  a : DependsOn Z S;  e : ∀ (ρ : Run), ∀ r < R, Y ρ r = Z (w ρ) r
  refine ⟨fun ω => f (Z ω) ω, fun _ _ h => by simp only [a.mono sub h, dep _ fun i e => h i e.1], fun ρ => hY ρ _ (e ρ), fun J _ win q x φ C hq hx le h => ?_⟩
  --> J : Type;  x✝ : DecidableEq J;  win : Γ → J;  q : J → Form V;  x : Γ → ℝ;  φ : (ℕ → Fin n → V) → ℝ
  --> C : ℝ;  hq : ∀ (j : J), Pos (q j);  hx : ∀ (γ : Γ), 0 ≤ x γ
  --> le : ∀ (δ : Γ), ∑ γ with win γ = win δ ∧ ∀ u < p, d u γ = d u δ, P.m γ * x γ ≤ Q δ (q (win δ))
  --> h : ∀ (Y : ℕ → Fin n → V) (x : Γ → ℝ), (∀ (γ : Γ), 0 ≤ x γ) → (∀ (j : J) (k : Label), ∑ γ with win γ = j ∧ label d p γ = k, P.m γ * x γ ≤ E' k (q j) Y) → φ Y ≤ rexp (C + P.Ψ x)
  --> ⊢ 𝔼 ω, φ ((fun ω => f (Z ω) ω) ω) ≤ rexp (K + … + C + P.Ψ x)
  rw [expect_indep S (fun ω ω' => φ (f (Z ω) ω')) (fun _ _ _ h => by simp only [a h]) fun _ _ _ h => congrArg φ (dep _ fun i e => h i e.2), add_assoc K]
  --> ⊢ 𝔼 ω, 𝔼 ω', φ (f (Z ω) ω') ≤ rexp (K + (… + C) + P.Ψ x)
  refine H win q x (fun Z => 𝔼 ω, φ (f Z ω)) _ hq hx le fun Z x hx le => ?_
  --> a : DependsOn Z✝ S;  e : ∀ (ρ : Run), ∀ r < R, Y ρ r = Z✝ (w ρ) r;  hx✝ : ∀ (γ : Γ), 0 ≤ x✝ γ
  --> le✝ : ∀ (δ : Γ), ∑ γ with win γ = win δ ∧ ∀ u < p, d u γ = d u δ, P.m γ * x✝ γ ≤ Q δ (q (win δ))
  --> Z : ℕ → Fin n → V
  --> le : ∀ (j : J) (k : Label), ∑ γ with win γ = j ∧ label d p γ = k, P.m γ * x γ ≤ E k (q j) Z
  --> ⊢ 𝔼 ω, φ (f Z ω) ≤ rexp (∑ y ∈ range G, between (κ y) (∑ γ with A y (label d p γ), P.m γ) + C + P.Ψ x)
  choose X z T eq lt using fun j k => T Z k (q j) (hq j)
  --> X : J → Label → ℕ → (ι → B) → ℝ;  z : J → Label → ℕ → ℝ
  --> T : ∀ (j : J) (k : Label), ∀ y < G, P.Tame (κ y) (X j k y) (z j k y) ∧ DependsOn (X j k y) {i | tm i = y} ∧ (¬A y k → ∀ (ω : ι → B), X j k y ω = z j k y)
  --> eq : ∀ (j : J) (k : Label) (ω : ι → B), E' k (q j) (f Z ω) = ∑ y ∈ range G, X j k y ω
  --> lt : ∀ (j : J) (k : Label), E k (q j) Z ≤ ∑ y ∈ range G, z j k y
  have z0 j k := sum_nonneg fun y hy => (T j k y (mem_range.1 hy)).1.1
  --> z0 : ∀ (j : J) (k : Label), 0 ≤ ∑ i ∈ range G, z j k i
  have X0 j k ω := sum_nonneg fun y hy => (T j k y (mem_range.1 hy)).1.2.1 ω
  --> X0 : ∀ (j : J) (k : Label) (ω : ι → B), 0 ≤ ∑ i ∈ range G, X j k i ω
  have pos γ := div_nonneg (hx γ) (z0 (win γ) (label d p γ))
  --> pos : ∀ (γ : Γ), 0 ≤ x γ / ∑ i ∈ range G, z (win γ) (label d p γ) i
  replace le j k := (le j k).trans (lt j k)
  --> le : ∀ (j : J) (k : Label), ∑ γ with win γ = j ∧ label d p γ = k, P.m γ * x γ ≤ ∑ y ∈ range G, z j k y
  have := P.groups tm (fun y => {γ | A y (label d p γ)}) pos (fun _ => le_rfl) fun y hy γ =>
    (T (win γ) (label d p γ) y hy).imp_right (And.imp_right fun f e => f (by simpa using e))
  --> this : 𝔼 ω, rexp (P.Ψ fun γ => 0 + (x γ / ∑ i ∈ range G, z (win γ) (label d p γ) i) * ∑ y ∈ range G, X (win γ) (label d p γ) y ω) ≤ rexp (∑ y ∈ range G, between (κ y) (∑ γ with A y (label d p γ), P.m γ) + P.Ψ fun γ => 0 + (x γ / ∑ i ∈ range G, z (win γ) (label d p γ) i) * ∑ y ∈ range G, z (win γ) (label d p γ) y)
  simp only [zero_add] at this
  --> this : 𝔼 i, rexp (P.Ψ fun γ => … * ∑ y ∈ range G, X (win γ) (label d p γ) y i) ≤ rexp (… + P.Ψ fun γ => … * ∑ i ∈ range G, z (win γ) (label d p γ) i)
  rw [add_comm _ C, add_assoc, exp_add]
  --> ⊢ 𝔼 ω, φ (f Z ω) ≤ rexp C * rexp (∑ y ∈ range G, between (κ y) (∑ γ with A y (label d p γ), P.m γ) + P.Ψ x)
  refine le_trans ?_ (mul_le_mul_of_nonneg_left (this.trans_eq (congrArg _ (congrArg _ (sum_congr rfl fun γ _ => ?_)))) C.exp_nonneg)
  --> ⊢ 𝔼 ω, φ (f Z ω) ≤ rexp C * 𝔼 i, rexp (P.Ψ fun γ => (x γ / ∑ i ∈ range G, z (win γ) (label d p γ) i) * ∑ y ∈ range G, X (win γ) (label d p γ) y i)
  · simp only [mul_expect, ← exp_add]
    --> ⊢ 𝔼 ω, φ (f Z ω) ≤ 𝔼 i, rexp (C + P.Ψ …)
    refine expect_le_expect fun ω _ => h _ _ (fun γ => mul_nonneg (pos γ) (X0 ..)) fun j k => ?_
    --> hx✝ : ∀ (γ : Γ), 0 ≤ x✝¹ γ
    --> le✝ : ∀ (δ : Γ), ∑ γ with win γ = win δ ∧ ∀ u < p, d u γ = d u δ, P.m γ * x✝¹ γ ≤ Q δ (q (win δ))
    --> ω : ι → B;  x✝ : ω ∈ univ;  j : J;  k : Label
    --> ⊢ ∑ γ with win γ = j ∧ label d p γ = k, P.m γ * (… * ∑ y ∈ range G, X (win γ) (label d p γ) y ω) ≤ E' k (q j) (f Z ω)
    rw [eq, sum_congr rfl fun γ e => by rw [(mem_filter.1 e).2.1, (mem_filter.1 e).2.2, ← mul_assoc, mul_div], ← sum_mul, ← sum_div]
    --> ⊢ ((∑ i with win i = j ∧ label d p i = k, P.m i * x i) / ∑ i ∈ range G, z j k i) * ∑ y ∈ range G, X j k y ω ≤ ∑ y ∈ range G, X j k y ω
    exact mul_le_of_le_one_left (X0 ..) (div_le_one_of_le₀ (le j k) (z0 j k))
  --> hx✝ : ∀ (γ : Γ), 0 ≤ x✝¹ γ
  --> le✝ : ∀ (δ : Γ), ∑ γ with win γ = win δ ∧ ∀ u < p, d u γ = d u δ, P.m γ * x✝¹ γ ≤ Q δ (q (win δ))
  --> γ : Γ;  x✝ : γ ∈ univ
  --> ⊢ P.m γ * P.lp ((fun γ => (x γ / ∑ i ∈ range G, z (win γ) (label d p γ) i) * ∑ i ∈ range G, z (win γ) (label d p γ) i) γ) = P.m γ * P.lp (x γ)
  · refine mul_eq_mul_left_iff.2 ((P.nonneg γ).eq_or_lt'.symm.imp_left fun l => congrArg _ (div_mul_cancel_of_imp fun e => ?_))
    --> l : 0 < P.m γ;  e : ∑ i ∈ range G, z (win γ) (label d p γ) i = 0  ⊢ x γ = 0
    exact (nonpos_of_mul_nonpos_right ((single_le_sum (fun γ _ => mul_nonneg (P.nonneg γ) (hx γ)) (by simp)).trans ((le ..).trans_eq e)) l).antisymm (hx γ)

/-- The words `idx r c` are new, and distinct. -/
def Fresh (S S' : Set ι) (R : ℕ) (C : Finset α) (idx : ℕ → α → ι) : Prop :=
  S ⊆ S' ∧ (∀ r c, idx r c ∈ S' \ S) ∧ ∃ get : ι → ℕ × α, ∀ r < R, Set.LeftInvOn (fun i => (get i).2) (idx r) C ∧ ∀ c, (get (idx r c)).1 = r

lemma Fresh.filter {C : Finset α} {idx : ℕ → α → ι} (F : Fresh S S' R C idx) (p) [DecidablePred p] : Fresh S S' R (C.filter p) idx :=
  ⟨F.1, F.2.1, F.2.2.imp fun _ h r hr => (h r hr).imp_left (·.mono (coe_subset.2 (filter_subset ..)))⟩

lemma sum_below (l : R ≤ R') (f g : ℕ → ℝ) : ∑ r ∈ range R', (if r < R then f r else g r) = ∑ r ∈ range R' with ¬r < R, g r + ∑ r ∈ range R, f r := by
  rw [sum_ite, add_comm]; congr 2; ext; simp; /-> ⊢ a✝ < R → a✝ < R' -/ omega

def Room (P : Par Γ) (δ h b fl : ℝ) (R : ℕ) : Prop := 0 ≤ b ∧ 0 ≤ fl ∧ P.ν + 1 < h * R ∧ fl ^ R * (1 / P.ε / P.c + 1) ^ P.ν ≤ δ

lemma Room.allows (H : Room P δ h b fl R) : P.Allows δ h 0 R (fun _ => b) (fun _ => 1) (fun _ => fl) fun _ => δ := by
  obtain ⟨hb, hf, lt, small⟩ := H
  --> hb : 0 ≤ b;  hf : 0 ≤ fl;  lt : ↑P.ν + 1 < h * ↑R;  small : fl ^ R * (1 / P.ε / P.c + 1) ^ P.ν ≤ δ
  refine ⟨le_rfl, fun _ => hb, fun _ => hf, ⟨R.pos_of_ne_zero fun e => lt.not_ge (by rw [e, Nat.cast_zero, mul_zero]; positivity), rfl⟩, by simpa using small,
    fun n hn => ⟨by simp, fun i hi Z w _ hw _ => ⟨b * w, 1, by positivity, one_pos, fun u hu => ?_⟩⟩⟩
  --> n : ℕ;  hn : n ≤ P.ν;  i : ℕ;  hi : i ≤ n;  Z w : ℝ;  x✝¹ : 0 < Z;  hw : 0 ≤ w;  u : ℝ;  hu : 0 < u
  --> ⊢ h * ∑ j ∈ range R, log (u / (u + (fun x => b) j * w)) - (↑i + 1) * log (u / (u + b * w)) - (fun x => 1) x✝ ^ 2 * Z / (u + (fun x => b) x✝ * w) + 1 * (Z + 0 * w) / (u + b * w) ≤ (fun x => δ) n - δ + ↑i * log 1
  grw [← hn, ← hi] at lt
  --> lt : ↑i + 1 < h * ↑R
  have := mul_le_mul_of_nonpos_right lt.le (log_nonpos (x := u / (u + b * w)) (by positivity) (div_le_one_of_le₀ (by bound) (by positivity)))
  --> this : h * ↑R * log (u / (u + b * w)) ≤ (↑i + 1) * log (u / (u + b * w))
  simpa [mul_assoc] using this

lemma Room.tame (H : Room P δ h b fl R) (l : R ≤ R') {q : Form V} (hq : Pos q) (y : ℕ → V) (v : α → V) {C : Finset α} {idx : ℕ → α → ι} {row : ι → ℕ}
    (hi : ∀ r < R, Set.InjOn (idx r) C ∧ ∀ c, row (idx r c) = r) {ξ : ℕ → α → B → ℝ} (hξ : ∀ r c, Spread h b u0 fl (ξ r c)) :
    P.Tame (halves fun _ => δ) (fun ω : ι → B => ∑ r ∈ range R', sq2 q (y r + ∑ c ∈ C, (if r < R then ξ r c (ω (idx r c)) else 0) • v c))
      (∑ r ∈ range R', sq2 q (y r)) := by
  convert (H.allows.tame hq y v hi fun r c _ => hξ r c).add (sum_nonneg (s := {r ∈ range R' | ¬r < R}) fun r _ => hq (y r)) using 2 <;>
    simp only [one_smul, zero_mul, add_zero, ← sum_below l]
  --> x✝ : ι → B
  --> ⊢ ∑ r ∈ range R', sq2 q (y r + ∑ c ∈ C, (if r < R then ξ r c (x✝ (idx r c)) else 0) • v c) = ∑ r ∈ range R', if r < R then sq2 q (y r + ∑ c ∈ C, ξ r c (x✝ (idx r c)) • v c) else sq2 q (y r)
  all_goals exact sum_congr rfl fun _ _ => by split_ifs <;> simp

lemma Dom.groups {C : Finset α} {idx : ℕ → α → ι} {N : ℕ} (D : Dom w P d S p R E K Y Q) (F : Fresh S S' N C idx) (g : α → ℕ) (κ : ℕ → ℕ → ℝ)
    (tm : ι → ℕ) (ht : ∀ r, ∀ c ∈ C, tm (idx r c) = g c) (e : (ℕ → Fin n → V) → ℕ → Fin n → V) (G : _ → (ι → B) → ℕ → α → ℝ) (v : _ → α → Fin n → V)
    (dep : ∀ Z r, ∀ c ∈ C, ∀ ω ω', (∀ r, ∀ a ∈ {a ∈ C | g a = g c}, ω (idx r a) = ω' (idx r a)) → G Z ω r c = G Z ω' r c)
    (hY : ∀ ρ Z, (∀ r < R, Y ρ r = Z r) → ∀ r < R', Y' ρ r = e Z r + ∑ c ∈ C, G Z (w ρ) r c • v Z c) (hv : ∀ Z k y c, g c ≠ y → coord (sg' k) y (v Z c) = 0)
    (T : ∀ Z k q, Pos q → ∃ x : ℕ → ℝ, E k q Z ≤ ∑ y ∈ range (3 + n), x y ∧ ∀ y < 3 + n, P.Tame (κ y)
      (fun ω => ∑ r ∈ range R', sq2 (skWt k y • q) (coord (sg' k) y (e Z r) + ∑ c ∈ C with g c = y, G Z ω r c • coord (sg' k) y (v Z c))) (x y) ∧ (skWt k y = 0 → x y = 0)) :
    Dom w P d S' p R' (en R' sg') (K + P.cost n κ (label d p)) Y' Q := by
  refine D.move F.1 (fun Z ω r => e Z r + ∑ c ∈ C, G Z ω r c • v Z c) (fun Z ω ω' h => funext fun r => congrArg _ (sum_congr rfl fun c hc => by
    --> Z : ℕ → Fin n → V;  ω ω' : (i : ι) → (fun i => B) i;  h : ∀ i ∈ S' \ S, ω i = ω' i;  r : ℕ;  c : α
    --> hc : c ∈ C  ⊢ G Z ω r c • v Z c = G Z ω' r c • v Z c
    rw [dep Z r c hc ω ω' fun _ _ _ => h _ (F.2.1 ..)])) hY tm _ _ (fun y k => y < 3 → skClass k = y) fun Z k q hq => ?_
  --> Z : ℕ → Fin n → V;  k : Label;  q : Form V;  hq : Pos q
  --> ⊢ ∃ X x, (∀ y < 3 + n, P.Tame (κ y) (X y) (x y) ∧ DependsOn (X y) {i | tm i = y} ∧ (¬(y < 3 → skClass ↑k = y) → ∀ (ω : ι → B), X y ω = x y)) ∧ (∀ (ω : ι → B), (en R' sg' k q fun r => e Z r + ∑ c ∈ C, G Z ω r c • v Z c) = ∑ y ∈ range (3 + n), X y ω) ∧ E k q Z ≤ ∑ y ∈ range (3 + n), x y
  obtain ⟨x, le, T⟩ := T Z k q hq
  --> x : ℕ → ℝ;  le : E k q Z ≤ ∑ y ∈ range (3 + n), x y
  --> T : ∀ y < 3 + n, P.Tame (κ y) (fun ω => ∑ r ∈ range R', sq2 (skWt (↑k) y • q) ((coord (sg' k) y) (e Z r) + ∑ c ∈ C with g c = y, G Z ω r c • (coord (sg' k) y) (v Z c))) (x y) ∧ (skWt (↑k) y = 0 → x y = 0)
  refine ⟨_, x, fun y hy => ⟨(T y hy).1, fun ω ω' e => sum_congr rfl fun r hr => congrArg _ (congrArg _ (sum_congr rfl fun c hc => ?_)), fun h _ => ?_⟩, fun ω => ?_, le⟩
  --> hY : ∀ (ρ : Run) (Z : ℕ → Fin n → V), (∀ r < R, Y ρ r = Z r) → ∀ r < R', Y' ρ r = e✝ Z r + ∑ c ∈ C, G Z (w ρ) r c • v Z c
  --> T✝ : ∀ (Z : ℕ → Fin n → V) (k : Label) (q : Form V), Pos q → ∃ x, E k q Z ≤ ∑ y ∈ range (3 + n), x y ∧ ∀ y < 3 + n, P.Tame (κ y) (fun ω => ∑ r ∈ range R', sq2 (skWt (↑k) y • q) ((coord (sg' k) y) (e✝ Z r) + ∑ c ∈ C with g c = y, G Z ω r c • (coord (sg' k) y) (v Z c))) (x y) ∧ (skWt (↑k) y = 0 → x y = 0)
  --> T : ∀ y < 3 + n, P.Tame (κ y) (fun ω => ∑ r ∈ range R', sq2 (skWt (↑k) y • q) ((coord (sg' k) y) (e✝ Z r) + …)) (x y) ∧ (skWt (↑k) y = 0 → x y = 0)
  --> y : ℕ;  hy : y < 3 + n;  ω ω' : (i : ι) → (fun i => B) i;  e : ∀ i ∈ {i | tm i = y}, ω i = ω' i
  --> r : ℕ;  hr : r ∈ range R';  c : α;  hc : c ∈ {c ∈ C | g c = y}
  --> ⊢ G Z ω r c • (coord (sg' k) y) (v Z c) = G Z ω' r c • (coord (sg' k) y) (v Z c)
  · obtain ⟨l, rfl⟩ := mem_filter.1 hc
    --> l : c ∈ C;  hy : g c < 3 + n;  e : ∀ i ∈ {i | tm i = g c}, ω i = ω' i
    --> hc : c ∈ {c_1 ∈ C | g c_1 = g c}
    --> ⊢ G Z ω r c • (coord (sg' k) (g c)) (v Z c) = G Z ω' r c • (coord (sg' k) (g c)) (v Z c)
    rw [dep Z r c l ω ω' fun r a h => e _ ((ht r a (mem_filter.1 h).1).trans (mem_filter.1 h).2)]
  --> y : ℕ;  hy : y < 3 + n;  h : ¬(y < 3 → skClass ↑k = y);  x✝ : ι → B
  --> ⊢ ∑ r ∈ range R', sq2 (skWt (↑k) y • q) ((coord (sg' k) y) (e Z r) + ∑ c ∈ C with g c = y, G Z x✝ r c • (coord (sg' k) y) (v Z c)) = x y
  · replace h : skWt k y = 0 := if_pos (Classical.not_imp.1 h)
    simp only [h, (T y hy).2 h, zero_smul, sq2, LinearMap.zero_apply, sum_const_zero]
  --> ω : ι → B
  --> ⊢ … = ∑ y ∈ range (3 + n), ∑ r ∈ range R', sq2 (skWt (↑k) y • q) ((coord (sg' k) y) (e Z r) + ∑ c ∈ C with g c = y, G Z ω r c • (coord (sg' k) y) (v Z c))
  simp only [en, pair_proj, map_add, map_sum, map_smul]
  --> ⊢ ∑ x ∈ range R', ∑ x_1 ∈ range (3 + n), sq2 (skWt (↑k) x_1 • q) ((coord (sg' k) x_1) (e Z x) + ∑ x_2 ∈ C, G Z ω x x_2 • (coord (sg' k) x_1) (v Z x_2)) = …
  rw [sum_comm]
  --> ⊢ ∑ y ∈ range (3 + n), ∑ x ∈ range R', sq2 (skWt (↑k) y • q) ((coord (sg' k) y) (e Z x) + ∑ x_1 ∈ C, G Z ω x x_1 • (coord (sg' k) y) (v Z x_1)) = …
  congr! 4
  --> a✝¹ : x✝¹ ∈ range (3 + n);  a✝ : x✝ ∈ range R'
  --> ⊢ ∑ x ∈ C, G Z ω x✝ x • (coord (sg' k) x✝¹) (v Z x) = ∑ c ∈ C with g c = x✝¹, G Z ω x✝ c • (coord (sg' k) x✝¹) (v Z c)
  exact (sum_filter_of_ne fun c _ => not_imp_comm.1 fun h => by rw [hv _ _ _ _ h, smul_zero]).symm

/-- Rounding noise, whose law may depend on the state. -/
lemma Dom.noise {C : Finset α} {idx : ℕ → α → ι} (D : Dom w P d S p R (en R sg) K Y Q) {N : ℕ → ℕ} (hR : ∀ y < 3 + n, N y ≤ R ∧ Room P δ h b fl (N y))
    (F : Fresh S S' R C idx) (g : α → ℕ) (tm : ι → ℕ) (ht : ∀ r, ∀ c ∈ C, tm (idx r c) = g c) (v : α → Fin n → V) (hv : ∀ k y c, g c ≠ y → coord (sg k) y (v c) = 0)
    {ξ : ℤ → B → ℝ} (hξ : ∀ z, Spread h b u0 fl (ξ z)) (z : Run → ℕ → α → ℤ) (hz : ∀ r < R, ∀ c ∈ C, ∀ ρ ρ', Y ρ r = Y ρ' r → z ρ r c = z ρ' r c)
    (hY : ∀ ρ, ∀ r < R, Y' ρ r = Y ρ r + ∑ c ∈ C, (if r < N (g c) then ξ (z ρ r c) (w ρ (idx r c)) else 0) • v c) :
    Dom w P d S' p R (en R sg) (K + (3 + n) * δ) Y' Q := by
  let η (Z : ℕ → _) r c := ξ (Function.extend (Y · r) (z · r c) 0 (Z r))
  refine (D.groups F g (fun _ => halves fun _ => δ) tm ht (·) (fun Z ω r c => if r < N (g c) then η Z r c (ω (idx r c)) else 0) (fun _ => v)
    (fun _ r c hc _ _ e => by rw [e r c (mem_filter.2 ⟨hc, rfl⟩)]) (fun ρ Z e r hr => ?_) (fun _ => hv) fun Z k q hq => ?_).congr
    subset_rfl (by simp [Par.cost, halves, between, ← add_mul]) rfl fun _ _ => rfl
  --> ρ : Run;  Z : ℕ → Fin n → V;  e : ∀ r < R, Y ρ r = Z r;  r : ℕ;  hr : r < R
  --> ⊢ Y' ρ r = Z r + ∑ c ∈ C, (if r < N (g c) then η Z r c (w ρ (idx r c)) else 0) • v c
  · simp only [hY ρ r hr, η, ← e r hr]
    --> ⊢ Y ρ r + ∑ c ∈ C, (if r < N (g c) then ξ (z ρ r c) (w ρ (idx r c)) else 0) • v c = Y ρ r + ∑ x ∈ C, (if r < N (g x) then ξ (Function.extend (fun x => Y x r) (fun x_1 => z x_1 r x) 0 (Y ρ r)) (w ρ (idx r x)) else 0) • v x
    exact congrArg _ (sum_congr rfl fun c hc => by rw [Function.FactorsThrough.extend_apply (f := (Y · r)) (hz r hr c hc)])
  --> Z : ℕ → Fin n → V;  k : Label;  q : Form V;  hq : Pos q
  --> ⊢ ∃ x, en R sg k q Z ≤ ∑ y ∈ range (3 + n), x y ∧ ∀ y < 3 + n, P.Tame (halves fun x => δ) (fun ω => ∑ r ∈ range R, sq2 (skWt (↑k) y • q) ((coord (sg k) y) (Z r) + ∑ c ∈ C with g c = y, (if r < N (g c) then η Z r c (ω (idx r c)) else 0) • (coord (sg k) y) (v c))) (x y) ∧ (skWt (↑k) y = 0 → x y = 0)
  refine ⟨_, ((sum_congr rfl fun _ _ => pair_proj ..).trans sum_comm).le, fun y hy => ⟨?_, fun h => by simp [h, sq2]⟩⟩
  --> y : ℕ;  hy : y < 3 + n
  --> ⊢ P.Tame (halves fun x => δ) … (∑ x ∈ range R, sq2 (skWt (↑k) y • q) ((coord (sg k) y) (Z x)))
  obtain ⟨-, -, get, hi⟩ := F.filter (g · = y)
  --> get : ι → ℕ × α
  --> hi : ∀ r < R, Set.LeftInvOn (fun i => (get i).2) (idx r) ↑({x ∈ C | g x = y}) ∧ ∀ (c : α), (get (idx r c)).1 = r
  convert (hR y hy).2.tame (row := fun i => (get i).1) (ξ := η Z) (hR y hy).1 (hq.weight k y) (fun r => coord (sg k) y (Z r)) (fun c => coord (sg k) y (v c))
    (fun r hr => (hi r (hr.trans_le (hR y hy).1)).imp_left (·.injOn)) fun _ _ => hξ _ using 6 with _ _ _ _ hc
  --> x✝² : ι → B;  a✝ : x✝¹ ∈ range R;  x✝ : α;  hc : x✝ ∈ {x ∈ C | g x = y}
  --> ⊢ (if x✝¹ < N (g x✝) then η Z x✝¹ x✝ (x✝² (idx x✝¹ x✝)) else 0) • (coord (sg k) y) (v x✝) = (if x✝¹ < N y then η Z x✝¹ x✝ (x✝² (idx x✝¹ x✝)) else 0) • (coord (sg k) y) (v x✝)
  rw [(mem_filter.1 hc).2]

variable (V P) in
/-- The random matrix `G`, with columns `A`, multiplies norms by `σ` at a cost of `κ`. -/
def Expands (κ : ℕ → ℝ) (σ : ℝ) (R : ℕ) (A : Finset α) (idx : ℕ → α → ι) (G : (ι → B) → ℕ → α → ℝ) : Prop :=
  (∀ r, ∀ c ∈ A, ∀ ω ω', (∀ r, ∀ a ∈ A, ω (idx r a) = ω' (idx r a)) → G ω r c = G ω' r c) ∧ ∀ (q : Form V) (v : α → V), Pos q →
    ∃ x, P.Tame κ (fun ω => ∑ r ∈ range R, sq2 q (∑ c ∈ A, G ω r c • v c)) x ∧ σ * ∑ c ∈ A, sq2 q (v c) ≤ x ∧ (q = 0 → x = 0)

lemma Dom.leg {N : ℕ} {idx : ℕ → ℕ × ℕ → ι} (D : Dom w P d S p R E K Y Q) (F : Fresh S S' 256 (range N ×ˢ range R) idx) (g : ℕ → ℕ) (tm : ι → ℕ)
    (ht : ∀ r, ∀ c ∈ range N ×ˢ range R, tm (idx r c) = g c.1) {κ : ℕ → ℕ → ℝ} {G : ℕ → (ι → B) → ℕ → ℕ × ℕ → ℝ}
    (T : ∀ y < 3 + n, Expands V P (κ y) b R' {c ∈ range N ×ˢ range R | g c.1 = y} idx (G y)) (hg : ∀ m < N, g m < 3 + n)
    (L : ℕ → (Fin n → V) → Fin n → V) (M : Label → ℕ → (Fin n → V) → V)
    (hY : ∀ ρ, ∀ r < R', Y' ρ r = ∑ m ∈ range N, ∑ i ∈ range R, G (g m) (w ρ) r (m, i) • L m (Y ρ i))
    (hL : ∀ k y m v, coord (sg' k) y (L m v) = if g m = y then M k m v else 0)
    (hE : ∀ Z k q, Pos q → E k q Z ≤ ∑ i ∈ range R, ∑ m ∈ range N, b * (skWt k (g m) * sq2 q (M k m (Z i)))) :
    Dom w P d S' p R' (en R' sg') (K + P.cost n κ (label d p)) Y' Q := by
  replace hg c (hc : c ∈ range N ×ˢ range R) := hg _ (mem_range.1 (mem_product.1 hc).1)
  --> hg : ∀ c ∈ range N ×ˢ range R, g c.1 < 3 + n
  refine D.groups F (g ·.1) κ tm ht (fun _ _ => 0) (fun _ ω r c => G (g c.1) ω r c) (fun Z c => L c.1 (Z c.2))
    (fun _ r c hc => (T _ (hg c hc)).1 r c (mem_filter.2 ⟨hc, rfl⟩)) (fun ρ Z e r hr => ?_) (fun _ _ _ _ h => (hL ..).trans (if_neg h)) fun Z k q hq => ?_
  --> ρ : Run;  Z : ℕ → Fin n → V;  e : ∀ r < R, Y ρ r = Z r;  r : ℕ;  hr : r < R'
  --> ⊢ Y' ρ r = 0 + ∑ c ∈ range N ×ˢ range R, G (g c.1) (w ρ) r c • L c.1 (Z c.2)
  · rw [hY ρ r hr, sum_product, zero_add]
    --> ⊢ ∑ m ∈ range N, ∑ i ∈ range R, G (g m) (w ρ) r (m, i) • L m (Y ρ i) = ∑ x ∈ range N, ∑ y ∈ range R, G (g (x, y).1) (w ρ) r (x, y) • L (x, y).1 (Z (x, y).2)
    exact sum_congr rfl fun _ _ => sum_congr rfl fun i hi => by rw [e i (mem_range.1 hi)]
  --> Z : ℕ → Fin n → V;  k : Label;  q : Form V;  hq : Pos q
  --> ⊢ ∃ x, E k q Z ≤ ∑ y ∈ range (3 + n), x y ∧ ∀ y < 3 + n, P.Tame (κ y) (fun ω => ∑ r ∈ range R', sq2 (skWt (↑k) y • q) ((coord (sg' k) y) 0 + ∑ c ∈ range N ×ˢ range R with g c.1 = y, G (g c.1) ω r c • (coord (sg' k) y) (L c.1 (Z c.2)))) (x y) ∧ (skWt (↑k) y = 0 → x y = 0)
  choose! x T le z using fun y hy => (T y hy).2 _ (fun c => coord (sg' k) y (L c.1 (Z c.2))) (hq.weight k y)
  --> x : ℕ → ℝ
  --> T : ∀ y < 3 + n, P.Tame (κ y) (fun ω => ∑ r ∈ range R', sq2 (skWt (↑k) y • q) (∑ c ∈ range N ×ˢ range R with g c.1 = y, G y ω r c • (coord (sg' k) y) (L c.1 (Z c.2)))) (x y)
  --> le : ∀ y < 3 + n, b * ∑ c ∈ range N ×ˢ range R with g c.1 = y, sq2 (skWt (↑k) y • q) ((coord (sg' k) y) (L c.1 (Z c.2))) ≤ x y
  --> z : ∀ y < 3 + n, skWt (↑k) y • q = 0 → x y = 0
  refine ⟨x, (hE Z k q hq).trans ?_, fun y hy => ⟨?tame, fun h => z y hy (by rw [h, zero_smul])⟩⟩
  case tame =>
    --> y : ℕ;  hy : y < 3 + n
    --> ⊢ P.Tame (κ y) (fun ω => ∑ r ∈ range R', sq2 (skWt (↑k) y • q) ((coord (sg' k) y) 0 + ∑ c ∈ range N ×ˢ range R with g c.1 = y, G (g c.1) ω r c • (coord (sg' k) y) (L c.1 (Z c.2)))) (x y)
    simp only [map_zero, zero_add]
    --> ⊢ P.Tame (κ y) (fun ω => ∑ x ∈ range R', sq2 (skWt (↑k) y • q) (∑ c ∈ range N ×ˢ range R with g c.1 = y, G (g c.1) ω x c • (coord (sg' k) y) (L c.1 (Z c.2)))) (x y)
    convert T y hy using 5 with _ _ _ _ hc
    --> x✝² : ι → B;  a✝ : x✝¹ ∈ range R';  x✝ : ℕ × ℕ;  hc : x✝ ∈ {c ∈ range N ×ˢ range R | g c.1 = y}
    --> ⊢ G (g x✝.1) x✝² x✝¹ x✝ • (coord (sg' k) y) (L x✝.1 (Z x✝.2)) = G y x✝² x✝¹ x✝ • (coord (sg' k) y) (L x✝.1 (Z x✝.2))
    rw [(mem_filter.1 hc).2]
  --> ⊢ ∑ i ∈ range R, ∑ m ∈ range N, b * (skWt (↑k) (g m) * sq2 q (M k m (Z i))) ≤ ∑ y ∈ range (3 + n), x y
  rw [sum_comm, ← sum_product', ← sum_fiberwise_of_maps_to fun c hc => mem_range.2 (hg c hc)]
  --> ⊢ ∑ j ∈ range (3 + n), ∑ i ∈ range N ×ˢ range R with g i.1 = j, b * (skWt (↑k) (g i.1) * sq2 q (M k i.1 (Z i.2))) ≤ ∑ y ∈ range (3 + n), x y
  refine sum_le_sum fun y hy => le_of_eq_of_le ((sum_congr rfl fun c hc => ?_).trans (mul_sum ..).symm) (le y (mem_range.1 hy))
  --> y : ℕ;  hy : y ∈ range (3 + n);  c : ℕ × ℕ;  hc : c ∈ {i ∈ range N ×ˢ range R | g i.1 = y}
  --> ⊢ b * (skWt (↑k) (g c.1) * sq2 q (M k c.1 (Z c.2))) = b * sq2 (skWt (↑k) y • q) ((coord (sg' k) y) (L c.1 (Z c.2)))
  rw [hL, (mem_filter.1 hc).2, if_pos rfl]; /-> ⊢ b * (skWt (↑k) y * sq2 q (M k c.1 (Z c.2))) = b * sq2 (skWt (↑k) y • q) (M k c.1 (Z c.2)) -/ rfl

/-- `e` is a nonnegative function of the words in `S`, with mean at most `K`. -/
def Mean (w : Run → ι → B) (S : Set ι) (K : ℝ) (e : Run → ℝ) : Prop :=
  ∃ f : (ι → B) → ℝ, DependsOn f S ∧ (∀ ω, 0 ≤ f ω) ∧ (∀ ρ, e ρ = f (w ρ)) ∧ 𝔼 ω, f ω ≤ K

theorem Dom.close {s : Finset α} {s' : Finset β} {G : (Fin p → Label) → α → α → ℝ} {G' : Γ → β → β → ℝ} {v : α → V} {v' : β → V} {T : Set ι} {X C : ℝ}
    (D : Dom w P d S p R (en R sg) K Y fun γ => pair s (G (d · γ)) v) (D' : Dom w P d' S' p' R' (en R' sg') K' Y' fun γ => pair s' (G' γ) v')
    (hG : ∀ l, Gram (G l)) (hS : S ⊆ S'ᶜ) (h1 : S ⊆ T) (h2 : S' ⊆ T) (L : V →ₗ[ℝ] V →ₗ[ℝ] U) {q : Label → Form U} (hq : ∀ e, Pos (q e))
    (one : ∀ γ δ, (∀ u < p, d u γ = d u δ) → d p γ = d p δ → (∀ u < p', d' u γ = d' u δ) → γ = δ) (X0 : 0 ≤ X)
    (hX : ∀ γ, P.m γ * X = pair s' (G' γ) v' (pull s (G (d · γ)) (fun a => L (v a)) (q (d p γ)))) (φ : (Label → Label → Label → ℝ) → ℝ)
    (hφ : ∀ Z x, (∀ γ, 0 ≤ x γ) → (∀ j k, ∑ γ with (d p γ, label d' p' γ) = j ∧ label d p γ = k, P.m γ * x γ ≤ Z k j.1 j.2) → φ Z ≤ C + P.Ψ x) :
    Mean w T (exp (K' + (K + C) + P.ν * P.lp X)) fun ρ =>
      exp (φ fun k e l => en R sg k (∑ r ∈ range R', pull univ (proj sg' l) (fun x => L.flip (Y' ρ r x)) (q e)) (Y ρ)) := by
  obtain ⟨Z, a, e, H⟩ := D
  --> Z : (ι → B) → ℕ → Fin n → V;  a : DependsOn Z S;  e : ∀ (ρ : Run), ∀ r < R, Y ρ r = Z (w ρ) r
  obtain ⟨Z', a', e', H'⟩ := D'
  --> Z' : (ι → B) → ℕ → Fin n → V;  a' : DependsOn Z' S';  e' : ∀ (ρ : Run), ∀ r < R', Y' ρ r = Z' (w ρ) r
  let far (Y : ℕ → Fin n → V) (j : Label × Label) := ∑ r ∈ range R', pull univ (proj sg' j.2) (fun x => L.flip (Y r x)) (q j.1)
  let g Y' Y := exp (φ fun k e l => en R sg k (far Y' (e, l)) Y)
  refine ⟨fun ω => g (Z' ω) (Z ω), fun _ _ h => by simp only [a.mono h1 h, a'.mono h2 h], fun _ => exp_nonneg _,
    fun ρ => congrArg _ (congrArg φ (funext₃ fun _ _ _ => sum_congr rfl fun r hr => congrArg₂ _ (e ρ r (mem_range.1 hr))
      (sum_congr rfl fun r hr => by rw [e' ρ r (mem_range.1 hr)]))), ?_⟩
  --> ⊢ 𝔼 ω, (fun ω => g (Z' ω) (Z ω)) ω ≤ rexp (K' + (K + C) + ↑P.ν * P.lp X)
  rw [expect_indep S' (fun ω' ω => g (Z' ω') (Z ω)) (fun _ _ _ h => by simp only [a' h]) fun _ _ _ h => by simp only [a.mono hS h], ← P.total, sum_mul]
  --> ⊢ 𝔼 ω, 𝔼 ω', g (Z' ω) (Z ω') ≤ rexp (K' + (K + C) + ∑ i, P.m i * P.lp X)
  refine @H' _ inferInstance (fun γ => (fun u : Fin p => d u γ, d p γ)) (fun j => pull s (G j.1) (fun a => L (v a)) (q j.2)) (fun _ => X)
    (fun Y => 𝔼 ω, g Y (Z ω)) _ (fun j => (hG _).pull _ _ (hq _)) (fun _ => X0) (fun δ => le_of_eq (.trans ?_ (hX δ))) fun Y x hx le =>
    @H _ inferInstance (fun γ => (d p γ, label d' p' γ)) (far Y) x (g Y) C (fun j u => ?_) hx (fun δ => ?_) fun _ x hx le => exp_le_exp.2 (hφ _ x hx le)
  --> δ : Γ
  --> ⊢ ∑ γ with (fun u => d (↑u) γ, d p γ) = (fun u => d (↑u) δ, d p δ) ∧ ∀ u < p', d' u γ = d' u δ, P.m γ * X = P.m δ * X
  · refine sum_eq_single_of_mem δ (by simp) fun γ h ne => ?_
    --> γ : Γ
    --> h : γ ∈ {γ | (fun u => d (↑u) γ, d p γ) = (fun u => d (↑u) δ, d p δ) ∧ ∀ u < p', d' u γ = d' u δ}
    --> ne : γ ≠ δ  ⊢ P.m γ * X = 0
    obtain ⟨-, h, h'⟩ := mem_filter.1 h
    --> h : (fun u => d (↑u) γ, d p γ) = (fun u => d (↑u) δ, d p δ);  h' : ∀ u < p', d' u γ = d' u δ
    exact (ne (one γ δ (fun u l => congr($(h).1 ⟨u, l⟩)) congr($(h).2) h')).elim
  --> e : ∀ (ρ : Run), ∀ r < R, Y✝ ρ r = Z (w ρ) r;  Y : ℕ → Fin n → V;  x : Γ → ℝ;  hx : ∀ (γ : Γ), 0 ≤ x γ
  --> le : ∀ (j : (Fin p → Label) × Label) (k : Label), ∑ γ with (fun u => d (↑u) γ, d p γ) = j ∧ label d' p' γ = k, P.m γ * x γ ≤ en R' sg' k (pull s (G j.1) (fun a => L (v a)) (q j.2)) Y
  --> j : Label × Label;  u : V  ⊢ 0 ≤ sq2 (far Y j) u
  · simp only [far, sq2, LinearMap.sum_apply]
    --> ⊢ 0 ≤ ∑ d ∈ range R', ((pull univ (proj sg' j.2) (fun x => L.flip (Y d x)) (q j.1)) u) u
    exact sum_nonneg fun r _ => ((hq _).proj ..).trans_eq (sq2_pull ..).symm
  --> e : ∀ (ρ : Run), ∀ r < R, Y✝ ρ r = Z (w ρ) r;  Y : ℕ → Fin n → V;  x : Γ → ℝ;  hx : ∀ (γ : Γ), 0 ≤ x γ
  --> le : ∀ (j : (Fin p → Label) × Label) (k : Label), ∑ γ with (fun u => d (↑u) γ, d p γ) = j ∧ label d' p' γ = k, P.m γ * x γ ≤ en R' sg' k (pull s (G j.1) (fun a => L (v a)) (q j.2)) Y
  --> δ : Γ
  --> ⊢ ∑ γ with (d p γ, label d' p' γ) = (d p δ, label d' p' δ) ∧ ∀ u < p, d u γ = d u δ, P.m γ * x γ ≤ (fun γ => pair s (G fun x => d (↑x) γ) v) δ (far Y (d p δ, label d' p' δ))
  · refine le_of_eq_of_le ?_ ((le ((d · δ), d p δ) (label d' p' δ)).trans_eq ?_)
    --> ⊢ … = ∑ γ with (fun u => d (↑u) γ, d p γ) = (fun x => d (↑x) δ, d p δ) ∧ label d' p' γ = label d' p' δ, P.m γ * x γ
    · simp only [Prod.mk.injEq, funext_iff, Fin.forall_iff, and_comm (a := _ ∧ _) (b := ∀ _, _), and_assoc]
    --> ⊢ en R' sg' (label d' p' δ) (pull s (G (fun x => d (↑x) δ, d p δ).1) (fun a => L (v a)) (q (fun x => d (↑x) δ, d p δ).2)) Y = …
    · flat_sums simp only [en, far, pair, LinearMap.sum_apply, pull_apply, mul_sum, sum_comm (s := s) (t := range _), sum_comm (s := s) (α := Fin n),
        mul_left_comm (G ..), LinearMap.flip_apply]

lemma Mean.prod (tm : ι → α) {s : Finset α} {K : α → ℝ} {e : α → Run → ℝ}
    (H : ∀ a ∈ s, Mean w {i | i ∈ S ∧ tm i = a} (K a) (e a)) : Mean w S (∏ a ∈ s, K a) fun ρ => ∏ a ∈ s, e a ρ := by
  choose! f d pos eq le using H
  --> f : α → (ι → B) → ℝ;  d : ∀ a ∈ s, DependsOn (f a) {i | i ∈ S ∧ tm i = a}
  --> pos : ∀ a ∈ s, ∀ (ω : ι → B), 0 ≤ f a ω;  eq : ∀ a ∈ s, ∀ (ρ : Run), e a ρ = f a (w ρ)
  --> le : ∀ a ∈ s, 𝔼 ω, f a ω ≤ K a
  exact ⟨fun ω => ∏ a ∈ s, f a ω, fun _ _ h => prod_congr rfl fun a ha => d a ha fun i hi => h i hi.1,
    fun ω => prod_nonneg fun a ha => pos a ha ω, fun ρ => prod_congr rfl fun a ha => eq a ha ρ,
    (expect_prod tm s f fun a ha => (d a ha).mono fun _ h => h.2).trans_le
      (prod_le_prod (fun a ha => expect_nonneg fun ω _ => pos a ha ω) le)⟩

lemma Mean.mono {e : Run → ℝ} (H : Mean w S K e) (hS : S ⊆ S') (hK : K ≤ K') : Mean w S' K' e :=
  H.imp fun _ ⟨a, b, c, d⟩ => ⟨a.mono hS, b, c, d.trans hK⟩

lemma Mean.markov {A : (ι → B) → Prop} {_ : DecidablePred A} {e : Subtype A → ℝ} (H : Mean Subtype.val S K e) (he : ∀ ρ, 1 ≤ e ρ) :
    (𝔼 ω, if A ω then 1 else 0) ≤ K := by
  obtain ⟨f, -, pos, eq, le⟩ := H
  --> f : (ι → B) → ℝ;  pos : ∀ (ω : ι → B), 0 ≤ f ω;  eq : ∀ (ρ : Subtype A), e ρ = f ↑ρ
  --> le : 𝔼 ω, f ω ≤ K
  refine (expect_le_expect fun ω _ => ?_).trans le
  --> ω : ι → B;  x✝ : ω ∈ univ  ⊢ (if A ω then 1 else 0) ≤ f ω
  split_ifs with h
  --> h : A ω  ⊢ 1 ≤ f ω
  · simpa [eq] using he ⟨ω, h⟩
  --> h : ¬A ω  ⊢ 0 ≤ f ω
  · simpa using pos ω

open Classical in
lemma ville {g : B → ℝ} (pos : ∀ a, 0 ≤ g a) (n : ℕ) {x : ℝ} (hx : 0 ≤ x) (le : 𝔼 a, g a ≤ 1) :
    (𝔼 ω : Fin n → B, if ∃ k < n, ∃ f : ℕ → B, (∀ r : Fin n, f r = ω r) ∧ 1 ≤ x * ∏ r ∈ range (k + 1), g (f r) then 1 else 0) ≤ x * 𝔼 a, g a := by
  induction n generalizing x with
  --> ⊢ (𝔼 ω, if ∃ k < 0, ∃ f, (∀ (r : Fin 0), f ↑r = ω r) ∧ … then 1 else 0) ≤ x * 𝔼 a, g a
  | zero => simpa using mul_nonneg hx (expect_nonneg fun a _ => pos a)
  | succ n ih =>
    --> ih : ∀ {x : ℝ}, 0 ≤ x → (𝔼 ω, if ∃ k < n, ∃ f, (∀ (r : Fin n), f ↑r = ω r) ∧ 1 ≤ x * ∏ r ∈ range (k + 1), g (f r) then 1 else 0) ≤ x * 𝔼 a, g a
    --> ⊢ (𝔼 ω, if ∃ k < n + 1, ∃ f, (∀ (r : Fin (n + 1)), f ↑r = ω r) ∧ … then 1 else 0) ≤ x * 𝔼 a, g a
    rw [← Fintype.expect_equiv (Fin.consEquiv fun _ => B) _ _ fun _ => rfl, ← univ_product_univ, expect_product, mul_expect]
    --> ⊢ (𝔼 i, 𝔼 j, if ∃ k < n + 1, ∃ f, (∀ (r : Fin (n + 1)), f ↑r = (Fin.consEquiv fun x => B) (i, j) r) ∧ … then 1 else 0) ≤ 𝔼 i, x * g i
    refine expect_le_expect fun a _ => ?_
    --> a : B;  x✝ : a ∈ univ
    --> ⊢ (𝔼 j, if ∃ k < n + 1, ∃ f, (∀ (r : Fin (n + 1)), f ↑r = (Fin.consEquiv fun x => B) (a, j) r) ∧ … then 1 else 0) ≤ x * g a
    have p := mul_nonneg hx (pos a)
    --> p : 0 ≤ x * g a
    by_cases h : 1 ≤ x * g a
    --> h : 1 ≤ x * g a
    · exact expect_le univ_nonempty fun _ _ => by split_ifs <;> assumption
    --> h : ¬1 ≤ x * g a
    refine (expect_le_expect fun ω _ => ?_).trans ((ih p).trans (mul_le_of_le_one_right p le))
    --> ω : Fin n → B;  x✝ : ω ∈ univ
    --> ⊢ (if ∃ k < n + 1, ∃ f, (∀ (r : Fin (n + 1)), f ↑r = (Fin.consEquiv fun x => B) (a, ω) r) ∧ … then 1 else 0) ≤ if ∃ k < n, ∃ f, (∀ (r : Fin n), f ↑r = ω r) ∧ 1 ≤ x * g a * ∏ r ∈ range (k + 1), g (f r) then 1 else 0
    split_ifs with u v <;> try norm_num
    --> u : ∃ k < n + 1, ∃ f, (∀ (r : Fin (n + 1)), f ↑r = (Fin.consEquiv fun x => B) (a, ω) r) ∧ 1 ≤ x * ∏ r ∈ range (k + 1), g (f r)
    --> v : ¬∃ k < n, ∃ f, (∀ (r : Fin n), f ↑r = ω r) ∧ 1 ≤ x * g a * ∏ r ∈ range (k + 1), g (f r)  ⊢ False
    obtain ⟨_ | k, l, f, e, u⟩ := u <;> rw [prod_range_succ', ← mul_assoc, mul_right_comm, show f 0 = a from e 0] at u
    --> l : 0 < n + 1;  f : ℕ → B;  e : ∀ (r : Fin (n + 1)), f ↑r = (Fin.consEquiv fun x => B) (a, ω) r
    --> u : 1 ≤ x * g a * ∏ k ∈ range 0, g (f (k + 1))
    exacts [h (by simpa using u), v ⟨k, by omega, _, fun r => e r.succ, u⟩]

/-- It costs nothing to go on until the product reaches 1. -/
lemma Mean.retry [NeZero n] {e : Run → ℝ} (H : Mean w S K e) (v : α → Fin n × ι → B)
    (h : ∀ a, ∃ k < n, ∃ x : ℕ → ℝ, 1 ≤ ∏ r ∈ range (k + 1), x r ∧ ∀ r ≤ k, ∃ ρ, w ρ = (v a).curry (.ofNat n r) ∧ |x r| ≤ e ρ) :
    Mean v {z | z.2 ∈ S} K 1 := by
  classical
  obtain ⟨g, d, pos, eq, le⟩ := H
  --> g : (ι → B) → ℝ;  d : DependsOn g S;  pos : ∀ (ω : ι → B), 0 ≤ g ω;  eq : ∀ (ρ : Run), e ρ = g (w ρ)
  --> le : 𝔼 ω, g ω ≤ K
  let A (y : Fin n → ℝ) := ∃ k < n, 1 ≤ ∏ r ∈ range (k + 1), y (.ofNat n r)
  refine ⟨fun ω => if A fun r => g (ω.curry r) then 1 else 0, fun ω ω' h => by simp only [fun r => @d (ω.curry r) (ω'.curry r) fun i hi => h _ hi],
    fun _ => by positivity, fun a => (if_pos ?_).symm, le.trans' ?_⟩
  --> a : α  ⊢ A fun r => g (Function.curry (v a) r)
  · obtain ⟨k, l, x, u, h⟩ := h a
    --> k : ℕ;  l : k < n;  x : ℕ → ℝ;  u : 1 ≤ ∏ r ∈ range (k + 1), x r
    --> h : ∀ r ≤ k, ∃ ρ, w ρ = Function.curry (v a) (Fin.ofNat n r) ∧ |x r| ≤ e ρ
    refine ⟨k, l, u.trans ((le_abs_self _).trans ((abs_prod ..).trans_le (prod_le_prod (fun _ _ => abs_nonneg _) fun r hr => ?_)))⟩
    --> r : ℕ;  hr : r ∈ range (k + 1)  ⊢ |x r| ≤ (fun r => g (Function.curry (v a) r)) (Fin.ofNat n r)
    obtain ⟨ρ, e, l⟩ := h r (mem_range_succ_iff.1 hr)
    --> h✝ : ∀ (a : α), ∃ k < n, ∃ x, 1 ≤ ∏ r ∈ range (k + 1), x r ∧ ∀ r ≤ k, ∃ ρ, w ρ = Function.curry (v a) (Fin.ofNat n r) ∧ |x r| ≤ e✝ ρ
    --> eq : ∀ (ρ : Run), e✝ ρ = g (w ρ)
    --> h : ∀ r ≤ k, ∃ ρ, w ρ = Function.curry (v a) (Fin.ofNat n r) ∧ |x r| ≤ e✝ ρ;  ρ : Run
    --> e : w ρ = Function.curry (v a) (Fin.ofNat n r);  l : |x r| ≤ e✝ ρ
    rwa [eq, e] at l
  --> ⊢ 𝔼 ω, (fun ω => if A fun r => g (Function.curry ω r) then 1 else 0) ω ≤ 𝔼 ω, g ω
  obtain l | l := le_total 1 (𝔼 a, g a)
  --> l : 1 ≤ 𝔼 a, g a
  · exact l.trans' (expect_le univ_nonempty fun _ _ => by split_ifs <;> simp)
  --> l : 𝔼 a, g a ≤ 1
  rw [← Fintype.expect_equiv (Equiv.curry ..).symm _ _ fun _ => rfl]
  --> ⊢ (𝔼 i, if A fun r => g (Function.curry ((Equiv.curry (Fin n) ι B).symm i) r) then 1 else 0) ≤ 𝔼 ω, g ω
  refine (expect_le_expect fun ω _ => ?_).trans ((ville pos n zero_le_one l).trans_eq (one_mul _))
  --> ω : Fin n → ι → B;  x✝ : ω ∈ univ
  --> ⊢ (if A fun r => g (Function.curry ((Equiv.curry (Fin n) ι B).symm ω) r) then 1 else 0) ≤ if ∃ k < n, ∃ f, (∀ (r : Fin n), f ↑r = ω r) ∧ 1 ≤ 1 * ∏ r ∈ range (k + 1), g (f r) then 1 else 0
  split_ifs with u v <;> try norm_num
  --> h : ∀ (a : α), ∃ k < n, ∃ x, 1 ≤ ∏ r ∈ range (k + 1), x r ∧ ∀ r ≤ k, ∃ ρ, w ρ = Function.curry (v✝ a) (Fin.ofNat n r) ∧ |x r| ≤ e ρ
  --> u : A fun r => g (Function.curry ((Equiv.curry (Fin n) ι B).symm ω) r)
  --> v : ¬∃ k < n, ∃ f, (∀ (r : Fin n), f ↑r = ω r) ∧ 1 ≤ 1 * ∏ r ∈ range (k + 1), g (f r)  ⊢ False
  exact v (u.imp fun k u => ⟨u.1, fun r => ω (.ofNat n r), by simp, u.2.trans_eq (one_mul _).symm⟩)

/-- Independent claims share one failure probability, so only one of them needs its full margin. -/
theorem share {s : Finset α} {X T A ε k gap : α → ℝ} {n : α → ℕ} {l D x : ℝ} (hD : 0 ≤ D) (hx : 0 ≤ x)
    (hp : ∀ c ∈ s, (0 < ε c ∧ 0 < k c) ∧ 0 ≤ X c ∧ 0 ≤ T c ∧ 0 ≤ A c ∧ 0 < n c ∧ A c * gap c ≤ D ∧ gap c = (ε c + T c) * (1 - exp (l / n c)))
    (H : ∀ t ⊆ s, x + l < ∑ c ∈ t, (l + n c * (log ((ε c + X c)⁻¹ + k c) - log ((ε c + T c)⁻¹ + k c)))) :
    ∑ c ∈ s, A c * X c ≤ ∑ c ∈ s, A c * (T c - gap c) + (D - x * (D / -l)) := by
  have hl : l < 0 := by linarith [(H ∅ (empty_subset _)).trans_eq sum_empty]
  have hl' := hl.ne
  --> hl' : l ≠ 0
  have key : ∀ c ∈ s, ∃ z, l + n c * (log ((ε c + X c)⁻¹ + k c) - log ((ε c + T c)⁻¹ + k c)) = l * z ∧
      A c * X c ≤ A c * (T c - gap c) + (if 0 < z then z else 0) * D := by
    intro c hc
    --> c : α;  hc : c ∈ s
    obtain ⟨⟨hε, hk⟩, hX, hT, hA, hn, hg, eg⟩ := hp c hc
    --> hε : 0 < ε c;  hk : 0 < k c;  hX : 0 ≤ X c;  hT : 0 ≤ T c;  hA : 0 ≤ A c;  hn : 0 < n c
    --> hg : A c * gap c ≤ D;  eg : gap c = (ε c + T c) * (1 - rexp (l / ↑(n c)))
    specialize H {c} (by simpa)
    --> H : x + l < ∑ c ∈ {c}, (l + ↑(n c) * (log ((ε c + X c)⁻¹ + k c) - log ((ε c + T c)⁻¹ + k c)))
    rw [sum_singleton] at H
    --> H : x + l < l + ↑(n c) * (log ((ε c + X c)⁻¹ + k c) - log ((ε c + T c)⁻¹ + k c))
    generalize e : log _ - log _ = u at H ⊢
    --> u : ℝ;  e : log ((ε c + X c)⁻¹ + k c) - log ((ε c + T c)⁻¹ + k c) = u;  H : x + l < l + ↑(n c) * u
    --> ⊢ ∃ z, l + ↑(n c) * u = l * z ∧ A c * X c ≤ A c * (T c - gap c) + (if 0 < z then z else 0) * D
    have hu : 0 < u := pos_of_mul_pos_right (a := (n c : ℝ)) (by linarith only [H, hx]) (by positivity)
    have le : X c ≤ (ε c + T c) * exp (-u) - ε c := by
      replace e := congrArg exp (eq_add_of_sub_eq e)
      --> e : rexp (log ((ε c + X c)⁻¹ + k c)) = rexp (u + log ((ε c + T c)⁻¹ + k c))
      rw [exp_add, exp_log (by positivity), exp_log (by positivity)] at e
      --> e : (ε c + X c)⁻¹ + k c = rexp u * ((ε c + T c)⁻¹ + k c)
      rw [le_sub_iff_add_le', ← inv_le_inv₀ (by positivity) (by positivity), mul_inv, exp_neg, inv_inv]
      --> ⊢ (ε c + T c)⁻¹ * rexp u ≤ (ε c + X c)⁻¹
      linear_combination k c * one_le_exp hu.le - e
    obtain ⟨y, hy, e⟩ : ∃ y, 0 ≤ y ∧ -u = y * (l / n c) := ⟨n c * u / -l, div_nonneg (by positivity) (neg_pos.2 hl).le, by field_simp⟩
    refine ⟨1 - y, by rw [neg_eq_iff_eq_neg.1 e]; field_simp; ring, ?_⟩
    --> ⊢ A c * X c ≤ A c * (T c - gap c) + (if 0 < 1 - y then 1 - y else 0) * D
    obtain ⟨z, ez, hz, cx⟩ : ∃ z, (if 0 < 1 - y then 1 - y else 0) = z ∧ 0 ≤ z ∧ exp (y * (l / n c)) ≤ z + (1 - z) * exp (l / n c) := by
      refine ⟨_, rfl, ?_⟩
      --> ⊢ (0 ≤ if 0 < 1 - y then 1 - y else 0) ∧ rexp (y * (l / ↑(n c))) ≤ (if 0 < 1 - y then 1 - y else 0) + (1 - if 0 < 1 - y then 1 - y else 0) * rexp (l / ↑(n c))
      split_ifs with h
      --> h : 0 < 1 - y  ⊢ 0 ≤ 1 - y ∧ rexp (y * (l / ↑(n c))) ≤ 1 - y + (1 - (1 - y)) * rexp (l / ↑(n c))
      · exact ⟨h.le, by simpa using exp_mix (a := 0) hy (sub_pos.1 h).le⟩
      --> h : ¬0 < 1 - y  ⊢ 0 ≤ 0 ∧ rexp (y * (l / ↑(n c))) ≤ 0 + (1 - 0) * rexp (l / ↑(n c))
      · simpa using mul_le_of_one_le_left (div_nonpos_of_nonpos_of_nonneg hl.le (n c).cast_nonneg) (by linarith only [h])
    grw [ez, ← hg, le, e, cx, eg]
    --> ⊢ A c * ((ε c + T c) * (z + (1 - z) * rexp (l / ↑(n c))) - ε c) ≤ A c * (T c - (ε c + T c) * (1 - rexp (l / ↑(n c)))) + z * (A c * ((ε c + T c) * (1 - rexp (l / ↑(n c)))))
    exact le_of_eq (by ring)
  choose! z h1 h2 using key
  --> z : α → ℝ
  --> h1 : ∀ c ∈ s, l + ↑(n c) * (log ((ε c + X c)⁻¹ + k c) - log ((ε c + T c)⁻¹ + k c)) = l * z c
  --> h2 : ∀ c ∈ s, A c * X c ≤ A c * (T c - gap c) + (if 0 < z c then z c else 0) * D
  specialize H _ (filter_subset (0 < z ·) s)
  --> H : x + l < ∑ c ∈ s with 0 < z c, (l + ↑(n c) * (log ((ε c + X c)⁻¹ + k c) - log ((ε c + T c)⁻¹ + k c)))
  rw [sum_congr rfl fun c hc => h1 c (mem_filter.1 hc).1, ← mul_sum, sum_filter] at H
  --> H : x + l < l * ∑ a ∈ s, if 0 < z a then z a else 0
  refine (sum_le_sum h2).trans ?_
  --> ⊢ ∑ i ∈ s, (A i * (T i - gap i) + (if 0 < z i then z i else 0) * D) ≤ …
  rw [sum_add_distrib, ← sum_mul, show D - x * (D / -l) = (x + l) / l * D by field_simp; /-> ⊢ D * (l - -x) = D * (x + l) -/ ring]
  --> ⊢ ∑ x ∈ s, A x * (T x - gap x) + (∑ i ∈ s, if 0 < z i then z i else 0) * D ≤ ∑ c ∈ s, A c * (T c - gap c) + (x + l) / l * D
  exact add_le_add_right (mul_le_mul_of_nonneg_right ((le_div_iff_of_neg' hl).2 H.le) hD) _

end
end Sketch

end

section -- Sketch.Law


/-! The two laws that we use are spread: a smoothed popcount, and the error of noisy rounding. -/
namespace Sketch
noncomputable section
open Finset Real
open scoped BigOperators

/-- A mixture of Gaussians centred at `0..n` stays below `C`. -/
def Below (n : ℕ) (W : ℕ → ℝ) (A C : ℝ) : Prop := ∀ μ : ℝ, ∑ k ∈ range (n + 1), W k * exp (-A * (k - μ) ^ 2) ≤ C

variable {n : ℕ} {W P : ℕ → ℝ} {b b' h u0 fl : ℝ}

lemma sum_exp_convex {s : Finset ℕ} (hW : ∀ k, 0 ≤ W k) {f g e : ℕ → ℝ} {θ C D : ℝ} (h0 : 0 ≤ θ) (h1 : θ ≤ 1)
    (hf : ∑ k ∈ s, W k * exp (f k) ≤ C) (hg : ∑ k ∈ s, W k * exp (g k) ≤ D)
    (he : ∀ k, e k ≤ (1 - θ) * f k + θ * g k) : ∑ k ∈ s, W k * exp (e k) ≤ (1 - θ) * C + θ * D := by
  have h2 := sub_nonneg.2 h1
  --> h2 : 0 ≤ 1 - θ
  grw [← hf, ← hg, mul_sum, mul_sum, ← sum_add_distrib]
  --> ⊢ ∑ k ∈ s, W k * rexp (e k) ≤ ∑ x ∈ s, ((1 - θ) * (W x * rexp (f x)) + θ * (W x * rexp (g x)))
  refine sum_le_sum fun k _ => (mul_le_mul_of_nonneg_left ((exp_le_exp.2 (he k)).trans
    (convexOn_exp.2 trivial trivial h2 h0 (by ring))) (hW k)).trans_eq (by simp only [smul_eq_mul]; /-> k : ℕ;  x✝ : k ∈ s  ⊢ W k * ((1 - θ) * rexp (f k) + θ * rexp (g k)) = (1 - θ) * (W k * rexp (f k)) + θ * (W k * rexp (g k)) -/ ring)

lemma exists_cell {z : ℕ → ℝ} {x : ℝ} {m : ℕ} (h0 : z 0 < x) (h1 : x ≤ z m) :
    ∃ i < m, ∃ θ, 0 ≤ θ ∧ θ ≤ 1 ∧ x = z i + θ * (z (i + 1) - z i) := by
  induction m with
  --> h1 : x ≤ z 0  ⊢ ∃ i < 0, ∃ θ, 0 ≤ θ ∧ θ ≤ 1 ∧ x = z i + θ * (z (i + 1) - z i)
  | zero => linarith
  | succ m ih =>
    --> ih : x ≤ z m → ∃ i < m, ∃ θ, 0 ≤ θ ∧ θ ≤ 1 ∧ x = z i + θ * (z (i + 1) - z i);  h1 : x ≤ z (m + 1)
    --> ⊢ ∃ i < m + 1, ∃ θ, 0 ≤ θ ∧ θ ≤ 1 ∧ x = z i + θ * (z (i + 1) - z i)
    obtain h | h := le_or_gt x (z m)
    --> h : x ≤ z m
    · exact (ih h).imp fun i hi => ⟨by omega, hi.2⟩
    --> h : z m < x
    · have p := sub_pos.2 (h.trans_le h1)
      --> p : 0 < z (m + 1) - z m
      exact ⟨m, by omega, (x - z m) / _, div_nonneg (by linarith) p.le, (div_le_one p).2 (by linarith), by
        --> ⊢ x = z m + (x - z m) / (z (m + 1) - z m) * (z (m + 1) - z m)
        rw [div_mul_cancel₀ _ p.ne']; /-> ⊢ x = z m + (x - z m) -/ ring⟩

lemma below_of_grid {A C : ℝ} {g : ℕ} (hW : ∀ k, 0 ≤ W k) (hA : 0 ≤ A) (hg : 0 < g)
    (H : ∀ j < n * g + 1, ∑ k ∈ range (n + 1), W k * exp (A / g ^ 2 * (1 / 4 - (k * g - j) ^ 2)) ≤ C) : Below n W A C := by
  intro μ
  --> μ : ℝ  ⊢ ∑ k ∈ range (n + 1), W k * rexp (-A * (↑k - μ) ^ 2) ≤ C
  have e (k : ℝ) : -A * (k - μ) ^ 2 = A / g ^ 2 * -(k * g - μ * g) ^ 2 := by field_simp
  have ha : 0 ≤ A / g ^ 2 := by positivity
  simp only [e]
  --> ⊢ ∑ x ∈ range (n + 1), W x * rexp (A / ↑g ^ 2 * -(↑x * ↑g - μ * ↑g) ^ 2) ≤ C
  clear e
  generalize A / g ^ 2 = a at *
  --> a : ℝ;  H : ∀ j < n * g + 1, ∑ k ∈ range (n + 1), W k * rexp (a * (1 / 4 - (↑k * ↑g - ↑j) ^ 2)) ≤ C
  --> ha : 0 ≤ a  ⊢ ∑ x ∈ range (n + 1), W x * rexp (a * -(↑x * ↑g - μ * ↑g) ^ 2) ≤ C
  generalize μ * g = x
  --> x : ℝ  ⊢ ∑ x_1 ∈ range (n + 1), W x_1 * rexp (a * -(↑x_1 * ↑g - x) ^ 2) ≤ C
  have out {j : ℕ} (hj : j < n * g + 1) (e : ∀ k ≤ n, -(k * g - x) ^ 2 ≤ 1 / 4 - (k * g - j) ^ 2) :=
    le_trans (sum_le_sum fun k hk => mul_le_mul_of_nonneg_left (exp_le_exp.2
      (mul_le_mul_of_nonneg_left (e k (mem_range_succ_iff.1 hk)) ha)) (hW k)) (H j hj)
  --> out : ∀ {j : ℕ}, j < n * g + 1 → (∀ k ≤ n, -(↑k * ↑g - x) ^ 2 ≤ 1 / 4 - (↑k * ↑g - ↑j) ^ 2) → ∑ i ∈ range n.succ, W i * rexp (a * -(↑i * ↑g - x) ^ 2) ≤ C
  obtain h0 | h0 := le_or_gt x 0
  --> h0 : x ≤ 0
  · exact out (j := 0) (by omega) fun k _ => by push_cast; /-> k : ℕ;  x✝ : k ≤ n  ⊢ -(↑k * ↑g - x) ^ 2 ≤ 1 / 4 - (↑k * ↑g - 0) ^ 2 -/ nlinarith [show (0 : ℝ) ≤ k * g by positivity]
  --> h0 : 0 < x
  obtain h1 | h1 := le_total (n * g : ℝ) x
  --> h1 : ↑n * ↑g ≤ x
  · exact out (j := n * g) (by omega) fun k hk => by push_cast; /-> k : ℕ;  hk : k ≤ n  ⊢ -(↑k * ↑g - x) ^ 2 ≤ 1 / 4 - (↑k * ↑g - ↑n * ↑g) ^ 2 -/ nlinarith [show (k * g : ℝ) ≤ n * g by gcongr]
  --> h1 : x ≤ ↑n * ↑g
  obtain ⟨j, hj, θ, t0, t1, rfl⟩ := exists_cell (z := Nat.cast) (x := x) (m := n * g) (by simpa) (by simpa)
  --> j : ℕ;  hj : j < n * g;  θ : ℝ;  t0 : 0 ≤ θ;  t1 : θ ≤ 1
  --> out : ∀ {j_1 : ℕ}, j_1 < n * g + 1 → (∀ k ≤ n, -(↑k * ↑g - (↑j + θ * (↑(j + 1) - ↑j))) ^ 2 ≤ 1 / 4 - (↑k * ↑g - ↑j_1) ^ 2) → ∑ i ∈ range n.succ, W i * rexp (a * -(↑i * ↑g - (↑j + θ * (↑(j + 1) - ↑j))) ^ 2) ≤ C
  --> h0 : 0 < ↑j + θ * (↑(j + 1) - ↑j);  h1 : ↑j + θ * (↑(j + 1) - ↑j) ≤ ↑n * ↑g
  --> ⊢ ∑ x ∈ range (n + 1), W x * rexp (a * -(↑x * ↑g - (↑j + θ * (↑(j + 1) - ↑j))) ^ 2) ≤ C
  refine (sum_exp_convex hW t0 t1 (H j (by omega)) (H (j + 1) (by omega)) fun k => ?_).trans_eq (by ring)
  --> k : ℕ
  --> ⊢ a * -(↑k * ↑g - (↑j + θ * (↑(j + 1) - ↑j))) ^ 2 ≤ (1 - θ) * (a * (1 / 4 - (↑k * ↑g - ↑j) ^ 2)) + θ * (a * (1 / 4 - (↑k * ↑g - ↑(j + 1)) ^ 2))
  push_cast
  --> ⊢ a * -(↑k * ↑g - (↑j + θ * (↑j + 1 - ↑j))) ^ 2 ≤ … + θ * (a * (1 / 4 - (↑k * ↑g - (↑j + 1)) ^ 2))
  linarith [mul_nonneg ha (sq_nonneg (θ - 1 / 2))]

/-- `Spread` for the law `P` on `-n/2..n/2`, with room `b' - b` for a second summand. -/
def Flat (n : ℕ) (P : ℕ → ℝ) (h b b' u0 fl : ℝ) : Prop :=
  (∀ u, u0 ≤ u → ∀ y : ℝ, ∑ k ∈ range (n + 1), P k * exp (-(y + (k - n / 2)) ^ 2 / u)
    ≤ (u / (u + b')) ^ h * exp (-y ^ 2 / (u + b))) ∧
  ∀ y : ℝ, ∑ k ∈ range (n + 1), P k * exp (-(y + (k - n / 2)) ^ 2 / u0) ≤ fl

def SubG (n : ℕ) (P : ℕ → ℝ) (b : ℝ) : Prop :=
  ∀ t : ℝ, ∑ k ∈ range (n + 1), P k * exp (t * (k - n / 2)) ≤ exp (b * t ^ 2 / 4)

lemma SubG.flat (S : SubG n P b) (hP : ∀ k, 0 ≤ P k) (hb : 0 < b) (hb' : 0 ≤ b') (hh : 0 ≤ h) {m : ℕ} {z : ℕ → ℝ}
    (z0 : z 0 = 0) (zm : 0 < z m) (H1 : Below n P (z m) fl)
    (H : ∀ i < m, 0 ≤ z i ∧ z i ≤ z (i + 1) ∧ Below n (fun k => P k * exp ((k - n / 2) ^ 2 / b)) (1 / b + z (i + 1))
      (exp (-h * log (1 + b' * z i)) * (1 - h * ((1 + b' * z (i + 1)) / (1 + b' * z i) - 1)))) :
    Flat n P h b b' (1 / z m) fl := by
  have tan {p r : ℝ} (hp : 0 ≤ p) (hr : 0 ≤ r) :
      exp (-h * log (1 + b' * p)) * (1 - h * ((1 + b' * r) / (1 + b' * p) - 1)) ≤ exp (-h * log (1 + b' * r)) := by
    grw [← log_le_sub_one_of_pos (by positivity), one_sub_le_exp_neg, ← exp_add, log_div (by positivity) (by positivity)]
    --> ⊢ rexp (-h * log (1 + b' * p) + -(h * (log (1 + b' * r) - log (1 + b' * p)))) ≤ rexp (-h * log (1 + b' * r))
    exact exp_le_exp.2 (le_of_eq (by ring))
  have node : ∀ i < m, Below n (fun k => P k * exp ((k - n / 2) ^ 2 / b)) (1 / b + z i) (exp (-h * log (1 + b' * z i))) := by
    rintro (_ | i) hi μ
    --> hi : 0 < m;  μ : ℝ
    --> ⊢ ∑ k ∈ range (n + 1), … k * rexp (-(1 / b + z 0) * (↑k - μ) ^ 2) ≤ rexp (-h * log (1 + b' * z 0))
    · have := mul_le_mul_of_nonneg_right (S (2 * (μ - n / 2) / b)) (exp_nonneg (-(μ - n / 2) ^ 2 / b))
      --> this : (∑ k ∈ range (n + 1), P k * rexp (2 * (μ - ↑n / 2) / b * (↑k - ↑n / 2))) * rexp (-(μ - ↑n / 2) ^ 2 / b) ≤ rexp (b * (2 * (μ - ↑n / 2) / b) ^ 2 / 4) * rexp (-(μ - ↑n / 2) ^ 2 / b)
      simp only [sum_mul, mul_assoc, ← exp_add, z0, mul_zero, add_zero, log_one] at this ⊢
      --> this : ∑ x ∈ range (n + 1), P x * rexp (2 * (μ - ↑n / 2) / b * (↑x - ↑n / 2) + -(μ - ↑n / 2) ^ 2 / b) ≤ rexp (b * (2 * (μ - ↑n / 2) / b) ^ 2 / 4 + -(μ - ↑n / 2) ^ 2 / b)
      --> ⊢ ∑ x ∈ range (n + 1), P x * rexp ((↑x - ↑n / 2) ^ 2 / b + -(1 / b) * (↑x - μ) ^ 2) ≤ rexp 0
      refine le_trans (le_of_eq (sum_congr rfl fun k _ => ?_)) (this.trans_eq ?_)
      --> k : ℕ;  x✝ : k ∈ range (n + 1)
      --> ⊢ P k * rexp ((↑k - ↑n / 2) ^ 2 / b + -(1 / b) * (↑k - μ) ^ 2) = P k * rexp (2 * (μ - ↑n / 2) / b * (↑k - ↑n / 2) + -(μ - ↑n / 2) ^ 2 / b)
      · congr 2; /-> ⊢ (↑k - ↑n / 2) ^ 2 / b + -(1 / b) * (↑k - μ) ^ 2 = 2 * (μ - ↑n / 2) / b * (↑k - ↑n / 2) + -(μ - ↑n / 2) ^ 2 / b -/ ring
      --> ⊢ rexp (b * (2 * (μ - ↑n / 2) / b) ^ 2 / 4 + -(μ - ↑n / 2) ^ 2 / b) = rexp 0
      · congr 1; field_simp; /-> ⊢ (2 * μ - ↑n) ^ 2 * (2 ^ 2 + -4) = b * 2 ^ 2 * 4 * 0 -/ ring
    --> i : ℕ;  hi : i + 1 < m;  μ : ℝ
    --> ⊢ ∑ k ∈ range (n + 1), … k * rexp (-(1 / b + z (i + 1)) * (↑k - μ) ^ 2) ≤ rexp (-h * log (1 + b' * z (i + 1)))
    · obtain ⟨a, c, d⟩ := H i (by omega)
      --> a : 0 ≤ z i;  c : z i ≤ z (i + 1)
      --> d : Below n (fun k => P k * rexp ((↑k - ↑n / 2) ^ 2 / b)) (1 / b + z (i + 1)) (rexp (-h * log (1 + b' * z i)) * (1 - h * ((1 + b' * z (i + 1)) / (1 + b' * z i) - 1)))
      exact (d μ).trans (tan a (a.trans c))
  refine ⟨fun u hu y => ?_, fun y => le_trans (le_of_eq (sum_congr rfl fun k _ => ?_)) (H1 (n / 2 - y))⟩
  --> u : ℝ;  hu : 1 / z m ≤ u;  y : ℝ
  --> ⊢ ∑ k ∈ range (n + 1), P k * rexp (-(y + (↑k - ↑n / 2)) ^ 2 / u) ≤ (u / (u + b')) ^ h * rexp (-y ^ 2 / (u + b))
  · have up : 0 < u := lt_of_lt_of_le (by positivity) hu
    obtain ⟨i, hi, θ, t0, t1, e⟩ := exists_cell (z := z) (x := 1 / u) (by rw [z0]; positivity) ((one_div_le zm up).1 hu)
    --> i : ℕ;  hi : i < m;  θ : ℝ;  t0 : 0 ≤ θ;  t1 : θ ≤ 1;  e : 1 / u = z i + θ * (z (i + 1) - z i)
    obtain ⟨a, c, d⟩ := H i hi
    --> a : 0 ≤ z i;  c : z i ≤ z (i + 1)
    --> d : Below n (fun k => P k * rexp ((↑k - ↑n / 2) ^ 2 / b)) (1 / b + z (i + 1)) (rexp (-h * log (1 + b' * z i)) * (1 - h * ((1 + b' * z (i + 1)) / (1 + b' * z i) - 1)))
    have := sum_exp_convex (e := fun k : ℕ => -(1 / b + 1 / u) * (k - (n / 2 - y * b / (u + b))) ^ 2)
      (fun k => mul_nonneg (hP k) (exp_nonneg _)) t0 t1 (node i hi (n / 2 - y * b / (u + b))) (d (n / 2 - y * b / (u + b)))
      fun k => le_of_eq (by rw [e]; /-> k : ℕ  ⊢ -(1 / b + (z i + θ * (z (i + 1) - z i))) * (↑k - (↑n / 2 - y * b / (u + b))) ^ 2 = (1 - θ) * (-(1 / b + z i) * (↑k - (↑n / 2 - y * b / (u + b))) ^ 2) + θ * (-(1 / b + z (i + 1)) * (↑k - (↑n / 2 - y * b / (u + b))) ^ 2) -/ ring)
    --> this : ∑ k ∈ range (n + 1), P k * rexp ((↑k - ↑n / 2) ^ 2 / b) * rexp (-(1 / b + 1 / u) * (↑k - (↑n / 2 - y * b / (u + b))) ^ 2) ≤ (1 - θ) * rexp (-h * log (1 + b' * z i)) + θ * (rexp (-h * log (1 + b' * z i)) * (1 - h * ((1 + b' * z (i + 1)) / (1 + b' * z i) - 1)))
    have r : (u / (u + b')) ^ h = exp (-h * log (1 + b' * (1 / u))) := by
      rw [rpow_def_of_pos (by positivity), neg_mul_comm, ← log_inv, mul_comm]; congr 3; /-> ⊢ u / (u + b') = (1 + b' * (1 / u))⁻¹ -/ field_simp
    rw [← div_le_iff₀ (exp_pos _), sum_div, r]
    --> ⊢ ∑ i ∈ range (n + 1), P i * rexp (-(y + (↑i - ↑n / 2)) ^ 2 / u) / rexp (-y ^ 2 / (u + b)) ≤ rexp (-h * log (1 + b' * (1 / u)))
    refine le_trans (le_of_eq (sum_congr rfl fun k _ => ?_)) (this.trans (le_trans (le_of_eq ?_) (tan a (by positivity))))
    --> k : ℕ;  x✝ : k ∈ range (n + 1)
    --> ⊢ P k * rexp (-(y + (↑k - ↑n / 2)) ^ 2 / u) / rexp (-y ^ 2 / (u + b)) = P k * rexp ((↑k - ↑n / 2) ^ 2 / b) * rexp (-(1 / b + 1 / u) * (↑k - (↑n / 2 - y * b / (u + b))) ^ 2)
    · rw [mul_div_assoc, mul_assoc, ← exp_sub, ← exp_add]; congr 2; field_simp; /-> ⊢ b * (-((y * 2 + (↑k * 2 - ↑n)) ^ 2 * (u + b)) - -(y ^ 2 * 2 ^ 2 * u)) = (↑k * 2 - ↑n) ^ 2 * u * (u + b) + -(↑k * 2 * (u + b) - (↑n * (u + b) - y * 2 * b)) ^ 2 -/ ring
    --> ⊢ (1 - θ) * rexp (-h * log (1 + b' * z i)) + θ * (rexp (-h * log (1 + b' * z i)) * (1 - h * ((1 + b' * z (i + 1)) / (1 + b' * z i) - 1))) = rexp (-h * log (1 + b' * z i)) * (1 - h * ((1 + b' * (1 / u)) / (1 + b' * z i) - 1))
    · rw [e]; field_simp; /-> ⊢ (1 - θ) * (1 + b' * z i) + θ * (1 + b' * z i - h * (1 + b' * z (i + 1) - (1 + b' * z i))) = 1 + b' * z i - h * (1 + b' * (z i + θ * (z (i + 1) - z i)) - (1 + b' * z i)) -/ ring
  --> y : ℝ;  k : ℕ;  x✝ : k ∈ range (n + 1)
  --> ⊢ P k * rexp (-(y + (↑k - ↑n / 2)) ^ 2 / (1 / z m)) = P k * rexp (-z m * (↑k - (↑n / 2 - y)) ^ 2)
  · congr 2; field_simp; /-> ⊢ -(y * 2 + (↑k * 2 - ↑n)) ^ 2 = -(↑k * 2 - (↑n - y * 2)) ^ 2 -/ ring

lemma subG_binomial (n : ℕ) : SubG n (fun k => n.choose k / 2 ^ n) (n / 2) := fun t => by
  --> ⊢ ∑ k ∈ range (n + 1), (fun k => ↑(n.choose k) / 2 ^ n) k * rexp (t * (↑k - ↑n / 2)) ≤ rexp (↑n / 2 * t ^ 2 / 4)
  refine le_trans (le_of_eq ?_) ((pow_le_pow_left₀ (cosh_pos _).le (cosh_le_exp_half_sq (t / 2)) n).trans_eq ?_)
  --> ⊢ ∑ k ∈ range (n + 1), (fun k => ↑(n.choose k) / 2 ^ n) k * rexp (t * (↑k - ↑n / 2)) = cosh (t / 2) ^ n
  · rw [cosh_eq, div_pow, add_pow, sum_div]
    --> ⊢ … = ∑ i ∈ range (n + 1), rexp (t / 2) ^ i * rexp (-(t / 2)) ^ (n - i) * ↑(n.choose i) / 2 ^ n
    refine sum_congr rfl fun k hk => ?_
    --> k : ℕ;  hk : k ∈ range (n + 1)
    --> ⊢ … = rexp (t / 2) ^ k * rexp (-(t / 2)) ^ (n - k) * ↑(n.choose k) / 2 ^ n
    rw [← exp_nat_mul, ← exp_nat_mul, ← exp_add, Nat.cast_sub (mem_range_succ_iff.1 hk)]
    --> ⊢ … = rexp (↑k * (t / 2) + (↑n - ↑k) * -(t / 2)) * ↑(n.choose k) / 2 ^ n
    ring_nf
  --> ⊢ rexp ((t / 2) ^ 2 / 2) ^ n = rexp (↑n / 2 * t ^ 2 / 4)
  · rw [← exp_nat_mul]; /-> ⊢ rexp (↑n * ((t / 2) ^ 2 / 2)) = rexp (↑n / 2 * t ^ 2 / 4) -/ ring_nf

lemma subG_uniform (k : ℕ) : SubG (2 ^ k - 1) (fun _ => 1 / 2 ^ k) (((2 ^ k) ^ 2 - 1) / 6) := fun t => by
  --> ⊢ ∑ k_1 ∈ range (2 ^ k - 1 + 1), (fun x => 1 / 2 ^ k) k_1 * rexp (t * (↑k_1 - ↑(2 ^ k - 1) / 2)) ≤ rexp (((2 ^ k) ^ 2 - 1) / 6 * t ^ 2 / 4)
  rw [Nat.sub_add_cancel Nat.one_le_two_pow, Nat.cast_sub Nat.one_le_two_pow]
  --> ⊢ ∑ k_1 ∈ range (2 ^ k), (fun x => 1 / 2 ^ k) k_1 * rexp (t * (↑k_1 - (↑(2 ^ k) - ↑1) / 2)) ≤ …
  push_cast
  --> ⊢ ∑ x ∈ range (2 ^ k), 1 / 2 ^ k * rexp (t * (↑x - (2 ^ k - 1) / 2)) ≤ rexp (((2 ^ k) ^ 2 - 1) / 6 * t ^ 2 / 4)
  induction k with
  --> ⊢ ∑ x ∈ range (2 ^ 0), 1 / 2 ^ 0 * rexp (t * (↑x - (2 ^ 0 - 1) / 2)) ≤ rexp (((2 ^ 0) ^ 2 - 1) / 6 * t ^ 2 / 4)
  | zero => simp
  | succ k ih =>
    --> ih : ∑ x ∈ range (2 ^ k), 1 / 2 ^ k * rexp (t * (↑x - (2 ^ k - 1) / 2)) ≤ rexp (((2 ^ k) ^ 2 - 1) / 6 * t ^ 2 / 4)
    --> ⊢ ∑ x ∈ range (2 ^ (k + 1)), 1 / 2 ^ (k + 1) * rexp (t * (↑x - (2 ^ (k + 1) - 1) / 2)) ≤ rexp (((2 ^ (k + 1)) ^ 2 - 1) / 6 * t ^ 2 / 4)
    refine le_trans (le_of_eq ?_) ((mul_le_mul ih (cosh_le_exp_half_sq (t * 2 ^ k / 2)) (cosh_pos _).le (exp_nonneg _)).trans_eq ?_)
    --> ⊢ … = (∑ x ∈ range (2 ^ k), 1 / 2 ^ k * rexp (t * (↑x - (2 ^ k - 1) / 2))) * cosh (t * 2 ^ k / 2)
    · rw [pow_succ (2 : ℕ), mul_two, sum_range_add, ← sum_add_distrib, sum_mul]
      --> ⊢ ∑ x ∈ range (2 ^ k), (… + 1 / 2 ^ (k + 1) * rexp (t * (↑(2 ^ k + x) - (2 ^ (k + 1) - 1) / 2))) = ∑ i ∈ range (2 ^ k), 1 / 2 ^ k * rexp (t * (↑i - (2 ^ k - 1) / 2)) * cosh (t * 2 ^ k / 2)
      refine sum_congr rfl fun v _ => ?_
      --> v : ℕ;  x✝ : v ∈ range (2 ^ k)
      --> ⊢ 1 / 2 ^ (k + 1) * rexp (t * (↑v - (2 ^ (k + 1) - 1) / 2)) + 1 / 2 ^ (k + 1) * rexp (t * (↑(2 ^ k + v) - (2 ^ (k + 1) - 1) / 2)) = 1 / 2 ^ k * rexp (t * (↑v - (2 ^ k - 1) / 2)) * cosh (t * 2 ^ k / 2)
      rw [cosh_eq, mul_assoc, mul_div (exp _), mul_add, ← exp_add, ← exp_add]
      --> ⊢ … = 1 / 2 ^ k * ((rexp (t * (↑v - (2 ^ k - 1) / 2) + t * 2 ^ k / 2) + rexp (t * (↑v - (2 ^ k - 1) / 2) + -(t * 2 ^ k / 2))) / 2)
      push_cast; /-> ⊢ … + 1 / 2 ^ (k + 1) * rexp (t * (2 ^ k + ↑v - (2 ^ (k + 1) - 1) / 2)) = … -/ ring_nf
    --> ⊢ rexp (((2 ^ k) ^ 2 - 1) / 6 * t ^ 2 / 4) * rexp ((t * 2 ^ k / 2) ^ 2 / 2) = …
    · rw [← exp_add]; /-> ⊢ rexp (((2 ^ k) ^ 2 - 1) / 6 * t ^ 2 / 4 + (t * 2 ^ k / 2) ^ 2 / 2) = … -/ ring_nf

lemma expect_fin (N : ℕ) (f : ℕ → ℝ) : 𝔼 v : Fin N, f v = 𝔼 v ∈ range N, f v := by
  simp [expect_eq_sum_div_card, sum_range]

lemma expect_range_mul (m n : ℕ) (f : ℕ → ℕ → ℝ) :
    𝔼 v ∈ range (m * n), f (v % m) (v / m) = 𝔼 c ∈ range m, 𝔼 a ∈ range n, f c a := by
  rw [expect_comm, mul_comm]
  --> ⊢ 𝔼 v ∈ range (n * m), f (v % m) (v / m) = 𝔼 j ∈ range n, 𝔼 i ∈ range m, f i j
  simp only [← expect_fin]
  --> ⊢ 𝔼 v, f (↑v % m) (↑v / m) = 𝔼 v, 𝔼 v_1, f ↑v_1 ↑v
  rw [← expect_product']
  --> ⊢ 𝔼 v, f (↑v % m) (↑v / m) = 𝔼 i ∈ univ ×ˢ univ, f ↑i.2 ↑i.1
  exact Fintype.expect_equiv finProdFinEquiv.symm _ _ fun _ => rfl

lemma expect_pop {pop : ℕ → ℕ} (p0 : pop 0 = 0) (p1 : ∀ x, pop x = x % 2 + pop (x / 2)) (n : ℕ) (f : ℕ → ℝ) :
    𝔼 v ∈ range (2 ^ n), f (pop v) = ∑ k ∈ range (n + 1), n.choose k / 2 ^ n * f k := by
  induction n generalizing f with
  --> ⊢ 𝔼 v ∈ range (2 ^ 0), f (pop v) = ∑ k ∈ range (0 + 1), ↑(Nat.choose 0 k) / 2 ^ 0 * f k
  | zero => simp [p0]
  | succ n ih =>
    --> ih : ∀ (f : ℕ → ℝ), 𝔼 v ∈ range (2 ^ n), f (pop v) = ∑ k ∈ range (n + 1), ↑(n.choose k) / 2 ^ n * f k
    --> ⊢ 𝔼 v ∈ range (2 ^ (n + 1)), f (pop v) = ∑ k ∈ range (n + 1 + 1), ↑((n + 1).choose k) / 2 ^ (n + 1) * f k
    rw [expect_congr rfl fun v _ => congrArg f (p1 v), pow_succ', expect_range_mul _ _ fun c a => f (c + pop a)]
    --> ⊢ 𝔼 c ∈ range 2, 𝔼 a ∈ range (2 ^ n), f (c + pop a) = …
    simp only [fun c => ih fun k => f (c + k), div_mul_eq_mul_div, ← sum_div, sum_choose_succ_mul fun k _ => f k]
    --> ⊢ 𝔼 i ∈ range 2, (∑ i_1 ∈ range (n + 1), ↑(n.choose i_1) * f (i + i_1)) / 2 ^ n = (∑ i ∈ range (n + 1), ↑(n.choose i) * f i + ∑ i ∈ range (n + 1), ↑(n.choose i) * f (i + 1)) / 2 ^ (n + 1)
    rw [expect_eq_sum_div_card, sum_range_succ _ 1]
    --> ⊢ (∑ x ∈ range 1, (∑ i ∈ range (n + 1), ↑(n.choose i) * f (x + i)) / 2 ^ n + (∑ i ∈ range (n + 1), ↑(n.choose i) * f (1 + i)) / 2 ^ n) / ↑(#(range 2)) = …
    simp [add_comm 1]; /-> ⊢ ((∑ x ∈ range (n + 1), ↑(n.choose x) * f x) / 2 ^ n + (∑ x ∈ range (n + 1), ↑(n.choose x) * f (x + 1)) / 2 ^ n) / 2 = … -/ ring

lemma dither_heat {s : Finset ℕ} (hs : s.Nonempty) {e : ℕ → ℝ} (h1 : ∀ c ∈ s, |e c| ≤ 1) (h0 : 𝔼 c ∈ s, e c = 0)
    {u : ℝ} (hu : 0 < u) (y : ℝ) : 𝔼 c ∈ s, exp (-(y + e c) ^ 2 / u) ≤ exp (-y ^ 2 / (u + 2)) := by
  obtain ⟨t, rfl⟩ : ∃ t, y = -(t * (u + 2) / 2) := ⟨-2 * y / (u + 2), by field_simp⟩
  --> ⊢ 𝔼 c ∈ s, rexp (-(-(t * (u + 2) / 2) + e c) ^ 2 / u) ≤ rexp (-(-(t * (u + 2) / 2)) ^ 2 / (u + 2))
  calc _ ≤ 𝔼 c ∈ s, exp (-t ^ 2 * (u / 4 + 1)) * (cosh t + e c * sinh t) := expect_le_expect fun c hc => by
        --> c : ℕ;  hc : c ∈ s
        --> ⊢ rexp (-(-(t * (u + 2) / 2) + e c) ^ 2 / u) ≤ rexp (-t ^ 2 * (u / 4 + 1)) * (cosh t + e c * sinh t)
        grw [← exp_mul_le_cosh_add_mul_sinh (h1 c hc), ← exp_add, exp_le_exp, div_le_iff₀ hu]
        --> ⊢ -(-(t * (u + 2) / 2) + e c) ^ 2 ≤ (-t ^ 2 * (u / 4 + 1) + e c * t) * u
        linarith [sq_nonneg (e c - t)]
    _ ≤ _ := by
      grw [← mul_expect, expect_add_distrib, ← expect_mul, h0, zero_mul, add_zero, expect_const hs, cosh_le_exp_half_sq, ← exp_add]
      --> ⊢ rexp (-t ^ 2 * (u / 4 + 1) + t ^ 2 / 2) ≤ rexp (-(-(t * (u + 2) / 2)) ^ 2 / (u + 2))
      exact exp_le_exp.2 (le_of_eq (by field_simp; /-> ⊢ t ^ 2 * 2 * (-((u + 4) * 2) + 4) = -(t ^ 2 * 4 * (u + 2)) -/ ring))

lemma sum_ediv {m : ℕ} (hm : 0 < m) (Z : ℤ) : ∑ c ∈ range m, (Z + c) / m = Z := by
  have e (Z : ℤ) : ∑ c ∈ range m, (Z + 1 + c) / m = ∑ c ∈ range m, (Z + c) / m + 1 := by
    have := (sum_range_succ (fun c => (Z + c) / m) m).symm.trans (sum_range_succ' _ m)
    --> this : ∑ x ∈ range m, (Z + ↑x) / ↑m + (Z + ↑m) / ↑m = ∑ k ∈ range m, (Z + ↑(k + 1)) / ↑m + (Z + ↑0) / ↑m
    rw [Int.add_ediv_of_dvd_right dvd_rfl, Int.ediv_self (by omega)] at this
    --> this : ∑ x ∈ range m, (Z + ↑x) / ↑m + (Z / ↑m + 1) = ∑ k ∈ range m, (Z + ↑(k + 1)) / ↑m + (Z + ↑0) / ↑m
    simp only [Nat.cast_succ, Nat.cast_zero, add_zero, ← add_assoc, add_right_comm Z _ 1] at this
    --> this : ∑ x ∈ range m, (Z + ↑x) / ↑m + Z / ↑m + 1 = ∑ x ∈ range m, (Z + 1 + ↑x) / ↑m + Z / ↑m
    linarith
  induction Z with
  --> ⊢ ∑ c ∈ range m, (0 + ↑c) / ↑m = 0
  | zero => exact sum_eq_zero fun c hc => Int.ediv_eq_zero_of_lt (by omega) (by simpa using hc)
  --> i : ℕ;  ih : ∑ c ∈ range m, (↑i + ↑c) / ↑m = ↑i  ⊢ ∑ c ∈ range m, (↑i + 1 + ↑c) / ↑m = ↑i + 1
  | succ i ih => rw [e, ih]
  --> i : ℕ;  ih : ∑ c ∈ range m, (-↑i + ↑c) / ↑m = -↑i  ⊢ ∑ c ∈ range m, (-↑i - 1 + ↑c) / ↑m = -↑i - 1
  | pred i ih => have := e (-i - 1); rw [sub_add_cancel, ih] at this; /-> this : -↑i = ∑ c ∈ range m, (-↑i - 1 + ↑c) / ↑m + 1 -/ linarith

/-- Noisy rounding of `Z / 2 ^ s`. -/
def noisy (k s : ℕ) (Z : ℤ) (v : ℕ) : ℤ := (Z + (v % 2 ^ (s + k) : ℕ) - (2 ^ k - 1) * 2 ^ (s - 1)) / 2 ^ s

theorem Flat.noisy {k s w : ℕ} (H : Flat (2 ^ k - 1) (fun _ => 1 / 2 ^ k) h b (b + 2) u0 fl) (hb : 0 ≤ b) (hu0 : 0 < u0)
    (hs : 1 ≤ s) (hw : s + k ≤ w) (Z : ℤ) : Spread h (b + 2) u0 fl fun v : Fin (2 ^ w) => noisy k s Z v - Z / 2 ^ s := by
  obtain ⟨w, rfl⟩ := Nat.exists_eq_add_of_le hw
  --> hw : s + k ≤ s + k + w
  obtain ⟨Z, rfl⟩ : ∃ Z', Z = Z' + (2 ^ k - 1) * 2 ^ (s - 1) := ⟨_, (sub_add_cancel _ _).symm⟩
  --> ⊢ Spread h (b + 2) u0 fl fun v => ↑(Sketch.noisy k s (Z + (2 ^ k - 1) * 2 ^ (s - 1)) ↑v) - ↑(Z + (2 ^ k - 1) * 2 ^ (s - 1)) / 2 ^ s
  have ne (s : ℕ) : (range (2 ^ s)).Nonempty := by simp
  let e (c : ℕ) : ℝ := ((Z + c) / 2 ^ s : ℤ) - Z / 2 ^ s
  have key (f : ℝ → ℝ) : 𝔼 v : Fin (2 ^ (s + k + w)),
      f (Sketch.noisy k s (Z + (2 ^ k - 1) * 2 ^ (s - 1)) v - (Z + (2 ^ k - 1) * 2 ^ (s - 1) : ℤ) / 2 ^ s)
      = 𝔼 c ∈ range (2 ^ s), ∑ a ∈ range (2 ^ k - 1 + 1), 1 / 2 ^ k * f (e c + (a - (2 ^ k - 1 : ℕ) / 2)) := by
    let g (c a : ℕ) := f (e c + (a - (2 ^ k - 1 : ℕ) / 2))
    trans 𝔼 v ∈ range (2 ^ (s + k + w)), g (v % 2 ^ (s + k) % 2 ^ s) (v % 2 ^ (s + k) / 2 ^ s)
    --> ⊢ … = 𝔼 v ∈ range (2 ^ (s + k + w)), g (v % 2 ^ (s + k) % 2 ^ s) (v % 2 ^ (s + k) / 2 ^ s)
    · rw [← expect_fin]
      --> ⊢ … = 𝔼 v, g (↑v % 2 ^ (s + k) % 2 ^ s) (↑v % 2 ^ (s + k) / 2 ^ s)
      refine expect_congr rfl fun v _ => congrArg f ?_
      --> v : Fin (2 ^ (s + k + w));  x✝ : v ∈ univ
      --> ⊢ … - … = e (↑v % 2 ^ (s + k) % 2 ^ s) + (↑(↑v % 2 ^ (s + k) / 2 ^ s) - ↑(2 ^ k - 1) / 2)
      rw [Sketch.noisy, add_right_comm, add_sub_cancel_right]
      --> ⊢ ↑((Z + ↑(↑v % 2 ^ (s + k))) / 2 ^ s) - … = …
      generalize v.1 % 2 ^ (s + k) = x
      --> x : ℕ  ⊢ ↑((Z + ↑x) / 2 ^ s) - … = e (x % 2 ^ s) + (↑(x / 2 ^ s) - ↑(2 ^ k - 1) / 2)
      conv_lhs => rw [← Nat.mod_add_div x (2 ^ s)]
      --> ⊢ ↑((Z + ↑(x % 2 ^ s + 2 ^ s * (x / 2 ^ s))) / 2 ^ s) - … = …
      generalize x % 2 ^ s = c, x / 2 ^ s = a
      --> c a : ℕ
      --> ⊢ ↑((Z + ↑(c + 2 ^ s * a)) / 2 ^ s) - ↑(Z + (2 ^ k - 1) * 2 ^ (s - 1)) / 2 ^ s = e c + (↑a - ↑(2 ^ k - 1) / 2)
      obtain ⟨s, rfl⟩ := Nat.exists_eq_add_of_le' hs
      --> hs : 1 ≤ s + 1;  hw : s + 1 + k ≤ s + 1 + k + w;  v : Fin (2 ^ (s + 1 + k + w))
      --> ⊢ ↑((Z + ↑(c + 2 ^ (s + 1) * a)) / 2 ^ (s + 1)) - ↑(Z + (2 ^ k - 1) * 2 ^ (s + 1 - 1)) / 2 ^ (s + 1) = e c + (↑a - ↑(2 ^ k - 1) / 2)
      push_cast [Nat.cast_sub Nat.one_le_two_pow]
      --> ⊢ ↑((Z + (↑c + 2 ^ (s + 1) * ↑a)) / 2 ^ (s + 1)) - (↑Z + (2 ^ k - 1) * 2 ^ s) / 2 ^ (s + 1) = e c + (↑a - (2 ^ k - 1) / 2)
      rw [← add_assoc, Int.add_mul_ediv_left _ _ (by positivity)]
      --> ⊢ ↑((Z + ↑c) / 2 ^ (s + 1) + ↑a) - (↑Z + (2 ^ k - 1) * 2 ^ s) / 2 ^ (s + 1) = e c + (↑a - (2 ^ k - 1) / 2)
      simp only [e]; push_cast; field_simp; /-> ⊢ ((↑((Z + ↑c) / 2 ^ (s + 1)) + ↑a) * 2 ^ (s + 1) - (↑Z + (2 ^ k - 1) * 2 ^ s)) * 2 = (↑((Z + ↑c) / 2 ^ (s + 1)) * 2 ^ (s + 1) - ↑Z) * 2 + 2 ^ (s + 1) * (↑a * 2 - (2 ^ k - 1)) -/ ring
    --> ⊢ 𝔼 v ∈ range (2 ^ (s + k + w)), g (v % 2 ^ (s + k) % 2 ^ s) (v % 2 ^ (s + k) / 2 ^ s) = …
    · rw [pow_add _ _ w, expect_range_mul _ _ fun x _ => g (x % 2 ^ s) (x / 2 ^ s)]
      --> ⊢ 𝔼 c ∈ range (2 ^ (s + k)), 𝔼 a ∈ range (2 ^ w), g (c % 2 ^ s) (c / 2 ^ s) = …
      simp only [expect_const (ne w), pow_add, expect_range_mul _ _ g, Nat.sub_add_cancel Nat.one_le_two_pow]
      --> ⊢ 𝔼 c ∈ range (2 ^ s), 𝔼 a ∈ range (2 ^ k), g c a = 𝔼 i ∈ range (2 ^ s), ∑ x ∈ range (2 ^ k), 1 / 2 ^ k * f (e i + (↑x - ↑(2 ^ k - 1) / 2))
      exact expect_congr rfl fun c _ => by rw [expect_eq_sum_div_card, ← mul_sum, one_div_mul_eq_div, card_range, Nat.cast_pow]; /-> c : ℕ;  x✝ : c ∈ range (2 ^ s)  ⊢ (∑ i ∈ range (2 ^ k), g c i) / ↑2 ^ k = (∑ i ∈ range (2 ^ k), f (e c + (↑i - ↑(2 ^ k - 1) / 2))) / 2 ^ k -/ rfl
  refine ⟨fun u hu y => (key fun x => exp (-(y + x) ^ 2 / u)).trans_le ?_,
    fun y => (key fun x => exp (-(y + x) ^ 2 / u0)).trans_le ?_⟩ <;> simp only [← add_assoc y]
  --> u : ℝ;  hu : u0 ≤ u;  y : ℝ
  --> ⊢ 𝔼 i ∈ range (2 ^ s), ∑ x ∈ range (2 ^ k - 1 + 1), 1 / 2 ^ k * rexp (-(y + e i + (↑x - ↑(2 ^ k - 1) / 2)) ^ 2 / u) ≤ (u / (u + (b + 2))) ^ h * rexp (-y ^ 2 / (u + (b + 2)))
  · have up := hu0.trans_le hu
    --> up : 0 < u
    refine (expect_le_expect fun c _ => H.1 u hu _).trans ?_
    --> ⊢ 𝔼 i ∈ range (2 ^ s), (u / (u + (b + 2))) ^ h * rexp (-(y + e i) ^ 2 / (u + b)) ≤ …
    rw [← mul_expect, ← add_assoc]
    --> ⊢ (u / (u + b + 2)) ^ h * 𝔼 i ∈ range (2 ^ s), rexp (-(y + e i) ^ 2 / (u + b)) ≤ (u / (u + b + 2)) ^ h * rexp (-y ^ 2 / (u + b + 2))
    refine mul_le_mul_of_nonneg_left (dither_heat (ne s) (fun c hc => ?_) ?_ (by positivity) y) (by positivity)
    --> c : ℕ;  hc : c ∈ range (2 ^ s)  ⊢ |e c| ≤ 1
    · have h1 := Int.ediv_mul_le (Z + c) (b := 2 ^ s) (by positivity)
      --> h1 : (Z + ↑c) / 2 ^ s * 2 ^ s ≤ Z + ↑c
      have h2 := Int.lt_ediv_add_one_mul_self (Z + c) (b := 2 ^ s) (by positivity)
      --> h2 : Z + ↑c < ((Z + ↑c) / 2 ^ s + 1) * 2 ^ s
      have h3 := mem_range.1 hc
      --> h3 : c < 2 ^ s
      rw [abs_sub_le_iff, sub_le_comm, sub_le_iff_le_add' (a := Z / (2 : ℝ) ^ s), le_div_iff₀ (by positivity), div_le_iff₀ (by positivity)]
      --> ⊢ (↑((Z + ↑c) / 2 ^ s) - 1) * 2 ^ s ≤ ↑Z ∧ ↑Z ≤ (↑((Z + ↑c) / 2 ^ s) + 1) * 2 ^ s
      rify at h1 h2 h3
      --> h1 : ↑((Z + ↑c) / 2 ^ s) * 2 ^ s ≤ ↑Z + ↑c;  h2 : ↑Z + ↑c < (↑((Z + ↑c) / 2 ^ s) + 1) * 2 ^ s
      --> h3 : ↑c < 2 ^ s
      constructor <;> linarith [c.cast_nonneg (α := ℝ)]
    --> ⊢ 𝔼 c ∈ range (2 ^ s), e c = 0
    · have := sum_ediv (Nat.two_pow_pos s) Z
      --> this : ∑ c ∈ range (2 ^ s), (Z + ↑c) / ↑(2 ^ s) = Z
      push_cast at this
      --> this : ∑ x ∈ range (2 ^ s), (Z + ↑x) / 2 ^ s = Z
      rw [expect_sub_distrib, expect_const (ne s), expect_eq_sum_div_card, ← Int.cast_sum, this]; /-> ⊢ ↑Z / ↑(#(range (2 ^ s))) - ↑Z / 2 ^ s = 0 -/ simp
  --> y : ℝ
  --> ⊢ 𝔼 i ∈ range (2 ^ s), ∑ x ∈ range (2 ^ k - 1 + 1), 1 / 2 ^ k * rexp (-(y + e i + (↑x - ↑(2 ^ k - 1) / 2)) ^ 2 / u0) ≤ fl
  · exact expect_le (ne s) fun c _ => H.2 _

end
end Sketch

end

section -- Sketch.Words





/-! The checks of law.txt show that the two functions of a random word in ex.txt are spread. -/
namespace Sketch
noncomputable section
set_option maxHeartbeats 100000
open Finset Real
open Ops (nWord)

lemma yes {P : Prop} {_ : Decidable P} (h : (if P then 1 else 0) = 1) : P := by simpa using h

variable {k s : ℕ}

lemma short (x y : ℝ) : skShort x y = x := add_sub_cancel_right ..
lemma prob_nonneg (v : ℕ) : 0 ≤ skProb k v := by unfold skProb; /-> ⊢ 0 ≤ if k = 0 then ∑ c ∈ range 4, ∑ d ∈ range 4, ∑ a ∈ range 59, if c + d + 4 * a = v then ↑(Nat.choose 58 a) / 2 ^ 58 / 16 else 0 else 1 / 2 ^ k -/ positivity

lemma below_of_check {tilt g : ℕ} {A C : ℝ} (H : skBelow k tilt A C g = 1) :
    Below (skTop k) (fun v => if tilt = 0 then skProb k v else skProb k v * exp ((v - skTop k / 2) ^ 2 / skVar k)) A C := by
  obtain ⟨hA, hg, H⟩ := yes H
  --> hA : 0 ≤ A;  hg : 0 < g
  --> H : ∀ j < skTop k * g + 1, ∑ v ∈ range (skTop k + 1), (fun v => skShort (if tilt = 0 then skProb k v else skProb k v * rexp ((↑v - ↑(skTop k) / 2) ^ 2 / skVar k)) (2 ^ 399)) v * (fun d => skShort (rexp (A / ↑g ^ 2 * (1 / 4 - ↑d ^ 2))) (2 ^ 399)) (v * g - j + (j - v * g)) ≤ C
  have e (a b : ℕ) : ((a - b + (b - a) : ℕ) : ℝ) ^ 2 = (a - b) ^ 2 := by
    obtain h | h := le_total a b <;> simp [h, sub_sq_comm]
  exact below_of_grid (fun v => by positivity [@prob_nonneg k v]) hA hg (by simpa only [e, Nat.cast_mul, short] using H)

lemma LawFacts.flat (H : LawFacts) (hk : k < 6) (S : SubG (skTop k) (skProb k) (skVar k)) :
    Flat (skTop k) (skProb k) (skDim k) (skVar k) (skHeat k) (1 / skNode k 90) (skFloor k) :=
  have ⟨a, b, c, _, d, e, f, g⟩ := H k hk
  S.flat prob_nonneg a b c d e (below_of_check f) fun i hi => (yes (g i hi)).imp_right (And.imp_right below_of_check)

def roundErr (k s : ℕ) (Z : ℤ) (v : ℕ) : ℝ := noisy k s Z v - Z / 2 ^ s

lemma LawFacts.round (H : LawFacts) (h0 : k ≠ 0) (hk : k < 6) (hs : 1 ≤ s) (hw : s + k ≤ 62) (Z : ℤ) :
    Spread (skDim k) (skHeat k) (1 / skNode k 90) (skFloor k) fun v : Fin nWord => roundErr k s Z v := by
  have F := H.flat hk
  --> F : SubG (skTop k) (skProb k) (skVar k) → Flat (skTop k) (skProb k) (skDim k) (skVar k) (skHeat k) (1 / skNode k 90) (skFloor k)
  have ⟨a, _, _, _, _, e, _⟩ := H k hk
  --> a : 0 < skVar k;  left✝³ : 0 ≤ skHeat k;  left✝² : 0 ≤ skDim k;  left✝¹ : 0 ≤ skFloor k
  --> left✝ : skNode k 0 = 0;  e : 0 < skNode k 90
  --> right✝ : skBelow k 0 (skNode k 90) (skFloor k) 32 = 1 ∧ ∀ i < 90, skCell k (skNode k i) (skNode k (i + 1)) (max (3 + 10 / (i + 1)) ((i - 70) / 2) * if k = 0 then 1 else 96 / k / k) = 1
  unfold skProb at F
  --> F : SubG (skTop k) (fun v => if k = 0 then ∑ c ∈ range 4, ∑ d ∈ range 4, ∑ a ∈ range 59, if c + d + 4 * a = v then ↑(Nat.choose 58 a) / 2 ^ 58 / 16 else 0 else 1 / 2 ^ k) (skVar k) → Flat (skTop k) (fun v => if k = 0 then ∑ c ∈ range 4, ∑ d ∈ range 4, ∑ a ∈ range 59, if c + d + 4 * a = v then ↑(Nat.choose 58 a) / 2 ^ 58 / 16 else 0 else 1 / 2 ^ k) (skDim k) (skVar k) (skHeat k) (1 / skNode k 90) (skFloor k)
  simp only [skTop, skHeat, h0, if_false] at F ⊢
  --> F : SubG (2 ^ k - 1) (fun v => 1 / 2 ^ k) (skVar k) → Flat (2 ^ k - 1) (fun v => 1 / 2 ^ k) (skDim k) (skVar k) (skVar k + 2) (1 / skNode k 90) (skFloor k)
  --> ⊢ Spread (skDim k) (skVar k + 2) (1 / skNode k 90) (skFloor k) fun v => roundErr k s Z ↑v
  rw [show nWord = 2 ^ 62 by simp [nWord]]
  refine (F fun t => (subG_uniform k t).trans ?_).noisy a.le (by positivity) hs hw Z
  --> t : ℝ  ⊢ rexp (((2 ^ k) ^ 2 - 1) / 6 * t ^ 2 / 4) ≤ rexp (skVar k * t ^ 2 / 4)
  rw [skVar, if_neg h0] at a ⊢
  --> a : 0 < ((2 ^ k) ^ 2 - 1) / 6 * 1.38
  --> ⊢ rexp (((2 ^ k) ^ 2 - 1) / 6 * t ^ 2 / 4) ≤ rexp (((2 ^ k) ^ 2 - 1) / 6 * 1.38 * t ^ 2 / 4)
  gcongr exp (?_ * _ / _); /-> ⊢ ((2 ^ k) ^ 2 - 1) / 6 ≤ ((2 ^ k) ^ 2 - 1) / 6 * 1.38 -/ linarith only [a]

lemma sum_prob (f : ℕ → ℝ) : ∑ v ∈ range (skTop 0 + 1), skProb 0 v * f v
    = ∑ c ∈ range 4, ∑ d ∈ range 4, ∑ a ∈ range 59, Nat.choose 58 a / 2 ^ 58 / 16 * f (c + d + 4 * a) := by
  simp only [skProb, skTop, if_true, sum_mul, sum_comm (s := range (238 + 1)), ite_zero_mul, sum_ite_eq]
  --> ⊢ (∑ x ∈ range 4, ∑ x_1 ∈ range 4, ∑ x_2 ∈ range 59, if x + x_1 + 4 * x_2 ∈ range (238 + 1) then ↑(Nat.choose 58 x_2) / 2 ^ 58 / 16 * f (x + x_1 + 4 * x_2) else 0) = …
  exact sum_congr rfl fun c hc => sum_congr rfl fun d hd => sum_congr rfl fun a ha => if_pos (by rw [mem_range] at *; /-> c : ℕ;  hc : c < 4;  d : ℕ;  hd : d < 4;  a : ℕ;  ha : a < 59  ⊢ c + d + 4 * a < 238 + 1 -/ omega)

lemma subG_gauss : SubG (skTop 0) (skProb 0) (skVar 0) := fun t => by
  --> ⊢ ∑ k ∈ range (skTop 0 + 1), skProb 0 k * rexp (t * (↑k - ↑(skTop 0) / 2)) ≤ rexp (skVar 0 * t ^ 2 / 4)
  have u := subG_uniform 2 t
  --> u : ∑ k ∈ range (2 ^ 2 - 1 + 1), (fun x => 1 / 2 ^ 2) k * rexp (t * (↑k - ↑(2 ^ 2 - 1) / 2)) ≤ rexp (((2 ^ 2) ^ 2 - 1) / 6 * t ^ 2 / 4)
  have := mul_le_mul u (mul_le_mul u (subG_binomial 58 (4 * t)) (by positivity) (exp_nonneg _)) (by positivity) (exp_nonneg _)
  --> this : (∑ k ∈ range (2 ^ 2 - 1 + 1), (fun x => 1 / 2 ^ 2) k * rexp (t * (↑k - ↑(2 ^ 2 - 1) / 2))) * ((∑ k ∈ range (2 ^ 2 - 1 + 1), (fun x => 1 / 2 ^ 2) k * rexp (t * (↑k - ↑(2 ^ 2 - 1) / 2))) * ∑ k ∈ range (58 + 1), (fun k => ↑(Nat.choose 58 k) / 2 ^ 58) k * rexp (4 * t * (↑k - ↑58 / 2))) ≤ rexp (((2 ^ 2) ^ 2 - 1) / 6 * t ^ 2 / 4) * (rexp (((2 ^ 2) ^ 2 - 1) / 6 * t ^ 2 / 4) * rexp (↑58 / 2 * (4 * t) ^ 2 / 4))
  rw [sum_mul_sum, sum_mul_sum, ← exp_add, ← exp_add] at this
  --> this : ∑ i ∈ range (2 ^ 2 - 1 + 1), ∑ j ∈ range (2 ^ 2 - 1 + 1), (fun x => 1 / 2 ^ 2) i * rexp (t * (↑i - ↑(2 ^ 2 - 1) / 2)) * ∑ j_1 ∈ range (58 + 1), (fun x => 1 / 2 ^ 2) j * rexp (t * (↑j - ↑(2 ^ 2 - 1) / 2)) * (… j_1 * rexp (4 * t * (↑j_1 - ↑58 / 2))) ≤ rexp (((2 ^ 2) ^ 2 - 1) / 6 * t ^ 2 / 4 + (((2 ^ 2) ^ 2 - 1) / 6 * t ^ 2 / 4 + ↑58 / 2 * (4 * t) ^ 2 / 4))
  refine (sum_prob _).trans_le (le_of_eq_of_le (sum_congr rfl fun c _ => sum_congr rfl fun d _ => ?_) (this.trans_eq (congrArg exp ?_)))
  --> c : ℕ;  x✝¹ : c ∈ range 4;  d : ℕ;  x✝ : d ∈ range 4
  --> ⊢ ∑ a ∈ range 59, ↑(Nat.choose 58 a) / 2 ^ 58 / 16 * rexp (t * (↑(c + d + 4 * a) - ↑(skTop 0) / 2)) = (fun x => 1 / 2 ^ 2) c * rexp (t * (↑c - ↑(2 ^ 2 - 1) / 2)) * ∑ j ∈ range (58 + 1), (fun x => 1 / 2 ^ 2) d * rexp (t * (↑d - ↑(2 ^ 2 - 1) / 2)) * ((fun k => ↑(Nat.choose 58 k) / 2 ^ 58) j * rexp (4 * t * (↑j - ↑58 / 2)))
  · refine (sum_congr rfl fun a _ => ?_).trans (mul_sum ..).symm |>.trans (congrArg _ rfl)
    --> a : ℕ;  x✝ : a ∈ range 59  ⊢ … = … * (… * (… a * rexp (4 * t * (↑a - ↑58 / 2))))
    rw [mul_mul_mul_comm _ (exp _) (_ / _), mul_mul_mul_comm, ← exp_add, ← exp_add]
    --> ⊢ … = (fun x => 1 / 2 ^ 2) c * ((fun x => 1 / 2 ^ 2) d * (↑(Nat.choose 58 a) / 2 ^ 58)) * rexp (t * (↑c - ↑(2 ^ 2 - 1) / 2) + (t * (↑d - ↑(2 ^ 2 - 1) / 2) + 4 * t * (↑a - ↑58 / 2)))
    exact congrArg₂ _ (by ring) (congrArg exp (by norm_num [skTop]; /-> ⊢ t * (↑c + ↑d + 4 * ↑a - 119) = t * (↑c - 3 / 2) + (t * (↑d - 3 / 2) + 4 * t * (↑a - 29)) -/ ring))
  --> ⊢ ((2 ^ 2) ^ 2 - 1) / 6 * t ^ 2 / 4 + (((2 ^ 2) ^ 2 - 1) / 6 * t ^ 2 / 4 + ↑58 / 2 * (4 * t) ^ 2 / 4) = skVar 0 * t ^ 2 / 4
  · norm_num [skVar]; /-> ⊢ 5 / 2 * t ^ 2 / 4 + (5 / 2 * t ^ 2 / 4 + 29 * (4 * t) ^ 2 / 4) = 469 * t ^ 2 / 4 -/ ring

open scoped BigOperators in
lemma expect_gauss (f : ℕ → ℝ) : 𝔼 v : Fin nWord, f (skGauss v) = ∑ v ∈ range (skTop 0 + 1), skProb 0 v * f v := by
  obtain ⟨pop, p0, p1⟩ : ∃ pop : ℕ → ℕ, pop 0 = 0 ∧ ∀ x, pop x = x % 2 + pop (x / 2) :=
    ⟨fun x => (Nat.digits 2 x).sum, by simp, by rintro (_ | x) <;> simp⟩
  have e (n x : ℕ) : pop x = ∑ b ∈ range n, x % 2 ^ n / 2 ^ b % 2 + pop (x / 2 ^ n) := by
    induction n generalizing x with
    --> ⊢ pop x = ∑ b ∈ range 0, x % 2 ^ 0 / 2 ^ b % 2 + pop (x / 2 ^ 0)
    | zero => simp
    | succ n ih =>
      --> ih : ∀ (x : ℕ), pop x = ∑ b ∈ range n, x % 2 ^ n / 2 ^ b % 2 + pop (x / 2 ^ n)
      --> ⊢ pop x = ∑ b ∈ range (n + 1), x % 2 ^ (n + 1) / 2 ^ b % 2 + pop (x / 2 ^ (n + 1))
      rw [p1, ih (x / 2), sum_range_succ']
      --> ⊢ x % 2 + (∑ b ∈ range n, x / 2 % 2 ^ n / 2 ^ b % 2 + pop (x / 2 / 2 ^ n)) = ∑ k ∈ range n, x % 2 ^ (n + 1) / 2 ^ (k + 1) % 2 + x % 2 ^ (n + 1) / 2 ^ 0 % 2 + pop (x / 2 ^ (n + 1))
      simp [pow_succ', ← Nat.div_div_eq_div_mul, Nat.mod_mul_right_div_self]; /-> ⊢ … = ∑ b ∈ range n, x / 2 % 2 ^ n / 2 ^ b % 2 + x % 2 + pop (x / 2 / 2 ^ n) -/ ring
  have e (x : ℕ) : pop x = skPop (x % 65536) + pop (x / 65536) := e 16 x
  have same : ∀ v ∈ range (4 * (4 * 2 ^ 58)), f (skGauss v) = f (v % 4 + v / 4 % 4 + 4 * pop (v / 4 / 4)) := fun v hv => by
    --> v : ℕ;  hv : v ∈ range (4 * (4 * 2 ^ 58))
    --> ⊢ f (skGauss v) = f (v % 4 + v / 4 % 4 + 4 * pop (v / 4 / 4))
    have : v / 4 / 4 < 2 ^ 58 := by rw [mem_range] at hv; /-> hv : v < 4 * (4 * 2 ^ 58) -/ omega
    rw [skGauss]
    --> ⊢ f (v % 4 + v / 4 % 4 + 4 * (skPop (v / 4 / 4 % 65536) + skPop (v / 4 / 4 / 65536 % 65536) + skPop (v / 4 / 4 / 4294967296 % 65536) + skPop (v / 4 / 4 / 281474976710656))) = …
    generalize v / 4 / 4 = x at this
    --> x : ℕ;  this : x < 2 ^ 58
    --> ⊢ f (v % 4 + v / 4 % 4 + 4 * (skPop (x % 65536) + skPop (x / 65536 % 65536) + skPop (x / 4294967296 % 65536) + skPop (x / 281474976710656))) = f (v % 4 + v / 4 % 4 + 4 * pop x)
    rw [e x, e (_ / _), e (_ / _), e (_ / _), Nat.div_eq_of_lt (a := x / _ / _ / _) (by omega), Nat.mod_eq_of_lt (a := x / _ / _ / _) (by omega)]
    --> ⊢ … = f (v % 4 + v / 4 % 4 + 4 * (skPop (x % 65536) + (skPop (x / 65536 % 65536) + (skPop (x / 65536 / 65536 % 65536) + (skPop (x / 65536 / 65536 / 65536) + pop 0)))))
    simp [p0, Nat.div_div_eq_div_mul, add_assoc]
  rw [expect_fin _ fun v => f (skGauss v), sum_prob, expect_congr (congrArg range (by simp [nWord])) same,
    expect_range_mul _ _ fun c x => f (c + x % 4 + 4 * pop (x / 4)), expect_eq_sum_div_card, sum_div]
  --> ⊢ ∑ i ∈ range 4, (𝔼 a ∈ range (4 * 2 ^ 58), f (i + a % 4 + 4 * pop (a / 4))) / ↑(#(range 4)) = ∑ c ∈ range 4, ∑ d ∈ range 4, ∑ a ∈ range 59, ↑(Nat.choose 58 a) / 2 ^ 58 / 16 * f (c + d + 4 * a)
  refine sum_congr rfl fun c _ => ?_
  --> c : ℕ;  x✝ : c ∈ range 4
  --> ⊢ (𝔼 a ∈ range (4 * 2 ^ 58), f (c + a % 4 + 4 * pop (a / 4))) / ↑(#(range 4)) = …
  rw [expect_range_mul _ _ fun d x => f (c + d + 4 * pop x), expect_eq_sum_div_card, sum_div, sum_div]
  --> ⊢ ∑ i ∈ range 4, (𝔼 a ∈ range (2 ^ 58), f (c + i + 4 * pop a)) / ↑(#(range 4)) / ↑(#(range 4)) = …
  refine sum_congr rfl fun d _ => ?_
  --> d : ℕ;  x✝ : d ∈ range 4
  --> ⊢ (𝔼 a ∈ range (2 ^ 58), f (c + d + 4 * pop a)) / ↑(#(range 4)) / ↑(#(range 4)) = …
  rw [expect_pop p0 p1 58 fun a => f (c + d + 4 * a), sum_div, sum_div, card_range]
  --> ⊢ ∑ i ∈ range (58 + 1), ↑(Nat.choose 58 i) / 2 ^ 58 * f (c + d + 4 * i) / ↑4 / ↑4 = …
  exact sum_congr rfl fun a _ => by ring

lemma LawFacts.gauss (H : LawFacts) : Spread (skDim 0) 469 (1 / skNode 0 90) (skFloor 0) fun v : Fin nWord => skGauss v - 119 := by
  have F := H.flat (by omega) subG_gauss
  --> F : Flat (skTop 0) (skProb 0) (skDim 0) (skVar 0) (skHeat 0) (1 / skNode 0 90) (skFloor 0)
  rw [Flat, show (skTop 0 / 2 : ℝ) = 119 by norm_num [skTop]] at F
  --> F : (∀ (u : ℝ), 1 / skNode 0 90 ≤ u → ∀ (y : ℝ), ∑ k ∈ range (skTop 0 + 1), skProb 0 k * rexp (-(y + (↑k - 119)) ^ 2 / u) ≤ (u / (u + skHeat 0)) ^ skDim 0 * rexp (-y ^ 2 / (u + skVar 0))) ∧ ∀ (y : ℝ), ∑ k ∈ range (skTop 0 + 1), skProb 0 k * rexp (-(y + (↑k - 119)) ^ 2 / (1 / skNode 0 90)) ≤ skFloor 0
  have e (y u : ℝ) := expect_gauss fun v => exp (-(y + (v - 119)) ^ 2 / u)
  --> e : ∀ (y u : ℝ), (univ.expect fun v => rexp (-(y + (↑(skGauss ↑v) - 119)) ^ 2 / u)) = ∑ v ∈ range (skTop 0 + 1), skProb 0 v * rexp (-(y + (↑v - 119)) ^ 2 / u)
  exact ⟨fun u hu y => (e ..).trans_le (F.1 u hu y), fun y => (e ..).trans_le (F.2 y)⟩

end
end Sketch

end

section -- Sketch.Round




/-! Noisy rounding adds spread noise, whatever the prover does. -/
namespace Sketch
noncomputable section
set_option maxHeartbeats 200000
open Finset
open Ops hiding exLen exKind exMul exOff exTop exInt

variable [Layout] [Ex] [Strip.Wall]

instance prog : Prog := ⟨Strip.wDim, Strip.wTab, exLen, exKind, exMul, exOff, exTop, exInt⟩

variable {job u f k o r R n : ℕ} {rnd : Rnd} {raw : Raw}

def grain (u : ℕ) : Blocks := fun k j i => if j < exLen u k i then opUnit u k i else 0

lemma extra_eq (j i : ℕ) : extra rnd u k j i = grain u k j i * (exInt (exKind u k i) j (rnd u k j i) - exOff u) := by
  rw [grain, ite_zero_mul, ← one_mul (_ - _)]; /-> ⊢ extra rnd u k j i = if j < exLen u k i then opUnit u k i * (1 * …) else 0 -/ exact mul_ite_zero ..

lemma ten_exact (hv : Valid job rnd raw) (I : skIn job u o = 1) (H : skExact u = 1) : ten raw u = source (ten raw) u := by
  rw [← hv.op u (yes I).1 (yes I).2.1, ten, kept, (yes H).2]
  --> ⊢ dense (opFmt u) (above 0 raw u) = dense (opFmt u) (full raw u - extra rnd u)
  congr; ext; /-> ⊢ above 0 raw u x✝² x✝¹ x✝ = (full raw u - extra rnd u) x✝² x✝¹ x✝ -/ simp [extra_eq, grain, exLen, (yes H).1, full]

lemma kept_noisy (H : skRound u = 1) (hk : k < fmBlocks (opFmt u)) (rnd : Rnd) (j i : ℕ) :
    kept raw u k j i = (full raw u - extra rnd u) k j i + roundErr (skBits u) (skShift u)
      ⌊(full raw u - extra rnd u) k j i / grain u k j i⌋ (rnd u k j i) * (grain u k j i * 2 ^ skShift u) := by
  simp only [Pi.sub_apply, extra_eq, grain]
  by_cases h0 : opUnit u k i = 0
  --> h0 : opUnit u k i = 0  ⊢ (long)
  · simp [kept, full, above, h0]
  --> h0 : ¬opUnit u k i = 0  ⊢ (long)
  obtain ⟨m, s, cut, place, low, len⟩ := yes H
  --> m : skMode u < 3;  s : 1 ≤ skShift u;  cut : opCut u ≤ opDigits u
  --> place : opPlace u (opCut u) = 2 ^ skShift u
  --> low : ∀ p < opCut u, opOff u p = 0 ∧ opTop u p < opBase u p
  --> len : ∀ k < fmBlocks (opFmt u), ∀ i < opCols u k, ∀ p < opCut u, opLen u k i p ≤ exLen u k i
  --> ⊢ (long)
  split_ifs with h
  --> h : j < exLen u k i
  --> ⊢ kept raw u k j i = full raw u k j i - opUnit u k i * (↑(exInt (exKind u k i) j (rnd u k j i)) - ↑(exOff u)) + roundErr (skBits u) (skShift u) ⌊(full raw u k j i - opUnit u k i * (↑(exInt (exKind u k i) j (rnd u k j i)) - ↑(exOff u))) / opUnit u k i⌋ (rnd u k j i) * (opUnit u k i * 2 ^ skShift u)
  · obtain ⟨Z, e1, e2⟩ := kept_floor cut low raw k j i
    --> Z : ℤ;  e1 : full raw u k j i = opUnit u k i * ↑Z
    --> e2 : kept raw u k j i = opUnit u k i * (opPlace u (opCut u) * ↑⌊↑Z / opPlace u (opCut u)⌋)
    have e3 := Int.floor_div_natCast (Z : ℝ) (2 ^ skShift u)
    --> e3 : ⌊↑Z / ↑(2 ^ skShift u)⌋ = ⌊↑Z⌋ / ↑(2 ^ skShift u)
    push_cast [Int.floor_intCast] at e3
    --> e3 : ⌊↑Z / 2 ^ skShift u⌋ = Z / 2 ^ skShift u
    have : (exInt (exKind u k i) j (rnd u k j i) - exOff u : ℝ)
        = ((rnd u k j i % 2 ^ (skShift u + skBits u) : ℕ) - (2 ^ skBits u - 1) * 2 ^ (skShift u - 1) : ℤ) := by
      rw [exKind, exOff, if_pos m, if_pos m, exInt, if_neg (by simp)]; generalize rnd u k j i % _ = v; /-> v : ℕ  ⊢ ↑v - ↑((2 ^ skBits u - 1) * 2 ^ (skShift u - 1)) = ↑(↑v - (2 ^ skBits u - 1) * 2 ^ (skShift u - 1)) -/ simp
    rw [e1, e2, place, e3, this, ← mul_sub, mul_div_cancel_left₀ _ h0, ← Int.cast_sub, Int.floor_intCast, roundErr, noisy,
      add_sub_assoc, sub_add_cancel]
    --> ⊢ opUnit u k i * (2 ^ skShift u * ↑(Z / 2 ^ skShift u)) = opUnit u k i * ↑(Z - (↑(rnd u k j i % 2 ^ (skShift u + skBits u)) - (2 ^ skBits u - 1) * 2 ^ (skShift u - 1))) + (↑(Z / 2 ^ skShift u) - ↑(Z - (↑(rnd u k j i % 2 ^ (skShift u + skBits u)) - (2 ^ skBits u - 1) * 2 ^ (skShift u - 1))) / 2 ^ skShift u) * (opUnit u k i * 2 ^ skShift u)
    field_simp; /-> ⊢ 2 ^ skShift u * ↑(Z / 2 ^ skShift u) = … + (2 ^ skShift u * ↑(Z / 2 ^ skShift u) - …) -/ ring
  --> h : ¬j < exLen u k i
  --> ⊢ kept raw u k j i = full raw u k j i - 0 * (↑(exInt (exKind u k i) j (rnd u k j i)) - ↑(exOff u)) + roundErr (skBits u) (skShift u) ⌊(full raw u k j i - 0 * (↑(exInt (exKind u k i) j (rnd u k j i)) - ↑(exOff u))) / 0⌋ (rnd u k j i) * (0 * 2 ^ skShift u)
  · simpa using kept_eq_full fun p hp => (len k hk i (ite_ne_right_iff.1 h0).1 p hp).trans (not_lt.1 h)

def turn {α β : Type} (o : ℕ) (f : α → α → β) (a b : α) : β := if o = 0 then f a b else f b a
def bond (x : Fin opS) (r : ℕ) : Bond := (x, .ofNat _ r)

/-- ladder, middle index, bond. -/
abbrev Vec := Fin 2 → ℕ → Bond → ℝ

/-- The sketch index is on the rows if `o = 0`, and otherwise on the columns. -/
def view (o : ℕ) (T : Fin 2 → Ten Bond) (r : ℕ) (x : Fin opS) : Vec := fun n l => turn o (T n l) (bond x r)

lemma turn_dense (M : Blocks) (l : ℕ) (a b : Bond) :
    turn o (dense f M l) a b = ∑ k ∈ range (fmBlocks f), turn o (small f k l) a.1 b.1 * turn o (M k) a.2 b.2 := by
  unfold turn; /-> ⊢ (if o = 0 then dense f M l a b else dense f M l b a) = ∑ k ∈ range (fmBlocks f), (if o = 0 then small f k l a.1 b.1 else small f k l b.1 a.1) * if o = 0 then M k ↑a.2 ↑b.2 else M k ↑b.2 ↑a.2 -/ split_ifs <;> exact Matrix.sum_apply ..

def New (S S' : Set Key) (u : ℕ) : Prop := S ⊆ S' ∧ opM ≤ 32768 ∧ fmBlocks (opFmt u) ≤ 32768 ∧ ∀ k j i, key u k j i ∈ S' \ S

variable {S S' : Set Key}

lemma ofNat_field (h : k < 32768) : (Fin.ofNat nField k).1 = k := Nat.mod_eq_of_lt (by rwa [nField])

lemma New.fresh (N : New S S' u) (o : ℕ) (hR : R ≤ 32768) (hn : n ≤ opM) :
    Fresh S S' R (range (fmBlocks (opFmt u)) ×ˢ range n) fun r c => turn o (key u c.1) r c.2 := by
  obtain ⟨sub, hM, hB, new⟩ := N
  --> sub : S ⊆ S';  hM : opM ≤ 32768;  hB : fmBlocks (opFmt u) ≤ 32768
  --> new : ∀ (k j i : ℕ), key u k j i ∈ S' \ S
  let get (z : Key) := turn o (fun a b : ℕ => (a, z.2.1.1, b)) z.2.2.1 z.2.2.2
  have e r k i : get (turn o (key u k) r i) = ((Fin.ofNat nField r).1, (Fin.ofNat nField k).1, (Fin.ofNat nField i).1) := by
    cases o <;> rfl
  refine ⟨sub, fun _ _ => by cases o <;> apply new, get, fun r hr => ⟨fun c hc => ?_, fun c => by simp only [e]; /-> r : ℕ;  hr : r < R;  c : ℕ × ℕ  ⊢ ↑(Fin.ofNat nField r) = r -/ exact ofNat_field (by omega)⟩⟩
  --> r : ℕ;  hr : r < R;  c : ℕ × ℕ;  hc : c ∈ ↑(range (fmBlocks (opFmt u)) ×ˢ range n)
  --> ⊢ (fun i => (get i).2) ((fun r c => turn o (key u c.1) r c.2) r c) = c
  simp only [e, mem_coe, mem_product, mem_range] at hc ⊢
  --> hc : c.1 < fmBlocks (opFmt u) ∧ c.2 < n  ⊢ (↑(Fin.ofNat nField c.1), ↑(Fin.ofNat nField c.2)) = c
  rw [ofNat_field, ofNat_field] <;> omega

lemma New.group (N : New S S' u) (o : ℕ) (g : ℕ → ℕ) (r) (c) (hc : c ∈ range (fmBlocks (opFmt u)) ×ˢ range n) : g (turn o (key u c.1) r c.2).2.1 = g c.1 := by
  cases o <;> exact congrArg g (ofNat_field ((mem_range.1 (mem_product.1 hc).1).trans_le N.2.2.1))

variable [Strip.Mps] [Strip.Move] [Plan]

/-- `rnd` of Ops/head.txt. -/
def cook (job : ℕ) (W : Rnd) : Rnd := fun t k j i => letI : Mix := ⟨jobOp job, W⟩; if skMode t = 3 then mxEntry (t - jobOp job) k j i else W t k j i

lemma small_sorted (H : skSorted f o = 1) (h : ℕ) {x z : Fin opS} (ne : skGroup f k ≠ skType x) : turn o (small f k h) x z = 0 := by
  cases o <;> refine ite_eq_right_iff.2 fun hh => sum_eq_zero fun d hd => if_neg fun e => ne ?_
  --> H : skSorted f 0 = 1;  hh : h < fmLegs f;  d : ℕ;  hd : d ∈ range (fmAt f h (↑z + 1) - fmAt f h ↑z)
  --> e : fmBlk (fmAt f h ↑z + d) = k ∧ fmRow (fmAt f h ↑z + d) = ↑x  ⊢ skGroup f k = skType ↑x
  all_goals simpa [e] using ((yes H).1 _ (Fin.is_lt _) h hh d (mem_range.1 hd)).symm

lemma eq_of_free (H : skFree f k = 1) (hk : k < fmBlocks f) {a b : ℕ → ℝ} (e : ∀ h y x,
    ∑ m ∈ range (fmBlocks f), turn o (small f m h) y x * a m = ∑ m ∈ range (fmBlocks f), turn o (small f m h) y x * b m) : a k = b k := by
  obtain ⟨ne, H⟩ := yes H
  --> ne : skDual f (skDualAt (skDualOf f + k)) (skDualAt (skDualOf f + k + 1) - skDualAt (skDualOf f + k)) k ≠ 0
  --> H : ∀ e < skDualAt (skDualOf f + k + 1) - skDualAt (skDualOf f + k), skSpot f (skDualAt (skDualOf f + k)) (skDualAt (skDualOf f + k + 1) - skDualAt (skDualOf f + k)) k (skDualPos 0 (skDualAt (skDualOf f + k) + e)) (skDualPos 1 (skDualAt (skDualOf f + k) + e)) (skDualPos 2 (skDualAt (skDualOf f + k) + e)) = 1
  generalize skDualAt (skDualOf f + k) = d, skDualAt (skDualOf f + k + 1) - _ = n at ne H
  --> d n : ℕ;  ne : skDual f d n k ≠ 0
  --> H : ∀ e < n, skSpot f d n k (skDualPos 0 (d + e)) (skDualPos 1 (d + e)) (skDualPos 2 (d + e)) = 1
  have one (a : ℕ → ℝ) : ∑ m ∈ range (fmBlocks f), skDual f d n m * a m = skDual f d n k * a k := by
    refine sum_eq_single_of_mem k (mem_range.2 hk) fun m _ hm => mul_eq_zero_of_left (by_contra fun h => ?_) _
    --> m : ℕ;  x✝ : m ∈ range (fmBlocks f);  hm : m ≠ k;  h : ¬skDual f d n m = 0  ⊢ False
    obtain ⟨i, hi, h1⟩ := exists_ne_zero_of_sum_ne_zero h
    --> i : ℕ;  hi : i ∈ range n
    --> h1 : skDualVal (d + i) * fmEntry f m (skDualPos 0 (d + i)) (skDualPos 1 (d + i)) (skDualPos 2 (d + i)) ≠ 0
    obtain ⟨j, hj, h2⟩ := exists_ne_zero_of_sum_ne_zero (right_ne_zero_of_mul h1)
    --> j : ℕ
    --> hj : j ∈ range (fmAt f (skDualPos 1 (d + i)) (skDualPos 2 (d + i) + 1) - fmAt f (skDualPos 1 (d + i)) (skDualPos 2 (d + i)))
    --> h2 : (if fmBlk (fmAt f (skDualPos 1 (d + i)) (skDualPos 2 (d + i)) + j) = m ∧ fmRow (fmAt f (skDualPos 1 (d + i)) (skDualPos 2 (d + i)) + j) = skDualPos 0 (d + i) then fmVal (fmAt f (skDualPos 1 (d + i)) (skDualPos 2 (d + i)) + j) else 0) ≠ 0
    obtain rfl := (ite_ne_right_iff.1 h2).1.1
    --> x✝ : fmBlk (fmAt f (skDualPos 1 (d + i)) (skDualPos 2 (d + i)) + j) ∈ range (fmBlocks f)
    --> hm : fmBlk (fmAt f (skDualPos 1 (d + i)) (skDualPos 2 (d + i)) + j) ≠ k
    --> h : ¬skDual f d n (fmBlk (fmAt f (skDualPos 1 (d + i)) (skDualPos 2 (d + i)) + j)) = 0
    --> h1 : skDualVal (d + i) * fmEntry f (fmBlk (fmAt f (skDualPos 1 (d + i)) (skDualPos 2 (d + i)) + j)) (skDualPos 0 (d + i)) (skDualPos 1 (d + i)) (skDualPos 2 (d + i)) ≠ 0
    --> h2 : (if … = fmBlk … ∧ fmRow … = skDualPos 0 (d + i) then fmVal (fmAt f (skDualPos 1 (d + i)) (skDualPos 2 (d + i)) + j) else 0) ≠ 0
    exact ((yes (H i (mem_range.1 hi))).2.2.2 j (mem_range.1 hj)).elim hm h
  rw [← mul_right_inj' ne, ← one, ← one]
  --> ⊢ ∑ m ∈ range (fmBlocks f), skDual f d n m * a m = ∑ m ∈ range (fmBlocks f), skDual f d n m * b m
  simp only [skDual, sum_mul, sum_comm (t := range n), mul_assoc, ← mul_sum]
  --> ⊢ ∑ x ∈ range n, skDualVal (d + x) * ∑ i ∈ range (fmBlocks f), fmEntry f i (skDualPos 0 (d + x)) (skDualPos 1 (d + x)) (skDualPos 2 (d + x)) * a i = ∑ x ∈ range n, skDualVal (d + x) * ∑ i ∈ range (fmBlocks f), fmEntry f i (skDualPos 0 (d + x)) (skDualPos 1 (d + x)) (skDualPos 2 (d + x)) * b i
  refine sum_congr rfl fun i hi => congrArg _ ?_
  --> i : ℕ;  hi : i ∈ range n
  --> ⊢ ∑ i_1 ∈ range (fmBlocks f), fmEntry f i_1 (skDualPos 0 (d + i)) (skDualPos 1 (d + i)) (skDualPos 2 (d + i)) * a i_1 = ∑ i_1 ∈ range (fmBlocks f), fmEntry f i_1 (skDualPos 0 (d + i)) (skDualPos 1 (d + i)) (skDualPos 2 (d + i)) * b i_1
  obtain ⟨hy, hh, hx, -⟩ := yes (H i (mem_range.1 hi))
  --> hy : skDualPos 0 (d + i) < opS;  hh : skDualPos 1 (d + i) < fmLegs f;  hx : skDualPos 2 (d + i) < opS
  cases o
  --> e : ∀ (h : ℕ) (y x : Fin opS), ∑ m ∈ range (fmBlocks f), turn 0 (small f m h) y x * a m = ∑ m ∈ range (fmBlocks f), turn 0 (small f m h) y x * b m
  · simpa [turn, small, hh] using e (skDualPos 1 (d + i)) ⟨_, hy⟩ ⟨_, hx⟩
  --> e : ∀ (h : ℕ) (y x : Fin opS), ∑ m ∈ range (fmBlocks f), turn (n✝ + 1) (small f m h) y x * a m = ∑ m ∈ range (fmBlocks f), turn (n✝ + 1) (small f m h) y x * b m
  · simpa [turn, small, hh] using e (skDualPos 1 (d + i)) ⟨_, hx⟩ ⟨_, hy⟩

variable {Run Γ : Type} [Fintype Γ] {P : Par Γ} {d : ℕ → Γ → Label} {ω : Run → Key → Fin nWord} {raw : Run → Raw} {w c p : ℕ} {K : ℝ}
  {sg : Label → Fin opS → ℝ} {Q : Γ → Form Vec → ℝ} {T : Run → Fin 2 → Ten Bond}

def Fits (w c : ℕ) (P : Par Γ) : Prop := skNu c = P.ν ∧ skPar w c 0 = P.ε ∧ skPar w c 1 = P.c

lemma Fits.room (e : Fits w c P) (law : LawFacts) (hk : k < 6) (H : skRoom w c k u R = 1) (y) (hy : y < 3 + opS) :
    skRows u y ≤ R ∧ Room P skTiny (skDim k) (skHeat k) (skFloor k) (skRows u y) := by
  rw [Room, ← e.1, ← e.2.1, ← e.2.2]; /-> ⊢ skRows u y ≤ R ∧ 0 ≤ skHeat k ∧ 0 ≤ skFloor k ∧ ↑(skNu c) + 1 < skDim k * ↑(skRows u y) ∧ skFloor k ^ skRows u y * (1 / skPar w c 0 / skPar w c 1 + 1) ^ skNu c ≤ skTiny -/ exact (yes H y hy).imp_right fun h => ⟨(law _ hk).2.1, (law _ hk).2.2.2.1, h⟩

theorem Dom.round (D : Dom ω P d S p R (en R sg) K (fun ρ => view o (T ρ)) Q) (law : LawFacts) (hp : Fits w c P) (hR : R ≤ opM)
    (F : LayoutFacts) (hv : ∀ ρ, Valid job (cook job (rndOf (ω ρ))) (raw ρ)) (I : skIn job u 0 = 1) (N : New S S' u)
    (H : skExact u = 1 ∨ skMode u = o + 1 ∧ skNoise u = 1 ∧ skRoom w c (skBits u) u R = 1) (m : Fin 2) (hT : ∀ ρ, T ρ m = source (ten (raw ρ)) u) :
    Dom ω P d S' p R (en R sg) (K + skDust) (fun ρ => view o (Function.update (T ρ) m (ten (raw ρ) u))) Q := by
  obtain h | ⟨mode, noise, room⟩ := H
  --> h : skExact u = 1
  · exact D.congr N.1 (le_add_of_nonneg_right (by unfold skDust skTiny; positivity)) (by simp [ten_exact (hv _) I h, ← hT]) fun _ _ => rfl
  --> mode : skMode u = o + 1;  noise : skNoise u = 1;  room : skRoom w c (skBits u) u R = 1
  obtain ⟨rd, b0, b6, b62, free, side, flat⟩ := yes noise
  --> rd : skRound u = 1;  b0 : skBits u ≠ 0;  b6 : skBits u < 6;  b62 : skShift u + skBits u ≤ 62
  --> free : skFrees (opFmt u) = 1;  side : skModeOf (opFmt u) = skMode u
  --> flat : skMode u = 1 ∨ ∀ k < fmBlocks (opFmt u), opCols u k = 0 ∨ skFlat u k = 1
  obtain ⟨-, sorted, free⟩ := yes free
  --> sorted : skSorted (opFmt u) (skModeOf (opFmt u) - 1) = 1
  --> free : ∀ k < fmBlocks (opFmt u), skFree (opFmt u) k = 1
  rw [side, mode] at sorted
  --> sorted : skSorted (opFmt u) (o + 1 - 1) = 1
  have same W : extra (cook job W) u = extra W u := by ext; /-> ⊢ extra (cook job W) u x✝² x✝¹ x✝ = extra W u x✝² x✝¹ x✝ -/ rw [extra_eq, extra_eq, cook, if_neg (yes rd).1.ne]
  replace hT ρ := same _ ▸ (hT ρ).trans ((hv ρ).op u (yes I).1 (yes I).2.1).symm
  --> hT : ∀ (ρ : Run), T ρ m = dense (opFmt u) (full (raw ρ) u - extra (rndOf (ω ρ)) u)
  have eb {r} (hr : r < R) x : (bond x r).2.1 = r := Nat.mod_eq_of_lt (by omega)
  rw [skDust, Nat.cast_add]
  --> ⊢ Dom ω P d S' p R (en R sg) (K + (↑3 + ↑opS) * skTiny) … Q
  refine D.noise (hp.room law b6 room) (N.fresh o (hR.trans N.2.1) le_rfl) (skGroup (opFmt u) ·.1) (skGroup (opFmt u) ·.2.1) (N.group o _)
    (fun c x m' l b => if m' = m then if b.2 = c.2 then
      turn o (small (opFmt u) c.1 l) x b.1 * (turn o (grain u c.1) 0 c.2 * 2 ^ skShift u) else 0 else 0)
    (fun k y c ne => ?_) (law.round b0 b6 (yes rd).2.1 b62)
    (fun ρ r c => ⌊turn o ((full (raw ρ) u - extra (rndOf (ω ρ)) u) c.1) r c.2 / turn o (grain u c.1) r c.2⌋)
    (fun r hr c hc ρ ρ' e => ?_) fun ρ r hr => ?_
  --> hp : Fits w c✝ P;  room : skRoom w c✝ (skBits u) u R = 1;  k : Label;  y : ℕ;  c : ℕ × ℕ
  --> ne : skGroup (opFmt u) c.1 ≠ y
  --> ⊢ ((coord (sg k) y) fun x m' l b => if m' = m then if ↑b.2 = c.2 then turn o (small (opFmt u) c.1 l) x b.1 * (turn o (grain u c.1) 0 c.2 * 2 ^ skShift u) else 0 else 0) = 0
  · refine (coord_apply ..).trans (sum_eq_zero fun x _ => ?_)
    --> x : Fin opS;  x✝ : x ∈ univ  ⊢ ((if skType ↑x = y then sg k x else 0) • fun m' l b => …) = 0
    split_ifs with e
    --> e : skType ↑x = y  ⊢ (sg k x • …) = 0
    · ext; /-> x✝ : Bond  ⊢ … x✝² x✝¹ x✝ = 0 x✝² x✝¹ x✝ -/ simp [small_sorted (o := o) sorted _ (e ▸ ne)]
    --> e : ¬skType ↑x = y
    --> ⊢ (0 • fun m' l b => if m' = m then if ↑b.2 = c.2 then turn o (small (opFmt u) c.1 l) x b.1 * (turn o (grain u c.1) 0 c.2 * 2 ^ skShift u) else 0 else 0) = 0
    · exact zero_smul ..
  --> hp : Fits w c✝ P;  room : skRoom w c✝ (skBits u) u R = 1;  r : ℕ;  hr : r < R;  c : ℕ × ℕ
  --> hc : c ∈ range (fmBlocks (opFmt u)) ×ˢ range opM;  ρ ρ' : Run;  e : view o (T ρ) r = view o (T ρ') r
  --> ⊢ ⌊turn o ((full (raw ρ) u - extra (rndOf (ω ρ)) u) c.1) r c.2 / turn o (grain u c.1) r c.2⌋ = ⌊turn o ((full (raw ρ') u - extra (rndOf (ω ρ')) u) c.1) r c.2 / turn o (grain u c.1) r c.2⌋
  · simp only [mem_product, mem_range] at hc
    --> hc : c.1 < fmBlocks (opFmt u) ∧ c.2 < opM
    congr 2
    --> ⊢ turn o ((full (raw ρ) u - extra (rndOf (ω ρ)) u) c.1) r c.2 = turn o ((full (raw ρ') u - extra (rndOf (ω ρ')) u) c.1) r c.2
    refine eq_of_free (o := o) (a := fun k => turn o ((_ : Blocks) k) r c.2) (b := fun k => turn o ((_ : Blocks) k) r c.2)
      (free _ hc.1) hc.1 fun h y x => ?_
    --> h : ℕ;  y x : Fin opS
    --> ⊢ ∑ m ∈ range (fmBlocks (opFmt u)), turn o (small (opFmt u) m h) y x * turn o (… m) r c.2 = ∑ m ∈ range (fmBlocks (opFmt u)), turn o (small (opFmt u) m h) y x * turn o (… m) r c.2
    simpa only [view, hT, turn_dense, eb hr] using! congr($e y m h (x, ⟨_, hc.2⟩))
  --> ρ : Run;  r : ℕ;  hr : r < R  ⊢ (long)
  · ext x m' l b
    --> x : Fin opS;  m' : Fin 2;  l : ℕ;  b : Bond  ⊢ (long)
    simp only [Pi.add_apply, Finset.sum_apply, Pi.smul_apply, view]
    split_ifs with hm
    swap; /-> hm : ¬m' = m  ⊢ turn o (Function.update (T ρ) m (ten (raw ρ) u) m' l) (bond x r) b = turn o (T ρ m' l) (bond x r) b + ∑ x ∈ range (fmBlocks (opFmt u)) ×ˢ range opM, (if r < skRows u (skGroup (opFmt u) x.1) then roundErr (skBits u) (skShift u) ⌊turn o ((full (raw ρ) u - extra (rndOf (ω ρ)) u) x.1) r x.2 / turn o (grain u x.1) r x.2⌋ ↑(ω ρ (turn o (key u x.1) r x.2)) else 0) • 0 -/ · simp [hm]
    --> hm : m' = m  ⊢ (long)
    simp only [hm, Function.update_self, hT, ten, turn_dense, eb hr, sum_product, smul_eq_mul, mul_ite_zero, sum_ite_eq,
      mem_range, Fin.is_lt, if_true, ← sum_add_distrib]
    refine sum_congr rfl fun k hk => ?_
    --> k : ℕ;  hk : k ∈ range (fmBlocks (opFmt u))  ⊢ (long)
    rw [mem_range] at hk
    --> hk : k < fmBlocks (opFmt u)  ⊢ (long)
    have : (if r < skRows u (skGroup (opFmt u) k) then turn o (grain u k) 0 b.2 else 0) = turn o (grain u k) r b.2 := by
      obtain rfl | rfl : o = 0 ∨ o = 1 := by have := (yes rd).1; /-> this : skMode u < 3 -/ omega
      --> ⊢ (if r < skRows u (skGroup (opFmt u) k) then turn 0 (grain u k) 0 ↑b.2 else 0) = turn 0 (grain u k) r ↑b.2
      · simp +contextual [turn, grain, exLen, mode, Nat.zero_lt_of_lt (a := r)]
      --> ⊢ (if r < skRows u (skGroup (opFmt u) k) then turn 1 (grain u k) 0 ↑b.2 else 0) = turn 1 (grain u k) r ↑b.2
      · obtain h | h := flat.resolve_left (by omega) k hk
        --> h : opCols u k = 0
        · simp [turn, grain, opUnit, h]
        --> h : skFlat u k = 1
        · by_cases l : r < opCols u k
          --> l : r < opCols u k
          · simp [turn, grain, opUnit, exLen, mode, ← (yes h).1, l, l.pos, (yes h).2 r l]
          --> l : ¬r < opCols u k
          · simp [turn, grain, opUnit, ← (yes h).1, l]
    rw [mul_left_comm, ite_zero_mul, ← mul_ite_zero, ← ite_zero_mul, this, show (bond x r).1 = x from rfl, ← mul_add]
    --> ⊢ turn o (small (opFmt u) k l) x b.1 * turn o (kept (raw ρ) u k) r ↑b.2 = turn o (small (opFmt u) k l) x b.1 * (turn o ((full (raw ρ) u - extra (rndOf (ω ρ)) u) k) r ↑b.2 + roundErr (skBits u) (skShift u) ⌊turn o ((full (raw ρ) u - extra (rndOf (ω ρ)) u) k) r ↑b.2 / turn o (grain u k) r ↑b.2⌋ ↑(ω ρ (turn o (key u k) r ↑b.2)) * (turn o (grain u k) r ↑b.2 * 2 ^ skShift u))
    cases o <;> exact congrArg _ (kept_noisy rd hk (rndOf (ω ρ)) _ _)

end
end Sketch

end

section -- Sketch.Design


/-! Designs: the leading rows get less noise, and the other rows a larger copy. -/
namespace Sketch
noncomputable section
set_option maxHeartbeats 200000
open Finset Real

variable {a b t z u h fl μ L : ℝ} {g r n : ℕ}

lemma Spread.scale {B : Type} [Fintype B] {ξ : B → ℝ} (H : Spread h b u fl ξ) (hb : 0 ≤ b) (hu : 0 ≤ u) (ht : 0 < t) (l : t ≤ a) :
    Spread h (b * t ^ 2) (u * a ^ 2) ((u * a ^ 2 / (u * a ^ 2 + b * t ^ 2)) ^ h) (ξ · * t) := by
  refine (and_iff_left_of_imp fun H y => (H _ le_rfl y).trans (mul_le_of_le_one_right (by positivity) (by rw [exp_le_one_iff, neg_div, neg_nonpos]; positivity))).2 fun v hv y => ?_
  --> v : ℝ;  hv : u * a ^ 2 ≤ v;  y : ℝ
  --> ⊢ (univ.expect fun v_1 => rexp (-(y + (fun x => ξ x * t) v_1) ^ 2 / v)) ≤ (v / (v + b * t ^ 2)) ^ h * rexp (-y ^ 2 / (v + b * t ^ 2))
  have e : t ^ 2 ≠ 0 := by positivity
  have := H.1 (v / t ^ 2) ((le_div_iff₀ (by positivity)).2 (by grw [← hv, l])) (y / t)
  --> this : (univ.expect fun v_1 => rexp (-(y / t + ξ v_1) ^ 2 / (v / t ^ 2))) ≤ (v / t ^ 2 / (v / t ^ 2 + b)) ^ h * rexp (-(y / t) ^ 2 / (v / t ^ 2 + b))
  simp only [div_add' v b _ e, div_add' _ _ _ ht.ne', div_pow, ← neg_div] at this
  --> this : (univ.expect fun i => rexp (-(y + ξ i * t) ^ 2 / t ^ 2 / (v / t ^ 2))) ≤ (v / t ^ 2 / ((v + b * t ^ 2) / t ^ 2)) ^ h * rexp (-y ^ 2 / t ^ 2 / ((v + b * t ^ 2) / t ^ 2))
  convert this using 3 <;> field_simp

lemma log_tangent (ha : 0 < a) (hb : 0 < b) : log b ≤ log a + (b - a) / a := by
  linear_combination log_le_sub_one_of_pos (div_pos hb ha) - log_div hb.ne' ha.ne' + div_self ha.ne'

variable [Ops.Layout] [Ex] [Strip.Wall] [Strip.Mps] [Strip.Move] [Plan]

def level (g j : ℕ) : ℕ := if j < skInt g 0 0 then 0 else 1

lemma level_lt : level g n < 2 := by unfold level; /-> ⊢ (if n < skInt g 0 0 then 0 else 1) < 2 -/ split <;> omega

@[to_additive] lemma prod_level {M : Type} [CommMonoid M] (f : ℕ → M) : ∏ j ∈ range (skInt g 0 0 + n), f (level g j) = f 0 ^ skInt g 0 0 * f 1 ^ n := by
  rw [prod_range_add, prod_congr rfl fun j hj => congrArg f (show level g j = 0 from if_pos (mem_range.1 hj))]; /-> ⊢ (∏ j ∈ range (skInt g 0 0), f 0) * ∏ x ∈ range n, f (level g (skInt g 0 0 + x)) = f 0 ^ skInt g 0 0 * f 1 ^ n -/ simp [level]

variable (H : skSound g = 1)
include H

lemma amp_pos (hr : r < 2) : 0 < skInt g 1 r ∧ skInt g 1 r ≤ skInt g 1 1 := by
  obtain ⟨_, _, -⟩ := yes H
  --> left✝¹ : 0 < skInt g 1 0;  left✝ : skInt g 1 0 ≤ skInt g 1 1
  obtain _ | _ | _ := r <;> grind only

lemma sigma_pos (hr : r < 2) : 0 < skSigma g r := by have := (amp_pos H hr).1; unfold skSigma; /-> this : 0 < skInt g 1 r  ⊢ 0 < 469 * (↑(skInt g 1 r) / 32768) ^ 2 -/ positivity

lemma curve_convex (hr : r < 2) (ha : 0 ≤ a) (hz : 0 ≤ z) (ht : 0 ≤ t ∧ t ≤ 1) (μ : ℝ) : ∃ S : ℝ, ∀ t' L L', 0 ≤ t' ∧ t' ≤ 1 →
    skCurve g r a μ z t L + S * (t' - t) + (skDim 0 * (skInt g 0 0 + skInt g 0 1) - 1) * (L' - L) ≤ skCurve g r a μ z t' L' := by
  have p := div_pos (add_pos_of_pos_of_nonneg one_pos ha) (sigma_pos H hr)
  --> p : 0 < (1 + a) / skSigma g r
  have d : 0 ≤ skDim 0 := by norm_num [skDim]
  simp only [skCurve]
  generalize (1 + a) / _ = s at p
  --> s : ℝ;  p : 0 < s  ⊢ (long)
  let S q := skDim 0 * skInt g 0 q * (skSigma g q * s - 1) / (1 - t + skSigma g q * s * t)
  refine ⟨(μ * (z + 1) - (mxBoost g r / 32768) ^ 2 * z / (1 + a * t) ^ 2) * s - S 0 - S 1, fun t' L L' ht' => ?_⟩
  --> t' L L' : ℝ;  ht' : 0 ≤ t' ∧ t' ≤ 1  ⊢ (long)
  have l q (hq : q < 2) :=
    have p {t} (h : 0 ≤ t ∧ t ≤ 1) : 0 < 1 - t + skSigma g q * s * t := by
      have := sigma_pos H hq; have := sub_nonneg.2 h.2
      --> this✝ : 0 < skSigma g q;  this : 0 ≤ 1 - t
      obtain rfl | _ := h.1.eq_or_lt <;> [simp; positivity]
    log_tangent (p ht) (p ht')
  --> l : ∀ q < 2, log (1 - t' + skSigma g q * s * t') ≤ log (1 - t + skSigma g q * s * t) + (1 - t' + skSigma g q * s * t' - (1 - t + skSigma g q * s * t)) / (1 - t + skSigma g q * s * t)
  --> ⊢ (long)
  have := ht.1; have := ht'.1
  --> this✝ : 0 ≤ t;  this : 0 ≤ t'  ⊢ (long)
  have f : t' / (1 + a * t') ≤ t / (1 + a * t) + (t' - t) / (1 + a * t) ^ 2 :=
    le_of_add_le_of_nonneg_left (b := a * (t' - t) ^ 2 / (1 + a * t) ^ 2 / (1 + a * t')) (le_of_eq (by field_simp; ring)) (by positivity)
  unfold S
  linear_combination skDim 0 * skInt g 0 0 * l 0 two_pos + skDim 0 * skInt g 0 1 * l 1 one_lt_two + (mxBoost g r / 32768) ^ 2 * z * s * f

lemma curve_le (hr : r < 2) (hn : n ≤ skInt g 2 1) (hz : 0 ≤ z) :
    ∃ a μ, 0 ≤ a ∧ 0 < μ ∧ ∀ t, 0 ≤ t → t < 1 → skCurve g r a μ z t (log (1 - t)) ≤ skToll g n + n * (log (1 - t) + log μ) := by
  obtain ⟨-, -, -, -, -, room, -, C⟩ := yes H
  --> room : ↑(skInt g 2 1) + 1 < skDim 0 * (↑(skInt g 0 0) + ↑(skInt g 0 1))
  --> C : ∀ r < 2, ∀ l < 3, skPiece g r l = 1
  let Z (e : ℕ) : ℝ := (e * (e + 2) : ℕ) / 10
  obtain ⟨l, hl, lo, hi⟩ : ∃ l < 3, Z l ≤ z ∧ (l < 2 → z ≤ Z (l + 1)) := by
    obtain a | a := le_total z (Z 1); /-> a : z ≤ Z 1 -/ exact ⟨0, by omega, by simpa [Z], fun _ => a⟩
    --> a : Z 1 ≤ z
    obtain b | b := le_total z (Z 2); /-> b : z ≤ Z 2 -/ exacts [⟨1, by omega, a, fun _ => b⟩, ⟨2, by omega, b, by simp⟩]
  obtain ⟨ha, hμ, last, C⟩ := yes (C r hr l hl)
  --> ha : 0 ≤ skMap g r l 0;  hμ : 0 < skMap g r l 1
  --> last : l < 2 ∨ skMap g r l 0 = 0 ∧ skMap g r l 1 ≤ (↑(mxBoost g r) / 32768) ^ 2
  --> C : ∀ e < 2, ∀ j < 32, ∀ d < 2, skPoint g r l (l + e) j d = 1
  refine ⟨_, _, ha, hμ, fun t t0 t1 => ?_⟩
  --> t : ℝ;  t0 : 0 ≤ t;  t1 : t < 1
  --> ⊢ skCurve g r (skMap g r l 0) (skMap g r l 1) z t (log (1 - t)) ≤ skToll g n + ↑n * (log (1 - t) + log (skMap g r l 1))
  let F z := skCurve g r (skMap g r l 0) (skMap g r l 1) z t (log (1 - t))
  obtain ⟨e, he, le⟩ : ∃ e < 2, F z ≤ F (Z (l + e)) := by
    have := sigma_pos H hr
    --> this : 0 < skSigma g r
    let S := skMap g r l 1 - (mxBoost g r / 32768) ^ 2 / (1 + skMap g r l 0 * t)
    have k {y} (h : z * S ≤ y * S) : F z ≤ F y := by
      simp only [F, S, skCurve] at h ⊢
      --> h : z * (skMap g r l 1 - (↑(mxBoost g r) / 32768) ^ 2 / (1 + skMap g r l 0 * t)) ≤ y * (skMap g r l 1 - (↑(mxBoost g r) / 32768) ^ 2 / (1 + skMap g r l 0 * t))
      --> ⊢ (long)
      linear_combination t * ((1 + skMap g r l 0) / skSigma g r) * h
    obtain s | s := le_or_gt S 0
    --> s : S ≤ 0
    · exact ⟨0, two_pos, k (mul_le_mul_of_nonpos_right lo s)⟩
    --> s : 0 < S
    · exact ⟨1, one_lt_two, k (mul_le_mul_of_nonneg_right (hi (last.resolve_right fun h => s.not_ge (by simpa [S, h.1] using h.2))) s.le)⟩
  obtain ⟨S, cx⟩ := curve_convex H hr ha (z := Z (l + e)) (by positivity) ⟨t0, t1.le⟩ (skMap g r l 1)
  --> S : ℝ
  --> cx : ∀ (t' L L' : ℝ), 0 ≤ t' ∧ t' ≤ 1 → skCurve g r (skMap g r l 0) (skMap g r l 1) (Z (l + e)) t L + S * (t' - t) + (skDim 0 * (↑(skInt g 0 0) + ↑(skInt g 0 1)) - 1) * (L' - L) ≤ skCurve g r (skMap g r l 0) (skMap g r l 1) (Z (l + e)) t' L'
  have j0 := Nat.floor_le (a := 32 * t) (by positivity)
  --> j0 : ↑⌊32 * t⌋₊ ≤ 32 * t
  have j1 := Nat.lt_floor_add_one (32 * t)
  --> j1 : 32 * t < ↑⌊32 * t⌋₊ + 1
  generalize ⌊32 * t⌋₊ = j at j0 j1
  --> j : ℕ;  j0 : ↑j ≤ 32 * t;  j1 : 32 * t < ↑j + 1
  have hj : j < 32 := mod_cast (by linarith only [j0, t1] : (j : ℝ) < 32)
  let p : ℝ := (64 - (2 * j + min j 1) : ℕ) / 64
  have hp : 0 < p := div_pos (Nat.cast_pos.2 (by omega)) (by simp)
  obtain ⟨d, hd, s⟩ : ∃ d < 2, 0 ≤ (S - (skDim 0 * (skInt g 0 0 + skInt g 0 1) - (n + 1)) / p) * ((j + d : ℕ) / 32 - t) :=
    (le_total 0 _).elim (fun h => ⟨1, one_lt_two, mul_nonneg h (by push_cast; /-> h : 0 ≤ S - (skDim 0 * (↑(skInt g 0 0) + ↑(skInt g 0 1)) - (↑n + 1)) / p  ⊢ 0 ≤ (↑j + 1) / 32 - t -/ linarith only [j1])⟩)
      fun h => ⟨0, two_pos, mul_nonneg_of_nonpos_of_nonpos h (by push_cast; /-> h : S - (skDim 0 * (↑(skInt g 0 0) + ↑(skInt g 0 1)) - (↑n + 1)) / p ≤ 0  ⊢ (↑j + 0) / 32 - t ≤ 0 -/ linarith only [j0])⟩
  have := (cx _ (log (1 - t)) _ ⟨by positivity, div_le_one_of_le₀ (Nat.cast_le_ofNat.2 (by omega : j + d ≤ 32)) (by simp)⟩).trans (yes (C e he j hj d hd) n (by omega))
  --> this : skCurve g r (skMap g r l 0) (skMap g r l 1) (Z (l + e)) t (log (1 - t)) + S * (↑(j + d) / 32 - t) + (skDim 0 * (↑(skInt g 0 0) + ↑(skInt g 0 1)) - 1) * (log (↑(64 - (2 * j + min j 1)) / 64) + (1 - ↑(j + d) / 32) / (↑(64 - (2 * j + min j 1)) / 64) - 1 - log (1 - t)) ≤ skToll g n + ↑n * (log (↑(64 - (2 * j + min j 1)) / 64) + (1 - ↑(j + d) / 32) / (↑(64 - (2 * j + min j 1)) / 64) - 1 + log (skMap g r l 1))
  grw [← hn] at room
  --> room : ↑n + 1 < skDim 0 * (↑(skInt g 0 0) + ↑(skInt g 0 1))
  have tan := mul_le_mul_of_nonneg_left (log_tangent hp (sub_pos.2 t1)) (sub_pos.2 room).le
  --> tan : (skDim 0 * (↑(skInt g 0 0) + ↑(skInt g 0 1)) - (↑n + 1)) * log (1 - t) ≤ (skDim 0 * (↑(skInt g 0 0) + ↑(skInt g 0 1)) - (↑n + 1)) * (log p + (1 - t - p) / p)
  rw [sub_div, div_self hp.ne'] at tan
  --> tan : … ≤ … * (log p + ((1 - t) / p - 1))
  linear_combination (exp := 1) le + this + s + tan

lemma moves (hn : n ≤ skInt g 2 1) (l : skToll g n ≤ b) :
    Moves (skDim 0) 1 (skInt g 0 0 + skInt g 0 1) (skSigma g <| level g ·) (fun j => mxBoost g (level g j) / 32768) n b := by
  intro Z w hZ hw j
  --> Z w : ℝ;  hZ : 0 < Z;  hw : 0 ≤ w;  j : ℕ
  --> ⊢ ∃ c μ, 0 ≤ c ∧ 0 < μ ∧ ∀ (u : ℝ), 0 < u → skDim 0 * ∑ j ∈ range (skInt g 0 0 + skInt g 0 1), log (u / (u + (fun x => skSigma g (level g x)) j * w)) - (↑n + 1) * log (u / (u + c)) - … j ^ 2 * Z / (u + (fun x => skSigma g (level g x)) j * w) + μ * (Z + 1 * w) / (u + c) ≤ b + ↑n * log μ
  obtain rfl | hw := hw.eq_or_lt
  --> hw : 0 ≤ 0
  --> ⊢ ∃ c μ, 0 ≤ c ∧ 0 < μ ∧ ∀ (u : ℝ), 0 < u → skDim 0 * ∑ j ∈ range (skInt g 0 0 + skInt g 0 1), log (u / (u + (fun x => skSigma g (level g x)) j * 0)) - (↑n + 1) * log (u / (u + c)) - … / (u + (fun x => skSigma g (level g x)) j * 0) + μ * (Z + 1 * 0) / (u + c) ≤ b + ↑n * log μ
  · refine ⟨0, 1, le_rfl, one_pos, fun u hu => ?_⟩
    --> u : ℝ;  hu : 0 < u
    --> ⊢ … - (↑n + 1) * log (u / (u + 0)) - … + 1 * (Z + 1 * 0) / (u + 0) ≤ b + ↑n * log 1
    grw [← l, ← ((yes H).2.2.2.2.2.2.1 n (by omega)).1]
    --> ⊢ … ≤ 0 + ↑n * log 1
    simp only [mul_zero, add_zero]
    --> ⊢ skDim 0 * ∑ x ∈ range (skInt g 0 0 + skInt g 0 1), log (u / u) - (↑n + 1) * log (u / u) - (↑(mxBoost g (level g j)) / 32768) ^ 2 * Z / u + 1 * Z / u ≤ 0 + ↑n * log 1
    grw [mxBoost, ← Nat.le_add_right 32768]; /-> ⊢ … - (↑32768 / 32768) ^ 2 * Z / u + 1 * Z / u ≤ 0 + ↑n * log 1 -/ simp
  --> hw : 0 < w
  have hr := @level_lt g j _
  --> hr : ∀ [Ex] [Strip.Wall] [Strip.Mps] [Strip.Move] [inst : Plan], level g j < 2
  obtain ⟨a, μ, ha, hμ, C⟩ := curve_le H hr hn (div_pos hZ hw).le
  --> a μ : ℝ;  ha : 0 ≤ a;  hμ : 0 < μ
  --> C : ∀ (t : ℝ), 0 ≤ t → t < 1 → skCurve g (level g j) a μ (Z / w) t (log (1 - t)) ≤ skToll g n + ↑n * (log (1 - t) + log μ)
  have := sigma_pos H hr
  --> this : 0 < skSigma g (level g j)
  obtain ⟨c, hc, e⟩ : ∃ c, 0 < c ∧ skSigma g (level g j) = (1 + a) * c := ⟨_, by positivity, (mul_div_cancel₀ _ (by positivity)).symm⟩
  refine ⟨c * w, μ, by positivity, hμ, fun u hu => ?_⟩
  --> u : ℝ;  hu : 0 < u
  --> ⊢ … - (↑n + 1) * log (u / (u + c * w)) - … + μ * (Z + 1 * w) / (u + c * w) ≤ b + ↑n * log μ
  specialize C (c * w / (u + c * w)) (by positivity) ((div_lt_one (by positivity)).2 (by simpa))
  --> C : skCurve g (level g j) a μ (Z / w) (c * w / (u + c * w)) (log (1 - c * w / (u + c * w))) ≤ skToll g n + ↑n * (log (1 - c * w / (u + c * w)) + log μ)
  have t : 1 - c * w / (u + c * w) = u / (u + c * w) := by field_simp; /-> ⊢ u + c * w - c * w = u -/ ring
  have k q (hq : q < 2) : log (u / (u + c * w)) - log (u / (u + c * w) + skSigma g q * ((1 + a) / ((1 + a) * c)) * (c * w / (u + c * w))) = log (u / (u + skSigma g q * w)) := by
    have := sigma_pos H hq
    --> this : 0 < skSigma g q
    rw [← log_div (by positivity) (by positivity)]; congr 1; /-> ⊢ u / (u + c * w) / … = u / (u + skSigma g q * w) -/ field_simp
  simp only [skCurve, t, e, k 0 two_pos, k 1 one_lt_two] at C ⊢
  --> C : skDim 0 * (↑(skInt g 0 0) * log (u / (u + skSigma g 0 * w)) + ↑(skInt g 0 1) * log (u / (u + skSigma g 1 * w))) - log (u / (u + c * w)) + (μ * (Z / w + 1) * (c * w / (u + c * w)) - (↑(mxBoost g (level g j)) / 32768) ^ 2 * (Z / w) * (c * w / (u + c * w) / (1 + a * (c * w / (u + c * w))))) * ((1 + a) / ((1 + a) * c)) ≤ skToll g n + ↑n * (log (u / (u + c * w)) + log μ)
  --> ⊢ skDim 0 * ∑ x ∈ range (skInt g 0 0 + skInt g 0 1), log (u / (u + skSigma g (level g x) * w)) - (↑n + 1) * log (u / (u + c * w)) - (↑(mxBoost g (level g j)) / 32768) ^ 2 * Z / (u + (1 + a) * c * w) + μ * (Z + 1 * w) / (u + c * w) ≤ b + ↑n * log μ
  rw [sum_level fun q => log (u / (u + skSigma g q * w)), nsmul_eq_mul, nsmul_eq_mul]
  --> ⊢ skDim 0 * (↑(skInt g 0 0) * log (u / (u + skSigma g 0 * w)) + ↑(skInt g 0 1) * log (u / (u + skSigma g 1 * w))) - (↑n + 1) * log (u / (u + c * w)) - … + μ * (Z + 1 * w) / (u + c * w) ≤ b + ↑n * log μ
  linear_combination (norm := exact le_of_eq (by push_cast; field_simp; ring)) C + l

end
end Sketch

end

section -- Sketch.Mix


/-! Random matrices that expand every family of vectors. -/
namespace Sketch
noncomputable section
open Finset Real

variable {α ι B Γ V : Type} [AddCommGroup V] [Module ℝ V] [Fintype ι] [DecidableEq ι] [Fintype B] [Nonempty B] [Fintype Γ]
  {P : Par Γ} {A : Finset α} {idx : ℕ → α → ι} {S S' : Set ι} {n R R' : ℕ} {U : α → ℕ → ℝ}

lemma expands_plain {j : α → ℕ} (inj : Set.InjOn j A) (lt : ∀ c, j c < R) : Expands V P 0 1 R A idx fun (_ : ι → B) r c => if j c = r then 1 else 0 := by
  refine ⟨fun _ _ _ _ _ _ => rfl, fun q β hq => ⟨_, .const (sum_nonneg fun _ _ => hq _), ?_, fun h => by simp [h, sq2]⟩⟩
  --> q : Form V;  β : α → V;  hq : Pos q
  --> ⊢ 1 * ∑ c ∈ A, sq2 q (β c) ≤ ∑ r ∈ range R, sq2 q (∑ c ∈ A, (if j c = r then 1 else 0) • β c)
  refine le_of_eq_of_le ?_ (sum_le_sum_of_subset_of_nonneg (s := A.image j) (image_subset_iff.2 fun c _ => mem_range.2 (lt c)) fun _ _ _ => by exact hq _)
  --> ⊢ 1 * ∑ c ∈ A, sq2 q (β c) = ∑ i ∈ image j A, sq2 q (∑ c ∈ A, (if j c = i then 1 else 0) • β c)
  rw [sum_image inj, one_mul]
  --> ⊢ ∑ c ∈ A, sq2 q (β c) = ∑ x ∈ A, sq2 q (∑ c ∈ A, (if j c = j x then 1 else 0) • β c)
  exact sum_congr rfl fun c hc => by rw [sum_eq_single_of_mem c hc fun c' hc' ne => by simp [inj.ne hc' hc ne]]; /-> c : α;  hc : c ∈ A  ⊢ sq2 q (β c) = sq2 q ((if j c = j c then 1 else 0) • β c) -/ simp

/-- Row `r` of `g Uᵀ + ξ (1 - U Uᵀ)`, where `U` has `n` columns. -/
def mixed (A : Finset α) (U : α → ℕ → ℝ) (n r : ℕ) (g : ℝ) (ξ : α → ℝ) (c : α) : ℝ :=
  g * (if r < n then U c r else 0) + (ξ c - ∑ a ∈ range n, (∑ c ∈ A, ξ c * U c a) * U c a)

lemma sum_mixed (β : α → V) (r g ξ) : letI p a := ∑ c ∈ A, U c a • β c
    ∑ c ∈ A, mixed A U n r g ξ c • β c = g • (if r < n then p r else 0) + ∑ c ∈ A, ξ c • (β c - ∑ a ∈ range n, U c a • p a) := by
  simp only [mixed, add_smul, sub_smul, smul_sub, sum_add_distrib, sum_sub_distrib, sum_smul, mul_smul, smul_sum]
  --> ⊢ ∑ x ∈ A, g • (if r < n then U x r else 0) • β x + (∑ x ∈ A, ξ x • β x - ∑ x ∈ A, ∑ x_1 ∈ range n, ∑ x_2 ∈ A, ξ x_2 • U x_2 x_1 • U x x_1 • β x) = (g • if r < n then ∑ c ∈ A, U c r • β c else 0) + (∑ x ∈ A, ξ x • β x - ∑ x ∈ A, ∑ x_1 ∈ range n, ∑ x_2 ∈ A, ξ x • U x x_1 • U x_2 x_1 • β x_2)
  exact congrArg₂ _ (by simp [smul_sum]) (congrArg _ (sum_comm_cycle.trans (sum_congr rfl fun _ _ => sum_comm)))

def Long (A : Finset α) (U : α → ℕ → ℝ) (n : ℕ) : Prop :=
  ∀ x : ℕ → ℝ, 0 ≤ ∑ a ∈ range n, ∑ b ∈ range n, x a * (∑ c ∈ A, U c a * U c b - if a = b then 1 else 0) * x b

lemma Long.le (H : Long A U n) (β : α → V) {q : Form V} (hq : Pos q) {p : ℕ → V} (e : ∀ a, ∑ c ∈ A, U c a • β c = p a) :
    ∑ c ∈ A, sq2 q (β c) ≤ ∑ a ∈ range n, sq2 q (p a) + ∑ c ∈ A, sq2 q (β c - ∑ a ∈ range n, U c a • p a) := by
  have g := (Gram.of_psd (fun a b => by simp only [mul_comm (U _ a), @eq_comm _ a]) H id 1).pair (range n) p hq
  --> g : 0 ≤ pair (range n) (fun a b => (if id a < n then 1 a else 0) * ((if id b < n then 1 b else 0) * (∑ c ∈ A, U c (id a) * U c (id b) - if id a = id b then 1 else 0))) p q
  have s := pair_sum (range n) A 1 U p q
  --> s : pair (range n) (fun a b => ∑ k ∈ A, 1 k * (U k a * U k b)) p q = ∑ k ∈ A, 1 k * sq2 q (∑ a ∈ range n, U k a • p a)
  have x (q : Form V) : ∑ c ∈ A, q (β c) (∑ a ∈ range n, U c a • p a) = ∑ a ∈ range n, q (p a) (p a) := by
    simp only [map_sum, map_smul, sum_comm (s := A)]
    --> ⊢ ∑ y ∈ range n, ∑ x ∈ A, U x y • (q (β x)) (p y) = ∑ a ∈ range n, (q (p a)) (p a)
    simp only [← LinearMap.map_smul₂, ← LinearMap.map_sum₂, e]
  simp +contextual only [pair, id, ← mem_range, if_true, Pi.one_apply, one_mul] at g s
  --> g : 0 ≤ ∑ x ∈ range n, ∑ x_1 ∈ range n, (∑ x_2 ∈ A, U x_2 x * U x_2 x_1 - if x = x_1 then 1 else 0) * (q (p x)) (p x_1)
  --> s : ∑ x ∈ range n, ∑ x_1 ∈ range n, (∑ x_2 ∈ A, U x_2 x * U x_2 x_1) * (q (p x)) (p x_1) = ∑ x ∈ A, sq2 q (∑ a ∈ range n, U x a • p a)
  simp +contextual only [sub_mul, sum_sub_distrib, boole_mul, sum_ite_eq, if_true] at g
  --> g : 0 ≤ ∑ x ∈ range n, ∑ x_1 ∈ range n, (∑ x_2 ∈ A, U x_2 x * U x_2 x_1) * (q (p x)) (p x_1) - ∑ x ∈ range n, (q (p x)) (p x)
  have y := x q.flip
  --> y : ∑ c ∈ A, ((LinearMap.BilinForm.flip q) (β c)) (∑ a ∈ range n, U c a • p a) = ∑ a ∈ range n, ((LinearMap.BilinForm.flip q) (p a)) (p a)
  simp only [sq2, LinearMap.map_sub₂, map_sub (q _), sum_sub_distrib, LinearMap.BilinForm.flip_apply] at s y ⊢
  --> s : … = ∑ x ∈ A, (q (∑ a ∈ range n, U x a • p a)) (∑ a ∈ range n, U x a • p a)
  --> y : ∑ c ∈ A, (q (∑ a ∈ range n, U c a • p a)) (β c) = ∑ a ∈ range n, (q (p a)) (p a)
  --> ⊢ ∑ c ∈ A, (q (β c)) (β c) ≤ ∑ a ∈ range n, (q (p a)) (p a) + (∑ x ∈ A, (q (β x)) (β x) - ∑ x ∈ A, (q (∑ a ∈ range n, U x a • p a)) (β x) - (∑ x ∈ A, (q (β x)) (∑ a ∈ range n, U x a • p a) - ∑ x ∈ A, (q (∑ a ∈ range n, U x a • p a)) (∑ a ∈ range n, U x a • p a)))
  linarith only [g, s, x q, y]

/-- `mixed`, scaled by `v` and rounded with noise `η`. -/
theorem expands_mixed {h u h' b' u' fl' δ v : ℝ} {σ g fl κ : ℕ → ℝ} {ξ : ℕ → B → ℝ} {η : ℝ → B → ℝ} (H : Long A U n) (F : Fresh S S' 256 A idx)
    (le : n ≤ R ∧ R ≤ R' ∧ R' ≤ 128) (hξ : ∀ r, Spread h (σ r) u (fl r) (ξ r)) (hη : ∀ z, Spread h' b' u' fl' (η z))
    (r1 : P.Allows δ h 1 R σ g fl (κ · - δ)) (r2 : Room P δ h' b' fl' R) :
    Expands V P (halves κ) (v ^ 2) R' A idx fun ω r c =>
      if r < R then letI z := v * mixed A U n r (g r) (fun c => ξ r (ω (idx r c))) c; z + η z (ω (idx (128 + r) c)) else 0 := by
  let G (ω : ι → B) r c := if r < R then v * mixed A U n r (g r) (fun c => ξ r (ω (idx r c))) c else 0
  have dep {ω ω' r c} (hc : c ∈ A) (e : r < R → ∀ c ∈ A, ω (idx r c) = ω' (idx r c)) : G ω r c = G ω' r c :=
    ite_congr rfl (fun l => by simp +contextual only [mixed, e l, hc]) fun _ => rfl
  suffices Expands V P (halves κ) (v ^ 2) R' A idx fun ω r c => G ω r c + if r < R then η (G ω r c) (ω (idx (128 + r) c)) else 0 by
    --> this : Expands V P (halves κ) (v ^ 2) R' A idx fun ω r c => G ω r c + if r < R then η (G ω r c) (ω (idx (128 + r) c)) else 0
    convert this using 4; unfold G; /-> x✝² : ι → B;  x✝ : α  ⊢ (long) -/ split_ifs <;> simp
  refine ⟨fun r c hc ω ω' e => by simp only [dep hc fun _ => e r, e _ c hc], fun q β hq => ?_⟩
  --> q : Form V;  β : α → V;  hq : Pos q
  --> ⊢ ∃ x, P.Tame (halves κ) (fun ω => ∑ r ∈ range R', sq2 q (∑ c ∈ A, (fun ω r c => …) ω r c • β c)) x ∧ v ^ 2 * ∑ c ∈ A, sq2 q (β c) ≤ x ∧ (q = 0 → x = 0)
  obtain ⟨-, -, get, hi⟩ := F
  --> get : ι → ℕ × α
  --> hi : ∀ r < 256, Set.LeftInvOn (fun i => (get i).2) (idx r) ↑A ∧ ∀ (c : α), (get (idx r c)).1 = r
  obtain ⟨p, e⟩ : ∃ p : ℕ → V, ∀ a, ∑ c ∈ A, U c a • v • β c = p a := ⟨_, fun _ => rfl⟩
  have cut {n R} (l : n ≤ R) (f : ℕ → V) : ∑ r ∈ range R, sq2 q (if r < n then f r else 0) = ∑ r ∈ range n, sq2 q (f r) := by
    simp only [apply_ite (sq2 q), sum_below l]; /-> ⊢ ∑ r ∈ range R with ¬r < n, sq2 q 0 + ∑ r ∈ range n, sq2 q (f r) = ∑ r ∈ range n, sq2 q (f r) -/ simp [sq2]
  have T1 := r1.tame (row := (get · |>.1)) hq (fun r => if r < n then p r else 0) (fun c => v • β c - ∑ a ∈ range n, U c a • p a)
    (fun r hr => (hi r (by omega)).imp_left (·.injOn)) fun r _ _ => hξ r
  --> T1 : P.Tame (halves fun x => κ x - δ) (fun ω => ∑ r ∈ range R, sq2 q ((g r • if r < n then p r else 0) + ∑ c ∈ A, ξ r (ω (idx r c)) • (v • β c - ∑ a ∈ range n, U c a • p a))) (∑ r ∈ range R, sq2 q (if r < n then p r else 0) + 1 * ∑ c ∈ A, sq2 q (v • β c - ∑ a ∈ range n, U c a • p a))
  replace T1 : P.Tame _ (fun ω => ∑ r ∈ range R', sq2 q (∑ c ∈ A, G ω r c • β c)) _ := (congrArg (P.Tame _ · _) (funext fun ω => by
    --> ω : ι → B
    --> ⊢ ∑ r ∈ range R, sq2 q ((g r • if r < n then p r else 0) + ∑ c ∈ A, ξ r (ω (idx r c)) • (v • β c - ∑ a ∈ range n, U c a • p a)) = ∑ r ∈ range R', sq2 q (∑ c ∈ A, G ω r c • β c)
    simp only [G, ite_zero_smul, sum_ite_irrel, sum_const_zero, cut le.2.1, mul_comm v, mul_smul, sum_mixed, e])).mp T1
  --> T1 : P.Tame (halves fun x => κ x - δ) (fun ω => ∑ r ∈ range R', sq2 q (∑ c ∈ A, G ω r c • β c)) …
  have T2 := T1.trans (fun ω => r2.tame (row := fun i => (get i).1 - 128) le.2.1 hq (fun r => ∑ c ∈ A, G ω r c • β c) β
    (fun r hr => (hi (128 + r) (by omega)).imp (·.injOn) fun e c => by rw [e]; omega) fun r c => hη (G ω r c)) {i | (get i).1 < 128}
    (fun ω ω' e => funext fun _ => sum_congr rfl fun r _ => by
      --> ω ω' : (i : ι) → (fun i => B) i;  e : ∀ i ∈ {i | (get i).1 < 128}, ω i = ω' i;  x✝¹ : ι → B;  r : ℕ
      --> x✝ : r ∈ range R'
      --> ⊢ sq2 q (∑ c ∈ A, G ω r c • β c + ∑ c ∈ A, (if r < R then η (G ω r c) (x✝¹ (idx (128 + r) c)) else 0) • β c) = sq2 q (∑ c ∈ A, G ω' r c • β c + ∑ c ∈ A, (if r < R then η (G ω' r c) (x✝¹ (idx (128 + r) c)) else 0) • β c)
      simp +contextual only [fun c hc => @dep ω ω' r c hc fun l c _ => e _ (((hi r (by omega)).2 c).trans_lt (by omega))])
    fun _ ω ω' e => sum_congr rfl fun r hr => by
      --> x✝ : ι → B;  ω ω' : (i : ι) → (fun i => B) i;  e : ∀ i ∈ {i | (get i).1 < 128}ᶜ, ω i = ω' i;  r : ℕ
      --> hr : r ∈ range R'
      --> ⊢ sq2 q (∑ c ∈ A, G x✝ r c • β c + ∑ c ∈ A, (if r < R then η (G x✝ r c) (ω (idx (128 + r) c)) else 0) • β c) = sq2 q (∑ c ∈ A, G x✝ r c • β c + ∑ c ∈ A, (if r < R then η (G x✝ r c) (ω' (idx (128 + r) c)) else 0) • β c)
      simp only [fun c => e (idx (128 + r) c) (not_lt.2 (((hi _ (by grind)).2 c).ge.trans' le_self_add))]
  --> T2 : P.Tame ((halves fun x => κ x - δ) + halves fun x => δ) (fun ω => ∑ r ∈ range R', sq2 q (∑ c ∈ A, G ω r c • β c + ∑ c ∈ A, (if r < R then η (G ω r c) (ω (idx (128 + r) c)) else 0) • β c)) (∑ r ∈ range R, sq2 q (if r < n then p r else 0) + 1 * ∑ c ∈ A, sq2 q (v • β c - ∑ a ∈ range n, U c a • p a))
  rw [show halves _ + _ = halves κ by ext; simp only [halves, Pi.add_apply]; ring] at T2
  --> T2 : P.Tame (halves κ) … …
  simp only [add_smul, sum_add_distrib]
  --> ⊢ ∃ x, P.Tame (halves κ) (fun ω => ∑ x ∈ range R', sq2 q (∑ x_1 ∈ A, G ω x x_1 • β x_1 + ∑ x_1 ∈ A, (if x < R then η (G ω x x_1) (ω (idx (128 + x) x_1)) else 0) • β x_1)) x ∧ …
  refine ⟨_, T2, ?_, fun h => by simp [h, sq2]⟩
  --> ⊢ v ^ 2 * ∑ c ∈ A, sq2 q (β c) ≤ ∑ r ∈ range R, sq2 q (if r < n then p r else 0) + 1 * ∑ c ∈ A, sq2 q (v • β c - ∑ a ∈ range n, U c a • p a)
  simpa only [cut le.1, one_mul, sq2_smul, ← mul_sum] using H.le _ hq e

end
end Sketch

end

section -- Sketch.Entry



/-! What mix.txt computes. -/
namespace Sketch
noncomputable section
set_option maxHeartbeats 200000
open Finset
open Ops hiding exLen exKind exMul exOff exTop exInt

variable [Layout] [Ex] [Strip.Wall] [Strip.Mps] [Strip.Move] [Plan] (v y : ℕ)

def columns : Finset (ℕ × ℕ) := {c ∈ range (fmBlocks (opFmt v)) ×ˢ range (opCols v 0) | skGroup (opFmt v) c.1 = y}
def basis (c : ℕ × ℕ) (a : ℕ) : ℝ := (mxU (mxAt v c.1 + a * mxStep + c.2) - 32768) / 32768

def entry (W : ℕ → ℕ × ℕ → ℕ) (r : ℕ) (c : ℕ × ℕ) : ℝ := if skBits v = 0 then if c.1 % 9 = r then 1 else 0 else
  if r < skRows v y then
    letI g := skDesign v y
    letI z := mxScale v * mixed (columns v y) (basis v) (mxRank v y) r (mxBoost g (level g r) / 32768) (fun c => (skGauss (W r c) - 119) * (skInt g 1 (level g r) / 32768)) c
    z + roundErr (skBits v) (skShift v) ⌊z * 2 ^ skShift v⌋ (W (128 + r) c) else 0

variable {v y} {k s r x z : ℕ}

/-- `n` stands for `x`, with the offset `o`. -/
def Offset (n o : ℕ) (x : ℝ) : Prop := n ≤ 4 * o ∧ n = o + x

lemma Offset.of_le (h : k ≤ 4 * z) : Offset k z (k - z) := ⟨h, by simp⟩

lemma Offset.sum {f : ℕ → ℕ} {x : ℕ → ℝ} (h : ∀ i < k, Offset (f i) z (x i)) : Offset (∑ i ∈ range k, f i) (z * k) (∑ i ∈ range k, x i) := by
  simp only [← mem_range] at h
  --> h : ∀ i ∈ range k, Offset (f i) z (x i)
  exact ⟨(sum_le_sum (h · · |>.1)).trans_eq (by simp; ring), by simp [sum_congr rfl (h · · |>.2), sum_add_distrib, mul_comm]⟩

def IsDot (D : ℕ → ℕ → ℕ → ℕ → ℕ → ℕ) (T : ℕ → ℕ) : Prop := ∀ {o p n} (q w) {x : ℕ → ℝ}, (∀ i < n, Offset (T (p + i)) o (x i)) →
  Offset (D o p q w n) (98304 * o * n) (∑ i ∈ range n, x i * (mxU (q + i * w) - 32768))

lemma unrolled {o n : ℕ} {a u : ℕ → ℕ} {x : ℕ → ℝ} (h : ∀ i < n, Offset (a i) o (x i)) (hu : ∀ i, u i < 131072) :
    letI S (f : ℕ → ℕ) g := f (4 * g) + f (4 * g + 1) + f (4 * g + 2) + f (4 * g + 3)
    letI t (S : (ℕ → ℕ) → ℕ) := S (fun i => a i * u i) + o * S (131072 - u ·) - 32768 * S a
    Offset (∑ g ∈ range (n / 4), t (S · g) + ∑ g ∈ range (n % 4), t (· (4 * (n / 4) + g))) (98304 * o * n) (∑ i ∈ range n, x i * (u i - 32768)) := by
  have le i (hi : i < n) : 32768 * a i ≤ a i * u i + o * (131072 - u i) := by
    linarith only [Nat.mul_le_mul_right (131072 - u i) (h i hi).1, congr(a i * $(Nat.sub_add_cancel (hu i).le)), (a i * u i).zero_le]
  have split (f : ℕ → ℕ) k : ∑ i ∈ range (4 * k), f i = ∑ g ∈ range k, (f (4 * g) + f (4 * g + 1) + f (4 * g + 2) + f (4 * g + 3)) := by
    induction k with | zero => rfl | succ k ih => simp only [Nat.mul_succ, sum_range_succ, ih, add_assoc]
  convert Offset.sum (f := fun i => a i * u i + o * (131072 - u i) - 32768 * a i) fun i hi => ⟨?_, ?_⟩ using 1
  --> ⊢ … = ∑ i ∈ range n, (a i * u i + o * (131072 - u i) - 32768 * a i)
  · conv_rhs => rw [← n.div_add_mod 4, sum_range_add, split]
    refine congrArg (· + _) (sum_congr rfl fun g hg => ?_)
    --> g : ℕ;  hg : g ∈ range (n / 4)
    --> ⊢ (… …) = a (4 * g) * u (4 * g) + o * (131072 - u (4 * g)) - 32768 * a (4 * g) + (a (4 * g + 1) * u (4 * g + 1) + o * (131072 - u (4 * g + 1)) - 32768 * a (4 * g + 1)) + (a (4 * g + 2) * u (4 * g + 2) + o * (131072 - u (4 * g + 2)) - 32768 * a (4 * g + 2)) + (a (4 * g + 3) * u (4 * g + 3) + o * (131072 - u (4 * g + 3)) - 32768 * a (4 * g + 3))
    have l (d) (_ : d < 4) := le (4 * g + d) (by rw [mem_range] at hg; /-> hg : g < n / 4;  d : ℕ;  x✝ : d < 4  ⊢ 4 * g + d < n -/ omega)
    --> l : ∀ d < 4, 32768 * a (4 * g + d) ≤ a (4 * g + d) * u (4 * g + d) + o * (131072 - u (4 * g + d))
    simp only [Nat.forall_lt_succ_right, add_zero] at l
    simp only [mul_add o]; /-> ⊢ a (4 * g) * u (4 * g) + a (4 * g + 1) * u (4 * g + 1) + a (4 * g + 2) * u (4 * g + 2) + a (4 * g + 3) * u (4 * g + 3) + (o * (131072 - u (4 * g)) + o * (131072 - u (4 * g + 1)) + o * (131072 - u (4 * g + 2)) + o * (131072 - u (4 * g + 3))) - 32768 * (a (4 * g) + a (4 * g + 1) + a (4 * g + 2) + a (4 * g + 3)) = … -/ omega
  --> i : ℕ;  hi : i < n  ⊢ a i * u i + o * (131072 - u i) - 32768 * a i ≤ 4 * (98304 * o)
  all_goals have e := (h i hi).2; have l := (h i hi).1; have b := (hu i).le; rify at l b; rify [le i hi, (hu i).le]
  --> e : ↑(a i) = ↑o + x i;  l : ↑(a i) ≤ 4 * ↑o;  b : ↑(u i) ≤ 131072
  --> ⊢ ↑(a i) * ↑(u i) + ↑o * (131072 - ↑(u i)) - 32768 * ↑(a i) ≤ 4 * (98304 * ↑o)
  · linarith only [mul_le_mul_of_nonneg_right l (u i).cast_nonneg, mul_le_mul_of_nonneg_right b o.cast_nonneg, mul_le_mul_of_nonneg_right b (a i).cast_nonneg]
  --> e : ↑(a i) = ↑o + x i;  l : ↑(a i) ≤ 4 * ↑o;  b : ↑(u i) ≤ 131072
  --> ⊢ ↑(a i) * ↑(u i) + ↑o * (131072 - ↑(u i)) - 32768 * ↑(a i) = 98304 * ↑o + x i * (↑(u i) - 32768)
  · rw [e]; /-> ⊢ (↑o + x i) * ↑(u i) + ↑o * (131072 - ↑(u i)) - 32768 * (↑o + x i) = 98304 * ↑o + x i * (↑(u i) - 32768) -/ ring

lemma isDot : IsDot mxUDot mxU ∧ (∀ [Mix], IsDot mxXiDot mxXi) ∧ ∀ [Mix], IsDot mxXiUDot mxXiU := by
  refine ⟨?_, @fun _ => ?_, @fun _ => ?_⟩ <;> intro o p n q w x h <;> have := unrolled (u := fun i => mxU (q + i * w)) h fun _ => Nat.mod_lt _ (by omega)
  --> o p n q w : ℕ;  x : ℕ → ℝ;  h : ∀ i < n, Offset (mxU (p + i)) o (x i)
  --> ⊢ Offset (mxUDot o p q w n) (98304 * o * n) (∑ i ∈ range n, x i * (↑(mxU (q + i * w)) - 32768))
  all_goals simpa only [mxUDot, mxXiDot, mxXiUDot, Nat.mod_one, zero_ne_one, false_and, if_false, mxU, add_one_mul, Nat.succ_mul _ w, ← add_assoc, Nat.add_succ_sub_one,
    Nat.reduceSubDiff, Nat.add_sub_cancel] using this

lemma offset_columns {f : ℕ → ℕ} {x : ℕ → ℕ → ℝ} (h : ∀ m < fmBlocks (opFmt v), Offset (f m) z (∑ i ∈ range (opCols v 0), x m i)) :
    Offset (∑ m ∈ range (fmBlocks (opFmt v)), if skGroup (opFmt v) m = y then f m else z) (fmBlocks (opFmt v) * z) (∑ c ∈ columns v y, x c.1 c.2) := by
  rw [columns, sum_filter, sum_product, mul_comm]
  --> ⊢ Offset … (z * fmBlocks (opFmt v)) (∑ x_1 ∈ range (fmBlocks (opFmt v)), ∑ y_1 ∈ range (opCols v 0), if skGroup (opFmt v) (x_1, y_1).1 = y then x (x_1, y_1).1 (x_1, y_1).2 else 0)
  exact .sum fun m hm => by dsimp only; split_ifs; /-> m : ℕ;  hm : m < fmBlocks (opFmt v);  h✝ : skGroup (opFmt v) m = y  ⊢ Offset (f m) z (∑ x_1 ∈ range (opCols v 0), x m x_1) -/ exacts [h m hm, ⟨by omega, by simp⟩]

lemma gram_eq (a b : ℕ) : skGram v y a b = ∑ c ∈ columns v y, basis v c a * basis v c b - if a = b then 1 else 0 := by
  simp only [skGram]
  --> ⊢ (↑(∑ m ∈ range (fmBlocks (opFmt v)), if skGroup (opFmt v) m = y then mxUDot 32768 (mxAt v m + a * mxStep) (mxAt v m + b * mxStep) 1 (opCols v 0) else 98304 * 32768 * opCols v 0) - ↑(fmBlocks (opFmt v) * (98304 * 32768 * opCols v 0))) / 1073741824 - ↑(if a = b then 1 else 0) = …
  rw [(offset_columns fun m _ => isDot.1 _ _ fun i _ => .of_le (Nat.mod_lt _ (by omega)).le).2]
  --> ⊢ (… + ∑ c ∈ columns v y, (↑(mxU (mxAt v c.1 + a * mxStep + c.2)) - ↑32768) * (↑(mxU (mxAt v c.1 + b * mxStep + c.2 * 1)) - 32768) - ↑(fmBlocks (opFmt v) * (98304 * 32768 * opCols v 0))) / 1073741824 - ↑(if a = b then 1 else 0) = …
  simp only [add_sub_cancel_left, sum_div, basis, div_mul_div_comm]; /-> ⊢ ∑ i ∈ columns v y, (↑(mxU (mxAt v i.1 + a * mxStep + i.2)) - ↑32768) * (↑(mxU (mxAt v i.1 + b * mxStep + i.2 * 1)) - 32768) / 1073741824 - ↑(if a = b then 1 else 0) = ∑ c ∈ columns v y, (… - 32768) * (↑(mxU (mxAt v c.1 + b * mxStep + c.2)) - 32768) / (32768 * 32768) - if a = b then 1 else 0 -/ norm_num

lemma round_eq (hs : 26 ≤ s) (hk : k ≤ 6) (hz : z ≤ 2 ^ 55 * 2 ^ 26) {Z : ℝ} (e : x - z = Z * 2 ^ s) :
    mxRound k s r x z - 2 ^ 56 = Z + roundErr k s ⌊Z * 2 ^ s⌋ r := by
  have key {a y : ℕ} (x o : ℕ) (p : 0 < a) (l : y < a * o) : (o - (y / a + 1) + (a * (y / a + 1) - y + x) / a : ℕ) = o + (x - y : ℤ) / a := by
    rw [Nat.cast_add, Nat.cast_sub (Nat.div_lt_of_lt_mul l), Int.natCast_div, Nat.cast_add _ x, Nat.cast_sub (Nat.lt_mul_div_succ y p).le,
      sub_add_eq_add_sub, sub_add_eq_add_sub, add_sub_assoc _ (x : ℤ), Nat.cast_mul, Int.mul_add_ediv_left _ _ (by omega)]
    --> ⊢ ↑o + (↑(y / a + 1) + (↑x - ↑y) / ↑a) - ↑(y / a).succ = ↑o + (↑x - ↑y) / ↑a
    omega
  have : mxRound k s r x z = 2 ^ 56 + noisy k s (x - z) r := by
    rw [mxRound, key _ _ (by simp), noisy, ← pow_add, show 2 ^ s / 2 = _ from Nat.pow_div (n := 1) (by omega) two_pos]
    --> ⊢ ↑72057594037927936 + (↑(x + r % 2 ^ (s + k)) - ↑(z + (2 ^ k - 1) * 2 ^ (s - 1))) / ↑(2 ^ s) = 2 ^ 56 + (↑x - ↑z + ↑(r % 2 ^ (s + k)) - (2 ^ k - 1) * 2 ^ (s - 1)) / 2 ^ s
    · generalize r % _ = r
      --> ⊢ ↑72057594037927936 + (↑(x + r) - ↑(z + (2 ^ k - 1) * 2 ^ (s - 1))) / ↑(2 ^ s) = 2 ^ 56 + (↑x - ↑z + ↑r - (2 ^ k - 1) * 2 ^ (s - 1)) / 2 ^ s
      push_cast [Nat.cast_sub Nat.one_le_two_pow]; congr 2; /-> ⊢ ↑x + ↑r - (↑z + (2 ^ k - 1) * 2 ^ (s - 1)) = ↑x - ↑z + ↑r - (2 ^ k - 1) * 2 ^ (s - 1) -/ ring
    --> ⊢ z + (2 ^ k - 1) * (2 ^ s / 2) < 2 ^ s * 72057594037927936
    · have := Nat.pow_le_pow_right two_pos hs
      --> this : 2 ^ 26 ≤ 2 ^ s
      grw [Nat.sub_le, Nat.div_le_self, Nat.pow_le_pow_right two_pos hk]; /-> ⊢ z + 2 ^ 6 * 2 ^ s < 2 ^ s * 72057594037927936 -/ linarith only [this, hz]
  rw [← Int.cast_natCast, this, roundErr, ← e, show (x - z : ℝ) = (x - z : ℤ) by simp, Int.floor_intCast]
  --> ⊢ ↑(2 ^ 56 + noisy k s (↑x - ↑z) r) - 2 ^ 56 = Z + (↑(noisy k s (↑x - ↑z) r) - ↑(↑x - ↑z) / 2 ^ s)
  norm_num [e]

lemma digits (h : r < k) : (x * k + r) / k = x ∧ (x * k + r) % k = r := (Nat.div_mod_unique h.pos).2 ⟨by ring, h⟩

lemma entry_eq [Mix] {n m i w c R : ℕ} (e : skDet (mxFirst + n) = v) (F : mxFits mxFirst v R = 1) (H : skPlain v R = 1 ∨ skMixed w c v R = 1) (hr : r < R)
    (hm : m < fmBlocks (opFmt v)) (hi : i < opCols v 0) (g : skGroup (opFmt v) m = y) (hy : y < 3 + opS) :
    (if r < skRows v y then mxEntry n m r i - 2 ^ 56 else 0 : ℝ) = entry v y (fun r c => mxWord (mxFirst + n) c.1 r c.2) r (m, i) := by
  simp only [mxEntry, entry, e, g, hm, hi, and_self, if_true, ← level.eq_1]
  obtain H | H := H
  --> H : skPlain v R = 1  ⊢ (long)
  · obtain ⟨b, -, -, rfl, h⟩ := yes H
    --> b : skBits v = 0;  h : ∀ m < fmBlocks (opFmt v), skGroup (opFmt v) m = m / 9 ∧ skRows v (m / 9) = 9
    --> F : mxFits mxFirst v 9 = 1;  hr : r < 9;  H : skPlain v 9 = 1  ⊢ (long)
    rw [if_pos b, if_pos b, ← g, (h m hm).1, (h m hm).2, if_pos hr]
    --> ⊢ ↑(if m % 9 = r then 72057594037927937 else 72057594037927936) - 2 ^ 56 = if m % 9 = r then 1 else 0
    split_ifs <;> norm_num
  --> H : skMixed w c v R = 1  ⊢ (long)
  obtain ⟨b, b6, shift, -, le, room, H⟩ := yes H
  --> b : skBits v ≠ 0;  b6 : skBits v < 6;  shift : 26 ≤ skShift v;  le : R ≤ 128
  --> room : skRoom w c (skBits v) v R = 1
  --> H : ∀ y < 3 + opS, mxRank v y ≤ skRows v y ∧ skSuits w c (skDesign v y) (skRows v y) = 1  ⊢ (long)
  obtain ⟨hB : _ ≤ mxB, hC : _ ≤ mxR, hR : _ ≤ mxR, B, C⟩ := yes F
  --> hB : fmBlocks (opFmt v) ≤ mxB;  hC : opCols v 0 ≤ mxR;  hR : R ≤ mxR;  B : fmBlocks (opFmt v) ≤ 256
  --> C : opCols v 0 ≤ 128  ⊢ (long)
  have rank := (H y hy).1.trans (yes room y hy).1
  --> rank : mxRank v y ≤ R  ⊢ (long)
  have xi {m} (hm : m < fmBlocks (opFmt v)) i (hi : i < opCols v 0) :
      Offset (mxXi (((n * mxB + m) * mxR + r) * mxR + i)) 119 (skGauss (mxWord (mxFirst + n) m r i) - 119) := by
    simp only [mxXi, digits (hi.trans_le hC), digits (hr.trans_le hR), digits (hm.trans_le hB)]
    --> ⊢ Offset (skGauss (mxWord (mxFirst + n) m r i)) 119 (↑(skGauss (mxWord (mxFirst + n) m r i)) - 119)
    have p x : skPop x ≤ 16 := sum_le_card_nsmul _ _ 1 fun _ _ => by omega
    have g x : skGauss x ≤ 4 * 119 := by grw [skGauss, p, p, p, p]; /-> ⊢ x % 4 + x / 4 % 4 + 4 * (16 + 16 + 16 + 16) ≤ 4 * 119 -/ omega
    exact .of_le (g _)
  have D := isDot.2.2 (o := fmBlocks (opFmt v) * (98304 * 119 * opCols v 0)) (p := ((n * (3 + opS) + y) * mxR + r) * mxR) (n := mxRank v y) (mxAt v m + i) mxStep
    (x := fun a => 32768 * ∑ c ∈ columns v y, (skGauss (mxWord (mxFirst + n) c.1 r c.2) - 119) * basis v c a) fun a ha => by
      --> a : ℕ;  ha : a < mxRank v y
      --> ⊢ Offset (mxXiU (((n * (3 + opS) + y) * mxR + r) * mxR + a)) (fmBlocks (opFmt v) * (98304 * 119 * opCols v 0)) (32768 * ∑ c ∈ columns v y, (↑(skGauss (mxWord (mxFirst + n) c.1 r c.2)) - 119) * basis v c a)
      simp only [mxXiU, digits (show a < mxR by omega), digits (hr.trans_le hR), digits hy, e, if_pos ha]
      --> ⊢ Offset (∑ x ∈ range (fmBlocks (opFmt v)), if skGroup (opFmt v) x = y then mxXiDot 119 (((n * mxB + x) * mxR + r) * mxR) (mxAt v x + a * mxStep) 1 (opCols v 0) else 98304 * 119 * opCols v 0) … …
      refine Eq.subst (motive := Offset _ _) ?_ (offset_columns fun m hm => isDot.2.1 _ _ (xi hm))
      --> ⊢ ∑ c ∈ columns v y, … * (↑(mxU (mxAt v c.1 + a * mxStep + c.2 * 1)) - 32768) = 32768 * ∑ c ∈ columns v y, (↑(skGauss (mxWord (mxFirst + n) c.1 r c.2)) - 119) * basis v c a
      simp only [mul_sum, basis, mul_one]
      --> ⊢ ∑ x ∈ columns v y, (↑(skGauss (mxWord (mxFirst + n) x.1 r x.2)) - 119) * (↑(mxU (mxAt v x.1 + a * mxStep + x.2)) - 32768) = ∑ i ∈ columns v y, 32768 * ((↑(skGauss (mxWord (mxFirst + n) i.1 r i.2)) - 119) * ((↑(mxU (mxAt v i.1 + a * mxStep + i.2)) - 32768) / 32768))
      exact sum_congr rfl fun _ _ => by ring
  --> D : Offset (mxXiUDot (fmBlocks (opFmt v) * (98304 * 119 * opCols v 0)) (((n * (3 + opS) + y) * mxR + r) * mxR) (mxAt v m + i) mxStep (mxRank v y)) (98304 * (fmBlocks (opFmt v) * (98304 * 119 * opCols v 0)) * mxRank v y) (∑ i_1 ∈ range (mxRank v y), (32768 * ∑ c ∈ columns v y, (↑(skGauss (mxWord (mxFirst + n) c.1 r c.2)) - 119) * basis v c i_1) * (↑(mxU (mxAt v m + i + i_1 * mxStep)) - 32768))
  --> ⊢ (long)
  rw [if_neg b, if_neg b]
  refine if_congr .rfl (round_eq shift b6.le ?_ ?_) rfl
  · have S := (yes (H y hy).2).1
    --> S : skSound (skDesign v y) = 1  ⊢ (long)
    obtain ⟨-, -, amp, boost, -⟩ := yes S
    --> amp : skInt (skDesign v y) 1 1 ≤ 2048;  boost : skInt (skDesign v y) 2 0 ≤ 32768  ⊢ (long)
    grw [(amp_pos S level_lt).2, amp, mxBoost, Nat.le_of_lt_succ level_lt, boost, Nat.sub_le, D.1, B, C, rank, le]; /-> ⊢ 32768 * (32768 * (32768 + 1 * 32768)) + 2048 * (1073741824 * 119 + 4 * (98304 * (256 * (98304 * 119 * 128)) * 128)) ≤ 2 ^ 55 * 2 ^ 26 -/ norm_num
  have parts (a b c x z : ℕ) : ((a + c * (x - z) : ℕ) - (b + c * (z - x) : ℕ) : ℝ) = a - b + c * (x - z) := by
    obtain h | h := le_total x z <;> simp [h] <;> ring
  have U a : (mxU (mxAt v m + i + a * mxStep) : ℝ) = 32768 * basis v (m, i) a + 32768 := by rw [basis, add_right_comm]; /-> ⊢ ↑(mxU (mxAt v m + a * mxStep + i)) = 32768 * ((↑(mxU (mxAt v (m, i).1 + a * mxStep + (m, i).2)) - 32768) / 32768) + 32768 -/ ring
  simp only [parts]
  simp only [Nat.cast_add, D.2, Nat.cast_mul, (xi hm i hi).2, Nat.cast_ite, U, add_sub_cancel_right, mul_mul_mul_comm (32768 : ℝ) _ 32768,
    mixed, mul_right_comm _ (skInt _ 1 _ / 32768 : ℝ), ← sum_mul, ← mul_sum, mxScale]
  split_ifs <;> push_cast <;> field_simp <;> ring

variable {Γ : Type} [Fintype Γ] {P : Par Γ} {w c p u job : ℕ} {S S' : Set Key} {idx : ℕ → ℕ × ℕ → Key}

theorem expands (law : LawFacts) (hp : Fits w c P) (e : skModel c s p = v) (H : skPlain v r = 1 ∨ skMixed w c v r = 1) (hy : y < 3 + opS)
    (F : Fresh S S' 256 (columns v y) idx) (L : Long (columns v y) (basis v) (mxRank v y)) :
    Expands Vec P (skLoss c s p y) (mxScale v ^ 2) r (columns v y) idx fun ω : Key → Fin nWord => entry v y fun r c => ω (idx r c) := by
  change Expands _ _ (halves (skMoment c s p y)) ..
  --> ⊢ Expands Vec P (halves (skMoment c s p y)) (mxScale v ^ 2) r (columns v y) idx …
  unfold entry skMoment
  obtain H | H := H
  --> H : skPlain v r = 1  ⊢ (long)
  · obtain ⟨b, s, one, rfl, g⟩ := yes H
    --> e : skModel c s✝ p = v;  b : skBits v = 0;  s : skShift v = 45;  one : opCols v 0 = 1
    --> g : ∀ m < fmBlocks (opFmt v), skGroup (opFmt v) m = m / 9 ∧ skRows v (m / 9) = 9;  H : skPlain v 9 = 1
    --> ⊢ (long)
    simp only [e, b, mxScale, s, if_true]
    --> ⊢ Expands Vec P (halves fun n => 0) ((2 ^ 45 / 2 ^ 45) ^ 2) 9 (columns v y) idx fun ω r c => if c.1 % 9 = r then 1 else 0
    convert expands_plain (V := Vec) (B := Fin nWord) (P := P) (A := columns v y) (idx := idx) (j := (·.1 % 9)) (fun a ha b hb e => by
      --> a : ℕ × ℕ;  ha : a ∈ ↑(columns v y);  b : ℕ × ℕ;  hb : b ∈ ↑(columns v y)
      --> e : (fun x => x.1 % 9) a = (fun x => x.1 % 9) b  ⊢ a = b
      simp only [columns, mem_coe, mem_filter, mem_product, mem_range] at ha hb e
      --> e : a.1 % 9 = b.1 % 9;  ha : (a.1 < fmBlocks (opFmt v) ∧ a.2 < opCols v 0) ∧ skGroup (opFmt v) a.1 = y
      --> hb : (b.1 < fmBlocks (opFmt v) ∧ b.2 < opCols v 0) ∧ skGroup (opFmt v) b.1 = y
      have := (g _ ha.1.1).1; have := (g _ hb.1.1).1
      --> this✝ : skGroup (opFmt v) a.1 = a.1 / 9;  this : skGroup (opFmt v) b.1 = b.1 / 9
      ext <;> omega) fun _ => Nat.mod_lt _ (by omega) <;> simp [funext_iff, halves]
  --> H : skMixed w c v r = 1  ⊢ (long)
  obtain ⟨b, b6, small, b62, le, r2, H⟩ := yes H
  --> b : skBits v ≠ 0;  b6 : skBits v < 6;  small : 26 ≤ skShift v;  b62 : skShift v + skBits v ≤ 62
  --> le : r ≤ 128;  r2 : skRoom w c (skBits v) v r = 1
  --> H : ∀ y < 3 + opS, mxRank v y ≤ skRows v y ∧ skSuits w c (skDesign v y) (skRows v y) = 1  ⊢ (long)
  replace r2 := hp.room law b6 r2 y hy
  --> r2 : skRows v y ≤ r ∧ Room P skTiny (skDim (skBits v)) (skHeat (skBits v)) (skFloor (skBits v)) (skRows v y)
  --> ⊢ (long)
  obtain ⟨S, eR, eν, atom⟩ := yes (H y hy).2
  --> F : Fresh S✝ S' 256 (columns v y) idx;  S : skSound (skDesign v y) = 1
  --> eR : skRows v y = skInt (skDesign v y) 0 0 + skInt (skDesign v y) 0 1
  --> eν : skNu c = skInt (skDesign v y) 2 1
  --> atom : skAtom (skDesign v y) 0 ^ skInt (skDesign v y) 0 0 * skAtom (skDesign v y) 1 ^ skInt (skDesign v y) 0 1 * (1 / skPar w c 0 / skPar w c 1 + 1) ^ skNu c ≤ skTiny
  --> ⊢ (long)
  obtain ⟨-, -, -, -, pos, -, T, -⟩ := yes S
  --> pos : 0 < skInt (skDesign v y) 0 0
  --> T : ∀ n < skInt (skDesign v y) 2 1 + 1, 0 ≤ skToll (skDesign v y) n ∧ ∀ i < n + 1, skToll (skDesign v y) i ≤ skToll (skDesign v y) n
  --> ⊢ (long)
  have u := (law 0 (by omega)).2.2.2.2.2.1
  --> u : 0 < skNode 0 90  ⊢ (long)
  simp only [e, b, if_false]
  refine expands_mixed (η := fun z (x : Fin nWord) => roundErr _ _ ⌊z * 2 ^ skShift v⌋ x) L F ⟨(H y hy).1, r2.1, le⟩
    (fun j => law.gauss.scale (a := skInt (skDesign v y) 1 1 / 32768) (t := skInt (skDesign v y) 1 (level (skDesign v y) j) / 32768) (by simp) (by positivity)
      (by simp [amp_pos S level_lt]) (by grw [(amp_pos S level_lt).2])) (fun _ => law.round b b6 (small.trans' (by omega)) b62 _)
    ⟨zero_le_one, fun _ => by positivity, fun _ => Real.rpow_nonneg (by positivity) _, ⟨by omega, by simp [level, pos, mxBoost]⟩, atom.trans_eq' ?_, fun n hn => ?_⟩ r2.2
  · rw [hp.1, hp.2.1, hp.2.2, eR, ← prod_level]
    have := (amp_pos S one_lt_two).1
    --> this : 0 < skInt (skDesign v y) 1 1  ⊢ (long)
    congr! 2; beta_reduce
    --> a✝ : x✝ ∈ range (skInt (skDesign v y) 0 0 + skInt (skDesign v y) 0 1)
    --> ⊢ skAtom (skDesign v y) (level (skDesign v y) x✝) = (1 / skNode 0 90 * (↑(skInt (skDesign v y) 1 1) / 32768) ^ 2 / (1 / skNode 0 90 * (↑(skInt (skDesign v y) 1 1) / 32768) ^ 2 + 469 * (↑(skInt (skDesign v y) 1 (level (skDesign v y) x✝)) / 32768) ^ 2)) ^ skDim 0
    rw [Real.rpow_def_of_pos (by positivity), skAtom, skSigma]
  --> n : ℕ;  hn : n ≤ P.ν
  --> ⊢ 0 ≤ (fun x => skToll (skDesign v y) x + 2 * skTiny - skTiny) n - skTiny ∧ ∀ i ≤ n, Moves (skDim 0) 1 (skRows v y) (fun j => 469 * (↑(skInt (skDesign v y) 1 (level (skDesign v y) j)) / 32768) ^ 2) (fun r => ↑(mxBoost (skDesign v y) (level (skDesign v y) r)) / 32768) (↑i) ((fun x => skToll (skDesign v y) x + 2 * skTiny - skTiny) n - skTiny)
  · rw [← hp.1, eν] at hn
    --> hn : n ≤ skInt (skDesign v y) 2 1
    obtain ⟨z, T⟩ := T n (by omega)
    --> z : 0 ≤ skToll (skDesign v y) n;  T : ∀ i < n + 1, skToll (skDesign v y) i ≤ skToll (skDesign v y) n
    exact ⟨by linarith only [z], fun i hi => eR ▸ moves S (hi.trans hn) (by linarith only [T i (by omega)])⟩

lemma ten_random {W : Rnd} {raw : Raw} (hv : Valid job W raw) (I : skIn job u 0 = 1) (H : skRandom u v = 1) :
    ten raw u = dense (opFmt u) (extra W u) := by
  ext h a b
  --> h : ℕ;  a b : Bond  ⊢ ten raw u h a b = dense (opFmt u) (extra W u) h a b
  have := congr($(hv.op u (yes I).1 (yes I).2.1) h a b)
  --> this : dense (opFmt u) (full raw u - extra W u) h a b = source (ten raw) u h a b
  rw [source, if_pos (yes I).2.2, step, show (tab _).no = 0 from (yes H).1] at this
  --> this : … = (if h < 0 then ∑ h_1 ∈ range (tab (opTab u)).nh, ∑ l ∈ range (tab (opTab u)).nl, (tab (opTab u)).w h_1 l h • (ten raw (opF u) h_1 * (ten raw (opY u) l).transpose) else 0) a b
  simpa [ten, kept, full, (yes H).2.1, dense, Matrix.sum_apply, block, mul_sub, sub_eq_zero] using this

lemma extra_random {W : Rnd} {m i R : ℕ} (I : skIn job u 0 = 1) (rn : skRandom u v = 1) (F : mxFits (jobOp job) v R = 1) (H : skPlain v R = 1 ∨ skMixed w c v R = 1)
    (hr : r < R) (hm : m < fmBlocks (opFmt v)) (hi : i < opCols v 0) (hy : skGroup (opFmt v) m < 3 + opS) :
    extra (cook job W) u m r i = entry v (skGroup (opFmt v) m) (fun r c => W u c.1 r c.2) r (m, i) * opUnit v m 0 := by
  obtain ⟨-, -, mode, ef, ed, cols⟩ := yes rn
  --> mode : skMode u = 3;  ef : opFmt u = opFmt v;  ed : skDet u = v
  --> cols : ∀ k < fmBlocks (opFmt v), skRows u (skGroup (opFmt v) k) = skRows v (skGroup (opFmt v) k) ∧ opCols u k = opCols v 0 ∧ ∀ i < opCols v 0, opUnit u k i = opUnit v k 0
  obtain ⟨n, rfl⟩ := Nat.exists_eq_add_of_le (yes I).1
  --> n : ℕ;  I : skIn job (jobOp job + n) 0 = 1;  rn : skRandom (jobOp job + n) v = 1
  --> mode : skMode (jobOp job + n) = 3;  ef : opFmt (jobOp job + n) = opFmt v
  --> ed : skDet (jobOp job + n) = v
  --> cols : ∀ k < fmBlocks (opFmt v), skRows (jobOp job + n) (skGroup (opFmt v) k) = skRows v (skGroup (opFmt v) k) ∧ opCols (jobOp job + n) k = opCols v 0 ∧ ∀ i < opCols v 0, opUnit (jobOp job + n) k i = opUnit v k 0
  --> ⊢ extra (cook job W) (jobOp job + n) m r i = entry v (skGroup (opFmt v) m) (fun r c => W (jobOp job + n) c.1 r c.2) r (m, i) * opUnit v m 0
  let _ : Mix := ⟨jobOp job, W⟩
  refine .trans ?_ (congrArg (· * _) (entry_eq ed F H hr hm hi rfl hy))
  --> ⊢ … = (if r < skRows v (skGroup (opFmt v) m) then ↑(mxEntry n m r i) - 2 ^ 56 else 0) * opUnit v m 0
  norm_num [extra_eq, grain, exLen, exKind, exOff, exInt, cook, mode, ef, (cols m hm).1, (cols m hm).2.2 i hi, mul_comm (opUnit ..)]

end
end Sketch

end

section -- Sketch.Leg


/-! A step with a random tensor dominates the sum over a leg. -/
namespace Sketch
noncomputable section
set_option maxHeartbeats 200000
open Finset
open Ops hiding exLen exKind exMul exOff exTop exInt
open Strip (skWidth)

variable [Layout] [Ex] [Strip.Wall] {job u v f r R R' n : ℕ} {x : Fin opS} {T : Fin 2 → Tab}

def coef (T : Tab) (h l o : ℕ) : ℝ := if o < T.no then T.w h l o else 0

lemma step_entry (T : Tab) (F Y : Ten Bond) (o : ℕ) (b c : Bond) :
    step T F Y o b c = ∑ h ∈ range T.nh, ∑ l ∈ range T.nl, coef T h l o * (F h b ⬝ᵥ Y l c) := by
  unfold step coef; /-> ⊢ (if o < T.no then ∑ h ∈ range T.nh, ∑ l ∈ range T.nl, T.w h l o • (F h * (Y l).transpose) else 0) b c = ∑ h ∈ range T.nh, ∑ l ∈ range T.nl, (if o < T.no then T.w h l o else 0) * F h b ⬝ᵥ Y l c -/ split_ifs <;> simp [Matrix.sum_apply, Matrix.mul_apply']

def app (T : Fin 2 → Tab) (F : Fin 2 → Ten Bond) : Vec →ₗ[ℝ] Vec where
  toFun v n o b := ∑ h ∈ range (T n).nh, ∑ l ∈ range (T n).nl, coef (T n) h l o * (F n h b ⬝ᵥ v n l)
  map_add' _ _ := by ext; /-> x✝² : Fin 2;  x✝ : Bond  ⊢ ∑ h ∈ range (T x✝²).nh, ∑ l ∈ range (T x✝²).nl, coef (T x✝²) h l x✝¹ * F x✝² h x✝ ⬝ᵥ (x✝⁴ + x✝³) x✝² l = ((fun n o b => ∑ h ∈ range (T n).nh, ∑ l ∈ range (T n).nl, coef (T n) h l o * F n h b ⬝ᵥ x✝⁴ n l) + fun n o b => ∑ h ∈ range (T n).nh, ∑ l ∈ range (T n).nl, coef (T n) h l o * F n h b ⬝ᵥ x✝³ n l) x✝² x✝¹ x✝ -/ simp [mul_add, sum_add_distrib]
  map_smul' _ _ := by ext; /-> x✝² : Fin 2;  x✝ : Bond  ⊢ ∑ h ∈ range (T x✝²).nh, ∑ l ∈ range (T x✝²).nl, coef (T x✝²) h l x✝¹ * F x✝² h x✝ ⬝ᵥ (x✝⁴ • x✝³) x✝² l = ((RingHom.id ℝ) x✝⁴ • fun n o b => ∑ h ∈ range (T n).nh, ∑ l ∈ range (T n).nl, coef (T n) h l o * F n h b ⬝ᵥ x✝³ n l) x✝² x✝¹ x✝ -/ simp [mul_sum, mul_left_comm]

def slice (T : Fin 2 → Tab) (h : Fin 34) : Vec →ₗ[ℝ] Vec := app T fun _ => Pi.single h.1 1

lemma view_step (F Y : Fin 2 → Ten Bond) : view 1 (fun n => step (T n) (F n) (Y n)) r x = app T F (view 0 Y r x) :=
  funext₃ fun _ _ _ => step_entry ..

lemma single_dot (g h : ℕ) (b : Bond) (v : Bond → ℝ) : (Pi.single g 1 : Ten Bond) h b ⬝ᵥ v = if h = g then v b else 0 := by
  split_ifs with e <;> simp [e, dotProduct, Matrix.one_apply]

lemma view_single (h : Fin 34) (Y : Fin 2 → Ten Bond) : view 0 (fun n => step (T n) (Pi.single h.1 1) (Y n)) r x = slice T h (view 1 Y r x) := by
  ext; /-> x✝² : Fin 2;  x✝ : Bond  ⊢ view 0 (fun n => step (T n) (Pi.single (↑h) 1) (Y n)) r x x✝² x✝¹ x✝ = (slice T h) (view 1 Y r x) x✝² x✝¹ x✝ -/ simp [view, turn, slice, app, step_entry, single_dot]

lemma dense_bond (M : Blocks) {i : ℕ} (h : ℕ) (y : Fin opS) (hr : r < opM) (hi : i < opM) :
    dense f M h (bond y r) (bond x i) = ∑ k ∈ range (fmBlocks f), small f k h y x * M k r i := by
  simp [dense_apply, bond, Nat.mod_eq_of_lt, *]

abbrev Spot := Fin opS × Fin 34

lemma view_dense {M : Blocks} (Y : Fin 2 → Ten Bond) (y : Fin opS) (hf : fmLegs f = 34) (hr : r < opM) (hR : R ≤ opM)
    (hM : ∀ k < fmBlocks f, ∀ i, ¬ i < R → M k r i = 0) : view 0 (fun n => step (T n) (dense f M) (Y n)) r y =
      ∑ k ∈ range (fmBlocks f), ∑ i ∈ range R, M k r i • ∑ a : Spot, small f k a.2 y a.1 • slice T a.2 (view 1 Y i a.1) := by
  ext m o b
  --> m : Fin 2;  o : ℕ;  b : Bond  ⊢ view 0 … r y m o b = (∑ k ∈ range (fmBlocks f), …) m o b
  trans ∑ a, ∑ h ∈ range 34, dense f M h (bond y r) a * app T (fun _ => Pi.single h 1) (fun n l b => Y n l b a) m o b
  --> ⊢ … = ∑ a, ∑ h ∈ range 34, dense f M h (bond y r) a * (app T fun x => Pi.single h 1) (fun n l b => Y n l b a) m o b
  · simp only [app, LinearMap.coe_mk, AddHom.coe_mk, single_dot, mul_sum, sum_comm (s := range 34), mul_ite_zero, sum_ite_eq]
    --> ⊢ … = ∑ x, ∑ x_1 ∈ range (T m).nh, ∑ x_2 ∈ range (T m).nl, if x_1 ∈ range 34 then dense f M x_1 (bond y r) x * (coef (T m) x_1 x_2 o * Y m x_2 b x) else 0
    simp only [sum_comm (γ := Bond)]
    --> ⊢ … = ∑ x ∈ range (T m).nh, ∑ y_1 ∈ range (T m).nl, ∑ x_1, if x ∈ range 34 then dense f M x (bond y r) x_1 * (coef (T m) x y_1 o * Y m y_1 b x_1) else 0
    refine (step_entry ..).trans (sum_congr rfl fun h _ => sum_congr rfl fun l _ => ?_)
    --> h : ℕ;  x✝¹ : h ∈ range (T m).nh;  l : ℕ;  x✝ : l ∈ range (T m).nl
    --> ⊢ coef (T m) h l o * dense f M h (bond y r) ⬝ᵥ Y m l b = ∑ x, if h ∈ range 34 then dense f M h (bond y r) x * (coef (T m) h l o * Y m l b x) else 0
    by_cases hh : h < 34
    --> hh : h < 34
    · simp [hh, dotProduct, mul_sum, mul_left_comm]
    --> hh : ¬h < 34
    · simp [hh, dotProduct, dense_of_le M (hf.trans_le (not_lt.1 hh))]
  --> ⊢ ∑ a, ∑ h ∈ range 34, dense f M h (bond y r) a * (app T fun x => Pi.single h 1) (fun n l b => Y n l b a) m o b = …
  have sum (g : Bond → ℝ) : ∑ a, g a = ∑ i ∈ range opM, ∑ x, g (bond x i) := by simp [Fintype.sum_prod_type_right, sum_range, bond]
  rw [sum, sum_comm (t := range R), Finset.sum_apply, Finset.sum_apply, Finset.sum_apply]
  --> ⊢ ∑ i ∈ range opM, ∑ x, ∑ h ∈ range 34, dense f M h (bond y r) (bond x i) * (app T fun x => Pi.single h 1) (fun n l b => Y n l b (bond x i)) m o b = ∑ c ∈ range R, (∑ x ∈ range (fmBlocks f), M x r c • ∑ a, small f x (↑a.2) y a.1 • (slice T a.2) (view 1 Y c a.1)) m o b
  refine (sum_subset_zero_on_sdiff (range_mono hR) (fun i hi => ?_) fun i hi => ?_).symm <;> simp only [mem_sdiff, mem_range] at hi
  --> i : ℕ;  hi : i < opM ∧ ¬i < R
  --> ⊢ ∑ x, ∑ h ∈ range 34, dense f M h (bond y r) (bond x i) * (app T fun x => Pi.single h 1) (fun n l b => Y n l b (bond x i)) m o b = 0
  · simp +contextual only [dense_bond _ _ _ hr hi.1, fun k h => hM k (mem_range.1 h) i hi.2, mul_zero, zero_mul, sum_const_zero]
  --> i : ℕ;  hi : i < R
  --> ⊢ (∑ x ∈ range (fmBlocks f), M x r i • ∑ a, small f x (↑a.2) y a.1 • (slice T a.2) (view 1 Y i a.1)) m o b = …
  · simp only [dense_bond _ _ _ hr (hi.trans_le hR), Finset.sum_apply, Pi.smul_apply, smul_eq_mul, mul_sum, sum_mul, sum_comm (s := range (fmBlocks f)),
      Fintype.sum_prod_type, sum_range (n := 34), mul_assoc, mul_left_comm (M ..)]; /-> ⊢ ∑ x, ∑ y_1, ∑ x_1 ∈ range (fmBlocks f), small f x_1 (↑y_1) y x * (M x_1 r i * (slice T y_1) (view 1 Y i x) m o b) = ∑ x, ∑ i_1, ∑ x_1 ∈ range (fmBlocks f), small f x_1 (↑i_1) y x * (M x_1 r i * (app T fun x => Pi.single (↑i_1) 1) (fun n l b => Y n l b (bond x i)) m o b) -/ rfl

lemma skip (a b : ℝ) : (if a = 0 then 0 else a * b) = a * b := by grind

variable [Strip.Mps] [Strip.Move] [Plan] (w c s p : ℕ)

def signs (k : Label) (x : Fin opS) : ℝ := skSg (skS c p) k x 0
def met (e : Label) (h g : Fin 34) : ℝ := skMet w c s p e h g

def cover (k : Label) (a b : Spot) : ℝ :=
  ∑ m ∈ range (fmBlocks (opFmt (skModel c s p))), skGain c s p k m * (skRow c s p k m a.1 a.2 * skRow c s p k m b.1 b.2)
    - ∑ e, proj (signs c p) (k - e) a.1 b.1 * met 1 c s p e a.2 b.2

variable {w c s p} (F : LayoutFacts) (law : LawFacts) (plan : PlanFacts)

lemma core_symm (i j : ℕ) : skCore w c p n i j = skCore w c p n j i := by rw [skCore, skCore, add_comm]

include plan in
lemma gram_met (hw : w < 2) (hc : c < skTerms) (hp : p < skWidth w) (e : Label) : Gram (met w c s p e) :=
  .of_psd core_symm ((plan.1 w hw c hc).2 (skSite w s p) (by unfold skSite; split_ifs <;> omega) e e.2) _ _

include F

lemma row_eq (K : skKind c s p = 1) (k : Label) (m y : ℕ) (h : Fin 34) :
    ∑ z : Fin opS, (if skType z = y then signs c (p + 1) k z else 0) * small (opFmt (skModel c s p)) m h z x
      = if skGroup (opFmt (skModel c s p)) m = y then skRow c s p k m x h else 0 := by
  obtain ⟨l, legs, type, -⟩ := yes K
  --> l : skModel c s p < opT;  legs : fmLegs (opFmt (skModel c s p)) = 34
  --> type : skSorted (opFmt (skModel c s p)) 0 = 1
  have e := h.2.trans_eq legs.symm
  --> e : ↑h < fmLegs (opFmt (skModel c s p))
  replace type := (yes type).1 x x.2 h e
  --> type : ∀ d < skCount (opFmt (skModel c s p)) ↑h ↑x, skType (if 0 = 0 then fmRow (fmAt (opFmt (skModel c s p)) ↑h ↑x + d) else ↑x) = skGroup (opFmt (skModel c s p)) (fmBlk (fmAt (opFmt (skModel c s p)) ↑h ↑x + d))
  simp only [if_true] at type
  --> type : ∀ d < …, skType (fmRow …) = …
  simp only [small, Matrix.of_apply, if_pos e, fmEntry, mul_sum, skRow, ite_sum_zero]
  refine sum_comm.trans (sum_congr rfl fun d hd => ?_)
  --> d : ℕ;  hd : d ∈ range (skCount (opFmt (skModel c s p)) ↑h ↑x)  ⊢ (long)
  rw [Fintype.sum_eq_single ⟨_, (F.fits l e x hd).1⟩ fun y hy => by simp [(Fin.val_ne_of_ne hy).symm]]
  by_cases b : fmBlk (fmAt (opFmt (skModel c s p)) h x + d) = m <;> simp [type d (mem_range.1 hd), signs, b, mul_comm]

lemma cover_eq (K : skKind c s p = 1) (k : Label) (a b : Spot) : cover c s p k a b = skCover c s p k a.1 a.2 b.1 b.2 := by
  obtain ⟨l, legs, -⟩ := yes K
  --> l : skModel c s p < opT;  legs : fmLegs (opFmt (skModel c s p)) = 34
  simp only [cover, skCover, skip, skRow.eq_1 c s p k _ a.1, sum_mul, mul_sum, sum_range (n := 4)]
  refine congrArg₂ _ (sum_comm.trans (sum_congr rfl fun d hd => ?_)) rfl
  --> d : ℕ;  hd : d ∈ range (skCount (opFmt (skModel c s p)) ↑a.2 ↑a.1)  ⊢ (long)
  simp only [ite_zero_mul, mul_ite_zero, sum_ite_eq, mem_range, (F.fits l (a.2.2.trans_eq legs.symm) a.1 hd).2.1, if_true]; ring

lemma gram_cover (K : skKind c s p = 1) (k : Label) (H : ∀ x : ℕ → ℝ, 0 ≤ ∑ i ∈ range (skRank k (skS c p)), ∑ j ∈ range (skRank k (skS c p)),
    x i * skCover c s p k (skX k i) (skH k i) (skX k j) (skH k j) * x j) : Gram (cover c s p k) := by
  let pos j : Spot := (⟨skX k j, (Fin.ofNat _ _).2⟩, ⟨skH k j, (Fin.ofNat 34 _).2⟩)
  have both e (a b : Spot) : proj (signs c p) (k - e) a.1 b.1 * met 1 c s p e a.2 b.2 = skBoth (skS c p) s k e a.1 a.2 * (skBoth (skS c p) s k e b.1 b.2 *
      if skType a.1 = skType b.1 then skWt (k - e).1 (skType a.1) * skCore 1 c (skSite 1 s p) e (skIdx e 0 (skFlip s a.2)) (skIdx e 0 (skFlip s b.2)) else 0) := by
    simp only [proj, met, skMet, skPart, skBoth, signs, Fin.sub_def]; split_ifs <;> ring
  have symm a b : cover c s p k a b = cover c s p k b a := by
    refine congrArg₂ HSub.hSub (sum_congr rfl fun _ _ => congrArg _ (mul_comm ..)) (sum_congr rfl fun e _ => ?_)
    --> e : Label;  x✝ : e ∈ univ
    --> ⊢ proj (signs c p) (k - e) a.1 b.1 * met 1 c s p e a.2 b.2 = proj (signs c p) (k - e) b.1 a.1 * met 1 c s p e b.2 a.2
    rw [both, both, mul_left_comm, core_symm, if_ctx_congr eq_comm (fun h => by rw [← h]) fun _ => rfl]
  have twin a b : cover c s p k a b = skSg (skS c p) k a.1 a.2 * cover c s p k b (pos (skIdx k a.1 a.2)) := by
    obtain ⟨row, same⟩ := yes ((yes K).2.2.2.2 k k.2 _ a.1.2 _ a.2.2)
    --> same : ∀ e < 4, skBoth (skS c p) s (↑k) e ↑a.1 ↑a.2 = skSg (skS c p) ↑k ↑a.1 ↑a.2 * skBoth (skS c p) s (↑k) e (skX (↑k) (skIdx ↑k ↑a.1 ↑a.2)) (skH (↑k) (skIdx ↑k ↑a.1 ↑a.2)) ∧ (skSg (skS c p) ↑k ↑a.1 ↑a.2 = 0 ∨ skType (skX (↑k) (skIdx ↑k ↑a.1 ↑a.2)) = skType ↑a.1 ∧ skIdx e 0 (skFlip s (skH (↑k) (skIdx ↑k ↑a.1 ↑a.2))) = skIdx e 0 (skFlip s ↑a.2))
    replace row m : skRow c s p k m a.1 a.2 = skSg (skS c p) k a.1 a.2 * skRow c s p k m (skX k (skIdx k a.1 a.2)) (skH k (skIdx k a.1 a.2)) := by
      refine by_contra fun n => n ((sum_eq_zero fun d l => if_neg ?_).trans (mul_eq_zero_of_right _ (sum_eq_zero fun d l => if_neg ?_)).symm) <;> rintro rfl
      --> d : ℕ;  l : d ∈ range (skCount (opFmt (skModel c s p)) ↑a.2 ↑a.1)
      --> n : ¬skRow c s p (↑k) (fmBlk (fmAt (opFmt (skModel c s p)) ↑a.2 ↑a.1 + d)) ↑a.1 ↑a.2 = skSg (skS c p) ↑k ↑a.1 ↑a.2 * skRow c s p (↑k) (fmBlk (fmAt (opFmt (skModel c s p)) ↑a.2 ↑a.1 + d)) (skX (↑k) (skIdx ↑k ↑a.1 ↑a.2)) (skH (↑k) (skIdx ↑k ↑a.1 ↑a.2))
      --> ⊢ False
      exacts [n (yes (row.1 d (mem_range.1 l))), n (yes (row.2 d (mem_range.1 l)))]
    rw [symm b, cover, cover, mul_sub, mul_sum, mul_sum]
    refine congrArg₂ _ (sum_congr rfl fun m hm => ?_) (sum_congr rfl fun e _ => ?_)
    --> m : ℕ;  hm : m ∈ range (fmBlocks (opFmt (skModel c s p)))
    --> ⊢ skGain c s p (↑k) m * (skRow c s p (↑k) m ↑a.1 ↑a.2 * skRow c s p (↑k) m ↑b.1 ↑b.2) = skSg (skS c p) ↑k ↑a.1 ↑a.2 * (skGain c s p (↑k) m * (skRow c s p (↑k) m ↑(pos (skIdx ↑k ↑a.1 ↑a.2)).1 ↑(pos (skIdx ↑k ↑a.1 ↑a.2)).2 * skRow c s p (↑k) m ↑b.1 ↑b.2))
    · rw [row, mul_assoc, mul_left_comm]
    --> e : Label;  x✝ : e ∈ univ
    --> ⊢ proj (signs c p) (k - e) a.1 b.1 * met 1 c s p e a.2 b.2 = skSg (skS c p) ↑k ↑a.1 ↑a.2 * (proj (signs c p) (k - e) (pos (skIdx ↑k ↑a.1 ↑a.2)).1 b.1 * met 1 c s p e (pos (skIdx ↑k ↑a.1 ↑a.2)).2 b.2)
    obtain ⟨x, y | ⟨y, z⟩⟩ := same e e.2 <;> rw [both, both, x, mul_assoc]
    --> x : skBoth (skS c p) s ↑k ↑e ↑a.1 ↑a.2 = skSg (skS c p) ↑k ↑a.1 ↑a.2 * skBoth (skS c p) s (↑k) (↑e) (skX (↑k) (skIdx ↑k ↑a.1 ↑a.2)) (skH (↑k) (skIdx ↑k ↑a.1 ↑a.2))
    --> y : skSg (skS c p) ↑k ↑a.1 ↑a.2 = 0  ⊢ (long)
    exacts [by rw [y, zero_mul, zero_mul], by rw [← y, ← z]]
  refine (congrArg Gram (funext₂ fun a b => ?_)).mpr (Gram.of_psd (A := fun i j => cover c s p k (pos i) (pos j)) (n := skRank k (skS c p))
    (fun _ _ => symm ..) (by simpa only [cover_eq F K] using H) (fun a : Spot => skIdx k a.1 a.2) fun a => skSign k a.1 a.2)
  --> a b : Spot
  --> ⊢ cover c s p k a b = (if skIdx ↑k ↑a.1 ↑a.2 < skRank (↑k) (skS c p) then skSign ↑k ↑a.1 ↑a.2 else 0) * ((if skIdx ↑k ↑b.1 ↑b.2 < skRank (↑k) (skS c p) then skSign ↑k ↑b.1 ↑b.2 else 0) * cover c s p k (pos (skIdx ↑k ↑a.1 ↑a.2)) (pos (skIdx ↑k ↑b.1 ↑b.2)))
  rw [twin, twin b]; /-> ⊢ skSg (skS c p) ↑k ↑a.1 ↑a.2 * (skSg (skS c p) ↑k ↑b.1 ↑b.2 * …) = (if skIdx ↑k ↑a.1 ↑a.2 < skRank (↑k) (skS c p) then skSign ↑k ↑a.1 ↑a.2 else 0) * ((if skIdx ↑k ↑b.1 ↑b.2 < skRank (↑k) (skS c p) then skSign ↑k ↑b.1 ↑b.2 else 0) * cover c s p k (pos (skIdx ↑k ↑a.1 ↑a.2)) (pos (skIdx ↑k ↑b.1 ↑b.2))) -/ rfl

variable {Run Γ : Type} [Fintype Γ] {P : Par Γ} {d : ℕ → Γ → Label} {ω : Run → Key → Fin nWord} {raw : Run → Raw} {S S' : Set Key} {i : ℕ} {K : ℝ}
  {Q : Γ → Form Vec → ℝ}
include law plan

theorem Dom.random {Y : Run → Fin 2 → Ten Bond} (D : Dom ω P d S p (skR c p) (en (skR c p) (signs c p)) K (fun ρ => view 1 (Y ρ)) Q)
    (hc : c < skTerms) (hs : s < 2) (hp : Fits w c P) (hR : skR c p ≤ opM) (hR' : skR c (p + 1) ≤ opM)
    (hv : ∀ ρ, Valid (skJob c i) (cook (skJob c i) (rndOf (ω ρ))) (raw ρ)) (H : skLeg w c i s p = 1) (N : New S S' (skG w c i s p)) (T : Fin 2 → Tab) :
    Dom ω P d S' (p + 1) (skR c (p + 1)) (en (skR c (p + 1)) (signs c (p + 1))) (K + P.cost opS (skLoss c s p) (label d (p + 1)))
      (fun ρ => view 0 fun n => step (T n) (ten (raw ρ) (skG w c i s p)) (Y ρ n)) fun γ q => Q γ (pull univ (met w c s p (d p γ)) (slice T) q) := by
  obtain ⟨I, -, ⟨rn, fits⟩, lt, model, same, room⟩ := yes H
  --> I : skIn (skJob c i) (skG w c i s p) 0 = 1;  rn : skRandom (skG w c i s p) (skModel c s p) = 1
  --> fits : mxFits (jobOp (skJob c i)) (skModel c s p) (skR c (p + 1)) = 1;  lt : p < skWidth 1
  --> model : skModel c s p ≠ 0
  --> same : ∀ e < 4, ∀ h < 34, ∀ g < 34, skMet w c s p e h g = skMet 1 c s p e h g
  --> room : skPlain (skModel c s p) (skR c (p + 1)) = 1 ∨ skMixed w c (skModel c s p) (skR c (p + 1)) = 1
  obtain ⟨-, -, -, ef, -, cols⟩ := yes rn
  --> ef : opFmt (skG w c i s p) = opFmt (skModel c s p)
  --> cols : ∀ k < fmBlocks (opFmt (skModel c s p)), skRows (skG w c i s p) (skGroup (opFmt (skModel c s p)) k) = skRows (skModel c s p) (skGroup (opFmt (skModel c s p)) k) ∧ opCols (skG w c i s p) k = opCols (skModel c s p) 0 ∧ ∀ i_1 < opCols (skModel c s p) 0, opUnit (skG w c i s p) k i_1 = opUnit (skModel c s p) k 0
  obtain ⟨kind, psd, long⟩ := (plan.2 c hc s hs p lt).resolve_left model
  --> kind : skKind c s p = 1
  obtain ⟨-, legs, sorted, eR, -⟩ := yes kind
  --> legs : fmLegs (opFmt (skModel c s p)) = 34;  sorted : skSorted (opFmt (skModel c s p)) 0 = 1
  --> eR : opCols (skModel c s p) 0 = skR c p
  rw [show met w c s p = met 1 c s p from funext₃ fun e h g => same e e.2 h h.2 g g.2]
  --> ⊢ Dom ω P d S' (p + 1) (skR c (p + 1)) … … … fun γ q => Q γ (pull univ (met 1 c s p (d p γ)) (slice T) q)
  rw [← eR] at D hR
  --> D : Dom ω P d S p (opCols (skModel c s p) 0) (en (opCols (skModel c s p) 0) (signs c p)) K (fun ρ => view 1 (Y ρ)) Q
  --> hR : opCols (skModel c s p) 0 ≤ opM
  have fresh := ef ▸ N.fresh (R := 256) 0 (by omega) hR
  --> fresh : Fresh S S' 256 (range (fmBlocks (opFmt (skModel c s p))) ×ˢ range (opCols (skModel c s p) 0)) fun r c_1 => turn 0 (key (skG w c i s p) c_1.1) r c_1.2
  refine (D.merge _ fun e _ => (gram_met plan one_lt_two hc lt e).pull univ (slice T)).leg fresh _ (skGroup (opFmt (skModel c s p)) ·.2.1)
    (fun r z hz => N.group 0 _ r z (ef ▸ hz))
    (fun y hy => expands law hp rfl room hy (fresh.filter _) fun x => by simpa only [gram_eq] using long y hy x) (yes sorted).2
    (fun m v y => opUnit (skModel c s p) m 0 • ∑ a : Spot, small (opFmt (skModel c s p)) m a.2 y a.1 • slice T a.2 (v a.1))
    (fun k m v => opUnit (skModel c s p) m 0 • ∑ a : Spot, skRow c s p k m a.1 a.2 • slice T a.2 (v a.1))
    (fun ρ r hr => funext fun y => ?_) (fun k y m v => ?_) fun Z k q hq => sum_comm.trans_le (sum_le_sum fun r _ => ?_)
  --> ρ : Run;  r : ℕ;  hr : r < skR c (p + 1);  y : Fin opS
  --> ⊢ view 0 (fun n => …) r y = (∑ m ∈ range (fmBlocks (opFmt (skModel c s p))), ∑ i_1 ∈ range (opCols (skModel c s p) 0), entry (skModel c s p) (skGroup (opFmt (skModel c s p)) m) (fun r c_1 => ↑(ω ρ (turn 0 (key (skG w c i s p) c_1.1) r c_1.2))) r (m, i_1) • fun y => opUnit (skModel c s p) m 0 • ∑ a, small (opFmt (skModel c s p)) m (↑a.2) y a.1 • (slice T a.2) (view 1 (Y ρ) i_1 a.1)) y
  · rw [ten_random (hv ρ) I rn, ef, view_dense _ _ legs (by omega) hR fun k hk j hj => by simp [extra, opUnit, (cols k hk).2.1, hj]]
    simp only [Finset.sum_apply, Pi.smul_apply]
    refine sum_congr rfl fun k hk => sum_congr rfl fun j hj => ?_
    --> k : ℕ;  hk : k ∈ range (fmBlocks (opFmt (skModel c s p)));  j : ℕ
    --> hj : j ∈ range (opCols (skModel c s p) 0)
    --> ⊢ extra (cook (skJob c i) (rndOf (ω ρ))) (skG w c i s p) k r j • ∑ a, small (opFmt (skModel c s p)) k (↑a.2) y a.1 • (slice T a.2) (view 1 (Y ρ) j a.1) = entry (skModel c s p) (skGroup (opFmt (skModel c s p)) k) … r (k, j) • opUnit (skModel c s p) k 0 • ∑ a, small (opFmt (skModel c s p)) k (↑a.2) y a.1 • (slice T a.2) (view 1 (Y ρ) j a.1)
    rw [mem_range] at hk hj
    --> hk : k < fmBlocks (opFmt (skModel c s p));  hj : j < opCols (skModel c s p) 0
    rw [smul_smul, extra_random I rn fits room hr hk hj ((yes sorted).2 k hk)]; /-> ⊢ (entry (skModel c s p) (skGroup (opFmt (skModel c s p)) k) (fun r c_1 => rndOf (ω ρ) (skG w c i s p) c_1.1 r c_1.2) r (k, j) * opUnit (skModel c s p) k 0) • … = (… * opUnit (skModel c s p) k 0) • … -/ rfl
  --> k : Label;  y m : ℕ;  v : Fin opS → Vec
  --> ⊢ ((coord (signs c (p + 1) k) y) fun y => opUnit (skModel c s p) m 0 • ∑ a, small (opFmt (skModel c s p)) m (↑a.2) y a.1 • (slice T a.2) (v a.1)) = if skGroup (opFmt (skModel c s p)) m = y then opUnit (skModel c s p) m 0 • ∑ a, skRow c s p (↑k) m ↑a.1 ↑a.2 • (slice T a.2) (v a.1) else 0
  · simp only [coord_apply, smul_sum, smul_smul, sum_comm (γ := Fin opS), ← sum_smul, mul_left_comm _ (opUnit ..), ← mul_sum, row_eq F kind]
    --> ⊢ ∑ x, (opUnit (skModel c s p) m 0 * if … then skRow c s p (↑k) m ↑x.1 ↑x.2 else 0) • (slice T x.2) (v x.1) = if skGroup (opFmt (skModel c s p)) m = y then ∑ x, (opUnit (skModel c s p) m 0 * skRow c s p (↑k) m ↑x.1 ↑x.2) • (slice T x.2) (v x.1) else 0
    split_ifs <;> simp only [mul_zero, zero_smul, sum_const_zero]
  --> Z : ℕ → Fin opS → Vec;  k : Label;  q : Form Vec;  hq : Pos q;  r : ℕ
  --> x✝ : r ∈ range (opCols (skModel c s p) 0)
  --> ⊢ ∑ x, pair univ (proj (signs c p) (k - x)) (Z r) (pull univ (met 1 c s p x) (slice T) q) ≤ ∑ m ∈ range (fmBlocks (opFmt (skModel c s p))), mxScale (skModel c s p) ^ 2 * (skWt (↑k) (skGroup (opFmt (skModel c s p)) m) * sq2 q (opUnit (skModel c s p) m 0 • ∑ a, skRow c s p (↑k) m ↑a.1 ↑a.2 • (slice T a.2) (Z r a.1)))
  have := (gram_cover F kind k (psd k k.2)).pair univ (fun a => slice T a.2 (Z r a.1)) hq
  --> this : 0 ≤ pair univ (cover c s p k) (fun a => (slice T a.2) (Z r a.1)) q
  simp only [pair, cover, sub_mul, sum_sub_distrib, sub_nonneg] at this
  --> this : ∑ x, ∑ x_1, (∑ e, proj (signs c p) (k - e) x.1 x_1.1 * met 1 c s p e x.2 x_1.2) * (q ((slice T x.2) (Z r x.1))) ((slice T x_1.2) (Z r x_1.1)) ≤ ∑ x, ∑ x_1, (∑ m ∈ range (fmBlocks (opFmt (skModel c s p))), skGain c s p (↑k) m * (skRow c s p (↑k) m ↑x.1 ↑x.2 * skRow c s p (↑k) m ↑x_1.1 ↑x_1.2)) * (q ((slice T x.2) (Z r x.1))) ((slice T x_1.2) (Z r x_1.1))
  refine le_of_eq_of_le ?_ (this.trans_eq ((pair_sum ..).trans (sum_congr rfl fun m _ => ?_)))
  --> ⊢ … = ∑ x, ∑ x_1, (∑ e, proj (signs c p) (k - e) x.1 x_1.1 * met 1 c s p e x.2 x_1.2) * (q ((slice T x.2) (Z r x.1))) ((slice T x_1.2) (Z r x_1.1))
  · flat_sums simp only [pair, pull_apply, Fintype.sum_prod_type, sum_mul, mul_sum, sum_comm (α := Label), sum_comm (γ := Fin 34) (α := Fin opS), mul_assoc]
  --> m : ℕ;  x✝ : m ∈ range (fmBlocks (opFmt (skModel c s p)))
  --> ⊢ skGain c s p (↑k) m * sq2 q (∑ a, …) = mxScale (skModel c s p) ^ 2 * (skWt (↑k) (skGroup (opFmt (skModel c s p)) m) * sq2 q (opUnit (skModel c s p) m 0 • ∑ a, skRow c s p (↑k) m ↑a.1 ↑a.2 • (slice T a.2) (Z r a.1)))
  · simp only [sq2, LinearMap.map_smul₂, map_smul (q _), skGain, smul_eq_mul]; /-> ⊢ mxScale (skModel c s p) ^ 2 * … * opUnit (skModel c s p) m 0 ^ 2 * (q (∑ a, …)) (∑ a, skRow c s p (↑k) m ↑a.1 ↑a.2 • (slice T a.2) (Z r a.1)) = mxScale (skModel c s p) ^ 2 * (skWt (↑k) (skGroup (opFmt (skModel c s p)) m) * (opUnit (skModel c s p) m 0 * (opUnit (skModel c s p) m 0 * (q (∑ a, skRow c s p (↑k) m ↑a.1 ↑a.2 • (slice T a.2) (Z r a.1))) (∑ a, skRow c s p (↑k) m ↑a.1 ↑a.2 • (slice T a.2) (Z r a.1))))) -/ ring

end
end Sketch

end

section -- Sketch.Half



/-! One side of a sketch dominates the sum over its words. -/
namespace Sketch
noncomputable section
set_option maxHeartbeats 200000
open Finset Ops
open Strip (Word nth sweep alt)

variable [Layout] [Ex] [Strip.Wall] [Strip.Mps] [Strip.Move] [Plan] (w c i s : ℕ)

def used (n : ℕ) : Set Key := {z | skOwn w z.1 0 = c ∧ skOwn w z.1 1 = i ∧ skOwn w z.1 2 = s ∧ skOwn w z.1 3 < n}

def tabs (t : ℕ) (n : Fin 2) : Tab := Strip.tab (Strip.stAt (skPow c + n) (skHalf c s n) 1 t)
def item (p : ℕ) (n : Fin 2) : Ten Bond := input (Strip.mpsSide w (skHalf c s n) p)

def exact (e : ℕ → Label) : ℕ → Form Vec → ℝ
  | 0, q => sq2 q (view 0 (fun _ => unit) 0 0)
  | t + 1, q => exact e t (if t % 2 = 0 then q.compl₁₂ (app (tabs c s t) (item w c s (t / 2))) (app (tabs c s t) (item w c s (t / 2)))
      else pull univ (met w c s (t / 2) (e (t / 2))) (slice (tabs c s t)) q)

def ideal (p : ℕ) (l : ℕ → Strip.Leg) : Vec :=
  view 1 (fun n => sweep (tabs c s · n) (alt (item w c s · n) fun t => Pi.single (l t).1 1) (2 * p + 1)) 0 0

lemma ideal_succ (p l) : ideal w c s (p + 1) l = app (tabs c s (2 * p + 2)) (item w c s (p + 1)) (slice (tabs c s (2 * p + 1)) (l p) (ideal w c s p l)) := by
  rw [ideal, ideal, ← view_single, ← view_step]
  --> ⊢ view 1 (fun n => sweep (fun x => tabs c s x n) (alt (fun x => item w c s x n) fun t => Pi.single (↑(l t)) 1) (2 * (p + 1) + 1)) 0 0 = view 1 (fun n => step (tabs c s (2 * p + 2) n) (item w c s (p + 1) n) (step (tabs c s (2 * p + 1) n) (Pi.single (↑(l p)) 1) (sweep (fun x => tabs c s x n) (alt (fun x => item w c s x n) fun t => Pi.single (↑(l t)) 1) (2 * p + 1)))) 0 0
  congr; ext1 n
  --> n : Fin 2
  --> ⊢ sweep (fun x => tabs c s x n) (alt (fun x => item w c s x n) fun t => Pi.single (↑(l t)) 1) (2 * (p + 1) + 1) = step (tabs c s (2 * p + 2) n) (item w c s (p + 1) n) (step (tabs c s (2 * p + 1) n) (Pi.single (↑(l p)) 1) (sweep (fun x => tabs c s x n) (alt (fun x => item w c s x n) fun t => Pi.single (↑(l t)) 1) (2 * p + 1)))
  rw [mul_add, sweep, sweep]
  simp [alt, show (2 * p + 1) / 2 = p by omega]

lemma ideal_congr {p l l'} (e : ∀ t < p, l t = l' t) : ideal w c s p l = ideal w c s p l' := by
  induction p with
  --> e : ∀ t < 0, l t = l' t  ⊢ ideal w c s 0 l = ideal w c s 0 l'
  | zero => rfl
  --> ih : (∀ t < p, l t = l' t) → ideal w c s p l = ideal w c s p l';  e : ∀ t < p + 1, l t = l' t
  --> ⊢ ideal w c s (p + 1) l = ideal w c s (p + 1) l'
  | succ p ih => rw [ideal_succ, ideal_succ, ih fun t h => e t (by omega), e p (by omega)]

def weight (p : ℕ) (e : Fin p → Label) (l l' : Word p) : ℝ := ∏ t : Fin p, met w c s t (e t) (l t) (l' t)

lemma exact_eq (e p q) : exact w c s e (2 * p + 1) q = pair univ (weight w c s p (e ·)) (fun l => ideal w c s p (nth l)) q := by
  induction p generalizing q with
  --> ⊢ exact w c s e (2 * 0 + 1) q = pair univ (weight w c s 0 fun x => e ↑x) (fun l => ideal w c s 0 (nth l)) q
  | zero => simp [exact, pair, sq2, ideal, sweep, view_step, alt, weight]
  | succ p ih =>
    --> ih : ∀ (q : Form Vec), exact w c s e (2 * p + 1) q = pair univ (weight w c s p fun x => e ↑x) (fun l => ideal w c s p (nth l)) q
    --> ⊢ exact w c s e (2 * (p + 1) + 1) q = pair univ (weight w c s (p + 1) fun x => e ↑x) (fun l => ideal w c s (p + 1) (nth l)) q
    have e (l : Word p) h : ideal w c s p (nth (Fin.snoc l h)) = ideal w c s p (nth l) ∧ nth (Fin.snoc l h) p = h :=
      ⟨ideal_congr w c s fun t ht => by simp [nth, ht, ht.le, Fin.snoc], by simp [nth, Fin.snoc]⟩
    --> ⊢ exact w c s e✝ (2 * (p + 1) + 1) q = pair univ (weight w c s (p + 1) fun x => e✝ ↑x) … q
    have sum (f : Word (p + 1) → ℝ) : ∑ l, f l = ∑ l, ∑ h, f (Fin.snoc l h) :=
      ((Fin.snocEquiv _).sum_comp f).symm.trans (Fintype.sum_prod_type_right _)
    rw [mul_add, exact, exact, ih, if_neg (by omega), if_pos (by omega), show (2 * p + 1) / 2 = p by omega,
      show (2 * p + 2 * 1) / 2 = p + 1 by omega]
    --> ⊢ pair univ (weight w c s p fun x => e✝ ↑x) (fun l => ideal w c s p (nth l)) (pull univ (met w c s p (e✝ p)) (slice (tabs c s (2 * p + 1))) (LinearMap.compl₁₂ q (app (tabs c s (2 * p + 2)) (item w c s (p + 1))) (app (tabs c s (2 * p + 2)) (item w c s (p + 1))))) = …
    flat_sums simp only [pair, weight, pull_apply, sum, ideal_succ, e, Fin.prod_univ_castSucc, Fin.snoc_castSucc, Fin.snoc_last, mul_sum, mul_assoc]
    exact sum_congr rfl fun _ _ => sum_comm

variable {w c i s} {Run Γ : Type} [Fintype Γ] {P : Par Γ} {ω : Run → Key → Fin nWord} {raw : Run → Raw}

lemma used_succ (n : ℕ) : used w c i s n ⊆ used w c i s (n + 1) := fun _ ⟨a, b, c, d⟩ => ⟨a, b, c, Nat.lt_succ_of_lt d⟩

lemma new_of_mine {n u : ℕ} (F : LayoutFacts) (H : skMine w c i s n u = 1) : New (used w c i s n) (used w c i s (n + 1)) u :=
  have ⟨a, b, e⟩ := yes H
  ⟨used_succ n, F.M_le.trans_eq (by rw [nField]), b, fun _ _ _ => by simp [used, key, ofNat_field a, e, -Fin.val_ofNat, -Fin.ofNat_eq_cast]⟩

theorem dom_chain (F : LayoutFacts) (law : LawFacts) (plan : PlanFacts) (hc : c < skTerms) (hs : s < 2) (hp : Fits w c P) (sz : skSizes w c = 1)
    (H : skChain w c i s = 1) (hv : ∀ ρ, Valid (skJob c i) (cook (skJob c i) (rndOf (ω ρ))) (raw ρ)) (d) (t : ℕ) (ht : t ≤ 2 * skLen w c i s + 1) :
    Dom ω P d (used w c i s (3 * t)) (t / 2) (skR c (t / 2)) (en (skR c (t / 2)) (signs c (t / 2)))
      (2 * skDust * t + ∑ p ∈ range (t / 2), P.cost opS (skLoss c s p) (label d (p + 1)))
      (fun ρ => view (t % 2) fun n => ten (raw ρ) (skId w c i s t n)) fun γ => exact w c s (d · γ) t := by
  obtain ⟨-, start, hR, items, legs⟩ := yes H
  --> start : ∀ n < 2, skId w c i s 0 n = 0;  hR : ∀ p < skLen w c i s + 1, skR c p ≤ opM
  --> items : ∀ t < 2 * skLen w c i s + 1, ∀ n < 2, skItem w c i s t n = 1
  --> legs : ∀ p < skLen w c i s, skLeg w c i s p = 1
  induction t with
  | zero =>
    --> ht : 0 ≤ 2 * skLen w c i s + 1
    --> ⊢ Dom ω P d (used w c i s (3 * 0)) (0 / 2) (skR c (0 / 2)) (en (skR c (0 / 2)) (signs c (0 / 2))) (2 * skDust * ↑0 + ∑ p ∈ range (0 / 2), …) (fun ρ => view (0 % 2) fun n => ten (raw ρ) (skId w c i s 0 ↑n)) fun γ => exact w c s (fun x => d x γ) 0
    simp only [start _ (Fin.is_lt _), (hv _).ten_input F.ins_pos, F.input_zero, Nat.zero_div, sum_range_zero, Nat.cast_zero, mul_zero, add_zero]
    --> ⊢ Dom ω P d (used w c i s 0) 0 (skR c 0) (en (skR c 0) (signs c 0)) 0 (fun ρ => view (0 % 2) fun n => unit) …
    refine Dom.start (yes sz).2.1 (yes sz).2.2 fun x ne => ?_
    --> x : Fin opS;  ne : x ≠ 0  ⊢ view (0 % 2) (fun n => unit) 0 x = 0
    ext n (_ | l) b <;> simp [view, turn, unit, show 0 ≠ bond x 0 from fun h => ne congr($(h.symm).1)]
  | succ t ih =>
    --> ih : t ≤ 2 * skLen w c i s + 1 → Dom ω P d (used w c i s (3 * t)) (t / 2) (skR c (t / 2)) (en (skR c (t / 2)) (signs c (t / 2))) (2 * skDust * ↑t + ∑ p ∈ range (t / 2), P.cost opS (skLoss c s p) (label d (p + 1))) (fun ρ => view (t % 2) fun n => ten (raw ρ) (skId w c i s t ↑n)) fun γ => exact w c s (fun x => d x γ) t
    --> ht : t + 1 ≤ 2 * skLen w c i s + 1
    --> ⊢ Dom ω P d (used w c i s (3 * (t + 1))) ((t + 1) / 2) (skR c ((t + 1) / 2)) (en (skR c ((t + 1) / 2)) (signs c ((t + 1) / 2))) (2 * skDust * ↑(t + 1) + ∑ p ∈ range ((t + 1) / 2), …) (fun ρ => view ((t + 1) % 2) fun n => ten (raw ρ) (skId w c i s (t + 1) ↑n)) fun γ => exact w c s (fun x => d x γ) (t + 1)
    have H (n : Fin 2) := yes (items t ht n n.2)
    have e ρ (n : Fin 2) : source (ten (raw ρ)) (skId w c i s (t + 1) n) = step (tabs c s t n)
        (if t % 2 = 0 then item w c s (t / 2) n else ten (raw ρ) (skG w c i s (t / 2))) (ten (raw ρ) (skId w c i s t n)) := by
      obtain ⟨I, e1, e2, e3, inp, -⟩ := H n
      --> I : skIn (skJob c i) (skId w c i s (t + 1) ↑n) 0 = 1
      --> e1 : opTab (skId w c i s (t + 1) ↑n) = Strip.stAt (skPow c + ↑n) (skHalf c s ↑n) 1 t
      --> e2 : opY (skId w c i s (t + 1) ↑n) = skId w c i s t ↑n
      --> e3 : opF (skId w c i s (t + 1) ↑n) = if t % 2 = 0 then Strip.mpsSide w (skHalf c s ↑n) (t / 2) else skG w c i s (t / 2)
      --> inp : t % 2 = 1 ∨ opF (skId w c i s (t + 1) ↑n) < opIns
      rw [source, if_pos (yes I).2.2, e1, e2]
      --> ⊢ step (tab (Strip.stAt (skPow c + ↑n) (skHalf c s ↑n) 1 t)) (ten (raw ρ) (opF (skId w c i s (t + 1) ↑n))) (ten (raw ρ) (skId w c i s t ↑n)) = …
      congr 1
      --> ⊢ ten (raw ρ) (opF (skId w c i s (t + 1) ↑n)) = if t % 2 = 0 then item w c s (t / 2) n else ten (raw ρ) (skG w c i s (t / 2))
      split_ifs at e3 ⊢ with h
      --> h : t % 2 = 0;  e3 : opF (skId w c i s (t + 1) ↑n) = Strip.mpsSide w (skHalf c s ↑n) (t / 2)
      --> ⊢ ten (raw ρ) (opF (skId w c i s (t + 1) ↑n)) = item w c s (t / 2) n
      · rw [(hv ρ).ten_input (by omega), e3]; /-> ⊢ input (Strip.mpsSide w (skHalf c s ↑n) (t / 2)) = item w c s (t / 2) n -/ rfl
      --> h : ¬t % 2 = 0;  e3 : opF (skId w c i s (t + 1) ↑n) = skG w c i s (t / 2)
      --> ⊢ ten (raw ρ) (opF (skId w c i s (t + 1) ↑n)) = ten (raw ρ) (skG w c i s (t / 2))
      · rw [e3]
    have le := hR ((t + 1) / 2) (by omega)
    --> le : skR c ((t + 1) / 2) ≤ opM
    have D : Dom ω P d (used w c i s (3 * t + 1)) ((t + 1) / 2) (skR c ((t + 1) / 2)) (en (skR c ((t + 1) / 2)) (signs c ((t + 1) / 2)))
        (2 * skDust * t + ∑ p ∈ range ((t + 1) / 2), P.cost opS (skLoss c s p) (label d (p + 1)))
        (fun ρ => view ((t + 1) % 2) fun n => source (ten (raw ρ)) (skId w c i s (t + 1) n)) fun γ q => exact w c s (d · γ) (t + 1) q := by
      specialize ih (by omega)
      --> ih : Dom ω P d (used w c i s (3 * t)) (t / 2) (skR c (t / 2)) (en (skR c (t / 2)) (signs c (t / 2))) (2 * skDust * ↑t + ∑ p ∈ range (t / 2), P.cost opS (skLoss c s p) (label d (p + 1))) (fun ρ => view (t % 2) fun n => ten (raw ρ) (skId w c i s t ↑n)) fun γ => exact w c s (fun x => d x γ) t
      obtain ⟨a, b, d⟩ | ⟨a, b, d, g⟩ : t % 2 = 0 ∧ (t + 1) % 2 = 1 ∧ (t + 1) / 2 = t / 2 ∨
        t % 2 = 1 ∧ (t + 1) % 2 = 0 ∧ (t + 1) / 2 = t / 2 + 1 ∧ 2 * (t / 2) + 1 = t := by omega
      --> ⊢ Dom ω P d✝ (used w c i s (3 * t + 1)) ((t + 1) / 2) (skR c ((t + 1) / 2)) … (2 * skDust * ↑t + ∑ p ∈ range ((t + 1) / 2), P.cost opS (skLoss c s p) (label d✝ (p + 1))) … fun γ q => exact w c s (fun x => d✝ x γ) (t + 1) q
      all_goals simp only [e, exact, a, b, d, if_true, one_ne_zero, if_false] at ih le ⊢
      --> ih : Dom ω P d✝ (used w c i s (3 * t)) (t / 2) (skR c (t / 2)) … … (fun ρ => view 0 …) …
      --> le : skR c (t / 2) ≤ opM  ⊢ (long)
      · exact (ih.lin _).congr (used_succ _) le_rfl (funext₃ fun _ _ _ => view_step ..).symm fun _ _ => rfl
      --> a : t % 2 = 1;  b : (t + 1) % 2 = 0;  d : (t + 1) / 2 = t / 2 + 1;  g : 2 * (t / 2) + 1 = t
      --> ih : Dom ω P d✝ (used w c i s (3 * t)) (t / 2) (skR c (t / 2)) … … (fun ρ => view 1 …) …
      --> le : skR c (t / 2 + 1) ≤ opM  ⊢ (long)
      · have L := legs (t / 2) (by omega)
        --> L : skLeg w c i s (t / 2) = 1  ⊢ (long)
        have N := new_of_mine F (yes L).2.1
        --> N : New (used w c i s (3 * (2 * (t / 2) + 1))) (used w c i s (3 * (2 * (t / 2) + 1) + 1)) (skG w c i s (t / 2))
        --> ⊢ (long)
        rw [g] at N
        --> N : New (used w c i s (3 * t)) (used w c i s (3 * t + 1)) (skG w c i s (t / 2))  ⊢ (long)
        rw [sum_range_succ, ← add_assoc]
        exact ih.random F law plan hc hs hp (hR _ (by omega)) le hv L N _
    have ⟨I0, _, _, _, _, N0, H0⟩ := H 0
    --> I0 : skIn (skJob c i) (skId w c i s (t + 1) ↑0) 0 = 1
    --> left✝³ : opTab (skId w c i s (t + 1) ↑0) = Strip.stAt (skPow c + ↑0) (skHalf c s ↑0) 1 t
    --> left✝² : opY (skId w c i s (t + 1) ↑0) = skId w c i s t ↑0
    --> left✝¹ : opF (skId w c i s (t + 1) ↑0) = if t % 2 = 0 then Strip.mpsSide w (skHalf c s ↑0) (t / 2) else skG w c i s (t / 2)
    --> left✝ : t % 2 = 1 ∨ opF (skId w c i s (t + 1) ↑0) < opIns
    --> N0 : skMine w c i s (3 * t + 1 + ↑0) (skId w c i s (t + 1) ↑0) = 1
    --> H0 : skExact (skId w c i s (t + 1) ↑0) = 1 ∨ skMode (skId w c i s (t + 1) ↑0) = (t + 1) % 2 + 1 ∧ skNoise (skId w c i s (t + 1) ↑0) = 1 ∧ skRoom w c (skBits (skId w c i s (t + 1) ↑0)) (skId w c i s (t + 1) ↑0) (skR c ((t + 1) / 2)) = 1
    have ⟨I1, _, _, _, _, N1, H1⟩ := H 1
    --> I1 : skIn (skJob c i) (skId w c i s (t + 1) ↑1) 0 = 1
    --> left✝³ : opTab (skId w c i s (t + 1) ↑1) = Strip.stAt (skPow c + ↑1) (skHalf c s ↑1) 1 t
    --> left✝² : opY (skId w c i s (t + 1) ↑1) = skId w c i s t ↑1
    --> left✝¹ : opF (skId w c i s (t + 1) ↑1) = if t % 2 = 0 then Strip.mpsSide w (skHalf c s ↑1) (t / 2) else skG w c i s (t / 2)
    --> left✝ : t % 2 = 1 ∨ opF (skId w c i s (t + 1) ↑1) < opIns
    --> N1 : skMine w c i s (3 * t + 1 + ↑1) (skId w c i s (t + 1) ↑1) = 1
    --> H1 : skExact (skId w c i s (t + 1) ↑1) = 1 ∨ skMode (skId w c i s (t + 1) ↑1) = (t + 1) % 2 + 1 ∧ skNoise (skId w c i s (t + 1) ↑1) = 1 ∧ skRoom w c (skBits (skId w c i s (t + 1) ↑1)) (skId w c i s (t + 1) ↑1) (skR c ((t + 1) / 2)) = 1
    exact ((D.round law hp le F hv I0 (new_of_mine F N0) H0 0 fun _ => rfl).round law hp le F hv I1 (new_of_mine F N1) H1 1 fun _ => rfl).congr
      subset_rfl (by rw [Nat.cast_succ t]; linarith only) (funext fun _ => congrArg _ (funext (Fin.forall_fin_two.2 ⟨rfl, rfl⟩))) fun _ _ => rfl

end
end Sketch

end

section -- Sketch.Test



/-! What test.txt computes. -/
namespace Sketch
noncomputable section
set_option maxHeartbeats 200000
open Finset Ops
open Strip (skWidth)

variable [Layout] [Ex] [Strip.Wall] [Strip.Mps] [Strip.Move] [Plan] (w c i : ℕ)

def result (job : ℕ) (T : ℕ → Blocks) : ℝ := letI : Test := ⟨job, T⟩; skResult
def odds (T : ℕ → Blocks) : ℝ := letI : Test := ⟨skJob c i, T⟩; skOdds w c i

abbrev Labels := Fin (skWidth w) → Label
def path (s u : ℕ) (γ : Labels w) : Label := if h : skSite w s u < skWidth w then γ ⟨_, h⟩ else 0
def toll (P : Par (Labels w)) (s p : ℕ) : ℝ := P.cost opS (skLoss c s p) (label (path w s) (p + 1))

def middle (p : ℕ) (e : Label) : Form (ℕ → ℝ) := pull univ (met w c 0 p e) (.proj ·.1) (.mul ℝ ℝ)
def across (s p k e l : ℕ) : ℕ := ((if s = 0 then k else l) + if p = skLen w c i s then e else 0) % 4
def judged (f : ℕ → ℕ → ℝ) : ℝ := ∑ s ∈ range 2, ∑ p ∈ range (skWidth w), if skJudge w c s p = i then f s p else 0

def seen (Z : Label → Label → Label → ℝ) (s p y : ℕ) : ℝ :=
  ∑ k : Label, ∑ e : Label, ∑ l : Label, if skClass (across w c i s p k e l) = y then Z k e l else 0

def score (Z : Label → Label → Label → ℝ) : ℝ :=
  skQuota w c i - judged w c i fun s p => skValue w c s p (seen w c i Z s p 0) (seen w c i Z s p 1) (seen w c i Z s p 2)

variable {w c i} {u R R' : ℕ}

lemma sum_meet (F : LayoutFacts) (l : u < opT) (legs : fmLegs (opFmt u) = 34) (hR : R ≤ opM) (hR' : R' ≤ opM)
    (h g : Fin 34) (x z : Fin opS) (A : ℕ → ℕ → ℝ) (M : Blocks) :
    letI f := opFmt u; letI a := fmAt f h x; letI b := fmAt f g z
    ∑ d ∈ range (skCount f h x), fmVal (a + d) * ∑ e ∈ range (skCount f g z), fmVal (b + e) *
      (A (fmRow (a + d)) (fmRow (b + e)) * ∑ r ∈ range R, ∑ j ∈ range R', M (fmBlk (a + d)) r j * M (fmBlk (b + e)) r j)
    = ∑ t ∈ range R ×ˢ range R', ∑ y : Fin opS × Fin opS, A y.1 y.2 * (dense f M h (bond y.1 t.1) (bond x t.2) * dense f M g (bond y.2 t.1) (bond z t.2)) := by
  have col (h : Fin 34) := F.sum_small l (h.2.trans_eq legs.symm)
  --> col : ∀ (h : Fin 34) (x : Fin opS) (g : ℕ → ℕ → ℝ), ∑ y, ∑ k ∈ range (fmBlocks (opFmt u)), small (opFmt u) k (↑h) y x * g (↑y) k = ∑ n ∈ range (fmAt (opFmt u) (↑h) (↑x + 1) - fmAt (opFmt u) ↑h ↑x), fmVal (fmAt (opFmt u) ↑h ↑x + n) * g (fmRow (fmAt (opFmt u) ↑h ↑x + n)) (fmBlk (fmAt (opFmt u) ↑h ↑x + n))
  simp only [← sum_product' (range R), mul_sum (_ ×ˢ _), sum_comm (t := _ ×ˢ _)]
  --> ⊢ ∑ y ∈ range R ×ˢ range R', ∑ x_1 ∈ range (skCount (opFmt u) ↑h ↑x), fmVal (fmAt (opFmt u) ↑h ↑x + x_1) * ∑ x_2 ∈ range (skCount (opFmt u) ↑g ↑z), fmVal (fmAt (opFmt u) ↑g ↑z + x_2) * (A (fmRow (fmAt (opFmt u) ↑h ↑x + x_1)) (fmRow (fmAt (opFmt u) ↑g ↑z + x_2)) * (M (fmBlk (fmAt (opFmt u) ↑h ↑x + x_1)) y.1 y.2 * M (fmBlk (fmAt (opFmt u) ↑g ↑z + x_2)) y.1 y.2)) = …
  refine sum_congr rfl fun ⟨r, j⟩ ht => ?_
  --> x✝ : ℕ × ℕ;  r j : ℕ;  ht : (r, j) ∈ range R ×ˢ range R'
  --> ⊢ ∑ x_1 ∈ range (skCount (opFmt u) ↑h ↑x), fmVal (fmAt (opFmt u) ↑h ↑x + x_1) * ∑ x_2 ∈ range (skCount (opFmt u) ↑g ↑z), fmVal (fmAt (opFmt u) ↑g ↑z + x_2) * (… * (M … (r, j).1 (r, j).2 * M … (r, j).1 (r, j).2)) = ∑ y, A ↑y.1 ↑y.2 * (dense (opFmt u) M (↑h) (bond y.1 (r, j).1) (bond x (r, j).2) * dense (opFmt u) M (↑g) (bond y.2 (r, j).1) (bond z (r, j).2))
  simp only [mem_product, mem_range] at ht
  --> ht : r < R ∧ j < R'
  refine (col h x fun y m => ∑ e ∈ _, fmVal (_ + e) * (A y (fmRow (_ + e)) * (M m r j * M (fmBlk (_ + e)) r j))).symm.trans ?_
  --> ⊢ ∑ y, ∑ k ∈ range (fmBlocks (opFmt u)), small (opFmt u) k (↑h) y x * ∑ e ∈ range (skCount (opFmt u) ↑g ↑z), fmVal (fmAt (opFmt u) ↑g ↑z + e) * (A (↑y) (fmRow (fmAt (opFmt u) ↑g ↑z + e)) * (M k r j * M (fmBlk (fmAt (opFmt u) ↑g ↑z + e)) r j)) = …
  simp only [skCount, ← fun y m => col g z fun y' n => A y y' * (M m r j * M n r j), dense_bond _ _ _ (ht.1.trans_le hR) (ht.2.trans_le hR'), sum_mul]
  --> ⊢ ∑ x_1, ∑ x_2 ∈ range (fmBlocks (opFmt u)), small (opFmt u) x_2 (↑h) x_1 x * ∑ y, ∑ k ∈ range (fmBlocks (opFmt u)), small (opFmt u) k (↑g) y z * (A ↑x_1 ↑y * (M x_2 r j * M k r j)) = ∑ x_1, A ↑x_1.1 ↑x_1.2 * ∑ i ∈ range (fmBlocks (opFmt u)), small (opFmt u) i (↑h) x_1.1 x * M i r j * ∑ k ∈ range (fmBlocks (opFmt u)), small (opFmt u) k (↑g) x_1.2 z * M k r j
  flat_sums simp only [mul_sum, Fintype.sum_prod_type, sum_comm (γ := ℕ) (α := Fin opS)]
  --> ⊢ ∑ x_1, ∑ y, ∑ x_2 ∈ range (fmBlocks (opFmt u)), ∑ i ∈ range (fmBlocks (opFmt u)), small (opFmt u) x_2 (↑h) x_1 x * (small (opFmt u) i (↑g) y z * (A ↑x_1 ↑y * (M x_2 r j * M i r j))) = ∑ x_1, ∑ y, ∑ i ∈ range (fmBlocks (opFmt u)), ∑ i_1 ∈ range (fmBlocks (opFmt u)), A ↑x_1 ↑y * (small (opFmt u) i (↑h) x_1 x * M i r j * (small (opFmt u) i_1 (↑g) y z * M i_1 r j))
  congr! 4; /-> a✝³ : x✝³ ∈ univ;  a✝² : x✝² ∈ univ;  a✝¹ : x✝¹ ∈ range (fmBlocks (opFmt u));  a✝ : x✝ ∈ range (fmBlocks (opFmt u))  ⊢ small (opFmt u) x✝¹ (↑h) x✝³ x * (small (opFmt u) x✝ (↑g) x✝² z * (A ↑x✝³ ↑x✝² * (M x✝¹ r j * M x✝ r j))) = A ↑x✝³ ↑x✝² * (small (opFmt u) x✝¹ (↑h) x✝³ x * M x✝¹ r j * (small (opFmt u) x✝ (↑g) x✝² z * M x✝ r j)) -/ ring

lemma odds_eq (F : LayoutFacts) (H : skSketch w c i = 1) (raw : Raw) :
    letI a := skLen w c i 0; letI b := skLen w c i 1; letI D := ten raw (skOut w c i 1) - ten raw (skOut w c i 0)
    odds w c i (kept raw) = Real.exp (score w c i fun k e l => ∑ r ∈ range (skR c a), ∑ y, ∑ y', proj (signs c a) k y y' *
      ∑ j ∈ range (skR c b), ∑ x, ∑ z, proj (signs c b) l x z * middle w c a e (D · (bond y r) (bond x j)) (D · (bond y' r) (bond z j))) := by
  obtain ⟨⟨job, -⟩, -, -, ef, legs, chain, out⟩ := yes H
  --> job : skJob c i < opJobs;  ef : opFmt (skOut w c i 1) = opFmt (skOut w c i 0)
  --> legs : fmLegs (opFmt (skOut w c i 0)) = 34;  chain : ∀ s < 2, skChain w c i s = 1
  --> out : ∀ n < 2, skEnd w c i n = 1
  have hR s hs := (yes (chain s hs)).2.2.1 _ (lt_add_one _)
  --> hR : ∀ s < 2, skR c (skLen w c i s) ≤ opM
  have sub (u v m r j) : kept raw u m r j - kept raw v m r j = (kept raw u - kept raw v) m r j := rfl
  have memo (p q : Prop) [Decidable p] [Decidable q] (s t) (f g : ℕ → ℕ → ℝ) : letI x := ∑ r ∈ s, ∑ j ∈ t, f r j * g r j
      (if p then if p then x else 0 else if q then if q then ∑ r ∈ s, ∑ j ∈ t, g r j * f r j else 0 else x) = x := by simp +contextual [mul_comm (g ..)]
  have empty (n s) (f : ℕ → ℝ) (g : ℕ → ℕ → ℝ) : letI x := ∑ z ∈ s, f z * ∑ d ∈ range n, g z d; (if n = 0 then 0 else x) = x := by simp +contextual
  rw [ten, ten, ef, ← dense_sub]
  flat_sums simp only [odds, skOdds, skip, memo, empty, short, vfGet, sub]
  flat_sums simp only [sum_range (n := 4), sum_range (n := 34), sum_range (n := opS),
    sum_meet F (F.lt_T job (yes (yes (out 0 two_pos)).1).2.1) legs (hR 0 two_pos) (hR 1 one_lt_two)]
  refine congrArg (fun Z => (score w c i Z).exp) (funext₃ fun k e l => ?_)
  --> k e l : Fin 4  ⊢ (long)
  flat_sums simp only [middle, pull_apply, mul_sum, sum_comm (γ := Fin _) (α := _ × _), sum_comm (γ := Fin _) (α := ℕ), sum_comm (γ := Fin 34) (α := Fin opS)]
  flat_sums simp only [sum_product, Fintype.sum_prod_type, mul_left_comm _ (skProj _ k ..), mul_left_comm (skPart ..) (skProj ..)]
  rfl

lemma score_le {P : Par (Labels w)} (hp : Fits w c P) (H : skSketch w c i = 1) (S : ∀ s < 2, ∀ p < skWidth w, skSeen w c s p = 1)
    (Z : Label → Label → Label → ℝ) (x : Labels w → ℝ) (hx : ∀ γ, 0 ≤ x γ) (le : ∀ j k,
      ∑ γ with (path w 0 (skLen w c i 0) γ, label (path w 1) (skLen w c i 1) γ) = j ∧ label (path w 0) (skLen w c i 0) γ = k, P.m γ * x γ ≤ Z k j.1 j.2) :
    score w c i Z ≤ skQuota w c i - judged w c i (fun s p => skUsers w c s p * toll w c P s p) + P.Ψ x := by
  obtain ⟨-, len, one, -⟩ := yes H
  --> len : skLen w c i 0 + 1 + skLen w c i 1 = skWidth w
  --> one : (∑ s ∈ range 2, ∑ p ∈ range (skWidth w), if skJudge w c s p = i then skShare w c s p else 0) = 1
  rw [sub_add, ← one_mul (P.Ψ x), ← one]
  --> ⊢ score w c i Z ≤ skQuota w c i - ((judged w c i …) - (∑ s ∈ range 2, ∑ p ∈ range (skWidth w), if skJudge w c s p = i then skShare w c s p else 0) * P.Ψ x)
  simp only [judged, sum_mul, ← sum_sub_distrib]
  --> ⊢ score w c i Z ≤ skQuota w c i - ∑ x_1 ∈ range 2, ∑ x_2 ∈ range (skWidth w), ((if skJudge w c x_1 x_2 = i then ↑(skUsers w c x_1 x_2) * toll w c P x_1 x_2 else 0) - (if skJudge w c x_1 x_2 = i then skShare w c x_1 x_2 else 0) * P.Ψ x)
  refine sub_le_sub_left (sum_le_sum fun s hs => sum_le_sum fun p lt => ?_) _
  --> s : ℕ;  hs : s ∈ range 2;  p : ℕ;  lt : p ∈ range (skWidth w)
  --> ⊢ (if skJudge w c s p = i then ↑(skUsers w c s p) * toll w c P s p else 0) - (if skJudge w c s p = i then skShare w c s p else 0) * P.Ψ x ≤ if skJudge w c s p = i then (fun s p => skValue w c s p (seen w c i Z s p 0) (seen w c i Z s p 1) (seen w c i Z s p 2)) s p else 0
  rw [mem_range] at hs lt
  --> hs : s < 2;  lt : p < skWidth w
  --> ⊢ (fun x_1 => (if skJudge w c s x_1 = i then ↑(skUsers w c s x_1) * toll w c P s x_1 else 0) - (if skJudge w c s x_1 = i then skShare w c s x_1 else 0) * P.Ψ x) p ≤ (fun p => …) p
  dsimp only
  --> ⊢ (if skJudge w c s p = i then ↑(skUsers w c s p) * toll w c P s p else 0) - (if skJudge w c s p = i then skShare w c s p else 0) * P.Ψ x ≤ if skJudge w c s p = i then … else 0
  split_ifs with e
  swap; /-> e : ¬skJudge w c s p = i  ⊢ 0 - 0 * P.Ψ x ≤ 0 -/ · simp
  --> e : skJudge w c s p = i  ⊢ ↑(skUsers w c s p) * toll w c P s p - skShare w c s p * P.Ψ x ≤ …
  obtain ⟨-, pos, cut⟩ := yes (S s hs p lt)
  --> pos : 0 ≤ skShare w c s p
  --> cut : skShare w c s p = 0 ∨ p + 1 = skLen w c (skJudge w c s p) s ∨ p = skLen w c (skJudge w c s p) s
  let z y := if y = 0 then seen w c i Z s p 0 else if y = 1 then seen w c i Z s p 1 else seen w c i Z s p 2
  simp only [skValue, hp.1, hp.2.1]
  refine P.value opS (skLoss c s p) z (fun y j => P.ε + 4 * |z y| / (2 * j + 1 : ℕ)) hx pos (fun _ _ => by positivity [P.pos.2.1]) fun y hy => ?_
  --> y : ℕ;  hy : y < 3
  --> ⊢ skShare w c s p * ∑ γ with skClass ↑(label (path w s) (p + 1) γ) = y, P.m γ * x γ ≤ skShare w c s p * z y
  obtain h | cut := e ▸ cut
  --> h : skShare w c s p = 0
  · rw [h, zero_mul, zero_mul]
  --> cut : p + 1 = skLen w c i s ∨ p = skLen w c i s
  have e γ : label (path w s) (p + 1) γ =
      across w c i s p (label (path w 0) (skLen w c i 0) γ) (path w 0 (skLen w c i 0) γ) (label (path w 1) (skLen w c i 1) γ) := by
    have : path w 1 (skLen w c i 1) = path w 0 (skLen w c i 0) := congrArg (path w 0) (show _ - _ = _ by omega)
    have succ d p : label d (p + 1) γ = label d p γ + d p γ := sum_range_succ ..
    obtain h | rfl := cut <;> interval_cases s
    --> hs : 0 < 2;  e : skJudge w c 0 p = i;  pos : 0 ≤ skShare w c 0 p
    --> cut : skShare w c 0 p = 0 ∨ p + 1 = skLen w c (skJudge w c 0 p) 0 ∨ p = skLen w c (skJudge w c 0 p) 0
    --> h : p + 1 = skLen w c i 0
    --> ⊢ ↑(label (path w 0) (p + 1) γ) = across w c i 0 p … ↑(path w 0 (skLen w c i 0) γ) …
    iterate 2 simp [across, ← h, Nat.mod_eq_of_lt]
    --> hs : 0 < 2;  lt : skLen w c i 0 < skWidth w;  e : skJudge w c 0 (skLen w c i 0) = i
    --> pos : 0 ≤ skShare w c 0 (skLen w c i 0)
    --> cut : skShare w c 0 (skLen w c i 0) = 0 ∨ skLen w c i 0 + 1 = skLen w c (skJudge w c 0 (skLen w c i 0)) 0 ∨ skLen w c i 0 = skLen w c (skJudge w c 0 (skLen w c i 0)) 0
    --> ⊢ ↑(label (path w 0) (skLen w c i 0 + 1) γ) = across w c i 0 (skLen w c i 0) … ↑(path w 0 (skLen w c i 0) γ) …
    all_goals simp [across, succ, Fin.val_add, this]
  rw [show z y = seen w c i Z s p y by interval_cases y <;> rfl]
  --> ⊢ … ≤ skShare w c s p * seen w c i Z s p y
  replace le := sum_le_sum (s := {t : Label × Label × Label | skClass (across w c i s p t.1 t.2.1 t.2.2) = y}) fun t _ => le t.2 t.1
  --> le : ∑ i_1 with skClass (across w c i s p ↑i_1.1 ↑i_1.2.1 ↑i_1.2.2) = y, ∑ γ with … = i_1.2 ∧ label (path w 0) (skLen w c i 0) γ = i_1.1, P.m γ * x γ ≤ ∑ i with skClass (across w c i s p ↑i.1 ↑i.2.1 ↑i.2.2) = y, Z i.1 i.2.1 i.2.2
  simp only [and_comm (a := (_, _) = _), ← Prod.ext_iff (x := (_, _, _)), sum_fiberwise_eq_sum_filter, mem_filter_univ, ← e] at le
  --> le : ∑ x_1 with skClass ↑(label (path w s) (p + 1) x_1) = y, P.m x_1 * x x_1 ≤ …
  exact mul_le_mul_of_nonneg_left (le.trans_eq (by simp only [sum_filter, Fintype.sum_prod_type, seen])) pos

/-- Each leg of each replica is paid for once. -/
lemma sum_judged (H : ∀ i < skReps c, skSketch w c i = 1) (S : ∀ s < 2, ∀ p < skWidth w, skSeen w c s p = 1) (f : ℕ → ℕ → ℝ) :
    ∑ i ∈ range (skReps c), judged w c i (fun s p => skUsers w c s p * f s p) = ∑ i ∈ range (skReps c), ∑ s ∈ range 2, ∑ p ∈ range (skLen w c i s), f s p := by
  refine sum_comm.trans (.trans (sum_congr rfl fun s hs => ?_) sum_comm)
  --> s : ℕ;  hs : s ∈ range 2
  --> ⊢ (∑ x ∈ range (skReps c), ∑ p ∈ range (skWidth w), if skJudge w c s p = x then (fun s p => ↑(skUsers w c s p) * f s p) s p else 0) = ∑ y ∈ range (skReps c), ∑ p ∈ range (skLen w c y s), f s p
  rw [mem_range] at hs
  --> hs : s < 2
  rw [sum_comm, sum_congr rfl fun p hp => sum_ite_eq_of_mem _ _ _ (mem_range.2 (yes (S s hs p (mem_range.1 hp))).1)]
  --> ⊢ ∑ p ∈ range (skWidth w), … = …
  simp only [skUsers, Nat.cast_sum, sum_mul, Nat.cast_ite, Nat.cast_one, Nat.cast_zero, boole_mul]
  --> ⊢ (∑ x ∈ range (skWidth w), ∑ x_1 ∈ range (skReps c), if x < skLen w c x_1 s then f s x else 0) = …
  refine sum_comm.trans (sum_congr rfl fun i hi => (sum_filter ..).symm.trans (sum_congr ?_ fun _ _ => rfl))
  --> i : ℕ;  hi : i ∈ range (skReps c)
  --> ⊢ {a ∈ range (skWidth w) | a < skLen w c i s} = range (skLen w c i s)
  have := (yes (H i (mem_range.1 hi))).2.1
  --> this : skLen w c i 0 + 1 + skLen w c i 1 = skWidth w
  ext; /-> ⊢ a✝ ∈ {a ∈ range (skWidth w) | a < skLen w c i s} ↔ a✝ ∈ range (skLen w c i s) -/ interval_cases s <;> simp <;> omega

lemma le_odds (T : ℕ → ℕ → Blocks) (hw : w < 2) (hc : c < skTerms) (S : ∀ i < skReps c, skSketch w c i = 1) :
    |∏ job ∈ jobs skBatch c, result job (T job)| ≤ ∏ i ∈ range (skReps c), odds w c i (T (skJob c i)) := by
  rw [abs_prod, ← prod_fiberwise_of_maps_to (t := jobs skBatch c) fun i hi => mem_filter.2 ((yes (S i (mem_range.1 hi))).1.imp_left mem_range.2)]
  --> ⊢ ∏ x ∈ jobs skBatch c, |result x (T x)| ≤ ∏ j ∈ jobs skBatch c, ∏ i ∈ range (skReps c) with skJob c i = j, odds w c i (T (skJob c i))
  refine prod_le_prod (fun _ _ => abs_nonneg _) fun job hj => ?_
  --> job : ℕ;  hj : job ∈ jobs skBatch c
  --> ⊢ |result job (T job)| ≤ ∏ i ∈ range (skReps c) with skJob c i = job, odds w c i (T (skJob c i))
  let _ : Test := ⟨job, T job⟩
  refine le_of_le_of_eq (b := skEvidence w c) ?_ ((prod_congr rfl fun i _ => ite_congr rfl (fun e : skJob c i = job => by subst e; rfl) fun _ => rfl).trans (prod_filter ..).symm)
  --> ⊢ |result job (T job)| ≤ skEvidence w c
  have pos w : 0 ≤ skEvidence w c := prod_nonneg fun _ _ => ite_nonneg (Real.exp_nonneg _) zero_le_one
  rw [result, skResult, show skBatch Test.job = c from (mem_filter.1 hj).2, if_pos hc, abs_of_nonneg (le_min (pos _) (pos _))]
  --> ⊢ min (skEvidence 0 c) (skEvidence 1 c) ≤ skEvidence w c
  interval_cases w
  --> hw : 0 < 2;  S : ∀ i < skReps c, skSketch 0 c i = 1
  --> ⊢ min (skEvidence 0 c) (skEvidence 1 c) ≤ skEvidence 0 c
  exacts [min_le_left .., min_le_right ..]

end
end Sketch

end

section -- Sketch.Main




/-! If the sketches pass their test with probability above `opLevel`, the residual is small. -/
namespace Sketch
noncomputable section
set_option maxHeartbeats 200000
open Finset Ops Real
open Strip (skWidth nth)
open scoped Matrix

variable [Layout] [Ex] [Strip.Wall] [Strip.Mps] [Strip.Move] [Plan] (w c : ℕ)

/-- `‖𝕋^a d‖²` for term `c` of width `w`. -/
def truth : ℝ := Strip.nrm (fun p => Strip.mat (skMetric w c p)) (Strip.𝕋 _ ^ skPow c *ᵥ Strip.resid _ (Strip.trial w))

def piece (γ : Labels w) : ℝ := Strip.nrm (fun p => met w c 0 p (path w 0 p γ)) (Strip.𝕋 _ ^ skPow c *ᵥ Strip.resid _ (Strip.trial w))

def times (T : Tab) : (ℕ → Bond → ℝ) →ₗ[ℝ] (ℕ → Bond → ℝ) →ₗ[ℝ] ℕ → ℝ := by
  refine .mk₂ ℝ (fun v v' o => ∑ h ∈ range T.nh, ∑ l ∈ range T.nl, coef T h l o * (v h ⬝ᵥ v' l)) ?_ ?_ ?_ ?_ <;>
    (intros; ext; simp [mul_add, sum_add_distrib, mul_sum, mul_left_comm])

def bend (s : ℕ) (n : Fin 2) : Vec →ₗ[ℝ] ℕ → Bond → ℝ := if skHalf c s n = 0 then .proj n else
  .pi fun o => .pi fun b => .proj o ∘ₗ (times (Strip.tab (12 * (skPow c + n) + 9))).flip (input Strip.mpsC0 · b) ∘ₗ .proj n

def turned (s n : ℕ) (Y : Ten Bond) : Ten Bond :=
  if skHalf c s n = 0 then fun o => (Y o)ᵀ else step (Strip.tab (12 * (skPow c + n) + 9)) (fun o => (Y o)ᵀ) (input Strip.mpsC0)

def join (n : Fin 2) : Vec →ₗ[ℝ] Vec →ₗ[ℝ] ℕ → ℝ := (times (Strip.tab (Strip.stMid (skPow c + n) 1))).compl₁₂ (bend c 0 n) (bend c 1 n)

lemma join_view (n : Fin 2) (Y Y' : Fin 2 → Ten Bond) (j y i x) : join c n (view 1 Y j y) (view 1 Y' i x) = fun o =>
    step (Strip.tab (Strip.stMid (skPow c + n) 1)) (turned c 0 n (Y n)) (turned c 1 n (Y' n)) o (bond y j) (bond x i) := by
  have e s Y i x : (turned c s n (Y n) · (bond x i)) = bend c s n (view 1 Y i x) := by
    unfold bend turned; split_ifs
    --> h✝ : skHalf c s ↑n = 0
    --> ⊢ (fun x_1 => (fun o => (Y n o)ᵀ) x_1 (bond x i)) = (LinearMap.proj n) (view 1 Y i x)
    · rfl
    --> h✝ : ¬skHalf c s ↑n = 0
    --> ⊢ (fun x_1 => step (Strip.tab (12 * (skPow c + ↑n) + 9)) (fun o => (Y n o)ᵀ) (input Strip.mpsC0) x_1 (bond x i)) = (LinearMap.pi fun o => LinearMap.pi fun b => LinearMap.proj o ∘ₗ ((times (Strip.tab (12 * (skPow c + ↑n) + 9))).flip fun x => input Strip.mpsC0 x b) ∘ₗ LinearMap.proj n) (view 1 Y i x)
    · ext; rw [step_entry]; /-> x✝ : Bond  ⊢ ∑ h ∈ range ….nh, ∑ l ∈ range ….nl, coef (Strip.tab (12 * (skPow c + ↑n) + 9)) h l x✝¹ * (Y n h)ᵀ (bond x i) ⬝ᵥ input Strip.mpsC0 l x✝ = (LinearMap.pi fun o => LinearMap.pi fun b => LinearMap.proj o ∘ₗ ((times (Strip.tab (12 * (skPow c + ↑n) + 9))).flip fun x => input Strip.mpsC0 x b) ∘ₗ LinearMap.proj n) (view 1 Y i x) x✝¹ x✝ -/ rfl
  ext; rw [step_entry, join, LinearMap.compl₁₂_apply, ← e, ← e]; /-> ⊢ ((times …) fun x => turned c 0 (↑n) (Y n) x (bond y j)) (fun x_1 => turned c 1 (↑n) (Y' n) x_1 (bond x i)) x✝ = ∑ h ∈ range (Strip.tab (Strip.stMid (skPow c + ↑n) 1)).nh, ∑ l ∈ range (Strip.tab (Strip.stMid (skPow c + ↑n) 1)).nl, coef (Strip.tab (Strip.stMid (skPow c + ↑n) 1)) h l x✝ * turned c 0 (↑n) (Y n) h (bond y j) ⬝ᵥ turned c 1 (↑n) (Y' n) l (bond x i) -/ rfl

variable {w c} {i n : ℕ}

lemma ten_out {rnd : Rnd} {raw : Raw} (hv : Valid (skJob c i) rnd raw) (H : skEnd w c i n = 1) :
    letI X s := turned c s n (ten raw (skId w c i s (2 * skLen w c i s + 1) n))
    ten raw (skOut w c i n) = step (Strip.tab (Strip.stMid (skPow c + n) 1)) (X 0) (X 1) := by
  obtain ⟨I, E, e, a, b⟩ := yes H
  --> I : skIn (skJob c i) (skOut w c i n) 0 = 1;  E : skExact (skOut w c i n) = 1
  --> e : opTab (skOut w c i n) = Strip.stMid (skPow c + n) 1
  --> a : skTurn w c i 0 n (opF (skOut w c i n)) = 1;  b : skTurn w c i 1 n (opY (skOut w c i n)) = 1
  have {s u} (H : skTurn w c i s n u = 1) : ten raw u = turned c s n (ten raw (skId w c i s (2 * skLen w c i s + 1) n)) := by
    obtain ⟨I, E, e, H⟩ := yes H
    --> I : skIn (skJob c i) (if skHalf c s n = 0 then u else opF u) 1 = 1
    --> E : skExact (if skHalf c s n = 0 then u else opF u) = 1
    --> e : opY (if skHalf c s n = 0 then u else opF u) = skId w c i s (2 * skLen w c i s + 1) n
    --> H : skHalf c s n = 0 ∨ skIn (skJob c i) u 0 = 1 ∧ skExact u = 1 ∧ opTab u = 12 * (skPow c + n) + 9 ∧ opY u = Strip.mpsC0 ∧ opY u < opIns
    have := ten_exact hv I E
    --> this : ten raw (if skHalf c s n = 0 then u else opF u) = source (ten raw) (if skHalf c s n = 0 then u else opF u)
    rw [source, (yes I).2.2, e] at this
    --> this : … = if 1 = 0 then step (tab (opTab …)) (ten raw (opF (if skHalf c s n = 0 then u else opF u))) (ten raw (skId w c i s (2 * skLen w c i s + 1) n)) else fun o => (ten raw (skId w c i s (2 * skLen w c i s + 1) n) o)ᵀ
    unfold turned
    --> ⊢ ten raw u = if skHalf c s n = 0 then fun o => (ten raw … o)ᵀ else step (Strip.tab (12 * (skPow c + n) + 9)) (fun o => (ten raw (skId w c i s (2 * skLen w c i s + 1) n) o)ᵀ) (input Strip.mpsC0)
    split_ifs with h <;> simp only [h, if_true, if_false] at this
    --> h : skHalf c s n = 0
    --> this : ten raw u = if 1 = 0 then step (tab (opTab u)) (ten raw (opF u)) … else …
    --> ⊢ ten raw u = fun o => (ten raw (skId w c i s (2 * skLen w c i s + 1) n) o)ᵀ
    · exact this
    --> h : ¬skHalf c s n = 0
    --> this : ten raw (opF u) = if 1 = 0 then step (tab (opTab (opF u))) (ten raw (opF (opF u))) … else …
    --> ⊢ ten raw u = …
    obtain ⟨I, E, e, y, l⟩ := H.resolve_left h
    --> I : skIn (skJob c i) u 0 = 1;  E : skExact u = 1;  e : opTab u = 12 * (skPow c + n) + 9
    --> y : opY u = Strip.mpsC0;  l : opY u < opIns
    rw [ten_exact hv I E, source, (yes I).2.2, e, this, hv.ten_input l, y]; /-> ⊢ (if 0 = 0 then step (tab (12 * (skPow c + n) + 9)) (if 1 = 0 then step (tab (opTab (opF u))) (ten raw (opF (opF u))) (ten raw …) else fun o => (ten raw (skId w c i s (2 * skLen w c i s + 1) n) o)ᵀ) (input Strip.mpsC0) else fun o => (input Strip.mpsC0 o)ᵀ) = step (Strip.tab (12 * (skPow c + n) + 9)) (fun o => (ten raw (skId w c i s (2 * skLen w c i s + 1) n) o)ᵀ) (input Strip.mpsC0) -/ rfl
  rw [ten_exact hv I E, source, if_pos (yes I).2.2, e, this a, this b]; /-> ⊢ step (tab (Strip.stMid (skPow c + n) 1)) (turned c 0 n (ten raw (skId w c i 0 (2 * skLen w c i 0 + 1) n))) (turned c 1 n (ten raw (skId w c i 1 (2 * skLen w c i 1 + 1) n))) = … -/ rfl

lemma sum_piece (H : ∀ p < skWidth w, ∀ h < 34, ∀ g < 34, skMetric w c p h g = ∑ e ∈ range 4, skPart w c p e h g) : ∑ γ, piece w c γ = truth w c := by
  simp only [truth, piece, Strip.nrm, ← dotProduct_sum, ← Matrix.sum_mulVec]
  --> ⊢ Strip.𝕋 (skWidth w) ^ skPow c *ᵥ Strip.resid (skWidth w) (Strip.trial w) ⬝ᵥ (∑ i, Strip.kron fun p => met w c 0 p (path w 0 p i)) *ᵥ Strip.𝕋 (skWidth w) ^ skPow c *ᵥ Strip.resid (skWidth w) (Strip.trial w) = Strip.𝕋 (skWidth w) ^ skPow c *ᵥ Strip.resid (skWidth w) (Strip.trial w) ⬝ᵥ (Strip.kron fun p => Strip.mat (skMetric w c p)) *ᵥ Strip.𝕋 (skWidth w) ^ skPow c *ᵥ Strip.resid (skWidth w) (Strip.trial w)
  refine congrArg (_ ⬝ᵥ · *ᵥ _) (Matrix.ext fun u v => ?_)
  --> u v : Strip.Word (skWidth w)  ⊢ … u v = Strip.kron (fun p => Strip.mat (skMetric w c p)) u v
  simp [Strip.kron, Strip.mat, Matrix.sum_apply, H, sum_range, Fintype.prod_sum, met, skMet, path, skSite, skFlip]

variable [Strip.Checked] (F : LayoutFacts) (M : Strip.MoveFacts) (law : LawFacts) (plan : PlanFacts) (hw : w < 2)
include F M hw

lemma piece_eq (hp : skPow c < 2) (H : skSketch w c i = 1) (γ : Labels w) :
    letI a := skLen w c i 0; letI b := skLen w c i 1
    piece w c γ = pair univ (weight w c 1 b (path w 1 · γ)) (fun l => ideal w c 1 b (nth l))
      (pull univ (weight w c 0 a (path w 0 · γ)) (fun l => (join c 1 - join c 0) (ideal w c 0 a (nth l))) (middle w c a (path w 0 a γ))) := by
  obtain ⟨-, len, -, -, -, H, -⟩ := yes H
  --> len : skLen w c i 0 + 1 + skLen w c i 1 = skWidth w;  H : ∀ s < 2, skChain w c i s = 1
  refine (Strip.nrm_resid F M hw hp (yes (H 0 two_pos)).1 (yes (H 1 one_lt_two)).1 len _).trans (.symm ?_)
  --> ⊢ … = ∑ l, ∑ l', ∑ r, ∑ r', Strip.kron (fun p => met w c 0 p (path w 0 p γ)) l l' * Strip.kron (fun t => Matrix.submatrix (met w c 0 (skWidth w - 1 - t) (path w 0 (skWidth w - 1 - t) γ)) Strip.mir Strip.mir) r r' * (Strip.rung w (skPow c + 1) l r - Strip.rung w (skPow c) l r) ⬝ᵥ met w c 0 (skLen w c i 0) (path w 0 (skLen w c i 0) γ) *ᵥ (Strip.rung w (skPow c + 1) l' r' - Strip.rung w (skPow c) l' r')
  simp only [pair, pull_apply, mul_sum]
  --> ⊢ ∑ x, ∑ x_1, ∑ x_2, ∑ i_1, weight w c 1 (skLen w c i 1) (fun x => path w 1 (↑x) γ) x x_1 * (weight w c 0 (skLen w c i 0) (fun x => path w 0 (↑x) γ) x_2 i_1 * (… (((join c 1 - join c 0) (ideal w c 0 (skLen w c i 0) (nth x_2))) (ideal w c 1 (skLen w c i 1) (nth x)))) (((join c 1 - join c 0) (ideal w c 0 (skLen w c i 0) (nth i_1))) (ideal w c 1 (skLen w c i 1) (nth x_1)))) = …
  refine sum_comm_cycle.trans (sum_congr rfl fun l _ => sum_comm_cycle.trans ?_)
  --> l : Strip.Word (skLen w c i 0);  x✝ : l ∈ univ
  --> ⊢ ∑ z, ∑ x, ∑ y, weight w c 1 (skLen w c i 1) (fun x => path w 1 (↑x) γ) x y * (weight w c 0 (skLen w c i 0) (fun x => path w 0 (↑x) γ) l z * (… (((join c 1 - join c 0) (ideal w c 0 (skLen w c i 0) (nth l))) …)) (((join c 1 - join c 0) (ideal w c 0 (skLen w c i 0) (nth z))) (ideal w c 1 (skLen w c i 1) (nth y)))) = …
  congr! 3 with l' _ r _ r' _
  --> l' : Strip.Word (skLen w c i 0);  a✝² : l' ∈ univ;  r : Strip.Word (skLen w c i 1);  a✝¹ : r ∈ univ
  --> r' : Strip.Word (skLen w c i 1);  a✝ : r' ∈ univ
  --> ⊢ weight w c 1 (skLen w c i 1) (fun x => path w 1 (↑x) γ) r r' * (weight w c 0 (skLen w c i 0) (fun x => path w 0 (↑x) γ) l l' * (… (… (ideal w c 1 (skLen w c i 1) (nth r)))) (((join c 1 - join c 0) (ideal w c 0 (skLen w c i 0) (nth l'))) (ideal w c 1 (skLen w c i 1) (nth r')))) = …
  rw [mul_left_comm, ← mul_assoc]
  --> ⊢ … * weight w c 1 (skLen w c i 1) (fun x => path w 1 (↑x) γ) r r' * … = …
  refine congrArg₂ _ rfl ?_
  simp only [middle, pull_apply, LinearMap.sub_apply, ideal, join_view, dotProduct, Matrix.mulVec, mul_sum, LinearMap.mul_apply', mul_left_comm (met ..)]; rfl

include law plan

lemma mean_term {Run : Type} {ω : Run → Key → Fin nWord} {raw : Run → ℕ → Raw} (hc : c < skTerms)
    (hv : ∀ ρ, ∀ job ∈ jobs skBatch c, Valid job (cook job (rndOf (ω ρ))) (raw ρ job)) : 0 ≤ truth w c / skNu c ∧ Mean ω {z | skOwn w z.1 0 = c}
      (exp (log opLevel + (skReps c * skNu c : ℕ) * (log ((skPar w c 0 + truth w c / skNu c)⁻¹ + skPar w c 1) - log ((skPar w c 0 + skPar w c 2)⁻¹ + skPar w c 1))))
      fun ρ => ∏ i ∈ range (skReps c), odds w c i (kept (raw ρ (skJob c i))) := by
  obtain ⟨pow, -, -, reps, -, sz, H, S, sum, quota⟩ := yes (plan.1 w hw c hc).1
  --> pow : skPow c < 2;  reps : 0 < skReps c;  sz : skSizes w c = 1
  --> H : ∀ i < skReps c, skSketch w c i = 1;  S : ∀ s < 2, ∀ p < skWidth w, skSeen w c s p = 1
  --> sum : ∀ p < skWidth w, ∀ h < 34, ∀ g < 34, skMetric w c p h g = ∑ e ∈ range 4, skPart w c p e h g
  --> quota : ∑ i ∈ range (skReps c), (skQuota w c i + 4 * skDust * ↑(skWidth w)) + ↑(skReps c * skNu c) * log (1 / (skPar w c 0 + skPar w c 2) + skPar w c 1) ≤ log opLevel
  have W {s p} (l : p < skWidth w) e : Gram (weight w c s p e) := .prod fun t => (gram_met plan hw hc (t.2.trans l) _).comp fun l : Strip.Word p => l t
  have mid {p} (l : p < skWidth w) e : Pos (middle w c p e) := (gram_met plan hw hc l e).pull _ _ mul_self_nonneg
  have pos γ : 0 ≤ piece w c γ := by
    have := (yes (H 0 reps)).2.1
    --> this : skLen w c 0 0 + 1 + skLen w c 0 1 = skWidth w
    rw [piece_eq F M hw pow (H 0 reps)]
    --> ⊢ 0 ≤ pair univ (weight w c 1 (skLen w c 0 1) fun x => path w 1 (↑x) γ) (fun l => ideal w c 1 (skLen w c 0 1) (nth l)) (pull univ (weight w c 0 (skLen w c 0 0) fun x => path w 0 (↑x) γ) (fun l => (join c 1 - join c 0) (ideal w c 0 (skLen w c 0 0) (nth l))) (middle w c (skLen w c 0 0) (path w 0 (skLen w c 0 0) γ)))
    exact (W (by omega) _).pair _ _ ((W (by omega) _).pull _ _ (mid (by omega) _))
  obtain ⟨P, hp, hX⟩ := Par.split (yes sz).1 pos
  --> P : Par (Labels w);  hp : skNu c = P.ν ∧ skPar w c 0 = P.ε ∧ skPar w c 1 = P.c
  --> hX : ∀ (γ : Labels w), P.m γ * ((∑ γ, piece w c γ) / ↑(skNu c)) = piece w c γ
  have X0 := div_nonneg (Fintype.sum_nonneg pos) (Nat.cast_nonneg (α := ℝ) (skNu c))
  --> X0 : 0 ≤ (∑ i, piece w c i) / ↑(skNu c)
  rw [sum_piece sum] at hX X0
  --> hX : ∀ (γ : Labels w), P.m γ * (truth w c / ↑(skNu c)) = piece w c γ;  X0 : 0 ≤ truth w c / ↑(skNu c)
  generalize truth w c / _ = X at hX X0
  --> X : ℝ;  hX : ∀ (γ : Labels w), P.m γ * X = piece w c γ;  X0 : 0 ≤ X
  --> ⊢ 0 ≤ X ∧ Mean ω {z | skOwn w (↑z.1) 0 = c} (rexp (log opLevel + ↑(skReps c * skNu c) * (log ((skPar w c 0 + X)⁻¹ + skPar w c 1) - …))) …
  refine ⟨X0, .mono (.prod (fun z : Key => skOwn w z.1 1) (K := fun i => exp (skQuota w c i + 4 * skDust * skWidth w + P.ν * P.lp X +
    (∑ s ∈ range 2, ∑ p ∈ range (skLen w c i s), toll w c P s p - judged w c i fun s p => skUsers w c s p * toll w c P s p))) fun i hi => ?_) subset_rfl ?_⟩
  --> i : ℕ;  hi : i ∈ range (skReps c)
  --> ⊢ Mean ω {i_1 | i_1 ∈ {z | skOwn w (↑z.1) 0 = c} ∧ skOwn w (↑i_1.1) 1 = i} (rexp (skQuota w c i + 4 * skDust * ↑(skWidth w) + ↑P.ν * P.lp X + (∑ s ∈ range 2, ∑ p ∈ range (skLen w c i s), toll w c P s p - judged w c i fun s p => ↑(skUsers w c s p) * toll w c P s p))) fun ρ => …
  · specialize H i (mem_range.1 hi)
    --> H : skSketch w c i = 1
    obtain ⟨job, len, -, -, -, chain, out⟩ := yes H
    --> job : skJob c i < opJobs ∧ skBatch (skJob c i) = c
    --> len : skLen w c i 0 + 1 + skLen w c i 1 = skWidth w;  chain : ∀ s < 2, skChain w c i s = 1
    --> out : ∀ n < 2, skEnd w c i n = 1
    replace job : _ ∈ jobs skBatch c := mem_filter.2 (job.imp_left mem_range.2)
    --> job : skJob c i ∈ jobs skBatch c
    have D s hs := (dom_chain F law plan hc hs hp sz (chain s hs) (hv · _ job) (path w s) _ le_rfl).congr subset_rfl le_rfl rfl fun _ _ => exact_eq ..
    simp only [Nat.mul_add_div two_pos, Nat.mul_add_mod, Nat.reduceDiv, add_zero, Nat.one_mod] at D
    convert (D 0 two_pos).close (T := {z | skOwn w z.1 0 = c ∧ skOwn w z.1 1 = i}) (D 1 one_lt_two) (W (by omega))
      (fun _ a b => zero_ne_one (a.2.2.1.symm.trans b.2.2.1)) (fun _ h => ⟨h.1, h.2.1⟩) (fun _ h => ⟨h.1, h.2.1⟩) (join c 1 - join c 0)
      (mid (p := skLen w c i 0) (by omega)) (fun γ δ x y z => funext fun u => ?_) X0 (fun γ => (hX γ).trans (piece_eq F M hw pow H γ)) _ (score_le hp H S) using 2 with ρ
    --> ⊢ (fun i_1 => …) = fun z => skOwn w (↑z.1) 0 = c ∧ skOwn w (↑z.1) 1 = i
    · rfl
    --> ⊢ … + … = 2 * skDust * ↑(2 * skLen w c i 1 + 1) + ∑ x ∈ range (skLen w c i 1), P.cost opS (skLoss c 1 x) (label (path w 1) (x + 1)) + (2 * skDust * ↑(2 * skLen w c i 0 + 1) + ∑ x ∈ range (skLen w c i 0), P.cost opS (skLoss c 0 x) (label (path w 0) (x + 1)) + (skQuota w c i - judged w c i fun s p => ↑(skUsers w c s p) * toll w c P s p)) + ↑P.ν * P.lp X
    · simp only [sum_range_succ, sum_range_zero, toll, show (skWidth w : ℝ) = _ from congrArg _ len.symm]; push_cast; ring
    --> ρ : Run
    --> ⊢ … = rexp (score w c i fun k e l => en (skR c (skLen w c i 0)) (signs c (skLen w c i 0)) k (∑ r ∈ range (skR c (skLen w c i 1)), pull univ (proj (signs c (skLen w c i 1)) l) (fun x => (join c 1 - join c 0).flip (view 1 (fun n => ten (raw ρ (skJob c i)) (skId w c i 1 (2 * skLen w c i 1 + 1) ↑n)) r x)) (middle w c (skLen w c i 0) e)) (view 1 fun n => ten (raw ρ (skJob c i)) (skId w c i 0 (2 * skLen w c i 0 + 1) ↑n)))
    · rw [odds_eq F H, ten_out (hv ρ _ job) (out 0 two_pos), ten_out (hv ρ _ job) (out 1 one_lt_two)]
      flat_sums simp only [en, pair, LinearMap.sum_apply, pull_apply, LinearMap.flip_apply, LinearMap.sub_apply, join_view]
      rfl
    --> γ δ : Labels w;  x : ∀ u < skLen w c i 0, path w 0 u γ = path w 0 u δ
    --> y : path w 0 (skLen w c i 0) γ = path w 0 (skLen w c i 0) δ
    --> z : ∀ u < skLen w c i 1, path w 1 u γ = path w 1 u δ;  u : Fin (skWidth w)  ⊢ γ u = δ u
    have e {s p} (h : path w s p γ = path w s p δ) (e : skSite w s p = u) : γ u = δ u := by simpa [path, e] using h
    obtain h | h | h := lt_trichotomy u.1 (skLen w c i 0)
    --> h : ↑u < skLen w c i 0
    exacts [e (x _ h) rfl, e y h.symm, e (z (skWidth w - 1 - u) (by omega)) (Nat.sub_sub_self (by omega))]
  --> ⊢ ∏ a ∈ range (skReps c), rexp (skQuota w c a + 4 * skDust * ↑(skWidth w) + ↑P.ν * P.lp X + (∑ s ∈ range 2, ∑ p ∈ range (skLen w c a s), toll w c P s p - judged w c a fun s p => ↑(skUsers w c s p) * toll w c P s p)) ≤ rexp …
  rw [← exp_sum, exp_le_exp, sum_add_distrib, sum_add_distrib, sum_sub_distrib, sum_judged H S, sum_const, card_range, nsmul_eq_mul, Par.lp, ← hp.1, ← hp.2.1, ← hp.2.2]
  --> ⊢ ∑ x ∈ range (skReps c), (skQuota w c x + 4 * skDust * ↑(skWidth w)) + ↑(skReps c) * (↑(skNu c) * …) + (∑ x ∈ range (skReps c), ∑ s ∈ range 2, ∑ p ∈ range (skLen w c x s), toll w c P s p - ∑ i ∈ range (skReps c), ∑ s ∈ range 2, ∑ p ∈ range (skLen w c i s), toll w c P s p) ≤ log opLevel + ↑(skReps c * skNu c) * (log ((skPar w c 0 + X)⁻¹ + skPar w c 1) - …)
  rw [Nat.cast_mul] at quota ⊢
  --> quota : … + ↑(skReps c) * ↑(skNu c) * … ≤ log opLevel
  --> ⊢ … ≤ log opLevel + ↑(skReps c) * ↑(skNu c) * …
  rw [one_div] at quota
  --> quota : … + ↑(skReps c) * ↑(skNu c) * log ((skPar w c 0 + skPar w c 2)⁻¹ + skPar w c 1) ≤ log opLevel
  linarith only [quota]

theorem bound {x : ℝ} {ran} (hx : 0 ≤ x) (P : Proved x cook skBatch result ran) :
    ∑ c ∈ range skTerms, skWeight w c * truth w c ≤ skBound w - x * (skSlack w / -log opLevel) := by
  let Run c := {ρ : (Key → Fin nWord) × (ℕ → Raw) // ∀ job ∈ jobs skBatch c, Valid job (cook job (rndOf ρ.1)) (ρ.2 job)}
  have H {c} (hc : c ∈ _) := yes (plan.1 w hw c (mem_range.1 hc)).1
  have M {c} (hc : c ∈ _) := mean_term F M law plan hw (mem_range.1 hc) fun ρ : Run c => ρ.2
  --> M : ∀ {c : ℕ}, c ∈ range skTerms → 0 ≤ truth w c / ↑(skNu c) ∧ Mean (fun ρ => (↑ρ).1) {z | skOwn w (↑z.1) 0 = c} (rexp (log opLevel + ↑(skReps c * skNu c) * (log ((skPar w c 0 + truth w c / ↑(skNu c))⁻¹ + skPar w c 1) - log ((skPar w c 0 + skPar w c 2)⁻¹ + skPar w c 1)))) fun ρ => ∏ i ∈ range (skReps c), odds w c i (kept ((↑ρ).2 (skJob c i)))
  rw [skBound, add_sub_assoc, sum_congr rfl fun c hc => by rw [← mul_div_cancel₀ (truth w c) (Nat.cast_ne_zero.2 (yes (H hc).2.2.2.2.2.1).1.1.ne'), ← mul_assoc]]
  --> ⊢ ∑ c ∈ range skTerms, skWeight w c * ↑(skNu c) * (truth w c / ↑(skNu c)) ≤ ∑ c ∈ range skTerms, skUnit w c * (skPar w c 2 - skGap w c) + (skSlack w - x * (skSlack w / -log opLevel))
  refine share (A := skUnit w) (D := skSlack w) (ε := (skPar w · 0)) (k := (skPar w · 1)) (n := fun c => skReps c * skNu c) (exp_nonneg _) hx (fun c hc => ?_) fun t ht => ?_
  --> c : ℕ;  hc : c ∈ range skTerms
  --> ⊢ (0 < skPar w c 0 ∧ 0 < skPar w c 1) ∧ 0 ≤ truth w c / ↑(skNu c) ∧ 0 ≤ skPar w c 2 ∧ 0 ≤ skUnit w c ∧ 0 < skReps c * skNu c ∧ skUnit w c * skGap w c ≤ skSlack w ∧ skGap w c = (skPar w c 0 + skPar w c 2) * (1 - rexp (log opLevel / ↑(skReps c * skNu c)))
  · obtain ⟨-, T, A, n, gap, sz, -⟩ := H hc
    --> T : 0 ≤ skPar w c 2;  A : 0 ≤ skUnit w c;  n : 0 < skReps c;  gap : skUnit w c * skGap w c ≤ skSlack w
    --> sz : skSizes w c = 1
    exact ⟨(yes sz).1.2, (M hc).1, T, A, mul_pos n (yes sz).1.1, gap, rfl⟩
  --> t : Finset ℕ;  ht : t ⊆ range skTerms
  --> ⊢ x + log opLevel < ∑ c ∈ t, (log opLevel + ↑(skReps c * skNu c) * (log ((skPar w c 0 + truth w c / ↑(skNu c))⁻¹ + skPar w c 1) - log ((skPar w c 0 + skPar w c 2)⁻¹ + skPar w c 1)))
  rw [← exp_lt_exp, exp_add, exp_log (by norm_num [opLevel]), exp_sum]
  --> ⊢ rexp x * opLevel < ∏ x ∈ t, rexp (log opLevel + ↑(skReps x * skNu x) * (log ((skPar w x 0 + truth w x / ↑(skNu x))⁻¹ + skPar w x 1) - log ((skPar w x 0 + skPar w x 2)⁻¹ + skPar w x 1)))
  refine P.trans_le (Mean.markov (S := .univ) (.prod (e := 1) (fun z : _ × Key => skOwn w z.2.1 0) fun c hc =>
    ((M (ht hc)).2.retry _ fun ω => ?_).mono (fun _ h => ⟨trivial, h⟩) le_rfl) fun _ => prod_const_one.ge)
  --> c : ℕ;  hc : c ∈ t
  --> ω : { ω // ∀ c < 7, ∃ k < 7, ∃ raw, 1 ≤ ∏ r ∈ range (k + 1), ∏ job ∈ jobs skBatch c, result job (kept (raw r job)) ∧ ∀ r ≤ k, ∀ job ∈ jobs skBatch c, Valid job (cook job (rndOf (inRound ω r))) (raw r job) ∧ ran job }
  --> ⊢ ∃ k < 7, ∃ x, 1 ≤ ∏ r ∈ range (k + 1), x r ∧ ∀ r ≤ k, ∃ ρ, (↑ρ).1 = Function.curry (↑ω) (Fin.ofNat 7 r) ∧ |x r| ≤ ∏ i ∈ range (skReps c), odds w c i (kept ((↑ρ).2 (skJob c i)))
  obtain ⟨-, -, -, n, -, -, S, -⟩ := H (ht hc)
  --> n : 0 < skReps c;  S : ∀ i < skReps c, skSketch w c i = 1
  obtain ⟨k, l, raw, e, V⟩ := ω.2 c ((yes (S 0 n)).1.2 ▸ Nat.mod_lt _ (by omega))
  --> k : ℕ;  l : k < 7;  raw : ℕ → ℕ → Raw
  --> e : 1 ≤ ∏ r ∈ range (k + 1), ∏ job ∈ jobs skBatch c, result job (kept (raw r job))
  --> V : ∀ r ≤ k, ∀ job ∈ jobs skBatch c, Valid job (cook job (rndOf (inRound (↑ω) r))) (raw r job) ∧ ran job
  exact ⟨k, l, _, e, fun r hr => ⟨⟨(inRound ω.1 r, raw r), fun j hj => (V r hr j hj).1⟩, rfl, le_odds _ hw (mem_range.1 (ht hc)) S⟩⟩

end
end Sketch

end

section -- Strip.Row


/-! The layers of parity `k`, built site by site. The gains of the sites add up to `K x v`. -/
namespace Strip
noncomputable section
open Finset Matrix
open TN (tnIs)
open scoped Kronecker

variable {L k n : ℕ}

def brick (k : ℕ) (h h' : Leg) : Matrix Edge Edge ℝ :=
  if k = 0 then @mat 21 21 (stOld h) * @mat 21 21 (stNew h') else @mat 21 21 (stNew h') * @mat 21 21 (stOld h)

def bricks (k : ℕ) (w w' : Word L) : Edge → ℝ := mpo (fun _ => brick k) w w' 0
def facing (k : ℕ) (w : Word L) : Word L := if k = 0 then w else mirror w
def gained (k n : ℕ) (ρ : Word L → ℝ) : ℝ := ∑ w : Word n, bricks k w 0 0 * ρ (take L w)

lemma bricks_succ (w w' : Word (L + 1)) : bricks k w w' = bricks k (unsnoc w).1 (unsnoc w').1 ᵥ* brick k (unsnoc w).2 (unsnoc w').2 :=
  congrFun (mpo_succ (fun _ => brick k) w w') 0

lemma brick_zero (h : Leg) : brick k h 0 = mat (stCol k h) := by
  ext; /-> i✝ j✝ : Edge  ⊢ brick k h 0 i✝ j✝ = mat (stCol k ↑h) i✝ j✝ -/ by_cases e : k = 0 <;> simp [brick, mat, stCol, e, sum_range, mul_apply]

lemma nth_pad (w : Word n) (h : n ≤ L) : nth (take L w) = nth w :=
  funext fun i => if e : i < L then dif_pos e else by rw [nth, nth, dif_neg e, dif_neg (by omega)]

lemma pad_eq_zero (w : Word n) (h : n ≤ L) : take L w = 0 ↔ w = 0 := by
  have {L n} : take n (0 : Word L) = 0 := by ext; /-> x✝ : Fin n  ⊢ ↑(take n 0 x✝) = ↑(0 x✝) -/ simp [take, nth]
  refine ⟨fun e => ?_, fun e => e ▸ this⟩
  --> e : take L w = 0  ⊢ w = 0
  rw [← this (L := L), ← e]; ext1; /-> x✝ : Fin n  ⊢ w x✝ = take n (take L w) x✝ -/ rw [take, nth_pad w h, nth_val]

variable [Wall] [Checked]

lemma N_pad (h : n ≤ L) (ρ : Word L → ℝ) : (words n).N *ᵥ ρ ∘ take L = ((words L).N *ᵥ ρ) ∘ take L := by
  have e := Nat.add_sub_cancel' h
  --> e : n + (L - n) = L
  have a (w : Word n) : (take n (take L w), drop n (L - n) (take L w)) = (w, 0) := by
    ext : 2 <;> simp only [take.eq_1 n, drop, nth_pad w h, nth_val]; /-> x✝ : Fin (L - n)  ⊢ nth w (n + ↑x✝) = 0 x✝ -/ simp [nth]
  have b : Hom (words L) (words n) (submatrix 1 (take L) id) := by
    convert Emb.inl.out.pick (.split e) .refl using 1
    --> ⊢ submatrix 1 (take L) id = (submatrix 1 (fun x => (x, 0)) id).submatrix id fun w => (take n w, drop n (L - n) w)
    ext w; /-> w : Word n;  j✝ : Word L  ⊢ submatrix 1 (take L) id w j✝ = … id (fun w => (take n w, drop n (L - n) w)) w j✝ -/ simp only [submatrix_apply, one_apply, id, ← (split_bij e).1.eq_iff (a := take L w), a]
  have q (v : Word L → ℝ) : v ∘ @take n L = submatrix 1 (take L) id *ᵥ v := congrArg (· ∘ take L) (one_mulVec v).symm
  simp only [q, mulVec_mulVec, b.N_eq]

lemma N_facing (ρ : Word L → ℝ) : (words L).N *ᵥ ρ ∘ facing k = ((words L).N *ᵥ ρ) ∘ facing k := by
  rcases k with _ | k
  --> ⊢ (words L).N *ᵥ ρ ∘ facing 0 = ((words L).N *ᵥ ρ) ∘ facing 0
  · rfl
  --> ⊢ (words L).N *ᵥ ρ ∘ facing (k + 1) = ((words L).N *ᵥ ρ) ∘ facing (k + 1)
  have q (v) : v ∘ facing (k + 1) = Mir L *ᵥ v := congrArg (· ∘ mirror) (one_mulVec v).symm
  simp only [q, mulVec_mulVec, Mod.N, slide (Mir_comm.1 _), mul_assoc, slide ((words L).P_Q _), slide (words L).P_P, mul_neg,
    one_mul, rev_two, slide (Mod.Lawful.anti (M := words L) 1 0), neg_mul, neg_neg]

lemma P_ref : (words L).P *ᵥ ref L = ref L := by rw [ref, Mod.P, diagonal_mulVec_single, Mod.Vac.q, sg_zero, one_mul]

lemma K_v (ρ : Word L → ℝ) : K ((words L).N *ᵥ ρ) (resid L (ref L)) = (𝕋 L *ᵥ ρ) 0 - ρ 0 := by
  have := congr($(T_symm (L := L)) *ᵥ ref L)
  --> this : ((𝕋 L)ᵀ * eta L) *ᵥ ref L = (eta L * 𝕋 L * (words L).P) *ᵥ ref L
  simp only [← mulVec_mulVec, P_ref, eta_ref] at this
  --> this : (𝕋 L)ᵀ *ᵥ ref L = eta L *ᵥ 𝕋 L *ᵥ ref L
  rw [K_N _ null_v, resid, mulVec_sub, eta_ref, ← this, dotProduct_sub, dotProduct_transpose_mulVec]; /-> ⊢ ref L ⬝ᵥ 𝕋 L *ᵥ ρ - ρ ⬝ᵥ ref L = (𝕋 L *ᵥ ρ) 0 - ρ 0 -/ simp [ref]

lemma bricks_eq (t : ℕ) (w w' : Word L) :
    bricks (t % 2) w w' 0 = sg ((words L).q w') * 𝕋 L (facing ((t + 1) % 2) w') (facing (t % 2) w) := by
  have a (X : Matrix Edge Edge ℝ) : wall ⬝ᵥ X *ᵥ jM 21 *ᵥ wall = X 0 0 := by
    rw [show wall = Pi.single 0 1 by ext x; simp [wall, ising.1 x x.2, tnIs_eq, Pi.single_apply], single_one_dotProduct, mulVec_single_one]
    --> ⊢ (X *ᵥ (jM 21).col 0) 0 = X 0 0
    simp [mulVec, dotProduct, jM_comm _ (0 : Edge), jM_apply (0 : Edge), st_zero]
  have b : sg ((words L).q w') = ∏ i, stPar 34 (w' i) := by simpa [Mod.P, kron, sg_std] using congrFun₂ words_P w' w'
  have c (h : Leg) : mat (stOld h) = (U h).submatrix mir id ∧ mat (stNew h) = stPar 34 h • (Ut h).submatrix id mir := by
    constructor <;> ext <;> simp [mat, U, Ut, stOld, stNew, val_mir]
  rw [Nat.add_mod]
  --> ⊢ bricks (t % 2) w w' 0 = sg ((words L).q w') * 𝕋 L (facing ((t % 2 + 1 % 2) % 2) w') (facing (t % 2) w)
  rcases t.mod_two_eq_zero_or_one with h | h <;>
    simp only [h, bricks, mpo, brick, c, facing, Nat.reduceMod, Nat.reduceAdd, one_ne_zero, if_true, if_false, mul_smul_comm,
      smul_mul_assoc, prod_ofFn_smul, ← b, 𝕋, submatrix_apply, mirror_mirror, id, layer_mirror w', a] <;> refine congrArg (sg _ * ·) ?_
  --> h : t % 2 = 0
  --> ⊢ (List.ofFn fun i => (U (w i)).submatrix mir id * (Ut (w' i)).submatrix id mir).prod 0 0 = layer L w' w
  · have := congrFun₂ (map_list_prod (reindexRingEquiv ℝ mir_inv.toPerm) (List.ofFn fun i => U (w i) * Ut (w' i))) 0 0
    --> this : (reindexRingEquiv ℝ (Function.Involutive.toPerm mir ⋯)) (List.ofFn fun i => U (w i) * Ut (w' i)).prod 0 0 = (List.map (⇑(reindexRingEquiv ℝ (Function.Involutive.toPerm mir ⋯))) (List.ofFn fun i => U (w i) * Ut (w' i))).prod 0 0
    rw [List.map_ofFn] at this
    --> this : … = (List.ofFn (⇑… ∘ fun i => U (w i) * Ut (w' i))).prod 0 0
    exact this.symm.trans (a (List.prod _)).symm
  --> h : t % 2 = 1
  --> ⊢ (List.ofFn fun i => (Ut (w' i)).submatrix id mir * (U (w i)).submatrix mir id).prod 0 0 = (List.ofFn fun i => Ut (w' i) * U (w i)).prod 0 0
  · simp only [← submatrix_mul _ _ _ _ _ mir_inv.bijective, submatrix_id_id]

lemma gained_succ (hk : k < 2) (hn : n < L) {ρ φ : Word L → ℝ} (e : (words L).N *ᵥ ρ = φ - ref L) :
    ∑ w : Word (n + 1), φ (take L w) * bricks k (unsnoc w).1 0 ⬝ᵥ (stCol k (unsnoc w).2 · 21) =
      gained k (n + 1) ρ - gained k n ρ - 5 / 4 := by
  obtain ⟨p, q, a⟩ := ising.2.2.2.2 k hk
  --> p : stCol k 0 0 21 = -5 / 4;  q : ∀ y < 21, stCol k 0 0 y = tnIs 0 y
  --> a : ∀ x < 21, ∀ h < 34, ∑ i ∈ range 21, -stQ 21 1 i x * stColQ k 1 h i 21 + stPar 21 x * ∑ g ∈ range 34, -stQ 34 1 g h * stColQ k 1 g x 21 = stCol k h x 0 - tnIs (x + h) 0 ∧ ∀ y < 21, (stCol k h x y = 0 ∨ stQ1 21 x + stQ1 34 h = stQ1 21 y + 1) ∧ (∀ r < 2, stColQ k r h x y = ∑ i ∈ range 21, stCol k h x i * -stQ 21 (2 - (r + 1)) y i) ∧ ∑ i ∈ range 21, stF 21 i x * stColF k h i y = ∑ i ∈ range 21, stCol k h x i * stF 21 y i
  choose a b using fun o : Edge × Leg => a _ o.1.2 _ o.2.2
  --> a : ∀ (o : Edge × Leg), ∑ i ∈ range 21, -stQ 21 1 i ↑o.1 * stColQ k 1 (↑o.2) i 21 + stPar 21 ↑o.1 * ∑ g ∈ range 34, -stQ 34 1 g ↑o.2 * stColQ k 1 g (↑o.1) 21 = stCol k (↑o.2) (↑o.1) 0 - tnIs (↑o.1 + ↑o.2) 0
  --> b : ∀ (o : Edge × Leg), ∀ y < 21, (stCol k (↑o.2) (↑o.1) y = 0 ∨ stQ1 21 ↑o.1 + stQ1 34 ↑o.2 = stQ1 21 y + 1) ∧ (∀ r < 2, stColQ k r (↑o.2) (↑o.1) y = ∑ i ∈ range 21, stCol k (↑o.2) (↑o.1) i * -stQ 21 (2 - (r + 1)) y i) ∧ ∑ i ∈ range 21, stF 21 i ↑o.1 * stColF k (↑o.2) i y = ∑ i ∈ range 21, stCol k (↑o.2) (↑o.1) i * stF 21 y i
  replace b (o) (y : Edge) := b o y y.2
  --> b : ∀ (o : Edge × Leg) (y : Edge), (stCol k ↑o.2 ↑o.1 ↑y = 0 ∨ stQ1 21 ↑o.1 + stQ1 34 ↑o.2 = stQ1 21 ↑y + 1) ∧ (∀ r < 2, stColQ k r ↑o.2 ↑o.1 ↑y = ∑ i ∈ range 21, stCol k (↑o.2) (↑o.1) i * -stQ 21 (2 - (r + 1)) (↑y) i) ∧ ∑ i ∈ range 21, stF 21 i ↑o.1 * stColF k (↑o.2) i ↑y = ∑ i ∈ range 21, stCol k (↑o.2) (↑o.1) i * stF 21 (↑y) i
  simp only [stColQ, stColF, sum_range, ← sg_std] at a b
  --> a : ∀ (o : Edge × Leg), ∑ x, -stQ 21 1 ↑x ↑o.1 * (∑ i, -stQ 21 (2 - (1 + 1)) ↑i ↑x * stCol k (↑o.2) (↑i) 21 + sg ((std 21).q x) * ∑ i, -stQ 34 (2 - (1 + 1)) ↑i ↑o.2 * stCol k (↑i) (↑x) 21) + sg ((std 21).q o.1) * ∑ i, -stQ 34 1 ↑i ↑o.2 * (∑ i_1, -stQ 21 (2 - (1 + 1)) ↑i_1 ↑o.1 * stCol k (↑i) (↑i_1) 21 + sg ((std 21).q o.1) * ∑ i_1, -stQ 34 (2 - (1 + 1)) ↑i_1 ↑i * stCol k (↑i_1) (↑o.1) 21) = …
  --> b : ∀ (o : Edge × Leg) (y : Edge), … ∧ (∀ r < 2, ∑ i, -stQ 21 (2 - (r + 1)) ↑i ↑o.1 * stCol k ↑o.2 ↑i ↑y + sg ((std 21).q o.1) * ∑ i, -stQ 34 (2 - (r + 1)) ↑i ↑o.2 * stCol k ↑i ↑o.1 ↑y = ∑ i, stCol k ↑o.2 ↑o.1 ↑i * -stQ 21 (2 - (r + 1)) ↑y ↑i) ∧ ∑ i, stF 21 ↑i ↑o.1 * ∑ i_1, stF 34 ↑i_1 ↑o.2 * stCol k ↑i_1 ↑i ↑y = ∑ i, stCol k ↑o.2 ↑o.1 ↑i * stF 21 ↑y ↑i
  have c : Hom (std 21).dag ((std 21).dag.tensor (std 34).dag) (of fun o y => stCol k o.2 o.1 y) :=
    ⟨fun o y e => by have := (b o y).1.resolve_left e; simp only [Mod.tensor, Mod.dag, std]; /-> o : Fin 21 × Fin 34;  y : Fin 21;  e : of (fun o y => stCol k ↑o.2 ↑o.1 ↑y) o y ≠ 0;  this : stQ1 21 ↑o.1 + stQ1 34 ↑o.2 = stQ1 21 ↑y + 1  ⊢ ↑(stQ1 21 ↑o.1) - 1 + (↑(stQ1 34 ↑o.2) - 1) = ↑(stQ1 21 ↑y) - 1 -/ omega,
      fun r => Matrix.ext fun o h => (tensor_Q_mul ..).trans ((b o h).2.1 r r.2), Matrix.ext fun o h => (tensor_F_mul ..).trans (b o h).2.2⟩
  have d : ((std 21).dag.tensor (std 34).dag).N *ᵥ (fun o => stCol k o.2 o.1 21) = fun o => stCol k o.2 o.1 0 - tnIs (o.1 + o.2) 0 := by
    have (r : Fin 2) (v : Edge × Leg → ℝ) (o) : (((std 21).dag.tensor (std 34).dag).Q r *ᵥ v) o = _ := tensor_Q_mul r (of fun o _ => v o) o ()
    --> this : ∀ (r : Fin 2) (v : Edge × Leg → ℝ) (o : Fin 21 × Fin 34), (((std 21).dag.tensor (std 34).dag).Q r *ᵥ v) o = ∑ x, (std 21).dag.Q r o.1 x * of (fun o x => v o) (x, o.2) () + sg ((std 21).dag.q o.1) * ∑ y, (std 34).dag.Q r o.2 y * of (fun o x => v o) (o.1, y) ()
    ext o; simp only [Mod.N, ← mulVec_mulVec, this]; /-> o : Fin 21 × Fin 34  ⊢ (long) -/ exact a o
  let S (n) : Matrix (Word (n + 1)) (Edge × Leg) ℝ := (of (bricks k · 0) ⊗ₖ 1).submatrix unsnoc id
  have s (n : ℕ) (v w) : (S n *ᵥ v) w = bricks k (unsnoc w).1 0 ⬝ᵥ fun x => v (x, (unsnoc w).2) := by
    simp [S, mulVec, dotProduct, Fintype.sum_prod_type, one_apply]
  have t {n} (w : Word (n + 1)) (y) : bricks k w 0 y = bricks k (unsnoc w).1 0 ⬝ᵥ (stCol k (unsnoc w).2 · y) :=
    congrFun ((bricks_succ w 0).trans (congrArg _ (brick_zero _))) y
  have u {n} (h : Hom (std 21).dag (words n).dag (of (bricks k · 0))) : Hom ((std 21).dag.tensor (std 34).dag) (words (n + 1)).dag (S n) :=
    (h.tensor .one).pick .refl (Mod.dag_tensor (words n) (std 34) ▸ Emb.unsnoc.dag)
  have v (n) : Hom (std 21).dag (words n).dag (of (bricks k · 0)) ∧ bricks k (0 : Word n) 0 = (1 : Matrix Edge Edge ℝ) 0 := by
    induction n with
    --> hn : n < L  ⊢ Hom (std 21).dag (words 0).dag (of fun x => bricks k x 0) ∧ bricks k 0 0 = 1 0
    | zero => rw [words_zero, Mod.dag_triv]; /-> ⊢ Hom (std 21).dag (triv (Word 0)) (of fun x => bricks k x 0) ∧ bricks k 0 0 = 1 0 -/ exact ⟨Emb.vac.out, rfl⟩
    | succ n ih =>
      --> ih : Hom (std 21).dag (words n).dag (of fun x => bricks k x 0) ∧ bricks k 0 0 = 1 0
      --> ⊢ Hom (std 21).dag (words (n + 1)).dag (of fun x => bricks k x 0) ∧ bricks k 0 0 = 1 0
      refine ⟨?_, funext fun y => ?_⟩
      --> ⊢ Hom (std 21).dag (words (n + 1)).dag (of fun x => bricks k x 0)
      · convert (u ih.1).mul c; /-> ⊢ (of fun x => bricks k x 0) = S n * of fun o y => stCol k ↑o.2 ↑o.1 ↑y -/ exact Matrix.ext fun w y => (t w y).trans (s n (fun o => stCol k o.2 o.1 y) w).symm
      --> y : Edge  ⊢ bricks k 0 0 y = 1 0 y
      · simp [t, show unsnoc (0 : Word (n + 1)) = 0 from rfl, ih.2, dotProduct, one_apply, q, tnIs_eq, Fin.ext_iff, -Fin.val_eq_zero_iff, Fin.sum_univ_succ (n := 20)]
  have key := congr(ρ ∘ take L ⬝ᵥ $((u (v n).1).N_eq) *ᵥ fun o => stCol k o.2 o.1 21)
  --> key : (ρ ∘ take L ⬝ᵥ ((words (n + 1)).dag.N * S n) *ᵥ fun o => stCol k (↑o.2) (↑o.1) 21) = ρ ∘ take L ⬝ᵥ (S n * ((std 21).dag.tensor (std 34).dag).N) *ᵥ fun o => stCol k (↑o.2) (↑o.1) 21
  rw [← mulVec_mulVec, ← mulVec_mulVec, d, Mod.dag_N, dotProduct_mulVec, vecMul_transpose, N_pad hn, e, dotProduct, dotProduct] at key
  --> key : ∑ i, ((φ - ref L) ∘ take L) i * (S n *ᵥ fun o => stCol k (↑o.2) (↑o.1) 21) i = ∑ i, (ρ ∘ take L) i * (S n *ᵥ fun o => stCol k (↑o.2) (↑o.1) 0 - tnIs (↑o.1 + ↑o.2) 0) i
  have x : ∑ w : Word (n + 1), ρ (take L w) * bricks k (unsnoc w).1 0 ⬝ᵥ (fun x => tnIs (x + (unsnoc w).2) 0) = gained k n ρ := by
    rw [← (Fin.snocEquiv fun _ => Leg).sum_comp, Fintype.sum_prod_type_right]
    --> ⊢ (∑ y, ∑ x, ρ (take L ((Fin.snocEquiv fun x => Leg) (x, y))) * bricks k (unsnoc ((Fin.snocEquiv fun x => Leg) (x, y))).1 0 ⬝ᵥ fun x_1 => tnIs (↑x_1 + ↑(unsnoc ((Fin.snocEquiv fun x => Leg) (x, y))).2) 0) = gained k n ρ
    refine sum_congr rfl fun w _ => ?_
    --> w : Fin n → Leg;  x✝ : w ∈ univ
    --> ⊢ (∑ x, ρ (take L ((Fin.snocEquiv fun x => Leg) (x, w))) * bricks k (unsnoc ((Fin.snocEquiv fun x => Leg) (x, w))).1 0 ⬝ᵥ fun x_1 => tnIs (↑x_1 + ↑(unsnoc ((Fin.snocEquiv fun x => Leg) (x, w))).2) 0) = bricks k w 0 0 * ρ (take L w)
    have : take L (Fin.snoc w 0) = take L w := by ext1; simp [take, nth, Fin.snoc]; /-> x✝ : Fin L  ⊢ (if h : ↑x✝ ≤ n then if h_1 : ↑x✝ < n then w ⟨↑x✝, ⋯⟩ else 0 else 0) = if h : ↑x✝ < n then w ⟨↑x✝, h⟩ else 0 -/ grind
    simp [Fin.snocEquiv, unsnoc, dotProduct, tnIs_eq, ite_and, this, mul_comm]
  have y (u f g : Edge → ℝ) : (u ⬝ᵥ fun x => f x - g x) = u ⬝ᵥ f - u ⬝ᵥ g := dotProduct_sub ..
  simp only [s, y, Function.comp, Pi.sub_apply, sub_mul, mul_sub, sum_sub_distrib, x, ref,
    Pi.single_apply, pad_eq_zero _ hn, ite_mul, zero_mul, Fintype.sum_ite_eq'] at key
  --> key : ((∑ x, φ (take L x) * bricks k (unsnoc x).1 0 ⬝ᵥ fun x_1 => stCol k (↑(unsnoc x).2) (↑x_1) 21) - 1 * bricks k (unsnoc 0).1 0 ⬝ᵥ fun x => stCol k (↑(unsnoc 0).2) (↑x) 21) = (∑ x, ρ (take L x) * bricks k (unsnoc x).1 0 ⬝ᵥ fun x_1 => stCol k (↑(unsnoc x).2) (↑x_1) 0) - gained k n ρ
  simp only [gained.eq_1 k (n + 1), t, Fin.val_zero, mul_comm _ (ρ _), ← key]
  --> ⊢ … = ((∑ x, φ (take L x) * bricks k (unsnoc x).1 0 ⬝ᵥ fun x_1 => stCol k (↑(unsnoc x).2) (↑x_1) 21) - 1 * bricks k (unsnoc 0).1 0 ⬝ᵥ fun x => stCol k (↑(unsnoc 0).2) (↑x) 21) - 5 / 4
  simp [show unsnoc (0 : Word (n + 1)) = 0 from rfl, v, dotProduct, one_apply, p]; /-> ⊢ ∑ x, φ (take L x) * ∑ x_1, bricks k (unsnoc x).1 0 x_1 * stCol k (↑(unsnoc x).2) (↑x_1) 21 = ∑ x, φ (take L x) * ∑ x_1, bricks k (unsnoc x).1 0 x_1 * stCol k (↑(unsnoc x).2) (↑x_1) 21 - -5 / 4 - 5 / 4 -/ ring

end
end Strip

end

section -- TN.Alg


/-! The Laurent algebra `Al` spanned by `e^k (1, K, u, v)`, with its clamps and its trace. -/
namespace TN
noncomputable section
open Finset LaurentPolynomial

abbrev LP := LaurentPolynomial ℝ

namespace LP

def ev : LP →+* ℝ := eval₂ (.id ℝ) 1
def lo : LP →ₗ[ℝ] LP := (AddMonoidAlgebra.basis ℤ ℝ).constr ℝ fun n => if n < 0 then T n else 0

lemma ev_T (n : ℤ) : ev (T n) = 1 := by simp [ev]
lemma ev_C (r : ℝ) : ev (C r) = r := by simp [ev]
lemma lo_T (n : ℤ) : lo (T n) = if n < 0 then T n else 0 := by
  conv_lhs => rw [T, ← AddMonoidAlgebra.basis_apply, lo, Module.Basis.constr_basis]
lemma lo_C_mul (r : ℝ) (f : LP) : lo (C r * f) = C r * lo f := by simp only [← smul_eq_C_mul, map_smul]
lemma lo_mul_C (r : ℝ) (f : LP) : lo (f * C r) = C r * lo f := by rw [mul_comm, lo_C_mul]
lemma lo_one : lo 1 = 0 := lo_T 0
lemma lo_C (r : ℝ) : lo (C r) = 0 := by rw [← mul_one (C r), lo_C_mul, lo_one, mul_zero]

lemma homs : (lo 0 = 0 ∧ ev 0 = 0 ∧ ev 1 = 1 ∧ (C 0 : LP) = 0 ∧ (C 1 : LP) = 1 ∧ (C 2 : LP) = 2) ∧
    (∀ f g, lo (f + g) = lo f + lo g ∧ lo (f - g) = lo f - lo g ∧ ev (f + g) = ev f + ev g ∧
      ev (f - g) = ev f - ev g ∧ ev (f * g) = ev f * ev g) ∧
    ∀ r s : ℝ, C (r + s) = C r + C s ∧ C (r - s) = C r - C s ∧ C (r * s) = C r * C s :=
  ⟨⟨lo.map_zero, ev.map_zero, ev.map_one, C.map_zero, C.map_one, map_ofNat C 2⟩,
    fun f g => ⟨lo.map_add f g, lo.map_sub f g, ev.map_add f g, ev.map_sub f g, ev.map_mul f g⟩,
    fun r s => ⟨C.map_add r s, C.map_sub r s, C.map_mul r s⟩⟩

lemma lo_T_lo {k : ℤ} (hk : 0 ≤ k) (f : LP) : lo (T k * lo f) = lo (T k * f) := by
  induction f using LaurentPolynomial.induction_on' with
  --> f g : ℝ[T;T⁻¹];  hf : lo (T k * lo f) = lo (T k * f);  hg : lo (T k * lo g) = lo (T k * g)
  --> ⊢ lo (T k * lo (f + g)) = lo (T k * (f + g))
  | add f g hf hg => simp only [homs, mul_add, hf, hg]
  | C_mul_T n r =>
    --> n : ℤ;  r : ℝ  ⊢ lo (T k * lo (C r * T n)) = lo (T k * (C r * T n))
    simp only [lo_C_mul, mul_left_comm (T k), lo_T n]
    --> ⊢ C r * lo (T k * if n < 0 then T n else 0) = C r * lo (T k * T n)
    split_ifs
    --> h✝ : n < 0  ⊢ C r * lo (T k * T n) = C r * lo (T k * T n)
    · rfl
    --> h✝ : ¬n < 0  ⊢ C r * lo (T k * 0) = C r * lo (T k * T n)
    · rw [← T_add, lo_T, if_neg (by omega), mul_zero, lo.map_zero]

lemma T_lo (f : LP) : T 1 * lo f = lo (T 1 * f) + C (ev (lo f)) - C (ev (lo (T 1 * f))) := by
  induction f using LaurentPolynomial.induction_on' with
  --> f g : ℝ[T;T⁻¹];  hf : T 1 * lo f = lo (T 1 * f) + C (ev (lo f)) - C (ev (lo (T 1 * f)))
  --> hg : T 1 * lo g = lo (T 1 * g) + C (ev (lo g)) - C (ev (lo (T 1 * g)))
  --> ⊢ T 1 * lo (f + g) = lo (T 1 * (f + g)) + C (ev (lo (f + g))) - C (ev (lo (T 1 * (f + g))))
  | add f g hf hg => simp only [homs, mul_add, hf, hg]; /-> ⊢ lo (T 1 * f) + C (ev (lo f)) - C (ev (lo (T 1 * f))) + (lo (T 1 * g) + C (ev (lo g)) - C (ev (lo (T 1 * g)))) = lo (T 1 * f) + lo (T 1 * g) + (C (ev (lo f)) + C (ev (lo g))) - (C (ev (lo (T 1 * f))) + C (ev (lo (T 1 * g)))) -/ ring
  | C_mul_T n r =>
    --> n : ℤ;  r : ℝ
    --> ⊢ T 1 * lo (C r * T n) = lo (T 1 * (C r * T n)) + C (ev (lo (C r * T n))) - C (ev (lo (T 1 * (C r * T n))))
    simp only [lo_C_mul, mul_left_comm (T 1), ← T_add, lo_T]
    --> ⊢ C r * (T 1 * if n < 0 then T n else 0) = (C r * if 1 + n < 0 then T (1 + n) else 0) + C (ev (C r * if n < 0 then T n else 0)) - C (ev (C r * if 1 + n < 0 then T (1 + n) else 0))
    split_ifs <;> simp only [homs, ev_T, ev_C, ← T_add, mul_zero]
    --> h✝¹ : n < 0;  h✝ : 1 + n < 0  ⊢ C r * T (1 + n) = C r * T (1 + n) + C r * 1 - C r * 1
    · ring
    --> h✝¹ : n < 0;  h✝ : ¬1 + n < 0  ⊢ C r * T (1 + n) = 0 + C r * 1 - 0
    · rw [show 1 + n = 0 by omega, T_zero]; /-> ⊢ C r * 1 = 0 + C r * 1 - 0 -/ ring
    --> h✝¹ : ¬n < 0;  h✝ : 1 + n < 0  ⊢ 0 = C r * T (1 + n) + 0 - C r * 1
    · omega
    --> h✝¹ : ¬n < 0;  h✝ : ¬1 + n < 0  ⊢ 0 = 0 + 0 - 0
    · ring

lemma adj (m : ℤ) (hm : m = 0 ∨ m = 1) (f g : LP) :
    ev (lo (T m * (lo f * g))) + ev (lo (T m * (f * lo g))) = ev (lo (T m * (f * g))) + ev (lo f) * ev (lo g) := by
  induction f using LaurentPolynomial.induction_on' with
  --> f f' : ℝ[T;T⁻¹]
  --> h : ev (lo (T m * (lo f * g))) + ev (lo (T m * (f * lo g))) = ev (lo (T m * (f * g))) + ev (lo f) * ev (lo g)
  --> h' : ev (lo (T m * (lo f' * g))) + ev (lo (T m * (f' * lo g))) = ev (lo (T m * (f' * g))) + ev (lo f') * ev (lo g)
  --> ⊢ ev (lo (T m * (lo (f + f') * g))) + ev (lo (T m * ((f + f') * lo g))) = ev (lo (T m * ((f + f') * g))) + ev (lo (f + f')) * ev (lo g)
  | add f f' h h' => simp only [homs, mul_add, add_mul]; /-> ⊢ ev (lo (T m * (lo f * g))) + ev (lo (T m * (lo f' * g))) + (ev (lo (T m * (f * lo g))) + ev (lo (T m * (f' * lo g)))) = ev (lo (T m * (f * g))) + ev (lo (T m * (f' * g))) + (ev (lo f) * ev (lo g) + ev (lo f') * ev (lo g)) -/ linear_combination h + h'
  | C_mul_T j r =>
  --> j : ℤ;  r : ℝ
  --> ⊢ ev (lo (T m * (lo (C r * T j) * g))) + ev (lo (T m * (C r * T j * lo g))) = ev (lo (T m * (C r * T j * g))) + ev (lo (C r * T j)) * ev (lo g)
  induction g using LaurentPolynomial.induction_on' with
  --> f f' : ℝ[T;T⁻¹]
  --> h : ev (lo (T m * (lo (C r * T j) * f))) + ev (lo (T m * (C r * T j * lo f))) = ev (lo (T m * (C r * T j * f))) + ev (lo (C r * T j)) * ev (lo f)
  --> h' : ev (lo (T m * (lo (C r * T j) * f'))) + ev (lo (T m * (C r * T j * lo f'))) = ev (lo (T m * (C r * T j * f'))) + ev (lo (C r * T j)) * ev (lo f')
  --> ⊢ ev (lo (T m * (lo (C r * T j) * (f + f')))) + ev (lo (T m * (C r * T j * lo (f + f')))) = ev (lo (T m * (C r * T j * (f + f')))) + ev (lo (C r * T j)) * ev (lo (f + f'))
  | add f f' h h' => simp only [lo.map_add, ev.map_add, mul_add]; /-> ⊢ ev (lo (T m * (lo (C r * T j) * f))) + ev (lo (T m * (lo (C r * T j) * f'))) + (ev (lo (T m * (C r * T j * lo f))) + ev (lo (T m * (C r * T j * lo f')))) = ev (lo (T m * (C r * T j * f))) + ev (lo (T m * (C r * T j * f'))) + (ev (lo (C r * T j)) * ev (lo f) + ev (lo (C r * T j)) * ev (lo f')) -/ linear_combination h + h'
  | C_mul_T k s =>
    --> k : ℤ;  s : ℝ
    --> ⊢ ev (lo (T m * (lo (C r * T j) * (C s * T k)))) + ev (lo (T m * (C r * T j * lo (C s * T k)))) = ev (lo (T m * (C r * T j * (C s * T k)))) + ev (lo (C r * T j)) * ev (lo (C s * T k))
    have a (x y : LP) : T m * (C r * x * (C s * y)) = C r * (C s * (T m * (x * y))) := by ring
    simp only [lo_C_mul, a, homs, ev_C, lo_T]
    --> ⊢ r * (s * ev (lo (T m * ((if j < 0 then T j else 0) * T k)))) + r * (s * ev (lo (T m * (T j * if k < 0 then T k else 0)))) = r * (s * ev (lo (T m * (T j * T k)))) + r * ev (if j < 0 then T j else 0) * (s * ev (if k < 0 then T k else 0))
    split_ifs <;> simp only [← T_add, lo_T, mul_zero, zero_mul, homs, apply_ite ev, ev_T] <;>
      split_ifs <;> first | ring1 | omega

attribute [irreducible] ev lo

end LP

open LP

@[ext] structure Al where (c k u v : LP)

namespace Al

instance : Zero Al := ⟨⟨0, 0, 0, 0⟩⟩
instance : One Al := ⟨⟨1, 0, 0, 0⟩⟩
instance : Add Al := ⟨fun x y => ⟨x.c + y.c, x.k + y.k, x.u + y.u, x.v + y.v⟩⟩
instance : Neg Al := ⟨fun x => ⟨-x.c, -x.k, -x.u, -x.v⟩⟩
def mul (x y : Al) : Al :=
  ⟨x.c * y.c + (1 - T 1) * (1 + T 1) * (x.u * y.v),
    x.c * y.k + x.k * y.c + (1 + T 1) * (x.k * y.k) + (1 - T 1) * (x.v * y.u - x.u * y.v),
    x.c * y.u + x.u * y.c + (1 + T 1) * (x.u * y.k), x.c * y.v + x.v * y.c + (1 + T 1) * (x.k * y.v)⟩
instance : Mul Al := ⟨mul⟩

variable (x y z : Al) (j k : ℤ)

lemma zero_def : (0 : Al) = ⟨0, 0, 0, 0⟩ := rfl
lemma one_def : (1 : Al) = ⟨1, 0, 0, 0⟩ := rfl
lemma add_def : x + y = ⟨x.c + y.c, x.k + y.k, x.u + y.u, x.v + y.v⟩ := rfl
lemma neg_def : -x = ⟨-x.c, -x.k, -x.u, -x.v⟩ := rfl
lemma mul_def : x * y = mul x y := rfl

instance : Ring Al := by
  refine .ofMinimalAxioms ?_ ?_ ?_ ?_ ?_ ?_ ?_ ?_ <;> intros <;>
    simp only [zero_def, one_def, add_def, neg_def, mul_def, mul, Al.ext_iff] <;> and_intros <;> ring1

lemma sub_def : x - y = ⟨x.c - y.c, x.k - y.k, x.u - y.u, x.v - y.v⟩ := by
  simp only [sub_eq_add_neg, add_def, neg_def]

instance : SMul ℝ Al := ⟨fun r x => ⟨C r * x.c, C r * x.k, C r * x.u, C r * x.v⟩⟩
lemma smul_def (r : ℝ) : r • x = ⟨C r * x.c, C r * x.k, C r * x.u, C r * x.v⟩ := rfl

/-- Expands the operations of `Al` in components. -/
scoped macro "al_simp" "[" xs:Lean.Parser.Tactic.simpLemma,* "]" : tactic => `(tactic|
  simp only [zero_def, one_def, add_def, neg_def, sub_def, smul_def, mul_def, mul, mk.injEq, homs, ev_T, ev_C,
    lo_C, lo_one, lo_C_mul, lo_mul_C, mul_zero, zero_mul, mul_one, one_mul, add_zero, zero_add, sub_zero,
    sub_self, and_true, true_and, $xs,*])

instance : Module ℝ Al := by
  refine .ofMinimalAxioms ?_ ?_ ?_ ?_ <;> intros <;> al_simp [mul_add, add_mul, mul_assoc]

instance : Algebra ℝ Al := by
  refine .ofModule ?_ ?_ <;> intros <;> al_simp [] <;> and_intros <;> ring

def E : Al := ⟨T k, 0, 0, 0⟩
def K : Al := ⟨0, 1, 0, 0⟩
def U : Al := ⟨0, 0, 1, 0⟩
def V : Al := ⟨0, 0, 0, 1⟩

lemma E_zero : E 0 = 1 := rfl
lemma E_mul_E : E j * E k = E (j + k) := by al_simp [E, T_add]
lemma mul_E : x * E k = E k * x := by al_simp [E, mul_comm]

def tr : Al →ₗ[ℝ] ℝ where
  toFun x := ev x.c + 2 * ev (lo x.k)
  map_add' x y := by al_simp []; /-> ⊢ ev x.c + ev y.c + 2 * (ev (lo x.k) + ev (lo y.k)) = ev x.c + 2 * ev (lo x.k) + (ev y.c + 2 * ev (lo y.k)) -/ ring
  map_smul' r x := by al_simp [RingHom.id_apply, smul_eq_mul]; /-> ⊢ r * ev x.c + 2 * (r * ev (lo x.k)) = r * (ev x.c + 2 * ev (lo x.k)) -/ ring

/-- The clamp to degrees `≤ 0`. -/
def M : Al →ₗ[ℝ] Al where
  toFun x := ⟨lo x.c + C (ev x.c) - C (ev (lo x.c)), lo x.k, lo x.u, lo x.v⟩
  map_add' x y := by al_simp []; /-> ⊢ lo x.c + lo y.c + (C (ev x.c) + C (ev y.c)) - (C (ev (lo x.c)) + C (ev (lo y.c))) = lo x.c + C (ev x.c) - C (ev (lo x.c)) + (lo y.c + C (ev y.c) - C (ev (lo y.c))) -/ ring
  map_smul' r x := by al_simp [RingHom.id_apply]; /-> ⊢ C r * lo x.c + C r * C (ev x.c) - C r * C (ev (lo x.c)) = C r * (lo x.c + C (ev x.c) - C (ev (lo x.c))) -/ ring

/-- The clamp to degrees `≥ 0`. -/
def P : Al →ₗ[ℝ] Al := .id + tr.smulRight 1 - M

/-- Fermion parity. -/
def nu : Al →ₗ[ℝ] Al where
  toFun x := ⟨x.c, x.k, -x.u, -x.v⟩
  map_add' x y := by al_simp [neg_add]
  map_smul' r x := by al_simp [RingHom.id_apply, mul_neg]

lemma tr_def : tr x = ev x.c + 2 * ev (lo x.k) := rfl
lemma M_def : M x = ⟨lo x.c + C (ev x.c) - C (ev (lo x.c)), lo x.k, lo x.u, lo x.v⟩ := rfl
lemma P_def : P x = x + tr x • 1 - M x := rfl
lemma nu_def : nu x = ⟨x.c, x.k, -x.u, -x.v⟩ := rfl

attribute [irreducible] mul tr M P nu

lemma nu_mul : nu (x * y) = nu x * nu y := by al_simp [nu_def]; and_intros <;> ring
lemma nu_E : nu (E k) = E k := by al_simp [nu_def, E, neg_zero]
lemma nu_nu : nu (nu x) = x := by simp only [nu_def, neg_neg]

lemma tr_cyc : tr (nu x * y) = tr (y * x) := by
  have a : (nu x * y).k = (y * x).k := by al_simp [nu_def]; /-> ⊢ x.c * y.k + x.k * y.c + (1 + T 1) * (x.k * y.k) + (1 - T 1) * (-x.v * y.u - -x.u * y.v) = y.c * x.k + y.k * x.c + (1 + T 1) * (y.k * x.k) + (1 - T 1) * (y.v * x.u - y.u * x.v) -/ ring
  rw [tr_def, tr_def, a]; /-> ⊢ ev (nu x * y).c + 2 * ev (lo (y * x).k) = ev (y * x).c + 2 * ev (lo (y * x).k) -/ al_simp [nu_def, mul_comm (ev x.c)]

lemma tr_M_mul : tr (M x * y) + tr (x * M y) = tr (x * y) + tr x * tr y := by
  have a := adj 0 (.inl rfl)
  --> a : ∀ (f g : LP), ev (lo (T 0 * (lo f * g))) + ev (lo (T 0 * (f * lo g))) = ev (lo (T 0 * (f * g))) + ev (lo f) * ev (lo g)
  have b := adj 1 (.inr rfl)
  --> b : ∀ (f g : LP), ev (lo (T 1 * (lo f * g))) + ev (lo (T 1 * (f * lo g))) = ev (lo (T 1 * (f * g))) + ev (lo f) * ev (lo g)
  simp only [T_zero, one_mul] at a
  --> a : ∀ (f g : LP), ev (lo (lo f * g)) + ev (lo (f * lo g)) = ev (lo (f * g)) + ev (lo f) * ev (lo g)
  al_simp [tr_def, M_def]
  simp only [mul_add, add_mul, mul_sub, sub_mul, one_mul, homs, lo_C_mul, lo_mul_C, ev_C]
  linear_combination 2 * (a x.c y.k + a x.k y.c + a x.k y.k + b x.k y.k + a x.v y.u - b x.v y.u - a x.u y.v + b x.u y.v)

def base : ℕ → Al
  | 0 => 1
  | 1 => K
  | 2 => U
  | _ => V

/-- The value of the trace in negative degrees. -/
def low (t : ℕ) : ℝ := if t = 0 then 1 else if t = 1 then 2 else 0
def high (t : ℕ) : ℝ := if t = 0 then 1 else 0

lemma tr_base (t : ℕ) : tr (E k * base t) = if k < 0 then low t else high t := by
  rcases t with _ | _ | _ | t <;>
    al_simp [tr_def, E, base, K, U, V, low, high, lo_T, apply_ite ev, mul_ite, if_true, if_false,
      Nat.succ_ne_zero, Nat.add_eq_right, ite_self]

lemma M_base (t : ℕ) : M (E k * base t) = if k < 0 then E k * base t else high t • 1 := by
  by_cases h : k < 0 <;> rcases t with _ | _ | _ | t <;>
    al_simp [M_def, E, base, K, U, V, high, lo_T, h, if_true, if_false, Nat.succ_ne_zero, add_sub_cancel_right]

lemma P_base (t : ℕ) : P (E k * base t) = if k < 0 then low t • 1 else E k * base t := by
  rw [P_def, tr_base, M_base]; split_ifs
  --> h✝ : k < 0  ⊢ E k * base t + low t • 1 - E k * base t = low t • 1
  exacts [add_sub_cancel_left .., add_sub_cancel_right ..]

lemma tr_E : tr (E k) = 1 := by al_simp [tr_def, E]
lemma M_E : M (E k) = E (min k 0) := by
  have := M_base k 0
  --> this : M (E k * base 0) = if k < 0 then E k * base 0 else high 0 • 1
  simp only [base, mul_one, high, if_true, one_smul] at this
  --> this : M (E k) = if k < 0 then E k else 1
  rw [this, ← E_zero, ← apply_ite E, min_def_lt]
lemma P_E : P (E k) = E (max k 0) := by
  have := P_base k 0
  --> this : P (E k * base 0) = if k < 0 then low 0 • 1 else E k * base 0
  simp only [base, mul_one, low, if_true, one_smul] at this
  --> this : P (E k) = if k < 0 then 1 else E k
  rw [this, ← E_zero, ← apply_ite E, max_def_lt]

lemma P_E_P {k : ℤ} (hk : 0 ≤ k) : P (E k * P x) = E k * P x := by
  al_simp [P_def, M_def, tr_def, E]
  al_simp [mul_add, mul_sub, two_mul, lo_T_lo hk, lo_T, if_neg hk.not_gt]
  ring

lemma M_eq : M x = x + tr x • 1 - P x := by rw [P_def, sub_sub_cancel]

lemma P_M : P (M x) = tr x • 1 := by
  have a := P_E_P x le_rfl
  --> a : P (E 0 * P x) = E 0 * P x
  simp only [E_zero, one_mul] at a
  --> a : P (P x) = P x
  rw [M_eq, P.map_sub, P.map_add, P.map_smul, a, show P 1 = 1 from P_E 0, add_sub_cancel_left]

/-- The cup of a unit edge is `∑ t < 5, etaL t ⊗ etaR t`. -/
def etaL : ℕ → Al
  | 0 => (2⁻¹ : ℝ) • (1 - E 1)
  | 1 => (2⁻¹ : ℝ) • (K - 1 - E 1)
  | 2 => (2⁻¹ : ℝ) • -V
  | 3 => (2⁻¹ : ℝ) • U
  | _ => E 1

def etaR : ℕ → Al
  | 0 => K
  | 1 => 1 - E 1
  | 2 => U
  | 3 => V
  | _ => 1

lemma snake_one : ∑ t ∈ range 4, tr (etaR t * z) • etaL t = P (E 1 * z) - E 1 * P z := by
  simp only [sum_range_succ, sum_range_zero, zero_add, etaL, etaR, smul_comm (tr _) (2⁻¹ : ℝ), ← smul_add]
  --> ⊢ 2⁻¹ • (tr (K * z) • (1 - E 1) + tr ((1 - E 1) * z) • (K - 1 - E 1) + tr (U * z) • -V + tr (V * z) • U) = P (E 1 * z) - E 1 * P z
  rw [inv_smul_eq_iff₀ two_ne_zero]
  --> ⊢ … + tr (V * z) • U = 2 • (P (E 1 * z) - E 1 * P z)
  al_simp [P_def, M_def, tr_def, E, K, U, V]
  al_simp [mul_add, mul_sub, add_mul, sub_mul, T_lo]
  and_intros <;> ring

/-- The cup of an edge is `∑ c < 21, cupL c ⊗ cupR c`. -/
def cupL (c : ℕ) : Al := E (min (c / 4) 4 : ℕ) * etaL (c - 4 * min (c / 4) 4)
def cupR (c : ℕ) : Al := E (4 - min (c / 4) 4 : ℕ) * etaR (c - 4 * min (c / 4) 4)

lemma sum_cup (f : Al → Al → Al) : ∑ c ∈ range 21, f (cupL c) (cupR c) =
    ∑ j ∈ range 5, ∑ t ∈ range 4, f (E j * etaL t) (etaR t * E (4 - j : ℕ)) + f (E 5) 1 := by
  rw [sum_range_succ]
  --> ⊢ ∑ x ∈ range 20, f (cupL x) (cupR x) + f (cupL 20) (cupR 20) = …
  congr 1
  --> ⊢ ∑ x ∈ range 20, f (cupL x) (cupR x) = ∑ j ∈ range 5, ∑ t ∈ range 4, f (E ↑j * etaL t) (etaR t * E ↑(4 - j))
  · simp only [sum_range_succ, sum_range_zero, zero_add, add_assoc, mul_E]; rfl
  --> ⊢ f (cupL 20) (cupR 20) = f (E 5) 1
  · exact congr(f $(E_mul_E 4 1) $(mul_one _))

lemma snake : ∑ c ∈ range 21, tr (cupR c * z) • cupL c = P (M z * E 5) := by
  rw [sum_cup fun a b => tr (b * z) • a, mul_E, M_eq]
  --> ⊢ ∑ j ∈ range 5, ∑ t ∈ range 4, tr (etaR t * E ↑(4 - j) * z) • (E ↑j * etaL t) + tr (1 * z) • E 5 = P (E 5 * (z + tr z • 1 - P z))
  simp only [← mul_smul_comm, ← mul_sum, mul_assoc, snake_one]
  --> ⊢ ∑ x ∈ range 5, E ↑x * (P (E 1 * (E ↑(4 - x) * z)) - E 1 * P (E ↑(4 - x) * z)) + tr (1 * z) • E 5 = P (E 5 * (z + tr z • 1 - P z))
  let f (j : ℕ) := E j * P (E (5 - j : ℕ) * z)
  have a : ∀ j ∈ range 5, E j * (P (E 1 * (E (4 - j : ℕ) * z)) - E 1 * P (E (4 - j : ℕ) * z)) = f j - f (j + 1) := by
    intro j hj
    --> j : ℕ;  hj : j ∈ range 5
    rw [mul_sub, ← mul_assoc, ← mul_assoc, E_mul_E, E_mul_E, ← Nat.succ_sub_succ 4 j,
      show 1 + ((5 - j.succ : ℕ) : ℤ) = (5 - j : ℕ) by have := mem_range.1 hj; /-> this : j < 5 -/ omega]
    --> ⊢ E ↑j * P (E ↑(5 - j) * z) - E (↑j + 1) * P (E ↑(Nat.succ 4 - j.succ) * z) = f j - f (j + 1)
    rfl
  rw [sum_congr rfl a, sum_range_sub', mul_sub, mul_add, P.map_sub, P.map_add, mul_smul_one, P.map_smul, P_E,
    P_E_P _ (by decide)]
  --> ⊢ f 0 - f 5 + tr (1 * z) • E 5 = P (E 5 * z) + tr z • E (max 5 0) - E 5 * P z
  show E 0 * P (E 5 * z) - E 5 * P (E 0 * z) + _ = _ + _ • E 5 - _
  --> ⊢ E 0 * P (E 5 * z) - E 5 * P (E 0 * z) + tr (1 * z) • E 5 = P (E 5 * z) + tr z • E 5 - E 5 * P z
  rw [E_zero, one_mul, one_mul, sub_add_eq_add_sub]

/-- `x` vanishes under the character of the positive degrees, and `(1 - e) y = v x`. -/
def Gam : Prop := x.c = (1 - T 1) * y.v ∧ y.k = x.u ∧ y.c = 0 ∧ y.u = 0

variable {x y}

lemma Gam.mul_right (h : Gam x y) : Gam (x * z) (y * z) := by
  unfold Gam at *; al_simp [h]; /-> h : x.c = (1 - T 1) * y.v ∧ y.k = x.u ∧ y.c = 0 ∧ y.u = 0  ⊢ (1 - T 1) * y.v * z.c + (1 - T 1) * (1 + T 1) * (x.u * z.v) = (1 - T 1) * (y.v * z.c + (1 + T 1) * (x.u * z.v)) ∧ x.u * z.c + (1 + T 1) * (x.u * z.k) + (1 - T 1) * (y.v * z.u) = (1 - T 1) * y.v * z.u + x.u * z.c + (1 + T 1) * (x.u * z.k) -/ and_intros <;> ring

lemma Gam.clamp (h : Gam x y) : Gam (M x) (M y) := by
  unfold Gam at *; al_simp [M_def, h, sub_mul, T_lo]; /-> h : x.c = (1 - T 1) * y.v ∧ y.k = x.u ∧ y.c = 0 ∧ y.u = 0  ⊢ lo y.v - lo (T 1 * y.v) - (C (ev (lo y.v)) - C (ev (lo (T 1 * y.v)))) = lo y.v - (lo (T 1 * y.v) + C (ev (lo y.v)) - C (ev (lo (T 1 * y.v)))) -/ ring

lemma Gam.eq (h : Gam x y) : etaL 0 * y + etaL 2 * x = 0 ∧ etaL 1 * x + etaL 3 * y = 0 := by
  unfold Gam at *; al_simp [etaL, E, K, U, V, h]; /-> h : x.c = (1 - T 1) * y.v ∧ y.k = x.u ∧ y.c = 0 ∧ y.u = 0  ⊢ (long) -/ and_intros <;> ring

/-- On a directed loop, the cup acts as `e^5 ⊗ 1`. -/
lemma loop {f : Al → Al} (hf : ∀ x y, Gam x y → Gam (f x) (f y)) :
    ∑ c ∈ range 21, cupL c * f (cupR c) = E 5 * f 1 := by
  have a : Gam (etaR 2) (etaR 0) := by al_simp [Gam, etaR, K, U]
  have b : Gam (etaR 1) (etaR 3) := by al_simp [Gam, etaR, E, V]
  rw [sum_cup fun a b => a * f b, sum_eq_zero fun j _ => ?_, zero_add]
  --> j : ℕ;  x✝ : j ∈ range 5  ⊢ ∑ t ∈ range 4, E ↑j * etaL t * f (etaR t * E ↑(4 - j)) = 0
  simp only [sum_range_succ, sum_range_zero, zero_add, mul_assoc, ← mul_add]
  --> ⊢ E ↑j * (etaL 0 * f (etaR 0 * E ↑(4 - j)) + etaL 1 * f (etaR 1 * E ↑(4 - j)) + etaL 2 * f (etaR 2 * E ↑(4 - j)) + etaL 3 * f (etaR 3 * E ↑(4 - j))) = 0
  rw [add_assoc, add_add_add_comm, (hf _ _ (a.mul_right _)).eq.1, (hf _ _ (b.mul_right _)).eq.2, add_zero,
    mul_zero]

end Al
end
end TN

end

section -- TN.Term


/-! Planar trees, read both in the algebra `Al` and in the max-plus algebra `Tp` of one spin.
`P`, `M`, the identity and `P ∘ M` mean that a child's spin is `≤`, `≥`, `=` or unrelated to its parent's.
`Good` pairs are combinations of trees under the relation `[≤] + [≥] = [=] + [unrelated]`.
The main result is `Good.face`: they are closed under adding an edge between two adjacent leaves. -/
namespace TN
noncomputable section
open Finset

/-- The energies for spin 0 and spin 1. -/
@[ext] structure Tp where (a b : ℤ)

instance : Mul Tp := ⟨fun x y => ⟨x.a + y.a, x.b + y.b⟩⟩

class Clamps (X : Type) where
  cst : Tp → X
  P : X → X
  M : X → X
  nu : X → X
open Clamps

instance : Clamps Tp := ⟨id, fun x => ⟨x.a, max x.a x.b⟩, fun x => ⟨max x.a x.b, x.b⟩, id⟩
instance : Clamps Al := ⟨fun x => .E (x.b - x.a), Al.P, Al.M, Al.nu⟩

structure OpsHom {X Y : Type} [Mul X] [Clamps X] [Mul Y] [Clamps Y] (φ : X → Y) : Prop where
  mul : ∀ x y, φ (x * y) = φ x * φ y
  cst : ∀ c, φ (cst c) = cst c
  P : ∀ x, φ (P x) = P (φ x)
  M : ∀ x, φ (M x) = M (φ x)

class RB (X : Type) (S : outParam Type) [Mul X] [Clamps X] where
  tr : X → S
  cup : (X → X → S) → S
  assoc (x y z : X) : x * y * z = x * (y * z)
  one (x : X) : x * cst ⟨0, 0⟩ = x
  comm (c) (x : X) : cst c * x = x * cst c
  hom : OpsHom (cst : Tp → X)
  tr_P (x y : X) : tr (P x * y) = tr (x * M y)
  tr_M (x y : X) : tr (M x * y) = tr (x * P y)
  cyc (x y : X) : tr (nu x * y) = tr (y * x)
open RB (tr cup)

namespace Tp
variable (x y : Tp)
lemma mul_def : x * y = ⟨x.a + y.a, x.b + y.b⟩ := rfl
lemma ops : cst x = x ∧ P x = ⟨x.a, max x.a x.b⟩ ∧ M x = ⟨max x.a x.b, x.b⟩ ∧ nu x = x := ⟨rfl, rfl, rfl, rfl⟩

instance : RB Tp ℤ where
  tr x := max x.a x.b
  cup f := max (f ⟨0, 0⟩ ⟨0, 0⟩) (f ⟨-5, 0⟩ ⟨0, 5⟩)
  assoc x y z := by simp only [mul_def, add_assoc]
  one x := by simp only [mul_def, ops, add_zero]
  comm c x := by simp only [mul_def, add_comm]
  hom := by constructor <;> intros <;> rfl
  tr_P x y := by simp only [mul_def, ops]; /-> ⊢ max (x.a + y.a) (max x.a x.b + y.b) = max (x.a + max y.a y.b) (x.b + y.b) -/ omega
  tr_M x y := by simp only [mul_def, ops]; /-> ⊢ max (max x.a x.b + y.a) (x.b + y.b) = max (x.a + y.a) (x.b + max y.a y.b) -/ omega
  cyc x y := by simp only [mul_def, ops, add_comm]

lemma tr_def : tr x = max x.a x.b := rfl
lemma cup_def (f : Tp → Tp → ℤ) : cup f = max (f ⟨0, 0⟩ ⟨0, 0⟩) (f ⟨-5, 0⟩ ⟨0, 5⟩) := rfl
def join : Tp := ⟨max x.a y.a, max x.b y.b⟩
end Tp

lemma Al.ops (c : Tp) : cst c = Al.E (c.b - c.a) := rfl

instance : RB Al ℝ where
  tr := Al.tr
  cup f := ∑ c ∈ range 21, f (.cupL c) (.cupR c)
  assoc := mul_assoc
  one := mul_one
  comm c x := (x.mul_E _).symm
  hom := by
    --> ⊢ OpsHom cst
    refine ⟨fun x y => .trans ?_ (Al.E_mul_E ..).symm, fun _ => rfl, fun x => .trans ?_ (Al.P_E _).symm,
      fun x => .trans ?_ (Al.M_E _).symm⟩ <;> refine congrArg Al.E ?_ <;> simp only [Tp.mul_def, Tp.ops] <;> omega
  tr_P x y := by
    --> ⊢ Al.tr (P x * y) = Al.tr (x * M y)
    simp only [Clamps.P, Clamps.M, Al.P_def, sub_mul, add_mul, smul_one_mul, Al.tr.map_sub, Al.tr.map_add, Al.tr.map_smul]
    --> ⊢ Al.tr (x * y) + Al.tr x • Al.tr y - Al.tr (Al.M x * y) = Al.tr (x * Al.M y)
    exact sub_eq_of_eq_add' (x.tr_M_mul y).symm
  tr_M x y := by
    --> ⊢ Al.tr (M x * y) = Al.tr (x * P y)
    simp only [Clamps.P, Clamps.M, Al.P_def, mul_sub, mul_add, mul_smul_one, Al.tr.map_sub, Al.tr.map_add, Al.tr.map_smul]
    --> ⊢ Al.tr (Al.M x * y) = Al.tr (x * y) + Al.tr y • Al.tr x - Al.tr (x * Al.M y)
    linear_combination x.tr_M_mul y
  cyc := Al.tr_cyc

/-- The hypothesis of the four functions theorem. -/
structure Quad where
  p : Fin 4 → Tp
  h : (p 0).a + (p 1).a ≤ (p 2).a + (p 3).a ∧ (p 0).a + (p 1).b ≤ (p 2).a + (p 3).b ∧
    (p 0).b + (p 1).a ≤ (p 2).a + (p 3).b ∧ (p 0).b + (p 1).b ≤ (p 2).b + (p 3).b

namespace Quad
instance : Mul Quad := ⟨fun x y => ⟨fun i => x.p i * y.p i, by
  --> ⊢ (x.p 0 * y.p 0).a + (x.p 1 * y.p 1).a ≤ (x.p 2 * y.p 2).a + (x.p 3 * y.p 3).a ∧ (x.p 0 * y.p 0).a + (x.p 1 * y.p 1).b ≤ (x.p 2 * y.p 2).a + (x.p 3 * y.p 3).b ∧ (x.p 0 * y.p 0).b + (x.p 1 * y.p 1).a ≤ (x.p 2 * y.p 2).a + (x.p 3 * y.p 3).b ∧ (x.p 0 * y.p 0).b + (x.p 1 * y.p 1).b ≤ (x.p 2 * y.p 2).b + (x.p 3 * y.p 3).b
  have := x.h; have := y.h; simp only [Tp.mul_def]; omega⟩⟩

instance : Clamps Quad where
  cst c := ⟨fun _ => c, by omega⟩
  P x := ⟨fun i => P (x.p i), by have := x.h; simp only [Tp.ops]; and_intros <;> omega⟩
  M x := ⟨fun i => M (x.p i), by have := x.h; simp only [Tp.ops]; and_intros <;> omega⟩
  nu := id

def get (i : Fin 4) (x : Quad) : Tp := x.p i
lemma hom (i : Fin 4) : OpsHom (get i) := by constructor <;> intros <;> rfl

def spins (z z' : Bool) : Fin 4 → Bool := ![z, z', z && z', z || z']

def pick (x y : Tp) (h : y.a + x.b ≤ x.a + y.b) (z z' : Bool) : Quad :=
  ⟨fun i => cond (spins z z' i) y x, by cases z <;> cases z' <;> simp [spins] <;> omega⟩

lemma tr_le (x : Quad) : tr (x.get 0) + tr (x.get 1) ≤ tr (x.get 2) + tr (x.get 3) := (P x).h.2.2.2
end Quad

inductive Tm | var | con (c : Tp) | mul (s t : Tm) | up (t : Tm) | dn (t : Tm)

/-- A tree with a hole at its first leaf. -/
inductive Ch | hole | mul (c : Ch) (t : Tm) | up (c : Ch) | dn (c : Ch)

variable {X Y S : Type} [Mul X] [Clamps X] [Mul Y] [Clamps Y] {φ : X → Y}

def hd (l : List X) : X := l.headD (cst ⟨0, 0⟩)
omit [Mul X] in
@[simp] lemma hd_cons (x : X) (l : List X) : hd (x :: l) = x := rfl

def turn (F : List X → S) (l : List X) : S := F (nu (hd l.reverse) :: l.dropLast)
omit [Mul X] in
lemma turn_concat (F : List X → S) (x : X) (l : List X) : turn F (l ++ [x]) = F (nu x :: l) := by simp [turn]

@[simp] def Tm.n : Tm → ℕ
  | var => 1
  | con _ => 0
  | mul s t => s.n + t.n
  | up t | dn t => t.n

variable {n m : ℕ}

@[simp] def Tm.ev : Tm → List X → X
  | var, l => hd l
  | con c, _ => cst c
  | mul s t, l => s.ev l * t.ev (l.drop s.n)
  | up t, l => P (t.ev l)
  | dn t, l => M (t.ev l)

lemma OpsHom.ev (h : OpsHom φ) (t : Tm) (l : List X) : φ (t.ev l) = t.ev (l.map φ) := by
  induction t generalizing l with
  --> ⊢ φ (Tm.var.ev l) = Tm.var.ev (List.map φ l)
  | var => cases l; /-> ⊢ φ (Tm.var.ev []) = Tm.var.ev (List.map φ []) -/ exacts [h.cst _, rfl]
  | _ => simp [h.mul, h.cst, h.P, h.M, *]

lemma Tm.ev_append (t : Tm) {l : List X} (h : t.n ≤ l.length) (l' : List X) : t.ev (l ++ l') = t.ev l := by
  induction t generalizing l with
  --> h : var.n ≤ l.length  ⊢ var.ev (l ++ l') = var.ev l
  | var => cases l; /-> h : var.n ≤ [].length  ⊢ var.ev ([] ++ l') = var.ev [] -/ exacts [(nomatch h), rfl]
  | mul s t a b =>
    --> s : Tm;  a : ∀ {l : List X}, s.n ≤ l.length → s.ev (l ++ l') = s.ev l
    --> b : ∀ {l : List X}, t.n ≤ l.length → t.ev (l ++ l') = t.ev l;  h : (s.mul t).n ≤ l.length
    --> ⊢ (s.mul t).ev (l ++ l') = (s.mul t).ev l
    have : s.n ≤ l.length := le_of_add_le_left h
    rw [ev, ev, a this, List.drop_append_of_le_length this, b (by simp at h ⊢; /-> h : s.n + t.n ≤ l.length  ⊢ t.n ≤ l.length - s.n -/ omega)]
  | _ => simp_all

namespace Ch

@[simp] def len : Ch → ℕ
  | hole => 0
  | mul c t => c.len + t.n
  | up c | dn c => c.len

@[simp] def ev : Ch → X → List X → X
  | hole, x, _ => x
  | mul c t, x, l => c.ev x l * t.ev (l.drop c.len)
  | up c, x, l => P (c.ev x l)
  | dn c, x, l => M (c.ev x l)

/-- The spins decrease from the hole to the root. -/
def Dir : Ch → Prop
  | hole => True
  | up _ => False
  | mul c _ | dn c => c.Dir

def comp : Ch → Ch → Ch
  | hole, d => d
  | mul c t, d => mul (c.comp d) t
  | up c, d => up (c.comp d)
  | dn c, d => dn (c.comp d)

def plug : Ch → Tm → Tm
  | hole, s => s
  | mul c t, s => .mul (c.plug s) t
  | up c, s => .up (c.plug s)
  | dn c, s => .dn (c.plug s)

def adj : Ch → Tm → Tm
  | hole, s => s
  | mul c t, s => c.adj (.mul t s)
  | up c, s => c.adj (.dn s)
  | dn c, s => c.adj (.up s)

variable (c d : Ch) (s : Tm) (x : X) (l : List X)

def root : Tm := c.adj (.con ⟨0, 0⟩)

@[simp] lemma len_comp : (c.comp d).len = d.len + c.len := by induction c <;> simp [comp, add_assoc, *]
@[simp] lemma n_plug : (c.plug s).n = s.n + c.len := by induction c <;> simp [plug, add_assoc, *]
lemma n_adj : (c.adj s).n = c.len + s.n := by induction c generalizing s <;> simp [adj, add_assoc, *]
@[simp] lemma n_root : c.root.n = c.len := c.n_adj _
@[simp] lemma ev_comp : (c.comp d).ev x l = c.ev (d.ev x l) (l.drop d.len) := by induction c <;> simp [comp, *]
@[simp] lemma ev_plug : (c.plug s).ev l = c.ev (s.ev l) (l.drop s.n) := by induction c <;> simp [plug, *]
lemma dir_comp (h : c.Dir) (h' : d.Dir) : (c.comp d).Dir := by induction c <;> simp_all [comp, Dir]

lemma map_ev (h : OpsHom φ) : φ (c.ev x l) = c.ev (φ x) (l.map φ) := by
  induction c <;> simp [h.mul, h.P, h.M, h.ev, *]

lemma tr_ev [RB X S] : tr (c.ev x l) = tr (x * c.root.ev l) := by
  suffices ∀ s : Tm, tr (c.ev x l * s.ev (l.drop c.len)) = tr (x * (c.adj s).ev l) by
    --> this : ∀ (s : Tm), tr (c.ev x l * s.ev (List.drop c.len l)) = tr (x * (c.adj s).ev l)
    rw [root, ← this, Tm.ev, RB.one]
  induction c with
  --> ⊢ ∀ (s : Tm), tr (hole.ev x l * s.ev (List.drop hole.len l)) = tr (x * (hole.adj s).ev l)
  | hole => exact fun _ => rfl
  | mul c t ih | up c ih | dn c ih => simp [adj, ← ih, RB.assoc, RB.tr_P, RB.tr_M]

lemma linear (l : List Al) : ∃ f : Al →ₗ[ℝ] Al, ∀ x, c.ev x l = f x := by
  induction c with
  --> ⊢ ∃ f, ∀ (x : Al), hole.ev x l = f x
  | hole => exact ⟨.id, fun _ => rfl⟩
  --> t : Tm;  ih : ∃ f, ∀ (x : Al), c.ev x l = f x  ⊢ ∃ f, ∀ (x : Al), (c.mul t).ev x l = f x
  | mul c t ih => obtain ⟨f, h⟩ := ih; /-> f : Al →ₗ[ℝ] Al;  h : ∀ (x : Al), c.ev x l = f x -/ exact ⟨.mulRight ℝ (t.ev (l.drop c.len)) ∘ₗ f, fun x => congr($(h x) * _)⟩
  --> ih : ∃ f, ∀ (x : Al), c.ev x l = f x  ⊢ ∃ f, ∀ (x : Al), c.up.ev x l = f x
  | up c ih => obtain ⟨f, h⟩ := ih; exact ⟨Al.P ∘ₗ f, fun x => congrArg P (h x)⟩
  --> ih : ∃ f, ∀ (x : Al), c.ev x l = f x  ⊢ ∃ f, ∀ (x : Al), c.dn.ev x l = f x
  | dn c ih => obtain ⟨f, h⟩ := ih; exact ⟨Al.M ∘ₗ f, fun x => congrArg M (h x)⟩

lemma ev_join (x y : Tp) (l : List Tp) : c.ev (x.join y) l = (c.ev x l).join (c.ev y l) := by
  induction c <;> simp only [ev, *] <;> simp only [Tp.join, Tp.mul_def, Tp.ops, max_add] <;> rw [max_max_max_comm]

lemma ev_const (r : ℤ) (l : List Tp) : c.ev ⟨r, r⟩ l = ⟨r, r⟩ * c.ev ⟨0, 0⟩ l := by
  induction c <;> simp only [ev, *, Tp.mul_def, Tp.ops, add_zero, add_assoc, add_max]

lemma loopA (h : c.Dir) (y : Al) (l : List Al) :
    cup (fun a b => tr (y * a * c.ev b l)) = tr (y * (cst ⟨0, 5⟩ * c.ev (cst ⟨0, 0⟩) l)) := by
  have (a b) (g : Al.Gam a b) : Al.Gam (c.ev a l) (c.ev b l) := by
    induction c with
    --> h : hole.Dir  ⊢ (hole.ev a l).Gam (hole.ev b l)
    | hole => exact g
    --> t : Tm;  ih : c.Dir → (c.ev a l).Gam (c.ev b l);  h : (c.mul t).Dir
    --> ⊢ ((c.mul t).ev a l).Gam ((c.mul t).ev b l)
    | mul c t ih => exact (ih h).mul_right _
    --> c_ih✝ : c✝.Dir → (c✝.ev a l).Gam (c✝.ev b l);  h : c✝.up.Dir  ⊢ (c✝.up.ev a l).Gam (c✝.up.ev b l)
    | up => exact h.elim
    --> ih : c.Dir → (c.ev a l).Gam (c.ev b l);  h : c.dn.Dir  ⊢ (c.dn.ev a l).Gam (c.dn.ev b l)
    | dn c ih => exact (ih h).clamp
  simp only [cup, tr, mul_assoc, ← map_sum, ← mul_sum, Al.loop this]; /-> ⊢ Al.tr (y * (Al.E 5 * c.ev 1 l)) = Al.tr (y * (cst { a := 0, b := 5 } * c.ev (cst { a := 0, b := 0 }) l)) -/ rfl

lemma loopT (h : c.Dir) (y : Tp) (l : List Tp) :
    cup (fun a b => tr (y * a * c.ev b l)) = tr (y * (cst ⟨0, 5⟩ * c.ev (cst ⟨0, 0⟩) l)) := by
  have : (c.ev ⟨0, 5⟩ l).b = (c.ev ⟨0, 0⟩ l).b + 5 ∧ (c.ev ⟨0, 5⟩ l).a ≤ (c.ev ⟨0, 0⟩ l).a + 5 := by
    induction c with
    --> h : hole.Dir
    --> ⊢ (hole.ev { a := 0, b := 5 } l).b = (hole.ev { a := 0, b := 0 } l).b + 5 ∧ (hole.ev { a := 0, b := 5 } l).a ≤ (hole.ev { a := 0, b := 0 } l).a + 5
    | hole => simp
    --> c_ih✝ : c✝.Dir → (c✝.ev { a := 0, b := 5 } l).b = (c✝.ev { a := 0, b := 0 } l).b + 5 ∧ (c✝.ev { a := 0, b := 5 } l).a ≤ (c✝.ev { a := 0, b := 0 } l).a + 5
    --> h : c✝.up.Dir
    --> ⊢ (c✝.up.ev { a := 0, b := 5 } l).b = (c✝.up.ev { a := 0, b := 0 } l).b + 5 ∧ (c✝.up.ev { a := 0, b := 5 } l).a ≤ (c✝.up.ev { a := 0, b := 0 } l).a + 5
    | up => exact h.elim
    | mul c t ih | dn c ih => have := ih h; simp only [ev, Tp.mul_def, Tp.ops]; omega
  refine eq_of_forall_ge_iff fun _ => ?_
  --> x✝ : ℤ  ⊢ … ≤ x✝ ↔ … ≤ x✝
  simp only [Tp.cup_def, Tp.tr_def, Tp.mul_def, Tp.ops, max_le_iff]; /-> ⊢ (y.a + 0 + (c.ev { a := 0, b := 0 } l).a ≤ x✝ ∧ y.b + 0 + (c.ev { a := 0, b := 0 } l).b ≤ x✝) ∧ y.a + -5 + (c.ev { a := 0, b := 5 } l).a ≤ x✝ ∧ y.b + 0 + (c.ev { a := 0, b := 5 } l).b ≤ x✝ ↔ y.a + (0 + (c.ev { a := 0, b := 0 } l).a) ≤ x✝ ∧ y.b + (5 + (c.ev { a := 0, b := 0 } l).b) ≤ x✝ -/ omega

lemma cutA (y : Al) (l l' : List Al) : cup (fun a b => tr (y * a * c.ev (P (M (d.ev b l))) l')) =
    tr (y * (P (M (d.root.ev l) * cst ⟨0, 5⟩) * c.ev (cst ⟨0, 0⟩) l')) := by
  obtain ⟨f, h⟩ := c.linear l'
  --> f : Al →ₗ[ℝ] Al;  h : ∀ (x : Al), c.ev x l' = f x
  have (b : Al) : Al.tr (d.ev b l) = Al.tr _ := d.tr_ev b l
  --> this : ∀ (b : Al), Al.tr (d.ev b l) = Al.tr (b * d.root.ev l)
  simp only [cup, tr, Clamps.P, Clamps.M, cst, sub_zero, ← Al.snake, h, Al.P_M, this, Al.E_zero, sum_mul, mul_sum,
    map_sum, f.map_smul, mul_assoc, mul_smul_comm, smul_mul_assoc]

lemma cutT (y : Tp) (l l' : List Tp) : cup (fun a b => tr (y * a * c.ev (P (M (d.ev b l))) l')) =
    tr (y * (P (M (d.root.ev l) * cst ⟨0, 5⟩) * c.ev (cst ⟨0, 0⟩) l')) := by
  have (x : Tp) : P (M x) = ⟨tr x, tr x⟩ := by simp [Tp.ops, Tp.tr_def]
  simp only [this, d.tr_ev, c.ev_const (tr (X := Tp) _)]
  --> ⊢ (cup fun a b => tr (y * a * ({ a := tr (b * d.root.ev l), b := tr (b * d.root.ev l) } * c.ev { a := 0, b := 0 } l'))) = …
  refine eq_of_forall_ge_iff fun _ => ?_
  --> x✝ : ℤ  ⊢ … ≤ x✝ ↔ … ≤ x✝
  simp only [Tp.cup_def, Tp.tr_def, Tp.mul_def, Tp.ops, max_add, add_max, max_le_iff]; omega

end Ch

def Tm.ch : Tm → Ch
  | var | con _ => .hole
  | mul s t => if s.n = 0 then .mul t.ch s else .mul s.ch t
  | up t => .up t.ch
  | dn t => .dn t.ch

lemma Tm.len_ch {t : Tm} (h : t.n ≠ 0) : t.ch.len + 1 = t.n := by
  fun_induction ch t <;> simp only [Tm.n, Ch.len] at * <;> omega

section
variable [i : RB X S]
include i

lemma Tm.ev_cons {t : Tm} (h : t.n ≠ 0) (x : X) (l : List X) : t.ev (x :: l) = t.ch.ev x l := by
  fun_induction ch t with
  | case3 s t e ih =>
    --> s : Tm;  e : s.n = 0;  ih : t.n ≠ 0 → t.ev (x :: l) = t.ch.ev x l;  h : (s.mul t).n ≠ 0
    --> ⊢ (s.mul t).ev (x :: l) = (t.ch.mul s).ev x l
    have (l : List X) : s.ev l = cst (s.ev []) := (s.ev_append (l := []) e.le l).trans (RB.hom.ev s []).symm
    simp [this, e, ih (by simpa [e] using h), RB.comm]
  --> s : Tm;  e : ¬s.n = 0;  ih : s.n ≠ 0 → s.ev (x :: l) = s.ch.ev x l;  h : (s.mul t).n ≠ 0
  --> ⊢ (s.mul t).ev (x :: l) = (s.ch.mul t).ev x l
  | case4 s t e ih => simp [ih, ← len_ch e]
  | _ => simp_all

def Tm.val (t : Tm) (l : List X) : S := tr (t.ev l)

lemma Tm.val_cons {t : Tm} (h : t.n ≠ 0) (x : X) (l : List X) : t.val (x :: l) = tr (x * t.ch.root.ev l) := by
  rw [val, ev_cons h, Ch.tr_ev]

/-- Joins the first two leaves by an edge, and closes the second. -/
def face (F : List X → S) (l : List X) : S := cup fun a b => F (hd l * a :: b :: l.tail)
end

/-- `f` and `g` are the two halves of the supermodular `u`, and `m` is their common face. -/
structure Split (n : ℕ) (f g m u : List Tp → ℤ) : Prop where
  le : ∀ l, l.length = n → m l ≤ f l ∧ m l ≤ g l ∧ u l = max (f l) (g l)
  sup : ∀ l : List Quad, l.length = n →
    f (l.map (Quad.get 0)) ≤ m (l.map (Quad.get 0)) ∨ g (l.map (Quad.get 1)) ≤ m (l.map (Quad.get 1)) ∨
    f (l.map (Quad.get 0)) + g (l.map (Quad.get 1)) ≤ m (l.map (Quad.get 2)) + m (l.map (Quad.get 3))

@[simp] lemma Quad.get_cst (i : Fin 4) : Quad.get i ∘ cst = id := rfl

namespace Split
variable {f g w u : List Tp → ℤ} (h : Split n f g w u)
include h

lemma eq {l : List Tp} (e : l.length = n) : f l + g l = w l + u l := by
  have := h.le l e
  --> this : w l ≤ f l ∧ w l ≤ g l ∧ u l = max (f l) (g l)
  have := h.sup (l.map cst) (by simpa)
  --> this : f (List.map (Quad.get 0) (List.map cst l)) ≤ w (List.map (Quad.get 0) (List.map cst l)) ∨ g (List.map (Quad.get 1) (List.map cst l)) ≤ w (List.map (Quad.get 1) (List.map cst l)) ∨ f (List.map (Quad.get 0) (List.map cst l)) + g (List.map (Quad.get 1) (List.map cst l)) ≤ w (List.map (Quad.get 2) (List.map cst l)) + w (List.map (Quad.get 3) (List.map cst l))
  simp only [List.map_map, Quad.get_cst, List.map_id] at this
  --> this : f l ≤ w l ∨ g l ≤ w l ∨ f l + g l ≤ w l + w l
  omega

lemma comp_max (φ : Bool → List Tp → List Tp) (hφ : ∀ z z' (l : List Quad), l.length = m →
    ∃ l' : List Quad, l'.length = n ∧ ∀ i, l'.map (Quad.get i) = φ (Quad.spins z z' i) (l.map (Quad.get i))) :
    let T (f : List Tp → ℤ) l := max (f (φ false l)) (f (φ true l))
    Split m (T f) (T g) (T w) (T u) := by
  refine ⟨fun l e => ?_, fun l e => ?_⟩
  --> l : List Tp;  e : l.length = m
  --> ⊢ (fun f l => max (f (φ false l)) (f (φ true l))) w l ≤ (fun f l => max (f (φ false l)) (f (φ true l))) f l ∧ (fun f l => max (f (φ false l)) (f (φ true l))) w l ≤ (fun f l => max (f (φ false l)) (f (φ true l))) g l ∧ (fun f l => max (f (φ false l)) (f (φ true l))) u l = max ((fun f l => max (f (φ false l)) (f (φ true l))) f l) ((fun f l => max (f (φ false l)) (f (φ true l))) g l)
  · have (z : Bool) := h.le (φ z l) <| by
      --> z : Bool  ⊢ (φ z l).length = n
      obtain ⟨l', a, b⟩ := hφ z z (l.map cst) (by simpa)
      --> l' : List Quad;  a : l'.length = n
      --> b : ∀ (i : Fin 4), List.map (Quad.get i) l' = φ (Quad.spins z z i) (List.map (Quad.get i) (List.map cst l))
      simpa [a, Quad.spins] using congr($(b 0).length).symm
    --> this : ∀ (z : Bool), w (φ z l) ≤ f (φ z l) ∧ w (φ z l) ≤ g (φ z l) ∧ u (φ z l) = max (f (φ z l)) (g (φ z l))
    exact ⟨max_le_max (this _).1 (this _).1, max_le_max (this _).2.1 (this _).2.1, by
      --> ⊢ (fun f l => max (f (φ false l)) (f (φ true l))) u l = max ((fun f l => max (f (φ false l)) (f (φ true l))) f l) ((fun f l => max (f (φ false l)) (f (φ true l))) g l)
      simp only [this]; /-> ⊢ max (max (f (φ false l)) (g (φ false l))) (max (f (φ true l)) (g (φ true l))) = max (max (f (φ false l)) (f (φ true l))) (max (g (φ false l)) (g (φ true l))) -/ rw [max_max_max_comm]⟩
  --> l : List Quad;  e : l.length = m  ⊢ (long)
  · have a (f : Bool → ℤ) : ∃ z, max (f false) (f true) = f z := Bool.exists_bool.2 (max_choice ..)
    have b (z i) : w (φ z (l.map (Quad.get i))) ≤ max (w (φ false (l.map (Quad.get i)))) (w (φ true (l.map (Quad.get i)))) := by
      cases z <;> simp
    obtain ⟨z, hz⟩ := a fun z => f (φ z (l.map (Quad.get 0)))
    --> z : Bool
    --> hz : max (f (φ false (List.map (Quad.get 0) l))) (f (φ true (List.map (Quad.get 0) l))) = f (φ z (List.map (Quad.get 0) l))
    --> ⊢ (long)
    obtain ⟨z', hz'⟩ := a fun z => g (φ z (l.map (Quad.get 1)))
    --> z' : Bool
    --> hz' : max (g (φ false (List.map (Quad.get 1) l))) (g (φ true (List.map (Quad.get 1) l))) = g (φ z' (List.map (Quad.get 1) l))
    --> ⊢ (long)
    obtain ⟨l', c, d⟩ := hφ z z' l e
    --> l' : List Quad;  c : l'.length = n
    --> d : ∀ (i : Fin 4), List.map (Quad.get i) l' = φ (Quad.spins z z' i) (List.map (Quad.get i) l)
    --> ⊢ (long)
    have := h.sup l' c
    --> this : f (List.map (Quad.get 0) l') ≤ w (List.map (Quad.get 0) l') ∨ g (List.map (Quad.get 1) l') ≤ w (List.map (Quad.get 1) l') ∨ f (List.map (Quad.get 0) l') + g (List.map (Quad.get 1) l') ≤ w (List.map (Quad.get 2) l') + w (List.map (Quad.get 3) l')
    --> ⊢ (long)
    simp only [d, hz, hz'] at this ⊢
    exact this.imp (·.trans (b ..)) (.imp (·.trans (b ..)) (·.trans (add_le_add (b ..) (b ..))))

lemma comp (φ : List Tp → List Tp) (hφ : ∀ l : List Quad, l.length = m →
    ∃ l' : List Quad, l'.length = n ∧ ∀ i, l'.map (Quad.get i) = φ (l.map (Quad.get i))) :
    Split m (fun l => f (φ l)) (fun l => g (φ l)) (fun l => w (φ l)) (fun l => u (φ l)) := by
  simpa using h.comp_max (fun _ => φ) fun _ _ => hφ

omit h in
lemma face (h : Split (n + 2) f g w u) : Split (n + 1) (face f) (face g) (face w) (face u) :=
  h.comp_max (fun z l => hd l * cond z ⟨-5, 0⟩ ⟨0, 0⟩ :: cond z ⟨0, 5⟩ ⟨0, 0⟩ :: l.tail) fun
    | z, z', y :: l, e => ⟨y * .pick ⟨0, 0⟩ ⟨-5, 0⟩ (by decide) z z' :: .pick ⟨0, 0⟩ ⟨0, 5⟩ (by decide) z z' :: l,
      congr($e + 1), fun _ => rfl⟩

end Split

lemma Ch.split (c d : Ch) :
    let T (π : Tp → Tp) (l : List Tp) := tr (hd l * c.ev (π (d.ev (hd l.tail) l.tail.tail)) (l.tail.tail.drop d.len))
    Split (n + 2) (T P) (T M) (T id) (T (P ∘ M)) := by
  have a (y x x' : Tp) (l) : tr (y * c.ev (x.join x') l) = max (tr (y * c.ev x l)) (tr (y * c.ev x' l)) := by
    rw [ev_join]; simp only [Tp.join, Tp.mul_def, Tp.tr_def, add_max]; /-> ⊢ max (max (y.a + (c.ev x l).a) (y.a + (c.ev x' l).a)) (max (y.b + (c.ev x l).b) (y.b + (c.ev x' l).b)) = max (max (y.a + (c.ev x l).a) (y.b + (c.ev x l).b)) (max (y.a + (c.ev x' l).a) (y.b + (c.ev x' l).b)) -/ rw [max_max_max_comm]
  have b (x : Tp) (r) (h : r ≤ x.a) : x.join ⟨r, x.a⟩ = P x := by simp [Tp.ops, Tp.join, h, max_comm]
  have b' (x : Tp) (r) (h : r ≤ x.b) : x.join ⟨x.b, r⟩ = M x := by simp [Tp.ops, Tp.join, h]
  refine ⟨fun l _ => ⟨?_, ?_, ?_⟩, fun | y :: z :: l, _ => ?_⟩
  --> l : List Tp;  x✝ : l.length = n + 2
  --> ⊢ (fun π l => …) id l ≤ (fun π l => tr (hd l * c.ev (π (d.ev (hd l.tail) l.tail.tail)) (List.drop d.len l.tail.tail))) P l
  · simp only [← b _ _ le_rfl, a, id, le_max_left]
  --> l : List Tp;  x✝ : l.length = n + 2
  --> ⊢ (fun π l => …) id l ≤ (fun π l => tr (hd l * c.ev (π (d.ev (hd l.tail) l.tail.tail)) (List.drop d.len l.tail.tail))) M l
  · simp only [← b' _ _ le_rfl, a, id, le_max_left]
  --> l : List Tp;  x✝ : l.length = n + 2
  --> ⊢ (fun π l => …) (P ∘ M) l = max ((fun π l => tr (hd l * c.ev (π (d.ev (hd l.tail) l.tail.tail)) (List.drop d.len l.tail.tail))) P l) ((fun π l => tr (hd l * c.ev (π (d.ev (hd l.tail) l.tail.tail)) (List.drop d.len l.tail.tail))) M l)
  · simp only [← a]; /-> ⊢ tr (hd l * c.ev ((P ∘ M) (d.ev (hd l.tail) l.tail.tail)) (List.drop d.len l.tail.tail)) = tr (hd l * c.ev ((P (d.ev (hd l.tail) l.tail.tail)).join (M (d.ev (hd l.tail) l.tail.tail))) (List.drop d.len l.tail.tail)) -/ simp [Tp.ops, Tp.join]
  --> y z : Quad;  l : List Quad;  x✝ : (y :: z :: l).length = n + 2  ⊢ (long)
  simp only [List.map_cons, hd_cons, List.tail_cons, ← d.map_ev _ _ (Quad.hom _), id]
  generalize d.ev z l = x
  --> x : Quad  ⊢ (long)
  obtain ⟨r, hr⟩ := ({(x.get 0).a, (x.get 1).b, (x.get 2).a, (x.get 3).b, (x.get 2).a + (x.get 3).a - (x.get 1).b,
    (x.get 2).b + (x.get 3).b - (x.get 0).a} : Finset ℤ).bddBelow
  --> r : ℤ
  --> hr : r ∈ lowerBounds ↑{(Quad.get 0 x).a, (Quad.get 1 x).b, (Quad.get 2 x).a, (Quad.get 3 x).b, (Quad.get 2 x).a + (Quad.get 3 x).a - (Quad.get 1 x).b, (Quad.get 2 x).b + (Quad.get 3 x).b - (Quad.get 0 x).a}
  --> ⊢ (long)
  simp only [mem_lowerBounds, mem_coe, forall_mem_insert, mem_singleton, forall_eq] at hr
  --> hr : r ≤ (Quad.get 0 x).a ∧ r ≤ (Quad.get 1 x).b ∧ r ≤ (Quad.get 2 x).a ∧ r ≤ (Quad.get 3 x).b ∧ r ≤ … ∧ r ≤ …
  --> ⊢ (long)
  have e : (x.get 0).a + (x.get 1).b ≤ (x.get 2).a + (x.get 3).b := x.h.2.1
  have := (y * c.ev ⟨![⟨r, (x.get 0).a⟩, ⟨(x.get 1).b, r⟩, x.get 2, x.get 3], by simp; omega⟩ (l.drop d.len)).tr_le
  simp only [(Quad.hom _).mul, c.map_ev _ _ (Quad.hom _), List.map_drop] at this
  rw [← b _ r hr.1, ← b' _ r hr.2.1, a, a]
  simp only [Quad.get, Matrix.cons_val] at this ⊢
  --> this : tr (y.p 0 * c.ev { a := r, b := (x.p 0).a } (List.drop d.len (List.map (Quad.get 0) l))) + tr (y.p 1 * c.ev { a := (x.p 1).b, b := r } (List.drop d.len (List.map (Quad.get 1) l))) ≤ tr (y.p 2 * c.ev (x.p 2) (List.drop d.len (List.map (Quad.get 2) l))) + tr (y.p 3 * c.ev (x.p 3) (List.drop d.len (List.map (Quad.get 3) l)))
  --> ⊢ (long)
  omega

inductive Good (n : ℕ) : (List Al → ℝ) → (List Tp → ℤ) → Prop
  | term (t : Tm) : t.n = n → Good n t.val t.val
  | four {F G W U f g w u} : Good n G g → Good n W w → Good n U u →
    (∀ l, l.length = n → F l + G l = W l + U l) → Split n f g w u → Good n F f

namespace Good
variable {F G : List Al → ℝ} {f g : List Tp → ℤ}

lemma congr (h : Good n G g) (a : ∀ l, l.length = n → F l = G l) (b : ∀ l, l.length = n → f l = g l) :
    Good n F f :=
  four h h h (by simpa) ⟨fun l e => by simp [b l e], fun l e => .inr (.inl le_rfl)⟩

lemma poly (F : ∀ {X S : Type} [Mul X] [Clamps X] [RB X S], List X → S) (t : Tm) (e : t.n = n)
    (h : ∀ {X S : Type} [Mul X] [Clamps X] [RB X S] (l : List X), l.length = n → F l = t.val l) : Good n F F :=
  (term t e).congr h h

lemma bind (h : Good n F f) (T : (List Al → ℝ) → List Al → ℝ) (S : (List Tp → ℤ) → List Tp → ℤ)
    (hT : ∀ F G W U, (∀ l, l.length = n → F l + G l = W l + U l) →
      ∀ l, l.length = m → T F l + T G l = T W l + T U l)
    (hS : ∀ {f g w u}, Split n f g w u → Split m (S f) (S g) (S w) (S u))
    (ht : ∀ t : Tm, t.n = n → Good m (T t.val) (S t.val)) : Good m (T F) (S f) := by
  induction h with
  --> t : Tm;  e : t.n = n  ⊢ Good m (T t.val) (S t.val)
  | term t e => exact ht t e
  --> a✝² : Good n G✝ g✝;  a✝¹ : Good n W✝ w✝;  a✝ : Good n U✝ u✝
  --> a : ∀ (l : List Al), l.length = n → F✝ l + G✝ l = W✝ l + U✝ l;  b : Split n f✝ g✝ w✝ u✝
  --> c : Good m (T G✝) (S g✝);  d : Good m (T W✝) (S w✝);  e : Good m (T U✝) (S u✝)
  --> ⊢ Good m (T F✝) (S f✝)
  | four _ _ _ a b c d e => exact four c d e (hT _ _ _ _ a) (hS b)

lemma chain (d c : Ch) (h : c.Dir) (e : d.len + c.len = n) :
    Good (n + 1) (fun l => cup fun a b => tr (hd l * a * c.ev (d.ev b l.tail) (l.tail.drop d.len)))
      (fun l => cup fun a b => tr (hd l * a * c.ev (d.ev b l.tail) (l.tail.drop d.len))) := by
  induction d generalizing c with
  | hole =>
    --> e : Ch.hole.len + c.len = n
    --> ⊢ Good (n + 1) (fun l => cup fun a b => tr (hd l * a * c.ev (Ch.hole.ev b l.tail) (List.drop Ch.hole.len l.tail))) fun l => cup fun a b => tr (hd l * a * c.ev (Ch.hole.ev b l.tail) (List.drop Ch.hole.len l.tail))
    refine (term (.mul .var (.mul (.con ⟨0, 5⟩) (c.plug (.con ⟨0, 0⟩)))) (by simp [← e, add_comm])).congr ?_ ?_ <;>
      simp [c.loopA h, c.loopT h, Tm.val]
  --> t : Tm
  --> ih : ∀ (c : Ch), c.Dir → d.len + c.len = n → Good (n + 1) (fun l => cup fun a b => tr (hd l * a * c.ev (d.ev b l.tail) (List.drop d.len l.tail))) fun l => cup fun a b => tr (hd l * a * c.ev (d.ev b l.tail) (List.drop d.len l.tail))
  --> e : (d.mul t).len + c.len = n
  --> ⊢ Good (n + 1) (fun l => cup fun a b => tr (hd l * a * c.ev ((d.mul t).ev b l.tail) (List.drop (d.mul t).len l.tail))) fun l => cup fun a b => tr (hd l * a * c.ev ((d.mul t).ev b l.tail) (List.drop (d.mul t).len l.tail))
  | mul d t ih => simpa [add_assoc, add_comm 1] using ih _ (c.dir_comp (.mul .hole t) h trivial) (by simp [← e, add_assoc])
  --> ih : ∀ (c : Ch), c.Dir → d.len + c.len = n → Good (n + 1) (fun l => cup fun a b => tr (hd l * a * c.ev (d.ev b l.tail) (List.drop d.len l.tail))) fun l => cup fun a b => tr (hd l * a * c.ev (d.ev b l.tail) (List.drop d.len l.tail))
  --> e : d.dn.len + c.len = n
  --> ⊢ Good (n + 1) (fun l => cup fun a b => tr (hd l * a * c.ev (d.dn.ev b l.tail) (List.drop d.dn.len l.tail))) fun l => cup fun a b => tr (hd l * a * c.ev (d.dn.ev b l.tail) (List.drop d.dn.len l.tail))
  | dn d ih => simpa using ih _ (c.dir_comp (.dn .hole) h trivial) (by simpa)
  | up d ih =>
    --> ih : ∀ (c : Ch), c.Dir → d.len + c.len = n → Good (n + 1) (fun l => cup fun a b => tr (hd l * a * c.ev (d.ev b l.tail) (List.drop d.len l.tail))) fun l => cup fun a b => tr (hd l * a * c.ev (d.ev b l.tail) (List.drop d.len l.tail))
    --> e : d.up.len + c.len = n
    --> ⊢ Good (n + 1) (fun l => cup fun a b => tr (hd l * a * c.ev (d.up.ev b l.tail) (List.drop d.up.len l.tail))) fun l => cup fun a b => tr (hd l * a * c.ev (d.up.ev b l.tail) (List.drop d.up.len l.tail))
    have a := ih _ (c.dir_comp (.dn .hole) h trivial) (by simpa)
    --> a : Good (n + 1) (fun l => cup fun a b => tr (hd l * a * (c.comp Ch.hole.dn).ev (d.ev b l.tail) (List.drop d.len l.tail))) fun l => cup fun a b => tr (hd l * a * (c.comp Ch.hole.dn).ev (d.ev b l.tail) (List.drop d.len l.tail))
    simp only [Ch.ev_comp, Ch.ev, Ch.len, List.drop_zero] at a e ⊢
    --> e : d.len + c.len = n
    --> a : Good (n + 1) (fun l => cup fun a b => tr (hd l * a * c.ev (M (d.ev b l.tail)) (List.drop d.len l.tail))) fun l => cup fun a b => tr (hd l * a * c.ev (M (d.ev b l.tail)) (List.drop d.len l.tail))
    --> ⊢ Good (n + 1) (fun l => cup fun a b => tr (hd l * a * c.ev (P (d.ev b l.tail)) (List.drop d.len l.tail))) fun l => cup fun a b => tr (hd l * a * c.ev (P (d.ev b l.tail)) (List.drop d.len l.tail))
    refine four a (ih c h e) (U := fun l => cup fun a b => tr (hd l * a * c.ev (P (M (d.ev b l.tail))) (l.tail.drop d.len)))
      ?_ (fun l _ => ?_) (c.split d).face
    --> ⊢ Good (n + 1) (fun l => cup fun a b => tr (hd l * a * c.ev (P (M (d.ev b l.tail))) (List.drop d.len l.tail))) (face ((fun π l => tr (hd l * c.ev (π (d.ev (hd l.tail) l.tail.tail)) (List.drop d.len l.tail.tail))) (P ∘ M)))
    · refine (term (.mul .var (.mul (.up (.mul (.dn d.root) (.con ⟨0, 5⟩))) (c.plug (.con ⟨0, 0⟩))))
        (by simp [e, add_comm 1])).congr ?_ ?_ <;> simp [TN.face, c.cutA, c.cutT, Tm.val]
    --> l : List Al;  x✝ : l.length = n + 1
    --> ⊢ ((cup …) + cup fun a b => tr (hd l * a * c.ev (M (d.ev b l.tail)) (List.drop d.len l.tail))) = (cup fun a b => tr (hd l * a * c.ev (d.ev b l.tail) (List.drop d.len l.tail))) + cup fun a b => tr (hd l * a * c.ev (P (M (d.ev b l.tail))) (List.drop d.len l.tail))
    · obtain ⟨f, hf⟩ := c.linear (l.tail.drop d.len)
      --> f : Al →ₗ[ℝ] Al;  hf : ∀ (x : Al), c.ev x (List.drop d.len l.tail) = f x
      simp only [cup, tr, hf, ← sum_add_distrib, ← LinearMap.map_add, ← mul_add, Clamps.P, Clamps.M, Al.P_M]
      --> ⊢ ∑ x ∈ range 21, Al.tr (hd l * Al.cupL x * f (Al.P (d.ev (Al.cupR x) l.tail) + Al.M (d.ev (Al.cupR x) l.tail))) = ∑ x ∈ range 21, Al.tr (hd l * Al.cupL x * f (d.ev (Al.cupR x) l.tail + Al.tr (d.ev (Al.cupR x) l.tail) • 1))
      simp only [Al.P_def, sub_add_cancel]

theorem face (h : Good (n + 2) F f) : Good (n + 1) (face F) (face f) := by
  refine h.bind TN.face TN.face (fun F G W U a l e => ?_) .face fun t e => ?_
  --> h : Good (n + 2) F✝ f;  G W U : List Al → ℝ
  --> a : ∀ (l : List Al), l.length = n + 2 → F l + G l = W l + U l;  l : List Al;  e : l.length = n + 1
  --> ⊢ TN.face F l + TN.face G l = TN.face W l + TN.face U l
  · simp only [TN.face, cup, ← sum_add_distrib]
    --> ⊢ ∑ x ∈ range 21, (F (hd l * Al.cupL x :: Al.cupR x :: l.tail) + G (hd l * Al.cupL x :: Al.cupR x :: l.tail)) = ∑ x ∈ range 21, (W (hd l * Al.cupL x :: Al.cupR x :: l.tail) + U (hd l * Al.cupL x :: Al.cupR x :: l.tail))
    exact sum_congr rfl fun _ _ => a _ (by simp [e])
  --> t : Tm;  e : t.n = n + 2  ⊢ Good (n + 1) (TN.face t.val) (TN.face t.val)
  have a : t.n ≠ 0 := by omega
  have b : t.ch.root.n = n + 1 := by simpa [e] using Tm.len_ch a
  have c : t.ch.root.n ≠ 0 := by omega
  refine (chain t.ch.root.ch .hole trivial (Nat.succ_injective ((Tm.len_ch c).trans b))).congr ?_ ?_ <;>
    simp [TN.face, Tm.val_cons a, Tm.ev_cons c]

lemma comp (h : Good n F f) (φ : ∀ {X : Type} [Mul X] [Clamps X], List X → List X)
    (hl : ∀ {X : Type} [Mul X] [Clamps X] (l : List X), l.length = m → (φ l).length = n)
    (hφ : ∀ (l : List Quad) i, (φ l).map (Quad.get i) = φ (l.map (Quad.get i))) (s : Tm → Tm)
    (hs : ∀ t : Tm, t.n = n → (s t).n = m ∧
      ∀ {X S : Type} [Mul X] [Clamps X] [RB X S] (l : List X), l.length = m → t.val (φ l) = (s t).val l) :
    Good m (fun l => F (φ l)) (fun l => f (φ l)) :=
  h.bind (fun F l => F (φ l)) (fun F l => F (φ l)) (fun F G W U a l e => a _ (hl l e))
    (·.comp φ fun l e => ⟨φ l, hl l e, hφ l⟩) fun t e => poly (fun l => t.val (φ l)) _ (hs t e).1 (hs t e).2

lemma sub0 (h : Good (n + 1) F f) (s : Tm) (hm : s.n + n = m) :
    Good m (fun l => F (s.ev l :: l.drop s.n)) (fun l => f (s.ev l :: l.drop s.n)) := by
  refine h.comp (fun l => s.ev l :: l.drop s.n) (by simp +contextual [← hm]) (by simp [(Quad.hom _).ev])
    (·.ch.plug s) fun t e => ?_
  --> t : Tm;  e : t.n = n + 1
  --> ⊢ (t.ch.plug s).n = m ∧ ∀ {X S : Type} [inst : Mul X] [inst_1 : Clamps X] [inst_2 : RB X S] (l : List X), l.length = m → t.val (s.ev l :: List.drop s.n l) = (t.ch.plug s).val l
  have a : t.n ≠ 0 := by omega
  exact ⟨by simpa [e, ← hm] using Tm.len_ch a, by simp [Tm.val, Tm.ev_cons a]⟩

lemma sub1 (h : Good (n + 2) F f) (s : Tm) (hm : s.n + n + 1 = m) :
    Good m (fun l => F (hd l :: s.ev l.tail :: l.tail.drop s.n)) (fun l => f (hd l :: s.ev l.tail :: l.tail.drop s.n)) := by
  refine h.comp (fun l => hd l :: s.ev l.tail :: l.tail.drop s.n) (by simp +contextual [← hm])
    (fun l i => congr($((Quad.hom i).ev .var l) :: $(by simp [(Quad.hom _).ev])))
    (fun t => .mul .var (t.ch.root.ch.plug s)) fun t e => ?_
  --> t : Tm;  e : t.n = n + 2
  --> ⊢ (Tm.var.mul (t.ch.root.ch.plug s)).n = m ∧ ∀ {X S : Type} [inst : Mul X] [inst_1 : Clamps X] [inst_2 : RB X S] (l : List X), l.length = m → t.val … = (Tm.var.mul (t.ch.root.ch.plug s)).val l
  have a : t.n ≠ 0 := by omega
  have b : t.ch.root.n = n + 1 := by simpa [e] using Tm.len_ch a
  have c : t.ch.root.n ≠ 0 := by omega
  exact ⟨by have := Tm.len_ch c; simp; omega, fun l _ => by rw [Tm.val_cons a, Tm.ev_cons c]; /-> X✝ S✝ : Type;  l : List X✝;  x✝ : l.length = m  ⊢ tr (hd l * t.ch.root.ch.ev (s.ev l.tail) (List.drop s.n l.tail)) = (Tm.var.mul (t.ch.root.ch.plug s)).val l -/ simp [Tm.val]⟩

lemma rot (h : Good (n + 1) F f) : Good (n + 1) (turn F) (turn f) := by
  refine h.comp (fun l => nu (hd l.reverse) :: l.dropLast) (by simp +contextual)
    (fun l i => by induction l using List.reverseRecOn <;> simp <;> rfl) (fun t => .mul t.ch.root .var)
    fun t e => ?_
  --> t : Tm;  e : t.n = n + 1
  --> ⊢ (t.ch.root.mul Tm.var).n = n + 1 ∧ ∀ {X S : Type} [inst : Mul X] [inst_1 : Clamps X] [inst_2 : RB X S] (l : List X), l.length = n + 1 → t.val (nu (hd l.reverse) :: l.dropLast) = (t.ch.root.mul Tm.var).val l
  have a : t.n ≠ 0 := by omega
  have b : t.ch.len = n := by simpa [e] using Tm.len_ch a
  refine ⟨by simpa, fun l hl => ?_⟩
  --> X✝ S✝ : Type;  l : List X✝;  hl : l.length = n + 1
  induction l using List.reverseRecOn <;> simp at hl
  --> a✝¹ : X✝
  --> a✝ : l✝.length = n + 1 → t.val (nu (hd l✝.reverse) :: l✝.dropLast) = (t.ch.root.mul Tm.var).val l✝
  --> hl : l✝.length = n
  --> ⊢ t.val (nu (hd (l✝ ++ [a✝¹]).reverse) :: (l✝ ++ [a✝¹]).dropLast) = (t.ch.root.mul Tm.var).val (l✝ ++ [a✝¹])
  rw [Tm.val_cons a, RB.cyc]; /-> ⊢ tr (t.ch.root.ev (l✝ ++ [a✝¹]).dropLast * hd (l✝ ++ [a✝¹]).reverse) = (t.ch.root.mul Tm.var).val (l✝ ++ [a✝¹]) -/ simp [Tm.val, b, hl, Tm.ev_append]

lemma linear0 (h : Good (n + 1) F f) {l : List Al} (e : l.length = n) : ∃ g : Al →ₗ[ℝ] ℝ, ∀ x, F (x :: l) = g x := by
  induction h with
  --> t : Tm;  a : t.n = n + 1  ⊢ ∃ g, ∀ (x : Al), t.val (x :: l) = g x
  | term t a => exact ⟨Al.tr ∘ₗ .mulRight ℝ (t.ch.root.ev l), fun x => Tm.val_cons (by omega) x l⟩
  | four _ _ _ a _ b c d =>
    --> a✝³ : Good (n + 1) G✝ g✝;  a✝² : Good (n + 1) W✝ w✝;  a✝¹ : Good (n + 1) U✝ u✝
    --> a : ∀ (l : List Al), l.length = n + 1 → F✝ l + G✝ l = W✝ l + U✝ l;  a✝ : Split (n + 1) f✝ g✝ w✝ u✝
    --> b : ∃ g, ∀ (x : Al), G✝ (x :: l) = g x;  c : ∃ g, ∀ (x : Al), W✝ (x :: l) = g x
    --> d : ∃ g, ∀ (x : Al), U✝ (x :: l) = g x  ⊢ ∃ g, ∀ (x : Al), F✝ (x :: l) = g x
    obtain ⟨⟨g, b⟩, ⟨w, c⟩, u, d⟩ := And.intro b (And.intro c d)
    --> g : Al →ₗ[ℝ] ℝ;  b : ∀ (x : Al), G✝ (x :: l) = g x;  w : Al →ₗ[ℝ] ℝ
    --> c : ∀ (x : Al), W✝ (x :: l) = w x;  u : Al →ₗ[ℝ] ℝ;  d : ∀ (x : Al), U✝ (x :: l) = u x
    exact ⟨w + u - g, fun x => by simp [← b, ← c, ← d, ← a, e]⟩

lemma linear1 (h : Good (n + 2) F f) (x : Al) {l : List Al} (e : l.length = n) :
    ∃ g : Al →ₗ[ℝ] ℝ, ∀ y, F (x :: y :: l) = g y := by
  simpa only [← List.cons_append, turn_concat, nu, Al.nu_nu] using h.rot.linear0 (l := l ++ [x.nu]) (by simpa)

lemma bilinear (h : Good (n + 2) F f) {l : List Al} (e : l.length = n) :
    ∃ B : Al →ₗ[ℝ] Al →ₗ[ℝ] ℝ, ∀ x y, F (x :: y :: l) = B x y := by
  choose g a using fun y => h.linear0 (l := y :: l) congr($e + 1)
  --> g : Al → Al →ₗ[ℝ] ℝ;  a : ∀ (y x : Al), F (x :: y :: l) = (g y) x
  choose g' b using fun x => h.linear1 x e
  --> g' : Al → Al →ₗ[ℝ] ℝ;  b : ∀ (x y : Al), F (x :: y :: l) = (g' x) y
  exact ⟨.mk₂ ℝ (fun x y => F (x :: y :: l)) (by simp only [a, LinearMap.map_add, implies_true])
    (by simp only [a, LinearMap.map_smul, implies_true]) (by simp only [b, LinearMap.map_add, implies_true])
    (by simp only [b, LinearMap.map_smul, implies_true]), fun _ _ => rfl⟩

lemma const0 (h : Good (n + 1) F f) (x : Tp) {l : List Tp} (e : l.length = n) :
    f (x :: l) = x.a + f (⟨0, x.b - x.a⟩ :: l) := by
  induction h with
  --> t : Tm;  a : t.n = n + 1  ⊢ t.val (x :: l) = x.a + t.val ({ a := 0, b := x.b - x.a } :: l)
  | term t a => simp only [Tm.val_cons (a.trans_ne n.succ_ne_zero), Tp.tr_def, Tp.mul_def]; /-> ⊢ max (x.a + (t.ch.root.ev l).a) (x.b + (t.ch.root.ev l).b) = x.a + max (0 + (t.ch.root.ev l).a) (x.b - x.a + (t.ch.root.ev l).b) -/ omega
  | four _ _ _ _ b =>
    --> a✝³ : Good (n + 1) G✝ g✝;  a✝² : Good (n + 1) W✝ w✝;  a✝¹ : Good (n + 1) U✝ u✝
    --> a✝ : ∀ (l : List Al), l.length = n + 1 → F✝ l + G✝ l = W✝ l + U✝ l;  b : Split (n + 1) f✝ g✝ w✝ u✝
    --> a_ih✝² : g✝ (x :: l) = x.a + g✝ ({ a := 0, b := x.b - x.a } :: l)
    --> a_ih✝¹ : w✝ (x :: l) = x.a + w✝ ({ a := 0, b := x.b - x.a } :: l)
    --> a_ih✝ : u✝ (x :: l) = x.a + u✝ ({ a := 0, b := x.b - x.a } :: l)
    --> ⊢ f✝ (x :: l) = x.a + f✝ ({ a := 0, b := x.b - x.a } :: l)
    have := b.eq (l := x :: l) congr($e + 1)
    --> this : f✝ (x :: l) + g✝ (x :: l) = w✝ (x :: l) + u✝ (x :: l)
    have := b.eq (l := ⟨0, x.b - x.a⟩ :: l) congr($e + 1)
    --> this : f✝ ({ a := 0, b := x.b - x.a } :: l) + g✝ ({ a := 0, b := x.b - x.a } :: l) = w✝ ({ a := 0, b := x.b - x.a } :: l) + u✝ ({ a := 0, b := x.b - x.a } :: l)
    omega

lemma const (h : Good (n + 2) F f) {l : List Tp} (e : l.length = n) :
    ∃ g : ℤ → ℤ → ℤ, ∀ x y, f (x :: y :: l) = x.a + (y.a + g (x.b - x.a) (y.b - y.a)) := by
  refine ⟨fun j k => f (⟨0, j⟩ :: ⟨0, k⟩ :: l), fun x y => (h.const0 x (l := y :: l) congr($e + 1)).trans congr(_ + $(?_))⟩
  --> x y : Tp
  --> ⊢ f ({ a := 0, b := x.b - x.a } :: y :: l) = y.a + (fun j k => f ({ a := 0, b := j } :: { a := 0, b := k } :: l)) (x.b - x.a) (y.b - y.a)
  simpa only [← List.cons_append, turn_concat, nu, id] using h.rot.const0 y (l := l ++ [Tp.mk 0 (x.b - x.a)]) (by simpa)

lemma max_eq (h : Good (n + 2) F f) {l : List Tp} (e : l.length = n) {x y x' y' u v : Tp} {c : ℤ}
    (a : x.b - x.a = u.b - u.a ∧ x'.b - x'.a = u.b - u.a ∧ y.b - y.a = v.b - v.a ∧ y'.b - y'.a = v.b - v.a ∧
      max (x.a + y.a) (x'.a + y'.a) = u.a + v.a + c) :
    max (f (x :: y :: l)) (f (x' :: y' :: l)) = f (u :: v :: l) + c := by
  obtain ⟨g, hg⟩ := h.const e
  --> g : ℤ → ℤ → ℤ;  hg : ∀ (x y : Tp), f (x :: y :: l) = x.a + (y.a + g (x.b - x.a) (y.b - y.a))
  simp only [hg, ← add_assoc, ← max_add, a, add_right_comm _ c]

end Good

/-- `x` measures the change of energy when the field `d` is replaced by `c`. -/
def Probe (x : Al) (c d : Tp) : Prop := ∀ z : Tp, tr (x * cst z) = (tr (c * z) : ℤ) - (tr (d * z) : ℤ)

namespace Good
variable {F : List Al → ℝ} {f : List Tp → ℤ} {x : Al} {c d : Tp} {l : List Tp}

lemma probe0 (h : Good (n + 1) F f) (p : Probe x c d) (e : l.length = n) :
    F (x :: l.map cst) = f (c :: l) - f (d :: l) := by
  induction h with
  --> t : Tm;  a : t.n = n + 1  ⊢ t.val (x :: List.map cst l) = ↑(t.val (c :: l)) - ↑(t.val (d :: l))
  | term t a => simp only [Tm.val_cons (a.trans_ne n.succ_ne_zero), ← RB.hom.ev, p _]
  | four _ _ _ a b =>
    --> a✝² : Good (n + 1) G✝ g✝;  a✝¹ : Good (n + 1) W✝ w✝;  a✝ : Good (n + 1) U✝ u✝
    --> a : ∀ (l : List Al), l.length = n + 1 → F✝ l + G✝ l = W✝ l + U✝ l;  b : Split (n + 1) f✝ g✝ w✝ u✝
    --> a_ih✝² : G✝ (x :: List.map cst l) = ↑(g✝ (c :: l)) - ↑(g✝ (d :: l))
    --> a_ih✝¹ : W✝ (x :: List.map cst l) = ↑(w✝ (c :: l)) - ↑(w✝ (d :: l))
    --> a_ih✝ : U✝ (x :: List.map cst l) = ↑(u✝ (c :: l)) - ↑(u✝ (d :: l))
    --> ⊢ F✝ (x :: List.map cst l) = ↑(f✝ (c :: l)) - ↑(f✝ (d :: l))
    have (c : Tp) := congr((($(b.eq (l := c :: l) (by simpa)) : ℤ) : ℝ))
    --> this : ∀ (c : Tp), ↑(f✝ (c :: l) + g✝ (c :: l)) = ↑(w✝ (c :: l) + u✝ (c :: l))
    push_cast at this
    --> this : ∀ (c : Tp), ↑(f✝ (c :: l)) + ↑(g✝ (c :: l)) = ↑(w✝ (c :: l)) + ↑(u✝ (c :: l))
    linarith [this c, this d, a (x :: l.map cst) (by simpa)]

end Good

end
end TN

end

section -- TN.Gate



/-! The tables `stOld` and `stNew` are the matrices of two operations in `Al`.
The sign index `s` is 0 for a positive field and 1 for a negative one. -/
namespace TN
noncomputable section
open Finset Clamps
open Strip hiding K U
open RB (tr cup)
open Al (E base)

section
variable {X : Type} [Mul X] [Clamps X]

/-- `z = 1`: the clamp to a half site. `z = 0`: from a half site through the site and along an edge. -/
def op (s z : ℕ) (x : X) : X := P (M (x * cst ⟨0, -4 - 6 * s⟩) * cst ⟨0, 5 - z⟩)

/-- The gain of a fixed spin in a field `x` between 0 and `n`. -/
def pin (n s : ℕ) (x : X) : X := P (M (x * cst ⟨0, -(n * s : ℕ)⟩))

/-- A new site, or for `k = false` an isolated frozen one. -/
def node (k : Bool) (s : ℕ) (x y : X) : X := cond k (op s 0 (x * y)) (pin 4 s x * y)
end

def mono (p : ℕ) : Al := E (p / 4 : ℕ) * base (p % 4)

lemma E_mul_mono (k p : ℕ) : E k * mono p = mono (4 * k + p) := by
  rw [mono, ← mul_assoc, Al.E_mul_E]; /-> ⊢ E (↑k + ↑(p / 4)) * base (p % 4) = mono (4 * k + p) -/ exact congrArg₂ (E · * base ·) (by omega) (by omega)

lemma mono_four (k : ℕ) : mono (4 * k) = E k := (E_mul_mono k 0).symm.trans (by simp [mono, base, Al.E_zero])

open Al LaurentPolynomial in
lemma base_mul {x y : ℕ} (hx : x < 4) (hy : y < 4) : base x * base y = ∑ p ∈ range 9, tnMul x y p • mono p := by
  have : (T 2 : LP) = T 1 * T 1 := T_add 1 1
  interval_cases x <;> interval_cases y <;> simp [tnMul, tnIs, add_smul, sub_smul, sum_add_distrib, mono, base, E_zero] <;>
    al_simp [E, K, U, V, this]
  --> hx : 2 < 4;  hy : 3 < 4  ⊢ (1 - T 1) * (1 + T 1) = 1 - T 1 * T 1 ∧ (1 - T 1) * (0 - 1) = 0 - 1 + T 1
  and_intros <;> ring1

lemma eta_eq {t : ℕ} (h : t < 5) :
    Al.etaL t = ∑ p ∈ range 5, tnEta 0 t p • mono p ∧ Al.etaR t = ∑ p ∈ range 5, tnEta 1 t p • mono p := by
  interval_cases t <;> simp only [tnEta, Nat.reduceEqDiff, reduceIte, div_eq_inv_mul, mul_smul, ← smul_sum] <;>
    simp [tnIs, sub_smul, mono, base, Al.E_zero, Al.etaL, Al.etaR]

def opL (s z : ℕ) : Al →ₗ[ℝ] Al := Al.P ∘ₗ .mulRight ℝ (E (5 - z - 0)) ∘ₗ Al.M ∘ₗ .mulRight ℝ (E (-4 - 6 * s - 0))

lemma opL_mono (s : ℕ) {z : ℕ} (hz : z < 2) (p : ℕ) :
    opL s z (mono p) = tnCl (5 - z) (6 * s + z) (p + 4) • mono (min (p + 4 - 4 * (6 * s + z)) (4 * (5 - z))) := by
  have a (j k t) : E j * base t * E k = E (k + j) * base t := by rw [Al.mul_E, ← mul_assoc, Al.E_mul_E]
  rw [mono]
  --> ⊢ (opL s z) (E ↑(p / 4) * base (p % 4)) = …
  simp only [opL, LinearMap.comp_apply, LinearMap.mulRight_apply, a, Al.M_base]
  --> ⊢ Al.P ((if -4 - 6 * ↑s - 0 + ↑(p / 4) < 0 then E (-4 - 6 * ↑s - 0 + ↑(p / 4)) * base (p % 4) else Al.high (p % 4) • 1) * E (5 - ↑z - 0)) = …
  split_ifs with h
  --> h : -4 - 6 * ↑s - 0 + ↑(p / 4) < 0  ⊢ Al.P (… * E (5 - ↑z - 0)) = …
  · rw [a, Al.P_base]
    --> ⊢ (if 5 - ↑z - 0 + (-4 - 6 * ↑s - 0 + ↑(p / 4)) < 0 then Al.low (p % 4) • 1 else E (5 - ↑z - 0 + (-4 - 6 * ↑s - 0 + ↑(p / 4))) * base (p % 4)) = …
    split_ifs with h'
    --> h' : 5 - ↑z - 0 + (-4 - 6 * ↑s - 0 + ↑(p / 4)) < 0
    --> ⊢ Al.low (p % 4) • 1 = tnCl (5 - z) (6 * s + z) (p + 4) • mono (min (p + 4 - 4 * (6 * s + z)) (4 * (5 - z)))
    · rw [← (mono_four 0).trans Al.E_zero]
      --> ⊢ Al.low (p % 4) • mono (4 * 0) = …
      refine congr($(?_) • mono $(by omega))
      --> ⊢ Al.low (p % 4) = tnCl (5 - z) (6 * s + z) (p + 4)
      simp only [tnCl, Al.low]; push_cast; /-> ⊢ (if p % 4 = 0 then 1 else if p % 4 = 1 then 2 else 0) = if (p + 4) % 4 = 0 ∨ 6 * s + z ≤ (p + 4) / 4 ∧ (p + 4) / 4 < 6 * s + z + (5 - z) then 1 else if (p + 4) % 4 = 1 ∧ (p + 4) / 4 < 6 * s + z then 2 else 0 -/ grind
    --> h' : ¬5 - ↑z - 0 + (-4 - 6 * ↑s - 0 + ↑(p / 4)) < 0
    --> ⊢ E (5 - ↑z - 0 + (-4 - 6 * ↑s - 0 + ↑(p / 4))) * base (p % 4) = tnCl (5 - z) (6 * s + z) (p + 4) • mono (min (p + 4 - 4 * (6 * s + z)) (4 * (5 - z)))
    · rw [tnCl, if_pos (by omega), Nat.cast_one, one_smul]
      --> ⊢ E (5 - ↑z - 0 + (-4 - 6 * ↑s - 0 + ↑(p / 4))) * base (p % 4) = mono (min (p + 4 - 4 * (6 * s + z)) (4 * (5 - z)))
      exact congrArg₂ (E · * base ·) (by omega) (by omega)
  --> h : ¬-4 - 6 * ↑s - 0 + ↑(p / 4) < 0  ⊢ Al.P (Al.high (p % 4) • 1 * E (5 - ↑z - 0)) = …
  · rw [smul_one_mul, Al.P.map_smul, Al.P_E, min_eq_right (by omega), mono_four]
    --> ⊢ Al.high (p % 4) • E (max (5 - ↑z - 0) 0) = tnCl (5 - z) (6 * s + z) (p + 4) • E ↑(5 - z)
    refine congrArg₂ (fun r : ℝ => (r • E ·)) ?_ (by omega)
    --> ⊢ Al.high (p % 4) = tnCl (5 - z) (6 * s + z) (p + 4)
    simp only [tnCl, Al.high]; push_cast; /-> ⊢ (if p % 4 = 0 then 1 else 0) = if (p + 4) % 4 = 0 ∨ 6 * s + z ≤ (p + 4) / 4 ∧ (p + 4) / 4 < 6 * s + z + (5 - z) then 1 else if (p + 4) % 4 = 1 ∧ (p + 4) / 4 < 6 * s + z then 2 else 0 -/ grind

lemma sum_smul_sum {s t : Finset ℕ} {a : ℕ → ℝ} {b : ℕ → ℕ → ℝ} {v : ℕ → Al} :
    ∑ j ∈ t, (∑ i ∈ s, a i * b i j) • v j = ∑ i ∈ s, a i • ∑ j ∈ t, b i j • v j := by
  simp only [sum_smul, smul_sum, mul_smul]; /-> ⊢ ∑ x ∈ t, ∑ x_1 ∈ s, a x_1 • b x_1 x • v x = ∑ x ∈ s, ∑ x_1 ∈ t, a x • b x x_1 • v x_1 -/ exact sum_comm

def poly (n : ℕ) (u : ℕ → ℝ) : Al := ∑ i ∈ range n, u i • mono i

/-- The elements that read off a component of a leg of sign `s`, and of an edge. -/
def dual (s h : ℕ) : Al := poly 17 (tnG h s)
def probe (y : ℕ) : Al := poly 21 (stProbe y)

variable {s z c n : ℕ}

lemma op_mul (hz : z < 2) (u y) : op s z (poly n u * probe y) = poly (21 - 4 * z) fun o => ∑ i ∈ range n, u i * stMul s z i y o := by
  have a (i j) : ∑ o ∈ range (21 - 4 * z), tnMc s z i j o • mono o = opL s z (mono i * mono j) := by
    rw [mono, mono, Commute.mul_mul_mul_comm (Al.mul_E ..), Al.E_mul_E, base_mul (by omega) (by omega),
      ← Nat.cast_add]
    --> ⊢ … = (opL s z) (E ↑(i / 4 + j / 4) * ∑ p ∈ range 9, tnMul (i % 4) (j % 4) p • mono p)
    simp only [tnMc, sum_smul, ite_smul, zero_smul, mul_sum, mul_smul_comm, E_mul_mono, map_sum,
      LinearMap.map_smul, opL_mono s hz, mul_smul, mul_add_one, add_right_comm _ 4]
    --> ⊢ (∑ x ∈ range (21 - 4 * z), ∑ x_1 ∈ range 9, if x = min (4 * (i / 4 + j / 4) + x_1 + 4 - 4 * (6 * s + z)) (4 * (5 - z)) then tnMul (i % 4) (j % 4) x_1 • tnCl (5 - z) (6 * s + z) (4 * (i / 4 + j / 4) + x_1 + 4) • mono x else 0) = ∑ x ∈ range 9, tnMul (i % 4) (j % 4) x • tnCl (5 - z) (6 * s + z) (4 * (i / 4 + j / 4) + x + 4) • mono (min (4 * (i / 4 + j / 4) + x + 4 - 4 * (6 * s + z)) (4 * (5 - z)))
    exact sum_comm.trans (sum_congr rfl fun p _ => sum_ite_eq_of_mem' _ _ _ (mem_range.2 (by omega)))
  show opL s z _ = _
  --> ⊢ (opL s z) (poly n u * probe y) = poly (21 - 4 * z) fun o => ∑ i ∈ range n, u i * stMul s z i y o
  simp only [probe, poly, stMul, sum_smul_sum, a, sum_mul, smul_mul_assoc]
  --> ⊢ (opL s z) (∑ x ∈ range n, u x • (mono x * ∑ i ∈ range 21, stProbe y i • mono i)) = ∑ x ∈ range n, u x • ∑ x_1 ∈ range 21, stProbe y x_1 • (opL s z) (mono x * mono x_1)
  simp only [mul_sum, mul_smul_comm, map_sum, LinearMap.map_smul]

lemma cup_eq (hc : c < 21) : Al.cupL c = poly 21 (stCup 0 c) ∧ Al.cupR c = poly 21 (stCup 1 c) := by
  simp only [poly, stCup, if_true, one_ne_zero, if_false, Al.cupL, Al.cupR, eta_eq (t := c - 4 * min (c / 4) 4) (by omega),
    mul_sum, mul_smul_comm, E_mul_mono, sum_smul, ite_smul, zero_smul]
  constructor <;> symm <;> exact sum_comm.trans (sum_congr rfl fun p h => sum_ite_eq_of_mem' _ _ _ (by rw [mem_range] at h ⊢; omega))

lemma nu_poly (u) : nu (poly n u) = poly n fun i => u i * if i % 4 < 2 then 1 else -1 := by
  simp only [nu, poly, map_sum, LinearMap.map_smul, mul_smul, mono, Al.nu_mul, Al.nu_E, ← mul_smul_comm (ite ..)]
  --> ⊢ ∑ x ∈ range n, u x • (E ↑(x / 4) * Al.nu (base (x % 4))) = ∑ i ∈ range n, u i • (E ↑(i / 4) * (if i % 4 < 2 then 1 else -1) • base (i % 4))
  refine sum_congr rfl fun i _ => congr(_ • (_ * $(?_)))
  --> i : ℕ;  x✝ : i ∈ range n  ⊢ Al.nu (base (i % 4)) = (if i % 4 < 2 then 1 else -1) • base (i % 4)
  rcases i % 4 with _ | _ | _ | t <;> simp [base, Al.nu_def, Al.K, Al.U, Al.V, Al.one_def, Al.neg_def]

lemma tr_mono (p : ℕ) (k : ℤ) : Al.tr (mono p * E k) = if k + (p / 4 : ℕ) < 0 then Al.low (p % 4) else Al.high (p % 4) := by
  rw [Al.mul_E, mono, ← mul_assoc, Al.E_mul_E, Al.tr_base]

lemma tr_poly (u) : tr (poly n u * cst ⟨0, -c⟩) = ∑ i ∈ range n, u i * tnCl 0 c i := by
  simp only [tr, cst, poly, sum_mul, smul_mul_assoc, map_sum, LinearMap.map_smul, tr_mono]
  --> ⊢ (∑ x ∈ range n, u x • if -↑c - 0 + ↑(x / 4) < 0 then Al.low (x % 4) else Al.high (x % 4)) = ∑ i ∈ range n, u i * tnCl 0 c i
  refine sum_congr rfl fun i _ => congr(_ * $(?_))
  --> i : ℕ;  x✝ : i ∈ range n
  --> ⊢ (if -↑c - 0 + ↑(i / 4) < 0 then Al.low (i % 4) else Al.high (i % 4)) = tnCl 0 c i
  simp only [tnCl, Al.low, Al.high]; push_cast; /-> ⊢ (if -↑c - 0 + ↑i / 4 < 0 then if i % 4 = 0 then 1 else if i % 4 = 1 then 2 else 0 else if i % 4 = 0 then 1 else 0) = if i % 4 = 0 ∨ c ≤ i / 4 ∧ i / 4 < c + 0 then 1 else if i % 4 = 1 ∧ i / 4 < c then 2 else 0 -/ grind

lemma pin_poly (u) : pin c s (poly n u) = (∑ i ∈ range n, u i * tnCl 0 (c * s) i) • 1 := (Al.P_M _).trans (congrArg (· • 1) (tr_poly u))

def msg (b : Bool) : Tp := ⟨0, 5 * b.toInt⟩

lemma probe_spec : Probe (probe 21) (msg true) (msg false) := fun z => by
  --> ⊢ tr (probe 21 * cst z) = ↑(tr (msg true * z)) - ↑(tr (msg false * z))
  have a (k : ℤ) (r : ℝ) : (if k < 0 then r else 0) = r * (min (k + 1) 0 - min k 0 : ℤ) := by
    rw [show min (k + 1) 0 - min k 0 = if k < 0 then 1 else 0 by omega]; /-> ⊢ (if k < 0 then r else 0) = r * ↑(if k < 0 then 1 else 0) -/ simp
  have b (k : ℤ) : Al.tr (probe 21 * E k) = (5 - min (k + 5) 0 + min k 0 : ℤ) := by
    simp only [probe, poly, smul_mul_assoc, sum_mul, map_sum, LinearMap.map_smul, tr_mono, stProbe, tnIs_eq, Al.low, Al.high]
    --> ⊢ (∑ x ∈ range 21, (if 21 < 21 then stG 21 x else (5 * if x = 0 then 1 else 0) - (if x % 4 = 1 then 1 else 0) / 2) • if k + ↑(x / 4) < 0 then if x % 4 = 0 then 1 else if x % 4 = 1 then 2 else 0 else if x % 4 = 0 then 1 else 0) = ↑(5 - min (k + 5) 0 + min k 0)
    simp [sum_range_succ, a, add_assoc, -Int.cast_min]; /-> ⊢ 5 + (↑(min k 0) - ↑(min (k + 5) 0)) = 5 - ↑(min (k + 5) 0) + ↑(min k 0) -/ ring
  refine (b _).trans ?_
  --> ⊢ ↑(5 - min (z.b - z.a + 5) 0 + min (z.b - z.a) 0) = ↑(tr (msg true * z)) - ↑(tr (msg false * z))
  rw [← Int.cast_sub, Int.cast_inj]
  --> ⊢ 5 - min (z.b - z.a + 5) 0 + min (z.b - z.a) 0 = tr (msg true * z) - tr (msg false * z)
  simp [msg, Tp.tr_def, Tp.mul_def]; /-> ⊢ 5 - min (z.b - z.a + 5) 0 + min (z.b - z.a) 0 = max z.a (5 + z.b) - max z.a z.b -/ omega

/-- The sign index of a field. -/
def sx (b : Bool) : ℕ := cond b 0 1
lemma sx_lt (b : Bool) : sx b < 2 := by cases b <;> decide

/-- A field that freezes a site of sign `b`. -/
def dead (b : Bool) : Tp := ⟨-10 * b.toInt, 0⟩

lemma dual_zero (b : Bool) : dual (sx b) 0 = cst (op (sx b) 1 (dead b)) := by
  cases b <;> simp [dual, poly, tnG, tnChi, tnIs_eq, sx]
  --> ⊢ mono 0 = cst (op 1 1 (dead false))
  exacts [mono_four 0, mono_four 4]

def av (f : Bool → ℝ) : ℝ := 2⁻¹ * (f true + f false)

lemma av_map (g : Al →ₗ[ℝ] ℝ) {f : Bool → Al} {x} (h : f true + f false = (2 : ℝ) • x) : av (g <| f ·) = g x := by
  rw [av, ← g.map_add, h]; /-> ⊢ 2⁻¹ * g (2 • x) = g x -/ simp

lemma av_msg (g : Al →ₗ[ℝ] ℝ) : av (fun b => g (cst (msg b))) = g (probe 0) := by
  refine av_map g (congr($(mono_four 5) + $(mono_four 0)).symm.trans ?_)
  --> ⊢ mono (4 * 5) + mono (4 * 0) = 2 • probe 0
  simp [probe, poly, stProbe, stG, smul_sum, smul_smul, mul_div_cancel₀, tnIs_eq, add_smul, sum_add_distrib, add_comm]

def mNew (k : Bool) (h : Leg) : Matrix Edge Edge ℝ := cond k (mat (stNew h)) (tnIs h 0 • 1)

variable [Wall] [Checked] (g : Al →ₗ[ℝ] ℝ) (y : Edge)

lemma wall_alg (x : Al) : av (fun b => g (pin 5 (sx b) (probe y) * x)) = g x * (1 : Matrix Edge Edge ℝ) 0 y := by
  refine (av_map g (x := tnIs y 0 • x) ?_).trans (by simp [tnIs_eq, Matrix.one_apply, eq_comm, apply_ite g])
  --> ⊢ pin 5 (sx true) (probe ↑y) * x + pin 5 (sx false) (probe ↑y) * x = 2 • tnIs (↑y) 0 • x
  rw [smul_smul, ← (ising.1 y y.2).2, sum_range_succ _ 1, sum_range_one]
  --> ⊢ … = (∑ i ∈ range 21, stProbe (↑y) i * tnCl 0 (5 * 0) i + ∑ i ∈ range 21, stProbe (↑y) i * tnCl 0 (5 * 1) i) • x
  simp only [probe, pin_poly, smul_one_mul, add_smul, sx, cond]

lemma new_alg (k : Bool) (h : Leg) :
    av (fun b => g (node k (sx b) (nu (dual (sx b) h)) (probe y))) = ∑ x : Edge, g (probe x) * mNew k h x y := by
  refine (av_map g (x := ∑ x, mNew k h x y • probe x) ?_).trans (by simp [mul_comm])
  --> ⊢ node k (sx true) (nu (dual (sx true) ↑h)) (probe ↑y) + node k (sx false) (nu (dual (sx false) ↑h)) (probe ↑y) = 2 • ∑ x, mNew k h x y • probe ↑x
  cases k <;> simp only [node, cond, dual, nu_poly, pin_poly, op_mul two_pos, mNew, sx]
  --> ⊢ (∑ i ∈ range 17, (tnG (↑h) 0 i * if i % 4 < 2 then 1 else -1) * tnCl 0 (4 * 0) i) • 1 * probe ↑y + (∑ i ∈ range 17, (tnG (↑h) 1 i * if i % 4 < 2 then 1 else -1) * tnCl 0 (4 * 1) i) • 1 * probe ↑y = 2 • ∑ x, (tnIs (↑h) 0 • 1) x y • probe ↑x
  · have := ising.2.1 h h.2
    --> this : ∑ s ∈ range 2, ∑ i ∈ range 17, (tnG (↑h) s i * if i % 4 < 2 then 1 else -1) * tnCl 0 (4 * s) i = 2 * tnIs (↑h) 0
    rw [sum_range_succ _ 1, sum_range_one] at this
    --> this : ∑ i ∈ range 17, (tnG (↑h) 0 i * if i % 4 < 2 then 1 else -1) * tnCl 0 (4 * 0) i + ∑ i ∈ range 17, (tnG (↑h) 1 i * if i % 4 < 2 then 1 else -1) * tnCl 0 (4 * 1) i = 2 * tnIs (↑h) 0
    rw [← add_mul, ← add_smul, this]; /-> ⊢ (2 * tnIs (↑h) 0) • 1 * probe ↑y = 2 • ∑ x, (tnIs (↑h) 0 • 1) x y • probe ↑x -/ simp [Matrix.one_apply, mul_smul]
  --> ⊢ ((poly (21 - 4 * 0) fun o => ∑ i ∈ range 17, (tnG (↑h) 0 i * if i % 4 < 2 then 1 else -1) * stMul 0 0 i (↑y) o) + poly (21 - 4 * 0) fun o => ∑ i ∈ range 17, (tnG (↑h) 1 i * if i % 4 < 2 then 1 else -1) * stMul 1 0 i (↑y) o) = 2 • ∑ x, mat (stNew ↑h) x y • probe ↑x
  · refine .trans ?_ (congrArg _ (sum_smul_sum.trans (sum_range fun x => stNew h x y • probe x)))
    --> ⊢ … = 2 • ∑ j ∈ range 21, (∑ i ∈ range 21, stNew (↑h) i ↑y * stProbe i j) • mono j
    rw [poly, poly, ← sum_add_distrib, smul_sum]
    --> ⊢ ∑ x ∈ range (21 - 4 * 0), ((∑ i ∈ range 17, … * stMul 0 0 i (↑y) x) • mono x + (∑ i ∈ range 17, … * stMul 1 0 i (↑y) x) • mono x) = ∑ x ∈ range 21, 2 • (∑ i ∈ range 21, stNew (↑h) i ↑y * stProbe i x) • mono x
    refine sum_congr rfl fun a ha => ?_
    --> a : ℕ;  ha : a ∈ range 21
    --> ⊢ (∑ i ∈ range 17, … * stMul 0 0 i (↑y) a) • mono a + (∑ i ∈ range 17, … * stMul 1 0 i (↑y) a) • mono a = 2 • (∑ i ∈ range 21, stNew (↑h) i ↑y * stProbe i a) • mono a
    rw [smul_smul, ← ising.2.2.1 h h.2 y y.2 a (mem_range.1 ha), sum_range_succ _ 1, sum_range_one, add_smul]

lemma old_alg (B : Al →ₗ[ℝ] Al →ₗ[ℝ] ℝ) (hs : s < 2) {y : ℕ} (hy : y < 22) : (if y < 21 then 1 else s - 1 / 2 : ℝ) •
    (∑ c ∈ range 21, B (.cupL c) (op s 1 (.cupR c * probe y)) - tnIs y 21 • B (probe 21) (dual s 0)) =
      ∑ h : Leg, ∑ x : Edge, B (probe x) (dual s h) * stOld h x y := by
  obtain ⟨φ, e⟩ : ∃ φ : (Fin 21 × Fin 17 → ℝ) →ₗ[ℝ] ℝ, ∀ u v, B (poly 21 u) (poly 17 v) = φ fun i => u i.1 * v i.2 :=
    ⟨Fintype.linearCombination ℝ fun i => B (mono i.1) (mono i.2), fun u v => by
      --> u v : ℕ → ℝ
      --> ⊢ (B (poly 21 u)) (poly 17 v) = (Fintype.linearCombination ℝ fun i => (B (mono ↑i.1)) (mono ↑i.2)) fun i => u ↑i.1 * v ↑i.2
      rw [poly, B.map_sum₂]; /-> ⊢ ∑ i ∈ range 21, (B (u i • mono i)) (poly 17 v) = … -/ simp [poly, Fintype.linearCombination_apply, Fintype.sum_prod_type, sum_range, mul_assoc, mul_left_comm]⟩
  trans ∑ x ∈ range 21, B (probe x) (poly 17 (stUp s y x))
  --> ⊢ … = ∑ x ∈ range 21, (B (probe x)) (poly 17 (stUp s y x))
  · rw [sum_congr rfl fun c h => by rw [(cup_eq (mem_range.1 h)).1, (cup_eq (mem_range.1 h)).2, op_mul one_lt_two]]
    --> ⊢ (if y < 21 then 1 else ↑s - 1 / 2) • (∑ c ∈ range 21, (B (poly 21 (stCup 0 c))) (poly (21 - 4 * 1) fun o => ∑ i ∈ range 21, stCup 1 c i * stMul s 1 i y o) - …) = …
    simp only [probe, dual, Nat.reduceMul, Nat.reduceSub, e, ← map_sum, ← φ.map_smul, ← φ.map_sub]
    --> ⊢ φ ((if y < 21 then 1 else ↑s - 1 / 2) • ((∑ x ∈ range 21, fun i => stCup 0 x ↑i.1 * ∑ i_1 ∈ range 21, stCup 1 x i_1 * stMul s 1 i_1 y ↑i.2) - tnIs y 21 • fun i => stProbe 21 ↑i.1 * tnG 0 s ↑i.2)) = φ (∑ x ∈ range 21, fun i => stProbe x ↑i.1 * stUp s y x ↑i.2)
    refine congrArg φ (funext fun i => ?_)
    --> i : Fin 21 × Fin 17
    --> ⊢ ((if y < 21 then 1 else ↑s - 1 / 2) • ((∑ x ∈ range 21, fun i => stCup 0 x ↑i.1 * ∑ i_1 ∈ range 21, stCup 1 x i_1 * stMul s 1 i_1 y ↑i.2) - tnIs y 21 • fun i => stProbe 21 ↑i.1 * tnG 0 s ↑i.2)) i = (∑ x ∈ range 21, fun i => stProbe x ↑i.1 * stUp s y x ↑i.2) i
    simpa only [Finset.sum_apply, Pi.smul_apply, Pi.sub_apply, smul_eq_mul, stDn] using ising.2.2.2.1 s hs y hy _ i.1.2 _ i.2.2
  --> ⊢ ∑ x ∈ range 21, (B (probe x)) (poly 17 (stUp s y x)) = …
  · rw [sum_comm, sum_range]
    --> ⊢ ∑ i, (B (probe ↑i)) (poly 17 (stUp s y ↑i)) = ∑ y_1, ∑ x, (B (probe ↑y_1)) (dual s ↑x) * stOld (↑x) (↑y_1) y
    refine sum_congr rfl fun x _ => (congrArg _ (sum_smul_sum.trans (sum_range fun h => stOld h x y • dual s h))).trans ?_
    --> x : Fin 21;  x✝ : x ∈ univ
    --> ⊢ (B (probe ↑x)) (∑ i, stOld (↑i) (↑x) y • dual s ↑i) = ∑ x_1, (B (probe ↑x)) (dual s ↑x_1) * stOld (↑x_1) (↑x) y
    simp [mul_comm]

end
end TN

end

section -- Perc.Mean


/-! The Ising model on `t` layers of the strip. Layer `x` has the sites `(x, 1) .. (x, L)`, and `(x, i)` is on the
diagonal line `2 * (i - 1) + x % 2`. The two missing edges between layers `x` and `x + 1` lead to fixed random spins,
`h (x, 0)` and `h (x, L + 1)`: these are the messages 0 and 5. -/
namespace Perc
noncomputable section
open Finset Problem
open scoped BigOperators

/-- The site on line `u` that is in layer `x` or `x + 1`. -/
def zig (x u : ℕ) : ℕ × ℕ := (x + (x + u) % 2, u / 2 + 1)

def stripGain (L t : ℕ) (h σ : ℕ × ℕ → Bool) : ℝ :=
  ∑ x ∈ range t, (sign (h (x, 0)) * sign (σ (zig x 0))
    + ∑ u ∈ range (2 * L - 1), sign (σ (zig x u)) * sign (σ (zig x (u + 1)))
    + sign (σ (zig x (2 * L - 1))) * sign (h (x, L + 1))
    + 12 / 5 * ∑ i ∈ range L, sign (h (x, i + 1)) * sign (σ (x, i + 1)))

def stripSites (L t : ℕ) : Finset (ℕ × ℕ) := range (t + 1) ×ˢ range (L + 2)

def pad {α : Type} [DecidableEq α] {S : Finset α} (c : S → Bool) (v : α) : Bool := if h : v ∈ S then c ⟨v, h⟩ else false

def stripMean (L t : ℕ) : ℝ :=
  𝔼 h : stripSites L t → Bool, univ.sup' univ_nonempty fun σ : stripSites L t → Bool => stripGain L t (pad h) (pad σ)

end
end Perc

end

section -- TN.Moves



/-! The model built so far has the gain `G`, one open edge at the spin `c`, and two at each site of `r`.
For each disorder its maximum is represented by a `Good` pair, and the state `ψ` is the mean of these. -/
namespace TN
noncomputable section
open Finset Function Clamps
open RB (tr cup)
open Strip (Leg Edge stOld Checked Wall mat)
open Perc (pad)
open Problem (sign)
open scoped BigOperators Matrix
attribute [local congr] List.map_congr_left

abbrev Site := ℕ × ℕ
abbrev Cfg := Site → Bool

variable {α : Type} {Λ : Finset Site} {u v : Site}

def avg (Λ : Finset Site) (f : Cfg → ℝ) : ℝ := 𝔼 c : Λ → Bool, f (pad c)
def mx [LinearOrder α] (Λ : Finset Site) (f : Cfg → α) : α := univ.sup' univ_nonempty fun c : Λ → Bool => f (pad c)

lemma pad_update (c : Λ → Bool) (hv : v ∈ Λ) (b : Bool) : update (pad c) v b = pad (update c ⟨v, hv⟩ b) := by
  ext u; /-> u : Site  ⊢ update (pad c) v b u = pad (update c ⟨v, hv⟩ b) u -/ by_cases h : u = v <;> simp [pad, h, hv]

lemma avg_add (f g : Cfg → ℝ) : avg Λ (fun h => f h + g h) = avg Λ f + avg Λ g := expect_add_distrib ..
lemma avg_mul (c : ℝ) (f : Cfg → ℝ) : avg Λ (fun h => c * f h) = c * avg Λ f := (mul_expect ..).symm
lemma avg_sum (t : Finset α) (f : α → Cfg → ℝ) : avg Λ (fun h => ∑ i ∈ t, f i h) = ∑ i ∈ t, avg Λ (f i) :=
  expect_sum_comm ..
lemma avg_const (c : ℝ) : avg Λ (fun _ => c) = c := Fintype.expect_const c

lemma avg_av (hv : v ∈ Λ) (f : Cfg → ℝ) : avg Λ f = avg Λ fun h => av fun b => f (update h v b) := by
  have inv : Involutive fun c : Λ → Bool => update c ⟨v, hv⟩ (!c ⟨v, hv⟩) := fun c => by simp
  have a : avg Λ (fun h => f (update h v (!h v))) = avg Λ f :=
    Fintype.expect_bijective _ inv.bijective _ _ fun c => by simp only [← pad_update]; /-> c : ↥Λ → Bool  ⊢ f (update (pad c) v !pad c v) = f (update (pad c) v !c ⟨v, hv⟩) -/ rw [pad, dif_pos hv]
  have b (h : Cfg) : av (fun b => f (update h v b)) = 2⁻¹ * (f (update h v (h v)) + f (update h v (!h v))) := by
    cases h v <;> simp [av, add_comm]
  simp only [b, avg_mul, avg_add, a, update_eq_self]; /-> ⊢ avg Λ f = 2⁻¹ * (avg Λ f + avg Λ f) -/ ring

section
variable [LinearOrder α] (f g : Cfg → α)
lemma le_mx (c : Λ → Bool) : f (pad c) ≤ mx Λ f := le_sup' (fun c => f (pad c)) (mem_univ c)
lemma mx_le (x : α) : mx Λ f ≤ x ↔ ∀ c : Λ → Bool, f (pad c) ≤ x := by simp [mx]
lemma mx_add (f : Cfg → ℝ) (x : ℝ) : mx Λ f + x = mx Λ (f · + x) := sup'_add ..

lemma mx_mono {f g : Cfg → ℝ} {x : ℝ} (h : ∀ σ, f σ ≤ g σ + x) : mx Λ f ≤ mx Λ g + x := mx_add g x ▸ sup'_mono_fun fun _ _ => h _

lemma max_mx : max (mx Λ f) (mx Λ g) = mx Λ fun σ => max (f σ) (g σ) :=
  eq_of_forall_ge_iff fun x => by simp only [max_le_iff, mx_le, forall_and]

lemma mx_max (hv : v ∈ Λ) : mx Λ f = mx Λ fun σ => max (f (update σ v false)) (f (update σ v true)) := by
  refine eq_of_forall_ge_iff fun x => ?_
  --> x : α  ⊢ mx Λ f ≤ x ↔ (mx Λ fun σ => max (f (update σ v false)) (f (update σ v true))) ≤ x
  simp only [mx_le, max_le_iff, pad_update _ hv]
  --> ⊢ (∀ (c : ↥Λ → Bool), f (pad c) ≤ x) ↔ ∀ (c : ↥Λ → Bool), f (pad (update c ⟨v, hv⟩ false)) ≤ x ∧ f (pad (update c ⟨v, hv⟩ true)) ≤ x
  refine ⟨fun h c => ⟨h _, h _⟩, fun h c => ?_⟩
  --> h : ∀ (c : ↥Λ → Bool), f (pad (update c ⟨v, hv⟩ false)) ≤ x ∧ f (pad (update c ⟨v, hv⟩ true)) ≤ x
  --> c : ↥Λ → Bool  ⊢ f (pad c) ≤ x
  rw [← update_eq_self ⟨v, hv⟩ c]
  --> ⊢ f (pad (update c ⟨v, hv⟩ (c ⟨v, hv⟩))) ≤ x
  cases c ⟨v, hv⟩; /-> ⊢ f (pad (update c ⟨v, hv⟩ false)) ≤ x -/ exacts [(h c).1, (h c).2]
end

lemma avg_sign (hv : v ∈ Λ) : avg Λ (fun h => sign (h v)) = 0 := by rw [avg_av hv]; /-> ⊢ (avg Λ fun h => av fun b => sign (update h v b v)) = 0 -/ simp [av, sign, avg_const]

def val (y : Tp) (b : Bool) : ℤ := cond b y.b y.a
lemma val_mul (x y : Tp) (b : Bool) : val (x * y) b = val x b + val y b := by cases b <;> rfl

def Adm (m : ℤ) (y : Tp) : Prop := y.a ≤ y.b ∧ y.b ≤ y.a + m

lemma adm_msg (b) : Adm 5 (msg b) := by cases b <;> simp [Adm, msg]
lemma adm_dead (b) : Adm 10 (dead b) := by cases b <;> simp [Adm, dead]

lemma val_node (k b c : Bool) {x y : Tp} (hx : Adm 10 x) (hy : Adm 5 y) : val (node k (sx b) (op (sx b) 1 x) y) c =
    max (x.a + val y (cond k false c)) (x.b + val y (cond k true c) + cond k (5 * c.toInt - 4 - 12 * sx b) (-10 * sx b)) := by
  cases hx; cases hy
  --> left✝¹ : x.a ≤ x.b;  right✝¹ : x.b ≤ x.a + 10;  left✝ : y.a ≤ y.b;  right✝ : y.b ≤ y.a + 5
  refine eq_of_forall_ge_iff fun _ => ?_
  --> x✝ : ℤ  ⊢ … ≤ x✝ ↔ … ≤ x✝
  cases k <;> cases b <;> cases c <;>
    simp only [val, node, pin, op, Tp.ops, Tp.mul_def, sx, Bool.toInt, cond, max_add, max_le_iff] <;> omega

def retire {X S : Type} [Mul X] [Clamps X] [RB X S] (s : ℕ) (F : List X → S) (l : List X) : S :=
  cup fun a b => F (a :: op s 1 (b * hd l) :: l.tail)

instance : Mul Tm := ⟨.mul⟩
instance : Clamps Tm := ⟨.con, .up, .dn, id⟩

lemma Good.retire {n F f} (h : Good (n + 2) F f) (s : ℕ) : Good (n + 1) (retire s F) (retire s f) := by
  have {X S : Type} [Mul X] [Clamps X] [RB X S] (F : List X → S) (l) :
      TN.retire s F l = cup fun a b => F (cst ⟨0, 0⟩ * a :: op s 1 (b * hd l) :: l.drop 1) := by simp [TN.retire, RB.comm, RB.one]
  exact ((h.sub1 (op s 1 (.var * .var)) (m := n + 3) congr($(add_comm ..) + 1)).face.sub0 (.con ⟨0, 0⟩) (zero_add _)).congr
    (fun _ _ => this ..) fun _ _ => this ..

def port (y : Tp) (σ : Bool) : ℝ := 4 / 5 * val y σ - sign σ
def leg (b : Bool) (p : Tp) (σ : Bool) : ℝ := port p σ + (12 / 5 * sign b - 1) * sign σ
def link (k b c σ : Bool) : ℝ := cond k (sign c * sign σ) (-leg b ⟨0, 10 * sx b⟩ σ)

variable (Λ) (U : Site → Prop) (G : Cfg → Cfg → ℝ) (c : Cfg → Cfg → Bool) (r : List Site) (h : Cfg) (y : Tp) (p : Site → Tp)
  (ψ : (Site → Leg) → Edge → ℝ) (e : ℝ)

def top : ℝ := mx Λ fun σ => G h σ + (r.map fun v => leg (h v) (p v) (σ v)).sum + port y (c h σ)
def level (b : Bool) : ℝ := top Λ G c r h (msg b) fun v => dead (h v)
def duals (a : Site → Leg) : List Al := r.map fun v => dual (sx (h v)) (a v)

def Rep (F : List Al → ℝ) : Prop := ∃ f C, Good (r.length + 1) F f ∧ ∀ y p, Adm 5 y → (∀ v, Adm 10 (p v)) →
  top Λ G c r h y p = 4 / 5 * f (y :: r.map fun v => op (sx (h v)) 1 (p v)) + C

abbrev Fresh (v : Site) : Prop := (∀ u ∈ r, u ≠ v) ∧ ∀ h σ b,
  G (update h v b) σ = G h σ ∧ G h (update σ v b) = G h σ ∧ c (update h v b) σ = c h σ ∧ c h (update σ v b) = c h σ

def Exact : Prop := ∃ F : Cfg → List Al → ℝ, (∀ v, U v → Fresh G c r v ∧ ∀ h b, F (update h v b) = F h) ∧
  (∀ h, Rep Λ G c r h (F h)) ∧ (∀ a (x : Edge), avg Λ (fun h => F h (probe x :: duals r h a)) = ψ a x) ∧
  avg Λ (fun h => av (level Λ G c r h)) = e

variable {Λ U G c r h y p ψ e}

lemma Rep.level {F} (R : Rep Λ G c r h F) (b : Bool) :
    av (level Λ G c r h) = level Λ G c r h b + 4 / 5 * (sx b - 1 / 2) * F (probe 21 :: duals r h 0) := by
  obtain ⟨f, C, g, e⟩ := R
  --> f : List Tp → ℤ;  C : ℝ;  g : Good (r.length + 1) F f
  --> e : ∀ (y : Tp) (p : Site → Tp), Adm 5 y → (∀ (v : Site), Adm 10 (p v)) → top Λ G c r h y p = 4 / 5 * ↑(f (y :: List.map (fun v => op (sx (h v)) 1 (p v)) r)) + C
  have := g.probe0 probe_spec (r.length_map fun v => op (sx (h v)) 1 (dead (h v)))
  --> this : F (probe 21 :: List.map cst (List.map (fun v => op (sx (h v)) 1 (dead (h v))) r)) = ↑(f (msg true :: List.map (fun v => op (sx (h v)) 1 (dead (h v))) r)) - ↑(f (msg false :: List.map (fun v => op (sx (h v)) 1 (dead (h v))) r))
  simp only [List.map_map, comp_def, ← dual_zero] at this
  --> this : F (probe 21 :: List.map (fun a => dual (sx (h a)) 0) r) = …
  simp only [av, TN.level, e _ _ (adm_msg _) fun _ => adm_dead _, duals, Pi.zero_apply, Fin.val_zero, this]
  cases b <;> simp [sx] <;> ring

lemma top_old (hv : ∀ u ∈ r, u ≠ v) :
    top Λ (fun h σ => G h σ + (sign (c h σ) + 12 / 5 * sign (h v)) * sign (σ v)) (fun _ σ => σ v) r h y p =
      max (top Λ G c (v :: r) h ⟨0, 0⟩ (update p v (⟨0, 0⟩ * y))) (top Λ G c (v :: r) h ⟨-5, 0⟩ (update p v (⟨0, 5⟩ * y))) + -1 := by
  simp only [top, max_mx, mx_add, ↓List.map_cons]
  refine congrArg _ (funext fun σ => ?_)
  --> σ : Cfg  ⊢ (long)
  simp +contextual only [List.sum_cons, update_self, update_of_ne, hv, ne_eq, not_false_eq_true]
  --> ⊢ … + (List.map (fun v => leg (h v) (p v) (σ v)) r).sum + port y (σ v) = max (G h σ + (leg (h v) ({ a := 0, b := 0 } * y) (σ v) + (List.map (fun v => leg (h v) (p v) (σ v)) r).sum) + port { a := 0, b := 0 } (c h σ)) (G h σ + (leg (h v) ({ a := 0, b := 5 } * y) (σ v) + (List.map (fun v => leg (h v) (p v) (σ v)) r).sum) + port { a := -5, b := 0 } (c h σ)) + -1
  generalize (List.sum _ : ℝ) = x
  --> x : ℝ
  --> ⊢ … + x + port y (σ v) = max (G h σ + (… + x) + port { a := 0, b := 0 } (c h σ)) (G h σ + (… + x) + port { a := -5, b := 0 } (c h σ)) + -1
  cases c h σ <;> cases σ v <;> simp [leg, port, val, Tp.mul_def, show sign true = 1 ∧ sign false = -1 from ⟨rfl, rfl⟩] <;> grind

lemma top_new (hΛ : v ∈ Λ) (hv : Fresh G c r v) (k : Bool) (hy : Adm 5 y) (hp : Adm 10 (p v)) :
    top Λ (fun h σ => G h σ + link k (h v) (c h σ) (σ v)) (fun h σ => cond k (σ v) (c h σ)) (r ++ [v]) h y p =
      top Λ G c r h (node k (sx (h v)) (op (sx (h v)) 1 (p v)) y) p + cond k (3 - 12 / 5 * sign (h v)) 0 := by
  rw [top, top, mx_max _ hΛ, mx_add]
  refine congrArg _ (funext fun σ => ?_)
  --> σ : Cfg  ⊢ (long)
  simp only [List.map_append, List.map_singleton, List.sum_append, List.sum_singleton]
  simp +contextual only [update_self, update_of_ne, hv, ne_eq, not_false_eq_true]
  --> ⊢ max (G h σ + link k (h v) (c h σ) false + ((List.map (fun a => leg (h a) (p a) (σ a)) r).sum + leg (h v) (p v) false) + port y (bif k then false else c h σ)) (G h σ + link k (h v) (c h σ) true + ((List.map (fun a => leg (h a) (p a) (σ a)) r).sum + leg (h v) (p v) true) + port y (bif k then true else c h σ)) = G h σ + (List.map (fun a => leg (h a) (p a) (σ a)) r).sum + port … (c h σ) + …
  generalize (List.sum _ : ℝ) = x
  --> x : ℝ
  --> ⊢ max (G h σ + link k (h v) (c h σ) false + (x + leg (h v) (p v) false) + …) (G h σ + link k (h v) (c h σ) true + (x + leg (h v) (p v) true) + port y (bif k then true else c h σ)) = G h σ + x + … + …
  simp only [port, val_node _ _ _ hp hy, Int.cast_max, mul_max_of_nonneg _ _ (by norm_num : (0 : ℝ) ≤ 4 / 5),
    ← max_sub_sub_right, add_max, max_add]
  have (b : Bool) : sign b = 2 * b.toInt - 1 ∧ (sx b : ℝ) = 1 - b.toInt := by cases b <;> norm_num [sign, sx]
  congr 1 <;> cases k <;> simp [link, leg, port, val, this] <;> ring

lemma top_wall : top Λ (fun h σ => G h σ + sign (c h σ) * sign (h u)) (fun h _ => h v) r h y p =
    top Λ G c r h (msg (h u)) p + (port y (h v) - 1 - sign (h u)) := by
  rw [top, top, mx_add]
  --> ⊢ (mx Λ fun σ => G h σ + sign (c h σ) * sign (h u) + (List.map (fun v => leg (h v) (p v) (σ v)) r).sum + port y (h v)) = mx Λ fun x => G h x + (List.map (fun v => leg (h v) (p v) (x v)) r).sum + port (msg (h u)) (c h x) + (port y (h v) - 1 - sign (h u))
  refine congrArg _ (funext fun σ => ?_)
  --> σ : Cfg
  --> ⊢ … = G h σ + (List.map (fun v => leg (h v) (p v) (σ v)) r).sum + port (msg (h u)) (c h σ) + (port y (h v) - 1 - sign (h u))
  cases c h σ <;> cases h u <;> simp [port, val, msg, sign] <;> ring

lemma top_const (x : ℤ) : top Λ G c r h (⟨x, x⟩ * y) p = top Λ G c r h y p + 4 / 5 * x := by
  rw [top, top, mx_add]
  --> ⊢ (mx Λ fun σ => G h σ + (List.map (fun v => leg (h v) (p v) (σ v)) r).sum + port ({ a := x, b := x } * y) (c h σ)) = mx Λ fun x_1 => G h x_1 + (List.map (fun v => leg (h v) (p v) (x_1 v)) r).sum + port y (c h x_1) + 4 / 5 * ↑x
  refine congrArg _ (funext fun σ => ?_)
  --> σ : Cfg
  --> ⊢ … = G h σ + (List.map (fun v => leg (h v) (p v) (σ v)) r).sum + port y (c h σ) + 4 / 5 * ↑x
  simp [port, val_mul, val.eq_1 ⟨x, x⟩]; /-> ⊢ … + (4 / 5 * (↑x + ↑(val y (c h σ))) - sign (c h σ)) = … + (4 / 5 * ↑(val y (c h σ)) - sign (c h σ)) + 4 / 5 * ↑x -/ ring

lemma pin_eq (hy : Adm 5 y) (b : Bool) : pin 5 (sx b) y = ⟨val y b, val y b⟩ := by
  cases hy; /-> left✝ : y.a ≤ y.b;  right✝ : y.b ≤ y.a + 5 -/ cases b <;> simp [pin, Tp.ops, Tp.mul_def, sx, val] <;> omega

lemma Fresh.eq (hv : Fresh G c r v) (h b) : duals r (update h v b) = duals r h ∧ level Λ G c r (update h v b) = level Λ G c r h := by
  unfold duals level top
  simp +contextual only [update_of_ne, hv, ne_eq, not_false_eq_true, and_self]

namespace Exact

lemma congr {U' : Site → Prop} {G' c' r' ψ' e'} (X : Exact Λ U G c r ψ e) (a : ∀ v, U' v → U v) (b : ∀ h σ, G' h σ = G h σ)
    (c : ∀ h σ, c' h σ = c h σ) (d : r' = r) (f : ∀ a, ψ' a = ψ a) (g : e' = e) : Exact Λ U' G' c' r' ψ' e' := by
  rw [funext₂ b, funext₂ c, d, funext f, g]
  --> ⊢ Exact Λ U' G c✝ r ψ e
  exact X.imp fun _ => .imp_left fun h v e => h v (a v e)

variable [Wall] [Checked]

lemma start (hv : v ∈ Λ) : Exact Λ (v ≠ ·) 0 (fun h _ => h v) [] (fun _ => (1 : Matrix Edge Edge ℝ) 0) 1 := by
  have (h : Cfg) (y p) : top Λ 0 (fun h _ => h v) [] h y p = port y (h v) := by simp [top, mx]
  --> this : ∀ (h : Cfg) (y : Tp) (p : Site → Tp), top Λ 0 (fun h x => h v) [] h y p = port y (h v)
  refine ⟨fun h => (pin 5 (sx (h v)) Tm.var).val, by simp +contextual [Fresh], fun h => ⟨_, -sign (h v), .term _ rfl, fun y p a _ => ?_⟩,
    fun _ x => ?_, ?_⟩
  --> h : Cfg;  y : Tp;  p : Site → Tp;  a : Adm 5 y;  x✝ : ∀ (v : Site), Adm 10 (p v)
  --> ⊢ top Λ 0 (fun h x => h v) [] h y p = 4 / 5 * ↑((pin 5 (sx (h v)) Tm.var).val (y :: List.map (fun v => op (sx (h v)) 1 (p v)) [])) + -sign (h v)
  · show _ = 4 / 5 * ((tr (pin 5 _ y) : ℤ) : ℝ) + _
    --> ⊢ top Λ 0 (fun h x => h v) [] h y p = 4 / 5 * ↑(tr (pin 5 (sx (h v)) y)) + -sign (h v)
    rw [this, pin_eq a, Tp.tr_def, max_self]; /-> ⊢ port y (h v) = 4 / 5 * ↑{ a := val y (h v), b := val y (h v) }.a + -sign (h v) -/ rfl
  --> x✝ : Site → Leg;  x : Edge
  --> ⊢ (avg Λ fun h => (fun h => (pin 5 (sx (h v)) Tm.var).val) h (probe ↑x :: duals [] h x✝)) = (fun x => 1 0) x✝ x
  · rw [avg_av hv]
    --> ⊢ (avg Λ fun h => av fun b => … (update h v b) (probe ↑x :: duals [] (update h v b) x✝)) = (fun x => 1 0) x✝ x
    have := wall_alg Al.tr x 1
    --> this : (av fun b => Al.tr (pin 5 (sx b) (probe ↑x) * 1)) = Al.tr 1 * 1 0 x
    simp only [mul_one, show Al.tr 1 = 1 from Al.tr_E 0, one_mul] at this
    --> this : (av fun b => Al.tr (pin 5 (sx b) (probe ↑x))) = 1 0 x
    simp only [update_self]
    --> ⊢ (avg Λ fun h => av fun b => (pin 5 (sx b) Tm.var).val (probe ↑x :: duals [] (update h v b) x✝)) = 1 0 x
    exact (congrArg _ (funext fun _ => this)).trans (avg_const _)
  --> ⊢ (avg Λ fun h => av (level Λ 0 (fun h x => h v) [] h)) = 1
  · rw [avg_av hv]; /-> ⊢ (avg Λ fun h => av fun b => av (level Λ 0 (fun h x => h v) [] (update h v b))) = 1 -/ norm_num [av, level, this, port, val, msg, sign, avg_const]

lemma wall (X : Exact Λ U G c r ψ e) (hu : u ∈ Λ) (hv : v ∈ Λ) (Uu : U u) (Uv : U v) (ne : u ≠ v) :
    Exact Λ (fun w => U w ∧ u ≠ w ∧ v ≠ w) (fun h σ => G h σ + sign (c h σ) * sign (h u)) (fun h _ => h v) r
      (fun a => ψ a 0 • (1 : Matrix Edge Edge ℝ) 0) e := by
  obtain ⟨F, free, rep, mean, rfl⟩ := X
  --> F : Cfg → List Al → ℝ
  --> free : ∀ (v : Site), U v → Fresh G c r v ∧ ∀ (h : Site → Bool) (b : Bool), F (update h v b) = F h
  --> rep : ∀ (h : Cfg), Rep Λ G c r h (F h)
  --> mean : ∀ (a : Site → Leg) (x : Edge), (avg Λ fun h => F h (probe ↑x :: duals r h a)) = ψ a x
  --> ⊢ Exact Λ (fun w => U w ∧ u ≠ w ∧ v ≠ w) … (fun h x => h v) r (fun a => ψ a 0 • 1 0) (avg Λ fun h => av (level Λ G c r h))
  obtain ⟨⟨a, a'⟩, b, b'⟩ := And.intro (free u Uu) (free v Uv)
  --> a : Fresh G c r u;  a' : ∀ (h : Site → Bool) (b : Bool), F (update h u b) = F h;  b : Fresh G c r v
  --> b' : ∀ (h : Site → Bool) (b : Bool), F (update h v b) = F h
  refine ⟨fun h l => F h (pin 5 (sx (h v)) (hd l) * cst (msg (h u)) :: l.drop 1),
    fun w e => by simp +contextual [Fresh, free w e.1, e], fun h => ?_, fun _ x => .trans ?_ (mul_comm ..), ?_⟩
  --> h : Cfg
  --> ⊢ Rep Λ … (fun h x => h v) r h ((fun h l => F h (pin 5 (sx (h v)) (hd l) * cst (msg (h u)) :: List.drop 1 l)) h)
  · obtain ⟨f, C, g, e⟩ := rep h
    --> f : List Tp → ℤ;  C : ℝ;  g : Good (r.length + 1) (F h) f
    --> e : ∀ (y : Tp) (p : Site → Tp), Adm 5 y → (∀ (v : Site), Adm 10 (p v)) → top Λ G c r h y p = 4 / 5 * ↑(f (y :: List.map (fun v => op (sx (h v)) 1 (p v)) r)) + C
    refine ⟨_, C - sign (h v) - 1 - sign (h u), g.sub0 (pin 5 (sx (h v)) Tm.var * cst (msg (h u))) (add_comm ..), fun y p a b => ?_⟩
    --> y : Tp;  p : Site → Tp;  a : Adm 5 y;  b : ∀ (v : Site), Adm 10 (p v)
    --> ⊢ top Λ … (fun h x => h v) r h y p = 4 / 5 * ↑(f ((pin 5 (sx (h v)) Tm.var * cst (msg (h u))).ev (y :: List.map (fun v => op (sx (h v)) 1 (p v)) r) :: List.drop (pin 5 (sx (h v)) Tm.var * cst (msg (h u))).n (y :: List.map (fun v => op (sx (h v)) 1 (p v)) r))) + (C - sign (h v) - 1 - sign (h u))
    have := e (pin 5 (sx (h v)) y * msg (h u)) p (by simpa [pin_eq a, Adm, Tp.mul_def, add_assoc] using adm_msg _) b
    --> this : top Λ G c r h (pin 5 (sx (h v)) y * msg (h u)) p = 4 / 5 * ↑(f (pin 5 (sx (h v)) y * msg (h u) :: List.map (fun v => op (sx (h v)) 1 (p v)) r)) + C
    conv_lhs at this => rw [pin_eq a, top_const]
    --> this : top Λ G c r h (msg (h u)) p + 4 / 5 * ↑(val y (h v)) = …
    rw [top_wall, port, show (Tm.ev _ _ : Tp) :: _ = pin 5 (sx (h v)) y * msg (h u) :: r.map fun v => op (sx (h v)) 1 (p v) from rfl]
    --> ⊢ top Λ G c r h (msg (h u)) p + (4 / 5 * ↑(val y (h v)) - sign (h v) - 1 - sign (h u)) = 4 / 5 * ↑(f (pin 5 (sx (h v)) y * msg (h u) :: …)) + (C - sign (h v) - 1 - sign (h u))
    linear_combination this
  --> x✝ : Site → Leg;  x : Edge
  --> ⊢ (avg Λ fun h => (fun h l => F h (pin 5 (sx (h v)) (hd l) * cst (msg (h u)) :: List.drop 1 l)) h (probe ↑x :: duals r h x✝)) = 1 0 x * ψ x✝ 0
  · rw [← mean, ← avg_mul, avg_av hv, avg_av hu]
    --> ⊢ (avg Λ fun h => av fun b => av fun b_1 => … (update (update h u b) v b_1) (probe ↑x :: duals r (update (update h u b) v b_1) x✝)) = avg Λ fun h => 1 0 x * F h (probe ↑0 :: duals r h x✝)
    refine congrArg _ (funext fun h => ?_)
    --> h : Cfg
    --> ⊢ (av fun b => av fun b_1 => (fun h l => F h (pin 5 (sx (h v)) (hd l) * cst (msg (h u)) :: List.drop 1 l)) (update (update h u b) v b_1) (probe ↑x :: duals r (update (update h u b) v b_1) x✝)) = 1 0 x * F h (probe ↑0 :: duals r h x✝)
    obtain ⟨f, -, g, -⟩ := rep h
    --> f : List Tp → ℤ;  g : Good (r.length + 1) (F h) f
    obtain ⟨g, e⟩ := g.linear0 (l := duals r h ‹_›) (r.length_map _)
    --> g : Al →ₗ[ℝ] ℝ;  e : ∀ (x : Al), F h (x :: duals r h x✝) = g x
    simp only [a', b', (a.eq (Λ := Λ) ..).1, (b.eq (Λ := Λ) ..).1, update_self, update_of_ne ne, hd_cons, List.drop, e, wall_alg,
      Fin.val_zero, ← av_msg]
    --> ⊢ (av fun b => g (cst (msg b)) * 1 0 x) = 1 0 x * av fun b => g (cst (msg b))
    simp only [av]; /-> ⊢ 2⁻¹ * (g (cst (msg true)) * 1 0 x + g (cst (msg false)) * 1 0 x) = 1 0 x * (2⁻¹ * (g (cst (msg true)) + g (cst (msg false)))) -/ ring
  --> ⊢ (avg Λ fun h => av (level Λ … (fun h x => h v) r h)) = avg Λ fun h => av (level Λ G c r h)
  · rw [avg_av hv, avg_av hu]
    --> ⊢ (avg Λ fun h => av fun b => av fun b_1 => av (level Λ … (fun h x => h v) r (update (update h u b) v b_1))) = avg Λ fun h => av (level Λ G c r h)
    refine congrArg _ (funext fun h => ?_)
    --> h : Cfg  ⊢ (av …) = av (level Λ G c r h)
    simp only [av, level, top_wall]
    simp only [← level.eq_1, a.eq, b.eq]
    simp [ne, port, val, msg, sign]; /-> ⊢ 2⁻¹ * (2⁻¹ * (level Λ G c r h true + (4 - 1 - 1 - 1) + (level Λ G c r h true + (-1 - 1 - 1))) + 2⁻¹ * (level Λ G c r h true + -1 + (level Λ G c r h true + -1))) + 2⁻¹ * (2⁻¹ * (level Λ G c r h false + (4 - 1) + (level Λ G c r h false + -1)) + 2⁻¹ * (level Λ G c r h false + 1 + (level Λ G c r h false + 1))) = level Λ G c r h true + level Λ G c r h false -/ ring

lemma new (X : Exact Λ U G c r ψ e) (hv : v ∈ Λ) (Uv : U v) (k : Bool) :
    Exact Λ (fun w => U w ∧ v ≠ w) (fun h σ => G h σ + link k (h v) (c h σ) (σ v)) (fun h σ => cond k (σ v) (c h σ)) (r ++ [v])
      (fun a => ψ a ᵥ* mNew k (a v)) (e + cond k (12 / 5) 0) := by
  obtain ⟨F, free, rep, mean, rfl⟩ := X
  --> F : Cfg → List Al → ℝ
  --> free : ∀ (v : Site), U v → Fresh G c r v ∧ ∀ (h : Site → Bool) (b : Bool), F (update h v b) = F h
  --> rep : ∀ (h : Cfg), Rep Λ G c r h (F h)
  --> mean : ∀ (a : Site → Leg) (x : Edge), (avg Λ fun h => F h (probe ↑x :: duals r h a)) = ψ a x
  --> ⊢ Exact Λ (fun w => U w ∧ v ≠ w) … … (r ++ [v]) (fun a => ψ a ᵥ* mNew k (a v)) ((avg Λ fun h => av (level Λ G c r h)) + bif k then 12 / 5 else 0)
  obtain ⟨b, b'⟩ := free v Uv
  --> b : Fresh G c r v;  b' : ∀ (h : Site → Bool) (b : Bool), F (update h v b) = F h
  refine ⟨fun h => turn fun l => F h (node k (sx (h v)) (hd l) (hd (l.drop 1)) :: l.drop 2),
    fun w e => by simp +contextual [Fresh, free w e.1, e, or_imp], fun h => ?_, fun a x => ?_, ?_⟩
  --> h : Cfg
  --> ⊢ Rep Λ … … (r ++ [v]) h ((fun h => turn fun l => F h (node k (sx (h v)) (hd l) (hd (List.drop 1 l)) :: List.drop 2 l)) h)
  · obtain ⟨f, C, g, e⟩ := rep h
    --> f : List Tp → ℤ;  C : ℝ;  g : Good (r.length + 1) (F h) f
    --> e : ∀ (y : Tp) (p : Site → Tp), Adm 5 y → (∀ (v : Site), Adm 10 (p v)) → top Λ G c r h y p = 4 / 5 * ↑(f (y :: List.map (fun v => op (sx (h v)) 1 (p v)) r)) + C
    refine ⟨turn fun l => f (node k (sx (h v)) (hd l) (hd (l.drop 1)) :: l.drop 2), C + cond k (3 - 12 / 5 * sign (h v)) 0, .rot ?_, fun y p a d => ?_⟩
    --> ⊢ Good ((r ++ [v]).length + 1) (fun l => …) fun l => f (node k (sx (h v)) (hd l) (hd (List.drop 1 l)) :: List.drop 2 l)
    · have := g.sub0 (node k (sx (h v)) .var .var) (m := (r ++ [v]).length + 1)
      --> this : (node k (sx (h v)) Tm.var Tm.var).n + r.length = (r ++ [v]).length + 1 → Good ((r ++ [v]).length + 1) (fun l => F h ((node k (sx (h v)) Tm.var Tm.var).ev l :: List.drop (node k (sx (h v)) Tm.var Tm.var).n l)) fun l => f ((node k (sx (h v)) Tm.var Tm.var).ev l :: List.drop (node k (sx (h v)) Tm.var Tm.var).n l)
      cases k <;> exact this ((add_comm 2 _).trans (by simp))
    --> y : Tp;  p : Site → Tp;  a : Adm 5 y;  d : ∀ (v : Site), Adm 10 (p v)
    --> ⊢ top Λ … … (r ++ [v]) h y p = 4 / 5 * ↑(turn (fun l => f …) (y :: List.map (fun v => op (sx (h v)) 1 (p v)) (r ++ [v]))) + (C + bif k then 3 - 12 / 5 * sign (h v) else 0)
    · rw [top_new hv b k a (d v), e _ _ _ d, List.map_append, ← List.cons_append, List.map_singleton, turn_concat, add_assoc]; rfl
      --> ⊢ Adm 5 (node k (sx (h v)) (op (sx (h v)) 1 (p v)) y)
      cases a; cases k <;> simp only [Adm, node, op.eq_1 _ 0, pin, Tp.ops, Tp.mul_def, cond] <;> omega
  --> a : Site → Leg;  x : Edge
  --> ⊢ (avg Λ fun h => (fun h => turn fun l => F h (node k (sx (h v)) (hd l) (hd (List.drop 1 l)) :: List.drop 2 l)) h (probe ↑x :: duals (r ++ [v]) h a)) = (fun a => ψ a ᵥ* mNew k (a v)) a x
  · simp only [Matrix.vecMul, dotProduct, ← mean, mul_comm (avg ..), ← avg_mul, ← avg_sum]
    --> ⊢ (avg Λ fun h => turn (fun l => …) (probe ↑x :: duals (r ++ [v]) h a)) = avg Λ fun h => ∑ i, mNew k (a v) i x * F h (probe ↑i :: duals r h a)
    rw [avg_av hv]
    --> ⊢ (avg Λ fun h => av fun b => turn (fun l => F (update h v b) (node k (sx (update h v b v)) (hd l) (hd (List.drop 1 l)) :: List.drop 2 l)) (probe ↑x :: duals (r ++ [v]) (update h v b) a)) = …
    refine congrArg _ (funext fun h => ?_)
    --> h : Cfg
    --> ⊢ (av fun b => turn (fun l => F (update h v b) (node k (sx (update h v b v)) (hd l) (hd (List.drop 1 l)) :: List.drop 2 l)) (probe ↑x :: duals (r ++ [v]) (update h v b) a)) = ∑ i, mNew k (a v) i x * F h (probe ↑i :: duals r h a)
    obtain ⟨f, -, g, -⟩ := rep h
    --> f : List Tp → ℤ;  g : Good (r.length + 1) (F h) f
    obtain ⟨g, e⟩ := g.linear0 (l := duals r h a) (r.length_map _)
    --> g : Al →ₗ[ℝ] ℝ;  e : ∀ (x : Al), F h (x :: duals r h a) = g x
    have (h : Cfg) : duals (r ++ [v]) h a = duals r h a ++ [dual (sx (h v)) (a v)] := List.map_append
    simp only [this, ← List.cons_append, turn_concat, b', (b.eq (Λ := Λ) ..).1, update_self, hd_cons, List.drop, e, new_alg, mul_comm]
  --> ⊢ (avg Λ fun h => av (level Λ … … (r ++ [v]) h)) = … + bif k then 12 / 5 else 0
  · rw [← avg_const (Λ := Λ) (cond k (12 / 5) 0), ← avg_add, avg_av hv]
    --> ⊢ (avg Λ fun h => av fun b => av (level Λ … … (r ++ [v]) (update h v b))) = avg Λ fun h => av (level Λ G c r h) + bif k then 12 / 5 else 0
    have : ∀ k b y, node k (sx b) (op (sx b) 1 (dead b)) (msg y) =
      let x := (k && b).toInt * (5 * y.toInt - 4); ⟨x, x⟩ * msg (cond k b y) := by simp only [Tp.ext_iff]; /-> ⊢ ∀ (k b y : Bool), (node k (sx b) (op (sx b) 1 (dead b)) (msg y)).a = ({ a := (k && b).toInt * (5 * y.toInt - 4), b := (k && b).toInt * (5 * y.toInt - 4) } * msg (bif k then b else y)).a ∧ (node k (sx b) (op (sx b) 1 (dead b)) (msg y)).b = ({ a := (k && b).toInt * (5 * y.toInt - 4), b := (k && b).toInt * (5 * y.toInt - 4) } * msg (bif k then b else y)).b -/ decide
    refine congrArg _ (funext fun h => ?_)
    --> h : Cfg
    --> ⊢ (av fun b => av (level Λ (fun h σ => G h σ + link k (h v) (c h σ) (σ v)) (fun h σ => bif k then σ v else c h σ) (r ++ [v]) (update h v b))) = av (level Λ G c r h) + bif k then 12 / 5 else 0
    simp only [av, level.eq_1 _ _ _ (_ ++ _), top_new hv b k, adm_msg, adm_dead, this, top_const, ← level.eq_1, b.eq]
    cases k <;> simp [sign] <;> ring

lemma old (X : Exact Λ U G c (v :: r) ψ e) (hv : v ∈ Λ) (hr : ∀ u ∈ r, u ≠ v) :
    Exact Λ U (fun h σ => G h σ + (sign (c h σ) + 12 / 5 * sign (h v)) * sign (σ v)) (fun _ σ => σ v) r
      (fun a => ∑ i, ψ (update a v i) ᵥ* mat (stOld i)) (e + 1 + 4 / 5 * ∑ i, ψ (update 0 v i) ⬝ᵥ (stOld i · 21)) := by
  obtain ⟨F, free, rep, mean, rfl⟩ := X
  --> F : Cfg → List Al → ℝ
  --> free : ∀ (v_1 : Site), U v_1 → Fresh G c (v :: r) v_1 ∧ ∀ (h : Site → Bool) (b : Bool), F (update h v_1 b) = F h
  --> rep : ∀ (h : Cfg), Rep Λ G c (v :: r) h (F h)
  --> mean : ∀ (a : Site → Leg) (x : Edge), (avg Λ fun h => F h (probe ↑x :: duals (v :: r) h a)) = ψ a x
  --> ⊢ Exact Λ U … (fun x σ => σ v) r … ((avg Λ fun h => av (level Λ G c (v :: r) h)) + 1 + …)
  have key (a) {y} (hy : y < 22) : avg Λ (fun h => (if y < 21 then 1 else sx (h v) - 1 / 2 : ℝ) •
      (retire (sx (h v)) (F h) (probe y :: duals r h a) - tnIs y 21 • F h (probe 21 :: dual (sx (h v)) 0 :: duals r h a))) =
        ∑ i, ψ (update a v i) ⬝ᵥ (stOld i · y) := by
    simp only [dotProduct, ← mean, mul_comm (avg ..), ← avg_mul, ← avg_sum]
    --> ⊢ … = avg Λ fun h => ∑ i, ∑ i_1, stOld (↑i) (↑i_1) y * F h (probe ↑i_1 :: duals (v :: r) h (update a v i))
    refine congrArg _ (funext fun h => ?_)
    --> h : Cfg
    --> ⊢ (if y < 21 then 1 else ↑(sx (h v)) - 1 / 2) • (retire (sx (h v)) (F h) (probe y :: duals r h a) - tnIs y 21 • F h (probe 21 :: dual (sx (h v)) 0 :: duals r h a)) = ∑ i, ∑ i_1, stOld (↑i) (↑i_1) y * F h (probe ↑i_1 :: duals (v :: r) h (update a v i))
    obtain ⟨f, -, g, -⟩ := rep h
    --> f : List Tp → ℤ;  g : Good ((v :: r).length + 1) (F h) f
    obtain ⟨B, e⟩ := g.bilinear (l := duals r h a) (r.length_map _)
    --> B : Al →ₗ[ℝ] Al →ₗ[ℝ] ℝ;  e : ∀ (x y : Al), F h (x :: y :: duals r h a) = (B x) y
    have (i : Leg) : duals (v :: r) h (update a v i) = dual (sx (h v)) i :: duals r h a := by simp +contextual [duals, hr]
    simp only [this, retire, cup, hd_cons, List.tail, e, old_alg B (sx_lt _) hy, mul_comm]
  have R (h) : Rep Λ (fun h σ => G h σ + (sign (c h σ) + 12 / 5 * sign (h v)) * sign (σ v)) (fun _ σ => σ v) r h (retire (sx (h v)) (F h)) ∧
      level Λ (fun h σ => G h σ + (sign (c h σ) + 12 / 5 * sign (h v)) * sign (σ v)) (fun _ σ => σ v) r h (h v) =
        level Λ G c (v :: r) h (h v) + 1 + 2 * sign (h v) := by
    obtain ⟨f, C, g, e⟩ := rep h
    --> f : List Tp → ℤ;  C : ℝ;  g : Good ((v :: r).length + 1) (F h) f
    --> e : ∀ (y : Tp) (p : Site → Tp), Adm 5 y → (∀ (v : Site), Adm 10 (p v)) → top Λ G c (v :: r) h y p = 4 / 5 * ↑(f (y :: List.map (fun v => op (sx (h v)) 1 (p v)) (v :: r))) + C
    refine (fun k => ⟨⟨_, C + -1, g.retire _, k⟩, ?_⟩) fun y p a b => ?_
    swap
    --> k : ∀ (y : Tp) (p : Site → Tp), Adm 5 y → (∀ (v : Site), Adm 10 (p v)) → top Λ (fun h σ => G h σ + (sign (c h σ) + 12 / 5 * sign (h v)) * sign (σ v)) (fun x σ => σ v) r h y p = 4 / 5 * ↑(retire (sx (h v)) f (y :: List.map (fun v => op (sx (h v)) 1 (p v)) r)) + (C + -1)
    --> ⊢ level Λ (fun h σ => G h σ + (sign (c h σ) + 12 / 5 * sign (h v)) * sign (σ v)) (fun x σ => σ v) r h (h v) = level Λ G c (v :: r) h (h v) + 1 + 2 * sign (h v)
    · have m (b) : level Λ G c (v :: r) h (!b) ≤ level Λ G c (v :: r) h b + 4 * sx b := by
        unfold level top
        --> ⊢ (mx Λ fun σ => G h σ + (List.map (fun v => leg (h v) ((fun v => dead (h v)) v) (σ v)) (v :: r)).sum + port (msg !b) (c h σ)) ≤ (mx Λ fun σ => G h σ + (List.map (fun v => leg (h v) ((fun v => dead (h v)) v) (σ v)) (v :: r)).sum + port (msg b) (c h σ)) + 4 * ↑(sx b)
        refine mx_mono fun σ => ?_
        --> σ : Cfg  ⊢ … ≤ … + 4 * ↑(sx b)
        simp only [add_assoc, add_le_add_iff_left]
        --> ⊢ port (msg !b) (c h σ) ≤ port (msg b) (c h σ) + 4 * ↑(sx b)
        cases b <;> cases c h σ <;> norm_num [port, val, msg, sx, sign]
      obtain ⟨φ, hφ⟩ := g.const (r.length_map fun v => op (sx (h v)) 1 (dead (h v)))
      --> φ : ℤ → ℤ → ℤ
      --> hφ : ∀ (x y : Tp), f (x :: y :: List.map (fun v => op (sx (h v)) 1 (dead (h v))) r) = x.a + (y.a + φ (x.b - x.a) (y.b - y.a))
      specialize m (h v)
      --> m : (level Λ G c (v :: r) h !h v) ≤ level Λ G c (v :: r) h (h v) + 4 * ↑(sx (h v))
      simp only [level, k _ _ (adm_msg _) fun _ => adm_dead _, e _ _ (adm_msg _) fun _ => adm_dead _, retire, cup, List.map_cons,
        List.tail_cons, hd_cons, hφ] at m ⊢
      --> m : 4 / 5 * ↑((msg !h v).a + ((op (sx (h v)) 1 (dead (h v))).a + φ ((msg !h v).b - (msg !h v).a) ((op (sx (h v)) 1 (dead (h v))).b - (op (sx (h v)) 1 (dead (h v))).a))) + C ≤ 4 / 5 * ↑((msg (h v)).a + ((op (sx (h v)) 1 (dead (h v))).a + φ ((msg (h v)).b - (msg (h v)).a) ((op (sx (h v)) 1 (dead (h v))).b - (op (sx (h v)) 1 (dead (h v))).a))) + C + 4 * ↑(sx (h v))
      --> ⊢ (long)
      generalize h v = b at m ⊢
      --> b : Bool
      --> m : 4 / 5 * ↑((msg !b).a + ((op (sx b) 1 (dead b)).a + φ ((msg !b).b - (msg !b).a) ((op (sx b) 1 (dead b)).b - (op (sx b) 1 (dead b)).a))) + C ≤ 4 / 5 * ↑((msg b).a + ((op (sx b) 1 (dead b)).a + φ ((msg b).b - (msg b).a) ((op (sx b) 1 (dead b)).b - (op (sx b) 1 (dead b)).a))) + C + 4 * ↑(sx b)
      --> ⊢ (long)
      clear * - m
      cases b <;> norm_num [msg, dead, op, Tp.ops, Tp.mul_def, sx, sign, -Int.cast_le] at m ⊢ <;> grind
    --> y : Tp;  p : Site → Tp;  a : Adm 5 y;  b : ∀ (v : Site), Adm 10 (p v)
    --> ⊢ top Λ … (fun x σ => σ v) r h y p = 4 / 5 * ↑(retire (sx (h v)) f (y :: List.map (fun v => op (sx (h v)) 1 (p v)) r)) + (C + -1)
    · have (x : Tp) (z) (h : Adm 5 x) (h' : Adm 5 z) := e x (update p v (z * y)) h
        ((forall_update_iff _ fun _ => Adm 10).2 ⟨by simp only [Adm, Tp.mul_def] at a h' ⊢; omega, fun _ _ => b _⟩)
      --> this : ∀ (x z : Tp), Adm 5 x → Adm 5 z → top Λ G c (v :: r) h x (update p v (z * y)) = 4 / 5 * ↑(f (x :: List.map (fun v_1 => op (sx (h v_1)) 1 (update p v (z * y) v_1)) (v :: r))) + C
      rw [top_old hr, this ⟨0, 0⟩ ⟨0, 0⟩ (adm_msg false) (adm_msg false), this ⟨-5, 0⟩ ⟨0, 5⟩ (by simp [Adm]) (adm_msg true), ← max_add,
        ← mul_max_of_nonneg _ _ (by norm_num), add_assoc]
      --> ⊢ 4 / 5 * max ↑(f ({ a := 0, b := 0 } :: List.map (fun v_1 => op (sx (h v_1)) 1 (update p v ({ a := 0, b := 0 } * y) v_1)) (v :: r))) ↑(f ({ a := -5, b := 0 } :: List.map (fun v_1 => op (sx (h v_1)) 1 (update p v ({ a := 0, b := 5 } * y) v_1)) (v :: r))) + (C + -1) = …
      simp +contextual [↓List.map_cons, retire, cup, hr]
  --> R : ∀ (h : Cfg), Rep Λ (fun h σ => G h σ + (sign (c h σ) + 12 / 5 * sign (h v)) * sign (σ v)) (fun x σ => σ v) r h (retire (sx (h v)) (F h)) ∧ level Λ (fun h σ => G h σ + (sign (c h σ) + 12 / 5 * sign (h v)) * sign (σ v)) (fun x σ => σ v) r h (h v) = level Λ G c (v :: r) h (h v) + 1 + 2 * sign (h v)
  refine ⟨_, fun w e => ?_, fun h => (R h).1, fun a x => ?_, ?_⟩
  --> w : Site;  e : U w
  --> ⊢ Fresh … (fun x σ => σ v) r w ∧ ∀ (h : Site → Bool) (b : Bool), retire (sx (update h w b v)) (F (update h w b)) = retire (sx (h v)) (F h)
  · obtain ⟨⟨a, b⟩, c⟩ := free w e
    --> free : ∀ (v_1 : Site), U v_1 → Fresh G c✝ (v :: r) v_1 ∧ ∀ (h : Site → Bool) (b : Bool), F (update h v_1 b) = F h
    --> rep : ∀ (h : Cfg), Rep Λ G c✝ (v :: r) h (F h)
    --> R : ∀ (h : Cfg), Rep Λ (fun h σ => G h σ + (sign (c✝ h σ) + 12 / 5 * sign (h v)) * sign (σ v)) (fun x σ => σ v) r h (retire (sx (h v)) (F h)) ∧ level Λ (fun h σ => G h σ + (sign (c✝ h σ) + 12 / 5 * sign (h v)) * sign (σ v)) (fun x σ => σ v) r h (h v) = level Λ G c✝ (v :: r) h (h v) + 1 + 2 * sign (h v)
    --> c : ∀ (h : Site → Bool) (b : Bool), F (update h w b) = F h;  a : ∀ u ∈ v :: r, u ≠ w
    --> b : ∀ (h : Site → Bool) (σ : Cfg) (b : Bool), G (update h w b) σ = G h σ ∧ G h (update σ w b) = G h σ ∧ c✝ (update h w b) σ = c✝ h σ ∧ c✝ h (update σ w b) = c✝ h σ
    --> ⊢ Fresh (fun h σ => G h σ + (sign (c✝ h σ) + 12 / 5 * sign (h v)) * sign (σ v)) (fun x σ => σ v) r w ∧ …
    simp +contextual [Fresh, List.forall_mem_cons.1 a, b, c]
  --> a : Site → Leg;  x : Edge
  --> ⊢ (avg Λ fun h => retire (sx (h v)) (F h) (probe ↑x :: duals r h a)) = … a x
  · simpa [tnIs, x.2.ne, Matrix.vecMul, mat] using key a (Nat.lt_succ_of_lt x.2)
  --> ⊢ (avg Λ fun h => av (level Λ … (fun x σ => σ v) r h)) = … + …
  · rw [← key 0 (by decide)]
    --> ⊢ … = … + 4 / 5 * avg Λ fun h => (if 21 < 21 then 1 else ↑(sx (h v)) - 1 / 2) • (retire (sx (h v)) (F h) (probe 21 :: duals r h 0) - tnIs 21 21 • F h (probe 21 :: dual (sx (h v)) 0 :: duals r h 0))
    refine .trans ?_ (add_eq_left.2 (mul_eq_zero_of_right 2 (avg_sign hv)))
    --> ⊢ … = (… + …) + 2 * avg Λ fun h => sign (h v)
    conv_rhs => enter [1, 1, 2]; rw [← avg_const (Λ := Λ) 1]
    --> ⊢ … = ((… + avg Λ fun x => 1) + …) + 2 * avg Λ fun h => sign (h v)
    simp only [← avg_mul, ← avg_add]
    --> ⊢ … = avg Λ fun h => av (level Λ G c (v :: r) h) + 1 + 4 / 5 * … + 2 * sign (h v)
    refine congrArg _ (funext fun h => ?_)
    --> h : Cfg
    --> ⊢ av (level Λ (fun h σ => G h σ + (sign (c h σ) + 12 / 5 * sign (h v)) * sign (σ v)) (fun x σ => σ v) r h) = av (level Λ G c (v :: r) h) + 1 + 4 / 5 * (if 21 < 21 then 1 else ↑(sx (h v)) - 1 / 2) • (retire (sx (h v)) (F h) (probe 21 :: duals r h 0) - tnIs 21 21 • F h (probe 21 :: dual (sx (h v)) 0 :: duals r h 0)) + 2 * sign (h v)
    rw [(R h).1.level (h v), (R h).2, (rep h).level (h v)]
    --> ⊢ level Λ G c (v :: r) h (h v) + 1 + 2 * sign (h v) + 4 / 5 * (↑(sx (h v)) - 1 / 2) * … = level Λ G c (v :: r) h (h v) + 4 / 5 * (↑(sx (h v)) - 1 / 2) * F h (probe 21 :: duals (v :: r) h 0) + 1 + 4 / 5 * (if 21 < 21 then 1 else ↑(sx (h v)) - 1 / 2) • (retire (sx (h v)) (F h) (probe 21 :: duals r h 0) - …) + 2 * sign (h v)
    simp [tnIs, duals]; ring

end Exact
end
end TN

end

section -- Strip.Exact



/-! The transfer matrix computes the mean maximum on the strip: `Strip.Stable.tendsto`. -/
namespace TN
noncomputable section
open Finset Function
open Strip hiding U
open Perc (zig stripSites stripGain)
open Problem (sign)
open scoped Matrix

def row (x i j : ℕ) : List Site := (List.range' i j).map (x, · + 1)
def Later (L x i : ℕ) (v : Site) : Prop := x + 1 < v.1 ∨ v.1 = x + 1 ∧ (v.2 = 0 ∨ i < v.2) ∨ v.1 = x ∧ L < v.2
def carry (x u : ℕ) (h σ : Cfg) : Bool := if u = 0 then h (x, 0) else σ (zig x (u - 1))

def part (x i : ℕ) (h σ : Cfg) : ℝ := ∑ u ∈ range (2 * i), sign (carry x u h σ) * sign (σ (zig x u))
  + 12 / 5 * ∑ n ∈ range i, sign (h (x, n + 1)) * sign (σ (x, n + 1))

def Layer (L t x : ℕ) (G : Cfg → Cfg → ℝ) (φ : Word L → ℝ) : ℝ → Prop :=
  Exact (stripSites L t) (Later L x 0) G (carry x 0) (row x 0 L) fun a => φ (fun j => a (x, j + 1)) • (1 : Matrix Edge Edge ℝ) 0

variable {L t x k : ℕ} {G : Cfg → Cfg → ℝ} {φ ρ : Word L → ℝ} {e : ℝ}

lemma row_succ (x i : ℕ) : row x 0 (i + 1) = row x 0 i ++ [(x, i + 1)] := by simp [row, List.range'_concat]
lemma mem_sites {i} (h : x ≤ t ∧ i ≤ L + 1 := by omega) : (x, i) ∈ stripSites L t := by simp [stripSites]; /-> ⊢ x ≤ t ∧ i < L + 2 -/ omega

lemma Layer.bound (X : Layer L t t (fun h σ => G h σ + stripGain L t h σ) φ (1 + e)) (g : ∀ h σ, |G h σ| ≤ 5 * L) :
    |Perc.stripMean L t - e| ≤ 14 * L + 4 := by
  obtain ⟨-, -, -, -, e⟩ := X
  --> e : (avg (stripSites L t) fun h => av (level (stripSites L t) (fun h σ => G h σ + stripGain L t h σ) (carry t 0) (row t 0 L) h)) = 1 + e✝
  --> ⊢ |Perc.stripMean L t - e✝| ≤ 14 * ↑L + 4
  have a (h σ : Cfg) (i) : |((row t 0 i).map fun v => leg (h v) (dead (h v)) (σ v)).sum| ≤ 9 * i := by
    have (b c : Bool) : |leg b (dead b) c| ≤ 9 := by cases b <;> cases c <;> norm_num [dead, leg, port, val, sign, abs_le]
    induction i with
    --> ⊢ |(List.map (fun v => leg (h v) (dead (h v)) (σ v)) (row t 0 0)).sum| ≤ 9 * ↑0
    | zero => simp [row]
    --> ih : |(List.map (fun v => leg (h v) (dead (h v)) (σ v)) (row t 0 i)).sum| ≤ 9 * ↑i
    --> ⊢ |(List.map (fun v => leg (h v) (dead (h v)) (σ v)) (row t 0 (i + 1))).sum| ≤ 9 * ↑(i + 1)
    | succ i ih => simpa [row_succ, mul_add] using (abs_add_le ..).trans (add_le_add ih (this ..))
  have b (b c : Bool) : |port (msg b) c - 1| ≤ 4 := by cases b <;> cases c <;> norm_num [msg, port, val, sign, abs_le]
  have c {f g : Cfg → ℝ} {x} (h : ∀ σ, |f σ + 1 - g σ| ≤ x) : |mx (stripSites L t) f + 1 - mx (stripSites L t) g| ≤ x := by
    have p : mx (stripSites L t) f ≤ mx (stripSites L t) g + (x - 1) := mx_mono fun σ => by linarith [(abs_le.1 (h σ)).2]
    have q : mx (stripSites L t) g ≤ mx (stripSites L t) f + (x + 1) := mx_mono fun σ => by linarith [(abs_le.1 (h σ)).1]
    exact abs_le.2 ⟨by linarith, by linarith⟩
  have d {f : Cfg → ℝ} {g : Cfg → Bool → ℝ} {x} (h : ∀ σ b, |f σ + 1 - g σ b| ≤ x) :
      |avg (stripSites L t) f + 1 - avg (stripSites L t) fun h => av (g h)| ≤ x := by
    rw [← avg_const (Λ := stripSites L t) 1, ← avg_add, avg, avg, ← expect_sub_distrib]
    --> ⊢ |univ.expect fun i => f (Perc.pad i) + 1 - av (g (Perc.pad i))| ≤ x
    refine (abs_expect_le ..).trans (expect_le univ_nonempty fun c _ => ?_)
    --> c : ↥(stripSites L t) → Bool;  x✝ : c ∈ univ  ⊢ |f (Perc.pad c) + 1 - av (g (Perc.pad c))| ≤ x
    have := Bool.forall_bool.1 (h (Perc.pad c))
    --> this : |f (Perc.pad c) + 1 - g (Perc.pad c) false| ≤ x ∧ |f (Perc.pad c) + 1 - g (Perc.pad c) true| ≤ x
    simp only [abs_le, av] at this ⊢
    --> this : (-x ≤ … ∧ f (Perc.pad c) + 1 - g (Perc.pad c) false ≤ x) ∧ -x ≤ … ∧ f (Perc.pad c) + 1 - g (Perc.pad c) true ≤ x
    --> ⊢ -x ≤ f (Perc.pad c) + 1 - 2⁻¹ * (g (Perc.pad c) true + g (Perc.pad c) false) ∧ f (Perc.pad c) + 1 - 2⁻¹ * (g (Perc.pad c) true + g (Perc.pad c) false) ≤ x
    constructor <;> linarith
  rw [eq_sub_of_add_eq' e.symm, sub_sub_eq_add_sub, show Perc.stripMean L t = avg (stripSites L t) fun h => mx (stripSites L t) (stripGain L t h) from rfl]
  --> ⊢ |(avg (stripSites L t) fun h => mx (stripSites L t) (stripGain L t h)) + 1 - avg (stripSites L t) fun h => av (level (stripSites L t) (fun h σ => G h σ + stripGain L t h σ) (carry t 0) (row t 0 L) h)| ≤ 14 * ↑L + 4
  refine d fun h y => ?_
  --> h : Cfg;  y : Bool  ⊢ |… + 1 - level (stripSites L t) … (carry t 0) (row t 0 L) h y| ≤ 14 * ↑L + 4
  unfold level top
  --> ⊢ |… - mx (stripSites L t) fun σ => … h σ + (List.map (fun v => leg (h v) ((fun v => dead (h v)) v) (σ v)) (row t 0 L)).sum + port (msg y) (carry t 0 h σ)| ≤ 14 * ↑L + 4
  refine c fun σ => ?_
  --> σ : Cfg  ⊢ |stripGain L t h σ + 1 - (… + port (msg y) (carry t 0 h σ))| ≤ 14 * ↑L + 4
  have := And.intro (g h σ) (And.intro (a h σ L) (b y (carry t 0 h σ)))
  --> this : |G h σ| ≤ 5 * ↑L ∧ |(List.map (fun v => leg (h v) (dead (h v)) (σ v)) (row t 0 L)).sum| ≤ 9 * ↑L ∧ |port (msg y) (carry t 0 h σ) - 1| ≤ 4
  simp only [abs_le] at this ⊢
  --> this : (-(5 * ↑L) ≤ G h σ ∧ G h σ ≤ 5 * ↑L) ∧ (-(9 * ↑L) ≤ … ∧ (List.map (fun v => leg (h v) (dead (h v)) (σ v)) (row t 0 L)).sum ≤ 9 * ↑L) ∧ -4 ≤ port (msg y) (carry t 0 h σ) - 1 ∧ port (msg y) (carry t 0 h σ) - 1 ≤ 4
  --> ⊢ -(14 * ↑L + 4) ≤ stripGain L t h σ + 1 - (G h σ + stripGain L t h σ + (List.map (fun v => leg (h v) (dead (h v)) (σ v)) (row t 0 L)).sum + port (msg y) (carry t 0 h σ)) ∧ stripGain L t h σ + 1 - (G h σ + stripGain L t h σ + (List.map (fun v => leg (h v) (dead (h v)) (σ v)) (row t 0 L)).sum + port (msg y) (carry t 0 h σ)) ≤ 14 * ↑L + 4
  constructor <;> linarith

variable [Wall] [Checked]

lemma Exact.brick {Λ U c o n r ψ} (X : Exact Λ U G c (o :: r) ψ e) (ho : o ∈ Λ) (hn : n ∈ Λ) (Un : U n) (hr : ∀ u ∈ r ++ [n], u ≠ o) (k : ℕ) :
    Exact Λ (fun w => U w ∧ n ≠ w)
      (fun h σ => G h σ + sign (c h σ) * sign (σ (if k = 0 then o else n)) + sign (σ o) * sign (σ n) + 12 / 5 * sign (h o) * sign (σ o))
      (fun _ σ => σ (if k = 0 then n else o)) (r ++ [n]) (fun a => ∑ i, ψ (update a o i) ᵥ* brick k i (a n))
      (e + 17 / 5 + 4 / 5 * ∑ i, ψ (update 0 o i) ⬝ᵥ (stCol k i · 21)) := by
  have := hr n (by simp)
  --> this : n ≠ o
  by_cases e : k = 0 <;> simp only [e, Strip.brick, stCol, if_true, if_false, lt_irrefl, ← Matrix.vecMul_vecMul]
  --> X : Exact Λ U G c (o :: r) ψ e✝;  e : k = 0
  --> ⊢ Exact Λ (fun w => U w ∧ n ≠ w) (fun h σ => G h σ + sign (c h σ) * sign (σ o) + sign (σ o) * sign (σ n) + 12 / 5 * sign (h o) * sign (σ o)) (fun x σ => σ n) (r ++ [n]) (fun a => ∑ x, ψ (update a o x) ᵥ* mat (stOld ↑x) ᵥ* mat (stNew ↑(a n))) (e✝ + 17 / 5 + 4 / 5 * ∑ x, ψ (update 0 o x) ⬝ᵥ fun x_1 => stOld (↑x) (↑x_1) 21)
  · refine ((X.old ho (List.forall_mem_append.1 hr).1).new hn Un true).congr (fun _ => id) (fun _ _ => ?_) (fun _ _ => rfl) rfl
      (fun _ => (Matrix.sum_vecMul ..).symm) ?_ <;> simp only [link, cond] <;> ring
  --> X : Exact Λ U G c (o :: r) ψ e✝;  e : ¬k = 0
  --> ⊢ Exact Λ (fun w => U w ∧ n ≠ w) (fun h σ => G h σ + sign (c h σ) * sign (σ n) + sign (σ o) * sign (σ n) + 12 / 5 * sign (h o) * sign (σ o)) (fun x σ => σ o) (r ++ [n]) (fun a => ∑ x, ψ (update a o x) ᵥ* mat (stNew ↑(a n)) ᵥ* mat (stOld ↑x)) (e✝ + 17 / 5 + 4 / 5 * ∑ x, ψ (update 0 o x) ⬝ᵥ fun x_1 => ∑ z ∈ range 21, stNew 0 (↑x_1) z * stOld (↑x) z 21)
  · refine ((X.new hn Un true).old ho hr).congr (fun _ => id) (fun _ _ => ?_) (fun _ _ => rfl) rfl (fun _ => ?_) ?_ <;>
      simp only [link, cond, mNew, update_of_ne this, ← Matrix.dotProduct_mulVec, sum_range]
    --> x✝¹ x✝ : Cfg
    --> ⊢ G x✝¹ x✝ + sign (c x✝¹ x✝) * sign (x✝ n) + sign (x✝ o) * sign (x✝ n) + 12 / 5 * sign (x✝¹ o) * sign (x✝ o) = G x✝¹ x✝ + sign (c x✝¹ x✝) * sign (x✝ n) + (sign (x✝ n) + 12 / 5 * sign (x✝¹ o)) * sign (x✝ o)
    exacts [by ring, congrArg (· + _) (by ring)]

lemma layer_init (L : ℕ) : ∃ G : Cfg → Cfg → ℝ, (∀ h σ, |G h σ| ≤ 5 * L) ∧ ∀ t, Layer L t 0 G (ref L) 1 := by
  let G (i) (h σ : Cfg) := ∑ n ∈ range i, link false (h (0, n + 1)) false (σ (0, n + 1))
  have (t i : ℕ) (h : i ≤ L) : Exact (stripSites L t) (Later i 0 0) (G i) (carry 0 0) (row 0 0 i)
      (fun a => (∏ n ∈ range i, tnIs (a (0, n + 1)) 0) • (1 : Matrix Edge Edge ℝ) 0) 1 := by
    induction i with
    --> h : 0 ≤ L
    --> ⊢ Exact (stripSites L t) (Later 0 0 0) (G 0) (carry 0 0) (row 0 0 0) (fun a => (∏ n ∈ range 0, tnIs (↑(a (0, n + 1))) 0) • 1 0) 1
    | zero => exact (Exact.start mem_sites).congr (by grind [Later]) (fun _ _ => rfl) (fun _ _ => rfl) rfl (fun _ => one_smul ..) rfl
    | succ i ih =>
      --> ih : i ≤ L → Exact (stripSites L t) (Later i 0 0) (G i) (carry 0 0) (row 0 0 i) (fun a => (∏ n ∈ range i, tnIs (↑(a (0, n + 1))) 0) • 1 0) 1
      --> h : i + 1 ≤ L
      --> ⊢ Exact (stripSites L t) (Later (i + 1) 0 0) (G (i + 1)) (carry 0 0) (row 0 0 (i + 1)) (fun a => (∏ n ∈ range (i + 1), tnIs (↑(a (0, n + 1))) 0) • 1 0) 1
      exact ((ih (by omega)).new (v := (0, i + 1)) mem_sites (by simp [Later]) false).congr (by grind [Later])
        (fun _ _ => sum_range_succ ..) (fun _ _ => rfl) (row_succ ..) (by simp [mNew, Matrix.vecMul_smul, prod_range_succ_comm, mul_smul]) (add_zero _).symm
  refine ⟨G L, fun h σ => (abs_sum_le_sum_abs ..).trans ((sum_le_card_nsmul _ _ 5 fun n _ => ?_).trans (by simp [mul_comm])), fun t => ?_⟩
  --> h σ : Cfg;  n : ℕ;  x✝ : n ∈ range L  ⊢ |link false (h (0, n + 1)) false (σ (0, n + 1))| ≤ 5
  · cases h (0, n + 1) <;> cases σ (0, n + 1) <;> norm_num [link, leg, port, val, sx, sign, abs_le]
  --> t : ℕ  ⊢ Layer L t 0 (G L) (ref L) 1
  · simpa [Layer, ref, Pi.single_apply, prod_range, tnIs_eq, Fintype.prod_boole, funext_iff] using this t L le_rfl

lemma Layer.sweep (X : Layer L t x G φ e) (hx : x < t) (hρ : (words L).N *ᵥ ρ = φ - ref L) (i j : ℕ) (h : i + j = L) :
    Exact (stripSites L t) (Later L x i) (fun h σ => G h σ + part x i h σ) (carry x (2 * i)) (row x i j ++ row (x + 1) 0 i)
      (fun a => ∑ w : Word i, φ (fun j => if h : j < i then w ⟨j, h⟩ else a (x, j + 1)) • bricks (x % 2) w fun j => a (x + 1, j + 1))
      (e + 12 / 5 * i + 4 / 5 * (gained (x % 2) i ρ - ρ 0)) := by
  induction i generalizing j with
  | zero =>
    --> h : 0 + j = L
    --> ⊢ Exact (stripSites L t) (Later L x 0) (fun h σ => G h σ + part x 0 h σ) (carry x (2 * 0)) (row x 0 j ++ row (x + 1) 0 0) (fun a => ∑ w, (φ fun j => if h : ↑j < 0 then w ⟨↑j, h⟩ else a (x, ↑j + 1)) • …) (e + 12 / 5 * ↑0 + 4 / 5 * (gained (x % 2) 0 ρ - ρ 0))
    exact Exact.congr X (fun _ => id) (by simp [part]) (fun _ _ => rfl) (by simp [row, ← h]) (by simp [bricks])
      (by simp [gained, bricks, show ∀ w : Word 0, take L w = 0 from fun _ => rfl])
  | succ i ih =>
    --> ih : ∀ (j : ℕ), i + j = L → Exact (stripSites L t) (Later L x i) (fun h σ => G h σ + part x i h σ) (carry x (2 * i)) (row x i j ++ row (x + 1) 0 i) (fun a => ∑ w, (φ fun j => if h : ↑j < i then w ⟨↑j, h⟩ else a (x, ↑j + 1)) • bricks (x % 2) w fun j => a (x + 1, ↑j + 1)) (e + 12 / 5 * ↑i + 4 / 5 * (gained (x % 2) i ρ - ρ 0))
    --> h : i + 1 + j = L
    --> ⊢ Exact (stripSites L t) (Later L x (i + 1)) (fun h σ => G h σ + part x (i + 1) h σ) (carry x (2 * (i + 1))) (row x (i + 1) j ++ row (x + 1) 0 (i + 1)) (fun a => ∑ w, (φ fun j => if h : ↑j < i + 1 then w ⟨↑j, h⟩ else a (x, ↑j + 1)) • …) (e + 12 / 5 * ↑(i + 1) + 4 / 5 * (gained (x % 2) (i + 1) ρ - ρ 0))
    have z : zig x (2 * i) = (if x % 2 = 0 then (x, i + 1) else (x + 1, i + 1)) ∧
        zig x (2 * i + 1) = if x % 2 = 0 then (x + 1, i + 1) else (x, i + 1) := by clear * -; grind [zig]
    have s (a : Site → Leg) (w : Word i) (g) : (fun j : Fin L => if h : j < i then w ⟨j, h⟩ else update a (x, i + 1) g (x, j + 1)) =
        fun j : Fin L => if h : j < i + 1 then (Fin.snoc w g : Word (i + 1)) ⟨j, h⟩ else a (x, j + 1) := by
      clear * -; ext1; simp [Fin.snoc, update_apply]; /-> x✝ : Fin L  ⊢ (if h : ↑x✝ < i then w ⟨↑x✝, ⋯⟩ else if ↑x✝ = i then g else a (x, ↑x✝ + 1)) = if h : ↑x✝ ≤ i then if h_1 : ↑x✝ < i then w ⟨↑x✝, ⋯⟩ else g else a (x, ↑x✝ + 1) -/ grind
    refine ((ih (j + 1) (by omega)).brick (o := (x, i + 1)) (n := (x + 1, i + 1)) (r := row x (i + 1) j ++ row (x + 1) 0 i)
      mem_sites mem_sites (by simp [Later]) (by clear * -; simp [row]; grind) (x % 2)).congr (by clear * -; grind [Later]) (fun h σ => ?_)
      (fun _ σ => congrArg σ z.2) (by simp [row_succ]) (fun a => ?_) ?_
    --> h σ : Cfg
    --> ⊢ G h σ + part x (i + 1) h σ = G h σ + part x i h σ + sign (carry x (2 * i) h σ) * sign (σ (if x % 2 = 0 then (x, i + 1) else (x + 1, i + 1))) + sign (σ (x, i + 1)) * sign (σ (x + 1, i + 1)) + 12 / 5 * sign (h (x, i + 1)) * sign (σ (x, i + 1))
    · simp only [part, mul_add_one, sum_range_succ, show carry x (2 * i + 1) h σ = σ (zig x (2 * i)) from rfl, z]
      split <;> ring
    --> a : Site → Leg
    --> ⊢ (∑ w, …) = ∑ i_1, (∑ w, (φ fun j => if h : ↑j < i then w ⟨↑j, h⟩ else update a (x, i + 1) i_1 (x, ↑j + 1)) • bricks (x % 2) w fun j => update a (x, i + 1) i_1 (x + 1, ↑j + 1)) ᵥ* brick (x % 2) i_1 (a (x + 1, i + 1))
    · rw [← (Fin.snocEquiv fun _ => Leg).sum_comp, Fintype.sum_prod_type]
      --> ⊢ (∑ x_1, ∑ y, (φ fun j => if h : ↑j < i + 1 then (Fin.snocEquiv fun x => Leg) (x_1, y) ⟨↑j, h⟩ else a (x, ↑j + 1)) • bricks (x % 2) ((Fin.snocEquiv fun x => Leg) (x_1, y)) fun j => a (x + 1, ↑j + 1)) = …
      simp only [s, Matrix.sum_vecMul, Matrix.smul_vecMul, bricks_succ]
      simp [Fin.snocEquiv, unsnoc]; /-> ⊢ ∑ x_1, ∑ x_2, (φ fun j => if h : ↑j ≤ i then Fin.snoc x_2 x_1 ⟨↑j, ⋯⟩ else a (x, ↑j + 1)) • bricks (x % 2) x_2 (Fin.init fun j => a (x + 1, ↑j + 1)) ᵥ* brick (x % 2) x_1 (a (x + 1, i + 1)) = ∑ x_1, ∑ x_2, (φ fun j => if h : ↑j ≤ i then Fin.snoc x_2 x_1 ⟨↑j, ⋯⟩ else a (x, ↑j + 1)) • (bricks (x % 2) x_2 fun j => a (x + 1, ↑j + 1)) ᵥ* brick (x % 2) x_1 (a (x + 1, i + 1)) -/ rfl
    --> ⊢ e + 12 / 5 * ↑(i + 1) + … = e + 12 / 5 * ↑i + 4 / 5 * (gained (x % 2) i ρ - ρ 0) + 17 / 5 + 4 / 5 * ∑ i_1, (∑ w, (φ fun j => if h : ↑j < i then w ⟨↑j, h⟩ else update 0 (x, i + 1) i_1 (x, ↑j + 1)) • bricks (x % 2) w fun j => update 0 (x, i + 1) i_1 (x + 1, ↑j + 1)) ⬝ᵥ fun x_1 => stCol (x % 2) (↑i_1) (↑x_1) 21
    · have := gained_succ (k := x % 2) (n := i) (by omega) (by omega) hρ
      --> this : (∑ w, φ (take L w) * bricks (x % 2) (unsnoc w).1 0 ⬝ᵥ fun x_1 => stCol (x % 2) (↑(unsnoc w).2) (↑x_1) 21) = gained (x % 2) (i + 1) ρ - gained (x % 2) i ρ - 5 / 4
      rw [← (Fin.snocEquiv fun _ => Leg).sum_comp, Fintype.sum_prod_type] at this
      --> this : (∑ x_1, ∑ y, φ (take L ((Fin.snocEquiv fun x => Leg) (x_1, y))) * bricks (x % 2) (unsnoc ((Fin.snocEquiv fun x => Leg) (x_1, y))).1 0 ⬝ᵥ fun x_2 => stCol (x % 2) (↑(unsnoc ((Fin.snocEquiv fun x => Leg) (x_1, y))).2) (↑x_2) 21) = …
      rw [show ∑ _ : Leg, _ = _ from Eq.trans ?_ this]
      --> ⊢ … = … + 4 / 5 * (gained (x % 2) (i + 1) ρ - gained (x % 2) i ρ - 5 / 4)
      · push_cast; /-> ⊢ e + 12 / 5 * (↑i + 1) + … = … -/ ring
      · simp only [s, sum_dotProduct, smul_dotProduct]
        simp [Fin.snocEquiv, unsnoc, -Order.lt_add_one_iff]; /-> ⊢ (∑ x_1, ∑ x_2, (φ fun j => if h : ↑j < i + 1 then Fin.snoc x_2 x_1 ⟨↑j, ⋯⟩ else 0) * (bricks (x % 2) x_2 fun j => 0) ⬝ᵥ fun x_3 => stCol (x % 2) (↑x_1) (↑x_3) 21) = ∑ x_1, ∑ y, φ (take L fun x => Fin.snoc y x_1 x) * bricks (x % 2) y 0 ⬝ᵥ fun x_2 => stCol (x % 2) (↑x_1) (↑x_2) 21 -/ rfl

lemma Layer.succ (X : Layer L t x G (φ ∘ facing (x % 2)) e) (hx : x < t) (hL : 0 < L) (n : Null (φ - ref L)) :
    Layer L t (x + 1) (fun h σ => G h σ + (stripGain L (x + 1) h σ - stripGain L x h σ)) ((𝕋 L *ᵥ φ) ∘ facing ((x + 1) % 2))
      (e + (12 / 5 * L + 4 / 5 * K (φ - ref L) (resid L (ref L)))) := by
  obtain ⟨ρ, r⟩ := n.N
  --> ρ : Word L → ℝ;  r : (words L).N *ᵥ ρ = φ - ref L
  have f (k) : (facing (L := L) k).Involutive ∧ facing k (0 : Word L) = 0 ∧ ∀ w, sg ((words L).q (facing k w)) = sg ((words L).q w) := by
    cases k <;> simp [Involutive, facing, q_mirror]
  have s (φ : Word L → ℝ) (w') : ∑ w, bricks (x % 2) w w' 0 * φ (facing (x % 2) w) = ((words L).P *ᵥ 𝕋 L *ᵥ φ) (facing ((x + 1) % 2) w') := by
    simp only [bricks_eq, mul_assoc, ← mul_sum, Mod.P, Matrix.mulVec_diagonal, f]
    --> ⊢ sg ((words L).q w') * ∑ i, 𝕋 L (facing ((x + 1) % 2) w') (facing (x % 2) i) * φ (facing (x % 2) i) = sg ((words L).q w') * (𝕋 L *ᵥ φ) (facing ((x + 1) % 2) w')
    exact congrArg _ ((f _).1.bijective.sum_comp fun w => 𝕋 L _ w * φ w)
  refine ((X.sweep hx (ρ := ρ ∘ facing (x % 2)) ?_ L 0 rfl).wall (u := (x, L + 1)) (v := (x + 1, 0)) mem_sites mem_sites
    (by simp [Later]) (by simp [Later]) (by simp)).congr (by grind [Later]) (fun h σ => ?_) (fun _ _ => rfl) rfl (fun a => ?_) ?_
  --> ⊢ (words L).N *ᵥ ρ ∘ facing (x % 2) = φ ∘ facing (x % 2) - ref L
  · rw [N_facing, r]; ext; /-> x✝ : Word L  ⊢ ((φ - ref L) ∘ facing (x % 2)) x✝ = (φ ∘ facing (x % 2) - ref L) x✝ -/ simp [ref, Pi.single_apply, (f _).1.eq_iff, f]
  --> h σ : Cfg  ⊢ … = G h σ + part x L h σ + sign (carry x (2 * L) h σ) * sign (h (x, L + 1))
  · obtain ⟨m, e⟩ : ∃ m, 2 * L = m + 1 := ⟨2 * L - 1, by omega⟩
    rw [stripGain, stripGain, sum_range_succ_sub_sum, part, e, sum_range_succ']
    simp [carry]; ring
  --> a : Site → Leg
  --> ⊢ (((𝕋 L *ᵥ φ) ∘ facing ((x + 1) % 2)) fun j => a (x + 1, ↑j + 1)) • 1 0 = (∑ w, ((φ ∘ facing (x % 2)) fun j => if h : ↑j < L then w ⟨↑j, h⟩ else a (x, ↑j + 1)) • bricks (x % 2) w fun j => a (x + 1, ↑j + 1)) 0 • 1 0
  · have := ((null_resid n).add n).P
    --> this : (words L).P *ᵥ (resid L φ + (φ - ref L)) = resid L φ + (φ - ref L)
    rw [resid, sub_add_sub_cancel, Matrix.mulVec_sub, P_ref, sub_left_inj] at this
    --> this : (words L).P *ᵥ 𝕋 L *ᵥ φ = 𝕋 L *ᵥ φ
    simp [mul_comm (φ _), s, this, -Matrix.mulVec_mulVec]
  --> ⊢ e + … = e + 12 / 5 * ↑L + 4 / 5 * (gained (x % 2) L (ρ ∘ facing (x % 2)) - (ρ ∘ facing (x % 2)) 0)
  · simp [gained, s, ← r, K_v, f, Mod.P, Matrix.mulVec_diagonal, Mod.Vac.q, add_assoc, -Matrix.mulVec_mulVec]

theorem strip_exact (hL : 0 < L) (t : ℕ) : |Perc.stripMean L t -
    ∑ x ∈ range t, (12 / 5 * L + 4 / 5 * ∑ n ∈ range x, K (resid L (ref L)) (𝕋 L ^ n *ᵥ resid L (ref L)))| ≤ 14 * L + 4 := by
  obtain ⟨G, g, X⟩ := layer_init L
  --> G : Cfg → Cfg → ℝ;  g : ∀ (h σ : Cfg), |G h σ| ≤ 5 * ↑L;  X : ∀ (t : ℕ), Layer L t 0 G (ref L) 1
  have key (x) (hx : x ≤ t) : Layer L t x (fun h σ => G h σ + stripGain L x h σ) ((𝕋 L ^ x *ᵥ ref L) ∘ facing (x % 2))
      (1 + ∑ x ∈ range x, (12 / 5 * L + 4 / 5 * ∑ n ∈ range x, K (resid L (ref L)) (𝕋 L ^ n *ᵥ resid L (ref L)))) := by
    induction x with
    --> hx : 0 ≤ t
    --> ⊢ Layer L t 0 (fun h σ => G h σ + stripGain L 0 h σ) ((𝕋 L ^ 0 *ᵥ ref L) ∘ facing (0 % 2)) (1 + ∑ x ∈ range 0, …)
    | zero => simpa [stripGain, comp_def, facing] using X t
    | succ x ih =>
      --> ih : x ≤ t → Layer L t x (fun h σ => G h σ + stripGain L x h σ) ((𝕋 L ^ x *ᵥ ref L) ∘ facing (x % 2)) (1 + ∑ x ∈ range x, (12 / 5 * ↑L + 4 / 5 * ∑ n ∈ range x, (K (resid L (ref L))) (𝕋 L ^ n *ᵥ resid L (ref L))))
      --> hx : x + 1 ≤ t
      --> ⊢ Layer L t (x + 1) (fun h σ => G h σ + stripGain L (x + 1) h σ) ((𝕋 L ^ (x + 1) *ᵥ ref L) ∘ facing ((x + 1) % 2)) (1 + ∑ x ∈ range (x + 1), …)
      have a : 𝕋 L ^ x *ᵥ ref L - ref L = ∑ n ∈ range x, 𝕋 L ^ n *ᵥ resid L (ref L) := by
        simpa [resid, Matrix.mulVec_sub, pow_succ] using (sum_range_sub (𝕋 L ^ · *ᵥ ref L) x).symm
      have b : Null (𝕋 L ^ x *ᵥ ref L - ref L) := a ▸ sum_induction _ Null (fun _ _ => .add) .zero fun n _ => null_v.pow n
      convert (ih (by omega)).succ hx hL b using 1
      --> ⊢ … = fun h σ => G h σ + stripGain L x h σ + (stripGain L (x + 1) h σ - stripGain L x h σ)
      · simp
      --> ⊢ (𝕋 L ^ (x + 1) *ᵥ ref L) ∘ facing ((x + 1) % 2) = (𝕋 L *ᵥ 𝕋 L ^ x *ᵥ ref L) ∘ facing ((x + 1) % 2)
      · simp [pow_succ']
      --> ⊢ 1 + … = 1 + ∑ x ∈ range x, (12 / 5 * ↑L + 4 / 5 * ∑ n ∈ range x, (K (resid L (ref L))) (𝕋 L ^ n *ᵥ resid L (ref L))) + (12 / 5 * ↑L + 4 / 5 * (K (𝕋 L ^ x *ᵥ ref L - ref L)) (resid L (ref L)))
      · rw [K_symm b null_v, a, map_sum, sum_range_succ, add_assoc]
  exact (key t le_rfl).bound g

open Filter Topology in
theorem _root_.Strip.Stable.tendsto {Φ} (S : Stable L Φ) (hL : 0 < L) :
    Tendsto (fun t => Perc.stripMean L t / t) atTop (𝓝 (2.4 * L + 0.8 * rate L)) := by
  have a := (((S.summable null_v null_v).hasSum.tendsto_sum_nat.const_mul (4 / 5)).const_add (12 / 5 * L : ℝ)).cesaro
  --> a : Tendsto (fun n => (↑n)⁻¹ * ∑ i ∈ range n, (12 / 5 * ↑L + 4 / 5 * ∑ i ∈ range i, (K (resid L (ref L))) (𝕋 L ^ i *ᵥ resid L (ref L)))) atTop (𝓝 (12 / 5 * ↑L + 4 / 5 * ∑' (b : ℕ), (K (resid L (ref L))) (𝕋 L ^ b *ᵥ resid L (ref L))))
  have b (t) := abs_le.1 (strip_exact hL t)
  --> b : ∀ (t : ℕ), -(14 * ↑L + 4) ≤ Perc.stripMean L t - ∑ x ∈ range t, (12 / 5 * ↑L + 4 / 5 * ∑ n ∈ range x, (K (resid L (ref L))) (𝕋 L ^ n *ᵥ resid L (ref L))) ∧ Perc.stripMean L t - ∑ x ∈ range t, (12 / 5 * ↑L + 4 / 5 * ∑ n ∈ range x, (K (resid L (ref L))) (𝕋 L ^ n *ᵥ resid L (ref L))) ≤ 14 * ↑L + 4
  convert a.add (tendsto_bdd_div_atTop_nhds_zero (.of_forall (b · |>.1)) (.of_forall (b · |>.2)) tendsto_natCast_atTop_atTop) using 2
  --> ⊢ Perc.stripMean L x✝ / ↑x✝ = (↑x✝)⁻¹ * ∑ i ∈ range x✝, (12 / 5 * ↑L + 4 / 5 * ∑ i ∈ range i, (K (resid L (ref L))) (𝕋 L ^ i *ᵥ resid L (ref L))) + (Perc.stripMean L x✝ - ∑ x ∈ range x✝, (12 / 5 * ↑L + 4 / 5 * ∑ n ∈ range x, (K (resid L (ref L))) (𝕋 L ^ n *ᵥ resid L (ref L)))) / ↑x✝
  · ring
  --> ⊢ 2.4 * ↑L + 0.8 * rate L = 12 / 5 * ↑L + 4 / 5 * ∑' (b : ℕ), (K (resid L (ref L))) (𝕋 L ^ b *ᵥ resid L (ref L)) + 0
  · norm_num [rate]

end
end TN

end

section -- Glue.Final





/-! Statements A to E of DESIGN.md give the bound. -/
namespace Glue
open Filter Topology Finset Matrix Strip Ops Sketch
variable [Wall] [Checked] [Layout] [Mps] [Plan] [Nets] [Final]

theorem final (L : LayoutFacts) (M : MpsFacts) (F : FinalFacts) {P : Chance.Draw → Prop} (p : 1 / 10 ^ 9 < Chance.law.real {d | P d})
    (A : ∀ e1 e2, Tendsto (fun t => Perc.stripMean pcLegs t / t) atTop (𝓝 e1) → Tendsto (fun t => Perc.stripMean (pcLegs + pcGap) t / t) atTop (𝓝 e2) →
      (2 * pcSide - 1 : ℝ) * (value - (e2 - e1) / pcGap) ≤ pcEps - spare (parts P) * pcPerNat)
    (C : ∀ w < 2, Stable (skWidth w) fun x => ∑ c ∈ range skTerms, skWeight w c * nrm (fun p => mat (skMetric w c p)) (𝕋 _ ^ skPow c *ᵥ x))
    (D : ∀ w < 2, |energy w 1 - energy w 0 - foCentre w| ≤ foRadius w ∧
      ∑ c ∈ range skTerms, skWeight w c * truth w c ≤ skBound w - spare (own P) * (skSlack w / -Real.log opLevel)) :
    (pcSide = 1 → Upper fnBound) ∧ (pcSide = 0 → Lower fnBound) := by
  obtain ⟨w0, w1, l, g, n, e⟩ := F
  --> w0 : skWidth 0 = pcLegs;  w1 : skWidth 1 = pcLegs + pcGap;  l : 0 < pcLegs;  g : 0 < pcGap
  --> n : 0 ≤ fnPerNat
  --> e : fnError + pcEps - Real.log 1000000000 * fnPerNat ≤ (2 * ↑pcSide - 1) * (fnBound - fnCentre)
  have r (w) (hw : w < 2) := abs_le.1 ((abs_sub_le _ _ _).trans (add_le_add ((rate_bound L M hw (C w hw)).trans (D w hw).2) (D w hw).1))
  --> r : ∀ w < 2, -(skBound w - spare (own P) * (skSlack w / -Real.log opLevel) + foRadius w) ≤ rate (skWidth w) - foCentre w ∧ rate (skWidth w) - foCentre w ≤ skBound w - spare (own P) * (skSlack w / -Real.log opLevel) + foRadius w
  rw [← w1, ← w0] at A
  --> A : ∀ (e1 e2 : ℝ), Tendsto (fun t => Perc.stripMean (skWidth 0) t / ↑t) atTop (𝓝 e1) → Tendsto (fun t => Perc.stripMean (skWidth 1) t / ↑t) atTop (𝓝 e2) → …
  have a := A _ _ ((C 0 two_pos).tendsto (by omega)) ((C 1 one_lt_two).tendsto (by omega))
  --> a : (2 * ↑pcSide - 1) * (value - (2.4 * ↑(skWidth 1) + 0.8 * rate (skWidth 1) - (2.4 * ↑(skWidth 0) + 0.8 * rate (skWidth 0))) / ↑pcGap) ≤ pcEps - spare (parts P) * pcPerNat
  generalize hx : (_ - _) / (pcGap : ℝ) = x at a
  --> x : ℝ
  --> hx : (2.4 * ↑(skWidth 1) + 0.8 * rate (skWidth 1) - (2.4 * ↑(skWidth 0) + 0.8 * rate (skWidth 0))) / ↑pcGap = x
  --> a : (2 * ↑pcSide - 1) * (value - x) ≤ pcEps - spare (parts P) * pcPerNat
  have b : |x - fnCentre| ≤ fnError - spare (own P) * (0.8 * ((skSlack 0 + skSlack 1) / -Real.log opLevel) / pcGap) := by
    have : (skWidth 1 : ℝ) = skWidth 0 + pcGap := by rw [w0, w1, Nat.cast_add]
    rw [← hx, fnCentre, fnError, add_div' _ _ _ (by positivity), ← sub_div, abs_div, Nat.abs_cast, mul_div (spare _), ← sub_div, add_div (skSlack 0)]
    --> ⊢ |2.4 * ↑(skWidth 1) + 0.8 * rate (skWidth 1) - (2.4 * ↑(skWidth 0) + 0.8 * rate (skWidth 0)) - (2.4 * ↑pcGap + 0.8 * (foCentre 1 - foCentre 0))| / ↑pcGap ≤ (0.8 * (foRadius 0 + skBound 0 + (foRadius 1 + skBound 1)) - spare (own P) * (0.8 * (skSlack 0 / -Real.log opLevel + skSlack 1 / -Real.log opLevel))) / ↑pcGap
    exact div_le_div_of_nonneg_right (abs_le.2 (by constructor <;> linarith only [this, r 0 two_pos, r 1 one_lt_two])) (by positivity)
  have u : _ * fnPerNat ≤ _ := mul_le_mul_of_nonneg_left (min_le_left _ _) (spare_nonneg (parts_likely p))
  --> u : spare (parts P) * fnPerNat ≤ spare (parts P) * pcPerNat
  have v : _ * fnPerNat ≤ _ := mul_le_mul_of_nonneg_left (min_le_right _ _) (spare_nonneg (own_likely p))
  --> v : spare (own P) * fnPerNat ≤ spare (own P) * (0.8 * ((skSlack 0 + skSlack 1) / -Real.log opLevel) / ↑pcGap)
  replace n := mul_le_mul_of_nonneg_right (spare_split p) n
  --> n : Real.log 1000000000 * fnPerNat ≤ (spare (own P) + spare (parts P)) * fnPerNat
  constructor <;> intro s <;> simp only [s, Nat.cast_one, Nat.cast_zero, Upper, Lower] at a e ⊢ <;> linarith only [a, e, abs_le.1 b, u, v, n]

end Glue

end

section -- Stab.Defs




/-! The interfaces between the three parts of the stability proof. See README.md. -/
namespace Stab
noncomputable section
open Finset Matrix Strip
open scoped Kronecker

/-- `2 x·B y ≤ x·A x + y·C y`. -/
def Dom {ι : Type} (A B C : Matrix ι ι ℝ) : Prop := (fromBlocks A B Bᵀ C).PosSemidef

lemma Dom.kronecker {ι κ : Type} [Fintype ι] [Fintype κ] {A B C : Matrix ι ι ℝ} {A' B' C' : Matrix κ κ ℝ}
    (h : Dom A B C) (h' : Dom A' B' C') : Dom (A ⊗ₖ A') (B ⊗ₖ B') (C ⊗ₖ C') := by
  refine (congrArg PosSemidef ?_).mp ((PosSemidef.kron h h').submatrix (Sum.elim (Prod.map .inl .inl) (Prod.map .inr .inr)))
  --> ⊢ (kroneckerMap (fun x1 x2 => x1 * x2) (fromBlocks A B Bᵀ C) (fromBlocks A' B' B'ᵀ C')).submatrix (Prod.map Sum.inl Sum.inl ⊕ᵥ Prod.map Sum.inr Sum.inr) (Prod.map Sum.inl Sum.inl ⊕ᵥ Prod.map Sum.inr Sum.inr) = fromBlocks … … (kroneckerMap (fun x1 x2 => x1 * x2) B B')ᵀ …
  ext (i | i) (j | j) <;> rfl

section
variable [Data]

def pool (m : ℕ) : Mat := mat (sbPool m)
def form (z w k : ℕ) : Matrix (Word (sbWidth w)) (Word (sbWidth w)) ℝ := kron fun p => pool (sbForm z w k p)
def slab [Wall] (c L : ℕ) : Matrix (Word L) (Word L) ℝ := eta L * 𝕋 L ^ (3 + c)

def Chains [Wall] : Prop := ∀ z < sbChains, ∀ w < 2,
  trace (form z w 1 * slab (sbCircuit z) _ * (form z w 0 - (words _).P * form z w 0) * (slab (sbCircuit z) _)ᵀ) ≤ 4 * sbValue z w
end

variable [Circuit]

def sparse (s : ℕ) (v : ℕ → ℝ) (i : ℕ) : ℝ := ∑ e ∈ range (sbLen s i), sbVal s i e * v (sbCol s i e)
def leg (s : ℕ) (h : Leg) (v : ℕ → ℝ) (i : ℕ) : ℝ := ∑ x ∈ range 21, sbLeg s h (i % 21) x * v (i / 21 * 21 + x)

def cell (c : ℕ) (h' h : Leg) (v : ℕ → ℝ) : ℕ → ℝ :=
  sparse (3 * c + 2) <| leg (3 * c + 1) h' <| sparse (3 * c + 1) <| leg (3 * c) h <| sparse (3 * c) v

def state (c : ℕ) : ∀ L, Word L → Word L → ℕ → ℝ
  | 0, _, _ => Pi.single 0 1
  | L + 1, w', w => cell c (unsnoc w').2 (unsnoc w).2 (state c L (unsnoc w').1 (unsnoc w).1)

def Circuits [Wall] : Prop := ∀ c < 2, ∀ L ≠ 0, ∀ w' w : Word L,
  state c L w' w 1 = sbGain c ^ L * slab c L (if c = 0 then mirror w' else w') w

end
end Stab

end

section -- Stab.Gram


/-! Upper bounds on a pair of Gram matrices, plain and twisted, that survive sparse maps and rounding. -/
namespace Stab.Engine
noncomputable section
open Finset Matrix Strip
open scoped Kronecker

abbrev Sq := ℕ → ℕ → ℝ
variable {ι κ : Type} [Fintype ι] [Fintype κ] {n n' : ℕ} {A : Fin 2 → Matrix ι ι ℝ} {S : Fin 2 → Matrix κ κ ℝ} {G X : Fin 2 → Sq}

def gram (v : ι → ℕ → ℝ) (A : Matrix ι ι ℝ) : Sq := fun i j => (v · i) ⬝ᵥ A *ᵥ (v · j)
def Pos (A : Fin 2 → Matrix ι ι ℝ) : Prop := ∀ ε : ℝ, |ε| = 1 → (A 0 + ε • A 1).PosSemidef
def Le (n : ℕ) (G X : Fin 2 → Sq) : Prop := Pos (ι := Fin n) fun t => mat (X t - G t)

def kraus (len : ℕ → ℕ) (col : ℕ → ℕ → ℕ) (K : ℕ → ℕ → Sq) (X : Sq) : Sq :=
  fun i j => ∑ e ∈ range (len i), ∑ f ∈ range (len j), K i e j f * X (col i e) (col j f)

def nearest (D : ℕ) (y : ℝ) : ℝ := ((⌊2 * y / D⌋₊ + 1) / 2 : ℕ) - ((⌊2 * -y / D⌋₊ + 1) / 2 : ℕ)

def rounded (D n t : ℕ) (X : Sq) : Sq := fun i j => nearest D (X i j) + if i = j ∧ t = 0 then (n : ℝ) else 0

lemma nearest_neg (D y) : nearest D (-y) = -nearest D y := by simp [nearest]

lemma nearest_sign (D k : ℕ) (y) : nearest D ((-1) ^ k * y) = (-1) ^ k * nearest D y := by
  rcases neg_one_pow_eq_or ℝ k with h | h <;> simp [h, nearest_neg]

lemma nearest_sub (D : ℕ) (y) : |nearest D y - y / D| ≤ 1 / 2 := by
  wlog h : 0 ≤ y
  --> this : ∀ (D : ℕ) (y : ℝ), 0 ≤ y → |nearest D y - y / ↑D| ≤ 1 / 2;  h : ¬0 ≤ y
  · simpa [nearest_neg, neg_div, neg_add_eq_sub, abs_sub_comm] using this D (-y) (by linarith)
  --> h : 0 ≤ y
  have p : 0 ≤ 2 * (y / D) := by positivity
  have a := Nat.floor_le p
  --> a : ↑⌊2 * (y / ↑D)⌋₊ ≤ 2 * (y / ↑D)
  have b := Nat.lt_floor_add_one (2 * (y / D))
  --> b : 2 * (y / ↑D) < ↑⌊2 * (y / ↑D)⌋₊ + 1
  simp only [nearest, mul_neg, neg_div, mul_div_assoc, Nat.floor_of_nonpos (neg_nonpos.2 p), Nat.reduceAdd, Nat.reduceDiv, Nat.cast_zero]
  --> ⊢ |↑((⌊2 * (y / ↑D)⌋₊ + 1) / 2) - 0 - y / ↑D| ≤ 1 / 2
  generalize ⌊2 * (y / D)⌋₊ = k at *
  --> k : ℕ;  a : ↑k ≤ 2 * (y / ↑D);  b : 2 * (y / ↑D) < ↑k + 1  ⊢ |↑((k + 1) / 2) - 0 - y / ↑D| ≤ 1 / 2
  have c : (2 * ((k + 1) / 2 : ℕ) : ℝ) ≤ k + 1 ∧ (k : ℝ) ≤ 2 * ((k + 1) / 2 : ℕ) := by norm_cast; /-> ⊢ 2 * ((k + 1) / 2) ≤ k + 1 ∧ k ≤ 2 * ((k + 1) / 2) -/ omega
  exact abs_le.2 ⟨by linarith, by linarith⟩

lemma nearest_odd {a b w h : ℕ} (p : b ≤ a + (w * (2 * h + 1) + h)) :
    nearest (2 * h + 1) (a - b) = ((a + (w * (2 * h + 1) + h) - b) / (2 * h + 1) : ℕ) - w := by
  have q := nearest_sub (2 * h + 1) (a - b)
  --> q : |nearest (2 * h + 1) (↑a - ↑b) - (↑a - ↑b) / ↑(2 * h + 1)| ≤ 1 / 2
  obtain ⟨r, e⟩ : ∃ r : ℤ, nearest (2 * h + 1) (a - b) = r := ⟨_, (Int.cast_subNatNat ..).symm⟩
  obtain ⟨y, hy⟩ := Nat.exists_eq_add_of_le p
  --> y : ℕ;  hy : a + (w * (2 * h + 1) + h) = b + y
  have d : (0 : ℝ) < (2 * h + 1 : ℕ) := by positivity
  rw [e, sub_div' d.ne', abs_div, abs_of_pos d, div_le_div_iff₀ d two_pos] at q
  --> q : |↑r * ↑(2 * h + 1) - (↑a - ↑b)| * 2 ≤ 1 * ↑(2 * h + 1)
  replace q : |r * (2 * h + 1) - (a - b)| * 2 ≤ 1 * (2 * h + 1) := by exact_mod_cast q
  replace q := abs_le.1 (show |r * (2 * h + 1) - (a - b)| ≤ h by omega)
  --> q : -↑h ≤ r * (2 * ↑h + 1) - (↑a - ↑b) ∧ r * (2 * ↑h + 1) - (↑a - ↑b) ≤ ↑h
  rw [e, hy, Nat.add_sub_cancel_left, eq_sub_iff_add_eq]
  --> ⊢ ↑r + ↑w = ↑(y / (2 * h + 1))
  suffices r + w = (y / (2 * h + 1) : ℕ) by rw [← Int.cast_natCast (y / _), ← this, Int.cast_add, Int.cast_natCast]
  zify at hy
  --> hy : ↑a + (↑w * (2 * ↑h + 1) + ↑h) = ↑b + ↑y
  exact ((Int.ediv_eq_iff_of_pos (x := y) (y := r + w) (k := 2 * h + 1) (by omega)).2 ⟨by linarith only [q.2, hy], by linarith only [q.1, hy]⟩).symm

lemma Pos.kronecker (a : Pos A) (b : Pos S) : Pos fun t => A t ⊗ₖ S t := fun ε h => by
  --> ⊢ ((fun t => kroneckerMap (fun x1 x2 => x1 * x2) (A t) (S t)) 0 + ε • (fun t => kroneckerMap (fun x1 x2 => x1 * x2) (A t) (S t)) 1).PosSemidef
  refine (congrArg PosSemidef ?_).mp ((((a 1 abs_one).kron (b ε h)).add
    ((a (-1) (by simp)).kron (b (-ε) (by simpa)))).smul (one_half_pos (α := ℝ)).le)
  --> ⊢ (1 / 2) • (kroneckerMap (fun x1 x2 => x1 * x2) (A 0 + 1 • A 1) (S 0 + ε • S 1) + kroneckerMap (fun x1 x2 => x1 * x2) (A 0 + -1 • A 1) (S 0 + -ε • S 1)) = … + …
  ext; simp; /-> i✝ j✝ : ι × κ  ⊢ 2⁻¹ * ((A 0 i✝.1 j✝.1 + A 1 i✝.1 j✝.1) * (S 0 i✝.2 j✝.2 + ε * S 1 i✝.2 j✝.2) + (A 0 i✝.1 j✝.1 + -A 1 i✝.1 j✝.1) * (S 0 i✝.2 j✝.2 + -(ε * S 1 i✝.2 j✝.2))) = A 0 i✝.1 j✝.1 * S 0 i✝.2 j✝.2 + ε * (A 1 i✝.1 j✝.1 * S 1 i✝.2 j✝.2) -/ ring

lemma Pos.gram (a : Pos A) (v : ι → ℕ → ℝ) (n) : Pos (ι := Fin n) fun t => mat (gram v (A t)) := fun ε h => by
  --> ⊢ ((fun t => mat (Engine.gram v (A t))) 0 + ε • (fun t => mat (Engine.gram v (A t))) 1).PosSemidef
  refine (congrArg PosSemidef ?_).mp ((a ε h).conjTranspose_mul_mul_same (of fun a (i : Fin n) => v a i))
  --> ⊢ ((of fun a i => v a ↑i)ᴴ * (A 0 + ε • A 1) * of fun a i => v a ↑i) = … + …
  simp only [Matrix.mul_assoc, Matrix.add_mul, Matrix.mul_add, Matrix.smul_mul, Matrix.mul_smul]; /-> ⊢ (of fun a i => v a ↑i)ᴴ * (A 0 * of fun a i => v a ↑i) + ε • ((of fun a i => v a ↑i)ᴴ * (A 1 * of fun a i => v a ↑i)) = mat (Engine.gram v (A 0)) + ε • mat (Engine.gram v (A 1)) -/ rfl

lemma kraus_gram (len col) (c : κ → Sq) (S) (v : ι → ℕ → ℝ) (A) :
    gram (fun (p : ι × κ) i => ∑ e ∈ range (len i), c p.2 i e * v p.1 (col i e)) (A ⊗ₖ S) =
      kraus len col (fun i e j f => (c · i e) ⬝ᵥ S *ᵥ (c · j f)) (gram v A) := by
  ext i j
  --> i j : ℕ  ⊢ gram … … i j = kraus len col … (gram v A) i j
  rw [gram, ← sum_fn, ← sum_fn, sum_dotProduct]
  --> ⊢ (∑ i_1 ∈ range (len i), (fun x => c x.2 i i_1 * v x.1 (col i i_1)) ⬝ᵥ kroneckerMap (fun x1 x2 => x1 * x2) A S *ᵥ ∑ c_1 ∈ range (len j), fun x => c x.2 j c_1 * v x.1 (col j c_1)) = …
  simp only [mulVec_sum, dotProduct_sum]
  --> ⊢ (∑ x ∈ range (len i), ∑ i_1 ∈ range (len j), (fun x_1 => c x_1.2 i x * v x_1.1 (col i x)) ⬝ᵥ … *ᵥ fun x => c x.2 j i_1 * v x.1 (col j i_1)) = …
  refine sum_congr rfl fun e _ => sum_congr rfl fun f _ => ?_
  --> e : ℕ;  x✝¹ : e ∈ range (len i);  f : ℕ;  x✝ : f ∈ range (len j)
  --> ⊢ ((fun x => c x.2 i e * v x.1 (col i e)) ⬝ᵥ … *ᵥ fun x => c x.2 j f * v x.1 (col j f)) = … i e j f * gram v A (col i e) (col j f)
  simp only [gram, dotProduct, mulVec, Fintype.sum_prod_type, kroneckerMap_apply]
  --> ⊢ ∑ x, ∑ x_1, c x_1 i e * v x (col i e) * ∑ x_2, ∑ x_3, A x x_2 * S x_1 x_3 * (c x_3 j f * v x_2 (col j f)) = (∑ x, c x i e * ∑ x_1, S x x_1 * c x_1 j f) * ∑ x, v x (col i e) * ∑ x_1, A x x_1 * v x_1 (col j f)
  rw [sum_mul_sum, sum_comm]
  --> ⊢ ∑ y, ∑ x, c y i e * v x (col i e) * ∑ x_1, ∑ x_2, A x x_1 * S y x_2 * (c x_2 j f * v x_1 (col j f)) = ∑ i_1, ∑ j_1, (c i_1 i e * ∑ x, S i_1 x * c x j f) * (v j_1 (col i e) * ∑ x, A j_1 x * v x (col j f))
  refine sum_congr rfl fun _ _ => sum_congr rfl fun _ _ => ?_
  --> x✝³ : κ;  x✝² : x✝³ ∈ univ;  x✝¹ : ι;  x✝ : x✝¹ ∈ univ
  --> ⊢ c x✝³ i e * v x✝¹ (col i e) * ∑ x, ∑ x_1, A x✝¹ x * S x✝³ x_1 * (c x_1 j f * v x (col j f)) = (c x✝³ i e * ∑ x, S x✝³ x * c x j f) * (v x✝¹ (col i e) * ∑ x, A x✝¹ x * v x (col j f))
  rw [mul_mul_mul_comm, sum_mul_sum, sum_comm]
  --> ⊢ c x✝³ i e * v x✝¹ (col i e) * ∑ y, ∑ x, A x✝¹ x * S x✝³ y * (c y j f * v x (col j f)) = c x✝³ i e * v x✝¹ (col i e) * ∑ i, ∑ j_1, S x✝³ i * c i j f * (A x✝¹ j_1 * v j_1 (col j f))
  simp only [mul_assoc, mul_left_comm]

lemma gram_comp (v : ι → ℕ → ℝ) {e : κ → ι} {A : Matrix ι ι ℝ} {S : Matrix κ κ ℝ} (b : e.Bijective) (a : ∀ p q, S p q = A (e p) (e q)) :
    gram (fun p => v (e p)) S = gram v A := by
  ext; /-> x✝¹ x✝ : ℕ  ⊢ gram (fun p => v (e p)) S x✝¹ x✝ = gram v A x✝¹ x✝ -/ simp [gram, dotProduct, mulVec, a, ← b.sum_comp]

lemma kraus_add (len col K X Y) : kraus len col K (X + Y) = kraus len col K X + kraus len col K Y := by ext; /-> x✝¹ x✝ : ℕ  ⊢ kraus len col K (X + Y) x✝¹ x✝ = (kraus len col K X + kraus len col K Y) x✝¹ x✝ -/ simp [kraus, mul_add, sum_add_distrib]
lemma kraus_smul (len col K X) (c : ℝ) : kraus len col K (c • X) = c • kraus len col K X := by ext; /-> x✝¹ x✝ : ℕ  ⊢ kraus len col K (c • X) x✝¹ x✝ = (c • kraus len col K X) x✝¹ x✝ -/ simp [kraus, mul_sum, mul_left_comm]

lemma Le.refl (n X) : Le n X X := fun _ _ => (congrArg PosSemidef (by ext; simp [mat])).mp .zero

lemma Le.congr {G' X'} (h : Le n G X) (e : ∀ t i j, X t i j - G t i j = X' t i j - G' t i j) : Le n G' X' :=
  (congrArg Pos (by ext t i j; exact e t i j)).mp h

lemma Le.add {G' X'} (a : Le n G X) (b : Le n G' X') : Le n (fun t => G t + G' t) fun t => X t + X' t := fun ε h =>
  (congrArg PosSemidef (by ext; simp [mat]; ring)).mp ((a ε h).add (b ε h))

lemma Le.trans {Y} (a : Le n G X) (b : Le n X Y) : Le n G Y := (a.add b).congr fun _ _ _ => by simp only [Pi.add_apply]; /-> ⊢ X x✝² x✝¹ x✝ + Y x✝² x✝¹ x✝ - (G x✝² x✝¹ x✝ + X x✝² x✝¹ x✝) = Y x✝² x✝¹ x✝ - G x✝² x✝¹ x✝ -/ ring

lemma Le.smul (a : Le n G X) (c : Fin 2 → ℝ) (p : |c 1| ≤ c 0) : Le n (fun t => c t • G t) fun t => c t • X t := fun ε h => by
  --> ⊢ ((fun t => mat ((fun t => c t • X t) t - (fun t => c t • G t) t)) 0 + ε • (fun t => mat ((fun t => c t • X t) t - (fun t => c t • G t) t)) 1).PosSemidef
  rw [abs_le] at p
  --> p : -c 0 ≤ c 1 ∧ c 1 ≤ c 0
  refine (congrArg PosSemidef ?_).mp (((a ε h).smul (a := (c 0 + c 1) / 2) (by linarith)).add ((a (-ε) (by simpa)).smul (a := (c 0 - c 1) / 2) (by linarith)))
  --> ⊢ ((c 0 + c 1) / 2) • ((fun t => mat (X t - G t)) 0 + ε • (fun t => mat (X t - G t)) 1) + ((c 0 - c 1) / 2) • ((fun t => mat (X t - G t)) 0 + -ε • (fun t => mat (X t - G t)) 1) = … + …
  ext; simp [mat]; /-> i✝ j✝ : Fin n  ⊢ (c 0 + c 1) / 2 * (X 0 ↑i✝ ↑j✝ - G 0 ↑i✝ ↑j✝) + (c 0 + c 1) / 2 * (ε * (X 1 ↑i✝ ↑j✝ - G 1 ↑i✝ ↑j✝)) + ((c 0 - c 1) / 2 * (X 0 ↑i✝ ↑j✝ - G 0 ↑i✝ ↑j✝) + -((c 0 - c 1) / 2 * (ε * (X 1 ↑i✝ ↑j✝ - G 1 ↑i✝ ↑j✝)))) = c 0 * X 0 ↑i✝ ↑j✝ - c 0 * G 0 ↑i✝ ↑j✝ + ε * (c 1 * X 1 ↑i✝ ↑j✝ - c 1 * G 1 ↑i✝ ↑j✝) -/ ring

lemma Le.jump {T : Fin 2 → Sq → Sq} {D : Fin 2 → Sq} {G : ℕ → Fin 2 → Sq} {a : ℝ} {μ ν : Fin 2 → ℝ} (mono : ∀ {G X}, Le n G X → Le n (fun t => T t (G t)) fun t => T t (X t))
    (lin : ∀ t (a b : ℝ) X Y, T t (a • X + b • Y) = a • T t X + b • T t Y) (ha : 0 ≤ a) (hμ : |μ 1| ≤ μ 0) (hν : |ν 1| ≤ ν 0)
    (x : Le n (fun t => T t (X t)) fun t => μ t • X t + a • D t) (d : Le n (fun t => T t (D t)) fun t => ν t • D t)
    (h : Le n (G 0) X) (k) (e : ∀ j < k, ∀ t, G (j + 1) t = T t (G j t)) :
    Le n (G k) fun t => μ t ^ k • X t + (a * ∑ i ∈ range k, μ t ^ i * ν t ^ (k - 1 - i)) • D t := by
  induction k with
  --> e : ∀ j < 0, ∀ (t : Fin 2), G (j + 1) t = T t (G j t)
  --> ⊢ Le n (G 0) fun t => μ t ^ 0 • X t + (a * ∑ i ∈ range 0, μ t ^ i * ν t ^ (0 - 1 - i)) • D t
  | zero => simpa
  | succ k ih =>
    --> ih : (∀ j < k, ∀ (t : Fin 2), G (j + 1) t = T t (G j t)) → Le n (G k) fun t => μ t ^ k • X t + (a * ∑ i ∈ range k, μ t ^ i * ν t ^ (k - 1 - i)) • D t
    --> e : ∀ j < k + 1, ∀ (t : Fin 2), G (j + 1) t = T t (G j t)
    --> ⊢ Le n (G (k + 1)) fun t => μ t ^ (k + 1) • X t + (a * ∑ i ∈ range (k + 1), μ t ^ i * ν t ^ (k + 1 - 1 - i)) • D t
    refine ((mono (ih fun j h => e j (Nat.lt_succ_of_lt h))).add ((x.smul (μ · ^ k) ?_).add (d.smul (fun t => a * ∑ i ∈ range k, μ t ^ i * ν t ^ (k - 1 - i)) ?_))).congr fun t i j => ?_
    --> ⊢ |μ 1 ^ k| ≤ μ 0 ^ k
    · rw [abs_pow]; /-> ⊢ |μ 1| ^ k ≤ μ 0 ^ k -/ gcongr
    --> ⊢ |a * ∑ i ∈ range k, μ 1 ^ i * ν 1 ^ (k - 1 - i)| ≤ a * ∑ i ∈ range k, μ 0 ^ i * ν 0 ^ (k - 1 - i)
    · have := (abs_nonneg _).trans hμ
      --> this : 0 ≤ μ 0
      grw [abs_mul, abs_of_nonneg ha, abs_sum_le_sum_abs]
      --> ⊢ a * ∑ i ∈ range k, |μ 1 ^ i * ν 1 ^ (k - 1 - i)| ≤ a * ∑ i ∈ range k, μ 0 ^ i * ν 0 ^ (k - 1 - i)
      simp only [abs_mul, abs_pow]; /-> ⊢ a * ∑ x ∈ range k, |μ 1| ^ x * |ν 1| ^ (k - 1 - x) ≤ a * ∑ i ∈ range k, μ 0 ^ i * ν 0 ^ (k - 1 - i) -/ gcongr
    --> t : Fin 2;  i j : ℕ
    --> ⊢ (T t (μ t ^ k • X t + (a * ∑ i ∈ range k, μ t ^ i * ν t ^ (k - 1 - i)) • D t) + (μ t ^ k • (μ t • X t + a • D t) + (a * ∑ i ∈ range k, μ t ^ i * ν t ^ (k - 1 - i)) • ν t • D t)) i j - (T t (G k t) + (μ t ^ k • T t (X t) + (a * ∑ i ∈ range k, μ t ^ i * ν t ^ (k - 1 - i)) • T t (D t))) i j = (μ t ^ (k + 1) • X t + …) i j - G (k + 1) t i j
    · simp only [lin, e k k.lt_succ_self, Nat.add_sub_cancel, geom_sum₂_succ_eq, Pi.add_apply, Pi.smul_apply, smul_eq_mul]; /-> ⊢ μ t ^ k * T t (X t) i j + … * T t (D t) i j + (μ t ^ k * (μ t * X t i j + a * D t i j) + … * (ν t * D t i j)) - (T t (G k t) i j + (μ t ^ k * T t (X t) i j + … * T t (D t) i j)) = μ t ^ (k + 1) * X t i j + a * (μ t ^ k + ν t * ∑ i ∈ range k, μ t ^ i * ν t ^ (k - 1 - i)) * D t i j - T t (G k t) i j -/ ring

lemma psd_chol {E L : Sq} (s : ∀ i < n, ∀ j < n, E j i = E i j) {P : ℕ → ℕ → Prop} [DecidableRel P] (z : ∀ i < n, ∀ j < n, P i j → E i j = 0 ∧ ∀ k, P i k ∨ P j k)
    {F : Sq} (f : ∀ i < n, ∀ j < n, ¬P i j → F i j = E i j) (p : ∀ i < n, 0 < L i i) {a : ℕ → ℕ} (b : ∀ i < n, ∀ j < n, P i j ∨ a i ≤ j)
    (h : ∀ i j, letI r := F i j - ∑ k ∈ range (j - a j), L i (a j + k) * L j (a j + k)
      L i j = if i < j ∨ P i j then 0 else if j < i then r / L j j else √r) : (mat E : Matrix (Fin n) (Fin n) ℝ).PosSemidef := by
  refine (congrArg PosSemidef ?_).mp (posSemidef_self_mul_conjTranspose (mat L : Matrix (Fin n) (Fin n) ℝ))
  --> ⊢ mat L * (mat L)ᴴ = mat E
  refine Matrix.ext fun i j => (sum_range fun k => L i k * L j k).symm.trans ?_
  --> i j : Fin n  ⊢ ∑ i_1 ∈ range n, L (↑i) i_1 * L (↑j) i_1 = mat E i j
  have o {i j} (c) := (h i j).trans (if_pos c)
  --> o : ∀ {i j : ℕ}, i < j ∨ P i j → L i j = 0
  suffices ∀ i < n, ∀ j < n, j ≤ i → ∑ k ∈ range n, L i k * L j k = E i j from
    (le_total j i).elim (this i i.2 j j.2) fun l => by simp only [mul_comm (L i _)]; /-> this : ∀ i < n, ∀ j < n, j ≤ i → ∑ k ∈ range n, L i k * L j k = E i j;  l : i ≤ j  ⊢ ∑ x ∈ range n, L (↑j) x * L (↑i) x = mat E i j -/ exact (this j j.2 i i.2 l).trans (s i i.2 j j.2)
  intro i hi j hj l
  --> i : ℕ;  hi : i < n;  j : ℕ;  hj : j < n;  l : j ≤ i
  by_cases c : P i j
  --> c : P i j
  · exact (sum_eq_zero fun k _ => mul_eq_zero.2 (((z i hi j hj c).2 k).imp (o <| .inr ·) (o <| .inr ·))).trans (z i hi j hj c).1.symm
  --> c : ¬P i j
  rw [← sum_subset (range_mono hj) fun k _ m => by rw [o (i := j) (.inl (by simpa using m)), mul_zero], sum_range_succ, ← eq_sub_iff_add_eq', ← f i hi j hj c]
  --> ⊢ L i j * L j j = F i j - ∑ x ∈ range j, L i x * L j x
  have e := (h i j).trans (if_neg (not_or.2 ⟨l.not_gt, c⟩))
  --> e : L i j = if j < i then (F i j - ∑ k ∈ range (j - a j), L i (a j + k) * L j (a j + k)) / L j j else √(F i j - ∑ k ∈ range (j - a j), L i (a j + k) * L j (a j + k))
  rw [← sum_Ico_eq_sum_range fun k => L i k * L j k, sum_subset (s₂ := range j) (fun _ h => mem_range.2 (mem_Ico.1 h).2) fun k p q => by
    --> e : L i j = if j < i then (F i j - ∑ k ∈ Ico (a j) j, L i k * L j k) / L j j else √(F i j - ∑ k ∈ Ico (a j) j, L i k * L j k)
    --> k : ℕ;  p : k ∈ range j;  q : k ∉ Ico (a j) j  ⊢ L i k * L j k = 0
    rw [mem_range] at p; rw [o (.inr ((b j hj k (p.trans hj)).resolve_right fun h => q (mem_Ico.2 ⟨h, p⟩))), mul_zero]] at e
  --> e : L i j = if j < i then (F i j - ∑ x ∈ range j, L i x * L j x) / L j j else √(F i j - ∑ x ∈ range j, L i x * L j x)
  obtain l | rfl := l.lt_or_eq
  --> l : j < i
  · rw [e, if_pos l, div_mul_cancel₀ _ (p j hj).ne']
  --> i : Fin n;  hi : j < n;  l : j ≤ j;  c : ¬P j j
  --> e : L j j = if j < j then (F j j - ∑ x ∈ range j, L j x * L j x) / L j j else √(F j j - ∑ x ∈ range j, L j x * L j x)
  --> ⊢ L j j * L j j = F j j - ∑ x ∈ range j, L j x * L j x
  · rw [if_neg (lt_irrefl _)] at e; /-> e : L j j = √(F j j - ∑ x ∈ range j, L j x * L j x) -/ rw [e, Real.mul_self_sqrt (Real.sqrt_pos.1 (e ▸ p j hj)).le]

lemma Le.kraus (h : Le n G X) (s : Pos S) {len col} (b : ∀ i < n', ∀ e < len i, col i e < n) (c : κ → Sq) :
    letI T t := kraus len col fun i e j f => (c · i e) ⬝ᵥ S t *ᵥ (c · j f)
    Le n' (fun t => T t (G t)) fun t => T t (X t) := by
  let u (a : Fin n) (i : ℕ) : ℝ := if a.1 = i then 1 else 0
  have a (E) (i j : Fin n) : gram u E i j = E i j := by simp [gram, u, Fin.val_inj, dotProduct, mulVec]
  refine (congrArg Pos ?_).mp ((Pos.kronecker h s).gram (fun p i => ∑ e ∈ range (len i), c p.2 i e * u p.1 (col i e)) n')
  --> ⊢ (fun t => mat (gram (fun p i => ∑ e ∈ range (len i), c p.2 i e * u p.1 (col i e)) (kroneckerMap (fun x1 x2 => x1 * x2) (mat (X t - G t)) (S t)))) = fun t => mat ((fun t => …) t - (fun t => (fun t => Engine.kraus len col fun i e j f => (fun x => c x i e) ⬝ᵥ S t *ᵥ fun x => c x j f) t (G t)) t)
  ext t i j
  --> t : Fin 2;  i j : Fin n'  ⊢ mat … i j = mat … i j
  simp only [kraus_gram, mat, of_apply, Pi.sub_apply, Engine.kraus, ← sum_sub_distrib, ← mul_sub]
  --> ⊢ ∑ x ∈ range (len ↑i), ∑ x_1 ∈ range (len ↑j), ((fun x_2 => c x_2 (↑i) x) ⬝ᵥ S t *ᵥ fun x => c x (↑j) x_1) * gram u (of fun i j => X t ↑i ↑j - G t ↑i ↑j) (col (↑i) x) (col (↑j) x_1) = ∑ x ∈ range (len ↑i), ∑ x_1 ∈ range (len ↑j), ((fun x_2 => c x_2 (↑i) x) ⬝ᵥ S t *ᵥ fun x => c x (↑j) x_1) * (X t (col (↑i) x) (col (↑j) x_1) - G t (col (↑i) x) (col (↑j) x_1))
  exact sum_congr rfl fun e he => sum_congr rfl fun f hf => congrArg _ (a _ ⟨_, b i i.2 e (mem_range.1 he)⟩ ⟨_, b j j.2 f (mem_range.1 hf)⟩)

lemma psd_small {E : Matrix (Fin n) (Fin n) ℝ} (s : ∀ i j, E j i = E i j) (b : ∀ i j, |E i j| ≤ 1) : (E + diagonal fun _ => (n : ℝ)).PosSemidef := by
  refine .of_dotProduct_mulVec_nonneg (.add (Matrix.ext s) (isHermitian_diagonal _)) fun x => ?_
  --> x : Fin n → ℝ  ⊢ 0 ≤ star x ⬝ᵥ (E + diagonal fun x => ↑n) *ᵥ x
  have : 0 ≤ ∑ i, ∑ j, (2 * (x i * (E i j * x j)) + x i * x i + x j * x j) := sum_nonneg fun i _ => sum_nonneg fun j _ => by
    --> i : Fin n;  x✝¹ : i ∈ univ;  j : Fin n;  x✝ : j ∈ univ
    --> ⊢ 0 ≤ 2 * (x i * (E i j * x j)) + x i * x i + x j * x j
    nlinarith [abs_le.1 (b i j), sq_nonneg (x i + x j), sq_nonneg (x i - x j)]
  simp only [sum_add_distrib, ← mul_sum, Fin.sum_const, nsmul_eq_mul, mul_left_comm _ (n : ℝ)] at this
  --> this : 0 ≤ 2 * ∑ i, x i * ∑ i_1, E i i_1 * x i_1 + ↑n * ∑ i, x i * x i + ↑n * ∑ x_1, x x_1 * x x_1
  simp only [star_trivial, add_mulVec, dotProduct_add]
  --> ⊢ 0 ≤ x ⬝ᵥ E *ᵥ x + x ⬝ᵥ (diagonal fun x => ↑n) *ᵥ x
  simp only [dotProduct, mulVec_diagonal, mul_left_comm _ (n : ℝ), ← mul_sum]
  --> ⊢ 0 ≤ ∑ i, x i * (E *ᵥ x) i + ↑n * ∑ i, x i * x i
  simp only [mulVec, dotProduct]; /-> ⊢ 0 ≤ ∑ x_1, x x_1 * ∑ x_2, E x_1 x_2 * x x_2 + ↑n * ∑ i, x i * x i -/ linarith

lemma Le.rounded (h : Le n G X) (s : ∀ t, ∀ i < n, ∀ j < n, X t j i = X t i j) (D : ℕ) :
    Le n (fun t => (D : ℝ)⁻¹ • G t) fun t => rounded D n t (X t) := fun ε e => by
  --> ⊢ ((fun t => mat ((fun t => Engine.rounded D n (↑t) (X t)) t - (fun t => (↑D)⁻¹ • G t) t)) 0 + ε • (fun t => mat ((fun t => Engine.rounded D n (↑t) (X t)) t - (fun t => (↑D)⁻¹ • G t) t)) 1).PosSemidef
  let E t (i j : Fin n) := nearest D (X t i j) - X t i j / D
  refine (congrArg PosSemidef ?_).mp (((h ε e).smul (a := (D : ℝ)⁻¹) (by positivity)).add
    (psd_small (E := of fun i j => E 0 i j + ε * E 1 i j) (fun i j => by simp only [of_apply, E, s _ i i.2 j j.2]) fun i j => (abs_add_le ..).trans ?_))
  --> ⊢ (↑D)⁻¹ • ((fun t => mat (X t - G t)) 0 + ε • (fun t => mat (X t - G t)) 1) + ((of fun i j => E 0 i j + ε * E 1 i j) + diagonal fun x => ↑n) = … + …
  · ext; simp [E, mat, Engine.rounded, diagonal_apply, Fin.val_inj]; /-> i✝ j✝ : Fin n  ⊢ (↑D)⁻¹ * (X 0 ↑i✝ ↑j✝ - G 0 ↑i✝ ↑j✝) + (↑D)⁻¹ * (ε * (X 1 ↑i✝ ↑j✝ - G 1 ↑i✝ ↑j✝)) + (nearest D (X 0 ↑i✝ ↑j✝) - X 0 ↑i✝ ↑j✝ / ↑D + ε * (nearest D (X 1 ↑i✝ ↑j✝) - X 1 ↑i✝ ↑j✝ / ↑D) + if i✝ = j✝ then ↑n else 0) = (nearest D (X 0 ↑i✝ ↑j✝) + if i✝ = j✝ then ↑n else 0) - (↑D)⁻¹ * G 0 ↑i✝ ↑j✝ + ε * (nearest D (X 1 ↑i✝ ↑j✝) - (↑D)⁻¹ * G 1 ↑i✝ ↑j✝) -/ ring
  --> i j : Fin n  ⊢ |E 0 i j| + |ε * E 1 i j| ≤ 1
  · rw [abs_mul, e]; /-> ⊢ |E 0 i j| + 1 * |E 1 i j| ≤ 1 -/ linarith [nearest_sub D (X 0 i j), nearest_sub D (X 1 i j)]

lemma pos_twist [DecidableEq ι] {G : Matrix ι ι ℝ} (h : G.PosSemidef) (p : ι → ℝ) (a : ∀ i j, G i j = 0 ∨ p j = p i ∧ p i ^ 2 = 1) {c : ℝ} (hc : 0 ≤ c)
    (e : ∀ i j, A 0 i j = c * G i j ∧ A 1 i j = c * (p i * G i j)) : Pos A := fun ε q => by
  --> ⊢ (A 0 + ε • A 1).PosSemidef
  refine (congrArg PosSemidef ?_).mp ((h.conjTranspose_mul_mul_same (diagonal fun i => 1 + ε * p i)).smul (a := c / 2) (by positivity))
  --> ⊢ (c / 2) • ((diagonal fun i => 1 + ε * p i)ᴴ * G * diagonal fun i => 1 + ε * p i) = A 0 + ε • A 1
  have : ε ^ 2 = 1 := by rw [← sq_abs, q, one_pow]
  ext i j
  --> i j : ι
  --> ⊢ ((c / 2) • ((diagonal fun i => 1 + ε * p i)ᴴ * G * diagonal fun i => 1 + ε * p i)) i j = (A 0 + ε • A 1) i j
  have := a i j
  --> this : G i j = 0 ∨ p j = p i ∧ p i ^ 2 = 1
  simp [e]; /-> ⊢ c / 2 * ((1 + ε * p i) * G i j * (1 + ε * p j)) = c * G i j + ε * (c * (p i * G i j)) -/ grind only

lemma gram_trace (M : ι → ι → ℕ → ℝ) (G S : Matrix ι ι ℝ) (i) :
    gram (fun p : ι × ι => M p.1 p.2) (G ⊗ₖ S) i i = trace (Gᵀ * of (M · · i) * S * (of (M · · i))ᵀ) := by
  show vec (of (M · · i))ᵀ ⬝ᵥ _ *ᵥ vec (of (M · · i))ᵀ = _
  --> ⊢ (of fun x1 x2 => M x1 x2 i)ᵀ.vec ⬝ᵥ kroneckerMap (fun x1 x2 => x1 * x2) G S *ᵥ (of fun x1 x2 => M x1 x2 i)ᵀ.vec = …
  rw [kronecker_mulVec_vec, vec_dotProduct_vec]
  --> ⊢ ((of fun x1 x2 => M x1 x2 i)ᵀᵀ * (S * (of fun x1 x2 => M x1 x2 i)ᵀ * Gᵀ)).trace = …
  simp only [Matrix.mul_assoc, trace_mul_comm Gᵀ, transpose_transpose]

end
end Stab.Engine

end

section -- Stab.Memory



/-! What each table of a sweep holds. -/
namespace Stab.Engine
noncomputable section
open Finset Matrix Strip
seal sbJSJ

lemma mul_spec {a b : ℕ} (A B) (p : a ≤ 2 * A) (q : b ≤ 2 * B) : sbMul a b A B + (A * b + B * a) = a * b + 2 * (A * B) ∧ sbMul a b A B ≤ 2 * (A * B) := by
  have : A * b + B * a ≤ a * b + 2 * (A * B) := by nlinarith
  have : a * b ≤ A * b + B * a := by nlinarith
  unfold sbMul; /-> ⊢ a * b + 2 * (A * B) - (A * b + B * a) + (A * b + B * a) = a * b + 2 * (A * B) ∧ a * b + 2 * (A * B) - (A * b + B * a) ≤ 2 * (A * B) -/ omega

lemma mul_cast {a b : ℕ} (A B) (p : a ≤ 2 * A) (q : b ≤ 2 * B) : (sbMul a b A B - (A * B : ℕ) : ℝ) = (a - A) * (b - B) := by
  have := congrArg (Nat.cast (R := ℝ)) (mul_spec A B p q).1
  --> this : ↑(sbMul a b A B + (A * b + B * a)) = ↑(a * b + 2 * (A * B))
  push_cast at this ⊢; /-> this : ↑(sbMul a b A B) + (↑A * ↑b + ↑B * ↑a) = ↑a * ↑b + 2 * (↑A * ↑B)  ⊢ ↑(sbMul a b A B) - ↑A * ↑B = (↑a - ↑A) * (↑b - ↑B) -/ linarith

lemma dot_spec {a b : ℕ → ℕ} (n A B) (p : ∀ k, a k ≤ 2 * A) (q : ∀ k, b k ≤ 2 * B) :
    ((∑ k ∈ range n, sbMul (a k) (b k) A B : ℕ) - (n * (A * B) : ℕ) : ℝ) = ∑ k ∈ range n, (a k - A : ℝ) * (b k - B) := by
  rw [← smul_eq_mul, ← card_range n, ← sum_const, card_range, Nat.cast_sum, Nat.cast_sum, ← sum_sub_distrib]
  --> ⊢ ∑ x ∈ range n, (↑(sbMul (a x) (b x) A B) - ↑(A * B)) = ∑ k ∈ range n, (↑(a k) - ↑A) * (↑(b k) - ↑B)
  exact sum_congr rfl fun k _ => mul_cast A B (p k) (q k)

lemma sum_blocks {M} [AddCommMonoid M] (f : ℕ → M) (m n) : ∑ k ∈ range (m * n), f k = ∑ k ∈ range n, ∑ i ∈ range m, f (m * k + i) := by
  induction n <;> simp [mul_add, sum_range_add, *]

lemma sum_loops (f : ℕ → ℕ) {m n} (g : ℕ → ℕ → ℕ) (h : ∀ k < n, ∀ i < m, m * k + i < m * n → g k i = f (m * k + i)) :
    ∑ k ∈ range n, ∑ i ∈ range m, g k i = ∑ k ∈ range (m * n), f k :=
  (sum_congr rfl fun k hk => sum_congr rfl fun i hi => by
    --> ⊢ g k i = f (m * k + i)
    rw [mem_range] at hk hi; exact h k hk i hi ((Nat.add_lt_add_left hi _).trans_le (Nat.mul_le_mul_left m hk))).trans (sum_blocks f m n).symm

lemma sum_nest (f : ℕ → ℕ) {s a b c d} (h : s < 1048576 ∧ a < 8 ∧ b < 8 ∧ c < 8 ∧ d < 8) : ∑ l ∈ range d, ∑ k ∈ range c, ∑ j ∈ range b, ∑ i ∈ range a,
    f ((s + a * ((b * ((c * l + k) % 64) + j) % 512)) % 4294967296 + i) = ∑ k ∈ range (a * (b * (c * d))), f (s + k) := by
  have p := Nat.mul_lt_mul'' h.2.2.2.1 h.2.2.2.2
  --> p : c * d < 8 * 8
  have q := Nat.mul_lt_mul'' h.2.2.1 p
  --> q : b * (c * d) < 8 * (8 * 8)
  have r := Nat.mul_lt_mul'' h.2.1 q
  --> r : a * (b * (c * d)) < 8 * (8 * (8 * 8))
  refine .trans (.trans (sum_loops (fun k => ∑ j ∈ range b, ∑ i ∈ range a, f ((s + a * ((b * k + j) % 512)) % 4294967296 + i)) _ ?_)
    (sum_loops (fun j => ∑ i ∈ range a, f ((s + a * j) % 4294967296 + i)) _ ?_)) (sum_loops _ _ ?_) <;> intro k _ i _ l
  --> k : ℕ;  a✝¹ : k < d;  i : ℕ;  a✝ : i < c;  l : c * k + i < c * d
  --> ⊢ ∑ j ∈ range b, ∑ i_1 ∈ range a, f ((s + a * ((b * ((c * k + i) % 64) + j) % 512)) % 4294967296 + i_1) = ∑ j ∈ range b, ∑ i_1 ∈ range a, f ((s + a * ((b * (c * k + i) + j) % 512)) % 4294967296 + i_1)
  · rw [Nat.mod_eq_of_lt (l.trans p)]
  --> k : ℕ;  a✝¹ : k < c * d;  i : ℕ;  a✝ : i < b;  l : b * k + i < b * (c * d)
  --> ⊢ ∑ i_1 ∈ range a, f ((s + a * ((b * k + i) % 512)) % 4294967296 + i_1) = ∑ i_1 ∈ range a, f ((s + a * (b * k + i)) % 4294967296 + i_1)
  · rw [Nat.mod_eq_of_lt (l.trans q)]
  --> k : ℕ;  a✝¹ : k < b * (c * d);  i : ℕ;  a✝ : i < a;  l : a * k + i < a * (b * (c * d))
  --> ⊢ f ((s + a * k) % 4294967296 + i) = f (s + (a * k + i))
  · rw [Nat.mod_eq_of_lt (by omega), add_assoc]

lemma mul_eq {a b} (p : a < 1024) (q : b < 35184372088832) : (a * b + (1024 - a) * (35184372088832 - b)) / 2 = sbMul a b 512 17592186044416 := by
  have := (mul_spec 512 17592186044416 p.le q.le).1
  --> this : sbMul a b 512 17592186044416 + (512 * b + 17592186044416 * a) = a * b + 2 * (512 * 17592186044416)
  refine Nat.div_eq_of_eq_mul_right two_pos ?_
  --> ⊢ a * b + (1024 - a) * (35184372088832 - b) = 2 * sbMul a b 512 17592186044416
  zify [p.le, q.le] at this ⊢; /-> this : ↑(sbMul a b 512 17592186044416) + (512 * ↑b + 17592186044416 * ↑a) = ↑a * ↑b + 2 * (512 * 17592186044416)  ⊢ ↑a * ↑b + (1024 - ↑a) * (35184372088832 - ↑b) = 2 * ↑(sbMul a b 512 17592186044416) -/ linarith only [this]

lemma passed {v r b : ℕ} {c} {_ : Decidable (c ∧ r < b)} (e : v = if c ∧ r < b then r else 0) (h : 0 < v) : v = r ∧ c ∧ v < b := by grind

variable [Data] [Circuit] [Wiring] [Kernel] [Sweep] [Step]

def metric (m : ℕ) : Mat := mat fun h g => (sbInt m h g % 4294967296 : ℕ) - 2147483648
def ker (m y x v u : ℕ) : ℝ := sbJSJ m y x v u - 2097152
def junc (m : ℕ) : Sq → Sq := kraus (fun _ => 21) (· / 21 * 21 + ·) fun i x j => ker m (i % 21) x (j % 21)

def Flips (s s' : ℕ) (X : Sq) : Prop := ∀ i < sbDim s, ∀ j < sbDim s', 
  X (sbFlip s i) (sbFlip s' j) = sbSign s i * (sbSign s' j * X i j) ∧ (sbCharge s i ≠ sbCharge s' j → X i j = 0)
def Good (s : ℕ) (X : Sq) : Prop := Flips s s X ∧ ∀ i < sbDim s, ∀ j < sbDim s, X j i = X i j

lemma sign_sq (s i) : sbSign s i * sbSign s i = 1 := by simp [sbSign, ← mul_pow]

lemma ker_spec (K : KernelFacts) {m x u} (hm : m < sbKernels) (i j : ℕ) (hx : x ∈ range 21) (hu : u ∈ range 21) :
    letI y := i % 21; letI v := j % 21
    sbJSJ m y x v u < 4194304 ∧ ker m y x v u = ker m v u y x ∧ (sbJSJ m y x v u = 2097152 ∨ sbCount (sbClass (y * 21 + v)) (x * 21 + u) = 1 ∧
      sbCharge 6 y + sbCharge 6 u = sbCharge 6 v + sbCharge 6 x) ∧
    ker m (sbFlip 6 y) (sbFlip 6 x) (sbFlip 6 v) (sbFlip 6 u) = sbSign 6 y * sbSign 6 x * sbSign 6 v * sbSign 6 u * ker m y x v u ∧
    ker m y x v u = (fun h : Leg => sbLeg (sbKer m) h y x) ⬝ᵥ metric m *ᵥ fun g => sbLeg (sbKer m) g v u := by
  obtain ⟨p, a, b, c, d⟩ := of_flag (K.2 m hm (i % 21) (by omega) x (mem_range.1 hx) (j % 21) (by omega) u (mem_range.1 hu))
  --> p : 0 < sbJSJ m (i % 21) x (j % 21) u;  a : sbJSJ m (i % 21) x (j % 21) u < 4194304
  --> b : sbJSJ m (i % 21) x (j % 21) u = sbJSJ m (j % 21) u (i % 21) x
  --> c : sbJSJ m (i % 21) x (j % 21) u = 2097152 ∨ sbCount (sbClass (i % 21 * 21 + j % 21)) (x * 21 + u) = 1 ∧ sbCharge 6 (i % 21) + sbCharge 6 u = sbCharge 6 (j % 21) + sbCharge 6 x
  --> d : sbJSJ m (sbFlip 6 (i % 21)) (sbFlip 6 x) (sbFlip 6 (j % 21)) (sbFlip 6 u) = if (sbNeg 6 (i % 21) + sbNeg 6 x + sbNeg 6 (j % 21) + sbNeg 6 u) % 2 = 0 then sbJSJ m (i % 21) x (j % 21) u else 4194304 - sbJSJ m (i % 21) x (j % 21) u
  refine ⟨a, by rw [ker, b, ker], c, ?_, ?_⟩
  --> ⊢ ker m (sbFlip 6 (i % 21)) (sbFlip 6 x) (sbFlip 6 (j % 21)) (sbFlip 6 u) = sbSign 6 (i % 21) * sbSign 6 x * sbSign 6 (j % 21) * sbSign 6 u * ker m (i % 21) x (j % 21) u
  · simp only [sbSign, ← pow_add, ker, d]
    --> ⊢ ↑(if (sbNeg 6 (i % 21) + sbNeg 6 x + sbNeg 6 (j % 21) + sbNeg 6 u) % 2 = 0 then sbJSJ m (i % 21) x (j % 21) u else 4194304 - sbJSJ m (i % 21) x (j % 21) u) - 2097152 = (-1) ^ (sbNeg 6 (i % 21) + sbNeg 6 x + sbNeg 6 (j % 21) + sbNeg 6 u) * (↑(sbJSJ m (i % 21) x (j % 21) u) - 2097152)
    rw [neg_one_pow_eq_ite, if_congr Nat.even_iff rfl rfl]
    --> ⊢ … = (if … % 2 = 0 then 1 else -1) * …
    split <;> push_cast [a.le] <;> ring
  --> ⊢ ker m (i % 21) x (j % 21) u = (fun h => sbLeg (sbKer m) (↑h) (i % 21) x) ⬝ᵥ metric m *ᵥ fun g => sbLeg (sbKer m) (↑g) (j % 21) u
  have e (g) := dot_spec (a := (sbJ (sbKer m) (i % 21) x · % 256)) (b := (sbInt m · g % 4294967296)) 34 128 2147483648 (by omega) (by omega)
  --> e : ∀ (g : ℕ), ↑(∑ k ∈ range 34, sbMul (sbJ (sbKer m) (i % 21) x k % 256) (sbInt m k g % 4294967296) 128 2147483648) - ↑(34 * (128 * 2147483648)) = ∑ k ∈ range 34, (↑(sbJ (sbKer m) (i % 21) x k % 256) - ↑128) * (↑(sbInt m k g % 4294967296) - ↑2147483648)
  have f := dot_spec (a := (sbJ (sbKer m) (j % 21) u · % 256)) (b := sbJS m (i % 21) x) 34 128 9345848836096 (by omega)
    fun g => (sum_le_card_nsmul _ _ _ fun _ _ => (mul_spec 128 2147483648 (by omega) (by omega)).2).trans (by simp)
  --> f : ↑(∑ k ∈ range 34, sbMul (sbJ (sbKer m) (j % 21) u k % 256) (sbJS m (i % 21) x k) 128 9345848836096) - ↑(34 * (128 * 9345848836096)) = ∑ k ∈ range 34, (↑(sbJ (sbKer m) (j % 21) u k % 256) - ↑128) * (↑(sbJS m (i % 21) x k) - ↑9345848836096)
  have z (a b) : letI x := sbMul (a % 256) b 128 9345848836096; (if a = 128 then 1196268651020288 else x) = x :=
    ite_eq_right_iff.2 fun e => by clear * - e; rw [e, sbMul]; /-> a b : ℕ;  e : a = 128  ⊢ 1196268651020288 = 128 % 256 * b + 2 * (128 * 9345848836096) - (128 * b + 9345848836096 * (128 % 256)) -/ omega
  delta ker; delta sbJSJ at p ⊢
  --> p : 0 < have s := sbKer m; (∑ g ∈ range 34, if sbJ s (j % 21) u g = 128 then 1196268651020288 else sbMul (sbJ s (j % 21) u g % 256) (sbJS m (i % 21) x g) 128 9345848836096) - 40673134132592640
  --> ⊢ ↑(have s := sbKer m; (∑ g ∈ range 34, if sbJ s (j % 21) u g = 128 then 1196268651020288 else sbMul (sbJ s (j % 21) u g % 256) (sbJS m (i % 21) x g) 128 9345848836096) - 40673134132592640) - 2097152 = …
  simp only [z] at p ⊢
  --> p : 0 < ∑ x_1 ∈ range 34, sbMul (sbJ (sbKer m) (j % 21) u x_1 % 256) (sbJS m (i % 21) x x_1) 128 9345848836096 - 40673134132592640
  --> ⊢ ↑(∑ x_1 ∈ range 34, sbMul (sbJ (sbKer m) (j % 21) u x_1 % 256) (sbJS m (i % 21) x x_1) 128 9345848836096 - 40673134132592640) - 2097152 = …
  rw [Nat.cast_sub (Nat.lt_of_sub_pos p).le, sub_sub]
  --> ⊢ ↑(∑ x_1 ∈ range 34, …) - (↑40673134132592640 + 2097152) = …
  refine (congrArg _ (by norm_num)).trans (f.trans ?_)
  --> ⊢ ∑ k ∈ range 34, (↑(sbJ (sbKer m) (j % 21) u k % 256) - ↑128) * (↑(sbJS m (i % 21) x k) - ↑9345848836096) = …
  simp only [Nat.reduceMul] at e
  --> e : ∀ (g : ℕ), … - ↑9345848836096 = …
  simp only [sbJS, e]
  --> ⊢ ∑ x_1 ∈ range 34, (↑(sbJ (sbKer m) (j % 21) u x_1 % 256) - ↑128) * ∑ k ∈ range 34, (↑(sbJ (sbKer m) (i % 21) x k % 256) - ↑128) * (↑(sbInt m k x_1 % 4294967296) - ↑2147483648) = …
  rw [dotProduct_mulVec, dotProduct_comm]
  --> ⊢ … = (fun g => sbLeg (sbKer m) (↑g) (j % 21) u) ⬝ᵥ … ᵥ* metric m
  simp only [sum_range]; /-> ⊢ ∑ i_1, (↑(sbJ (sbKer m) (j % 21) u ↑i_1 % 256) - ↑128) * ∑ i_2, (↑(sbJ (sbKer m) (i % 21) x ↑i_2 % 256) - ↑128) * (↑(sbInt m ↑i_2 ↑i_1 % 4294967296) - ↑2147483648) = … -/ rfl

section
variable (C : CircuitFacts) (W : WiringFacts) {s s' m : ℕ} (hs : s < 6) {X : Sq}
include C W hs

lemma Flips.half (h : Flips s' (sbFrom s) X) : Flips s s' fun i j => sparse s (X j) i := fun i hi j hj => by
  --> ⊢ (fun i j => sparse s (X j) i) (sbFlip s i) (sbFlip s' j) = sbSign s i * (sbSign s' j * (fun i j => sparse s (X j) i) i j) ∧ (sbCharge s i ≠ sbCharge s' j → (fun i j => sparse s (X j) i) i j = 0)
  obtain ⟨-, -, a, b⟩ := W.2.1.2 s hs i hi
  --> a : sbLen s (sbFlip s i) = sbLen s i
  --> b : ∀ e < sbLen s i, sbCol s (sbFlip s i) (sbLen s i - 1 - e) = sbFlip (sbFrom s) (sbCol s i e) ∧ sbVal s (sbFlip s i) (sbLen s i - 1 - e) * sbSign (sbFrom s) (sbCol s i e) = sbSign s i * sbVal s i e ∧ sbCharge (sbFrom s) (sbCol s i e) = sbCharge s i
  simp only [sparse, a, mul_sum]
  --> ⊢ ∑ x ∈ range (sbLen s i), sbVal s (sbFlip s i) x * X (sbFlip s' j) (sbCol s (sbFlip s i) x) = ∑ i_1 ∈ range (sbLen s i), sbSign s i * (sbSign s' j * (sbVal s i i_1 * X j (sbCol s i i_1))) ∧ (sbCharge s i ≠ sbCharge s' j → ∑ e ∈ range (sbLen s i), sbVal s i e * X j (sbCol s i e) = 0)
  have c (e he) := h j hj _ ((C s hs).2.2 i hi e he)
  --> c : ∀ e < sbLen s i, X (sbFlip s' j) (sbFlip (sbFrom s) (sbCol s i e)) = sbSign s' j * (sbSign (sbFrom s) (sbCol s i e) * X j (sbCol s i e)) ∧ (sbCharge s' j ≠ sbCharge (sbFrom s) (sbCol s i e) → X j (sbCol s i e) = 0)
  refine ⟨(sum_range_reflect ..).symm.trans (sum_congr rfl fun e he => ?_), fun q => sum_eq_zero fun e he => ?_⟩ <;> rw [mem_range] at he
  --> e : ℕ;  he : e < sbLen s i
  --> ⊢ sbVal s (sbFlip s i) (sbLen s i - 1 - e) * X (sbFlip s' j) (sbCol s (sbFlip s i) (sbLen s i - 1 - e)) = sbSign s i * (sbSign s' j * (sbVal s i e * X j (sbCol s i e)))
  · rw [(b e he).1, (c e he).1]
    --> ⊢ … * (sbSign s' j * (sbSign (sbFrom s) (sbCol s i e) * X j (sbCol s i e))) = …
    linear_combination sbSign s' j * X j (sbCol s i e) * (b e he).2.1
  --> q : sbCharge s i ≠ sbCharge s' j;  e : ℕ;  he : e < sbLen s i  ⊢ sbVal s i e * X j (sbCol s i e) = 0
  · rw [(c e he).2 ((b e he).2.2 ▸ q.symm), mul_zero]

lemma Good.both (h : Good (sbFrom s) X) : Good s fun i j => sparse s (fun k => sparse s (X k) j) i := by
  refine ⟨(h.1.half C W hs).half C W hs, fun i hi j hj => ?_⟩
  --> i : ℕ;  hi : i < sbDim s;  j : ℕ;  hj : j < sbDim s
  --> ⊢ (fun i j => …) j i = (fun i j => sparse s (fun k => sparse s (X k) j) i) i j
  simp only [sparse, mul_sum]
  --> ⊢ ∑ e ∈ range (sbLen s j), ∑ i_1 ∈ range (sbLen s i), sbVal s j e * (sbVal s i i_1 * X (sbCol s j e) (sbCol s i i_1)) = ∑ e ∈ range (sbLen s i), ∑ i_1 ∈ range (sbLen s j), sbVal s i e * (sbVal s j i_1 * X (sbCol s i e) (sbCol s j i_1))
  refine sum_comm.trans (sum_congr rfl fun e he => sum_congr rfl fun f hf => ?_)
  --> e : ℕ;  he : e ∈ range (sbLen s i);  f : ℕ;  hf : f ∈ range (sbLen s j)
  --> ⊢ sbVal s j f * (sbVal s i e * X (sbCol s j f) (sbCol s i e)) = sbVal s i e * (sbVal s j f * X (sbCol s i e) (sbCol s j f))
  rw [h.2 _ ((C s hs).2.2 i hi e (mem_range.1 he)) _ ((C s hs).2.2 j hj f (mem_range.1 hf)), mul_left_comm]

lemma Good.junc (h : Good s X) (K : KernelFacts) (hm : m < sbKernels) (e : s % 3 ≠ 2) : Good s (junc m X) := by
  have b {i x} (hi : i < sbDim s) (hx : x ∈ range 21) : i / 21 * 21 + x < sbDim s := by have := (C s hs).2.1; rw [mem_range] at hx; /-> hx : x < 21;  this : s % 3 = 2 ∨ sbDim s % 21 = 0 -/ omega
  have w {x} (hx) := W.2.2 x (mem_range.1 hx)
  --> w : ∀ {x : ℕ}, x ∈ range 21 → sbFlip 6 x < 21 ∧ sbFlip 6 (sbFlip 6 x) = x ∧ ∀ s < 6, ∀ i < sbDim s, s % 3 = 2 ∨ sbFlip s i % 21 = sbFlip 6 (i % 21) ∧ sbFlip s i / 21 * 21 + sbFlip 6 x = sbFlip s (i / 21 * 21 + x) ∧ sbSign s (i / 21 * 21 + x) * sbSign 6 (i % 21) * sbSign 6 x = sbSign s i ∧ sbCharge s (i / 21 * 21 + x) + sbCharge 6 (i % 21) = sbCharge s i + sbCharge 6 x
  have p {f g : ℕ → ℝ} (h : ∀ x ∈ range 21, g x = f (sbFlip 6 x)) := Eq.symm <|
    sum_nbij' _ (sbFlip 6) (fun _ h => mem_range.2 (w h).1) (fun _ h => mem_range.2 (w h).1) (fun _ h => (w h).2.1) (fun _ h => (w h).2.1) h
  --> p : ∀ {f g : ℕ → ℝ}, (∀ x ∈ range 21, g x = f (sbFlip 6 x)) → ∑ x ∈ range 21, f x = ∑ x ∈ range 21, g x
  unfold Engine.junc kraus
  --> ⊢ Good s fun i j => ∑ e ∈ range ((fun x => 21) i), ∑ f ∈ range ((fun x => 21) j), (fun i x j => ker m (i % 21) x (j % 21)) i e j f * X ((fun x1 x2 => x1 / 21 * 21 + x2) i e) ((fun x1 x2 => x1 / 21 * 21 + x2) j f)
  refine ⟨fun i hi j hj => ⟨?_, fun q => sum_eq_zero (s := range 21) fun x hx => sum_eq_zero fun u hu => ?_⟩, fun i hi j hj => sum_comm.trans (sum_congr rfl fun x hx => sum_congr rfl fun u hu =>
    congrArg₂ _ (ker_spec K hm j i hu hx).2.1 (h.2 _ (b hi hx) _ (b hj hu)))⟩
  --> i : ℕ;  hi : i < sbDim s;  j : ℕ;  hj : j < sbDim s
  --> ⊢ (fun i j => …) (sbFlip s i) (sbFlip s j) = sbSign s i * (sbSign s j * (fun i j => ∑ e ∈ range ((fun x => 21) i), ∑ f ∈ range ((fun x => 21) j), (fun i x j => ker m (i % 21) x (j % 21)) i e j f * X ((fun x1 x2 => x1 / 21 * 21 + x2) i e) ((fun x1 x2 => x1 / 21 * 21 + x2) j f)) i j)
  simp only [mul_sum]
  --> ⊢ ∑ x ∈ range 21, ∑ x_1 ∈ range 21, ker m (sbFlip s i % 21) x (sbFlip s j % 21) x_1 * X (sbFlip s i / 21 * 21 + x) (sbFlip s j / 21 * 21 + x_1) = ∑ x ∈ range 21, ∑ i_1 ∈ range 21, sbSign s i * (sbSign s j * (ker m (i % 21) x (j % 21) i_1 * X (i / 21 * 21 + x) (j / 21 * 21 + i_1)))
  refine p fun x hx => .symm <| p fun u hu => ?_
  --> x : ℕ;  hx : x ∈ range 21;  u : ℕ;  hu : u ∈ range 21
  --> ⊢ sbSign s i * (sbSign s j * (ker m (i % 21) x (j % 21) u * X (i / 21 * 21 + x) (j / 21 * 21 + u))) = ker m (sbFlip s i % 21) (sbFlip 6 x) (sbFlip s j % 21) (sbFlip 6 u) * X (sbFlip s i / 21 * 21 + sbFlip 6 x) (sbFlip s j / 21 * 21 + sbFlip 6 u)
  all_goals obtain ⟨a1, a2, a3, a4⟩ := ((w hx).2.2 s hs i hi).resolve_left e
  --> a1 : sbFlip s i % 21 = sbFlip 6 (i % 21)
  --> a2 : sbFlip s i / 21 * 21 + sbFlip 6 x = sbFlip s (i / 21 * 21 + x)
  --> a3 : sbSign s (i / 21 * 21 + x) * sbSign 6 (i % 21) * sbSign 6 x = sbSign s i
  --> a4 : sbCharge s (i / 21 * 21 + x) + sbCharge 6 (i % 21) = sbCharge s i + sbCharge 6 x
  all_goals obtain ⟨b1, b2, b3, b4⟩ := ((w hu).2.2 s hs j hj).resolve_left e
  --> b1 : sbFlip s j % 21 = sbFlip 6 (j % 21)
  --> b2 : sbFlip s j / 21 * 21 + sbFlip 6 u = sbFlip s (j / 21 * 21 + u)
  --> b3 : sbSign s (j / 21 * 21 + u) * sbSign 6 (j % 21) * sbSign 6 u = sbSign s j
  --> b4 : sbCharge s (j / 21 * 21 + u) + sbCharge 6 (j % 21) = sbCharge s j + sbCharge 6 u
  · rw [a1, a2, b1, b2, ← a3, ← b3, (ker_spec K hm i j hx hu).2.2.2.1, (h.1 _ (b hi hx) _ (b hj hu)).1]; /-> ⊢ sbSign s (i / 21 * 21 + x) * sbSign 6 (i % 21) * sbSign 6 x * (sbSign s (j / 21 * 21 + u) * sbSign 6 (j % 21) * sbSign 6 u * …) = sbSign 6 (i % 21) * sbSign 6 x * sbSign 6 (j % 21) * sbSign 6 u * ker m (i % 21) x (j % 21) u * (sbSign s (i / 21 * 21 + x) * (sbSign s (j / 21 * 21 + u) * X (i / 21 * 21 + x) (j / 21 * 21 + u))) -/ ring
  --> q : sbCharge s i ≠ sbCharge s j;  hu : u ∈ range ((fun x => 21) j)
  --> b1 : sbFlip s j % 21 = sbFlip 6 (j % 21)
  --> b2 : sbFlip s j / 21 * 21 + sbFlip 6 u = sbFlip s (j / 21 * 21 + u)
  --> b3 : sbSign s (j / 21 * 21 + u) * sbSign 6 (j % 21) * sbSign 6 u = sbSign s j
  --> b4 : sbCharge s (j / 21 * 21 + u) + sbCharge 6 (j % 21) = sbCharge s j + sbCharge 6 u
  --> ⊢ (fun i x j => ker m (i % 21) x (j % 21)) i x j u * X ((fun x1 x2 => x1 / 21 * 21 + x2) i x) ((fun x1 x2 => x1 / 21 * 21 + x2) j u) = 0
  exact mul_eq_zero.2 ((ker_spec K hm i j hx hu).2.2.1.imp (fun k => by simp [ker, k]) fun k => (h.1 _ (b hi hx) _ (b hj hu)).2 (by clear * - k a4 b4 q; /-> k : sbCount (sbClass (i % 21 * 21 + j % 21)) (x * 21 + u) = 1 ∧ sbCharge 6 (i % 21) + sbCharge 6 u = sbCharge 6 (j % 21) + sbCharge 6 x  ⊢ sbCharge s (i / 21 * 21 + x) ≠ sbCharge s (j / 21 * 21 + u) -/ omega))

lemma Good.rounded (h : Good s X) (D n t) : Good s (rounded D n t X) := by
  refine ⟨fun i hi j hj => ?_, fun i hi j hj => by simp only [Engine.rounded, h.2 i hi j hj, eq_comm]⟩
  --> i : ℕ;  hi : i < sbDim s;  j : ℕ;  hj : j < sbDim s
  --> ⊢ Engine.rounded D n t X (sbFlip s i) (sbFlip s j) = sbSign s i * (sbSign s j * Engine.rounded D n t X i j) ∧ (sbCharge s i ≠ sbCharge s j → Engine.rounded D n t X i j = 0)
  have : sbFlip s i = sbFlip s j ↔ i = j := ⟨fun e => by rw [← (W.2.1.2 s hs i hi).2.1, e, (W.2.1.2 s hs j hj).2.1], congrArg _⟩
  refine ⟨?_, fun q => by simp [Engine.rounded, (h.1 i hi j hj).2 q, nearest, ne_of_apply_ne _ q]⟩
  --> ⊢ Engine.rounded D n t X (sbFlip s i) (sbFlip s j) = sbSign s i * (sbSign s j * Engine.rounded D n t X i j)
  simp only [Engine.rounded, (h.1 i hi j hj).1, this, mul_add]
  --> ⊢ (nearest D (sbSign s i * (sbSign s j * X i j)) + if i = j ∧ t = 0 then ↑n else 0) = sbSign s i * (sbSign s j * nearest D (X i j)) + sbSign s i * (sbSign s j * if i = j ∧ t = 0 then ↑n else 0)
  refine congrArg₂ _ (by simp only [sbSign, nearest_sign]) ?_
  --> ⊢ (if i = j ∧ t = 0 then ↑n else 0) = sbSign s i * (sbSign s j * if i = j ∧ t = 0 then ↑n else 0)
  split <;> simp [← mul_assoc, sign_sq, *]
end

def Ran (z t o m : ℕ) : Prop := (∀ p, sbMem z (sbMixed z) o m p = sbStep z (sbMixed z) o m p) ∧ sbRun z (sbMixed z) o m = 1 ∧ sbCellWired o m = 1 ∧ t < 2

/-- Table `u` of node `n` holds `X`. -/
def Holds (z t o m n u s s' : ℕ) (X : Sq) : Prop := ∀ i < sbDim s, ∀ j < sbDim s', ∀ top ≤ m, ∀ x, sbHas o top u x i j = 1 →
  sbMem z (sbMixed z) o m ((2 * n + t) * m + x) < 2 * sbOff u ∧ (sbMem z (sbMixed z) o m ((2 * n + t) * m + x) - sbOff u : ℝ) = X i j

def fetch (z t o m p i : ℕ) : ℕ := (if p ≤ i then 0 else sbMem z (sbMixed z) o m i) % 35184372088832

def term (z t o m p a k : ℕ) : ℕ :=
  let c := sbTerm k / 18014398509481984; let i := a + sbTerm k % 4294967296; let v := fetch z t o m p i
  if p ≤ i then 18446744073709551616 else (c * v + (1024 - c) * (35184372088832 - v)) / 2

def total (z t o m n x u d : ℕ) : ℝ :=
  let a := (2 * (if u % 12 = 0 then sbParent z n else n) + t) * m + d / 128 % 33554432
  if u % 4 = 3 then fetch z t o m ((2 * n + t) * m + x) a - 17592186044416 else if u % 4 = 2 then ∑ k ∈ range (5 * (d / 4294967296 % 8 * (d / 34359738368 % 8))),
    (sbK (441 * sbUse z t n (u / 4) + d / 17592186044416) k - 2097152 : ℝ) * ((sbMem z (sbMixed z) o m (a + k) % 68719476736 : ℕ) - 34359738368)
  else ∑ k ∈ range (d / 4294967296 % 8 * (d / 34359738368 % 8 * (d / 274877906944 % 8 * (d / 2199023255552 % 8)))),
    (term z t o m ((2 * n + t) * m + x) a (d / 17592186044416 % 1048576 + k) - 9007199254740992 : ℝ)

lemma chunk_eq (r k) (h : k < 35) {y : ℕ → ℕ} (b : ∀ i, y i < 68719476736) : letI c e := sbKs (105 * r + 3 * k + e)
    c 0 % 4194304 * y 0 + c 0 / 4398046511104 * y 1 + (c 1 % 4194304 * y 2 + c 1 / 4398046511104 * y 3)
      + (c 2 % 4194304 * y 4 + 34359738368 * (c 2 / 34359738368 % 33554432)) - 2097152 * ((y 4 + y 3 + (y 2 + y 1) + y 0) % 8796093022208)
      = ∑ i ∈ range 5, sbMul (sbK r (5 * k + i)) (y i) 2097152 34359738368 := by
  have a (i) : sbK r i < 4194304 := Nat.mod_lt _ (by decide)
  have c (e) (he : e < 3) : sbKs (105 * r + 3 * k + e) = sbPack r (5 * k) e := by
    unfold sbKs; /-> ⊢ sbPack ((105 * r + 3 * k + e) / 105) (5 * ((105 * r + 3 * k + e) % 105 / 3)) ((105 * r + 3 * k + e) % 3) = sbPack r (5 * k) e -/ refine congr (congrArg₂ sbPack ?_ ?_) ?_ <;> omega
  have p := sum_congr rfl fun i (_ : i ∈ range 5) => (mul_spec 2097152 34359738368 (a (5 * k + i)).le (b i).le).1
  --> p : ∑ i ∈ range 5, (sbMul (sbK r (5 * k + i)) (y i) 2097152 34359738368 + (2097152 * y i + 34359738368 * sbK r (5 * k + i))) = ∑ i ∈ range 5, (sbK r (5 * k + i) * y i + 2 * (2097152 * 34359738368))
  have q := sum_le_sum fun i (_ : i ∈ range 5) => (a (5 * k + i)).le
  --> q : ∑ i ∈ range 5, sbK r (5 * k + i) ≤ ∑ i ∈ range 5, 4194304
  have s := sum_le_sum fun i (_ : i ∈ range 5) => (b i).le
  --> s : ∑ i ∈ range 5, y i ≤ ∑ i ∈ range 5, 68719476736
  have w (i x) : (sbK r i + 4398046511104 * x) % 4194304 = sbK r i ∧ (sbK r i + 4398046511104 * x) / 4398046511104 = x ∧
    (sbK r i + 34359738368 * x) % 4194304 = sbK r i ∧ (sbK r i + 34359738368 * x) / 34359738368 = x := by have := a i; clear * - this; /-> this : sbK r i < 4194304 -/ omega
  simp only [sum_range_succ, sum_range_zero, add_zero, zero_add, ↓c, sbPack, Nat.reduceLT, ↓reduceIte, w, Nat.reduceMul, Nat.reduceAdd] at p q s ⊢
  --> q : sbK r (5 * k) + sbK r (5 * k + 1) + sbK r (5 * k + 2) + sbK r (5 * k + 3) + sbK r (5 * k + 4) ≤ 20971520
  --> s : y 0 + y 1 + y 2 + y 3 + y 4 ≤ 343597383680  ⊢ (long)
  rw [Nat.mod_eq_of_lt ((Nat.sub_le ..).trans_lt (by decide)), Nat.mod_eq_of_lt (by linarith only [s])]
  exact Nat.sub_eq_of_eq_add (by linarith only [p, Nat.sub_add_cancel q])

variable {z t o m n x u d s s' : ℕ} {X : Sq}

lemma step_eq (hn : ¬(n = 0 ∨ n = sbMixed z ∨ u = 31) ∧ (t < 2)) (hx : x < m) (hd : sbDesc (o + x) = d) (hu : d % 32 = u) (small : (2 * (if u % 12 = 0 then sbParent z n else n) + t) * m < 2147483648)
    (room : u % 4 = 2 → letI k := 5 * (d / 4294967296 % 8 * (d / 34359738368 % 8))
      d / 128 % 33554432 + k < x ∧ k ≤ 175 ∧ sbUse z t n (u / 4) < 999 ∧ d / 17592186044416 < 441)
    {v} (hv : v = sbStep z (sbMixed z) o m ((2 * n + t) * m + x)) (pos : 0 < v) (lt : v < 2 * sbOff u) :
    (v - sbOff u : ℝ) = (-1) ^ (d / 32 % 2) * if (u + 3) % 4 < 2 then
      nearest (sbDivisor z n u) (total z t o m n x u d) + (if d / 64 % 2 = 1 ∧ t = 0 then sbDim (u / 4) else 0 : ℕ) else total z t o m n x u d := by
  have e : ((2 * n + t) * m + x) / m = 2 * n + t ∧ ((2 * n + t) * m + x) % m = x := (Nat.div_mod_unique hx.bot_lt).2 ⟨by ring, hx⟩
  have sign {r y} (h : v = if d / 32 % 2 = 0 then r else 2 * sbOff u - r) (e : 0 < r → (r - sbOff u : ℝ) = y) : v - sbOff u = (-1) ^ (d / 32 % 2) * y := by
    clear * - h e pos lt
    rcases (d / 32).mod_two_eq_zero_or_one with k | k <;> simp only [k, one_ne_zero, ↓reduceIte] at h ⊢ <;> rw [← e (by omega), h]
    --> k : d / 32 % 2 = 0;  h : v = r  ⊢ ↑r - ↑(sbOff u) = (-1) ^ 0 * (↑r - ↑(sbOff u))
    · ring
    --> k : d / 32 % 2 = 1;  h : v = 2 * sbOff u - r
    --> ⊢ ↑(2 * sbOff u - r) - ↑(sbOff u) = (-1) ^ 1 * (↑r - ↑(sbOff u))
    · rw [Nat.cast_sub (by omega)]; push_cast; /-> ⊢ 2 * ↑(sbOff u) - ↑r - ↑(sbOff u) = (-1) ^ 1 * (↑r - ↑(sbOff u)) -/ ring
  have fin {a b w h c y} (k : u % 4 ≠ 3) (e : ((a : ℕ) - (b : ℕ) : ℝ) = y) : letI s := a + (w * (2 * h + 1) + h)
      letI r := if u % 4 = 0 then a + sbOff u - b else if s < b then 0 else (s - b) / (2 * h + 1) + (sbOff u + c) - w
      0 < r → r - sbOff u = if (u + 3) % 4 < 2 then nearest (2 * h + 1) y + c else y := by
    clear * - k e
    simp only [show (u + 3) % 4 < 2 ↔ ¬u % 4 = 0 by omega, ite_not, ← e]
    --> ⊢ … → … = if u % 4 = 0 then ↑a - ↑b else nearest (2 * h + 1) (↑a - ↑b) + ↑c
    split_ifs with _ l <;> intro p
    --> _ : u % 4 = 0;  p : 0 < a + sbOff u - b  ⊢ ↑(a + sbOff u - b) - ↑(sbOff u) = ↑a - ↑b
    · rw [Nat.cast_sub (Nat.lt_of_sub_pos p).le]; push_cast; /-> ⊢ ↑a + ↑(sbOff u) - ↑b - ↑(sbOff u) = ↑a - ↑b -/ ring
    --> _ : ¬u % 4 = 0;  l : a + (w * (2 * h + 1) + h) < b;  p : 0 < 0
    --> ⊢ ↑0 - ↑(sbOff u) = nearest (2 * h + 1) (↑a - ↑b) + ↑c
    · cases p
    --> _ : ¬u % 4 = 0;  l : ¬a + (w * (2 * h + 1) + h) < b
    --> p : 0 < (a + (w * (2 * h + 1) + h) - b) / (2 * h + 1) + (sbOff u + c) - w
    --> ⊢ ↑(… - w) - ↑(sbOff u) = nearest (2 * h + 1) (↑a - ↑b) + ↑c
    · rw [Nat.cast_sub (Nat.lt_of_sub_pos p).le, nearest_odd (not_lt.1 l)]; push_cast; /-> ⊢ ↑((a + (w * (2 * h + 1) + h) - b) / (2 * h + 1)) + (↑(sbOff u) + ↑c) - ↑w - ↑(sbOff u) = ↑((a + (w * (2 * h + 1) + h) - b) / (2 * h + 1)) - ↑w + ↑c -/ ring
  have a := Nat.mod_eq_of_lt (b := 4294967296) ((Nat.add_lt_add small ((d / 128).mod_lt (y := 33554432) (by decide))).trans (by decide))
  --> a : (((2 * if u % 12 = 0 then sbParent z n else n) + t) * m + d / 128 % 33554432) % 4294967296 = ((2 * if u % 12 = 0 then sbParent z n else n) + t) * m + d / 128 % 33554432
  unfold sbStep at hv
  replace hv := (passed hv pos).1
  have q : (2 * n + t) / 2 = n ∧ (2 * n + t) % 2 = t := by clear * - hn; omega
  simp only [e, q, hd, hu, hn.1, a, Nat.mod_one, ↓reduceIte, Nat.reduceEqDiff, and_false, true_and, Nat.sub_zero, Nat.mod_mod, Nat.add_zero,
    show u ≠ 98 by clear * - hu; omega] at hv
  refine sign hv ?_
  clear sign hv e q pos lt a hu hd
  by_cases k : u % 4 = 3
  --> k : u % 4 = 3  ⊢ (long)
  · rw [if_pos k, if_neg (c := _ < 2) (by clear * - k; omega), sbOff, total]
    simp only [k, fetch, ↓reduceIte, Nat.reduceEqDiff, false_and, Nat.cast_ofNat, implies_true]
  --> k : ¬u % 4 = 3  ⊢ (long)
  rw [if_neg k]
  refine fin k ?_
  clear fin
  by_cases h : u % 4 = 2 <;> simp only [total, h, k, ↓reduceIte, Nat.reduceEqDiff]
  --> h : u % 4 = 2  ⊢ (long)
  · refine Eq.trans ?_ (dot_spec _ 2097152 34359738368 (fun _ => (Nat.mod_lt _ (by decide)).le) fun _ => (Nat.mod_lt _ (by decide)).le)
    refine congrArg₂ (fun a b : ℕ => (a - b : ℝ)) ?_ (by ring)
    rw [sum_blocks, Nat.div_div_eq_div_mul]
    refine sum_loops _ _ fun p _ q _ l => ?_
    --> p : ℕ;  x✝¹ : p < d / (4294967296 * 8) % 8;  q : ℕ;  x✝ : q < d / 4294967296 % 8
    --> l : d / 4294967296 % 8 * p + q < d / 4294967296 % 8 * (d / (4294967296 * 8) % 8)  ⊢ (long)
    replace room := And.intro (room h) ((d / 128).mod_lt (y := 33554432) (by decide))
    --> room : (… ∧ …) ∧ d / 128 % 33554432 < 33554432  ⊢ (long)
    rw [if_neg (c := _ = 0) (by clear * - h; omega)] at small ⊢
    --> small : (2 * n + t) * m < 2147483648  ⊢ (long)
    generalize d / 4294967296 % 8 * (_ % 8) = N, d / 4294967296 % 8 * p = p, d / 128 % 33554432 = a, d / 17592186044416 = b, (2 * n + t) * m = c at room l small
    --> x✝¹ : p✝ < d / (4294967296 * 8) % 8;  N a b c : ℕ
    --> room : (a + 5 * N < x ∧ 5 * N ≤ 175 ∧ sbUse z t n (u / 4) < 999 ∧ b < 441) ∧ a < 33554432
    --> l : p + q < N;  small : c < 2147483648  ⊢ (long)
    clear * - room l small
    rw [← chunk_eq _ _ (by omega) fun _ => Nat.mod_lt _ (by decide), show (p % 64 + q) % 256 = p + q by omega,
      show max _ 4 = c + a + 5 * (p + q) + 4 from ?_, show max _ 2 = 105 * (441 * sbUse z t n (u / 4) + b) + 3 * (p + q) + 2 from ?_]
    · simp only [if_neg (show ¬c + x ≤ c + a + 5 * (p + q) + 4 by omega), ← add_assoc (c + a)]; rfl
    --> ⊢ max ((105 * (441 * sbUse z t n (u / 4) + b) + 2) % 4294967296 + 3 * (p + q)) 2 = 105 * (441 * sbUse z t n (u / 4) + b) + 3 * (p + q) + 2
    all_goals rw [Nat.mod_eq_of_lt, max_eq_left] <;> omega
  --> h : ¬u % 4 = 2  ⊢ (long)
  rw [sum_sub_distrib, ← Nat.cast_sum, ← sum_nest _ (by clear * -; omega), sum_const, card_range]
  exact congrArg₂ _ (by simp only [term, fetch, Nat.reduceAdd]) (by rw [Nat.cast_mul, nsmul_eq_mul, mul_comm, Nat.cast_ofNat])

section
variable (R : Ran z t o m) (hn : n < sbNodes z)
include R hn

/-- An entry that is out of range makes all later ones zero. -/
lemma Ran.inside (hx : x < m) : letI v := sbMem z (sbMixed z) o m ((2 * n + t) * m + x); 0 < v ∧ v < 2 * sbOff (sbDesc (o + x) % 32) := by
  obtain ⟨e, r, -, ht⟩ := R
  --> e : ∀ (p : ℕ), sbMem z (sbMixed z) o m p = sbStep z (sbMixed z) o m p
  --> r : sbRun z (sbMixed z) o m = 1;  ht : t < 2
  unfold sbStep at e
  have k p h := (passed (e p) h).2
  simp only [Nat.mod_one, Nat.reduceEqDiff, and_false, ↓reduceIte] at k
  --> k : ∀ (p : ℕ), 0 < sbMem z (sbMixed z) o m p → ((0 < if True ∧ p ≤ p - 1 then 0 else sbMem z (sbMixed z) o m (p - 1)) ∨ p = 0) ∧ sbMem z (sbMixed z) o m p < 2 * sbOff (sbDesc (o + p % m) % 32)
  have a : (2 * n + t) * m + x ≤ 2 * sbNodes z * m - 1 := Nat.le_sub_one_of_lt (by nlinarith only [hx, hn, ht])
  have p := Nat.decreasingInduction (motive := fun p _ => 0 < sbMem z (sbMixed z) o m p) (fun p _ h => by simpa using (k _ h).1) (of_flag r).1 a
  --> p : 0 < sbMem z (sbMixed z) o m ((2 * n + t) * m + x)
  exact ⟨p, by simpa only [Nat.mul_add_mod_of_lt hx] using (k _ p).2⟩

lemma Ran.entry {top i j} (h : sbHas o top u x i j = 1) (ht : top ≤ m) (hi : i < sbDim (u / 4)) :
    letI d := sbDesc (o + x); letI g := sbTag (o + x); letI v := sbMem z (sbMixed z) o m ((2 * n + t) * m + x)
    x < m ∧ 0 < v ∧ v < 2 * sbOff u ∧ d % 32 = u ∧ d / 32 % 2 = sbMinus u g ∧
      sbReads o (if u % 12 = 0 then m else x) u d (sbPick u g 0) (sbPick u g 1) = 1 := by
  obtain ⟨hx, rfl, rfl, rfl⟩ := of_flag h
  --> hx : x < top;  hi : sbTag (o + x) % 65536 < sbDim (sbTag (o + x) / 4294967296 % 32 / 4)
  --> h : sbHas o top (sbTag (o + x) / 4294967296 % 32) x (sbTag (o + x) % 65536) (sbTag (o + x) / 65536 % 65536) = 1
  --> ⊢ (long)
  replace hx := hx.trans_le ht
  --> hx : x < m  ⊢ (long)
  obtain ⟨a, b, c, -⟩ := (of_flag (of_flag R.2.2.1 x hx)).resolve_left hi.not_ge
  --> a : sbDesc (o + x) % 32 = sbTag (o + x) / 4294967296 % 32
  --> b : sbDesc (o + x) / 32 % 2 = sbMinus (sbTag (o + x) / 4294967296 % 32) (sbTag (o + x))
  --> c : sbReads o (if sbTag (o + x) / 4294967296 % 32 % 12 = 0 then m else x) (sbTag (o + x) / 4294967296 % 32) (sbDesc (o + x)) (sbPick (sbTag (o + x) / 4294967296 % 32) (sbTag (o + x)) 0) (sbPick (sbTag (o + x) / 4294967296 % 32) (sbTag (o + x)) 1) = 1
  --> ⊢ (long)
  obtain ⟨p, q⟩ := R.inside hn hx
  --> p : 0 < sbMem z (sbMixed z) o m ((2 * n + t) * m + x)
  --> q : sbMem z (sbMixed z) o m ((2 * n + t) * m + x) < 2 * sbOff (sbDesc (o + x) % 32)  ⊢ (long)
  exact ⟨hx, p, a ▸ q, a, b, c⟩

lemma Ran.stage (h0 : sbParent z n < n ∧ n ≠ sbMixed z) (h6 : s < 6) (hs : u / 4 = s) (hs' : sbOther u = s') {Y}
    (hY : (if (u + 3) % 4 < 2 then rounded (sbDivisor z n u) (sbDim s) t X else X) = Y) (f : Flips s s' Y)
    (lt : ∀ r, r = s ∨ r = s' → ∀ i < sbDim r, sbFlip r i < sbDim r) (g : u % 4 ≠ 0 → Good s Y) (K : u % 4 = 2 → KernelFacts ∧ sbUse z t n s < sbKernels)
    (h : ∀ x < m, ∀ d, ∀ i < sbDim s, ∀ j < sbDim s', sbReads o (if u % 12 = 0 then m else x) u d i j = 1 → total z t o m n x u d = X i j) :
    Holds z t o m n u s s' Y := fun i hi j hj top ht x has => by
  --> ⊢ sbMem z (sbMixed z) o m ((2 * n + t) * m + x) < 2 * sbOff u ∧ ↑(sbMem z (sbMixed z) o m ((2 * n + t) * m + x)) - ↑(sbOff u) = Y i j
  obtain ⟨hx, p, q, a, b, r⟩ := R.entry hn has ht (hs ▸ hi)
  --> hx : x < m;  p : 0 < sbMem z (sbMixed z) o m ((2 * n + t) * m + x)
  --> q : sbMem z (sbMixed z) o m ((2 * n + t) * m + x) < 2 * sbOff u;  a : sbDesc (o + x) % 32 = u
  --> b : sbDesc (o + x) / 32 % 2 = sbMinus u (sbTag (o + x))
  --> r : sbReads o (if u % 12 = 0 then m else x) u (sbDesc (o + x)) (sbPick u (sbTag (o + x)) 0) (sbPick u (sbTag (o + x)) 1) = 1
  refine ⟨q, (step_eq ⟨by clear * - h0 h6 hs; omega, R.2.2.2⟩ hx rfl a
    ((Nat.mul_le_mul_right m (by have := R.2.2.2; clear * - h0 hn this; split <;> omega)).trans_lt (of_flag R.2.1).2.1)
    (fun k => ?_) (R.1 _) p q).trans ?_⟩
  --> k : u % 4 = 2
  --> ⊢ sbDesc (o + x) / 128 % 33554432 + 5 * (sbDesc (o + x) / 4294967296 % 8 * (sbDesc (o + x) / 34359738368 % 8)) < x ∧ 5 * (sbDesc (o + x) / 4294967296 % 8 * (sbDesc (o + x) / 34359738368 % 8)) ≤ 175 ∧ sbUse z t n (u / 4) < 999 ∧ sbDesc (o + x) / 17592186044416 < 441
  · obtain ⟨a, b, c, -⟩ := (if_pos k).mp ((if_neg k.not_lt).mp (of_flag r).2)
    --> a : 5 * (sbDesc (o + x) / 4294967296 % 8 * (sbDesc (o + x) / 34359738368 % 8)) = sbMembers (if u % 4 = 2 then sbClass (sbEdge (sbPick u (sbTag (o + x)) 0) (sbPick u (sbTag (o + x)) 1)) else 0)
    --> b : sbDesc (o + x) / 17592186044416 = sbEdge (sbPick u (sbTag (o + x)) 0) (sbPick u (sbTag (o + x)) 1)
    --> c : sbDesc (o + x) / 128 % 33554432 + sbMembers (if u % 4 = 2 then sbClass (sbEdge (sbPick u (sbTag (o + x)) 0) (sbPick u (sbTag (o + x)) 1)) else 0) < if u % 12 = 0 then m else x
    have l (i j) : sbEdge i j < 441 := by clear * -; unfold sbEdge; /-> ⊢ i % 21 * 21 + j % 21 < 441 -/ omega
    rw [a, b, hs]
    --> ⊢ sbDesc (o + x) / 128 % 33554432 + sbMembers (if u % 4 = 2 then sbClass (sbEdge (sbPick u (sbTag (o + x)) 0) (sbPick u (sbTag (o + x)) 1)) else 0) < x ∧ sbMembers (if u % 4 = 2 then sbClass (sbEdge (sbPick u (sbTag (o + x)) 0) (sbPick u (sbTag (o + x)) 1)) else 0) ≤ 175 ∧ sbUse z t n s < 999 ∧ sbEdge (sbPick u (sbTag (o + x)) 0) (sbPick u (sbTag (o + x)) 1) < 441
    exact ⟨by rwa [if_neg (c := _ = 0) (by clear * - k; omega)] at c, by rw [if_pos k]; exact ((K k).1.1 _ (l ..)).1, (K k).2.trans ((K k).1.1 _ (l 0 0)).2, l ..⟩
  --> ⊢ ((-1) ^ (sbDesc (o + x) / 32 % 2) * if (u + 3) % 4 < 2 then nearest (sbDivisor z n u) (total z t o m n x u (sbDesc (o + x))) + ↑(if sbDesc (o + x) / 64 % 2 = 1 ∧ t = 0 then sbDim (u / 4) else 0) else total z t o m n x u (sbDesc (o + x))) = Y i j
  generalize hy : ite (α := ℝ) ((u + 3) % 4 < 2) _ _ = y
  --> y : ℝ
  --> hy : (if (u + 3) % 4 < 2 then nearest (sbDivisor z n u) (total z t o m n x u (sbDesc (o + x))) + ↑(if sbDesc (o + x) / 64 % 2 = 1 ∧ t = 0 then sbDim (u / 4) else 0) else total z t o m n x u (sbDesc (o + x))) = y
  --> ⊢ (-1) ^ (sbDesc (o + x) / 32 % 2) * y = Y i j
  replace h {i j} (hi : i < sbDim s) (hj : j < sbDim s') (r : sbReads o (if u % 12 = 0 then m else x) u (sbDesc (o + x)) i j = 1) : y = Y i j := by
    rw [← hy, ← hY, h x hx _ i hi j hj r, (of_flag r).1, hs]
    --> ⊢ (if (u + 3) % 4 < 2 then nearest (sbDivisor z n u) (X i j) + ↑(if (if i = j then 1 else 0) = 1 ∧ t = 0 then sbDim s else 0) else X i j) = (if (u + 3) % 4 < 2 then rounded (sbDivisor z n u) (sbDim s) t X else X) i j
    split <;> simp [rounded]
  obtain ⟨-, -, ei, ej⟩ := of_flag has
  --> ei : sbTag (o + x) % 65536 = i;  ej : sbTag (o + x) / 65536 % 65536 = j
  generalize sbTag (o + x) = w at r ei ej b
  --> w : ℕ
  --> r : sbReads o (if u % 12 = 0 then m else x) u (sbDesc (o + x)) (sbPick u w 0) (sbPick u w 1) = 1
  --> ei : w % 65536 = i;  ej : w / 65536 % 65536 = j;  b : sbDesc (o + x) / 32 % 2 = sbMinus u w
  have l {r i} (h : r = s ∨ r = s') (hi : i < sbDim r) : sbTurn r i w < sbDim r := by unfold sbTurn; split; /-> h✝ : w / 137438953472 % 2 = 1  ⊢ sbFlip r i < sbDim r -/ exacts [lt r h i hi, hi]
  have li := l (.inl rfl) hi
  --> li : sbTurn s i w < sbDim s
  have lj := l (.inr rfl) hj
  --> lj : sbTurn s' j w < sbDim s'
  have : y = Y (sbTurn s i w) (sbTurn s' j w) := by
    simp only [sbPick, ei, ej, hs, hs'] at r
    --> r : sbReads o (if u % 12 = 0 then m else x) u (sbDesc (o + x)) (if (if u % 4 = 0 then 0 else w / 274877906944 % 2) = 0 then sbTurn s i w else sbTurn s' j w) (if (if u % 4 = 0 then 0 else w / 274877906944 % 2) = 1 then sbTurn s i w else sbTurn s' j w) = 1
    generalize e : ite (u % 4 = 0) 0 _ = k at r
    --> k : ℕ;  e : (if u % 4 = 0 then 0 else w / 274877906944 % 2) = k
    --> r : sbReads o (if u % 12 = 0 then m else x) u (sbDesc (o + x)) (if k = 0 then sbTurn s i w else sbTurn s' j w) (if k = 1 then sbTurn s i w else sbTurn s' j w) = 1
    obtain rfl | ⟨rfl, k⟩ : k = 0 ∨ k = 1 ∧ u % 4 ≠ 0 := by clear * - e; split at e <;> omega
    · exact h li lj r
    obtain rfl : s = s' := by rw [← hs', sbOther, if_neg k, hs]
    --> ⊢ y = Y (sbTurn s i w) (sbTurn s j w)
    exact (h lj li r).trans ((g k).2 _ li _ lj)
  simp only [b, this, sbTurn, sbMinus, ei, ej, hs, hs']
  --> ⊢ ((-1) ^ if w / 137438953472 % 2 = 1 then (sbNeg s i + sbNeg s' j) % 2 else 0) * Y (if w / 137438953472 % 2 = 1 then sbFlip s i else i) (if w / 137438953472 % 2 = 1 then sbFlip s' j else j) = Y i j
  split
  --> h✝ : w / 137438953472 % 2 = 1
  --> ⊢ (-1) ^ ((sbNeg s i + sbNeg s' j) % 2) * Y (sbFlip s i) (sbFlip s' j) = Y i j
  · simp [f i hi j hj, ← neg_one_pow_eq_pow_mod_two, sbSign, ← mul_assoc, ← pow_add]
  --> h✝ : ¬w / 137438953472 % 2 = 1  ⊢ (-1) ^ 0 * Y i j = Y i j
  · simp

variable (C : CircuitFacts) (W : WiringFacts) (h0 : sbParent z n < n ∧ n ≠ sbMixed z) (hs : s < 6)
include C W h0 hs

lemma flip_lt (r) (h : r = s ∨ r = sbFrom s) : ∀ i < sbDim r, sbFlip r i < sbDim r := fun i hi =>
  (W.2.1.2 r (by unfold sbFrom at h; split at h <;> omega) i hi).1

lemma Holds.read (h : Holds z t o m (if u % 12 = 0 then sbParent z n else n) (sbPrev u) d s' X) (k : u % 4 ≠ 2) (hx : x < m) {i j y}
    (hi : i < sbDim d) (hj : j < sbDim s') (has : sbHas o (if u % 12 = 0 then m else x) (sbPrev u) y i j = 1) :
    letI a := (2 * (if u % 12 = 0 then sbParent z n else n) + t) * m + y
    ¬(2 * n + t) * m + x ≤ a ∧ (fetch z t o m ((2 * n + t) * m + x) a - 17592186044416 : ℝ) = X i j := by
  obtain ⟨a, b⟩ := h i hi j hj _ (by split <;> omega) y has
  --> a : sbMem z (sbMixed z) o m (((2 * if u % 12 = 0 then sbParent z n else n) + t) * m + y) < 2 * sbOff (sbPrev u)
  --> b : ↑(sbMem z (sbMixed z) o m (((2 * if u % 12 = 0 then sbParent z n else n) + t) * m + y)) - ↑(sbOff (sbPrev u)) = X i j
  rw [sbOff, if_neg (c := _ ∧ _) (by clear a b; unfold sbPrev; split <;> omega)] at a b
  --> a : sbMem z (sbMixed z) o m (((2 * if u % 12 = 0 then sbParent z n else n) + t) * m + y) < 2 * 17592186044416
  --> b : … - ↑17592186044416 = X i j
  have c := (of_flag has).1
  --> c : y < if u % 12 = 0 then m else x
  refine (and_iff_left_of_imp fun p => ?_).2 (by split at c <;> simp only [*, ↓reduceIte] <;> nlinarith only [c, h0.1])
  --> p : ¬(2 * n + t) * m + x ≤ ((2 * if u % 12 = 0 then sbParent z n else n) + t) * m + y
  --> ⊢ ↑(fetch z t o m ((2 * n + t) * m + x) (((2 * if u % 12 = 0 then sbParent z n else n) + t) * m + y)) - 17592186044416 = X i j
  rw [fetch, if_neg p, Nat.mod_eq_of_lt a, ← b, Nat.cast_ofNat]

lemma Holds.sparse (h : Holds z t o m (if u % 12 = 0 then sbParent z n else n) (sbPrev u) s' (sbFrom s) X) (k : u % 4 < 2) (e : u / 4 = s) :
    ∀ x < m, ∀ d, ∀ i < sbDim s, ∀ j < sbDim s', sbReads o (if u % 12 = 0 then m else x) u d i j = 1 → total z t o m n x u d = sparse s (X j) i := by
  intro x hx d i hi j hj r
  --> x : ℕ;  hx : x < m;  d i : ℕ;  hi : i < sbDim s;  j : ℕ;  hj : j < sbDim s'
  --> r : sbReads o (if u % 12 = 0 then m else x) u d i j = 1
  obtain ⟨a, b⟩ := (if_pos k).mp (of_flag r).2
  --> a : d / 4294967296 = sbHead (u / 4) i + 1073741824 * (u % 4)
  --> b : ∀ e < sbLen (u / 4) i, sbHasTerm o (if u % 12 = 0 then m else x) (sbPrev u) (d / 128 % 33554432) j (sbTerm (d / 17592186044416 % 1048576 + e)) = 1
  rw [e] at a b
  --> a : d / 4294967296 = sbHead s i + 1073741824 * (u % 4);  b : ∀ e < sbLen s i, …
  rw [total, if_neg (by clear * - k; omega), if_neg k.ne]
  --> ⊢ ∑ k ∈ range (d / 4294967296 % 8 * (d / 34359738368 % 8 * (d / 274877906944 % 8 * (d / 2199023255552 % 8)))), (↑(term z t o m ((2 * n + t) * m + x) (((2 * if u % 12 = 0 then sbParent z n else n) + t) * m + d / 128 % 33554432) (d / 17592186044416 % 1048576 + k)) - 9007199254740992) = Stab.sparse s (X j) i
  refine sum_congr (congrArg _ (congrArg₂ _ ?_ (congrArg₂ _ ?_ (congrArg₂ _ ?_ ?_)))) fun e he => ?_
  --> ⊢ d / 4294967296 % 8 = sbHead s i % 8
  iterate 4 clear * - a; omega
  --> e : ℕ;  he : e ∈ range (sbLen s i)
  --> ⊢ ↑(term z t o m ((2 * n + t) * m + x) … (d / 17592186044416 % 1048576 + e)) - 9007199254740992 = sbVal s i e * X j (sbCol s i e)
  rw [mem_range] at he
  --> he : e < sbLen s i
  obtain ⟨p, q⟩ := of_flag (W.1 s hs i hi e he _ k)
  --> p : sbTerm ((sbHead s i + 1073741824 * (u % 4)) / 4096 % 1048576 + e) / 4294967296 % 65536 = sbCol s i e
  --> q : sbTerm ((sbHead s i + 1073741824 * (u % 4)) / 4096 % 1048576 + e) / 18014398509481984 = sbWord s i e / 65536 % 1024
  simp only [← a, Nat.div_div_eq_div_mul, Nat.reduceMul] at p q
  --> p : sbTerm (d / 17592186044416 % 1048576 + e) / 4294967296 % 65536 = sbCol s i e
  --> q : sbTerm (d / 17592186044416 % 1048576 + e) / 18014398509481984 = sbWord s i e / 65536 % 1024
  obtain ⟨a, b⟩ := h.read R hn C W h0 hs k.ne hx hj ((C _ hs).2.2 i hi e he) (by rw [← p]; /-> ⊢ sbHas o (if u % 12 = 0 then m else x) (sbPrev u) (d / 128 % 33554432 + sbTerm (d / 17592186044416 % 1048576 + e) % 4294967296) j (sbTerm (d / 17592186044416 % 1048576 + e) / 4294967296 % 65536) = 1 -/ exact b e he)
    (y := d / 128 % 33554432 + sbTerm (d / 17592186044416 % 1048576 + e) % 4294967296)
  --> a : ¬(2 * n + t) * m + x ≤ ((2 * if u % 12 = 0 then sbParent z n else n) + t) * m + (d / 128 % 33554432 + sbTerm (d / 17592186044416 % 1048576 + e) % 4294967296)
  --> b : ↑(fetch z t o m ((2 * n + t) * m + x) (((2 * if u % 12 = 0 then sbParent z n else n) + t) * m + (d / 128 % 33554432 + sbTerm (d / 17592186044416 % 1048576 + e) % 4294967296))) - 17592186044416 = X j (sbCol s i e)
  rw [term, add_assoc, if_neg a, q, ← b, mul_eq (b := fetch ..) (Nat.mod_lt _ (by decide)) (Nat.mod_lt _ (by decide))]
  --> ⊢ ↑(sbMul (sbWord s i e / 65536 % 1024) (fetch z t o m ((2 * n + t) * m + x) (… + (d / 128 % 33554432 + sbTerm (d / 17592186044416 % 1048576 + e) % 4294967296))) 512 17592186044416) - 9007199254740992 = sbVal s i e * (↑(fetch z t o m ((2 * n + t) * m + x) (((2 * if u % 12 = 0 then sbParent z n else n) + t) * m + (d / 128 % 33554432 + sbTerm (d / 17592186044416 % 1048576 + e) % 4294967296))) - 17592186044416)
  exact mul_cast 512 17592186044416 (Nat.mod_lt _ (by decide)).le (Nat.mod_lt _ (by decide)).le

lemma Ran.square {f} (k : 0 < f ∧ f < 4) (g : Good s X) (K : f = 2 → KernelFacts ∧ sbUse z t n s < sbKernels) (h : ∀ x < m, ∀ d, ∀ i < sbDim s, ∀ j < sbDim s,
      sbReads o (if (4 * s + f) % 12 = 0 then m else x) (4 * s + f) d i j = 1 → total z t o m n x (4 * s + f) d = X i j) :
    Holds z t o m n (4 * s + f) s s (if f < 3 then rounded (sbDivisor z n (4 * s + f)) (sbDim s) t X else X) := by
  have : Good s (if f < 3 then rounded (sbDivisor z n (4 * s + f)) (sbDim s) t X else X) := by split; /-> h✝ : f < 3  ⊢ Good s (rounded (sbDivisor z n (4 * s + f)) (sbDim s) t X) -/ exacts [g.rounded C W hs .., g]
  exact R.stage hn h0 hs (by omega) (by rw [sbOther, if_neg] <;> omega) (if_congr (by omega) rfl rfl) this.1 (fun r h => flip_lt R hn C W h0 hs r (by omega))
    (fun _ => this) (fun _ => K (by omega)) h

lemma Holds.both (h : Holds z t o m (if 4 * s % 12 = 0 then sbParent z n else n) (sbPrev (4 * s)) (sbFrom s) (sbFrom s) X) (g : Good (sbFrom s) X) :
    Holds z t o m n (4 * s + 1) s s (rounded (sbDivisor z n (4 * s + 1)) (sbDim s) t fun i j => Stab.sparse s (fun k => Stab.sparse s (X k) j) i) := by
  have := R.stage hn h0 hs (u := 4 * s) (by simp) (by simp [sbOther]) (if_neg (by omega)) (g.1.half C W hs) (flip_lt R hn C W h0 hs) (by simp) (by simp)
    (h.sparse R hn C W h0 hs (by simp) (by simp))
  --> this : Holds z t o m n (4 * s) s (sbFrom s) fun i j => Stab.sparse s (X j) i
  exact R.square hn C W h0 hs (f := 1) (by decide) (g.both C W hs) nofun
    (Holds.sparse R hn C W h0 hs (by rwa [sbPrev, if_neg (by omega), if_neg (by omega)]) (by omega) (by omega))

lemma Holds.copy (h : Holds z t o m n (4 * s + 2) s s X) (g : Good s X) : Holds z t o m n (4 * s + 3) s s X :=
  R.square hn C W h0 hs (f := 3) (by decide) g nofun fun x hx d i hi j hj r => (if_pos (by omega)).trans
    (Holds.read R hn C W h0 hs (by rwa [sbPrev, if_neg (by omega), if_neg (by omega)]) (by omega) hx hi hj
      ((if_neg (by omega)).mp ((if_neg (by omega)).mp (of_flag r).2))).2

lemma Holds.junc (h : Holds z t o m n (4 * s + 1) s s X) (g : Good s X) (K : KernelFacts) (hm : sbUse z t n s < sbKernels) (k : s % 3 ≠ 2) :
    Holds z t o m n (4 * s + 2) s s (rounded (sbDivisor z n (4 * s + 2)) (sbDim s) t (junc (sbUse z t n s) X)) := by
  refine R.square hn C W h0 hs (f := 2) (by decide) (g.junc C W hs K hm k) (fun _ => ⟨K, hm⟩) fun x hx d i hi j hj r => ?_
  --> x : ℕ;  hx : x < m;  d i : ℕ;  hi : i < sbDim s;  j : ℕ;  hj : j < sbDim s
  --> r : sbReads o (if (4 * s + 2) % 12 = 0 then m else x) (4 * s + 2) d i j = 1
  --> ⊢ total z t o m n x (4 * s + 2) d = Engine.junc (sbUse z t n s) X i j
  have off : sbOff (4 * s + 1) = 34359738368 := if_pos (by omega)
  have lt {i x} (hi : i < sbDim s) (hx : x < 21) : i / 21 * 21 + x < sbDim s := by have := (C s hs).2.1; /-> this : s % 3 = 2 ∨ sbDim s % 21 = 0 -/ omega
  have q : (4 * s + 2) % 4 = 2 ∧ ¬(4 * s + 2) % 12 = 0 ∧ (4 * s + 2) / 4 = s ∧ (4 * s + 1) / 4 = s := by clear * -; omega
  obtain ⟨a, b, l, c⟩ := (if_pos q.1).mp ((if_neg q.1.not_lt).mp (of_flag r).2)
  --> a : 5 * (d / 4294967296 % 8 * (d / 34359738368 % 8)) = sbMembers (if (4 * s + 2) % 4 = 2 then sbClass (sbEdge i j) else 0)
  --> b : d / 17592186044416 = sbEdge i j
  --> l : d / 128 % 33554432 + sbMembers (if (4 * s + 2) % 4 = 2 then sbClass (sbEdge i j) else 0) < if (4 * s + 2) % 12 = 0 then m else x
  --> c : sbIsBlock (sbTag (o + d / 128 % 33554432)) (sbPrev (4 * s + 2)) (i / 21) (j / 21) (if (4 * s + 2) % 4 = 2 then sbClass (sbEdge i j) else 0) = 1
  simp only [q, ↓reduceIte, sbPrev, Nat.reduceSubDiff] at a l c
  --> a : 5 * (d / 4294967296 % 8 * (d / 34359738368 % 8)) = sbMembers (sbClass (sbEdge i j))
  --> l : d / 128 % 33554432 + sbMembers (sbClass (sbEdge i j)) < x
  --> c : sbIsBlock (sbTag (o + d / 128 % 33554432)) (4 * s + 1) (i / 21) (j / 21) (sbClass (sbEdge i j)) = 1
  replace a : 5 * (d / 4294967296 % 8 * (d / 34359738368 % 8)) = sbMembers (sbClass (sbEdge i j)) := a
  obtain ⟨c1, c2, c3, c4, c5⟩ := of_flag c
  --> c1 : sbLeads (sbTag (o + d / 128 % 33554432)) = 1
  --> c2 : sbTag (o + d / 128 % 33554432) / 4294967296 % 32 = 4 * s + 1
  --> c3 : sbTag (o + d / 128 % 33554432) % 65536 / 21 = i / 21
  --> c4 : sbTag (o + d / 128 % 33554432) / 65536 % 65536 / 21 = j / 21
  --> c5 : sbClass (sbEdge (sbTag (o + d / 128 % 33554432) % 65536) (sbTag (o + d / 128 % 33554432) / 65536 % 65536)) = sbClass (sbEdge i j)
  replace c := ((of_flag (of_flag R.2.2.1 _ (le_self_add.trans_lt (l.trans hx)))).resolve_left
    (by rw [c2, q.2.2.2]; have := lt hi (lt_add_one 20); clear * - this c3; omega)).2.2.2.neg_resolve_left c1
  --> c : sbBlock o m (d / 128 % 33554432) (sbTag (o + d / 128 % 33554432) / 4294967296 % 32) (sbTag (o + d / 128 % 33554432) % 65536 / 21) (sbTag (o + d / 128 % 33554432) / 65536 % 65536 / 21) (sbClass (sbEdge (sbTag (o + d / 128 % 33554432) % 65536) (sbTag (o + d / 128 % 33554432) / 65536 % 65536))) = 1
  rw [c2, c3, c4, c5] at c
  --> c : sbBlock o m (d / 128 % 33554432) (4 * s + 1) (i / 21) (j / 21) (sbClass (sbEdge i j)) = 1
  simp only [total, q, ↓reduceIte, a, b, Nat.reduceEqDiff]
  --> ⊢ ∑ x ∈ range (sbMembers (sbClass (sbEdge i j))), (↑(sbK (441 * sbUse z t n s + sbEdge i j) x) - 2097152) * (↑(sbMem z (sbMixed z) o m ((2 * n + t) * m + d / 128 % 33554432 + x) % 68719476736) - 34359738368) = Engine.junc (sbUse z t n s) X i j
  generalize sbUse z t n s = μ at hm
  --> μ : ℕ;  hm : μ < sbKernels
  --> ⊢ ∑ x ∈ …, (↑(sbK (441 * μ + sbEdge i j) x) - 2097152) * … = Engine.junc μ X i j
  let f e := ker μ (i % 21) (e / 21) (j % 21) (e % 21) * X (i / 21 * 21 + e / 21) (j / 21 * 21 + e % 21)
  trans ∑ e ∈ range (21 * 21), sbCount (sbClass (sbEdge i j)) e * f e
  --> ⊢ … = ∑ e ∈ range (21 * 21), ↑(sbCount (sbClass (sbEdge i j)) e) * f e
  · simp only [sbCount, Nat.cast_sum, sum_mul]
    --> ⊢ … = ∑ x ∈ range (21 * 21), ∑ i_1 ∈ range (sbMembers (sbClass (sbEdge i j))), ↑(if sbMember (sbClass (sbEdge i j)) i_1 = x then 1 else 0) * f x
    refine .trans (sum_congr rfl fun k hk => ?_) sum_comm
    --> k : ℕ;  hk : k ∈ range (sbMembers (sbClass (sbEdge i j)))
    --> ⊢ (↑(sbK (441 * μ + sbEdge i j) k) - 2097152) * (↑(sbMem z (sbMixed z) o m (… + k) % 68719476736) - 34359738368) = ∑ y ∈ range (21 * 21), ↑(if sbMember (sbClass (sbEdge i j)) k = y then 1 else 0) * f y
    generalize ho : sbEdge i j = p at c hk
    --> p : ℕ;  ho : sbEdge i j = p
    --> c : sbBlock o m (d / 128 % 33554432) (4 * s + 1) (i / 21) (j / 21) (sbClass p) = 1
    --> hk : k ∈ range (sbMembers (sbClass p))
    --> ⊢ (↑(sbK (441 * μ + p) k) - 2097152) * … = ∑ y ∈ range (21 * 21), ↑(if sbMember (sbClass p) k = y then 1 else 0) * f y
    have w : (441 * μ + p) / 441 = μ ∧ (441 * μ + p) % 441 = p ∧ p / 21 = i % 21 ∧ p % 21 = j % 21 := by clear * - ho; unfold sbEdge at ho; /-> ho : i % 21 * 21 + j % 21 = p -/ omega
    simp only [sbK, sbJunction, w, Nat.cast_ite, Nat.cast_one, Nat.cast_zero, boole_mul, sum_ite_eq, mem_range, Nat.reduceMul, add_assoc]
    --> ⊢ (↑((if sbMember (sbClass p) k < 441 then sbJSJ μ (i % 21) (sbMember (sbClass p) k / 21) (j % 21) (sbMember (sbClass p) k % 21) else 2097152) % 4194304) - 2097152) * (↑(sbMem z (sbMixed z) o m ((2 * n + t) * m + (d / 128 % 33554432 + k)) % 68719476736) - 34359738368) = if sbMember (sbClass p) k < 441 then f (sbMember (sbClass p) k) else 0
    split
    --> h✝ : sbMember (sbClass p) k < 441  ⊢ (↑(… % 4194304) - 2097152) * … = f (sbMember (sbClass p) k)
    next v =>
      --> v : sbMember (sbClass p) k < 441
      have v1 : sbMember (sbClass p) k / 21 < 21 := Nat.div_lt_of_lt_mul v
      have v2 : sbMember (sbClass p) k % 21 < 21 := Nat.mod_lt _ (by decide)
      obtain ⟨a, b⟩ := h _ (lt hi v1) _ (lt hj v2) m le_rfl _ ((if_pos v).symm.trans (of_flag c k (mem_range.1 hk)))
      --> a : sbMem z (sbMixed z) o m ((2 * n + t) * m + (d / 128 % 33554432 + k)) < 2 * sbOff (4 * s + 1)
      --> b : ↑(sbMem z (sbMixed z) o m ((2 * n + t) * m + (d / 128 % 33554432 + k))) - ↑(sbOff (4 * s + 1)) = X (i / 21 * 21 + sbMember (sbClass p) k / 21) (j / 21 * 21 + sbMember (sbClass p) k % 21)
      rw [off] at a b
      --> a : sbMem z (sbMixed z) o m ((2 * n + t) * m + (d / 128 % 33554432 + k)) < 2 * 34359738368
      --> b : … - ↑34359738368 = …
      rw [Nat.mod_eq_of_lt a, Nat.mod_eq_of_lt (ker_spec K hm i j (mem_range.2 v1) (mem_range.2 v2)).1]
      --> ⊢ (↑(sbJSJ μ (i % 21) (sbMember (sbClass p) k / 21) (j % 21) (sbMember (sbClass p) k % 21)) - 2097152) * (↑(sbMem z (sbMixed z) o m …) - 34359738368) = f (sbMember (sbClass p) k)
      exact congrArg _ b
    --> h✝ : ¬sbMember (sbClass p) k < 441  ⊢ (↑(2097152 % 4194304) - 2097152) * … = 0
    · norm_num
  --> ⊢ ∑ e ∈ range (21 * 21), ↑(sbCount (sbClass (sbEdge i j)) e) * f e = Engine.junc μ X i j
  rw [sum_blocks, Engine.junc, kraus]
  --> ⊢ ∑ k ∈ range 21, ∑ i_1 ∈ range 21, ↑(sbCount (sbClass (sbEdge i j)) (21 * k + i_1)) * f (21 * k + i_1) = ∑ e ∈ range 21, ∑ f ∈ range 21, ker μ (i % 21) e (j % 21) f * X (i / 21 * 21 + e) (j / 21 * 21 + f)
  refine sum_congr rfl fun x hx => sum_congr rfl fun u hu => ?_
  --> hx✝ : x✝ < m;  r : sbReads o (if (4 * s + 2) % 12 = 0 then m else x✝) (4 * s + 2) d i j = 1
  --> l : d / 128 % 33554432 + sbMembers (sbClass (sbEdge i j)) < x✝;  hx : x ∈ range 21;  u : ℕ
  --> hu : u ∈ range 21
  --> ⊢ ↑(sbCount (sbClass (sbEdge i j)) (21 * x + u)) * f (21 * x + u) = ker μ (i % 21) x (j % 21) u * X (i / 21 * 21 + x) (j / 21 * 21 + u)
  have w : (x * 21 + u) / 21 = x ∧ (x * 21 + u) % 21 = u := by clear * - hu; rw [mem_range] at hu; /-> hu : u < 21 -/ omega
  rcases (ker_spec K hm i j hx hu).2.2.1 with a | a <;> simp only [f, sbEdge, mul_comm 21, w, ker, a] <;> simp
end

lemma Ran.special (R : Ran z t o m) (hx : x < m) (a : sbDesc (o + x) % 32 = u) (k : u % 12 = 9) (h : n = 0 ∨ n = sbMixed z) :
    letI p := (2 * n + t) * m + x; letI M := sbMem z (sbMixed z) o m
    0 < M p → M p = if n = 0 then 17592186044416 + if sbTag (o + x) % 4294967296 = 0 then 17179869184 else 0
      else 3 * (if p ≤ p - 2 * m then 0 else M (p - 2 * m)) - ((2 - t) * (if p ≤ p - 4 * m then 0 else M (p - 4 * m)) + 17592186044416 * t) := by
  have e {a b c} (h : c < b) : (a * b + c) / b = a ∧ (a * b + c) % b = c := (Nat.div_mod_unique (Nat.zero_lt_of_lt h)).2 ⟨by ring, h⟩
  have q := mul_comm n 2 ▸ e (a := n) R.2.2.2
  --> q : (2 * n + t) / 2 = n ∧ (2 * n + t) % 2 = t
  have r := R.1 ((2 * n + t) * m + x)
  --> r : sbMem z (sbMixed z) o m ((2 * n + t) * m + x) = sbStep z (sbMixed z) o m ((2 * n + t) * m + x)
  unfold sbStep at r
  rw [(e hx).1, (e hx).2, q.1, q.2] at r
  refine fun p => (passed r p).1.trans <| (if_pos (h.imp id .inl)).trans (if_neg ?_)
  --> p : 0 < sbMem z (sbMixed z) o m ((2 * n + t) * m + x)  ⊢ (long)
  simp only [Nat.mod_one, Nat.reduceEqDiff, and_false, ↓reduceIte, a, k]; /-> ⊢ ¬9 ≠ 9 -/ decide

lemma Ran.start (R : Ran z t o m) (hn : 0 < sbNodes z) (k : (4 * s + 1) % 12 = 9) :
    Holds z t o m 0 (4 * s + 1) s s fun i j => if i = 0 ∧ j = 0 then 17179869184 else 0 := by
  intro i hi j hj top ht x has
  --> i : ℕ;  hi : i < sbDim s;  j : ℕ;  hj : j < sbDim s;  top : ℕ;  ht : top ≤ m;  x : ℕ
  --> has : sbHas o top (4 * s + 1) x i j = 1
  --> ⊢ sbMem z (sbMixed z) o m ((2 * 0 + t) * m + x) < 2 * sbOff (4 * s + 1) ∧ ↑(sbMem z (sbMixed z) o m ((2 * 0 + t) * m + x)) - ↑(sbOff (4 * s + 1)) = (fun i j => …) i j
  obtain ⟨hx, p, q, a, -⟩ := R.entry hn has ht (by rwa [show (4 * s + 1) / 4 = s by omega])
  --> hx : x < m;  p : 0 < sbMem z (sbMixed z) o m ((2 * 0 + t) * m + x)
  --> q : sbMem z (sbMixed z) o m ((2 * 0 + t) * m + x) < 2 * sbOff (4 * s + 1)
  --> a : sbDesc (o + x) % 32 = 4 * s + 1
  have : sbTag (o + x) % 4294967296 = 0 ↔ i = 0 ∧ j = 0 := by have := (of_flag has).2.2; clear * - this; /-> this : sbTag (o + x) % 65536 = i ∧ sbTag (o + x) / 65536 % 65536 = j -/ omega
  refine ⟨q, ?_⟩
  --> ⊢ ↑(sbMem z (sbMixed z) o m ((2 * 0 + t) * m + x)) - ↑(sbOff (4 * s + 1)) = (fun i j => if i = 0 ∧ j = 0 then 17179869184 else 0) i j
  rw [R.special hx a k (.inl rfl) p, sbOff, k]
  simp [this]

lemma Holds.mix {Y} (R : Ran z t o m) (hn : n + 2 < sbNodes z) (k : (4 * s + 1) % 12 = 9) (e : sbMixed z = n + 2) (a : Holds z t o m n (4 * s + 1) s s X)
    (b : Holds z t o m (n + 1) (4 * s + 1) s s Y) : Holds z t o m (n + 2) (4 * s + 1) s s fun i j => 3 * Y i j - (2 - t : ℕ) * X i j := by
  intro i hi j hj top ht x has
  --> i : ℕ;  hi : i < sbDim s;  j : ℕ;  hj : j < sbDim s;  top : ℕ;  ht : top ≤ m;  x : ℕ
  --> has : sbHas o top (4 * s + 1) x i j = 1
  --> ⊢ sbMem z (sbMixed z) o m ((2 * (n + 2) + t) * m + x) < 2 * sbOff (4 * s + 1) ∧ ↑(sbMem z (sbMixed z) o m ((2 * (n + 2) + t) * m + x)) - ↑(sbOff (4 * s + 1)) = (fun i j => 3 * Y i j - ↑(2 - t) * X i j) i j
  obtain ⟨hx, p, q, c, -⟩ := R.entry hn has ht (by rwa [show (4 * s + 1) / 4 = s by omega])
  --> hx : x < m;  p : 0 < sbMem z (sbMixed z) o m ((2 * (n + 2) + t) * m + x)
  --> q : sbMem z (sbMixed z) o m ((2 * (n + 2) + t) * m + x) < 2 * sbOff (4 * s + 1)
  --> c : sbDesc (o + x) % 32 = 4 * s + 1
  refine ⟨q, ?_⟩
  --> ⊢ ↑(sbMem z (sbMixed z) o m ((2 * (n + 2) + t) * m + x)) - ↑(sbOff (4 * s + 1)) = (fun i j => 3 * Y i j - ↑(2 - t) * X i j) i j
  have l (a k) (h : 2 * (n + 2) = 2 * a + k) : (2 * (n + 2) + t) * m + x - k * m = (2 * a + t) * m + x := Nat.sub_eq_of_eq_add (by rw [h]; /-> a k : ℕ;  h : 2 * (n + 2) = 2 * a + k  ⊢ (2 * a + k + t) * m + x = (2 * a + t) * m + x + k * m -/ ring)
  have r := R.special hx c k (.inr e.symm) p
  rw [r, if_neg (Nat.succ_ne_zero _), l n 4 rfl, l (n + 1) 2 rfl, if_neg (by linarith only [hx.pos]), if_neg (by linarith only [hx.pos])] at p ⊢
  --> p : 0 < 3 * sbMem z (sbMixed z) o m ((2 * (n + 1) + t) * m + x) - ((2 - t) * sbMem z (sbMixed z) o m ((2 * n + t) * m + x) + 17592186044416 * t)
  --> ⊢ ↑(3 * sbMem z (sbMixed z) o m ((2 * (n + 1) + t) * m + x) - ((2 - t) * sbMem z (sbMixed z) o m ((2 * n + t) * m + x) + 17592186044416 * t)) - ↑(sbOff (4 * s + 1)) = …
  simp only [Nat.cast_sub (Nat.lt_of_sub_pos p).le, ← (a i hi j hj top ht x has).2, ← (b i hi j hj top ht x has).2, sbOff, k, Nat.reduceLT, and_false]
  --> ⊢ ↑(3 * …) - ↑… - ↑(if False then 34359738368 else 17592186044416) = 3 * (↑(sbMem z (sbMixed z) o m ((2 * (n + 1) + t) * m + x)) - ↑(if False then 34359738368 else 17592186044416)) - ↑(2 - t) * (↑(sbMem z (sbMixed z) o m ((2 * n + t) * m + x)) - ↑(if False then 34359738368 else 17592186044416))
  push_cast [R.2.2.2.le]; /-> ⊢ 3 * … - ((2 - ↑t) * … + 17592186044416 * ↑t) - 17592186044416 = 3 * (↑(sbMem z (sbMixed z) o m ((2 * (n + 1) + t) * m + x)) - 17592186044416) - (2 - ↑t) * (↑(sbMem z (sbMixed z) o m ((2 * n + t) * m + x)) - 17592186044416) -/ ring

lemma Good.mix {Y} (a : Good s X) (b : Good s Y) (p q : ℝ) : Good s fun i j => p * Y i j - q * X i j :=
  ⟨fun i hi j hj => ⟨by simp only [(a.1 i hi j hj).1, (b.1 i hi j hj).1]; ring, fun h => by simp [(a.1 i hi j hj).2 h, (b.1 i hi j hj).2 h]⟩,
    fun i hi j hj => by simp only [a.2 i hi j hj, b.2 i hi j hj]⟩

end
end Stab.Engine

end

section -- Stab.Potential


/-! Ellipsoids that contain a vector, and the potential of a null vector. -/
namespace Stab.Pot
noncomputable section
open Finset Matrix Strip
open scoped Kronecker

section
variable {ι : Type} [Fintype ι] {S A : Matrix ι ι ℝ} {x : ι → ℝ} {s t : ℝ}

lemma dot_left (M : Matrix ι ι ℝ) (x y) : (M *ᵥ x) ⬝ᵥ y = x ⬝ᵥ Mᵀ *ᵥ y := by rw [dotProduct_mulVec, vecMul_transpose]
lemma quad_map (M S : Matrix ι ι ℝ) (x) : (M *ᵥ x) ⬝ᵥ S *ᵥ M *ᵥ x = x ⬝ᵥ (Mᵀ * S * M) *ᵥ x := by
  rw [dot_left, mulVec_mulVec, mulVec_mulVec]
lemma quad_nonneg (h : S.PosSemidef) (x) : 0 ≤ x ⬝ᵥ S *ᵥ x := h.dotProduct_mulVec_nonneg x
lemma psd_map (h : S.PosSemidef) (M : Matrix ι ι ℝ) : (Mᵀ * S * M).PosSemidef := h.conjTranspose_mul_mul_same M

/-- `x xᵀ ≤ s • S`. -/
def Cov (x : ι → ℝ) (s : ℝ) (S : Matrix ι ι ℝ) : Prop := ∀ g, (g ⬝ᵥ x) ^ 2 ≤ s * g ⬝ᵥ S *ᵥ g

lemma Cov.mono (h : Cov x s S) (hS : S.PosSemidef) (e : s ≤ t) : Cov x t S :=
  fun g => (h g).trans (mul_le_mul_of_nonneg_right e (quad_nonneg hS g))

lemma Cov.map (h : Cov x s S) (M) : Cov (M *ᵥ x) s (M * S * Mᵀ : Matrix ι ι ℝ) := fun g => by
  --> ⊢ (g ⬝ᵥ M *ᵥ x) ^ 2 ≤ s * g ⬝ᵥ (M * S * Mᵀ) *ᵥ g
  have := h (Mᵀ *ᵥ g)
  --> this : (Mᵀ *ᵥ g ⬝ᵥ x) ^ 2 ≤ s * Mᵀ *ᵥ g ⬝ᵥ S *ᵥ Mᵀ *ᵥ g
  rwa [quad_map, dot_left] at this

lemma Cov.of_blocks {B} (h : (fromBlocks S B Bᵀ A).PosSemidef) (x) : Cov (B *ᵥ x) (x ⬝ᵥ A *ᵥ x) S := fun g => by
  --> ⊢ (g ⬝ᵥ B *ᵥ x) ^ 2 ≤ x ⬝ᵥ A *ᵥ x * g ⬝ᵥ S *ᵥ g
  have := discrim_le_zero (a := g ⬝ᵥ S *ᵥ g) (b := 2 * g ⬝ᵥ B *ᵥ x) (c := x ⬝ᵥ A *ᵥ x) fun t =>
    (quad_nonneg h (Sum.elim (t • g) x)).trans_eq (by simp [fromBlocks_mulVec, mulVec_smul, dotProduct_transpose_mulVec]; /-> t : ℝ  ⊢ t * (t * g ⬝ᵥ S *ᵥ g) + t * g ⬝ᵥ B *ᵥ x + (t * g ⬝ᵥ B *ᵥ x + x ⬝ᵥ A *ᵥ x) = g ⬝ᵥ S *ᵥ g * (t * t) + 2 * g ⬝ᵥ B *ᵥ x * t + x ⬝ᵥ A *ᵥ x -/ ring)
  --> this : discrim (g ⬝ᵥ S *ᵥ g) (2 * g ⬝ᵥ B *ᵥ x) (x ⬝ᵥ A *ᵥ x) ≤ 0
  rw [discrim] at this; /-> this : (2 * g ⬝ᵥ B *ᵥ x) ^ 2 - 4 * g ⬝ᵥ S *ᵥ g * x ⬝ᵥ A *ᵥ x ≤ 0 -/ linarith

lemma Cov.cap (h : Cov x s S) (hA : A.PosSemidef) (hs : 0 ≤ s) (ht : 0 ≤ t) (e : x ⬝ᵥ (A * S * A) *ᵥ x ≤ t * x ⬝ᵥ A *ᵥ x) :
    x ⬝ᵥ A *ᵥ x ≤ s * t := by
  have := h (A *ᵥ x)
  --> this : (A *ᵥ x ⬝ᵥ x) ^ 2 ≤ s * A *ᵥ x ⬝ᵥ S *ᵥ A *ᵥ x
  grw [quad_map, dot_left, show Aᵀ = A from hA.1, e] at this
  --> this : (x ⬝ᵥ A *ᵥ x) ^ 2 ≤ s * (t * x ⬝ᵥ A *ᵥ x)
  nlinarith [mul_nonneg hs ht]

lemma Cov.self (h : S.PosSemidef) (x) : Cov (S *ᵥ x) (x ⬝ᵥ S *ᵥ x) S :=
  .of_blocks ((congrArg PosSemidef (by rw [show Sᵀ = S from h.1]; ext (i | i) (j | j) <;> rfl)).mp (h.submatrix (Sum.elim id id))) x

lemma Cov.mix {S : ℕ → Matrix ι ι ℝ} {u} {c : ℕ → ℝ} (h : Cov x s (∑ l ∈ u, S l)) (hA : A.PosSemidef) (hs : 0 ≤ s) (hS : ∀ l, (S l).PosSemidef)
    (e : ∀ l ∈ u, 0 ≤ c l ∧ ∀ x s, 0 ≤ s → Cov x s (S l) → x ⬝ᵥ A *ᵥ x ≤ s * c l) : x ⬝ᵥ A *ᵥ x ≤ s * ∑ l ∈ u, c l := by
  refine h.cap hA hs (sum_nonneg fun l h => (e l h).1) ?_
  --> ⊢ x ⬝ᵥ ((A * ∑ l ∈ u, S l) * A) *ᵥ x ≤ (∑ l ∈ u, c l) * x ⬝ᵥ A *ᵥ x
  simp only [mul_sum, sum_mul, sum_mulVec, dotProduct_sum]
  --> ⊢ ∑ i ∈ u, x ⬝ᵥ (A * S i * A) *ᵥ x ≤ ∑ i ∈ u, c i * x ⬝ᵥ A *ᵥ x
  refine sum_le_sum fun l h => ?_
  --> l : ℕ;  h : l ∈ u  ⊢ x ⬝ᵥ (A * S l * A) *ᵥ x ≤ c l * x ⬝ᵥ A *ᵥ x
  have a := Cov.self hA x (S l *ᵥ A *ᵥ x)
  --> a : (S l *ᵥ A *ᵥ x ⬝ᵥ A *ᵥ x) ^ 2 ≤ x ⬝ᵥ A *ᵥ x * S l *ᵥ A *ᵥ x ⬝ᵥ A *ᵥ S l *ᵥ A *ᵥ x
  have p := quad_nonneg hA x
  --> p : 0 ≤ x ⬝ᵥ A *ᵥ x
  grw [(e l h).2 _ _ (quad_nonneg (hS l) _) (.self (hS l) (A *ᵥ x)), dotProduct_comm, quad_map, show Aᵀ = A from hA.1] at a
  --> a : (x ⬝ᵥ (A * S l * A) *ᵥ x) ^ 2 ≤ x ⬝ᵥ A *ᵥ x * (x ⬝ᵥ (A * S l * A) *ᵥ x * c l)
  nlinarith [mul_nonneg p (e l h).1]

lemma Cov.trace (h : Cov x s S) (hA : A.PosSemidef) : x ⬝ᵥ A *ᵥ x ≤ s * trace (A * S) := by
  obtain ⟨n, B, rfl⟩ := hA.cholesky
  --> n : ℕ;  B : Matrix (Fin n) ι ℝ;  hA : (Bᵀ * B).PosSemidef
  --> ⊢ x ⬝ᵥ (Bᵀ * B) *ᵥ x ≤ s * (Bᵀ * B * S).trace
  rw [← mulVec_mulVec, dotProduct_transpose_mulVec, ← trace_mul_cycle, Matrix.mul_assoc, Matrix.trace, mul_sum]
  --> ⊢ B *ᵥ x ⬝ᵥ B *ᵥ x ≤ ∑ i, s * (B * (S * Bᵀ)).diag i
  exact sum_le_sum fun i _ => (sq _).ge.trans (h (B i))

lemma hodge [DecidableEq ι] {q : Matrix ι ι ℝ} {Δ Ω : ι → ℝ} (h : q * qᵀ + qᵀ * q = diagonal Δ) (qq : q * q = 0)
    (c : ∀ i j, q i j ≠ 0 → Δ i = Δ j ∧ Ω i = Ω j) :
    let H := diagonal Δ⁻¹ * qᵀ * q
    q * H = q ∧ Hᵀ * diagonal (Δ * Ω) * H = qᵀ * diagonal Ω * q := by
  intro H
  --> H : Matrix ι ι ℝ  ⊢ q * H = q ∧ Hᵀ * diagonal (Δ * Ω) * H = qᵀ * diagonal Ω * q
  have d (f : ℝ → ℝ → ℝ) := diag_comm fun i j e => congrArg₂ f (c i j e).1 (c i j e).2
  --> d : ∀ (f : ℝ → ℝ → ℝ), (diagonal fun i => f (Δ i) (Ω i)) * q = q * diagonal fun j => f (Δ j) (Ω j)
  have a (Ω : ι → ℝ) : (diagonal fun i => (Δ i)⁻¹ * (Δ i * Ω i)) * q = diagonal Ω * q := by
    ext i j
    --> i j : ι  ⊢ ((diagonal fun i => (Δ i)⁻¹ * (Δ i * Ω i)) * q) i j = (diagonal Ω * q) i j
    rw [diagonal_mul, diagonal_mul]
    --> ⊢ (Δ i)⁻¹ * (Δ i * Ω i) * q i j = Ω i * q i j
    by_cases e : Δ i = 0
    --> e : Δ i = 0
    · have : q i ⬝ᵥ q i + qᵀ i ⬝ᵥ qᵀ i = 0 := (congrFun₂ h i i).trans ((diagonal_apply_eq ..).trans e)
      have p (x : ι → ℝ) : 0 ≤ x ⬝ᵥ x := sum_nonneg fun _ _ => mul_self_nonneg _
      simp [dotProduct_self_eq_zero.1 ((add_eq_zero_iff_of_nonneg (p _) (p _)).1 this).1]
    --> e : ¬Δ i = 0
    · rw [inv_mul_cancel_left₀ e]
  have b : q * H = q := by
    have e : q * diagonal Δ⁻¹ = _ := (d fun a _ => a⁻¹).symm
    --> e : q * diagonal Δ⁻¹ = (diagonal fun i => (Δ i)⁻¹) * q
    have f : q * (qᵀ * q) = diagonal Δ * q := by simp [← h, add_mul, mul_assoc, qq]
    simp only [H, mul_assoc, slide e, f]
    --> ⊢ (diagonal fun i => (Δ i)⁻¹) * (diagonal Δ * q) = q
    simpa [← mul_assoc] using a fun _ => 1
  have e : q * (diagonal Δ⁻¹ * diagonal (Δ * Ω)) = diagonal Ω * q := by
    rw [diagonal_mul_diagonal, ← a]; /-> ⊢ (q * diagonal fun i => Δ⁻¹ i * (Δ * Ω) i) = (diagonal fun i => (Δ i)⁻¹ * (Δ i * Ω i)) * q -/ exact (d fun a b => a⁻¹ * (a * b)).symm
  exact ⟨b, .trans (by simp only [H, transpose_mul, transpose_transpose, diagonal_transpose, mul_assoc])
    (congr(qᵀ * $e * H).trans (by simp only [mul_assoc, b]))⟩
end

abbrev Op (L : ℕ) := Matrix (Word L) (Word L) ℝ

variable {L : ℕ} {G G' : ℕ → Mat} {M S S' : Op L} {x y : Word L → ℝ} {s : ℝ} {c : ℤ} {g : ℤ → ℤ}

lemma kron_psd' : ∀ {L}, (∀ p < L, (G p).PosSemidef) → (kron G : Op L).PosSemidef
  | 0, _ => kron_one ▸ PosSemidef.one (n := Word 0) (R := ℝ)
  | L + 1, h => kron_succ G ▸ ((kron_psd' fun p e => h p (by omega)).kron (h L L.lt_succ_self)).submatrix _

lemma kron_psd (h : ∀ p, (G p).PosSemidef) {L} : (kron G : Op L).PosSemidef := kron_psd' fun p _ => h p

lemma nrm_le {m : ℕ → ℕ → ℕ → ℝ} (h : ∀ p < L, ∀ x : ℕ → ℝ, 0 ≤ ∑ i ∈ range 34, ∑ j ∈ range 34, x i * m p i j * x j)
    (a : ∀ p < L, (G p).PosSemidef) (b : ∀ p < L, (G' p).PosSemidef) (e : ∀ p < L, ∀ i j : Leg, m p i j = G' p i j - G p i j)
    (x : Word L → ℝ) : x ⬝ᵥ kron G *ᵥ x ≤ x ⬝ᵥ kron G' *ᵥ x := by
  rw [← sub_nonneg, ← dotProduct_sub, ← sub_mulVec]
  --> ⊢ 0 ≤ x ⬝ᵥ (kron G' - kron G) *ᵥ x
  refine quad_nonneg ?_ x
  --> ⊢ (kron G' - kron G).PosSemidef
  clear x
  induction L with
  --> a : ∀ p < 0, PosSemidef (G p);  b : ∀ p < 0, PosSemidef (G' p)
  --> e : ∀ p < 0, ∀ (i j : Leg), m p ↑i ↑j = G' p i j - G p i j
  | zero => exact sub_self (kron G : Op 0) ▸ PosSemidef.zero
  | succ L ih =>
    --> a : ∀ p < L + 1, PosSemidef (G p);  b : ∀ p < L + 1, PosSemidef (G' p)
    --> e : ∀ p < L + 1, ∀ (i j : Leg), m p ↑i ↑j = G' p i j - G p i j
    rw [Nat.forall_lt_succ_right] at h a b e
    --> a : (∀ m < L, PosSemidef (G m)) ∧ PosSemidef (G L)
    --> b : (∀ m < L, PosSemidef (G' m)) ∧ PosSemidef (G' L)
    --> e : (∀ m_1 < L, ∀ (i j : Leg), m m_1 ↑i ↑j = G' m_1 i j - G m_1 i j) ∧ ∀ (i j : Leg), m L ↑i ↑j = G' L i j - G L i j
    have : (G' L - G L).PosSemidef := .of_dotProduct_mulVec_nonneg (b.2.1.sub a.2.1) fun x => by
      --> x : Leg → ℝ  ⊢ 0 ≤ star x ⬝ᵥ (G' L - G L) *ᵥ x
      simpa [sum_range, e.2, dotProduct, mulVec, mul_sum, mul_assoc] using h.2 (x <| .ofNat 34 ·)
    refine (congrArg PosSemidef (Matrix.ext fun _ _ => ?_)).mp
      ((((ih h.1 a.1 b.1 e.1).kron b.2).add ((kron_psd' a.1).kron this)).submatrix unsnoc)
    --> x✝¹ x✝ : Word (L + 1)
    --> ⊢ (kroneckerMap (fun x1 x2 => x1 * x2) (kron G' - kron G) (G' L) + kroneckerMap (fun x1 x2 => x1 * x2) (kron G) (G' L - G L)).submatrix unsnoc unsnoc x✝¹ x✝ = (kron G' - kron G) x✝¹ x✝
    simp only [kron_succ, submatrix_apply, Matrix.add_apply, Matrix.sub_apply, kroneckerMap_apply]; /-> ⊢ (kron G' (unsnoc x✝¹).1 (unsnoc x✝).1 - kron G (unsnoc x✝¹).1 (unsnoc x✝).1) * G' L (unsnoc x✝¹).2 (unsnoc x✝).2 + kron G (unsnoc x✝¹).1 (unsnoc x✝).1 * (G' L (unsnoc x✝¹).2 (unsnoc x✝).2 - G L (unsnoc x✝¹).2 (unsnoc x✝).2) = kron G' (unsnoc x✝¹).1 (unsnoc x✝).1 * G' L (unsnoc x✝¹).2 (unsnoc x✝).2 - kron G (unsnoc x✝¹).1 (unsnoc x✝).1 * G L (unsnoc x✝¹).2 (unsnoc x✝).2 -/ ring

lemma kron_ne {w w' : Word L} (h : kron G w w' ≠ 0) (p : Fin L) : G p (w p) (w' p) ≠ 0 := fun e => h (prod_eq_zero (mem_univ p) e)

def D (L : ℕ) (f : ℤ → ℝ) : Op L := diagonal fun w => f ((words L).q w)
def Moves (g : ℤ → ℤ) (M : Op L) : Prop := ∀ f, D L f * M = M * D L (f ∘ g)
def Charge (c : ℤ) (x : Word L → ℝ) : Prop := ∀ f, D L f *ᵥ x = f c • x

lemma moves (h : ∀ o i, M o i ≠ 0 → (words L).q o = g ((words L).q i)) : Moves g M :=
  fun f => diag_comm fun o i e => congrArg f (h o i e)

lemma moves_kron (g : ℤ →+ ℤ) (h : ∀ p < L, ∀ o i, G p o i ≠ 0 → (std 34).q o = g ((std 34).q i)) : Moves g (kron G : Op L) :=
  moves fun _ _ e => (Fintype.sum_congr _ _ fun p : Fin L => h p p.2 _ _ (kron_ne e p)).trans (map_sum ..).symm

lemma Charge.map (h : Charge c x) (m : Moves g M) : Charge (g c) (M *ᵥ x) := fun f => by
  --> ⊢ D L f *ᵥ M *ᵥ x = f (g c) • M *ᵥ x
  rw [mulVec_mulVec, m, ← mulVec_mulVec, h, mulVec_smul]; /-> ⊢ (f ∘ g) c • M *ᵥ x = f (g c) • M *ᵥ x -/ rfl

def Sym (S : Op L) : Prop := S.PosSemidef ∧ Moves id S ∧ (words L).F * S * (words L).Fᵀ = S

lemma Sym.sum {S : ℕ → Op L} (h : ∀ k, Sym (S k)) (n) : Sym (∑ k ∈ range n, S k) :=
  ⟨posSemidef_sum _ fun k _ => (h k).1, fun f => by simp only [mul_sum, sum_mul, (h _).2.1 f],
    by simp only [mul_sum, sum_mul, (h _).2.2]⟩

/-- The Jordan-Wigner sum. -/
def jw (L : ℕ) (G : ℕ → Mat) : Op L := ∑ i ∈ range L, kron fun k => if k < i then (std 34).P else if k = i then G k else 1

lemma jw_succ : jw (L + 1) G = (jw L G ⊗ₖ 1 + (words L).P ⊗ₖ G L).submatrix unsnoc unsnoc := by
  ext
  --> i✝ j✝ : Word (L + 1)  ⊢ jw (L + 1) G i✝ j✝ = … unsnoc unsnoc i✝ j✝
  simp +contextual [jw, sum_range_succ, kron_succ, words_P, Matrix.sum_apply, sum_mul, LT.lt.not_gt, LT.lt.ne', sum_congr rfl]
  --> ⊢ kron (fun k => if k < L then (std 34).P else if k = L then G L else 1) (unsnoc i✝).1 (unsnoc j✝).1 = kron (fun x => (std 34).P) (unsnoc i✝).1 (unsnoc j✝).1 ∨ G L (unsnoc i✝).2 (unsnoc j✝).2 = 0
  simp [kron]

lemma jw_transpose : (jw L G)ᵀ = jw L fun p => (G p)ᵀ := by
  simp only [jw, transpose_sum, kron_transpose, apply_ite transpose, Mod.P_transpose, transpose_one]

lemma jw_ne {t : Leg → ℕ} (h : ∀ p i j, G p i j ≠ 0 → t i = t j) {w w'} (e : jw L G w w' ≠ 0) (p) : t (w p) = t (w' p) := by
  rw [jw, Matrix.sum_apply] at e
  --> e : ∑ c ∈ range L, kron (fun k => if k < c then (std 34).P else if k = c then G k else 1) w w' ≠ 0
  obtain ⟨i, -, e⟩ := exists_ne_zero_of_sum_ne_zero e
  --> i : ℕ;  e : kron (fun k => if k < i then (std 34).P else if k = i then G k else 1) w w' ≠ 0
  have := kron_ne e p
  --> this : (if ↑p < i then (std 34).P else if ↑p = i then G ↑p else 1) (w p) (w' p) ≠ 0
  split_ifs at this
  --> h✝ : ↑p < i;  this : (std 34).P (w p) (w' p) ≠ 0
  exacts [congrArg t (not_imp_comm.1 (diagonal_apply_ne _) this), h _ _ _ this, congrArg t (not_imp_comm.1 one_apply_ne this)]

lemma jw_kron {B : ℕ → Mat} (h : ∀ p < L, (std 34).P * B p = B p * (std 34).P ∧ G p * B p = B p * G' p) :
    jw L G * kron B = kron B * jw L G' := by
  simp only [jw, sum_mul, mul_sum, kron_mul]
  --> ⊢ (∑ x ∈ range L, kron fun i => (if i < x then (std 34).P else if i = x then G i else 1) * B i) = ∑ x ∈ range L, kron fun i => B i * if i < x then (std 34).P else if i = x then G' i else 1
  exact sum_congr rfl fun i _ => kron_congr fun p e => by simp only [ite_mul, mul_ite, h p e, one_mul, mul_one]

lemma jw_odd (h : ∀ p, (std 34).P * G p = -(G p * (std 34).P)) : (words L).P * jw L G = -(jw L G * (words L).P) := by
  simp only [jw, words_P, mul_sum, sum_mul, ← sum_neg_distrib, kron_mul]
  --> ⊢ (∑ x ∈ range L, kron fun i => (std 34).P * if i < x then (std 34).P else if i = x then G i else 1) = ∑ x ∈ range L, -kron fun i => (if i < x then (std 34).P else if i = x then G i else 1) * (std 34).P
  refine sum_congr rfl fun i hi => ?_
  --> i : ℕ;  hi : i ∈ range L
  --> ⊢ (kron fun i_1 => (std 34).P * if i_1 < i then (std 34).P else if i_1 = i then G i_1 else 1) = -kron fun i_1 => (if i_1 < i then (std 34).P else if i_1 = i then G i_1 else 1) * (std 34).P
  rw [← neg_one_smul ℝ, ← prod_ite_eq_of_mem' _ i (fun _ => (-1 : ℝ)) hi, ← kron_smul]
  --> ⊢ … = kron fun i_1 => (if i_1 = i then -1 else 1) • (… * (std 34).P)
  refine kron_congr fun k _ => ?_
  --> k : ℕ;  x✝ : k < L
  --> ⊢ ((std 34).P * if k < i then (std 34).P else if k = i then G k else 1) = (if k = i then -1 else 1) • ((if k < i then (std 34).P else if k = i then G k else 1) * (std 34).P)
  split_ifs <;> first | omega | simp [h]

lemma jw_anti {d : ℕ → Leg → ℝ} (a : ∀ p, (std 34).P * G p = -(G p * (std 34).P)) (b : ∀ p, (std 34).P * G' p = -(G' p * (std 34).P))
    (h : ∀ p < L, G p * G' p + G' p * G p = diagonal (d p)) :
    jw L G * jw L G' + jw L G' * jw L G = diagonal fun w => ∑ p : Fin L, d p (w p) := by
  induction L with
  --> h : ∀ p < 0, G p * G' p + G' p * G p = diagonal (d p)
  --> ⊢ jw 0 G * jw 0 G' + jw 0 G' * jw 0 G = diagonal fun w => ∑ p, d (↑p) (w p)
  | zero => simp [jw]
  | succ L ih =>
    --> ih : (∀ p < L, G p * G' p + G' p * G p = diagonal (d p)) → jw L G * jw L G' + jw L G' * jw L G = diagonal fun w => ∑ p, d (↑p) (w p)
    --> h : ∀ p < L + 1, G p * G' p + G' p * G p = diagonal (d p)
    --> ⊢ jw (L + 1) G * jw (L + 1) G' + jw (L + 1) G' * jw (L + 1) G = diagonal fun w => ∑ p, d (↑p) (w p)
    simp only [jw_succ, ← submatrix_mul _ _ _ _ _ unsnoc_bij, add_mul, mul_add, ← mul_kronecker_mul, one_mul, mul_one,
      jw_odd a, jw_odd b, Mod.P_P, eq_sub_of_add_eq (h L L.lt_succ_self), eq_sub_of_add_eq (ih fun p e => h p (by omega))]
    ext w w'
    --> w w' : Word (L + 1)  ⊢ (long)
    trans ((diagonal fun w : Word L => ∑ p : Fin L, d p (w p)) ⊗ₖ (1 : Mat) + (1 : Op L) ⊗ₖ diagonal (d L)) (unsnoc w) (unsnoc w')
    · simp only [submatrix_apply, Matrix.add_apply, Matrix.sub_apply, Matrix.neg_apply, kroneckerMap_apply]; ring
    --> ⊢ (kroneckerMap (fun x1 x2 => x1 * x2) (diagonal fun w => ∑ p, d (↑p) (w p)) 1 + kroneckerMap (fun x1 x2 => x1 * x2) 1 (diagonal (d L))) (unsnoc w) (unsnoc w') = diagonal (fun w => ∑ p, d (↑p) (w p)) w w'
    · simp only [← diagonal_one, diagonal_kronecker_diagonal, diagonal_add, diagonal_apply, unsnoc_bij.1.eq_iff,
        Fin.sum_univ_castSucc, one_mul, mul_one]; /-> ⊢ (if w = w' then ∑ p, d (↑p) ((unsnoc w).1 p) + d L (unsnoc w).2 else 0) = if w = w' then ∑ i, d (↑i.castSucc) (w i.castSucc) + d (↑(Fin.last L)) (w (Fin.last L)) else 0 -/ rfl

variable [Wall] [Checked]

lemma moves_T : Moves (-·) (𝕋 L) := moves fun _ _ => T_q

lemma F_apply (h g : Leg) : (std 34).F h g = if mir h = g then TN.tnFs g else 0 := by
  rw [if_congr mir_inv.eq_iff rfl rfl, ← mul_boole, ← one_apply, ← tnIs_fin, val_mir]; /-> ⊢ (std 34).F h g = TN.tnFs ↑g * TN.tnIs (↑h) (stMir 34 ↑g) -/ rfl

lemma moves_F : Moves (-·) (words L).F := moves_kron (G := fun _ => (std 34).F) negAddMonoidHom fun _ _ o i e => by
  --> ⊢ (std 34).q o = negAddMonoidHom ((std 34).q i)
  rw [F_apply, ite_ne_right_iff, mir_inv.eq_iff] at e
  --> e : o = mir i ∧ TN.tnFs ↑i ≠ 0
  rw [e.1]; /-> ⊢ (std 34).q (mir i) = negAddMonoidHom ((std 34).q i) -/ exact congrFun (Mod.mk.inj (Standard.mir_eq (d := 34))).1 i

lemma Cov.layers (h : Cov x s S) (hx : Charge c x) (hc : c % 2 = 1) (a : Sym S) (b : Sym S') {n} (hM : eta L * 𝕋 L ^ (n : ℕ) = M) :
    4 * (M *ᵥ x) ⬝ᵥ S' *ᵥ M *ᵥ x ≤ s * Matrix.trace (S' * M * (S - (words L).P * S) * Mᵀ) := by
  let π (p : ℤ → Bool) := D L fun z => if p z then 1 else 0
  have key {x} (h : Cov x s S) (p) : (M *ᵥ π p *ᵥ x) ⬝ᵥ S' *ᵥ M *ᵥ π p *ᵥ x ≤ s * Matrix.trace (S' * M * (π p * S) * Mᵀ) := by
    have e : π p * S * (π p)ᵀ = π p * S := by rw [a.2.1, mul_assoc]; /-> ⊢ S * (D L ((fun z => if p z = true then 1 else 0) ∘ id) * (π p)ᵀ) = S * D L ((fun z => if p z = true then 1 else 0) ∘ id) -/ simp +contextual [π, D]
    have := ((h.map (π p)).map M).trace b.1
    --> this : M *ᵥ π p *ᵥ x ⬝ᵥ S' *ᵥ M *ᵥ π p *ᵥ x ≤ s * (S' * (M * (π p * S * (π p)ᵀ) * Mᵀ)).trace
    rwa [e, ← mul_assoc S', ← mul_assoc S'] at this
  have e : M *ᵥ (words L).F *ᵥ x = (words L).Fᵀ *ᵥ M *ᵥ (sg c ^ n • x) := by
    have {x} (hx : (words L).P *ᵥ x = sg c • x) (n : ℕ) : 𝕋 L ^ n *ᵥ (words L).F *ᵥ x = (words L).F *ᵥ 𝕋 L ^ n *ᵥ (sg c ^ n • x) := by
      induction n generalizing x with
      --> hM : eta L * 𝕋 L ^ n = M  ⊢ 𝕋 L ^ 0 *ᵥ (words L).F *ᵥ x = (words L).F *ᵥ 𝕋 L ^ 0 *ᵥ sg c ^ 0 • x
      | zero => simp
      | succ n ih =>
        --> ih : ∀ {x : Word L → ℝ}, (words L).P *ᵥ x = sg c • x → 𝕋 L ^ n *ᵥ (words L).F *ᵥ x = (words L).F *ᵥ 𝕋 L ^ n *ᵥ sg c ^ n • x
        --> ⊢ 𝕋 L ^ (n + 1) *ᵥ (words L).F *ᵥ x = (words L).F *ᵥ 𝕋 L ^ (n + 1) *ᵥ sg c ^ (n + 1) • x
        rw [pow_succ, mulVec_mulVec, mul_assoc, T_F]
        --> ⊢ (𝕋 L ^ n * ((words L).F * 𝕋 L * (words L).P)) *ᵥ x = (words L).F *ᵥ (𝕋 L ^ n * 𝕋 L) *ᵥ sg c ^ (n + 1) • x
        simp only [← mulVec_mulVec, hx, mulVec_smul, smul_smul, pow_succ',
          ih (x := 𝕋 L *ᵥ x) (by rw [mulVec_mulVec, T_P, ← mulVec_mulVec, hx, mulVec_smul])]
    rw [← hM, ← mulVec_mulVec, this (hx sg), mulVec_mulVec, ← eta_hom.F, ← mulVec_mulVec, ← mulVec_mulVec]; /-> ⊢ (words L).dag.F *ᵥ eta L *ᵥ 𝕋 L ^ n *ᵥ sg c ^ n • x = (words L).Fᵀ *ᵥ eta L *ᵥ 𝕋 L ^ n *ᵥ sg c ^ n • x -/ rfl
  have f : S - (words L).P * S = (2 : ℝ) • (π (· = c) + π (· = -c) + π fun z => z % 2 = 1 ∧ z ≠ c ∧ z ≠ -c) * S := by
    rw [← one_sub_mul, ← diagonal_one]
    --> ⊢ ((diagonal fun x => 1) - (words L).P) * S = …
    simp only [π, D, Mod.P, diagonal_sub, diagonal_add, ← diagonal_smul]
    --> ⊢ (diagonal fun i => 1 - sg ((words L).q i)) * S = diagonal (2 • fun i => ((if decide ((words L).q i = c) = true then 1 else 0) + if decide ((words L).q i = -c) = true then 1 else 0) + if decide ((words L).q i % 2 = 1 ∧ (words L).q i ≠ c ∧ (words L).q i ≠ -c) = true then 1 else 0) * S
    congr 2; ext w
    --> w : Word L  ⊢ 1 - sg ((words L).q w) = … w
    simp only [sg, Pi.smul_apply, smul_eq_mul]; /-> ⊢ (1 - if Even ((words L).q w) then 1 else -1) = 2 * (((if decide ((words L).q w = c) = true then 1 else 0) + if decide ((words L).q w = -c) = true then 1 else 0) + if decide ((words L).q w % 2 = 1 ∧ (words L).q w ≠ c ∧ (words L).q w ≠ -c) = true then 1 else 0) -/ grind
  have p := key h (· = c)
  --> p : M *ᵥ (π fun x => decide (x = c)) *ᵥ x ⬝ᵥ S' *ᵥ M *ᵥ (π fun x => decide (x = c)) *ᵥ x ≤ s * (S' * M * ((π fun x => decide (x = c)) * S) * Mᵀ).trace
  have q := key (a.2.2 ▸ h.map (words L).F) (· = -c)
  --> q : M *ᵥ (π fun x => decide (x = -c)) *ᵥ (words L).F *ᵥ x ⬝ᵥ S' *ᵥ M *ᵥ (π fun x => decide (x = -c)) *ᵥ (words L).F *ᵥ x ≤ s * (S' * M * ((π fun x => decide (x = -c)) * S) * Mᵀ).trace
  rw [hx] at p
  --> p : M *ᵥ (if (fun x => decide (x = c)) c = true then 1 else 0) • x ⬝ᵥ S' *ᵥ M *ᵥ (if (fun x => decide (x = c)) c = true then 1 else 0) • x ≤ …
  rw [hx.map moves_F] at q
  --> q : M *ᵥ (if (fun x => decide (x = -c)) (-c) = true then 1 else 0) • (words L).F *ᵥ x ⬝ᵥ S' *ᵥ M *ᵥ (if (fun x => decide (x = -c)) (-c) = true then 1 else 0) • (words L).F *ᵥ x ≤ …
  simp only [decide_true, if_true, one_smul] at p q
  --> p : M *ᵥ x ⬝ᵥ S' *ᵥ M *ᵥ x ≤ s * (S' * M * ((π fun x => decide (x = c)) * S) * Mᵀ).trace
  --> q : M *ᵥ (words L).F *ᵥ x ⬝ᵥ S' *ᵥ M *ᵥ (words L).F *ᵥ x ≤ …
  rw [e, quad_map, transpose_transpose, b.2.2] at q
  --> q : M *ᵥ sg c ^ n • x ⬝ᵥ S' *ᵥ M *ᵥ sg c ^ n • x ≤ s * (S' * M * ((π fun x => decide (x = -c)) * S) * Mᵀ).trace
  simp only [mulVec_smul, dotProduct_smul, smul_dotProduct, smul_smul, ← mul_pow, sg_mul_sg, one_pow, one_smul] at q
  --> q : M *ᵥ x ⬝ᵥ S' *ᵥ M *ᵥ x ≤ s * (S' * M * ((π fun x => decide (x = -c)) * S) * Mᵀ).trace
  simp only [f, smul_mul_assoc, mul_smul_comm, trace_smul, mul_add, add_mul, trace_add, smul_eq_mul]
  --> ⊢ 4 * M *ᵥ x ⬝ᵥ S' *ᵥ M *ᵥ x ≤ s * (2 * (S' * M * ((π fun x => decide (x = c)) * S) * Mᵀ).trace) + s * (2 * (S' * M * ((π fun x => decide (x = -c)) * S) * Mᵀ).trace) + s * (2 * (S' * M * ((π fun z => decide (z % 2 = 1 ∧ z ≠ c ∧ z ≠ -c)) * S) * Mᵀ).trace)
  linarith [(quad_nonneg b.1 _).trans (key h fun z => z % 2 = 1 ∧ z ≠ c ∧ z ≠ -c)]

lemma potential {B : Op L} {q : Fin 2 → Op L} {Δ Ω : Word L → ℝ} (hB : IsUnit B) (mB : Moves id B)
    (hq : ∀ r, (words L).Q r * B = B * q r) (h : ∀ r s, q r * (q s)ᵀ + (q s)ᵀ * q r = if r = s then diagonal Δ else 0)
    (c : ∀ r i j, q r i j ≠ 0 → Δ i = Δ j ∧ Ω i = Ω j) (hy : Null y) :
    ∃ ρ z u, (words L).Q 1 *ᵥ ρ = B *ᵥ z ∧ (words L).Q 0 *ᵥ B *ᵥ z = y ∧ B *ᵥ u = y ∧ Charge (-1) (B *ᵥ z) ∧
      (∀ w, Δ w = 0 → z w = 0) ∧ z ⬝ᵥ diagonal (Δ * Ω) *ᵥ z = u ⬝ᵥ diagonal Ω *ᵥ u := by
  obtain ⟨ρ, e⟩ := hy.N
  --> ρ : Word L → ℝ;  e : (words L).N *ᵥ ρ = y
  obtain ⟨σ, rfl⟩ := mulVec_surjective_iff_isUnit.2 hB ρ
  --> σ : Word L → ℝ;  e : (words L).N *ᵥ B *ᵥ σ = y
  have qv (r v) : (words L).Q r *ᵥ B *ᵥ v = B *ᵥ q r *ᵥ v := by simp only [mulVec_mulVec, hq]
  have qq (r s) : B * (q r * q s) = (words L).Q r * (words L).Q s * B := by simp only [mul_assoc, slide (hq _)]
  rw [Mod.N, ← mulVec_mulVec, qv, qv] at e
  --> e : B *ᵥ q 0 *ᵥ q 1 *ᵥ σ = y
  obtain ⟨a, b⟩ := hodge (h 0 0) (hB.mul_right_eq_zero.1 (by rw [qq, Mod.Q_Q, zero_mul])) (c 0)
  --> a : q 0 * (diagonal Δ⁻¹ * (q 0)ᵀ * q 0) = q 0
  --> b : (diagonal Δ⁻¹ * (q 0)ᵀ * q 0)ᵀ * diagonal (Δ * Ω) * (diagonal Δ⁻¹ * (q 0)ᵀ * q 0) = (q 0)ᵀ * diagonal Ω * q 0
  set H := diagonal Δ⁻¹ * (q 0)ᵀ * q 0
  have k : H * q 1 = q 1 * H := by
    have a : q 0 * q 1 = -(q 1 * q 0) := hB.mul_right_inj.1 (by rw [mul_neg, qq, qq, Mod.Lawful.anti, neg_mul])
    have b : diagonal Δ⁻¹ * q 1 = q 1 * diagonal Δ⁻¹ := diag_comm fun i j e => congrArg (·⁻¹) (c 1 i j e).1
    simp only [H, mul_assoc, a, mul_neg, neg_mul, neg_neg, slide b, slide (eq_neg_of_add_eq_zero_right (h 1 0))]
  refine ⟨B *ᵥ H *ᵥ σ, H *ᵥ q 1 *ᵥ σ, _, by rw [qv]; simp only [mulVec_mulVec, k], by rw [qv, mulVec_mulVec _ _ H, a, e], e, ?_,
    fun w e => by simp [H, ← mulVec_mulVec, mulVec_diagonal, e], by rw [quad_map, b, ← quad_map]⟩
  --> ⊢ Charge (-1) (B *ᵥ H *ᵥ q 1 *ᵥ σ)
  have u : Charge 0 (q 0 *ᵥ q 1 *ᵥ σ) := fun f => mulVec_injective_of_isUnit hB <| by
    --> f : ℤ → ℝ  ⊢ B *ᵥ D L f *ᵥ q 0 *ᵥ q 1 *ᵥ σ = B *ᵥ f 0 • q 0 *ᵥ q 1 *ᵥ σ
    rw [mulVec_smul, mulVec_mulVec, show B * D L f = _ from (mB f).symm, ← mulVec_mulVec, e]
    --> ⊢ D L f *ᵥ y = f 0 • y
    ext w; /-> w : Word L  ⊢ (D L f *ᵥ y) w = (f 0 • y) w -/ by_cases e : y w = 0 <;> simp [D, mulVec_diagonal, e, hy.q]
  have m : Moves (· + 1) (q 0) := fun f => hB.mul_right_inj.1 <| by
    --> f : ℤ → ℝ  ⊢ B * (D L f * q 0) = B * (q 0 * D L (f ∘ fun x => x + 1))
    have a (f) : B * D L f = _ := (mB f).symm
    --> a : ∀ (f : ℤ → ℝ), B * D L f = D L f * B
    simp only [slide (a _), slide (hq 0).symm, mul_assoc, slide (moves (g := (· + 1)) (Mod.Lawful.shift (M := words L) 0) f)]
  simp only [H, ← mulVec_mulVec]
  --> ⊢ Charge (-1) (B *ᵥ diagonal Δ⁻¹ *ᵥ (q 0)ᵀ *ᵥ q 0 *ᵥ q 1 *ᵥ σ)
  refine ((u.map (g := (· - 1)) fun f => ?_).map (g := id) fun _ => commute_diagonal ..).map mB
  --> f : ℤ → ℝ  ⊢ D L f * (q 0)ᵀ = (q 0)ᵀ * D L (f ∘ fun x => x - 1)
  simpa [D] using congrArg transpose (m (f <| · - 1)).symm

lemma K_Q (ρ : Word L → ℝ) (h : Null y) (e : (words L).Q 0 *ᵥ x = y) :
    |K ((words L).Q 0 *ᵥ (words L).Q 1 *ᵥ ρ) y| = |(eta L *ᵥ x) ⬝ᵥ (words L).Q 1 *ᵥ ρ| := by
  rw [mulVec_mulVec, ← Mod.N, K_N _ h, ← e, mulVec_mulVec, ← eta_hom.Q, dotProduct_comm (eta L *ᵥ x), dot_left]
  --> ⊢ |ρ ⬝ᵥ ((words L).dag.Q 0 * eta L) *ᵥ x| = |ρ ⬝ᵥ ((words L).Q 1)ᵀ *ᵥ eta L *ᵥ x|
  simp [Mod.dag, neg_mulVec]

lemma Q_even (n : ℕ) (hn : 2 ∣ n) : (words L).Q 0 *ᵥ 𝕋 L ^ n *ᵥ x = 𝕋 L ^ n *ᵥ (words L).Q 0 *ᵥ x := by
  obtain ⟨n, rfl⟩ := hn
  --> ⊢ (words L).Q 0 *ᵥ 𝕋 L ^ (2 * n) *ᵥ x = 𝕋 L ^ (2 * n) *ᵥ (words L).Q 0 *ᵥ x
  rw [mulVec_mulVec, mulVec_mulVec, pow_mul, (Commute.pow_right _ n).eq]
  --> ⊢ Commute ((words L).Q 0) (𝕋 L ^ 2)
  simp only [commute_iff_eq, sq, mul_assoc, slide (T_Q _), Fin.rev_rev, slide T_P, Mod.P_P, mul_one]

lemma Q_odd (h : Null ((words L).Q 0 *ᵥ x)) (c : Charge (-1) x) :
    (words L).Q 0 *ᵥ 𝕋 L *ᵥ (words L).F *ᵥ x = 𝕋 L *ᵥ (words L).Q 0 *ᵥ x := by
  rw [← h.F, mulVec_mulVec x (words L).F, words_F_Q, mulVec_mulVec x _ (_ • _), mul_smul_comm, ← mul_assoc, T_Q]
  --> ⊢ … = ((2 * ↑↑0 - 1) • ((words L).Q (Fin.rev 0).rev * 𝕋 L * (words L).P * (words L).F)) *ᵥ x
  simp [← mulVec_mulVec, show (words L).P *ᵥ _ = _ from c.map moves_F sg, sg, mulVec_neg, neg_mulVec]

end
end Stab.Pot

end

section -- Stab.Stair




/-! The operator norm of one layer, by induction from the right wall. The metric on an edge depends on a measurement of the output leg before it. -/
namespace Stab.Pot
noncomputable section
open Finset Matrix Strip
open scoped Kronecker

section
variable {ι κ ν μ : Type} [Fintype ι] [Fintype κ] [Fintype ν] [Fintype μ] {G : Matrix ι ι ℝ} {M : Matrix κ ι ℝ} {S : Matrix κ κ ℝ} {Z : Matrix ν ν ℝ}

def Over (G : Matrix ι ι ℝ) (M : Matrix κ ι ℝ) (S : Matrix κ κ ℝ) : Prop := (G - Mᵀ * S * M).PosSemidef

lemma Over.le (h : Over G M S) (x) : (M *ᵥ x) ⬝ᵥ S *ᵥ M *ᵥ x ≤ x ⬝ᵥ G *ᵥ x := by
  simpa [sub_mulVec, ← mulVec_mulVec, dotProduct_mulVec x Mᵀ, vecMul_transpose] using quad_nonneg h x

lemma Over.make {n} {f : ℕ → ℕ → ℝ} (h : ∀ x : ℕ → ℝ, 0 ≤ ∑ i ∈ range n, ∑ j ∈ range n, x i * f i j * x j) (e : ι ≃ Fin n)
    (a : G.IsHermitian) (b : S.IsHermitian) (c : ∀ i j, f (e i) (e j) = G i j - (Mᵀ * S * M) i j) : Over G M S :=
  .of_dotProduct_mulVec_nonneg (a.sub (isHermitian_conjTranspose_mul_mul M b)) fun x => by
    --> ⊢ 0 ≤ star x ⬝ᵥ (G - Mᵀ * S * M) *ᵥ x
    simpa [sum_range, ← e.sum_comp, c, dotProduct, mulVec, mul_sum, mul_assoc] using h fun i => if h : i < n then x (e.symm ⟨i, h⟩) else 0

lemma Over.congr {G' M' S'} (a : Over G M S) (f : ν → ι) (e : μ ≃ κ) (p : G.submatrix f f = G') (q : M.submatrix e f = M') (r : S.submatrix e e = S') :
    Over G' M' S' := by
  subst p q r
  --> ⊢ Over (G.submatrix f f) (M.submatrix (⇑e) f) (S.submatrix ⇑e ⇑e)
  rw [Over, transpose_submatrix, submatrix_mul_equiv, submatrix_mul_equiv]; /-> ⊢ (G.submatrix f f - (Mᵀ * S * M).submatrix f f).PosSemidef -/ exact a.submatrix f

lemma Over.sum {G : ℕ → Matrix ι ι ℝ} {S : ℕ → Matrix κ κ ℝ} {u} (h : ∀ t ∈ u, Over (G t) M (S t)) : Over (∑ t ∈ u, G t) M (∑ t ∈ u, S t) := by
  rw [Over, Matrix.mul_sum, Matrix.sum_mul, ← sum_sub_distrib]; /-> ⊢ (∑ x ∈ u, (G x - Mᵀ * S x * M)).PosSemidef -/ exact posSemidef_sum u h

lemma Over.times [DecidableEq ν] (a : Over G M S) (z : Z.PosSemidef) : Over (G ⊗ₖ Z) (M ⊗ₖ 1) (S ⊗ₖ Z) := by
  rw [Over, ← kroneckerMap_transpose, ← mul_kronecker_mul, ← mul_kronecker_mul, transpose_one, one_mul, mul_one]
  --> ⊢ (kroneckerMap (fun x1 x2 => x1 * x2) G Z - kroneckerMap (fun x1 x2 => x1 * x2) (Mᵀ * S * M) Z).PosSemidef
  exact (congrArg PosSemidef (Matrix.ext fun _ _ => sub_mul ..)).mp (a.kron z)

lemma Over.feed [DecidableEq ν] {R : Matrix μ (κ × ν) ℝ} {W} (a : Over G M S) (b : Over (S ⊗ₖ Z) R W) (z : Z.PosSemidef) :
    Over (G ⊗ₖ Z) (of fun o i => ∑ r, M r i.1 * R o (r, i.2)) W := by
  rw [show of _ = R * M ⊗ₖ (1 : Matrix ν ν ℝ) by ext; /-> i✝ : μ;  j✝ : ι × ν  ⊢ of (fun o i => ∑ r, M r i.1 * R o (r, i.2)) i✝ j✝ = (R * kroneckerMap (fun x1 x2 => x1 * x2) M 1) i✝ j✝ -/ simp [mul_apply, Fintype.sum_prod_type, one_apply, mul_comm]]
  --> ⊢ Over (kroneckerMap (fun x1 x2 => x1 * x2) G Z) (R * kroneckerMap (fun x1 x2 => x1 * x2) M 1) W
  exact (congrArg PosSemidef (by simp [Matrix.mul_sub, Matrix.sub_mul, Matrix.mul_assoc])).mp ((a.times z).add (b.conjTranspose_mul_mul_same (M ⊗ₖ 1)))
end

lemma kron_cons {L} (G : ℕ → Mat) (u v : Word (L + 1)) : kron G u v = G 0 (u 0) (v 0) * kron (fun p => G (p + 1)) (Fin.tail u) (Fin.tail v) :=
  Fin.prod_univ_succ _

def idx : Edge × Leg ≃ Fin 714 := finProdFinEquiv
lemma idx_val (c) : (idx c).1 / 34 = c.1 ∧ (idx c).1 % 34 = c.2 := by rw [show (idx c).1 = c.2 + 34 * c.1 from rfl]; /-> ⊢ (↑c.2 + 34 * ↑c.1) / 34 = ↑c.1 ∧ (↑c.2 + 34 * ↑c.1) % 34 = ↑c.2 -/ omega

variable [Wall] [Checked] [Data] [Bound] {L n w z : ℕ}

def part (d m t : ℕ) : Matrix (Fin d) (Fin d) ℝ := mat (srClass d m t)
def whole (m : ℕ) : Mat := ∑ t ∈ range (srClasses m), part 34 m t
def thin (s : ℕ) (h : Leg) : Matrix Edge Edge ℝ := mat (srLeg s h)
def gate : Matrix (Edge × Leg) (Edge × Leg) ℝ := of fun r c => (thin 1 r.2 * thin 0 c.2) c.1 r.1
def row : Word L → Word L → Matrix Edge Edge ℝ := mpo fun _ h g => thin 0 h * thin 1 g
def ahead (y m : ℕ) := ∑ t ∈ range (srClasses m), part 21 y t ⊗ₖ part 34 m t
def Parts (m : ℕ) : Prop := ∀ t < srClasses m, (part 34 m t).PosSemidef
def Step (y g y' m : ℕ) : Prop := srClasses m = srClasses y' ∧ ∀ t < srClasses y, Over (part 21 y t ⊗ₖ part 34 g 0) gate (ahead y' m)

lemma row_cons (u v : Word (L + 1)) : row u v = thin 0 (u 0) * (thin 1 (v 0) * row (Fin.tail u) (Fin.tail v)) := by
  rw [row, mpo, List.ofFn_succ, List.prod_cons, mul_assoc]; /-> ⊢ thin 0 (u 0) * (thin 1 (v 0) * (List.ofFn fun i => thin 0 (u i.succ) * thin 1 (v i.succ)).prod) = … -/ rfl

lemma descend {y g m : ℕ → ℕ} (h : ∀ p < L, (part 34 (g p) 0).PosSemidef ∧ Parts (m p) ∧ Step (y p) (g p) (y (p + 1)) (m p))
    (e : ∀ t < srClasses (y L), Over (part 21 (y L) t) (mat (srMap 3)) (whole (m L))) {t} (ht : t < srClasses (y 0)) :
    Over (part 21 (y 0) t ⊗ₖ kron fun p => part 34 (g p) 0) (of fun (v : Word (L + 1)) c => (thin 1 (v 0) * row c.2 (Fin.tail v)) c.1 0)
      (kron fun p => whole (m p)) := by
  induction L generalizing y g m t with
  | zero =>
    --> h : ∀ p < 0, (part 34 (g p) 0).PosSemidef ∧ Parts (m p) ∧ Step (y p) (g p) (y (p + 1)) (m p)
    --> e : ∀ t < srClasses (y 0), Over (part 21 (y 0) t) (mat (srMap 3)) (whole (m 0))
    refine (e t ht).congr Prod.fst (.funUnique (Fin 1) _) ?_ ?_ ?_ <;> ext <;> simp [kron, row, thin, mat, srMap]
  | succ L ih =>
    --> ih : ∀ {y g m : ℕ → ℕ}, (∀ p < L, (part 34 (g p) 0).PosSemidef ∧ Parts (m p) ∧ Step (y p) (g p) (y (p + 1)) (m p)) → (∀ t < srClasses (y L), Over (part 21 (y L) t) (mat (srMap 3)) (whole (m L))) → ∀ {t : ℕ}, t < srClasses (y 0) → Over (kroneckerMap (fun x1 x2 => x1 * x2) (part 21 (y 0) t) (kron fun p => part 34 (g p) 0)) (of fun v c => (thin 1 (v 0) * row c.2 (Fin.tail v)) c.1 0) (kron fun p => whole (m p))
    --> h : ∀ p < L + 1, (part 34 (g p) 0).PosSemidef ∧ Parts (m p) ∧ Step (y p) (g p) (y (p + 1)) (m p)
    --> e : ∀ t < srClasses (y (L + 1)), Over (part 21 (y (L + 1)) t) (mat (srMap 3)) (whole (m (L + 1)))
    obtain ⟨⟨-, a, b, c⟩, h⟩ := Nat.forall_lt_succ_left.1 h
    --> h : ∀ m_1 < L, (part 34 (g (m_1 + 1)) 0).PosSemidef ∧ Parts (m (m_1 + 1)) ∧ Step (y (m_1 + 1)) (g (m_1 + 1)) (y (m_1 + 1 + 1)) (m (m_1 + 1))
    --> a : Parts (m 0);  b : srClasses (m 0) = srClasses (y (0 + 1))
    --> c : ∀ t < srClasses (y 0), Over (kroneckerMap (fun x1 x2 => x1 * x2) (part 21 (y 0) t) (part 34 (g 0) 0)) gate (ahead (y (0 + 1)) (m 0))
    have : Over (ahead (y 1) (m 0) ⊗ₖ kron fun p => part 34 (g (p + 1)) 0) (of fun (v : Word (L + 2)) c =>
        (thin 1 (Fin.tail v 0) * row c.2 (Fin.tail (Fin.tail v))) c.1.1 0 * (1 : Mat) (v 0) c.1.2) (kron fun p => whole (m p)) := by
      refine (Over.sum (u := range (srClasses (m 0))) fun t ht => (ih (y := (y <| · + 1)) h e ((mem_range.1 ht).trans_eq b)).times (a t (mem_range.1 ht))).congr
        (fun c => ((c.1.1, c.2), c.1.2)) ((Fin.consEquiv fun _ => Leg).symm.trans (.prodComm ..)) ?_ rfl ?_ <;> ext u v
      --> u v : (Fin 21 × Fin 34) × Word L
      --> ⊢ (∑ t ∈ range (srClasses (m 0)), kroneckerMap (fun x1 x2 => x1 * x2) (kroneckerMap (fun x1 x2 => x1 * x2) (part 21 (y (0 + 1)) t) …) (part 34 (m 0) t)).submatrix (fun c => ((c.1.1, c.2), c.1.2)) (fun c => ((c.1.1, c.2), c.1.2)) u v = kroneckerMap (fun x1 x2 => x1 * x2) (ahead (y 1) (m 0)) (kron fun p => part 34 (g (p + 1)) 0) u v
      · simp only [ahead, submatrix_apply, Matrix.sum_apply, kroneckerMap_apply, sum_mul]
        --> ⊢ ∑ c ∈ range (srClasses (m 0)), part 21 (y (0 + 1)) c u.1.1 v.1.1 * kron (fun p => part 34 (g (p + 1)) 0) u.2 v.2 * part 34 (m 0) c u.1.2 v.1.2 = ∑ i ∈ range (srClasses (m 0)), part 21 (y 1) i u.1.1 v.1.1 * part 34 (m 0) i u.1.2 v.1.2 * kron (fun p => part 34 (g (p + 1)) 0) u.2 v.2
        exact sum_congr rfl fun _ _ => mul_right_comm ..
      --> u v : Word (L + 2)
      --> ⊢ (∑ t ∈ range (srClasses (m 0)), kroneckerMap (fun x1 x2 => x1 * x2) (kron fun p => whole (m (p + 1))) (part 34 (m 0) t)).submatrix (⇑((Fin.consEquiv fun x => Leg).symm.trans (Equiv.prodComm Leg (Fin (L + 1) → Leg)))) (⇑((Fin.consEquiv fun x => Leg).symm.trans (Equiv.prodComm Leg (Fin (L + 1) → Leg)))) u v = kron (fun p => whole (m p)) u v
      · rw [kron_cons, whole, submatrix_apply, Matrix.sum_apply, Matrix.sum_apply, mul_comm, mul_sum]; /-> ⊢ ∑ c ∈ range (srClasses (m 0)), kroneckerMap (fun x1 x2 => x1 * x2) (kron fun p => whole (m (p + 1))) (part 34 (m 0) c) (… u) (… v) = ∑ i ∈ range (srClasses (m 0)), kron (fun p => whole (m (p + 1))) (Fin.tail u) (Fin.tail v) * part 34 (m 0) i (u 0) (v 0) -/ rfl
    refine ((c t ht).feed this (kron_psd' fun p e => (h p e).1)).congr (fun c => ((c.1, c.2 0), Fin.tail c.2)) (.refl _) ?_ ?_ rfl <;> ext u v
    --> u v : Fin 21 × Word (L + 1)
    --> ⊢ (kroneckerMap (fun x1 x2 => x1 * x2) (kroneckerMap (fun x1 x2 => x1 * x2) (part 21 (y 0) t) (part 34 (g 0) 0)) (kron fun p => part 34 (g (p + 1)) 0)).submatrix (fun c => ((c.1, c.2 0), Fin.tail c.2)) (fun c => ((c.1, c.2 0), Fin.tail c.2)) u v = kroneckerMap (fun x1 x2 => x1 * x2) (part 21 (y 0) t) (kron fun p => part 34 (g p) 0) u v
    · simp [kron_cons, mul_assoc]
    --> u : Word (L + 1 + 1);  v : Fin 21 × Word (L + 1)
    --> ⊢ (of fun o i => ∑ r, gate r i.1 * of (fun v c => (thin 1 (Fin.tail v 0) * row c.2 (Fin.tail (Fin.tail v))) c.1.1 0 * 1 (v 0) c.1.2) o (r, i.2)).submatrix (⇑(Equiv.refl (Word (L + 1 + 1)))) (fun c => ((c.1, c.2 0), Fin.tail c.2)) u v = of (fun v c => …) u v
    · rw [of_apply, row_cons, ← mul_assoc, mul_apply]
      --> ⊢ … = ∑ j, (thin 1 (u 0) * thin 0 (v.2 0)) v.1 j * (thin 1 (Fin.tail u 0) * row (Fin.tail v.2) (Fin.tail (Fin.tail u))) j 0
      simp [Fintype.sum_prod_type, one_apply, gate]

lemma part_symm (d m t : ℕ) : (part d m t).IsHermitian := Matrix.ext fun x y => by
  --> ⊢ (part d m t)ᴴ x y = part d m t x y
  have (t x y : ℕ) : srMat d m t x y = srMat d m t y x := if_congr eq_comm (by rw [min_comm, max_comm]) rfl
  exact if_congr .rfl (this ..) (by rw [srFlip, srFlip, this]; /-> ⊢ srSign d ↑y * srMat d m (t / 2) (srTo d ↑x % d) (srTo d ↑y % d) * srSign d ↑x = srSign d ↑x * srMat d m (t / 2) (srTo d ↑x % d) (srTo d ↑y % d) * srSign d ↑y -/ ring)

lemma whole_apply (m : ℕ) (h g : Leg) : srSum m h g = whole m h g := (Matrix.sum_apply h g _ (part 34 m)).symm

lemma pull_eq {s d m : ℕ} {S : Matrix (Fin d) (Fin d) ℝ} (x y : Fin n)
    (h : ∀ a b : Fin d, (if s = 1 then srOut m a b else if s = 3 then srSum m a b else srMat d m 0 a b) = S a b) :
    srPull s d m x y = ((@mat d n (srMap s))ᵀ * S * @mat d n (srMap s)) x y := by
  have (a b : ℝ) : (if b = 0 then 0 else a * b) = a * b := by simp +contextual
  simp only [srPull, this, sum_range, h]; /-> ⊢ ∑ x_1, (∑ x_2, srMap s ↑x_2 ↑x * S x_2 x_1) * srMap s ↑x_1 ↑y = ((mat (srMap s))ᵀ * S * mat (srMap s)) x y -/ rfl

lemma dual_eq (m) : (jM 34)ᵀ * pool m * jM 34 = mat (sbDual m) := by
  ext h g; /-> h g : Fin 34  ⊢ ((jM 34)ᵀ * pool m * jM 34) h g = mat (sbDual m) h g -/ simp [mul_apply, jM_comm _ g, jM_apply h, jM_apply g, mat, sbDual, pool, val_bar]

lemma sum_list {a} (f : ℕ → ℝ) (h : ∀ c < 714, f c = 0 ∨ srCount a c = 1) : ∑ n ∈ range (srLen a), f (srList a n) = ∑ c, f (idx c) := by
  rw [idx.sum_comp (f ·), ← sum_range, ← sum_fiberwise_of_maps_to' (t := range 714) (g := srList a) (fun _ _ => by rw [mem_range, srList]; /-> x✝ : x✝¹ ∈ range (srLen a)  ⊢ srItem a x✝¹ % 714 < 714 -/ omega)]
  --> ⊢ ∑ j ∈ range 714, ∑ i ∈ range (srLen a) with srList a i = j, f j = ∑ i ∈ range 714, f i
  refine sum_congr rfl fun c hc => ?_
  --> c : ℕ;  hc : c ∈ range 714  ⊢ ∑ i ∈ range (srLen a) with srList a i = c, f c = f c
  rw [sum_const, card_filter, ← srCount]
  --> ⊢ srCount a c • f c = f c
  obtain e | e := h c (mem_range.1 hc) <;> simp [e]

variable (A : DataFacts) (F : BoundFacts)

include A in
lemma pool_psd (m : ℕ) : (pool m).PosSemidef := by
  obtain ⟨a, b⟩ := A (m % sbMats) (Nat.mod_lt _ (Nat.succ_pos _))
  --> b : ∀ h < 34, ∀ g < 34, sbMat (m % sbMats) h g = sbMat (m % sbMats) g h ∧ (sbMat (m % sbMats) h g = 0 ∨ stQ1 34 h = stQ1 34 g) ∧ TN.tnFs h * TN.tnFs g * sbMat (m % sbMats) (TN.tnMir h) (TN.tnMir g) = sbMat (m % sbMats) h g
  refine .of_dotProduct_mulVec_nonneg (Matrix.ext fun h g => (b g g.2 h h.2).1) fun x => ?_
  --> x : Leg → ℝ  ⊢ 0 ≤ star x ⬝ᵥ pool m *ᵥ x
  simpa [sum_range, dotProduct, mulVec, mul_sum, mul_assoc, pool, mat, sbPool] using a (x <| .ofNat 34 ·)

set_option linter.defProp false in
def later := F.2.2.2.2.2

include F

lemma guarded (c) (q : ℕ) (f : ℕ → ℝ) (h : ∀ r, srQ r ≠ q → f r = 0) :
    (if q = srQ (idx c) then ∑ e ∈ range (srLen (idx c)), srA (idx c) (srList (idx c) e) * f (srList (idx c) e) else 0) = ∑ r, gate r c * f (idx r) := by
  have a := ((later F).2.2.1.1 _ (idx c).2).2
  --> a : ∀ r < 714, srA (↑(idx c)) r = 0 ∨ srQ r = srQ ↑(idx c) ∧ srCount (↑(idx c)) r = 1
  have (r : Edge × Leg) : gate r c = srA (idx c) (idx r) := by simp only [srA, idx_val, sum_range]; /-> ⊢ gate r c = ∑ i, srLeg 1 ↑r.2 ↑c.1 ↑i * srLeg 0 ↑c.2 ↑i ↑r.1 -/ rfl
  simp only [this, sum_list (fun r => srA (idx c) r * f r) fun r e => (a r e).imp (mul_eq_zero_of_left · _) And.right]
  --> ⊢ (if q = srQ ↑(idx c) then ∑ c_1, srA ↑(idx c) ↑(idx c_1) * f ↑(idx c_1) else 0) = ∑ c_1, srA ↑(idx c) ↑(idx c_1) * f ↑(idx c_1)
  exact ite_eq_left_iff.2 fun n => (sum_eq_zero fun r _ => mul_eq_zero.2 ((a _ (idx r).2).imp_right fun e => h _ (by omega))).symm

lemma sandwich (n c d) : srM n (idx c) (idx d) = (gateᵀ * ahead (srGate n 2) (srGate n 3) * gate) c d := by
  have zero {d} (hd : d = 21 ∨ d = 34) (m t) {x y : Fin d} (e : srCharge d x ≠ srCharge d y) : part d m t x y = 0 := by
    have a (x : Fin d) := (later F).2.2.1.2.1 d (by omega) x x.2
    --> a : ∀ (x : Fin d), d ≠ 21 ∧ d ≠ 34 ∨ srCharge d (srTo d ↑x % d) + srCharge d ↑x = 2
    have : srCharge d (srTo d x % d) ≠ srCharge d (srTo d y % d) := by have := a x; have := a y; /-> this✝ : d ≠ 21 ∧ d ≠ 34 ∨ srCharge d (srTo d ↑x % d) + srCharge d ↑x = 2;  this : d ≠ 21 ∧ d ≠ 34 ∨ srCharge d (srTo d ↑y % d) + srCharge d ↑y = 2 -/ omega
    simp [part, mat, srClass, srFlip, srMat, e, this]
  have N (c d) : srN n (idx c) (idx d) = ahead (srGate n 2) (srGate n 3) c d := by
    simp only [srN, idx_val, ahead, Matrix.sum_apply]
    --> ⊢ (if srCharge 21 ↑c.1 = srCharge 21 ↑d.1 ∧ srCharge 34 ↑c.2 = srCharge 34 ↑d.2 then ∑ x ∈ range (srClasses (srGate n 3)), srClass 21 (srGate n 2) x ↑c.1 ↑d.1 * srClass 34 (srGate n 3) x ↑c.2 ↑d.2 else 0) = ∑ c_1 ∈ range (srClasses (srGate n 3)), kroneckerMap (fun x1 x2 => x1 * x2) (part 21 (srGate n 2) c_1) (part 34 (srGate n 3) c_1) c d
    exact ite_eq_left_iff.2 fun e => (sum_eq_zero fun t _ => mul_eq_zero.2 ((not_and_or.1 e).imp (zero (.inl rfl) _ t) (zero (.inr rfl) _ t))).symm
  rw [srM, guarded F c _ (srB n · (idx d)) fun r e => by rw [srB, if_neg e], mul_assoc, mul_apply]
  --> ⊢ ∑ r, gate r c * srB n ↑(idx r) ↑(idx d) = ∑ j, gateᵀ c j * (ahead (srGate n 2) (srGate n 3) * gate) j d
  refine sum_congr rfl fun r _ => congrArg _ ?_
  --> r : Edge × Leg;  x✝ : r ∈ univ
  --> ⊢ srB n ↑(idx r) ↑(idx d) = (ahead (srGate n 2) (srGate n 3) * gate) r d
  rw [srB, guarded F d _ (srN n (idx r)) fun r e => by rw [srN, if_neg fun h : _ ∧ _ => e (by simp only [srQ, h])]]
  --> ⊢ ∑ r_1, gate r_1 d * srN n ↑(idx r) ↑(idx r_1) = (ahead (srGate n 2) (srGate n 3) * gate) r d
  simp only [N, mul_apply, mul_comm]

lemma gate_ok {y g y' m} (h : srIsGate n y g y' m = 1) : Step y g y' m := by
  obtain ⟨hn, rfl, rfl, rfl, rfl, e⟩ := of_flag h
  --> hn : n < srSize 3;  h : srIsGate n (srGate n 0) (srGate n 1) (srGate n 2) (srGate n 3) = 1
  --> e : srClasses (srGate n 3) = srClasses (srGate n 2)
  --> ⊢ Step (srGate n 0) (srGate n 1) (srGate n 2) (srGate n 3)
  obtain ⟨G, M, few⟩ := (later F).2.2.2.1.1 n hn
  --> G : ∀ h < 34, ∀ g < 34, srMat 34 (srGate n 1) 0 h g = srFlip 34 (srGate n 1) 0 h g
  --> M : ∀ c < 714, ∀ d < 714, srM n c d = srSg c * srM n (srRev c) (srRev d) * srSg d
  --> few : srMany (srGate n 0) < 32
  refine ⟨e, fun t ht => ?_⟩
  --> t : ℕ;  ht : t < srClasses (srGate n 0)
  --> ⊢ Over (kroneckerMap (fun x1 x2 => x1 * x2) (part 21 (srGate n 0) t) (part 34 (srGate n 1) 0)) gate (ahead (srGate n 2) (srGate n 3))
  rw [srClasses] at ht
  --> ht : t < 2 * srMany (srGate n 0) + 2
  have p := (later F).2.2.2.1.2 (32 * n + t / 2) (by omega)
  rw [show (32 * n + t / 2) / 32 = n by omega, show (32 * n + t / 2) % 32 = t / 2 by omega] at p
  --> p : ∀ q < 5, srMany (srGate n 0) < t / 2 ∨ … (srLen (714 + q)) fun i j => srEntry n (t / 2) (srList (714 + q) i) (srList (714 + q) j)
  have : Over (part 21 (srGate n 0) (2 * (t / 2)) ⊗ₖ part 34 (srGate n 1) 0) gate (ahead (srGate n 2) (srGate n 3)) := by
    have symm (a b c d) : (part 21 a b ⊗ₖ part 34 c d).IsHermitian := by rw [IsHermitian, conjTranspose_kronecker, part_symm, part_symm]
    refine .make (f := srEntry n (t / 2)) (fun x => ?_) idx (symm ..) (isSelfAdjoint_sum _ fun _ _ => symm ..)
      fun c d => by simp [srEntry, sandwich F, idx_val, part, mat, srClass]
    let z (q c) := if srQ c = q then x c else 0
    have list (q) (f : ℕ → ℝ) := sum_list (a := 714 + q) (fun c => z q c * f c) fun c hc =>
      (em (srQ c = q)).symm.imp (fun e => by simp [z, e]) (by rintro rfl; /-> f : ℕ → ℝ;  c : ℕ;  hc : c < 714  ⊢ srCount (714 + srQ c) c = 1 -/ exact ((later F).2.2.1.1 c hc).1)
    --> list : ∀ (q : ℕ) (f : ℕ → ℝ), ∑ n ∈ range (srLen (714 + q)), z q (srList (714 + q) n) * f (srList (714 + q) n) = ∑ c, z q ↑(idx c) * f ↑(idx c)
    refine (sum_nonneg (s := range 5) fun q hq => (p q (mem_range.1 hq)).resolve_left (by omega) (z q <| srList (714 + q) ·)).trans_eq ?_
    --> ⊢ ∑ i ∈ range 5, ∑ i_1 ∈ range (srLen (714 + i)), ∑ j ∈ range (srLen (714 + i)), z i (srList (714 + i) i_1) * (fun i_2 j => srEntry n (t / 2) (srList (714 + i) i_2) (srList (714 + i) j)) i_1 j * z i (srList (714 + i) j) = …
    trans ∑ q ∈ range 5, ∑ c, z q (idx c) * ∑ d, z q (idx d) * srEntry n (t / 2) (idx c) (idx d)
    --> ⊢ … = ∑ q ∈ range 5, ∑ c, z q ↑(idx c) * ∑ d, z q ↑(idx d) * srEntry n (t / 2) ↑(idx c) ↑(idx d)
    · refine sum_congr rfl fun q _ => .trans (sum_congr rfl fun i _ => ?_) (list q fun c => ∑ d, z q (idx d) * srEntry n (t / 2) c (idx d))
      --> q : ℕ;  x✝¹ : q ∈ range 5;  i : ℕ;  x✝ : i ∈ range (srLen (714 + q))
      --> ⊢ ∑ j ∈ range (srLen (714 + q)), z q (srList (714 + q) i) * (fun i j => srEntry n (t / 2) (srList (714 + q) i) (srList (714 + q) j)) i j * z q (srList (714 + q) j) = z q (srList (714 + q) i) * ∑ d, z q ↑(idx d) * srEntry n (t / 2) (srList (714 + q) i) ↑(idx d)
      rw [← list, mul_sum]; /-> ⊢ … = ∑ i_1 ∈ range (srLen (714 + q)), z q (srList (714 + q) i) * (z q (srList (714 + q) i_1) * srEntry n (t / 2) (srList (714 + q) i) (srList (714 + q) i_1)) -/ exact sum_congr rfl fun _ _ => by ring
    --> ⊢ ∑ q ∈ range 5, ∑ c, z q ↑(idx c) * ∑ d, z q ↑(idx d) * srEntry n (t / 2) ↑(idx c) ↑(idx d) = …
    rw [sum_comm, sum_range, ← idx.sum_comp]
    --> ⊢ ∑ y, ∑ x ∈ range 5, z x ↑(idx y) * ∑ d, z x ↑(idx d) * srEntry n (t / 2) ↑(idx y) ↑(idx d) = ∑ i, ∑ j ∈ range 714, x ↑(idx i) * srEntry n (t / 2) (↑(idx i)) j * x j
    refine sum_congr rfl fun c _ => ?_
    --> c : Edge × Leg;  x✝ : c ∈ univ
    --> ⊢ ∑ x ∈ range 5, z x ↑(idx c) * ∑ d, z x ↑(idx d) * srEntry n (t / 2) ↑(idx c) ↑(idx d) = ∑ j ∈ range 714, x ↑(idx c) * srEntry n (t / 2) (↑(idx c)) j * x j
    simp only [mul_sum]
    --> ⊢ ∑ x ∈ range 5, ∑ i, z x ↑(idx c) * (z x ↑(idx i) * srEntry n (t / 2) ↑(idx c) ↑(idx i)) = …
    rw [sum_comm, sum_range, ← idx.sum_comp]
    --> ⊢ ∑ y, ∑ x ∈ range 5, z x ↑(idx c) * (z x ↑(idx y) * srEntry n (t / 2) ↑(idx c) ↑(idx y)) = ∑ i, x ↑(idx c) * srEntry n (t / 2) ↑(idx c) ↑(idx i) * x ↑(idx i)
    refine sum_congr rfl fun d _ => ?_
    --> d : Edge × Leg;  x✝ : d ∈ univ
    --> ⊢ ∑ x ∈ range 5, z x ↑(idx c) * (z x ↑(idx d) * srEntry n (t / 2) ↑(idx c) ↑(idx d)) = x ↑(idx c) * srEntry n (t / 2) ↑(idx c) ↑(idx d) * x ↑(idx d)
    generalize (idx c).1 = c, (idx d).1 = d
    --> x✝¹ : c✝ ∈ univ;  x✝ : d✝ ∈ univ;  c d : ℕ
    --> ⊢ ∑ x ∈ range 5, z x c * (z x d * srEntry n (t / 2) c d) = x c * srEntry n (t / 2) c d * x d
    simp only [z, ite_mul, zero_mul, sum_ite_eq, mem_range, show srQ c < 5 from Nat.mod_lt _ (by decide), if_true]
    --> ⊢ (x c * if srQ d = srQ c then x d * srEntry n (t / 2) c d else 0) = x c * srEntry n (t / 2) c d * x d
    split_ifs with e
    --> e : srQ d = srQ c  ⊢ x c * (x d * srEntry n (t / 2) c d) = x c * srEntry n (t / 2) c d * x d
    · ring
    --> e : ¬srQ d = srQ c  ⊢ x c * 0 = x c * srEntry n (t / 2) c d * x d
    obtain h | h := not_and_or.1 fun h : srCharge 21 (c / 34) = srCharge 21 (d / 34) ∧ srCharge 34 (c % 34) = srCharge 34 (d % 34) => e (by simp only [srQ, h])
    --> h : ¬srCharge 21 (c / 34) = srCharge 21 (d / 34)
    all_goals simp [srEntry, srM, e, srMat, h]
  by_cases even : t % 2 = 0
  --> even : t % 2 = 0
  · rwa [show 2 * (t / 2) = t by omega] at this
  --> even : ¬t % 2 = 0
  let φ (c : Edge × Leg) : Edge × Leg := (.ofNat 21 (srTo 21 c.1), .ofNat 34 (srTo 34 c.2))
  refine (congrArg PosSemidef (Matrix.ext fun c d => ?_)).mp ((this.submatrix φ).conjTranspose_mul_mul_same (diagonal (srSg <| idx ·)))
  --> c d : Fin 21 × Fin 34
  --> ⊢ ((diagonal fun x => srSg ↑(idx x))ᴴ * (kroneckerMap (fun x1 x2 => x1 * x2) (part 21 (srGate n 0) (2 * (t / 2))) (part 34 (srGate n 1) 0) - gateᵀ * ahead (srGate n 2) (srGate n 3) * gate).submatrix φ φ * diagonal fun x => srSg ↑(idx x)) c d = (kroneckerMap (fun x1 x2 => x1 * x2) (part 21 (srGate n 0) t) (part 34 (srGate n 1) 0) - gateᵀ * ahead (srGate n 2) (srGate n 3) * gate) c d
  have rev (c) : (idx (φ c)).1 = srRev (idx c) := by simp only [srRev, idx_val]; /-> ⊢ ↑(idx (φ c)) = srTo 34 ↑c.2 % 34 + 34 * (srTo 21 ↑c.1 % 21) -/ rfl
  rw [mul_diagonal, diagonal_conjTranspose, diagonal_mul, submatrix_apply, Matrix.sub_apply, Matrix.sub_apply, ← sandwich F, ← sandwich F, M _ (idx c).2 _ (idx d).2, rev, rev]
  --> ⊢ star (fun x => srSg ↑(idx x)) c * (kroneckerMap (fun x1 x2 => x1 * x2) … (part 34 (srGate n 1) 0) (φ c) (φ d) - srM n (srRev ↑(idx c)) (srRev ↑(idx d))) * srSg ↑(idx d) = kroneckerMap (fun x1 x2 => x1 * x2) (part 21 (srGate n 0) t) (part 34 (srGate n 1) 0) c d - srSg ↑(idx c) * srM n (srRev ↑(idx c)) (srRev ↑(idx d)) * srSg ↑(idx d)
  simp [part, mat, srClass, even, G _ c.2.2 _ d.2.2, srFlip, srSg, idx_val, φ]; ring

include A

theorem stair {a : ℕ → ℕ} (pos : 0 < sbWidth w) (h : ∀ p < sbWidth w, srStair w z (a (sbWidth w - 1 - p)) p = 1)
    (left : Over (part 34 (srFam w z 0 0) 0) (mat (srMap 2)) (part 21 (srAt w z 3 0) 0))
    (right : ∀ t < srClasses (srAt w z 3 (sbWidth w - 1)), Over (part 21 (srAt w z 3 (sbWidth w - 1)) t) (mat (srMap 3)) (whole (srFam w z 1 (sbWidth w - 1))))
    (x : Word (sbWidth w) → ℝ) : nrm (fun p => pool (a p)) (eta _ *ᵥ 𝕋 _ *ᵥ x) ≤ nrm (fun p => pool (srCapOf (srAt w z 0 p) 0)) x := by
  replace h (p e) := of_flag (h p e)
  --> h : ∀ p < sbWidth w, srIsLeg (srAt w z 1 p) 0 (srCapOf (srAt w z 0 p) 0) = 1 ∧ srIsLeg (srAt w z 2 p) 1 (a (sbWidth w - 1 - p)) = 1 ∧ (p + 1 = sbWidth w ∨ srIsGate (srAt w z 4 p) (srAt w z 3 p) (srFam w z 0 (p + 1)) (srAt w z 3 (p + 1)) (srFam w z 1 p) = 1)
  obtain ⟨L, e⟩ := Nat.exists_eq_add_one.2 pos
  --> L : ℕ;  e : sbWidth w = L + 1
  revert x
  --> ⊢ ∀ (x : Word (sbWidth w) → ℝ), …
  rw [e] at h right ⊢
  --> right : ∀ t < srClasses (srAt w z 3 (L + 1 - 1)), Over (part 21 (srAt w z 3 (L + 1 - 1)) t) (mat (srMap 3)) (whole (srFam w z 1 (L + 1 - 1)))
  --> h : ∀ p < L + 1, … ∧ srIsLeg (srAt w z 2 p) 1 (a (L + 1 - 1 - p)) = 1 ∧ (p + 1 = L + 1 ∨ …)
  --> ⊢ ∀ (x : Word (L + 1) → ℝ), nrm (fun p => pool (a p)) (eta (L + 1) *ᵥ 𝕋 (L + 1) *ᵥ x) ≤ …
  intro x
  --> x : Word (L + 1) → ℝ
  have inn (p e) := of_flag (h p e).1
  --> inn : ∀ p < L + 1, srAt w z 1 p < srSize 2 ∧ srLegOf (srAt w z 1 p) 0 = 0 ∧ srLegOf (srAt w z 1 p) 1 = srCapOf (srAt w z 0 p) 0
  have out (p e) := of_flag (h p e).2.1
  --> out : ∀ p < L + 1, srAt w z 2 p < srSize 2 ∧ srLegOf (srAt w z 2 p) 0 = 1 ∧ srLegOf (srAt w z 2 p) 1 = a (L + 1 - 1 - p)
  have G (p) (e : p < L + 1) : (part 34 (srFam w z 0 p) 0).PosSemidef ∧ Parts (srFam w z 1 p) := by
    have (j) (hj : j < srSize 2) : Parts (srLegOf j 2) := fun t ht => .of_dotProduct_mulVec_nonneg (part_symm ..) fun x => by
      --> j : ℕ;  hj : j < srSize 2;  t : ℕ;  ht : t < srClasses (srLegOf j 2);  x : Fin 34 → ℝ
      --> ⊢ 0 ≤ star x ⬝ᵥ part 34 (srLegOf j 2) t *ᵥ x
      simpa [sum_range, dotProduct, mulVec, mul_sum, mul_assoc, part, mat] using ((later F).2.1 j hj).2 t ht (x <| .ofNat 34 ·)
    exact ⟨this _ (inn p e).1 0 (Nat.succ_pos _), this _ (out p e).1⟩
  have down := descend (L := L) (y := srAt w z 3) (fun p e => ⟨(G (p + 1) (by omega)).1, (G p (by omega)).2,
    gate_ok F ((h p (by omega)).2.2.resolve_left (by omega))⟩) right (Nat.succ_pos _)
  --> down : Over (kroneckerMap (fun x1 x2 => x1 * x2) (part 21 (srAt w z 3 0) 0) (kron fun p => part 34 (srFam w z 0 (p + 1)) 0)) (of fun v c => (thin 1 (v 0) * row c.2 (Fin.tail v)) c.1 0) (kron fun p => whole (srFam w z 1 p))
  have all : Over (kron fun p => part 34 (srFam w z 0 p) 0) (of fun v u : Word (L + 1) => row u v 0 0) (kron fun p => whole (srFam w z 1 p)) :=
    (left.feed down (kron_psd' fun p e => (G _ (by omega)).1)).congr (fun u => (u 0, Fin.tail u)) (.refl _)
      (by ext; rw [kron_cons]; rfl) (by ext; rw [of_apply, row_cons]; rfl) rfl
  have basis : layer (L + 1) = kron (fun _ => mat (srMap 1)) * (of (fun v u : Word (L + 1) => row u v 0 0) * kron fun _ => mat (srMap 0)) := by
    have b (x : Edge) := (later F).2.2.1.2.2 x x.2
    --> b : ∀ (x : Edge), stWall ↑x = TN.tnIs (↑x) 0 ∧ stSg 21 ↑x * stWall (stBar 21 ↑x) = TN.tnIs (↑x) 0 ∧ ∀ h < 34, ∀ y < 21, ∑ a ∈ range 21, stU h (↑x) a * srBasis 2 a y = ∑ a ∈ range 34, srBasis 0 a h * srLeg 0 a (↑x) y ∧ stUt h (↑x) y = ∑ b ∈ range 21, if srBasis 2 (↑x) b = 0 then 0 else (∑ a ∈ range 34, srBasis 1 h a * srLeg 1 a b y) * srBasis 2 (↑x) b
    have site (h g) : U h * Ut g = ∑ b, (mat (srMap 1) : Mat) g b • ∑ a, (mat (srMap 0) : Mat)ᵀ h a • (thin 0 a * thin 1 b) := by
      have (a b : ℝ) : (if b = 0 then 0 else a * b) = b * a := by simp +contextual [mul_comm]
      have u : U h * mat (srBasis 2) = ∑ a, (mat (srMap 0) : Mat)ᵀ h a • thin 0 a := Matrix.ext fun x y => by
        --> x y : Edge  ⊢ (U h * mat (srBasis 2)) x y = (∑ a, (mat (srMap 0))ᵀ h a • thin 0 a) x y
        simpa [sum_range, Matrix.sum_apply, mul_apply, mat, U, thin, srMap] using ((b x).2.2 h h.2 y y.2).1
      have v : Ut g = @mat 21 21 (srBasis 2) * ∑ b, (mat (srMap 1) : Mat) g b • thin 1 b := Matrix.ext fun x y => by
        --> x y : Edge  ⊢ Ut g x y = (mat (srBasis 2) * ∑ b, mat (srMap 1) g b • thin 1 b) x y
        simpa [this, sum_range, Matrix.sum_apply, mul_apply, mat, Ut, thin, srMap] using ((b x).2.2 g g.2 y y.2).2
      rw [v, ← mul_assoc, u, mul_sum]
      --> ⊢ ∑ i, (∑ a, (mat (srMap 0))ᵀ h a • thin 0 a) * mat (srMap 1) g i • thin 1 i = …
      simp only [mul_smul_comm]; /-> ⊢ ∑ x, mat (srMap 1) g x • (… * thin 1 x) = … -/ simp only [sum_mul, smul_mul_assoc]
    have r : jM 21 *ᵥ wall = Pi.single 0 1 := funext fun x => by simp [jM_mulVec, wall, val_bar, (b x).2.1, tnIs_eq, Pi.single_apply]
    have l : wall = Pi.single 0 1 := funext fun x => by simp [wall, (b x).1, tnIs_eq, Pi.single_apply]
    ext v u
    --> v u : Word (L + 1)  ⊢ layer (L + 1) v u = ((kron fun x => mat (srMap 1)) * …) v u
    trans mpo (fun _ h g => U h * Ut g) u v 0 0
    --> ⊢ layer (L + 1) v u = mpo (fun x h g => U h * Ut g) u v 0 0
    · rw [layer, of_apply, r, l, mulVec_single_one, single_one_dotProduct]; /-> ⊢ (List.ofFn fun i => U (u i) * Ut (v i)).prod.col 0 0 = mpo (fun x h g => U h * Ut g) u v 0 0 -/ rfl
    --> ⊢ mpo (fun x h g => U h * Ut g) u v 0 0 = …
    simp only [site]
    --> ⊢ mpo (fun x h g => ∑ b, mat (srMap 1) g b • ∑ a, (mat (srMap 0))ᵀ h a • (thin 0 a * thin 1 b)) u v 0 0 = …
    rw [← mpo_right, Matrix.sum_apply, mul_apply]
    --> ⊢ ∑ c, (kron (fun x => mat (srMap 1)) v c • mpo (fun x h b => …) u c) 0 0 = ∑ j, kron (fun x => mat (srMap 1)) v j * … j u
    refine sum_congr rfl fun v _ => ?_
    --> x✝ : v ∈ univ
    --> ⊢ (kron (fun x => mat (srMap 1)) v✝ v • mpo … u v) 0 0 = kron (fun x => mat (srMap 1)) v✝ v * … v u
    rw [← mpo_left, Matrix.smul_apply, Matrix.sum_apply]
    --> ⊢ kron (fun x => mat (srMap 1)) v✝ v • ∑ c, (kron (fun x => (mat (srMap 0))ᵀ) u c • mpo (fun x a b => thin 0 a * thin 1 b) c v) 0 0 = …
    exact congrArg _ (dotProduct_comm ..)
  --> basis : layer (L + 1) = (kron fun x => mat (srMap 1)) * ((of fun v u => row u v 0 0) * kron fun x => mat (srMap 0))
  have mir (y : Word (L + 1) → ℝ) (S : Op (L + 1)) : y ∘ mirror ⬝ᵥ S *ᵥ y ∘ mirror = y ⬝ᵥ S.submatrix mirror mirror *ᵥ y :=
    Fintype.sum_bijective _ mirror_inv.bijective _ _ fun u => congrArg _ (Fintype.sum_bijective _ mirror_inv.bijective _ _ (by simp))
  rw [nrm, quad_map, show 𝕋 _ *ᵥ x = (layer _ *ᵥ x) ∘ mirror from rfl, mir, basis, ← mulVec_mulVec, quad_map, ← mulVec_mulVec x]
  --> ⊢ (of fun v u => row u v 0 0) *ᵥ (kron fun x => mat (srMap 0)) *ᵥ x ⬝ᵥ ((kron fun x => mat (srMap 1))ᵀ * (((eta (L + 1))ᵀ * kron fun p => pool (a p)) * eta (L + 1)).submatrix mirror mirror * kron fun x => mat (srMap 1)) *ᵥ (of fun v u => row u v 0 0) *ᵥ (kron fun x => mat (srMap 0)) *ᵥ x ≤ …
  simp only [eta, kron_transpose, kron_mul, kron_mirror]
  --> ⊢ … ⬝ᵥ (kron fun i => (mat (srMap 1))ᵀ * ((jM 34)ᵀ * pool (a (L + 1 - 1 - i)) * jM 34).submatrix Strip.mir Strip.mir * mat (srMap 1)) *ᵥ … ≤ …
  refine (nrm_le (fun p e => ((later F).2.1 _ (out p e).1).1) (fun _ _ => psd_map ((psd_map (pool_psd A _) _).submatrix _) _)
    (fun p e => posSemidef_sum _ fun t ht => (G p e).2 t (mem_range.1 ht)) (fun p e i j => ?_) _).trans ((all.le _).trans ?_)
  --> p : ℕ;  e : p < L + 1;  i j : Leg
  --> ⊢ (if srLegOf (srAt w z 2 p) 0 = 0 then sbPool (srLegOf (srAt w z 2 p) 1) ↑i ↑j - srPull 0 34 (srLegOf (srAt w z 2 p) 2) ↑i ↑j else srSum (srLegOf (srAt w z 2 p) 2) ↑i ↑j - srPull 1 34 (srLegOf (srAt w z 2 p) 1) ↑i ↑j) = (∑ i ∈ range (srClasses (srFam w z 1 p)), part 34 (srFam w z 1 p) i) i j - ((mat (srMap 1))ᵀ * ((jM 34)ᵀ * pool (a (L + 1 - 1 - p)) * jM 34).submatrix Strip.mir Strip.mir * mat (srMap 1)) i j
  · simp only [out p e, one_ne_zero, if_false]
    --> ⊢ … - srPull 1 34 (a (L + 1 - 1 - p)) ↑i ↑j = …
    exact congrArg₂ _ (whole_apply ..) (pull_eq _ _ fun a b => by simp only [dual_eq, srOut, ← val_mir]; rfl)
  --> ⊢ (kron fun x => mat (srMap 0)) *ᵥ x ⬝ᵥ (kron fun p => part 34 (srFam w z 0 p) 0) *ᵥ (kron fun x => mat (srMap 0)) *ᵥ x ≤ …
  rw [quad_map, kron_transpose, kron_mul, kron_mul]
  --> ⊢ x ⬝ᵥ (kron fun i => (mat (srMap 0))ᵀ * part 34 (srFam w z 0 i) 0 * mat (srMap 0)) *ᵥ x ≤ …
  refine nrm_le (fun p e => ((later F).2.1 _ (inn p e).1).1) (fun p e => psd_map (G p e).1 _) (fun _ _ => pool_psd A _) (fun p e i j => ?_) _
  --> p : ℕ;  e : p < L + 1;  i j : Leg
  --> ⊢ (if srLegOf (srAt w z 1 p) 0 = 0 then sbPool (srLegOf (srAt w z 1 p) 1) ↑i ↑j - srPull 0 34 (srLegOf (srAt w z 1 p) 2) ↑i ↑j else srSum (srLegOf (srAt w z 1 p) 2) ↑i ↑j - srPull 1 34 (srLegOf (srAt w z 1 p) 1) ↑i ↑j) = pool (srCapOf (srAt w z 0 p) 0) i j - ((mat (srMap 0))ᵀ * part 34 (srFam w z 0 p) 0 * mat (srMap 0)) i j
  simp only [inn p e, if_true]
  --> ⊢ sbPool (srCapOf (srAt w z 0 p) 0) ↑i ↑j - … = …
  exact congrArg _ (pull_eq _ _ fun _ _ => rfl)

end
end Stab.Pot

end

section -- Stab.Bound


/-! Stability from the values of the chains. -/
namespace Stab.Pot
noncomputable section
open Finset Matrix Strip
open Real (exp log)

lemma chord {a b x : ℝ} (h : 0 < a) (p : a ≤ x) (q : x < b) : (log b - log a) / (b - a) * (x - a) ≤ log x - log a := by
  have hx := h.trans_le p
  --> hx : 0 < x
  have {y} (h : 0 < y) : log y - log x ≤ y / x - 1 := Real.log_div h.ne' hx.ne' ▸ Real.log_le_sub_one_of_pos (div_pos h hx)
  rw [div_mul_eq_mul_div, div_le_iff₀ (sub_pos.2 (p.trans_lt q))]
  --> ⊢ (log b - log a) * (x - a) ≤ (log x - log a) * (b - a)
  linear_combination mul_le_mul_of_nonneg_left (this h) (sub_pos.2 q).le +
    mul_le_mul_of_nonneg_left (this (hx.trans q)) (sub_nonneg.2 p) + (b - a) * div_self hx.ne'

variable {L w a v : ℕ}

def total (f : ℕ → ℕ → ℝ) (u : Word L) : ℝ := ∑ p : Fin L, f p (sbType (u p))

lemma type_lt (h : Leg) : sbType h < 10 := by unfold sbType; /-> ⊢ (if ↑h < 2 then ↑h else (↑h + 6) / 4) < 10 -/ split <;> omega

lemma kron_exp (f) : (diagonal fun u : Word L => exp (total f u)) = kron fun p => diagonal fun h => exp (f p (sbType h)) := by
  simp only [kron_diagonal, total, Real.exp_sum]

lemma exp_psd (f : Leg → ℝ) : (diagonal fun h => exp (f h)).PosSemidef := .diagonal fun _ => Real.exp_nonneg _

variable [Wall] [Checked] [Data] [Bound]

def frame (w a p : ℕ) : Mat := mat (sbFrame w a p)
def weight (w a c : ℕ) : ℝ := if sbPow c = a then sbWeight w c else 0
def Δ (w a : ℕ) : Word (sbWidth w) → ℝ := total fun p t => sbLambda w a p t ^ 2
def Ω (w a : ℕ) (u : Word (sbWidth w)) : ℝ := ∑ c ∈ range sbTerms, weight w a c * exp (total (sbOmega w c) u)
def size (w a : ℕ) (y : Word (sbWidth w) → ℝ) : ℝ := ∑ c ∈ range sbTerms, weight w a c * nrm (fun p => pool (sbMetric w c p)) y
def cov (w v : ℕ) : Op (sbWidth w) := ∑ k ∈ range (sbMix v), kron fun p => pool (sbCov w v k p)

def Seen (w a : ℕ) (s : ℝ) (y : Word (sbWidth w) → ℝ) : Prop := 0 ≤ s ∧ Null y ∧ ∃ ρ ξ, (words _).Q 1 *ᵥ ρ = ξ ∧
  (words _).Q 0 *ᵥ ξ = y ∧ Charge (-1) ξ ∧ ∀ v < 2 * srPairs, sbSide v = a → Cov ξ (exp (sbKappa w v) * s ^ 2) (cov w v)

variable (A : DataFacts) (F : BoundFacts) (hw : w < 2) {x y : Word (sbWidth w) → ℝ} {s t : ℝ}
include A

lemma pool_sym (m : ℕ → ℕ) : Sym (kron fun p => pool (m p) : Op L) := by
  have a (m) (h g : Leg) := ((A (m % sbMats) (Nat.mod_lt _ (Nat.succ_pos _))).2 h h.2 g g.2).2
  --> a : ∀ (m : ℕ) (h g : Leg), (sbMat (m % sbMats) ↑h ↑g = 0 ∨ stQ1 34 ↑h = stQ1 34 ↑g) ∧ TN.tnFs ↑h * TN.tnFs ↑g * sbMat (m % sbMats) (TN.tnMir ↑h) (TN.tnMir ↑g) = sbMat (m % sbMats) ↑h ↑g
  refine ⟨kron_psd fun _ => pool_psd A _, moves_kron (.id ℤ) fun p _ h g e => congr(($((a _ h g).1.resolve_left e) - 1 : ℤ)), ?_⟩
  --> ⊢ ((words L).F * kron fun p => pool (m p)) * (words L).Fᵀ = kron fun p => pool (m p)
  simp only [words, kron_transpose, kron_mul]
  --> ⊢ (kron fun i => (std 34).F * pool (m i) * (std 34).Fᵀ) = kron fun p => pool (m p)
  refine kron_congr fun p _ => Matrix.ext fun h g => ?_
  --> p : ℕ;  x✝ : p < L;  h g : Leg  ⊢ ((std 34).F * pool (m p) * (std 34).Fᵀ) h g = pool (m p) h g
  simp only [mul_apply, transpose_apply, F_apply, ite_mul, mul_ite, zero_mul, mul_zero, Fintype.sum_ite_eq, pool, mat, of_apply, sbPool]
  --> ⊢ TN.tnFs ↑(mir h) * sbMat (m p % sbMats) ↑(mir h) ↑(mir g) * TN.tnFs ↑(mir g) = sbMat (m p % sbMats) ↑h ↑g
  have b (h : Leg) : TN.tnMir (mir h) = h := (val_mir (mir h)).symm.trans (congrArg _ (mir_mir h))
  rw [← (a _ _ _).2, b, b]
  --> ⊢ TN.tnFs ↑(mir h) * (TN.tnFs ↑(mir h) * TN.tnFs ↑(mir g) * sbMat (m p % sbMats) ↑h ↑g) * TN.tnFs ↑(mir g) = sbMat (m p % sbMats) ↑h ↑g
  have c (h : ℕ) : TN.tnFs h ^ 2 = 1 := by simp [TN.tnFs, TN.tnCs]
  ring_nf; /-> ⊢ TN.tnFs ↑(mir h) ^ 2 * TN.tnFs ↑(mir g) ^ 2 * sbMat (m p % sbMats) ↑h ↑g = sbMat (m p % sbMats) ↑h ↑g -/ simp only [c, one_mul, mul_one]

lemma cov_sym (w v : ℕ) : Sym (cov w v) := .sum (fun _ => pool_sym A _) _

include F hw

set_option linter.defProp false in
def scalars := (later F).2.2.2.2.2.2.2.2.2.2.2.2 w hw

lemma weight_nonneg (a : ℕ) {c : ℕ} (hc : c ∈ range sbTerms) : 0 ≤ weight w a c :=
  ite_nonneg ((scalars F hw).2.2.1 c (mem_range.1 hc)).2 le_rfl

set_option linter.defProp false in
def frameOk {p} (ha : a < 2) (h : p < sbWidth w) := of_flag ((F.2.1 p (h.trans_le (scalars F hw).2.1) w hw a ha).resolve_left h.not_ge)

lemma tangent (hv : v < 2 * srPairs) (ha : sbSide v < 2) {u} (h : Δ w (sbSide v) u ≠ 0) :
    1 ≤ exp (sbKappa w v) * (Δ w (sbSide v) u * Ω w (sbSide v) u) * ∑ k ∈ range (sbMix v), exp (total (sbW w v k) u) := by
  obtain ⟨p, hp, e⟩ := exists_ne_zero_of_sum_ne_zero (s := univ (α := Fin (sbWidth w))) h
  --> p : Fin (sbWidth w);  hp : p ∈ univ
  --> e : (fun p t => sbLambda w (sbSide v) p t ^ 2) (↑p) (sbType ↑(u p)) ≠ 0
  have a (p : Fin _) := (frameOk F hw ha p.2).1 _ (type_lt (u p))
  --> a : ∀ (p : Fin (sbWidth w)), (if sbType ↑(u p) < 2 then sbLambda w (sbSide v) (↑p) (sbType ↑(u p)) = 0 else sbGrid 0 ≤ sbLambda w (sbSide v) (↑p) (sbType ↑(u p)) ^ 2) ∧ ↑(sbWidth w) * sbLambda w (sbSide v) (↑p) (sbType ↑(u p)) ^ 2 < sbGrid sbSteps
  have free : ¬ sbType (u p) < 2 := fun n => e (sq_eq_zero_iff.2 ((if_pos n).mp (a p).1))
  have lo : sbGrid 0 ≤ Δ w (sbSide v) u := ((if_neg free).mp (a p).1).trans
    (single_le_sum (f := fun p : Fin _ => sbLambda w (sbSide v) p (sbType (u p)) ^ 2) (fun _ _ => sq_nonneg _) hp)
  have hi : Δ w (sbSide v) u < sbGrid sbSteps := lt_of_mul_lt_mul_left
    (by simpa [Δ, total, mul_sum] using sum_lt_sum_of_nonempty ⟨p, hp⟩ fun p _ => (a p).2) (sbWidth w).cast_nonneg
  obtain ⟨m, hm, lo, hi⟩ : ∃ m < sbSteps, sbGrid m ≤ Δ w (sbSide v) u ∧ Δ w (sbSide v) u < sbGrid (m + 1) := by
    revert hi
    --> ⊢ Δ w (sbSide v) u < sbGrid sbSteps → …
    induction sbSteps with intro hi
    --> hi : Δ w (sbSide v) u < sbGrid 0
    --> ⊢ ∃ m < 0, sbGrid m ≤ Δ w (sbSide v) u ∧ Δ w (sbSide v) u < sbGrid (m + 1)
    | zero => exact absurd lo hi.not_ge
    --> n : ℕ
    --> ih : Δ w (sbSide v) u < sbGrid n → ∃ m < n, sbGrid m ≤ Δ w (sbSide v) u ∧ Δ w (sbSide v) u < sbGrid (m + 1)
    --> hi : Δ w (sbSide v) u < sbGrid (n + 1)
    --> ⊢ ∃ m < n + 1, sbGrid m ≤ Δ w (sbSide v) u ∧ Δ w (sbSide v) u < sbGrid (m + 1)
    | succ n ih => exact (lt_or_ge ..).elim (fun e => (ih e).imp fun _ => .imp_left Nat.lt_succ_of_lt) (⟨n, n.lt_succ_self, ·, hi⟩)
  have t := F.2.2.2.2.1 v hv w hw m hm
  --> t : sbTangent w v m = 1
  unfold sbTangent at t
  extract_lets slope share gap at t
  --> slope : ℝ;  share : ℕ → ℕ → ℝ;  gap : ℝ
  --> t : (if 0 < sbGrid m ∧ ∀ p < sbWidth w, ∀ t < 10, (sbLow w v m p + if t < 2 then 0 else max gap 0) ≤ ∑ k ∈ range (sbMix v), ∑ c ∈ range sbTerms, share k c * (sbW w v k p t + sbOmega w c p t + slope * sbLambda w (sbSide v) p t ^ 2) then 1 else 0) = 1
  obtain ⟨pos, t⟩ := of_flag t
  --> pos : 0 < sbGrid m
  --> t : ∀ p < sbWidth w, ∀ t < 10, (sbLow w v m p + if t < 2 then 0 else max gap 0) ≤ ∑ k ∈ range (sbMix v), ∑ c ∈ range sbTerms, share k c * (sbW w v k p t + sbOmega w c p t + slope * sbLambda w (sbSide v) p t ^ 2)
  have b := sum_le_sum fun (p : Fin _) (_ : p ∈ univ) => t p p.2 _ (type_lt (u p))
  --> b : ∑ i, (sbLow w v m ↑i + if sbType ↑(u i) < 2 then 0 else max gap 0) ≤ ∑ i, ∑ k ∈ range (sbMix v), ∑ c ∈ range sbTerms, share k c * (sbW w v k (↑i) (sbType ↑(u i)) + sbOmega w c (↑i) (sbType ↑(u i)) + slope * sbLambda w (sbSide v) (↑i) (sbType ↑(u i)) ^ 2)
  have c := single_le_sum (f := fun p => if sbType (u p) < 2 then 0 else max gap 0) (fun _ _ => ite_nonneg le_rfl le_sup_right) hp
  --> c : (if sbType ↑(u p) < 2 then 0 else max gap 0) ≤ ∑ x, if sbType ↑(u x) < 2 then 0 else max gap 0
  simp only [sum_add_distrib, sum_comm (γ := Fin _), if_neg free] at b c
  --> b : (∑ x, sbLow w v m ↑x + ∑ x, if sbType ↑(u x) < 2 then 0 else max gap 0) ≤ ∑ x ∈ range (sbMix v), ∑ y ∈ range sbTerms, ∑ x_1, share x y * (sbW w v x (↑x_1) (sbType ↑(u x_1)) + sbOmega w y (↑x_1) (sbType ↑(u x_1)) + slope * sbLambda w (sbSide v) (↑x_1) (sbType ↑(u x_1)) ^ 2)
  --> c : max gap 0 ≤ ∑ x, if sbType ↑(u x) < 2 then 0 else max gap 0
  grw [← c, ← le_max_left] at b
  --> b : ∑ x, sbLow w v m ↑x + gap ≤ …
  rw [← sum_range, add_sub, add_sub_cancel, sub_le_iff_le_add, ← sum_add_distrib] at b
  --> b : 1 ≤ ∑ x ∈ range (sbMix v), (… + ∑ c ∈ range sbTerms, share x c * (1 - sbShare w v m x c + sbKappa w v + (log (sbGrid m) - slope * sbGrid m)))
  rw [mul_sum]
  --> ⊢ 1 ≤ ∑ i ∈ range (sbMix v), … * exp (total (sbW w v i) u)
  refine b.trans (sum_le_sum fun k _ => ?_)
  --> k : ℕ;  x✝ : k ∈ range (sbMix v)
  --> ⊢ ∑ y ∈ range sbTerms, ∑ x, share k y * (sbW w v k (↑x) (sbType ↑(u x)) + sbOmega w y (↑x) (sbType ↑(u x)) + slope * sbLambda w (sbSide v) (↑x) (sbType ↑(u x)) ^ 2) + ∑ c ∈ range sbTerms, share k c * (1 - sbShare w v m k c + sbKappa w v + (log (sbGrid m) - slope * sbGrid m)) ≤ … * exp (total (sbW w v k) u)
  rw [Ω, mul_sum, mul_sum, sum_mul, ← sum_add_distrib]
  --> ⊢ ∑ x ∈ range sbTerms, (∑ x_1, share k x * (sbW w v k (↑x_1) (sbType ↑(u x_1)) + sbOmega w x (↑x_1) (sbType ↑(u x_1)) + slope * sbLambda w (sbSide v) (↑x_1) (sbType ↑(u x_1)) ^ 2) + share k x * (1 - sbShare w v m k x + sbKappa w v + (log (sbGrid m) - slope * sbGrid m))) ≤ ∑ i ∈ range sbTerms, exp (sbKappa w v) * (Δ w (sbSide v) u * (weight w (sbSide v) i * exp (total (sbOmega w i) u))) * exp (total (sbW w v k) u)
  refine sum_le_sum fun c hc => ?_
  --> c : ℕ;  hc : c ∈ range sbTerms
  --> ⊢ ∑ x, share k c * (sbW w v k (↑x) (sbType ↑(u x)) + sbOmega w c (↑x) (sbType ↑(u x)) + slope * sbLambda w (sbSide v) (↑x) (sbType ↑(u x)) ^ 2) + share k c * (1 - sbShare w v m k c + sbKappa w v + (log (sbGrid m) - slope * sbGrid m)) ≤ exp (sbKappa w v) * (Δ w (sbSide v) u * (weight w (sbSide v) c * exp (total (sbOmega w c) u))) * exp (total (sbW w v k) u)
  have e : share k c = weight w (sbSide v) c * exp (sbShare w v m k c) := (ite_zero_mul ..).symm
  have n := weight_nonneg A F hw (sbSide v) hc
  --> n : 0 ≤ weight w (sbSide v) c
  rw [← mul_sum, ← mul_add, e, sum_add_distrib, sum_add_distrib, ← mul_sum]
  --> ⊢ weight w (sbSide v) c * exp (sbShare w v m k c) * (∑ x, sbW w v k (↑x) (sbType ↑(u x)) + ∑ x, sbOmega w c (↑x) (sbType ↑(u x)) + slope * ∑ i, sbLambda w (sbSide v) (↑i) (sbType ↑(u i)) ^ 2 + …) ≤ …
  refine (mul_le_mul_of_nonneg_left (le_trans ?_ (Real.add_one_le_exp (sbKappa w v + log (Δ w (sbSide v) u) +
    total (sbOmega w c) u + total (sbW w v k) u - sbShare w v m k c))) (by positivity)).trans_eq ?_
  --> ⊢ … + … ≤ sbKappa w v + log (Δ w (sbSide v) u) + total (sbOmega w c) u + total (sbW w v k) u - sbShare w v m k c + 1
  · have := chord pos lo hi
    --> this : (log (sbGrid (m + 1)) - log (sbGrid m)) / (sbGrid (m + 1) - sbGrid m) * (Δ w (sbSide v) u - sbGrid m) ≤ log (Δ w (sbSide v) u) - log (sbGrid m)
    simp only [Δ, total, slope] at this ⊢; linear_combination this
  --> ⊢ … * exp (sbKappa w v + log (Δ w (sbSide v) u) + total (sbOmega w c) u + total (sbW w v k) u - sbShare w v m k c) = …
  · simp only [Real.exp_sub, Real.exp_add, Real.exp_log (pos.trans_le lo)]; /-> ⊢ … * (exp (sbKappa w v) * Δ w (sbSide v) u * exp (total (sbOmega w c) u) * exp (total (sbW w v k) u) / exp (sbShare w v m k c)) = … -/ field_simp

lemma metric {c : ℕ} (hc : c < sbTerms) (u : Word (sbWidth w) → ℝ) :
    u ⬝ᵥ (diagonal fun u => exp (total (sbOmega w c) u)) *ᵥ u ≤ nrm (fun p => pool (sbMetric w c p)) (kron (frame w (sbPow c)) *ᵥ u) := by
  rw [nrm, quad_map, kron_exp, kron_transpose, kron_mul, kron_mul]
  --> ⊢ u ⬝ᵥ (kron fun p => diagonal fun h => exp (sbOmega w c p (sbType ↑h))) *ᵥ u ≤ u ⬝ᵥ (kron fun i => (frame w (sbPow c) i)ᵀ * pool (sbMetric w c i) * frame w (sbPow c) i) *ᵥ u
  have (p : ℕ) (h : p < _) := F.2.2.1 p (h.trans_le (scalars F hw).2.1) w hw c hc
  refine nrm_le this (fun _ _ => exp_psd _)
    (fun p _ => psd_map (pool_psd A _) _) (fun p _ i j => congrArg₂ _ ?_ (if_congr Fin.val_inj rfl rfl)) u
  --> p : ℕ;  x✝ : p < sbWidth w;  i j : Leg
  --> ⊢ ∑ i_1 ∈ range 34, sbFrame w (sbPow c) p i_1 ↑i * sbGB w c p i_1 ↑j = ((frame w (sbPow c) p)ᵀ * pool (sbMetric w c p) * frame w (sbPow c) p) i j
  simp only [sbGB, sum_range, mul_assoc]; /-> ⊢ ∑ i_1, sbFrame w (sbPow c) p ↑i_1 ↑i * ∑ i, sbPool (sbMetric w c p) ↑i_1 ↑i * sbFrame w (sbPow c) p ↑i ↑j = ((frame w (sbPow c) p)ᵀ * (pool (sbMetric w c p) * frame w (sbPow c) p)) i j -/ rfl

lemma view {k : ℕ} (hv : v < 2 * srPairs) (hk : k < sbMix v) (g : Word (sbWidth w) → ℝ) :
    let f := (kron (frame w (sbSide v)))ᵀ *ᵥ g
    f ⬝ᵥ (diagonal fun u => exp (total (sbW w v k) u)) *ᵥ f ≤ g ⬝ᵥ (kron fun p => pool (sbCov w v k p)) *ᵥ g := by
  intro f
  --> f : Word (sbWidth w) → ℝ
  --> ⊢ f ⬝ᵥ (diagonal fun u => exp (total (sbW w v k) u)) *ᵥ f ≤ g ⬝ᵥ (kron fun p => pool (sbCov w v k p)) *ᵥ g
  rw [quad_map, transpose_transpose, kron_exp, kron_transpose, kron_mul, kron_mul]
  --> ⊢ g ⬝ᵥ (kron fun i => (frame w (sbSide v) i * diagonal fun h => exp (sbW w v k i (sbType ↑h))) * (frame w (sbSide v) i)ᵀ) *ᵥ g ≤ …
  have (p : ℕ) (h : p < _) := F.2.2.2.1 v hv p (h.trans_le (scalars F hw).2.1) w hw k hk
  refine nrm_le this (fun p _ => ?_) (fun _ _ => pool_psd A _) (fun p _ i j => congrArg _ ?_) g
  --> p : ℕ;  x✝ : p < sbWidth w
  --> ⊢ ((frame w (sbSide v) p * diagonal fun h => exp (sbW w v k p (sbType ↑h))) * (frame w (sbSide v) p)ᵀ).PosSemidef
  · exact psd_map (exp_psd _) (frame w (sbSide v) p)ᵀ
  --> p : ℕ;  x✝ : p < sbWidth w;  i j : Leg
  --> ⊢ (∑ i_1 ∈ range 34, if sbFrame w (sbSide v) p (↑j) i_1 = 0 then 0 else sbFrame w (sbSide v) p (↑i) i_1 * sbExpW w v k p (sbType i_1) * sbFrame w (sbSide v) p (↑j) i_1) = ((frame w (sbSide v) p * diagonal fun h => exp (sbW w v k p (sbType ↑h))) * (frame w (sbSide v) p)ᵀ) i j
  rw [sum_range, mul_apply]
  --> ⊢ (∑ i_1, if sbFrame w (sbSide v) p ↑j ↑i_1 = 0 then 0 else sbFrame w (sbSide v) p ↑i ↑i_1 * sbExpW w v k p (sbType ↑i_1) * sbFrame w (sbSide v) p ↑j ↑i_1) = ∑ j_1, … i j_1 * (frame w (sbSide v) p)ᵀ j_1 j
  exact sum_congr rfl fun _ _ => by simp +contextual [frame, mat, sbExpW]

lemma seen (ha : a < 2) (hy : Null y) : Seen w a √(size w a y) y := by
  obtain ⟨-, -, -, two, pow, -⟩ := (later F).2.2.2.2.2.2.2
  --> two : 2 ≤ sbTerms;  pow : ∀ a < 2, sbPow a = a
  have unit : IsUnit (kron (frame w a) : Op (sbWidth w)) := mulVec_injective_iff_isUnit.1 fun u u' e => by_contra fun n =>
    (((PosDef.diagonal fun _ => Real.exp_pos _).dotProduct_mulVec_pos (sub_ne_zero.2 n)).trans_le
      (metric A F hw (ha.trans_le two) (u - u'))).ne' (by rw [pow a ha, mulVec_sub, e, sub_self, nrm, zero_dotProduct])
  have ok {p} (e : p < _) (h g : Leg) := (frameOk F hw ha e).2 h h.2 g g.2
  --> ok : ∀ {p : ℕ}, p < sbWidth w → ∀ (h g : Leg), (sbFrame w a p ↑h ↑g = 0 ∨ stQ1 34 ↑h = stQ1 34 ↑g) ∧ ∀ r < 2, (∑ i ∈ range 34, if sbFrame w a p i ↑g = 0 then 0 else stQ 34 r (↑h) i * sbFrame w a p i ↑g) = (∑ i ∈ range 34, if sbFrame w a p (↑h) i = 0 then 0 else stQ 34 r i ↑g * sbFrame w a p (↑h) i) * sbLambda w a p (sbType ↑g)
  have ch (p) (e : p < sbWidth w) (h g) (n : frame w a p h g ≠ 0) : (std 34).q h = (std 34).q g :=
    congr(($((ok e h g).1.resolve_left n) - 1 : ℤ))
  have Q (r s : Fin 2) (h g : Leg) := F.1 h h.2 g g.2 r r.2 s s.2
  --> Q : ∀ (r s : Fin 2) (h g : Leg), (stQ 34 ↑r ↑h ↑g = 0 ∨ sbType ↑h = sbType ↑g) ∧ ∑ i ∈ range 34, stQ 34 (↑r) (↑h) i * stQ 34 (↑s) (↑g) i + ∑ i ∈ range 34, stQ 34 (↑s) i ↑h * stQ 34 (↑r) i ↑g = if ↑r = ↑s ∧ ↑h = ↑g ∧ 2 ≤ ↑g then 1 else 0
  let Λ (p) : Mat := diagonal fun h => sbLambda w a p (sbType h)
  let q (r p) := (std 34).Q r * Λ p
  have comm (r p) : Λ p * (std 34).Q r = q r p := diag_comm fun h g e => congrArg _ ((Q r r h g).1.resolve_left e)
  have odd (r p) : (std 34).P * q r p = -(q r p * (std 34).P) := by
    simp only [q, slide (Mod.P_Q ..), neg_mul, mul_assoc, show Λ p * (std 34).P = (std 34).P * Λ p from commute_diagonal ..]
  refine ⟨Real.sqrt_nonneg _, hy, (potential (q := fun r => jw _ (q r)) (Δ := Δ w a) (Ω := Ω w a) unit (moves_kron (.id ℤ) ch)
    (fun r => jw_kron fun p e => ⟨diag_comm fun h g n => congrArg sg (ch p e h g n), Matrix.ext fun h g => ?_⟩)
    (fun r s => ?_) (fun r i j e => ?_) hy).imp fun ρ ⟨z, u, e1, e2, e3, c, zero, e⟩ => ⟨_, e1, e2, c, ?_⟩⟩
  --> r : Fin 2;  p : ℕ;  e : p < sbWidth w;  h g : Leg
  --> ⊢ ((std 34).Q r * frame w a p) h g = (frame w a p * q r p) h g
  · have (a b : ℝ) : (if b = 0 then 0 else a * b) = a * b := by simp +contextual
    have e := (ok e h g).2 r r.2
    --> e : (∑ i ∈ range 34, if sbFrame w a p i ↑g = 0 then 0 else stQ 34 (↑r) (↑h) i * sbFrame w a p i ↑g) = (∑ i ∈ range 34, if sbFrame w a p (↑h) i = 0 then 0 else stQ 34 (↑r) i ↑g * sbFrame w a p (↑h) i) * sbLambda w a p (sbType ↑g)
    simp only [this, sum_range] at e
    --> e : ∑ i, stQ 34 ↑r ↑h ↑i * sbFrame w a p ↑i ↑g = (∑ i, stQ 34 ↑r ↑i ↑g * sbFrame w a p ↑h ↑i) * sbLambda w a p (sbType ↑g)
    rw [← mul_assoc, mul_diagonal]
    --> ⊢ ((std 34).Q r * frame w a p) h g = (frame w a p * (std 34).Q r) h g * sbLambda w a p (sbType ↑g)
    exact e.trans (congrArg (· * _) (dotProduct_comm ..))
  --> r s : Fin 2
  --> ⊢ jw (sbWidth w) (q r) * (jw (sbWidth w) (q s))ᵀ + (jw (sbWidth w) (q s))ᵀ * jw (sbWidth w) (q r) = if r = s then diagonal (Δ w a) else 0
  · rw [jw_transpose]
    --> ⊢ (jw (sbWidth w) (q r) * jw (sbWidth w) fun p => (q s p)ᵀ) + (jw (sbWidth w) fun p => (q s p)ᵀ) * jw (sbWidth w) (q r) = …
    refine (jw_anti (d := fun p h => if r = s then sbLambda w a p (sbType h) ^ 2 else 0) (odd r)
      (fun p => neg_eq_iff_eq_neg.1 ?_) fun p e => ?_).trans ?_
    --> p : ℕ  ⊢ -((std 34).P * (q s p)ᵀ) = (q s p)ᵀ * (std 34).P
    · simpa using congrArg transpose (odd s p).symm
    --> p : ℕ;  e : p < sbWidth w
    --> ⊢ q r p * (q s p)ᵀ + (q s p)ᵀ * q r p = diagonal fun h => if r = s then sbLambda w a p (sbType ↑h) ^ 2 else 0
    · trans Λ p * ((std 34).Q r * ((std 34).Q s)ᵀ + ((std 34).Q s)ᵀ * (std 34).Q r) * Λ p
      --> ⊢ q r p * (q s p)ᵀ + (q s p)ᵀ * q r p = Λ p * ((std 34).Q r * ((std 34).Q s)ᵀ + ((std 34).Q s)ᵀ * (std 34).Q r) * Λ p
      · conv_lhs => lhs; rw [← comm, ← comm]
        --> ⊢ Λ p * (std 34).Q r * (Λ p * (std 34).Q s)ᵀ + (q s p)ᵀ * q r p = …
        simp only [q, Λ, transpose_mul, diagonal_transpose, mul_add, add_mul, mul_assoc]
      --> ⊢ Λ p * ((std 34).Q r * ((std 34).Q s)ᵀ + ((std 34).Q s)ᵀ * (std 34).Q r) * Λ p = …
      ext h g
      --> h g : Leg  ⊢ (… * Λ p) h g = diagonal (fun h => …) h g
      have b := (Q r s h g).2
      --> b : ∑ i ∈ range 34, stQ 34 (↑r) (↑h) i * stQ 34 (↑s) (↑g) i + ∑ i ∈ range 34, stQ 34 (↑s) i ↑h * stQ 34 (↑r) i ↑g = if ↑r = ↑s ∧ ↑h = ↑g ∧ 2 ≤ ↑g then 1 else 0
      have c := ((frameOk F hw ha e).1 _ (type_lt h)).1
      --> c : if sbType ↑h < 2 then sbLambda w a p (sbType ↑h) = 0 else sbGrid 0 ≤ sbLambda w a p (sbType ↑h) ^ 2
      have : h.1 < 2 → sbType h < 2 := fun e => (if_pos e).trans_lt e
      rw [sum_range, sum_range] at b
      --> b : ∑ i, stQ 34 ↑r ↑h ↑i * stQ 34 ↑s ↑g ↑i + ∑ i, stQ 34 ↑s ↑i ↑h * stQ 34 ↑r ↑i ↑g = …
      rw [mul_diagonal, diagonal_mul, show (_ + _ : Mat) h g = _ from b, diagonal_apply]
      --> ⊢ (sbLambda w a p (sbType ↑h) * if ↑r = ↑s ∧ ↑h = ↑g ∧ 2 ≤ ↑g then 1 else 0) * sbLambda w a p (sbType ↑g) = if h = g then … else 0
      clear * - c this; grind
    --> ⊢ (diagonal fun w_1 => ∑ p, if r = s then sbLambda w a (↑p) (sbType ↑(w_1 p)) ^ 2 else 0) = …
    · split; /-> h✝ : r = s  ⊢ (diagonal fun w_1 => ∑ x, sbLambda w a (↑x) (sbType ↑(w_1 x)) ^ 2) = diagonal (Δ w a) -/ exacts [rfl, by simp]
  --> r : Fin 2;  i j : Word (sbWidth w);  e : jw (sbWidth w) (q r) i j ≠ 0
  --> ⊢ Δ w a i = Δ w a j ∧ Ω w a i = Ω w a j
  · have := jw_ne (t := fun h => sbType h) (G := q r)
      (fun p h g e => (Q r r h g).1.resolve_left (by simp only [q, Λ, mul_diagonal] at e; exact left_ne_zero_of_mul e)) e
    --> this : ∀ (p : Fin (sbWidth w)), sbType ↑(i p) = sbType ↑(j p)
    simp only [Δ, Ω, total, and_self, this]
  --> ρ : Word (sbWidth w) → ℝ
  --> x✝ : ∃ z u, (words (sbWidth w)).Q 1 *ᵥ ρ = kron (frame w a) *ᵥ z ∧ (words (sbWidth w)).Q 0 *ᵥ kron (frame w a) *ᵥ z = y ∧ kron (frame w a) *ᵥ u = y ∧ Charge (-1) (kron (frame w a) *ᵥ z) ∧ (∀ (w_1 : Word (sbWidth w)), Δ w a w_1 = 0 → z w_1 = 0) ∧ z ⬝ᵥ diagonal (Δ w a * Ω w a) *ᵥ z = u ⬝ᵥ diagonal (Ω w a) *ᵥ u
  --> z u : Word (sbWidth w) → ℝ;  e1 : (words (sbWidth w)).Q 1 *ᵥ ρ = kron (frame w a) *ᵥ z
  --> e2 : (words (sbWidth w)).Q 0 *ᵥ kron (frame w a) *ᵥ z = y;  e3 : kron (frame w a) *ᵥ u = y
  --> c : Charge (-1) (kron (frame w a) *ᵥ z);  zero : ∀ (w_1 : Word (sbWidth w)), Δ w a w_1 = 0 → z w_1 = 0
  --> e : z ⬝ᵥ diagonal (Δ w a * Ω w a) *ᵥ z = u ⬝ᵥ diagonal (Ω w a) *ᵥ u
  --> ⊢ ∀ v < 2 * srPairs, sbSide v = a → Cov (kron (frame w a) *ᵥ z) (exp (sbKappa w v) * √(size w a y) ^ 2) (cov w v)
  rintro v hv rfl g
  --> v : ℕ;  hv : v < 2 * srPairs;  ha : sbSide v < 2;  unit : IsUnit (kron (frame w (sbSide v)))
  --> ok : ∀ {p : ℕ}, p < sbWidth w → ∀ (h g : Leg), (sbFrame w (sbSide v) p ↑h ↑g = 0 ∨ stQ1 34 ↑h = stQ1 34 ↑g) ∧ ∀ r < 2, (∑ i ∈ range 34, if sbFrame w (sbSide v) p i ↑g = 0 then 0 else stQ 34 r (↑h) i * sbFrame w (sbSide v) p i ↑g) = (∑ i ∈ range 34, if sbFrame w (sbSide v) p (↑h) i = 0 then 0 else stQ 34 r i ↑g * sbFrame w (sbSide v) p (↑h) i) * sbLambda w (sbSide v) p (sbType ↑g)
  --> ch : ∀ p < sbWidth w, ∀ (h g : Leg), frame w (sbSide v) p h g ≠ 0 → (std 34).q h = (std 34).q g
  --> x✝ : ∃ z u, (words (sbWidth w)).Q 1 *ᵥ ρ = kron (frame w (sbSide v)) *ᵥ z ∧ (words (sbWidth w)).Q 0 *ᵥ kron (frame w (sbSide v)) *ᵥ z = y ∧ kron (frame w (sbSide v)) *ᵥ u = y ∧ Charge (-1) (kron (frame w (sbSide v)) *ᵥ z) ∧ (∀ (w_1 : Word (sbWidth w)), Δ w (sbSide v) w_1 = 0 → z w_1 = 0) ∧ z ⬝ᵥ diagonal (Δ w (sbSide v) * Ω w (sbSide v)) *ᵥ z = u ⬝ᵥ diagonal (Ω w (sbSide v)) *ᵥ u
  --> e1 : (words (sbWidth w)).Q 1 *ᵥ ρ = kron (frame w (sbSide v)) *ᵥ z
  --> e2 : (words (sbWidth w)).Q 0 *ᵥ kron (frame w (sbSide v)) *ᵥ z = y
  --> e3 : kron (frame w (sbSide v)) *ᵥ u = y;  c : Charge (-1) (kron (frame w (sbSide v)) *ᵥ z)
  --> zero : ∀ (w_1 : Word (sbWidth w)), Δ w (sbSide v) w_1 = 0 → z w_1 = 0
  --> e : z ⬝ᵥ diagonal (Δ w (sbSide v) * Ω w (sbSide v)) *ᵥ z = u ⬝ᵥ diagonal (Ω w (sbSide v)) *ᵥ u
  --> g : Word (sbWidth w) → ℝ
  --> ⊢ (g ⬝ᵥ kron (frame w (sbSide v)) *ᵥ z) ^ 2 ≤ exp (sbKappa w v) * √(size w (sbSide v) y) ^ 2 * g ⬝ᵥ cov w v *ᵥ g
  have n (u) : 0 ≤ Δ w (sbSide v) u * Ω w (sbSide v) u := mul_nonneg (by unfold Δ total; /-> e3 : kron (frame w (sbSide v)) *ᵥ u✝ = y;  e : z ⬝ᵥ diagonal (Δ w (sbSide v) * Ω w (sbSide v)) *ᵥ z = u✝ ⬝ᵥ diagonal (Ω w (sbSide v)) *ᵥ u✝;  u : Word (sbWidth w)  ⊢ 0 ≤ ∑ p, (fun p t => sbLambda w (sbSide v) p t ^ 2) (↑p) (sbType ↑(u p)) -/ positivity)
    (sum_nonneg fun c hc => mul_nonneg (weight_nonneg A F hw _ hc) (Real.exp_nonneg _))
  have quad (d x : Word (sbWidth w) → ℝ) : x ⬝ᵥ diagonal d *ᵥ x = ∑ i, d i * x i ^ 2 :=
    sum_congr rfl fun _ _ => by rw [mulVec_diagonal, sq, mul_left_comm]
  have a : z ⬝ᵥ diagonal (Δ w (sbSide v) * Ω w (sbSide v)) *ᵥ z ≤ √(size w (sbSide v) y) ^ 2 := by
    rw [e, Real.sq_sqrt', quad]
    --> ⊢ ∑ i, Ω w (sbSide v) i * u i ^ 2 ≤ max (size w (sbSide v) y) 0
    simp only [Ω, sum_mul, mul_assoc, sum_comm (γ := Word _), ← mul_sum, ← quad]
    --> ⊢ ∑ x ∈ range sbTerms, weight w (sbSide v) x * u ⬝ᵥ (diagonal fun i => exp (total (sbOmega w x) i)) *ᵥ u ≤ max (size w (sbSide v) y) 0
    refine le_max_of_le_left (sum_le_sum fun c hc => ?_)
    --> c : ℕ;  hc : c ∈ range sbTerms
    --> ⊢ weight w (sbSide v) c * u ⬝ᵥ (diagonal fun i => exp (total (sbOmega w c) i)) *ᵥ u ≤ weight w (sbSide v) c * nrm (fun p => pool (sbMetric w c p)) y
    by_cases e : sbPow c = sbSide v
    --> e : sbPow c = sbSide v
    · exact mul_le_mul_of_nonneg_left (by simpa only [e, e3] using metric A F hw (mem_range.1 hc) u) (weight_nonneg A F hw _ hc)
    --> e : ¬sbPow c = sbSide v
    · simp [weight, e]
  have b := sum_le_sum fun k hk => view A F hw hv (mem_range.1 hk) g
  --> b : ∑ i ∈ range (sbMix v), (kron (frame w (sbSide v)))ᵀ *ᵥ g ⬝ᵥ (diagonal fun u => exp (total (sbW w v i) u)) *ᵥ (kron (frame w (sbSide v)))ᵀ *ᵥ g ≤ ∑ i ∈ range (sbMix v), g ⬝ᵥ (kron fun p => pool (sbCov w v i p)) *ᵥ g
  rw [← dotProduct_sum g, ← sum_mulVec, ← cov] at b
  --> b : … ≤ g ⬝ᵥ cov w v *ᵥ g
  grw [← b, dotProduct_comm, dot_left]
  --> ⊢ (z ⬝ᵥ (kron (frame w (sbSide v)))ᵀ *ᵥ g) ^ 2 ≤ … * ∑ i ∈ range (sbMix v), (kron (frame w (sbSide v)))ᵀ *ᵥ g ⬝ᵥ (diagonal fun u => exp (total (sbW w v i) u)) *ᵥ (kron (frame w (sbSide v)))ᵀ *ᵥ g
  simp only [quad, sum_comm (α := Word _), ← sum_mul] at a ⊢
  --> a : ∑ i, (Δ w (sbSide v) * Ω w (sbSide v)) i * z i ^ 2 ≤ √(size w (sbSide v) y) ^ 2
  --> ⊢ … ≤ … * ∑ x, (∑ i ∈ range (sbMix v), exp (total (sbW w v i) x)) * ((kron (frame w (sbSide v)))ᵀ *ᵥ g) x ^ 2
  grw [← a, mul_sum _ _ (exp _)]
  --> ⊢ … ≤ (∑ i, exp (sbKappa w v) * ((Δ w (sbSide v) * Ω w (sbSide v)) i * z i ^ 2)) * …
  refine sum_sq_le_sum_mul_sum_of_sq_le_mul _ (fun i _ => mul_nonneg (Real.exp_nonneg _) (mul_nonneg (n i) (sq_nonneg _)))
    (fun _ _ => by positivity) fun i _ => ?_
  --> i : Word (sbWidth w);  x✝ : i ∈ univ
  --> ⊢ (z i * ((kron (frame w (sbSide v)))ᵀ *ᵥ g) i) ^ 2 ≤ … * ((∑ i_1 ∈ range (sbMix v), exp (total (sbW w v i_1) i)) * ((kron (frame w (sbSide v)))ᵀ *ᵥ g) i ^ 2)
  by_cases h : Δ w (sbSide v) i = 0
  --> h : Δ w (sbSide v) i = 0
  · simp [zero i h]
  --> h : ¬Δ w (sbSide v) i = 0
  · exact (le_mul_of_one_le_left (sq_nonneg _) (tangent A F hw hv ha h)).trans_eq (by rw [Pi.mul_apply]; /-> ⊢ (exp (sbKappa w v) * (Δ w (sbSide v) i * Ω w (sbSide v) i) * ∑ k ∈ range (sbMix v), exp (total (sbW w v k) i)) * … = exp (sbKappa w v) * (Δ w (sbSide v) i * Ω w (sbSide v) i * z i ^ 2) * … -/ ring)

lemma dom {z} (hz : z < sbChains) (one : sbCircuit z = 1) :
    ∀ L ≤ sbWide, Dom (kron fun p => pool (sbForm z w 2 p)) (eta L) (kron fun p => pool (sbForm z w 1 p))
  | 0, _ => (congrArg PosSemidef (by ext (i | i) (j | j) <;> rfl)).mp (PosSemidef.one.submatrix fun _ => ())
  | L + 1, h => by
    --> ⊢ Dom (kron fun p => pool (sbForm z w 2 p)) (eta (L + 1)) (kron fun p => pool (sbForm z w 1 p))
    have : Dom (pool (sbForm z w 2 L)) (jM 34) (pool (sbForm z w 1 L)) := by
      refine .of_dotProduct_mulVec_nonneg (.fromBlocks (pool_psd A _).1 rfl (pool_psd A _).1) fun x => ?_
      --> x : Leg ⊕ Leg → ℝ
      --> ⊢ 0 ≤ star x ⬝ᵥ fromBlocks (pool (sbForm z w 2 L)) (jM 34) (jM 34)ᵀ (pool (sbForm z w 1 L)) *ᵥ x
      have := (((later F).2.2.2.2.2.1 L h w hw z hz).neg_resolve_left one).2 fun i => if i / 34 = 0 then x (.inl (.ofNat 34 i)) else x (.inr (.ofNat 34 i))
      --> this : 0 ≤ ∑ i ∈ range 68, ∑ j ∈ range 68, (if i / 34 = 0 then x (Sum.inl (Fin.ofNat 34 i)) else x (Sum.inr (Fin.ofNat 34 i))) * (fun h g => if h / 34 = g / 34 then sbPool (sbForm z w (2 - h / 34) L) (h % 34) (g % 34) else stJ 34 (h % 34) (g % 34)) i j * if j / 34 = 0 then x (Sum.inl (Fin.ofNat 34 j)) else x (Sum.inr (Fin.ofNat 34 j))
      have e (i : Leg) : i.1 / 34 = 0 ∧ i.1 % 34 = i := by omega
      simp only [sum_range_add _ 34 34] at this
      rw [jM_transpose]
      --> ⊢ 0 ≤ star x ⬝ᵥ fromBlocks (pool (sbForm z w 2 L)) (jM 34) (jM 34) (pool (sbForm z w 1 L)) *ᵥ x
      simpa [sum_range, dotProduct, mulVec, mul_add, mul_sum, mul_assoc, e, pool, jM, mat, Fin.ofNat, -Fin.ofNat_eq_cast] using this
    refine (congrArg PosSemidef ?_).mp (((dom hz one L (by omega)).kronecker this).submatrix (Sum.map unsnoc unsnoc))
    simp only [eta, kron_succ]
    ext (i | i) (j | j) <;> rfl

lemma cap {c : ℕ → ℕ} (h : ∀ p < sbWidth w, c p < srSize 1) : 0 ≤ ∏ p ∈ range (sbWidth w), srCap (c p) ∧ ∀ (y : Word (sbWidth w) → ℝ) s, 0 ≤ s →
    Cov y s (kron fun p => pool (srCapOf (c p) 1)) → nrm (fun p => pool (srCapOf (c p) 0)) y ≤ s * ∏ p ∈ range (sbWidth w), srCap (c p) := by
  have a (p e) := (later F).1 _ (h p e)
  have n := prod_nonneg fun p e => (a p (mem_range.1 e)).1
  --> n : 0 ≤ ∏ i ∈ range (sbWidth w), srCap (c i)
  refine ⟨n, fun y s hs b => b.cap (pool_sym A _).1 hs n ?_⟩
  --> y : Word (sbWidth w) → ℝ;  s : ℝ;  hs : 0 ≤ s;  b : Cov y s (kron fun p => pool (srCapOf (c p) 1))
  --> ⊢ y ⬝ᵥ (((kron fun p => pool (srCapOf (c p) 0)) * kron fun p => pool (srCapOf (c p) 1)) * kron fun p => pool (srCapOf (c p) 0)) *ᵥ y ≤ (∏ p ∈ range (sbWidth w), srCap (c p)) * y ⬝ᵥ (kron fun p => pool (srCapOf (c p) 0)) *ᵥ y
  rw [← smul_eq_mul (α := ℝ), ← dotProduct_smul, ← smul_mulVec, kron_mul, kron_mul, ← kron_smul]
  --> ⊢ y ⬝ᵥ (kron fun i => pool (srCapOf (c i) 0) * pool (srCapOf (c i) 1) * pool (srCapOf (c i) 0)) *ᵥ y ≤ y ⬝ᵥ (kron fun i => srCap (c i) • pool (srCapOf (c i) 0)) *ᵥ y
  have sq {X S : Mat} (h : X.PosSemidef) (k : S.PosSemidef) : (X * S * X).PosSemidef := by
    simpa only [show Xᵀ = X from h.1] using psd_map k X
  exact nrm_le (fun p e => (a p e).2) (fun _ _ => sq (pool_psd A _) (pool_psd A _))
    (fun p e => (pool_psd A _).smul (a p e).1) (fun p _ i j => by simp only [srGS, sum_range]; rfl) y

lemma link {i k l} (hi : i < srPairs) (hk : k < sbMix (2 * i)) (hl : l < sbMix (2 * i + 1)) (n : sbLayers i ≠ 3) :
    0 ≤ srValue w i (sbChain i k l) ∧ ∀ (y : Word (sbWidth w) → ℝ) s, 0 ≤ s → Cov y s (kron fun p => pool (srSecond w i l p)) →
      nrm (fun p => pool (sbCov w (2 * i) k p)) ((eta _ * 𝕋 _ ^ sbLayers i) *ᵥ y) ≤ s * srValue w i (sbChain i k l) := by
  obtain ⟨a, b⟩ := (later F).2.2.2.2.1 w hw i hi k hk l hl
  --> a : ∀ p < sbWidth w, srLink w i k l (sbChain i k l) p = 1
  replace a (p e) := (if_neg n).mp (of_flag (a p e))
  --> a : ∀ p < sbWidth w, srAt w (sbChain i k l) 0 p < srSize 1 ∧ srCapOf (srAt w (sbChain i k l) 0 p) 1 = srSecond w i l p ∧ if sbLayers i = 1 then srStair w (sbChain i k l) (sbCov w (2 * i) k (sbWidth w - 1 - p)) p = 1 else sbLayers i = 0 ∧ ∀ h < 34, ∀ g < 34, sbPool (srCapOf (srAt w (sbChain i k l) 0 p) 0) h g = sbDual (sbCov w (2 * i) k p) h g
  rw [srValue, if_neg n, ← kron_congr fun p e => congrArg pool (a p e).2.1]
  --> ⊢ 0 ≤ ∏ p ∈ range (sbWidth w), srCap (srAt w (sbChain i k l) 0 p) ∧ ∀ (y : Word (sbWidth w) → ℝ) (s : ℝ), 0 ≤ s → Cov y s (kron fun p => pool (srCapOf (srAt w (sbChain i k l) 0 p) 1)) → … ≤ s * ∏ p ∈ range (sbWidth w), srCap (srAt w (sbChain i k l) 0 p)
  refine (cap A F hw fun p e => (a p e).1).imp_right fun h y s hs c => le_trans ?_ (h y s hs c)
  --> h : ∀ (y : Word (sbWidth w) → ℝ) (s : ℝ), 0 ≤ s → Cov y s (kron fun p => pool (srCapOf (srAt w (sbChain i k l) 0 p) 1)) → nrm (fun p => pool (srCapOf (srAt w (sbChain i k l) 0 p) 0)) y ≤ s * ∏ p ∈ range (sbWidth w), srCap (srAt w (sbChain i k l) 0 p)
  --> y : Word (sbWidth w) → ℝ;  s : ℝ;  hs : 0 ≤ s
  --> c : Cov y s (kron fun p => pool (srCapOf (srAt w (sbChain i k l) 0 p) 1))
  --> ⊢ … ≤ nrm (fun p => pool (srCapOf (srAt w (sbChain i k l) 0 p) 0)) y
  by_cases one : sbLayers i = 1
  --> one : sbLayers i = 1
  · obtain ⟨many, left, r0, r1⟩ := b.neg_resolve_left one
    --> many : srMany (srAt w (sbChain i k l) 3 (sbWidth w - 1)) = 0
    rw [one, pow_one, ← mulVec_mulVec]
    --> ⊢ nrm … (eta (sbWidth w) *ᵥ 𝕋 (sbWidth w) *ᵥ y) ≤ …
    refine stair A F (scalars F hw).1 (fun p e => (if_pos one).mp (a p e).2.2)
      (.make left (.refl _) (part_symm ..) (part_symm ..) fun _ _ => congrArg _ (pull_eq _ _ fun _ _ => rfl)) (fun t ht => ?_) y
    --> t : ℕ;  ht : t < srClasses (srAt w (sbChain i k l) 3 (sbWidth w - 1))
    --> ⊢ Over (part 21 (srAt w (sbChain i k l) 3 (sbWidth w - 1)) t) (mat (srMap 3)) (whole (srFam w (sbChain i k l) 1 (sbWidth w - 1)))
    rw [srClasses, many] at ht
    --> ht : t < 2 * 0 + 2
    refine .make (f := fun x y => srClass 21 _ t x y - srPull 3 34 _ x y) ?_ (.refl _) (part_symm ..) (isSelfAdjoint_sum _ fun _ _ => part_symm ..)
      fun _ _ => congrArg _ (pull_eq _ _ (whole_apply _))
    interval_cases t; exacts [r0, r1]
  --> one : ¬sbLayers i = 1
  replace a (p e) := (if_neg one).mp (a p e).2.2
  --> a : ∀ p < sbWidth w, …
  rw [(a 0 (scalars F hw).1).1, pow_zero, mul_one, nrm, quad_map]
  --> ⊢ y ⬝ᵥ (((eta (sbWidth w))ᵀ * kron fun p => pool (sbCov w (2 * i) k p)) * eta (sbWidth w)) *ᵥ y ≤ …
  simp only [eta, kron_transpose, kron_mul, dual_eq]
  --> ⊢ y ⬝ᵥ (kron fun i_1 => mat (sbDual (sbCov w (2 * i) k i_1))) *ᵥ y ≤ …
  exact (congrArg (y ⬝ᵥ · *ᵥ y) (kron_congr fun p e => Matrix.ext fun h g => (a p e).2 h h.2 g g.2)).ge

variable (C : Chains)
include C

lemma four {z} (hz : z < sbChains) (e : sbCircuit z = 1) (hs : 0 ≤ s) (h : Charge (-1) x ∧ Cov x (s * t ^ 2) (form 0 w 2)) :
    Charge (-1) (𝕋 _ ^ 4 *ᵥ x) ∧ Cov (𝕋 _ ^ 4 *ᵥ x) (s * (t * √(sbValue z w)) ^ 2) (form z w 2) := by
  refine ⟨h.1.map (g := id) fun f => by simp only [pow_succ, pow_zero, one_mul, mul_assoc, slide (moves_T _), Function.comp_def, neg_neg, id], ?_⟩
  --> ⊢ Cov (𝕋 (sbWidth w) ^ 4 *ᵥ x) (s * (t * √(sbValue z w)) ^ 2) (form z w 2)
  rw [form, ← kron_congr fun p h => congrArg pool (((later F).2.2.2.2.2.1 p (h.trans_le (scalars F hw).2.1) w hw z hz).neg_resolve_left e).1, ← form] at h
  --> h : Charge (-1) x ∧ Cov x (s * t ^ 2) (form z w 0)
  have a := Cov.of_blocks (dom A F hw hz e _ (scalars F hw).2.1) (slab 1 _ *ᵥ x)
  --> a : Cov (eta (sbWidth w) *ᵥ slab 1 (sbWidth w) *ᵥ x) (slab 1 (sbWidth w) *ᵥ x ⬝ᵥ (kron fun p => pool (sbForm z w 1 p)) *ᵥ slab 1 (sbWidth w) *ᵥ x) (kron fun p => pool (sbForm z w 2 p))
  have b := h.2.layers (S' := form z w 1) (M := slab 1 _) h.1 rfl (pool_sym A _) (pool_sym A _) rfl
  --> b : 4 * slab 1 (sbWidth w) *ᵥ x ⬝ᵥ form z w 1 *ᵥ slab 1 (sbWidth w) *ᵥ x ≤ s * t ^ 2 * (form z w 1 * slab 1 (sbWidth w) * (form z w 0 - (words (sbWidth w)).P * form z w 0) * (slab 1 (sbWidth w))ᵀ).trace
  rw [mulVec_mulVec _ (eta _), show eta _ * slab 1 (sbWidth w) = 𝕋 _ ^ 4 by rw [slab, ← mul_assoc, eta_mul_eta, one_mul], ← form] at a
  --> a : Cov (𝕋 (sbWidth w) ^ 4 *ᵥ x) (slab 1 (sbWidth w) *ᵥ x ⬝ᵥ form z w 1 *ᵥ slab 1 (sbWidth w) *ᵥ x) …
  have c := C z hz w hw
  --> c : (form z w 1 * slab (sbCircuit z) (sbWidth w) * (form z w 0 - (words (sbWidth w)).P * form z w 0) * (slab (sbCircuit z) (sbWidth w))ᵀ).trace ≤ 4 * sbValue z w
  grw [e, le_max_left (sbValue z w) 0, ← Real.sq_sqrt'] at c
  --> c : (form z w 1 * slab 1 (sbWidth w) * … * (slab 1 (sbWidth w))ᵀ).trace ≤ 4 * √(sbValue z w) ^ 2
  exact a.mono (pool_sym A _).1 (by linear_combination (b + s * t ^ 2 * c) / 4)

lemma contract {z} (hz : z < sbChains) (e : sbCircuit z = 1) (hs : 0 ≤ s) (h : Charge (-1) x ∧ Cov x (s * t ^ 2) (form 0 w 2)) (k : ℕ) :
    Charge (-1) (𝕋 _ ^ (4 * (k + 1)) *ᵥ x) ∧ Cov (𝕋 _ ^ (4 * (k + 1)) *ᵥ x) (s * (t * √(sbValue 0 w) ^ k * √(sbValue z w)) ^ 2) (form z w 2) := by
  induction k generalizing z with (rw [mul_add_one 4, add_comm _ 4, pow_add _ 4, ← mulVec_mulVec]; refine four A F hw C hz e hs ?_)
  --> ⊢ Charge (-1) (𝕋 (sbWidth w) ^ (4 * 0) *ᵥ x) ∧ Cov (𝕋 (sbWidth w) ^ (4 * 0) *ᵥ x) (s * (t * √(sbValue 0 w) ^ 0) ^ 2) (form 0 w 2)
  | zero => simpa using h
  | succ k ih =>
    --> ih : ∀ {z : ℕ}, z < sbChains → sbCircuit z = 1 → Charge (-1) (𝕋 (sbWidth w) ^ (4 * (k + 1)) *ᵥ x) ∧ Cov (𝕋 (sbWidth w) ^ (4 * (k + 1)) *ᵥ x) (s * (t * √(sbValue 0 w) ^ k * √(sbValue z w)) ^ 2) (form z w 2)
    --> ⊢ … ∧ Cov … (s * (t * √(sbValue 0 w) ^ (k + 1)) ^ 2) (form 0 w 2)
    obtain ⟨pos, e, -⟩ := (later F).2.2.2.2.2.2.2
    --> pos : 0 < sbChains;  e : sbCircuit 0 = 1
    rw [pow_succ _ k, ← mul_assoc]; /-> ⊢ … ∧ Cov … (s * (t * √(sbValue 0 w) ^ k * √(sbValue 0 w)) ^ 2) (form 0 w 2) -/ exact ih pos e

lemma pair {i c} (hi : i < srPairs) (a : Cov x (exp (sbKappa w (2 * i)) * s ^ 2) (cov w (2 * i)))
    (b : Cov y (exp (sbKappa w (2 * i + 1)) * t ^ 2) (∑ l ∈ range (sbMix (2 * i + 1)), kron fun p => pool (srSecond w i l p)))
    (q : Charge c y) (odd : c % 2 = 1) (n : 0 ≤ s * t) : |(eta _ *ᵥ 𝕋 _ ^ sbLayers i *ᵥ y) ⬝ᵥ x| ≤ sbPair w i * (s * t) := by
  suffices ∀ {g z}, g ⬝ᵥ cov w (2 * i) *ᵥ g ≤ exp (sbKappa w (2 * i + 1)) * t ^ 2 * z →
      |g ⬝ᵥ x| ≤ √(exp (sbKappa w (2 * i)) * exp (sbKappa w (2 * i + 1)) * z) * (s * t) by
    --> this : ∀ {g : Word (sbWidth w) → ℝ} {z : ℝ}, g ⬝ᵥ cov w (2 * i) *ᵥ g ≤ exp (sbKappa w (2 * i + 1)) * t ^ 2 * z → |g ⬝ᵥ x| ≤ √(exp (sbKappa w (2 * i)) * exp (sbKappa w (2 * i + 1)) * z) * (s * t)
    apply this
    --> ⊢ … ⬝ᵥ cov w (2 * i) *ᵥ eta (sbWidth w) *ᵥ 𝕋 (sbWidth w) ^ sbLayers i *ᵥ y ≤ exp (sbKappa w (2 * i + 1)) * t ^ 2 * ∑ k ∈ range (sbMix (2 * i)), ∑ l ∈ range (sbMix (2 * i + 1)), srValue w i (sbChain i k l)
    rw [mulVec_mulVec _ (eta _)]
    --> ⊢ (eta (sbWidth w) * 𝕋 (sbWidth w) ^ sbLayers i) *ᵥ y ⬝ᵥ cov w (2 * i) *ᵥ (eta (sbWidth w) * 𝕋 (sbWidth w) ^ sbLayers i) *ᵥ y ≤ …
    obtain h | h := ne_or_eq (sbLayers i) 3
    --> h : sbLayers i ≠ 3
    · rw [cov, sum_mulVec, dotProduct_sum, mul_sum]
      --> ⊢ ∑ i_1 ∈ range (sbMix (2 * i)), … ⬝ᵥ (kron fun p => pool (sbCov w (2 * i) i_1 p)) *ᵥ … ≤ ∑ i_1 ∈ range (sbMix (2 * i)), exp (sbKappa w (2 * i + 1)) * t ^ 2 * ∑ l ∈ range (sbMix (2 * i + 1)), srValue w i (sbChain i i_1 l)
      refine sum_le_sum fun k hk => (quad_map ..).trans_le (b.mix (psd_map (pool_sym A _).1 _) (by positivity) (fun _ => (pool_sym A _).1) fun l hl => ?_)
      --> k : ℕ;  hk : k ∈ range (sbMix (2 * i));  l : ℕ;  hl : l ∈ range (sbMix (2 * i + 1))
      --> ⊢ 0 ≤ srValue w i (sbChain i k l) ∧ ∀ (x : Word (sbWidth w) → ℝ) (s : ℝ), 0 ≤ s → Cov x s (kron fun p => pool (srSecond w i l p)) → x ⬝ᵥ ((…ᵀ * kron fun p => pool (sbCov w (2 * i) k p)) * …) *ᵥ x ≤ s * srValue w i (sbChain i k l)
      simpa only [nrm, quad_map] using link A F hw hi (mem_range.1 hk) (mem_range.1 hl) h
    --> h : sbLayers i = 3
    have d := b.layers (M := slab 0 _) q odd (.sum (fun _ => pool_sym A _) _) (cov_sym A w (2 * i)) rfl
    --> d : 4 * slab 0 (sbWidth w) *ᵥ y ⬝ᵥ cov w (2 * i) *ᵥ slab 0 (sbWidth w) *ᵥ y ≤ exp (sbKappa w (2 * i + 1)) * t ^ 2 * (cov w (2 * i) * slab 0 (sbWidth w) * ((∑ l ∈ range (sbMix (2 * i + 1)), kron fun p => pool (srSecond w i l p)) - (words (sbWidth w)).P * ∑ l ∈ range (sbMix (2 * i + 1)), kron fun p => pool (srSecond w i l p)) * (slab 0 (sbWidth w))ᵀ).trace
    simp only [srValue, h, if_true]
    --> ⊢ (eta (sbWidth w) * 𝕋 (sbWidth w) ^ 3) *ᵥ y ⬝ᵥ cov w (2 * i) *ᵥ (eta (sbWidth w) * 𝕋 (sbWidth w) ^ 3) *ᵥ y ≤ exp (sbKappa w (2 * i + 1)) * t ^ 2 * ∑ x ∈ range (sbMix (2 * i)), ∑ l ∈ range (sbMix (2 * i + 1)), sbValue (sbChain i x l) w
    refine le_of_mul_le_mul_left (d.trans ?_) four_pos
    --> ⊢ exp (sbKappa w (2 * i + 1)) * t ^ 2 * (cov w (2 * i) * slab 0 (sbWidth w) * ((∑ l ∈ range (sbMix (2 * i + 1)), kron fun p => pool (srSecond w i l p)) - (words (sbWidth w)).P * ∑ l ∈ range (sbMix (2 * i + 1)), kron fun p => pool (srSecond w i l p)) * (slab 0 (sbWidth w))ᵀ).trace ≤ 4 * (exp (sbKappa w (2 * i + 1)) * t ^ 2 * …)
    rw [mul_left_comm 4]
    --> ⊢ … ≤ exp (sbKappa w (2 * i + 1)) * t ^ 2 * (4 * …)
    refine mul_le_mul_of_nonneg_left ?_ (by positivity)
    --> ⊢ (cov w (2 * i) * slab 0 (sbWidth w) * ((∑ l ∈ range (sbMix (2 * i + 1)), kron fun p => pool (srSecond w i l p)) - (words (sbWidth w)).P * ∑ l ∈ range (sbMix (2 * i + 1)), kron fun p => pool (srSecond w i l p)) * (slab 0 (sbWidth w))ᵀ).trace ≤ 4 * ∑ x ∈ range (sbMix (2 * i)), ∑ l ∈ range (sbMix (2 * i + 1)), sbValue (sbChain i x l) w
    rw [← one_sub_mul]
    --> ⊢ (cov w (2 * i) * slab 0 (sbWidth w) * ((1 - (words (sbWidth w)).P) * …) * (slab 0 (sbWidth w))ᵀ).trace ≤ …
    simp only [cov, mul_sum, sum_mul, trace_sum]
    --> ⊢ ∑ x ∈ range (sbMix (2 * i + 1)), ∑ i_1 ∈ range (sbMix (2 * i)), ((kron fun p => pool (sbCov w (2 * i) i_1 p)) * slab 0 (sbWidth w) * ((1 - (words (sbWidth w)).P) * kron fun p => pool (srSecond w i x p)) * (slab 0 (sbWidth w))ᵀ).trace ≤ ∑ x ∈ range (sbMix (2 * i)), ∑ i_1 ∈ range (sbMix (2 * i + 1)), 4 * sbValue (sbChain i x i_1) w
    refine sum_comm.trans_le (sum_le_sum fun k hk => sum_le_sum fun l hl => ?_)
    --> k : ℕ;  hk : k ∈ range (sbMix (2 * i));  l : ℕ;  hl : l ∈ range (sbMix (2 * i + 1))
    --> ⊢ ((kron fun p => pool (sbCov w (2 * i) k p)) * slab 0 (sbWidth w) * ((1 - (words (sbWidth w)).P) * kron fun p => pool (srSecond w i l p)) * (slab 0 (sbWidth w))ᵀ).trace ≤ 4 * sbValue (sbChain i k l) w
    have e (p e) := (if_pos h).mp (of_flag (((later F).2.2.2.2.1 w hw i hi k (mem_range.1 hk) l (mem_range.1 hl)).1 p e))
    --> e : ∀ p < sbWidth w, sbChain i k l < sbChains ∧ sbCircuit (sbChain i k l) = 0 ∧ sbForm (sbChain i k l) w 1 p = sbCov w (2 * i) k p ∧ sbForm (sbChain i k l) w 0 p = srSecond w i l p
    obtain ⟨lt, zero, -⟩ := e 0 (scalars F hw).1
    --> lt : sbChain i k l < sbChains;  zero : sbCircuit (sbChain i k l) = 0
    have := C _ lt w hw
    --> this : (form (sbChain i k l) w 1 * slab (sbCircuit (sbChain i k l)) (sbWidth w) * (form (sbChain i k l) w 0 - (words (sbWidth w)).P * form (sbChain i k l) w 0) * (slab (sbCircuit (sbChain i k l)) (sbWidth w))ᵀ).trace ≤ 4 * sbValue (sbChain i k l) w
    rwa [zero, form, kron_congr fun p h => congrArg pool (e p h).2.2.1, form, kron_congr fun p h => congrArg pool (e p h).2.2.2, ← one_sub_mul] at this
  intro g z h
  --> g : Word (sbWidth w) → ℝ;  z : ℝ
  --> h : g ⬝ᵥ cov w (2 * i) *ᵥ g ≤ exp (sbKappa w (2 * i + 1)) * t ^ 2 * z
  rw [← Real.sqrt_sq n, ← Real.sqrt_mul' _ (sq_nonneg _)]
  --> ⊢ |g ⬝ᵥ x| ≤ √(exp (sbKappa w (2 * i)) * exp (sbKappa w (2 * i + 1)) * z * (s * t) ^ 2)
  exact Real.abs_le_sqrt (by linear_combination a g + exp (sbKappa w (2 * i)) * s ^ 2 * h)

lemma moment {i j} (hi : i < srPairs) (a : Seen w (sbSide (2 * i)) s x) (b : Seen w (sbSide (2 * i + 1)) t y) (hj : i < srSize 0 → j = 0) :
    |K x (𝕋 _ ^ sbLayers i *ᵥ 𝕋 _ ^ (4 * (srSkip i + j)) *ᵥ y)| ≤ sbPair w i * (s * (t * srFirst w i * √(sbValue 0 w) ^ j)) := by
  obtain ⟨⟨hs, -, ρ, _, rfl, rfl, -, a⟩, ht, n, _, ξ, -, rfl, c, b⟩ := And.intro a b
  --> hs : 0 ≤ s;  ρ : Word (sbWidth w) → ℝ
  --> a✝ : Seen w (sbSide (2 * i)) s ((words (sbWidth w)).Q 0 *ᵥ (words (sbWidth w)).Q 1 *ᵥ ρ)
  --> a : ∀ v < 2 * srPairs, sbSide v = sbSide (2 * i) → Cov ((words (sbWidth w)).Q 1 *ᵥ ρ) (exp (sbKappa w v) * s ^ 2) (cov w v)
  --> ht : 0 ≤ t;  ξ : Word (sbWidth w) → ℝ
  --> b✝ : Seen w (sbSide (2 * i + 1)) t ((words (sbWidth w)).Q 0 *ᵥ ξ)
  --> n : Null ((words (sbWidth w)).Q 0 *ᵥ ξ);  c : Charge (-1) ξ
  --> b : ∀ v < 2 * srPairs, sbSide v = sbSide (2 * i + 1) → Cov ξ (exp (sbKappa w v) * t ^ 2) (cov w v)
  --> ⊢ |(K ((words (sbWidth w)).Q 0 *ᵥ (words (sbWidth w)).Q 1 *ᵥ ρ)) (𝕋 (sbWidth w) ^ sbLayers i *ᵥ … *ᵥ (words (sbWidth w)).Q 0 *ᵥ ξ)| ≤ …
  obtain ⟨-, -, -, odd, route⟩ := (later F).2.2.2.2.2.2.1 i hi
  --> odd : sbLayers i = 0 ∨ sbLayers i % 2 = 1
  --> route : if srSkip i = 0 then i < srSize 0 else srExit i < sbChains ∧ sbCircuit (srExit i) = 1 ∧ sbMix (2 * i + 1) = 1 ∧ ∀ w < 2, ∀ p < sbWidth w, sbCov w (2 * i + 1) 0 p = sbForm 0 w 2 p
  replace a := a _ (by omega) rfl
  --> a : Cov ((words (sbWidth w)).Q 1 *ᵥ ρ) (exp (sbKappa w (2 * i)) * s ^ 2) (cov w (2 * i))
  replace b := b _ (by omega) rfl
  --> b : Cov ξ (exp (sbKappa w (2 * i + 1)) * t ^ 2) (cov w (2 * i + 1))
  have : Charge (-1) (𝕋 _ ^ (4 * (srSkip i + j)) *ᵥ ξ) ∧ Cov (𝕋 _ ^ (4 * (srSkip i + j)) *ᵥ ξ)
      (exp (sbKappa w (2 * i + 1)) * (t * srFirst w i * √(sbValue 0 w) ^ j) ^ 2) (∑ l ∈ range (sbMix (2 * i + 1)), kron fun p => pool (srSecond w i l p)) := by
    unfold srFirst srSecond
    --> ⊢ … ∧ Cov … (exp (sbKappa w (2 * i + 1)) * ((t * if srSkip i = 0 then 1 else √(sbValue 0 w) ^ (srSkip i - 1) * √(sbValue (srExit i) w)) * √(sbValue 0 w) ^ j) ^ 2) (∑ l ∈ range (sbMix (2 * i + 1)), kron fun p => pool (if srSkip i = 0 then sbCov w (2 * i + 1) l p else sbForm (srExit i) w 2 p))
    split_ifs at route ⊢ with h
    --> h : srSkip i = 0;  route : i < srSize 0
    --> ⊢ … ∧ Cov … (exp (sbKappa w (2 * i + 1)) * (t * 1 * √(sbValue 0 w) ^ j) ^ 2) (∑ x ∈ range (sbMix (2 * i + 1)), kron fun p => pool (sbCov w (2 * i + 1) x p))
    · simpa [c, h, hj route, cov] using b
    --> h : ¬srSkip i = 0
    --> route : srExit i < sbChains ∧ sbCircuit (srExit i) = 1 ∧ sbMix (2 * i + 1) = 1 ∧ ∀ w < 2, ∀ p < sbWidth w, sbCov w (2 * i + 1) 0 p = sbForm 0 w 2 p
    --> ⊢ … ∧ Cov … (exp (sbKappa w (2 * i + 1)) * (t * (√(sbValue 0 w) ^ (srSkip i - 1) * √(sbValue (srExit i) w)) * √(sbValue 0 w) ^ j) ^ 2) (∑ x ∈ range (sbMix (2 * i + 1)), kron fun p => pool (sbForm (srExit i) w 2 p))
    obtain ⟨lt, one, mix, e⟩ := route
    --> lt : srExit i < sbChains;  one : sbCircuit (srExit i) = 1;  mix : sbMix (2 * i + 1) = 1
    --> e : ∀ w < 2, ∀ p < sbWidth w, sbCov w (2 * i + 1) 0 p = sbForm 0 w 2 p
    rw [cov, mix, sum_range_one, kron_congr fun p h => congrArg pool (e w hw p h)] at b
    --> b : Cov ξ (exp (sbKappa w (2 * i + 1)) * t ^ 2) (kron fun p => pool (sbForm 0 w 2 p))
    rw [mix, sum_range_one, show srSkip i + j = srSkip i - 1 + j + 1 by omega, ← mul_assoc t, mul_right_comm, mul_assoc t, ← pow_add]
    --> ⊢ Charge (-1) (𝕋 (sbWidth w) ^ (4 * (srSkip i - 1 + j + 1)) *ᵥ ξ) ∧ Cov (𝕋 (sbWidth w) ^ (4 * (srSkip i - 1 + j + 1)) *ᵥ ξ) (exp (sbKappa w (2 * i + 1)) * (t * √(sbValue 0 w) ^ (srSkip i - 1 + j) * √(sbValue (srExit i) w)) ^ 2) (kron …)
    exact contract A F hw C lt one (Real.exp_nonneg _) ⟨c, b⟩ _
  --> this : Charge (-1) (𝕋 (sbWidth w) ^ (4 * (srSkip i + j)) *ᵥ ξ) ∧ Cov (𝕋 (sbWidth w) ^ (4 * (srSkip i + j)) *ᵥ ξ) (exp (sbKappa w (2 * i + 1)) * (t * srFirst w i * √(sbValue 0 w) ^ j) ^ 2) (∑ l ∈ range (sbMix (2 * i + 1)), kron fun p => pool (srSecond w i l p))
  have pos : 0 ≤ s * (t * srFirst w i * √(sbValue 0 w) ^ j) := by unfold srFirst; /-> ⊢ 0 ≤ s * ((t * if srSkip i = 0 then 1 else √(sbValue 0 w) ^ (srSkip i - 1) * √(sbValue (srExit i) w)) * √(sbValue 0 w) ^ j) -/ positivity
  replace n := n.pow (4 * (srSkip i + j))
  --> n : Null (𝕋 (sbWidth w) ^ (4 * (srSkip i + j)) *ᵥ (words (sbWidth w)).Q 0 *ᵥ ξ)
  rw [← Q_even (4 * _) (by omega)] at n ⊢
  --> n : Null ((words (sbWidth w)).Q 0 *ᵥ 𝕋 (sbWidth w) ^ (4 * (srSkip i + j)) *ᵥ ξ)
  --> ⊢ |… (𝕋 (sbWidth w) ^ sbLayers i *ᵥ (words (sbWidth w)).Q 0 *ᵥ … *ᵥ ξ)| ≤ …
  obtain e | e := odd
  --> e : sbLayers i = 0
  · rw [K_Q _ (n.pow _) (Q_even _ (by omega))]; /-> ⊢ |eta (sbWidth w) *ᵥ 𝕋 (sbWidth w) ^ sbLayers i *ᵥ … ⬝ᵥ (words (sbWidth w)).Q 1 *ᵥ ρ| ≤ … -/ exact pair A F hw C hi a this.2 this.1 rfl pos
  --> e : sbLayers i % 2 = 1
  rw [K_Q _ (n.pow _)]
  --> ⊢ |eta (sbWidth w) *ᵥ ?m.778 ⬝ᵥ (words (sbWidth w)).Q 1 *ᵥ ρ| ≤ …
  · exact pair A F hw C hi a ((Sym.sum (fun l => pool_sym A (srSecond w i l)) _).2.2 ▸ this.2.map (words _).F) (this.1.map moves_F) rfl pos
  --> ⊢ (words (sbWidth w)).Q 0 *ᵥ 𝕋 (sbWidth w) ^ sbLayers i *ᵥ (words (sbWidth w)).F *ᵥ … = 𝕋 (sbWidth w) ^ sbLayers i *ᵥ (words (sbWidth w)).Q 0 *ᵥ 𝕋 (sbWidth w) ^ (4 * (srSkip i + j)) *ᵥ ξ
  rw [← Nat.div_add_mod (sbLayers i) 2, e, pow_succ, ← mulVec_mulVec, Q_even _ (by omega), Q_odd n this.1, ← mulVec_mulVec]

lemma residue (h : Null x) {i} (hi : i < srPairs) (n : ℕ) : ∑ j ∈ range (if i < srSize 0 then 1 else n), |K x (𝕋 _ ^ (i + 4 * j) *ᵥ x)| ≤
    srPart w i * (√(size w (sbSide (2 * i)) (𝕋 _ ^ sbSide (2 * i) *ᵥ x)) * √(size w (sbSide (2 * i + 1)) (𝕋 _ ^ sbSide (2 * i + 1) *ᵥ x))) := by
  obtain ⟨a, b, e, -⟩ := (later F).2.2.2.2.2.2.1 i hi
  --> a : sbSide (2 * i) < 2;  b : sbSide (2 * i + 1) < 2;  e : srSides i + sbLayers i + 4 * srSkip i = i
  have g : ∑ j ∈ range (if i < srSize 0 then 1 else n), √(sbValue 0 w) ^ j ≤ if i < srSize 0 then 1 else 1 / (1 - √(sbValue 0 w)) := by
    split
    --> h✝ : i < srSize 0  ⊢ ∑ x ∈ range 1, √(sbValue 0 w) ^ x ≤ 1
    · simp
    --> h✝ : ¬i < srSize 0  ⊢ ∑ x ∈ range n, √(sbValue 0 w) ^ x ≤ 1 / (1 - √(sbValue 0 w))
    simpa using geom_sum_Ico_le_of_lt_one (m := 0) (n := n) (Real.sqrt_nonneg _) ((Real.sqrt_lt' one_pos).2 ((scalars F hw).2.2.2.1.trans_eq (one_pow 2).symm))
  have p : 0 ≤ sbPair w i * srFirst w i := by unfold sbPair srFirst; /-> ⊢ 0 ≤ √(exp (sbKappa w (2 * i)) * exp (sbKappa w (2 * i + 1)) * ∑ k ∈ range (sbMix (2 * i)), ∑ l ∈ range (sbMix (2 * i + 1)), srValue w i (sbChain i k l)) * if srSkip i = 0 then 1 else √(sbValue 0 w) ^ (srSkip i - 1) * √(sbValue (srExit i) w) -/ positivity
  grw [srPart, ← g, mul_sum, sum_mul]
  --> ⊢ … ≤ ∑ i_1 ∈ range (if i < srSize 0 then 1 else n), sbPair w i * srFirst w i * √(sbValue 0 w) ^ i_1 * …
  refine sum_le_sum fun j hj => ?_
  --> j : ℕ;  hj : j ∈ range (if i < srSize 0 then 1 else n)
  --> ⊢ … ≤ sbPair w i * srFirst w i * √(sbValue 0 w) ^ j * …
  have m := moment A F hw C (j := j) hi (seen A F hw a (h.pow (sbSide (2 * i)))) (seen A F hw b (h.pow (sbSide (2 * i + 1)))) fun l => by simpa [l] using hj
  --> m : |(K (𝕋 (sbWidth w) ^ sbSide (2 * i) *ᵥ x)) (𝕋 (sbWidth w) ^ sbLayers i *ᵥ 𝕋 (sbWidth w) ^ (4 * (srSkip i + j)) *ᵥ 𝕋 (sbWidth w) ^ sbSide (2 * i + 1) *ᵥ x)| ≤ sbPair w i * (√(size w (sbSide (2 * i)) (𝕋 (sbWidth w) ^ sbSide (2 * i) *ᵥ x)) * (√(size w (sbSide (2 * i + 1)) (𝕋 (sbWidth w) ^ sbSide (2 * i + 1) *ᵥ x)) * srFirst w i * √(sbValue 0 w) ^ j))
  have (a m : ℕ) (ha : a < 2) : K (𝕋 _ ^ a *ᵥ x) (𝕋 _ ^ m *ᵥ x) = K x (𝕋 _ ^ (a + m) *ᵥ x) := by
    rw [pow_add, ← mulVec_mulVec]
    --> ⊢ (K (𝕋 (sbWidth w) ^ a *ᵥ x)) (𝕋 (sbWidth w) ^ m *ᵥ x) = (K x) (𝕋 (sbWidth w) ^ a *ᵥ 𝕋 (sbWidth w) ^ m *ᵥ x)
    interval_cases a; /-> ha : 0 < 2  ⊢ (K (𝕋 (sbWidth w) ^ 0 *ᵥ x)) (𝕋 (sbWidth w) ^ m *ᵥ x) = (K x) (𝕋 (sbWidth w) ^ 0 *ᵥ 𝕋 (sbWidth w) ^ m *ᵥ x) -/ exacts [by simp, by rw [pow_one, K_T h (h.pow _)]]
  --> this : ∀ (a m : ℕ), a < 2 → (K (𝕋 (sbWidth w) ^ a *ᵥ x)) (𝕋 (sbWidth w) ^ m *ᵥ x) = (K x) (𝕋 (sbWidth w) ^ (a + m) *ᵥ x)
  rw [mulVec_mulVec, mulVec_mulVec, ← pow_add, ← pow_add, this _ _ a,
    show sbSide (2 * i) + (sbLayers i + 4 * (srSkip i + j) + sbSide (2 * i + 1)) = i + 4 * j by rw [srSides] at e; omega] at m
  --> m : |(K x) (𝕋 (sbWidth w) ^ (i + 4 * j) *ᵥ x)| ≤ …
  exact m.trans_eq (by ring)

omit hw in
theorem _root_.Stab.stable (hw : w < 2) : Stable (sbWidth w) fun x =>
    ∑ c ∈ range sbTerms, sbWeight w c * nrm (fun p => pool (sbMetric w c p)) (𝕋 _ ^ sbPow c *ᵥ x) := by
  intro x h n
  --> x : Word (sbWidth w) → ℝ;  h : Null x;  n : ℕ
  --> ⊢ ∑ n ∈ range n, |(K x) (𝕋 (sbWidth w) ^ n *ᵥ x)| ≤ (fun x => …) x
  obtain ⟨-, -, pow, -, p, q⟩ := scalars F hw
  --> pow : ∀ c < sbTerms, sbPow c < 2 ∧ 0 ≤ sbWeight w c;  p : sbResidue w 2 < 1
  --> q : sbResidue w 1 ^ 2 ≤ 4 * (1 - sbResidue w 0) * (1 - sbResidue w 2)
  have blocks (f : ℕ → ℝ) (m n) : ∑ i ∈ range (m + 4 * n), f i = ∑ i ∈ range (m + 4), ∑ j ∈ range (if i < m then 1 else n), f (i + 4 * j) := by
    rw [sum_range_add, sum_range_add]
    --> ⊢ ∑ x ∈ range m, f x + ∑ x ∈ range (4 * n), f (m + x) = ∑ x ∈ range m, ∑ j ∈ range (if x < m then 1 else n), f (x + 4 * j) + ∑ x ∈ range 4, ∑ j ∈ range (if m + x < m then 1 else n), f (m + x + 4 * j)
    refine congrArg₂ _ (sum_congr rfl fun i hi => by simp [mem_range.1 hi]) ?_
    --> ⊢ ∑ x ∈ range (4 * n), f (m + x) = ∑ x ∈ range 4, ∑ j ∈ range (if m + x < m then 1 else n), f (m + x + 4 * j)
    simp only [(Nat.le_add_right ..).not_gt, if_false]
    --> ⊢ ∑ x ∈ range (4 * n), f (m + x) = ∑ x ∈ range 4, ∑ x_1 ∈ range n, f (m + x + 4 * x_1)
    rw [sum_comm]
    --> ⊢ ∑ x ∈ range (4 * n), f (m + x) = ∑ y ∈ range n, ∑ x ∈ range 4, f (m + x + 4 * y)
    induction n with
    --> ⊢ ∑ x ∈ range (4 * 0), f (m + x) = ∑ y ∈ range 0, ∑ x ∈ range 4, f (m + x + 4 * y)
    | zero => rfl
    --> ih : ∑ x ∈ range (4 * n), f (m + x) = ∑ y ∈ range n, ∑ x ∈ range 4, f (m + x + 4 * y)
    --> ⊢ ∑ x ∈ range (4 * (n + 1)), f (m + x) = ∑ y ∈ range (n + 1), ∑ x ∈ range 4, f (m + x + 4 * y)
    | succ n ih => rw [mul_add_one, sum_range_add, ih, sum_range_succ _ n]; /-> ⊢ ∑ y ∈ range n, ∑ x ∈ range 4, f (m + x + 4 * y) + ∑ x ∈ range 4, f (m + (4 * n + x)) = ∑ x ∈ range n, ∑ x_1 ∈ range 4, f (m + x_1 + 4 * x) + ∑ x ∈ range 4, f (m + x + 4 * n) -/ simp only [add_assoc, add_comm (4 * n)]
  refine (sum_le_sum_of_subset_of_nonneg (range_mono (by omega : n ≤ srSize 0 + 4 * n)) fun _ _ _ => abs_nonneg _).trans ?_
  --> ⊢ ∑ i ∈ range (srSize 0 + 4 * n), |(K x) (𝕋 (sbWidth w) ^ i *ᵥ x)| ≤ …
  rw [blocks]
  --> ⊢ ∑ i ∈ range (srSize 0 + 4), ∑ j ∈ range (if i < srSize 0 then 1 else n), |(K x) (𝕋 (sbWidth w) ^ (i + 4 * j) *ᵥ x)| ≤ …
  refine (sum_le_sum fun i hi => residue A F hw C h (mem_range.1 hi) n).trans (Eq.trans_le (b := sbResidue w 0 * (√(size w 0 x) * √(size w 0 x)) +
    sbResidue w 1 * (√(size w 0 x) * √(size w 1 (𝕋 _ *ᵥ x))) + sbResidue w 2 * (√(size w 1 (𝕋 _ *ᵥ x)) * √(size w 1 (𝕋 _ *ᵥ x)))) ?_
    (le_of_le_of_eq (b := √(size w 0 x) ^ 2 + √(size w 1 (𝕋 _ *ᵥ x)) ^ 2) ?_ ?_))
  --> ⊢ ∑ i ∈ range srPairs, srPart w i * (√(size w (sbSide (2 * i)) (𝕋 (sbWidth w) ^ sbSide (2 * i) *ᵥ x)) * √(size w (sbSide (2 * i + 1)) (𝕋 (sbWidth w) ^ sbSide (2 * i + 1) *ᵥ x))) = sbResidue w 0 * (√(size w 0 x) * √(size w 0 x)) + sbResidue w 1 * (√(size w 0 x) * √(size w 1 (𝕋 (sbWidth w) *ᵥ x))) + sbResidue w 2 * (√(size w 1 (𝕋 (sbWidth w) *ᵥ x)) * √(size w 1 (𝕋 (sbWidth w) *ᵥ x)))
  · simp only [sbResidue, sum_mul, ← sum_add_distrib, srSides]
    --> ⊢ … = ∑ x_1 ∈ range srPairs, ((if sbSide (2 * x_1) + sbSide (2 * x_1 + 1) = 0 then srPart w x_1 else 0) * (√(size w 0 x) * √(size w 0 x)) + (if sbSide (2 * x_1) + sbSide (2 * x_1 + 1) = 1 then srPart w x_1 else 0) * … + (if sbSide (2 * x_1) + sbSide (2 * x_1 + 1) = 2 then srPart w x_1 else 0) * …)
    refine sum_congr rfl fun i hi => ?_
    --> i : ℕ;  hi : i ∈ range srPairs
    --> ⊢ … = (if sbSide (2 * i) + sbSide (2 * i + 1) = 0 then srPart w i else 0) * (√(size w 0 x) * √(size w 0 x)) + (if sbSide (2 * i) + sbSide (2 * i + 1) = 1 then srPart w i else 0) * … + (if sbSide (2 * i) + sbSide (2 * i + 1) = 2 then srPart w i else 0) * …
    obtain ⟨a, b, -⟩ := (later F).2.2.2.2.2.2.1 i (mem_range.1 hi)
    --> a : sbSide (2 * i) < 2;  b : sbSide (2 * i + 1) < 2
    rw [Nat.lt_succ_iff, Nat.le_one_iff_eq_zero_or_eq_one] at a b
    --> a : sbSide (2 * i) = 0 ∨ sbSide (2 * i) = 1;  b : sbSide (2 * i + 1) = 0 ∨ sbSide (2 * i + 1) = 1
    rcases a with a | a <;> rcases b with b | b <;> simp [a, b, mul_comm √(size w 1 _) √(size w 0 x)]
  --> ⊢ sbResidue w 0 * (√(size w 0 x) * √(size w 0 x)) + sbResidue w 1 * (√(size w 0 x) * √(size w 1 (𝕋 (sbWidth w) *ᵥ x))) + sbResidue w 2 * (√(size w 1 (𝕋 (sbWidth w) *ᵥ x)) * √(size w 1 (𝕋 (sbWidth w) *ᵥ x))) ≤ √(size w 0 x) ^ 2 + √(size w 1 (𝕋 (sbWidth w) *ᵥ x)) ^ 2
  · generalize √(size w 0 x) = s, √(size w 1 _) = t
    --> s t : ℝ
    --> ⊢ sbResidue w 0 * (s * s) + sbResidue w 1 * (s * t) + sbResidue w 2 * (t * t) ≤ s ^ 2 + t ^ 2
    refine le_of_mul_le_mul_left ?_ (sub_pos.2 p)
    --> ⊢ (1 - sbResidue w 2) * (… + sbResidue w 2 * (t * t)) ≤ (1 - sbResidue w 2) * (s ^ 2 + t ^ 2)
    linear_combination (s ^ 2 * q + sq_nonneg (sbResidue w 1 * s - 2 * (1 - sbResidue w 2) * t)) / 4
  --> ⊢ √(size w 0 x) ^ 2 + √(size w 1 (𝕋 (sbWidth w) *ᵥ x)) ^ 2 = …
  have (a : ℕ) (y) : 0 ≤ size w a y := sum_nonneg fun c hc => mul_nonneg (weight_nonneg A F hw _ hc) (quad_nonneg (pool_sym A _).1 _)
  rw [Real.sq_sqrt (this ..), Real.sq_sqrt (this ..), size, size, ← sum_add_distrib]
  --> ⊢ ∑ x_1 ∈ range sbTerms, (weight w 0 x_1 * nrm (fun p => pool (sbMetric w x_1 p)) x + weight w 1 x_1 * nrm (fun p => pool (sbMetric w x_1 p)) (𝕋 (sbWidth w) *ᵥ x)) = …
  refine sum_congr rfl fun c hc => ?_
  --> c : ℕ;  hc : c ∈ range sbTerms
  --> ⊢ weight w 0 c * nrm (fun p => pool (sbMetric w c p)) x + weight w 1 c * nrm (fun p => pool (sbMetric w c p)) (𝕋 (sbWidth w) *ᵥ x) = …
  obtain e | e := Nat.le_one_iff_eq_zero_or_eq_one.1 (Nat.le_of_lt_succ (pow c (mem_range.1 hc)).1) <;> simp [weight, e]

end
end Stab.Pot

end

section -- Stab.Circuit





/-! The circuits compute three and four layers: `sbGauge` carries the bond of a product of two ladders to their state. -/
namespace Stab.Gauge
noncomputable section
open Finset Matrix Strip Chance MeasureTheory

def Lin (f : (ℕ → ℝ) → ℝ) : Prop :=
  ∀ x : ℕ → ℝ, f (fun b => x (b % 2048)) = ∑ a ∈ range 2048, x a * f fun b => TN.tnIs (b % 2048) a

namespace Lin
variable {f g : (ℕ → ℝ) → ℝ} {c : ℝ}

lemma coord {a : ℕ} : Lin (· a) := fun x => by simp [tnIs_eq, Nat.mod_lt]
lemma sub (h : Lin f) (k : Lin g) : Lin fun x => f x - g x := fun x => by simp only [h x, k x, mul_sub, sum_sub_distrib]
lemma left (h : Lin f) : Lin fun x => f x * c := fun x => by simp only [h x, sum_mul, mul_assoc]
lemma right (h : Lin f) : Lin fun x => c * f x := by simpa only [mul_comm c] using h.left
lemma sum {ι : Type} {s : Finset ι} {f : (ℕ → ℝ) → ι → ℝ} (h : ∀ i, Lin (f · i)) : Lin fun x => ∑ i ∈ s, f x i :=
  fun x => (sum_congr rfl fun i _ => h i x).trans (sum_comm.trans (by simp only [mul_sum]))
end Lin

abbrev wrap (x : ℕ → ℝ) (b : ℕ) := x (b % 2048)
abbrev δ (a : ℕ) := wrap (TN.tnIs · a)

lemma freivalds (Φ : (w x y z : ℕ → ℝ) → ℝ) (lin : ∀ x y z, Lin (Φ · x y z) ∧ Lin (Φ x · y z) ∧ Lin (Φ x y · z) ∧ Lin (Φ x y z ·))
    (h : 1 / 10 ^ 9 < law.real {d | Φ (sbRnd d 3) (sbRnd d 2) (sbRnd d 1) (sbRnd d 0) = 0}) (w x y z) : Φ (δ w) (δ x) (δ y) (δ z) = 0 := by
  have e w x y z : Φ (wrap w) (wrap x) (wrap y) (wrap z) =
      ∑ a ∈ range 2048, w a * ∑ b ∈ range 2048, x b * ∑ c ∈ range 2048, y c * ∑ d ∈ range 2048, z d * Φ (δ a) (δ b) (δ c) (δ d) :=
    ((lin _ _ _).1 w).trans <| sum_congr rfl fun a _ => congrArg _ <| ((lin _ _ _).2.1 x).trans <|
      sum_congr rfl fun b _ => congrArg _ <| ((lin _ _ _).2.2.1 y).trans <| sum_congr rfl fun c _ => congrArg _ <| (lin _ _ _).2.2.2 z
  rw [e]
  --> ⊢ ∑ a ∈ range 2048, TN.tnIs a w * ∑ b ∈ range 2048, TN.tnIs b x * ∑ c ∈ range 2048, TN.tnIs c y * ∑ d ∈ range 2048, TN.tnIs d z * Φ (δ a) (δ b) (δ c) (δ d) = 0
  iterate 4 refine sum_eq_zero fun _ _ => mul_eq_zero_of_right _ ?_
  --> x✝⁶ : x✝⁷ ∈ range 2048;  x✝⁴ : x✝⁵ ∈ range 2048;  x✝² : x✝³ ∈ range 2048;  x✝ : x✝¹ ∈ range 2048
  --> ⊢ Φ (δ x✝⁷) (δ x✝⁵) (δ x✝³) (δ x✝¹) = 0
  rename_i a ha b hb c hc d hd
  --> a : ℕ;  ha : a ∈ range 2048;  b : ℕ;  hb : b ∈ range 2048;  c : ℕ;  hc : c ∈ range 2048;  d : ℕ
  --> hd : d ∈ range 2048  ⊢ Φ (δ a) (δ b) (δ c) (δ d) = 0
  by_contra n
  --> n : ¬Φ (δ a) (δ b) (δ c) (δ d) = 0  ⊢ False
  have := (Ops.law_le_freq (N := 4294967296) Fin.val_injective _).trans <|
    Ops.freq_mform (K := fun _ => 2048) (fun _ => one_pos) (fun k a => Fin.ofNat 8192 (2048 * k + a))
      (T := fun l => Φ (δ l.headI) (δ l.tail.headI) (δ l.tail.tail.headI) (δ l.tail.tail.tail.headI)) [a, b, c, d]
      ⟨mem_range.1 ha, mem_range.1 hb, mem_range.1 hc, mem_range.1 hd, trivial⟩ n
      (by simp only [Fin.ext_iff, Fin.val_ofNat, List.length]; /-> ⊢ ∀ c < 0 + 1 + 1 + 1 + 1, ∀ d < 0 + 1 + 1 + 1 + 1, ∀ a < 2048, ∀ b < 2048, (2048 * c + a) % 8192 = (2048 * d + b) % 8192 → c = d ∧ a = b -/ omega)
  --> this : law.real {d_1 | (Ops.mform (fun x => 2048) (fun c a => ↑(↑((fun k => Ops.sample 4294967296 d_1 ↑k) (Fin.ofNat 8192 (2048 * c + a))) / 1)) [a, b, c, d].length fun l => Φ (δ l.headI) (δ l.tail.headI) (δ l.tail.tail.headI) (δ l.tail.tail.tail.headI)) = 0} ≤ ∑ c ∈ range [a, b, c, d].length, ↑1 / ↑4294967296
  simp only [List.length, Ops.mform, List.headI, List.tail, ← e, Nat.div_one] at this
  --> this : law.real {d | Φ (wrap fun a => ↑↑(Ops.sample 4294967296 d ↑(Fin.ofNat 8192 (2048 * 3 + a)))) (wrap fun b => ↑↑(Ops.sample 4294967296 d ↑(Fin.ofNat 8192 (2048 * 2 + b)))) (wrap fun c => ↑↑(Ops.sample 4294967296 d ↑(Fin.ofNat 8192 (2048 * 1 + c)))) (wrap fun d_1 => ↑↑(Ops.sample 4294967296 d ↑(Fin.ofNat 8192 (2048 * 0 + d_1)))) = 0} ≤ ∑ c ∈ range (0 + 1 + 1 + 1 + 1), ↑1 / ↑4294967296
  exact absurd (h.trans_le this) (by norm_num)

def blend (β : ℕ → ℝ) (M : ℕ → ℕ → ℕ → ℝ) (y x : ℕ) : ℝ := ∑ h ∈ range 34, β h * M h y x
def onEdge (M : ℕ → ℕ → ℝ) (v : ℕ → ℝ) (i : ℕ) : ℝ := ∑ x ∈ range 21, M (i % 21) x * v (i / 21 * 21 + x)

lemma blend_single (h : Leg) (M) : blend (δ h) M = M h := by
  have (b : Leg) : b.1 % 2048 = b := by omega
  ext; /-> x✝¹ x✝ : ℕ  ⊢ blend (δ ↑h) M x✝¹ x✝ = M (↑h) x✝¹ x✝ -/ simp [blend, δ, wrap, sum_range, this, tnIs_fin, one_apply]

variable {c e n L : ℕ}

abbrev Bond (n : ℕ) := Matrix (Fin (stK 2)) (Fin n) ℝ

def embed (Γ : ℕ → ℕ → ℕ → ℝ) (X : Bond n) (i : ℕ) : ℝ := ∑ a : Fin _, ∑ b : Fin _, Γ i a b * X a b

lemma cell_congr [Circuit] (C : CircuitFacts) (hc : c < 2) (h' h : Leg) {v v' : ℕ → ℝ} {t : ℝ}
    (e : ∀ i < sbDim (3 * c + 2), v i = t * v' i) : ∀ i < sbDim (3 * c + 2), cell c h' h v i = t * cell c h' h v' i := by
  have a {s s' v v'} (e : ∀ i < sbDim s', v i = t * v' i) (hs : s < 6 ∧ sbFrom s = s') (i) (hi : i < sbDim s) :
      sparse s v i = t * sparse s v' i := by
    rw [sparse, sparse, mul_sum]
    --> ⊢ ∑ e ∈ range (sbLen s i), sbVal s i e * v (sbCol s i e) = ∑ i_1 ∈ range (sbLen s i), t * (sbVal s i i_1 * v' (sbCol s i i_1))
    exact sum_congr rfl fun k hk => by rw [e _ (hs.2 ▸ (C s hs.1).2.2 i hi k (mem_range.1 hk)), mul_left_comm]
  have b {s h v v'} (e : ∀ i < sbDim s, v i = t * v' i) (hs : s < 6 ∧ s % 3 ≠ 2) (i) (hi : i < sbDim s) :
      leg s h v i = t * leg s h v' i := by
    have := (C s hs.1).2.1
    --> this : s % 3 = 2 ∨ sbDim s % 21 = 0
    rw [leg, leg, mul_sum]
    --> ⊢ ∑ x ∈ range 21, sbLeg s (↑h) (i % 21) x * v (i / 21 * 21 + x) = ∑ i_1 ∈ range 21, t * (sbLeg s (↑h) (i % 21) i_1 * v' (i / 21 * 21 + i_1))
    exact sum_congr rfl fun k hk => by rw [mem_range] at hk; /-> k : ℕ;  hk : k < 21  ⊢ sbLeg s (↑h) (i % 21) k * v (i / 21 * 21 + k) = t * (sbLeg s (↑h) (i % 21) k * v' (i / 21 * 21 + k)) -/ rw [e _ (by omega), mul_left_comm]
  refine a (b (a (b (a e ?_) (by omega)) ?_) (by omega)) ?_ <;> interval_cases c <;> decide

variable [Wall]

def push (c e : ℕ) (E R : ℕ → ℕ → ℝ) (X : Bond n) : Bond (stK (c + 1)) :=
  (∑ v : Leg, (@mat (stI 2) (stK 2) (wTab 25 v))ᵀ * ((@mat (stK 2) (stI 2) E)ᵀ * X) *
    @mat n (stI (c + 1)) (wTab (12 * (c + 1) + e) v)) * @mat (stI (c + 1)) (stK (c + 1)) R

def top (c t : ℕ) (h h' : Leg) :=
  @mat (stK (c + 1)) (stI (c + 1)) (wTab (12 * (c + 1) + if t = 0 then 0 else 2) h) * @mat (stI (c + 1)) (stK (c + 1)) (sbExit c h')

def bond (c : ℕ) (w' w : Word L) : Bond (stK (c + 1)) := ∑ v, vecMulVec (legsA wTab 2 0 v w) (Pi.single 0 1 ᵥ* mpo (top c) v w')

lemma bond_succ (w' w : Word (L + 1)) : bond c w' w = push c (if L = 0 then 0 else 2)
    (wTab (24 + if L = 0 then 0 else 2) (unsnoc w).2) (sbExit c (unsnoc w').2) (bond c (unsnoc w').1 (unsnoc w).1) := by
  simp only [bond, push, legsA, mpo_succ, Matrix.mul_sum, Matrix.sum_mul, mul_vecMulVec, vecMulVec_mul, mulVec_transpose,
    vecMul_vecMul, Matrix.mul_assoc]
  rw [← Fintype.sum_prod_type_right', ← unsnoc_bij.sum_comp]; rfl

lemma slab_eq [Checked] (hc : c < 2) (w' w : Word (L + 1)) : slab c _ (if c = 0 then mirror w' else w') w =
    (cup _ *ᵥ wallB 2) ⬝ᵥ bond c w' w *ᵥ cup _ *ᵥ wallB (c + 1) := by
  rw [slab, show 3 + c = c + 1 + 2 by omega, pow_add, ← mul_assoc, mul_apply, bond, sum_mulVec, dotProduct_sum]
  --> ⊢ ∑ j, (eta (L + 1) * 𝕋 (L + 1) ^ (c + 1)) (if c = 0 then mirror w' else w') j * (𝕋 (L + 1) ^ 2) j w = ∑ i, cup (stK 2) *ᵥ wallB 2 ⬝ᵥ vecMulVec (legsA wTab 2 0 i w) (Pi.single 0 1 ᵥ* mpo (top c) i w') *ᵥ cup (stK (c + 1)) *ᵥ wallB (c + 1)
  refine sum_congr rfl fun v _ => ?_
  --> v : Word (L + 1);  x✝ : v ∈ univ
  --> ⊢ (eta (L + 1) * 𝕋 (L + 1) ^ (c + 1)) (if c = 0 then mirror w' else w') v * (𝕋 (L + 1) ^ 2) v w = cup (stK 2) *ᵥ wallB 2 ⬝ᵥ vecMulVec (legsA wTab 2 0 v w) (Pi.single 0 1 ᵥ* mpo (top c) v w') *ᵥ cup (stK (c + 1)) *ᵥ wallB (c + 1)
  rw [two_layers, vecMulVec_mulVec, dotProduct_comm (cup _ *ᵥ _), smul_dotProduct, op_smul_eq_mul, mul_comm]
  --> ⊢ legsA wTab 2 0 v w ⬝ᵥ cup (stK 2) *ᵥ wallB 2 * … = legsA wTab 2 0 v w ⬝ᵥ cup (stK 2) *ᵥ wallB 2 * Pi.single 0 1 ᵥ* mpo (top c) v w' ⬝ᵥ cup (stK (c + 1)) *ᵥ wallB (c + 1)
  let J : Mat := if c = 0 then (jM 34).submatrix mir mir else jM 34
  have a : top c = fun t h h' => ∑ g, J h' g • column wTab (c + 1) (if t = 0 then 0 else 2) 1 h g := by
    have (h g : Leg) : J h g = (if c = 0 then stPar 34 h else 1) * jM 34 h g := by
      unfold J; split_ifs
      --> h✝ : c = 0  ⊢ (jM 34).submatrix mir mir h g = stPar 34 ↑h * jM 34 h g
      exacts [by rw [Standard.j_mir, ← Standard.j_hom.even, ← sg_std]; exact diagonal_mul .., (one_mul _).symm]
    ext t h h' : 3
    --> t : ℕ;  h h' : Leg  ⊢ top c t h h' = ∑ g, J h' g • column wTab (c + 1) (if t = 0 then 0 else 2) 1 h g
    simp only [top, column, ← Matrix.mul_smul, this, jM_apply, mul_ite, mul_zero, ite_smul, zero_smul, Fintype.sum_ite_eq']
    --> ⊢ mat (wTab (12 * (c + 1) + if t = 0 then 0 else 2) ↑h) * mat (sbExit c ↑h') = mat (wTab (12 * (c + 1) + if t = 0 then 0 else 2) ↑h) * ((if c = 0 then stPar 34 ↑h' else 1) * stSg 34 ↑h') • mat (wTab (12 * (c + 1) + 1) ↑(bar h'))
    refine congrArg _ (Matrix.ext fun o b => ?_)
    --> o : Fin (stI (c + 1));  b : Fin (stK (c + 1))  ⊢ mat (sbExit c ↑h') o b = (… • …) o b
    simp [mat, wTab, Nat.mul_add_div, sbExit, ← val_bar, stSg_bar, mul_assoc, ← mul_assoc (stSg ..), -ite_mul]
  have b (g) : eta _ (if c = 0 then mirror w' else w') (if c + 1 = 1 then mirror g else g) = kron (fun _ => J) w' g := by
    cases c
    --> hc : 0 < 2
    --> a : top 0 = fun t h h' => ∑ g, J h' g • column wTab (0 + 1) (if t = 0 then 0 else 2) 1 h g
    --> ⊢ eta (L + 1) (if 0 = 0 then mirror w' else w') (if 0 + 1 = 1 then mirror g else g) = kron (fun x => J) w' g
    exacts [congrFun₂ (kron_mirror fun _ => jM 34) w' g, rfl]
  --> b : ∀ (g : Word (L + 1)), eta (L + 1) (if c = 0 then mirror w' else w') (if c + 1 = 1 then mirror g else g) = kron (fun x => J) w' g
  rw [a, ← mpo_right, vecMul_sum, sum_dotProduct, mul_apply]
  --> ⊢ … * ∑ j, eta (L + 1) (if c = 0 then mirror w' else w') j * (𝕋 (L + 1) ^ (c + 1)) j v = … * ∑ i, Pi.single 0 1 ᵥ* (kron (fun x => J) w' i • mpo (fun t => column wTab (c + 1) (if t = 0 then 0 else 2) 1) v i) ⬝ᵥ cup (stK (c + 1)) *ᵥ wallB (c + 1)
  refine congrArg _ (Fintype.sum_bijective (fun g => if c + 1 = 1 then mirror g else g) ?_ _ _ fun g => ?_).symm
  --> ⊢ Function.Bijective fun g => if c + 1 = 1 then mirror g else g
  · split_ifs; /-> h✝ : c + 1 = 1  ⊢ Function.Bijective fun g => mirror g -/ exacts [mirror_inv.bijective, Function.bijective_id]
  --> g : Word (L + 1)
  --> ⊢ Pi.single 0 1 ᵥ* (kron (fun x => J) w' g • mpo … v g) ⬝ᵥ cup (stK (c + 1)) *ᵥ wallB (c + 1) = eta (L + 1) (if c = 0 then mirror w' else w') (if c + 1 = 1 then mirror g else g) * (𝕋 (L + 1) ^ (c + 1)) (if c + 1 = 1 then mirror g else g) v
  · rw [b, pow_eq (by omega) L.succ_pos, vecMul_smul, smul_dotProduct]; /-> ⊢ kron (fun x => J) w' g • (Pi.single 0 1 ᵥ* … ⬝ᵥ cup (stK (c + 1)) *ᵥ wallB (c + 1)) = kron (fun x => J) w' g * legsA wTab (c + 1) 0 g v ⬝ᵥ cup (stK (c + 1)) *ᵥ wallB (c + 1) -/ rfl

variable [Circuit]

lemma tested (P : 1 / 10 ^ 9 < law.real {d | sbGaugeOk d c e = 1}) (hn : (if e = 0 then 1 else stK (c + 1)) = n)
    (h' h : Leg) (X : Bond n) {i : ℕ} (hi : i < sbDim (3 * c + 2)) :
    cell c h' h (embed (fun i a b => if e = 0 then TN.tnIs i 0 else sbGauge c i a b) X) i =
      sbGain c * embed (sbGauge c) (push c e (wTab (24 + e) h) (sbExit c h') X) i := by
  have : n ≤ 34 ∧ stK 2 = 34 := by unfold stK at *; /-> hn : (if e = 0 then 1 else if c + 1 = 0 then 1 else if c + 1 = 1 then 21 else 34) = n  ⊢ n ≤ 34 ∧ (if 2 = 0 then 1 else if 2 = 1 then 21 else 34) = 34 -/ grind
  obtain ⟨r, rfl⟩ : ∃ r : ℕ → ℝ, mat (fun a b => r ((34 * b + a) % 2048)) = X := by
    have : Function.Injective fun p : Fin (stK 2) × Fin n => (34 * p.2.1 + p.1) % 2048 := fun p q e => by
      --> P : 1 / 10 ^ 9 < law.real {d | sbGaugeOk d c e✝ = 1};  hn : (if e✝ = 0 then 1 else stK (c + 1)) = n
      --> p q : Fin (stK 2) × Fin n
      --> e : (fun p => (34 * ↑p.2 + ↑p.1) % 2048) p = (fun p => (34 * ↑p.2 + ↑p.1) % 2048) q  ⊢ p = q
      simp (disch := omega) only [Nat.mod_eq_of_lt] at e; /-> e : 34 * ↑p.2 + ↑p.1 = 34 * ↑q.2 + ↑q.1 -/ ext <;> omega
    exact (this.surjective_comp_right fun p => X p.1 p.2).imp fun r e => Matrix.ext fun a b => congrFun e (a, b)
  --> ⊢ cell c h' h (embed … (mat fun a b => r ((34 * b + a) % 2048))) i = sbGain c * embed (sbGauge c) (push c e (wTab (24 + e) ↑h) (sbExit c ↑h') (mat fun a b => r ((34 * b + a) % 2048))) i
  have one m : (mat fun a b => δ m (34 * b + a) : Bond n) = vecMulVec (fun a : Fin _ => δ (m % 34) a) fun b : Fin n => δ (m / 34) b := by
    ext a b; simp (disch := omega) only [Nat.mod_eq_of_lt, mat, vecMulVec, of_apply, δ, wrap, tnIs_eq, ite_zero_mul_ite_zero, mul_one]; /-> a : Fin (stK 2);  b : Fin n  ⊢ (if 34 * ↑b + ↑a = m then 1 else 0) = if ↑a = m % 34 ∧ ↑b = m / 34 then 1 else 0 -/ exact if_congr (by omega) rfl rfl
  --> one : ∀ (m : ℕ), (mat fun a b => δ m (34 * b + a)) = vecMulVec (fun a => δ (m % 34) ↑a) fun b => δ (m / 34) ↑b
  let F (X : Bond n) α β := sparse (3 * c + 2) (onEdge (blend α (sbLeg (3 * c + 1))) <| sparse (3 * c + 1) <| onEdge (blend β (sbLeg (3 * c))) <|
      sparse (3 * c) <| embed (fun i a b => if e = 0 then TN.tnIs i 0 else sbGauge c i a b) X) i -
    sbGain c * embed (sbGauge c) (push c e (blend β (wTab (24 + e))) (blend α (sbExit c)) X) i
  have := ((?_ : Lin fun r => F (mat fun a b => r (34 * b + a)) (δ h') (δ h)) r).trans <| sum_eq_zero fun m _ => mul_eq_zero_of_right _ <|
    (congrArg (F · _ _) (one m)).trans <| freivalds (fun v u => F (vecMulVec (u ·) (v ·))) (fun x y z => ?_)
      (P.trans_le (measureReal_mono fun d hd => sub_eq_zero.2 ?_)) ..
  --> this : ((fun r => F (mat fun a b => r (34 * b + a)) (δ ↑h') (δ ↑h)) fun b => r (b % 2048)) = 0
  · simp only [F, blend_single] at this; /-> this : sparse (3 * c + 2) (onEdge (sbLeg (3 * c + 1) ↑h') (sparse (3 * c + 1) (onEdge (sbLeg (3 * c) ↑h) (sparse (3 * c) (embed (fun i a b => if e = 0 then TN.tnIs i 0 else sbGauge c i a b) (mat fun a b => r ((34 * b + a) % 2048))))))) i - sbGain c * embed (sbGauge c) (push c e (wTab (24 + e) ↑h) (sbExit c ↑h') (mat fun a b => r ((34 * b + a) % 2048))) i = 0 -/ exact sub_eq_zero.1 this
  --> ⊢ Lin fun r => F (mat fun a b => r (34 * b + a)) (δ ↑h') (δ ↑h)
  all_goals
    simp only [F, push, mul_vecMulVec, vecMulVec_mul]
    flat_sums simp only [sparse, onEdge, blend, embed, mul_apply, Matrix.sum_apply, transpose_apply, mat, of_apply, sum_range, vecMulVec, mulVec, vecMul, dotProduct]
  iterate 2 · with_reducible repeat' first | refine Lin.sum fun _ => ?_ | apply Lin.left | apply Lin.right | apply Lin.sub | apply Lin.coord | apply And.intro
  --> m : ℕ;  x✝ : m ∈ range 2048;  d : Draw;  hd : d ∈ {d | sbGaugeOk d c e = 1}  ⊢ (long)
  · have := of_flag hd i hi
    flat_sums simp only [hn] at this
    flat_sums simp only [sum_range, Nat.add_zero] at this
    exact this

theorem _root_.Stab.circuits [Checked] (C : CircuitFacts) (G : GaugeFacts) (P : 1 / 10 ^ 9 < law.real {d | sbGaugeTest d = 1}) :
    Circuits := by
  intro c hc L hL w' w
  --> c : ℕ;  hc : c < 2;  L : ℕ;  hL : L ≠ 0;  w' w : Word L
  --> ⊢ state c L w' w 1 = sbGain c ^ L * slab c L (if c = 0 then mirror w' else w') w
  obtain ⟨L, rfl⟩ := Nat.exists_eq_add_one_of_ne_zero hL
  --> hL : L + 1 ≠ 0;  w' w : Word (L + 1)
  --> ⊢ state c (L + 1) w' w 1 = sbGain c ^ (L + 1) * slab c (L + 1) (if c = 0 then mirror w' else w') w
  have p (e) (he : e = 0 ∨ e = 2) : 1 / 10 ^ 9 < law.real {d | sbGaugeOk d c e = 1} := P.trans_le <| measureReal_mono fun d hd => by
    --> e : ℕ;  he : e = 0 ∨ e = 2;  d : Draw;  hd : d ∈ {d | sbGaugeTest d = 1}
    --> ⊢ d ∈ {d | sbGaugeOk d c e = 1}
    obtain ⟨a, b, a', b'⟩ := of_flag hd
    --> a : sbGaugeOk d 0 0 = 1;  b : sbGaugeOk d 0 2 = 1;  a' : sbGaugeOk d 1 0 = 1
    --> b' : sbGaugeOk d 1 2 = 1
    interval_cases c <;> rcases he with rfl | rfl
    --> hc : 0 < 2  ⊢ d ∈ {d | sbGaugeOk d 0 0 = 1}
    exacts [a, b, a', b']
  have key : ∀ i < sbDim (3 * c + 2), state c _ w' w i = sbGain c ^ (L + 1) * embed (sbGauge c) (bond c w' w) i := by
    clear hL
    induction L with (intro i hi; rw [pow_succ, mul_assoc, bond_succ])
    --> ih : ∀ (w' w : Word (L + 1)), ∀ i < sbDim (3 * c + 2), state c (L + 1) w' w i = sbGain c ^ (L + 1) * embed (sbGauge c) (bond c w' w) i
    --> w' w : Word (L + 1 + 1);  i : ℕ;  hi : i < sbDim (3 * c + 2)
    --> ⊢ state c (L + 1 + 1) w' w i = sbGain c ^ (L + 1) * (sbGain c * embed (sbGauge c) (push c (if L + 1 = 0 then 0 else 2) (wTab (24 + if L + 1 = 0 then 0 else 2) ↑(unsnoc w).2) (sbExit c ↑(unsnoc w').2) (bond c (unsnoc w').1 (unsnoc w).1)) i)
    | succ L ih => exact (cell_congr C hc _ _ (ih _ _) i hi).trans (congrArg _ (tested (p 2 (.inr rfl)) rfl _ _ _ hi))
    | zero =>
      --> w' w : Word (0 + 1);  i : ℕ;  hi : i < sbDim (3 * c + 2)
      --> ⊢ state c (0 + 1) w' w i = sbGain c ^ 0 * (sbGain c * embed (sbGauge c) (push c (if 0 = 0 then 0 else 2) (wTab (24 + if 0 = 0 then 0 else 2) ↑(unsnoc w).2) (sbExit c ↑(unsnoc w').2) (bond c (unsnoc w').1 (unsnoc w).1)) i)
      refine (cell_congr C hc _ _ (fun i _ => ?_) i hi).trans
        (congrArg _ ((tested (n := 1) (p 0 (.inl rfl)) rfl _ _ (vecMulVec (Pi.single 0 1) (Pi.single 0 1)) hi).trans ?_))
      --> hi : i✝ < sbDim (3 * c + 2)
      --> ⊢ state c 0 (unsnoc w').1 (unsnoc w).1 i = sbGain c ^ 0 * embed (fun i a b => if 0 = 0 then TN.tnIs i 0 else sbGauge c i a b) (vecMulVec (Pi.single 0 1) (Pi.single 0 1)) i
      · simp [state, embed, vecMulVec, Pi.single_apply, tnIs_eq]
      --> ⊢ sbGain c * embed (sbGauge c) (push c 0 (wTab (24 + 0) ↑(unsnoc w).2) (sbExit c ↑(unsnoc w').2) (vecMulVec (Pi.single 0 1) (Pi.single 0 1))) i = sbGain c * …
      · simp only [bond, push, legsA, mpo_zero, vecMul_one, Fintype.sum_unique, mul_vecMulVec, vecMulVec_mul]
        simp only [single_one_vecMul]; rfl
  --> key : ∀ i < sbDim (3 * c + 2), state c (L + 1) w' w i = sbGain c ^ (L + 1) * embed (sbGauge c) (bond c w' w) i
  rw [key 1 (C _ (by omega)).1, slab_eq hc]
  --> ⊢ sbGain c ^ (L + 1) * embed (sbGauge c) (bond c w' w) 1 = sbGain c ^ (L + 1) * cup (stK 2) *ᵥ wallB 2 ⬝ᵥ bond c w' w *ᵥ cup (stK (c + 1)) *ᵥ wallB (c + 1)
  have a {n} (h : n < 3) : cup _ *ᵥ wallB n = fun a : Fin _ => sbWallEnd n a := funext fun a => by
    --> n : ℕ;  h : n < 3;  a : Fin (stK n)  ⊢ (cup (stK n) *ᵥ wallB n) a = sbWallEnd n ↑a
    have := standard_K h
    --> this : Standard (stK n)
    rw [cup_mulVec, wallB, val_mir, val_bar]; /-> ⊢ stSg (stK n) ↑a * stWallB n (stMir (stK n) (stBar (stK n) ↑a)) = sbWallEnd n ↑a -/ rfl
  --> a : ∀ {n : ℕ}, n < 3 → cup (stK n) *ᵥ wallB n = fun a => sbWallEnd n ↑a
  rw [a (by omega), a (by omega)]
  --> ⊢ … = sbGain c ^ (L + 1) * (fun a => sbWallEnd 2 ↑a) ⬝ᵥ bond c w' w *ᵥ fun a => sbWallEnd (c + 1) ↑a
  simp only [embed, dotProduct, mulVec, mul_sum]
  --> ⊢ ∑ x, ∑ i, sbGain c ^ (L + 1) * (sbGauge c 1 ↑x ↑i * bond c w' w x i) = ∑ x, ∑ i, sbGain c ^ (L + 1) * (sbWallEnd 2 ↑x * (bond c w' w x i * sbWallEnd (c + 1) ↑i))
  exact sum_congr rfl fun a _ => sum_congr rfl fun b _ => by rw [G c hc a a.2 b b.2]; /-> a : Fin (stK 2);  x✝¹ : a ∈ univ;  b : Fin (stK (c + 1));  x✝ : b ∈ univ  ⊢ sbGain c ^ (L + 1) * (sbWallEnd 2 ↑a * sbWallEnd (c + 1) ↑b * bond c w' w a b) = sbGain c ^ (L + 1) * (sbWallEnd 2 ↑a * (bond c w' w a b * sbWallEnd (c + 1) ↑b)) -/ ring

end
end Stab.Gauge

end

section -- Stab.Main




/-! The sweeps bound the chains, so the strip is stable. -/
namespace Stab.Engine
noncomputable section
open Finset Matrix Strip
open scoped Kronecker
seal sbLen sbCol sbVal sbLeg ker
variable [Data] [Circuit] [Wiring] [Kernel] [Sweep] [Step] {ι : Type} [Fintype ι] {z o m n u s : ℕ} {G : Fin 2 → Sq}

def Has (z o m n u s : ℕ) (X : Fin 2 → Sq) : Prop := ∀ t : Fin 2, Good s (X t) ∧ Holds z t o m n u s s (X t)
def Sim (z o m n u s : ℕ) (G : Fin 2 → Sq) : Prop := ∃ X, Le (sbDim s) G X ∧ Has z o m n u s X

def both (s : ℕ) : Sq → Sq := kraus (sbLen s) (sbCol s) fun i e j f => (fun _ : Unit => sbVal s i e) ⬝ᵥ (1 : Matrix Unit Unit ℝ) *ᵥ fun _ => sbVal s j f
def legs (s : ℕ) (S : Mat) : Sq → Sq := kraus (fun _ => 21) (· / 21 * 21 + ·) fun i x j u => (fun h : Leg => sbLeg s h (i % 21) x) ⬝ᵥ S *ᵥ fun g => sbLeg s g (j % 21) u

lemma both_gram (s) (v : ι → ℕ → ℝ) (A) : both s (gram v A) = gram (fun p => sparse s (v p)) A :=
  (kraus_gram _ _ (fun _ => sbVal s) ..).symm.trans (by ext; /-> ⊢ gram (fun p i => ∑ e ∈ range (sbLen s i), sbVal s i e * v p.1 (sbCol s i e)) (kroneckerMap (fun x1 x2 => x1 * x2) A 1) x✝¹ x✝ = gram (fun p => sparse s (v p)) A x✝¹ x✝ -/ simp [gram, dotProduct, mulVec, Fintype.sum_prod_type, sparse])

lemma legs_gram (s S) (v : ι → ℕ → ℝ) (A) : legs s S (gram v A) = gram (fun p : ι × Leg => leg s p.2 (v p.1)) (A ⊗ₖ S) :=
  (kraus_gram _ _ (fun (h : Leg) i => sbLeg s h (i % 21)) ..).symm

lemma Le.both {X} (C : CircuitFacts) (hs : s < 6) (h : Le (sbDim (sbFrom s)) G X) : Le (sbDim s) (fun t => both s (G t)) fun t => both s (X t) :=
  h.kraus (S := fun _ => (1 : Matrix Unit Unit ℝ)) (pos_twist .one 1 (by simp) zero_le_one (by simp)) (C s hs).2.2 fun _ => sbVal s

lemma Le.legs {X S} (C : CircuitFacts) (hs : s < 6) (k : s % 3 ≠ 2) (p : Pos S) (h : Le (sbDim s) G X) :
    Le (sbDim s) (fun t => legs s (S t) (G t)) fun t => legs s (S t) (X t) :=
  h.kraus p (len := fun _ => 21) (col := (· / 21 * 21 + ·)) (by have := (C s hs).2.1; omega) fun h i => sbLeg s h (i % 21)

lemma Le.junc {X S} (C : CircuitFacts) (k : s < 6 ∧ s % 3 ≠ 2) (p : Pos S) (h : Le (sbDim s) G X) :
    Le (sbDim (s + 1)) (fun t => Engine.both (s + 1) (Engine.legs s (S t) (G t))) fun t => Engine.both (s + 1) (Engine.legs s (S t) (X t)) :=
  .both C (by omega) (by rw [sbFrom, if_neg (by omega)]; /-> ⊢ Le (sbDim (s + 1 - 1)) (fun t => Engine.legs s (S t) (G t)) fun t => Engine.legs s (S t) (X t) -/ exact h.legs C k.1 k.2 p)

section
variable (R : ∀ t : Fin 2, Ran z t o m) (hn : n < sbNodes z) (C : CircuitFacts) (W : WiringFacts) (h0 : sbParent z n < n ∧ n ≠ sbMixed z) (hs : s < 6)
include R hn C W h0 hs

lemma Sim.both (h : Sim z o m (if 4 * s % 12 = 0 then sbParent z n else n) (sbPrev (4 * s)) (sbFrom s) G) :
    Sim z o m n (4 * s + 1) s fun t => (sbDivisor z n (4 * s + 1) : ℝ)⁻¹ • both s (G t) := by
  obtain ⟨X, a, h⟩ := h
  --> X : Fin 2 → Sq;  a : Le (sbDim (sbFrom s)) G X
  --> h : Has z o m (if 4 * s % 12 = 0 then sbParent z n else n) (sbPrev (4 * s)) (sbFrom s) X
  have b (t) := (h t).1.both C W hs
  --> b : ∀ (t : Fin 2), Good s fun i j => sparse s (fun k => sparse s (X t k) j) i
  refine ⟨_, .rounded ((congrArg (Le _ _) ?_).mp (a.both C hs)) (fun t => (b t).2) _, fun t => ⟨(b t).rounded C W hs .., (h t).2.both (R t) hn C W h0 hs (h t).1⟩⟩
  --> ⊢ (fun t => Engine.both s (X t)) = fun t i j => sparse s (fun k => sparse s (X t k) j) i
  ext; /-> x✝² : Fin 2  ⊢ Engine.both s (X x✝²) x✝¹ x✝ = sparse s (fun k => sparse s (X x✝² k) x✝) x✝¹ -/ simp [Engine.both, Engine.kraus, sparse, mul_sum, mul_assoc]

def Uses (z n s : ℕ) (S : Fin 2 → Mat) : Prop := Pos S ∧ ∀ t : Fin 2, sbUse z t n s < sbKernels ∧ sbKer (sbUse z t n s) = s ∧ metric (sbUse z t n s) = S t

lemma Sim.junc (h : Sim z o m n (4 * s + 1) s G) (K : KernelFacts) (k : s % 3 ≠ 2) {S} (p : Uses z n s S) : Sim z o m n (4 * (s + 1) + 1) (s + 1)
    fun t => (sbDivisor z n (4 * (s + 1) + 1) : ℝ)⁻¹ • Engine.both (s + 1) ((sbDivisor z n (4 * s + 2) : ℝ)⁻¹ • legs s (S t) (G t)) := by
  obtain ⟨X, a, h⟩ := h
  --> X : Fin 2 → Sq;  a : Le (sbDim s) G X;  h : Has z o m n (4 * s + 1) s X
  refine Sim.both R hn C W h0 (by omega) ?_
  --> ⊢ Sim z o m (if 4 * (s + 1) % 12 = 0 then sbParent z n else n) (sbPrev (4 * (s + 1))) (sbFrom (s + 1)) fun t => (↑(sbDivisor z n (4 * s + 2)))⁻¹ • legs s (S t) (G t)
  rw [sbPrev, sbFrom, if_neg (by omega), if_neg (by omega), if_neg (by omega)]
  --> ⊢ Sim z o m n (4 * (s + 1) - 1) (s + 1 - 1) fun t => (↑(sbDivisor z n (4 * s + 2)))⁻¹ • legs s (S t) (G t)
  have b (t) := (h t).1.junc C W hs K (p.2 t).1 k
  --> b : ∀ (t : Fin 2), Good s (Engine.junc (sbUse z (↑t) n s) (X t))
  refine ⟨_, .rounded ((congrArg (Le _ _) ?_).mp (a.legs C hs k p.1)) (fun t => (b t).2) _, fun t => ⟨(b t).rounded C W hs ..,
    ((h t).2.junc (R t) hn C W h0 hs (h t).1 K (p.2 t).1 k).copy (R t) hn C W h0 hs ((b t).rounded C W hs ..)⟩⟩
  --> ⊢ (fun t => legs s (S t) (X t)) = fun t => Engine.junc (sbUse z (↑t) n s) (X t)
  ext t i j
  --> t : Fin 2;  i j : ℕ  ⊢ legs s (S t) (X t) i j = Engine.junc (sbUse z (↑t) n s) (X t) i j
  unfold Engine.junc legs kraus
  exact sum_congr rfl fun x hx => sum_congr rfl fun u hu => by simp only [(ker_spec K (p.2 t).1 i j hx hu).2.2.2.2, p.2]
end

variable [Wall] [Checked] [Bound]

def input (z w p : ℕ) (t : Fin 2) : Mat := mat (sbInput z t w p)
def output (z w p : ℕ) : Mat := mat (sbOutput z w p)

lemma input_eq (z w p) : input z w p 0 = pool (sbForm z w 0 p) ∧ input z w p 1 = (std 34).P * pool (sbForm z w 0 p) := by
  constructor <;> ext <;> simp [input, mat, sbInput, pool, Mod.P, sg, std, Nat.odd_iff]

def forms (z w p k : ℕ) (t : Fin 2) : Mat := (sbUnit : ℝ) • if k = 0 then input z w p t else output z w p

def step (z w p : ℕ) (t : Fin 2) (X : Sq) : Sq :=
  letI s := 3 * sbCircuit z
  both (s + 2) <| legs (s + 1) (forms z w p 1 t) <| both (s + 1) <| legs s (forms z w p 0 t) <| both s X

def exact (z w L : ℕ) (t : Fin 2) : Sq :=
  gram (fun p : Word L × Word L => state (sbCircuit z) L p.1 p.2) (((sbUnit ^ L) ^ 2 * 17179869184 : ℝ) • (kron (output z w) ⊗ₖ kron (input z w · t)))

lemma step_smul (z w p t) (c : ℝ) (X) : step z w p t (c • X) = c • step z w p t X := by simp only [step, both, legs, kraus_smul]

lemma exact_succ (z w L t) : exact z w (L + 1) t = step z w L t (exact z w L t) := by
  have e : (fun p : Word (L + 1) × Word (L + 1) => ((((unsnoc p.1).1, (unsnoc p.2).1), (unsnoc p.2).2), (unsnoc p.1).2)).Bijective :=
    ((Equiv.prodProdProdComm (Word L) Leg (Word L) Leg).trans ((Equiv.prodCongr (.refl _) (.prodComm _ _)).trans (Equiv.prodAssoc _ _ _).symm)).bijective.comp
      (unsnoc_bij.prodMap unsnoc_bij)
  simp only [exact, step, both_gram, legs_gram, state, cell]
  refine Eq.symm (.trans (gram_comp _ e fun p q => ?_).symm rfl)
  --> p q : Word (L + 1) × Word (L + 1)  ⊢ (long)
  simp [kron_succ, forms]; ring

lemma forms_pos (D : DataFacts) (z w p k) : Pos (forms z w p k) := by
  unfold forms; split
  --> h✝ : k = 0  ⊢ Pos fun t => ↑sbUnit • input z w p t
  · refine pos_twist (Pot.pool_psd D (sbForm z w 0 p)) (sg <| (std 34).q ·) (fun h g => ?_) sbUnit.cast_nonneg (by simp [input_eq, Mod.P])
    --> h g : Leg
    --> ⊢ pool (sbForm z w 0 p) h g = 0 ∨ sg ((std 34).q g) = sg ((std 34).q h) ∧ sg ((std 34).q h) ^ 2 = 1
    exact ((D _ (Nat.mod_lt _ (Nat.succ_pos _))).2 h h.2 g g.2).2.1.imp id fun e => by simp [std, e, sq]
  --> h✝ : ¬k = 0  ⊢ Pos fun t => ↑sbUnit • output z w p
  refine pos_twist (G := output z w p) ?_ 1 (by simp) sbUnit.cast_nonneg (by simp)
  --> ⊢ PosSemidef (output z w p)
  unfold output sbOutput; split
  --> h✝ : sbCircuit z = 0
  --> ⊢ (mat fun h g => sbPool (sbForm z w 1 (sbWidth w - 1 - p)) (stMir 34 h % 34) (stMir 34 g % 34)).PosSemidef
  exacts [(Pot.pool_psd D _).submatrix mir, Pot.pool_psd D _]

lemma uses (D : DataFacts) {w p a} (h : sbFollows z w p a n = 1) (k) (hk : k < 2) : Uses z n (3 * sbCircuit z + k) (forms z w p k) :=
  ⟨forms_pos D _ _ _ _, fun t => (of_flag ((of_flag h).2.2.2.2 k hk t t.2)).imp id (.imp id fun e => Matrix.ext fun h g => (e h h.2 g g.2).trans (by unfold forms; /-> ⊢ (↑sbUnit * if k = 0 then sbInput z (↑t) w p ↑h ↑g else sbOutput z w p ↑h ↑g) = (↑sbUnit • if k = 0 then input z w p t else output z w p) h g -/ split <;> rfl))⟩

lemma scale_pos (z n) : 0 < sbScale z n := prod_pos fun _ _ => Nat.cast_pos.2 (Nat.succ_pos _)

def get (z n t i j : ℕ) : ℝ :=
  letI c := sbCircuit z
  sbMem z (sbMixed z) (sbOrigin c) (sbCell c) ((2 * n + t) * sbCell c + sbFind c i j) - 17592186044416

def jump (z n k t : ℕ) : ℝ := (sbScale z (n + 1) / 3 * (2 - t : ℕ)) ^ k * get z n t 1 1 +
  sbScale z (n + 1) / 3 * ∑ i ∈ range k, (sbScale z (n + 1) / 3 * (2 - t : ℕ)) ^ i * (sbScale z (n + 3) * sbRate z t) ^ (k - 1 - i) * get z (n + 2) t 1 1

abbrev Node (P : ℕ → ℕ → ℕ → ℕ → ℕ → ℕ → (Fin 2 → Sq) → Prop) (z n : ℕ) :=
  P z (sbOrigin (sbCircuit z)) (sbCell (sbCircuit z)) n (4 * (3 * sbCircuit z + 2) + 1) (3 * sbCircuit z + 2)

variable (D : DataFacts) (C : CircuitFacts) (W : WiringFacts) (K : KernelFacts) (S : SweepFacts)
include D C W K S

section
variable (R : ∀ t : Fin 2, Ran z t (sbOrigin (sbCircuit z)) (sbCell (sbCircuit z))) (c : sbCircuit z < 2) {w p a : ℕ} {X Y : Fin 2 → Sq}
include R c

lemma Sim.cell (h : Node Sim z a G) (f : sbFollows z w p a n = 1) : Node Sim z n fun t => (sbScale z n)⁻¹ • step z w p t (G t) := by
  obtain ⟨rfl, a, hn, b, -⟩ := of_flag f
  --> h : Node Sim z (sbParent z n) G;  f : sbFollows z w p (sbParent z n) n = 1;  a : sbParent z n < n
  --> hn : n < sbNodes z;  b : n ≠ sbMixed z
  refine (congrArg (Node Sim z n) (funext fun t => ?_)).mp <|
    Sim.both (s := 3 * sbCircuit z) (G := G) R hn C W ⟨a, b⟩ (by omega) (by rw [sbPrev, sbFrom, if_pos (by omega), if_pos (by omega), if_pos (by omega)]; /-> ⊢ Sim z (sbOrigin (sbCircuit z)) (sbCell (sbCircuit z)) (sbParent z n) (4 * (3 * sbCircuit z) + 9) (3 * sbCircuit z + 2) G -/ exact h)
      |>.junc R hn C W ⟨a, b⟩ (by omega) K (by omega) (uses D f 0 two_pos) |>.junc R hn C W ⟨a, b⟩ (by omega) K (by omega) (uses D f 1 one_lt_two)
  --> t : Fin 2  ⊢ (long)
  simp only [step, Engine.both, legs, kraus_smul, smul_smul]
  refine congrArg₂ _ ?_ rfl
  --> ⊢ (↑(sbDivisor z n (4 * (3 * sbCircuit z + 1 + 1) + 1)))⁻¹ * ((↑(sbDivisor z n (4 * (3 * sbCircuit z + 1) + 2)))⁻¹ * ((↑(sbDivisor z n (4 * (3 * sbCircuit z + 1) + 1)))⁻¹ * ((↑(sbDivisor z n (4 * (3 * sbCircuit z) + 2)))⁻¹ * (↑(sbDivisor z n (4 * (3 * sbCircuit z) + 1)))⁻¹))) = (sbScale z n)⁻¹
  simp [sbScale, prod_range_succ]

omit D C W K R in
lemma Has.get (h : Node Has z n X) (t : Fin 2) {i j} (hi : i < sbDim (3 * sbCircuit z + 2)) (hj : j < sbDim (3 * sbCircuit z + 2))
    (q : ¬sbCharge (3 * sbCircuit z + 2) i ≠ sbCharge (3 * sbCircuit z + 2) j) : get z n t i j = X t i j := by
  rw [← ((h t).2 i hi j hj _ le_rfl _ ((S.1 _ c i hi j hj).resolve_left q).1).2, sbOff, if_neg (by omega), Engine.get, Nat.cast_ofNat]

omit D C W K in
lemma Has.le (x : Node Has z (sbMixed z) X) (y : Node Has z (sbMixed z + 1) Y) (h : sbMixed z ≠ 0)
    (P : ∀ z t o m e i j, sbChol z t o m e i j = sbPivot z t o m e i j) : Le (sbDim (3 * sbCircuit z + 2)) Y fun t => sbRate z t • X t := fun ε a => by
  --> ⊢ ((fun t => mat ((fun t => sbRate z ↑t • X t) t - Y t)) 0 + ε • (fun t => mat ((fun t => sbRate z ↑t • X t) t - Y t)) 1).PosSemidef
  obtain ⟨e, l, rfl⟩ : ∃ e < 2, ε = (-1) ^ e := ((abs_eq zero_le_one).1 a).elim (fun h => ⟨0, by simpa⟩) fun h => ⟨1, by simpa⟩
  --> ⊢ (… + (-1) ^ e • …).PosSemidef
  refine psd_chol (fun i hi j hj => ?_) (fun i hi j hj q => ⟨?_, fun k => Ne.ne_or_ne _ q⟩) (fun i hi j hj q => ?_)
    (P := fun i j => sbCharge (3 * sbCircuit z + 2) i ≠ sbCharge (3 * sbCircuit z + 2) j) (E := fun i j => let g (t : Fin 2) := sbRate z t * X t i j - Y t i j; g 0 + (-1) ^ e * g 1)
    (F := fun i j => let g t := sbRate z t * Engine.get z (sbMixed z) t i j - Engine.get z (sbMixed z + 1) t i j; g 0 + (-1) ^ e * g 1)
    (((of_flag (R 0).2.1).2.2 e l).2.resolve_left h) (fun i hi j hj => (S.1 _ c i hi j hj).imp id And.right) (P _ _ _ _ e)
  --> i : ℕ;  hi : i < sbDim (3 * sbCircuit z + 2);  j : ℕ;  hj : j < sbDim (3 * sbCircuit z + 2)
  --> ⊢ (let g := fun t => sbRate z ↑t * X t j i - Y t j i; g 0 + (-1) ^ e * g 1) = let g := fun t => sbRate z ↑t * X t i j - Y t i j; g 0 + (-1) ^ e * g 1
  · simp only [(x _).1.2 i hi j hj, (y _).1.2 i hi j hj]
  --> i : ℕ;  hi : i < sbDim (3 * sbCircuit z + 2);  j : ℕ;  hj : j < sbDim (3 * sbCircuit z + 2)
  --> q : sbCharge (3 * sbCircuit z + 2) i ≠ sbCharge (3 * sbCircuit z + 2) j
  --> ⊢ (let g := fun t => sbRate z ↑t * X t i j - Y t i j; g 0 + (-1) ^ e * g 1) = 0
  · simp [((x _).1.1 i hi j hj).2 q, ((y _).1.1 i hi j hj).2 q]
  --> i : ℕ;  hi : i < sbDim (3 * sbCircuit z + 2);  j : ℕ;  hj : j < sbDim (3 * sbCircuit z + 2)
  --> q : ¬sbCharge (3 * sbCircuit z + 2) i ≠ sbCharge (3 * sbCircuit z + 2) j
  --> ⊢ (let g := fun t => sbRate z t * Engine.get z (sbMixed z) t i j - Engine.get z (sbMixed z + 1) t i j; g 0 + (-1) ^ e * g 1) = let g := fun t => sbRate z ↑t * X t i j - Y t i j; g 0 + (-1) ^ e * g 1
  · simp only [← x.get S c _ hi hj q, ← y.get S c _ hi hj q]; /-> ⊢ sbRate z 0 * Engine.get z (sbMixed z) 0 i j - Engine.get z (sbMixed z + 1) 0 i j + (-1) ^ e * (sbRate z 1 * Engine.get z (sbMixed z) 1 i j - Engine.get z (sbMixed z + 1) 1 i j) = sbRate z ↑0 * Engine.get z (sbMixed z) (↑0) i j - Engine.get z (sbMixed z + 1) (↑0) i j + (-1) ^ e * (sbRate z ↑1 * Engine.get z (sbMixed z) (↑1) i j - Engine.get z (sbMixed z + 1) (↑1) i j) -/ rfl

lemma sim (e : sbNode z w 0 = 0) (hn : 0 < sbNodes z) (L) (P : ∀ p < L, sbFollows z w p (sbNode z w p) (sbNode z w (p + 1)) = 1) :
    Node Sim z (sbNode z w L) fun t => (∏ p ∈ range L, sbScale z (sbNode z w (p + 1)))⁻¹ • exact z w L t := by
  induction L with
  | zero =>
    --> P : ∀ p < 0, sbFollows z w p (sbNode z w p) (sbNode z w (p + 1)) = 1
    --> ⊢ Node Sim z (sbNode z w 0) fun t => (∏ p ∈ range 0, sbScale z (sbNode z w (p + 1)))⁻¹ • exact z w 0 t
    refine ⟨fun _ i j => if i = 0 ∧ j = 0 then 17179869184 else 0, (congrArg (Le _ _) ?_).mp (.refl _ _), fun t => ⟨⟨fun i hi j hj => ?_, by simp [and_comm]⟩,
      by rw [e]; /-> t : Fin 2  ⊢ Holds z (↑t) (sbOrigin (sbCircuit z)) (sbCell (sbCircuit z)) 0 (4 * (3 * sbCircuit z + 2) + 1) (3 * sbCircuit z + 2) (3 * sbCircuit z + 2) ((fun x i j => if i = 0 ∧ j = 0 then 17179869184 else 0) t) -/ exact (R t).start hn (by omega)⟩⟩
    --> ⊢ (fun t => …) = fun x i j => if i = 0 ∧ j = 0 then 17179869184 else 0
    · ext; /-> x✝² : Fin 2  ⊢ (… • exact z w 0 x✝²) x✝¹ x✝ = if x✝¹ = 0 ∧ x✝ = 0 then 17179869184 else 0 -/ simp [exact, gram, state, dotProduct, mulVec, kron, Pi.single_apply, ← ite_and, and_comm]
    --> t : Fin 2;  i : ℕ;  hi : i < sbDim (3 * sbCircuit z + 2);  j : ℕ
    --> hj : j < sbDim (3 * sbCircuit z + 2)
    --> ⊢ (fun x i j => if i = 0 ∧ j = 0 then 17179869184 else 0) t (sbFlip (3 * sbCircuit z + 2) i) (sbFlip (3 * sbCircuit z + 2) j) = sbSign (3 * sbCircuit z + 2) i * (sbSign (3 * sbCircuit z + 2) j * (fun x i j => if i = 0 ∧ j = 0 then 17179869184 else 0) t i j) ∧ (sbCharge (3 * sbCircuit z + 2) i ≠ sbCharge (3 * sbCircuit z + 2) j → (fun x i j => if i = 0 ∧ j = 0 then 17179869184 else 0) t i j = 0)
    have f := W.2.1.2 (3 * sbCircuit z + 2) (by omega)
    have (i) (hi : i < sbDim (3 * sbCircuit z + 2)) : sbFlip (3 * sbCircuit z + 2) i = 0 ↔ i = 0 :=
      ⟨fun e => by rw [← (f i hi).2.1, e, (W.2.1.1 _ c).1], (· ▸ (W.2.1.1 _ c).1)⟩
    simp only [this, hi, hj]
    --> ⊢ (if i = 0 ∧ j = 0 then 17179869184 else 0) = sbSign (3 * sbCircuit z + 2) i * (sbSign (3 * sbCircuit z + 2) j * …) ∧ (… → (if i = 0 ∧ j = 0 then 17179869184 else 0) = 0)
    split <;> simp [sbSign, W.2.1.1 _ c, *]
  | succ L ih =>
    --> ih : (∀ p < L, sbFollows z w p (sbNode z w p) (sbNode z w (p + 1)) = 1) → Node Sim z (sbNode z w L) fun t => (∏ p ∈ range L, sbScale z (sbNode z w (p + 1)))⁻¹ • exact z w L t
    --> P : ∀ p < L + 1, sbFollows z w p (sbNode z w p) (sbNode z w (p + 1)) = 1
    --> ⊢ Node Sim z (sbNode z w (L + 1)) fun t => (∏ p ∈ range (L + 1), sbScale z (sbNode z w (p + 1)))⁻¹ • exact z w (L + 1) t
    simpa only [exact_succ, prod_range_succ, _root_.mul_inv_rev, mul_smul, step_smul] using (ih fun p h => P p (by omega)).cell D C W K S R c (P L L.lt_succ_self)

lemma Sim.jump {f : ℝ} (h : Node Sim z n fun t => f • exact z w p t) (r : |sbRate z 1| ≤ sbRate z 0) (k) (J : ∀ j < k, sbJumps z w (p + j) n = 1)
    (P : ∀ z t o m e i j, sbChol z t o m e i j = sbPivot z t o m e i j) :
    f * (exact z w (p + k) 0 1 1 - exact z w (p + k) 1 1 1) ≤ jump z n k 0 - jump z n k 1 := by
  obtain ⟨X, a, x⟩ := h
  --> X : Fin 2 → Sq;  a : Le (sbDim (3 * sbCircuit z + 2)) (fun t => f • exact z w p t) X
  --> x : Has z (sbOrigin (sbCircuit z)) (sbCell (sbCircuit z)) n (4 * (3 * sbCircuit z + 2) + 1) (3 * sbCircuit z + 2) X
  have l := (C (3 * sbCircuit z + 2) (by omega)).1
  --> l : 1 < sbDim (3 * sbCircuit z + 2)
  suffices ∃ Z, Le (sbDim (3 * sbCircuit z + 2)) (fun t => f • exact z w (p + k) t) Z ∧ ∀ t : Fin 2, Z t 1 1 = Engine.jump z n k t by
    --> this : ∃ Z, Le (sbDim (3 * sbCircuit z + 2)) (fun t => f • exact z w (p + k) t) Z ∧ ∀ (t : Fin 2), Z t 1 1 = Engine.jump z n k ↑t
    obtain ⟨Z, a, b⟩ := this
    --> Z : Fin 2 → Sq;  a : Le (sbDim (3 * sbCircuit z + 2)) (fun t => f • exact z w (p + k) t) Z
    --> b : ∀ (t : Fin 2), Z t 1 1 = Engine.jump z n k ↑t
    have := (a (-1) (by simp)).diag_nonneg (i := ⟨1, l⟩)
    --> this : 0 ≤ ((fun t => mat (Z t - (fun t => f • exact z w (p + k) t) t)) 0 + -1 • (fun t => mat (Z t - (fun t => f • exact z w (p + k) t) t)) 1) ⟨1, l⟩ ⟨1, l⟩
    simp only [Matrix.add_apply, Matrix.smul_apply, mat, of_apply, Pi.sub_apply, Pi.smul_apply, smul_eq_mul, b, Fin.val_zero, Fin.val_one] at this
    --> this : 0 ≤ Engine.jump z n k 0 - f * exact z w (p + k) 0 1 1 + -1 * (Engine.jump z n k 1 - f * exact z w (p + k) 1 1 1)
    linarith only [this]
  obtain rfl | h := k.eq_zero_or_pos
  --> J : ∀ j < 0, sbJumps z w (p + j) n = 1
  --> ⊢ ∃ Z, Le (sbDim (3 * sbCircuit z + 2)) (fun t => f • exact z w (p + 0) t) Z ∧ ∀ (t : Fin 2), Z t 1 1 = Engine.jump z n 0 ↑t
  · exact ⟨X, a, fun t => by simp [Engine.jump, x.get S c t l l]⟩
  --> h : k > 0
  obtain ⟨e, f1, f2⟩ := of_flag (J 0 h)
  --> e : sbMixed z = n + 2;  f1 : sbFollows z w (p + 0) n (n + 1) = 1
  --> f2 : sbFollows z w (p + 0) (n + 2) (n + 3) = 1
  obtain ⟨X', b, x'⟩ := Sim.cell D C W K S R c ⟨X, .refl _ _, x⟩ f1
  --> X' : Fin 2 → Sq
  --> b : Le (sbDim (3 * sbCircuit z + 2)) (fun t => (sbScale z (n + 1))⁻¹ • step z w (p + 0) t (X t)) X'
  --> x' : Has z (sbOrigin (sbCircuit z)) (sbCell (sbCircuit z)) (n + 1) (4 * (3 * sbCircuit z + 2) + 1) (3 * sbCircuit z + 2) X'
  have d : Node Has z (n + 2) _ := fun t => ⟨(x t).1.mix (x' t).1 .., (x t).2.mix (R t) (Nat.lt_of_succ_lt (of_flag f2).2.2.1) (by omega) e (x' t).2⟩
  --> d : Node Has z (n + 2) fun t i j => 3 * X' t i j - ↑(2 - ↑t) * X t i j
  obtain ⟨Y, g, y⟩ := Sim.cell D C W K S R c ⟨_, .refl _ _, d⟩ f2
  --> Y : Fin 2 → Sq
  --> g : Le (sbDim (3 * sbCircuit z + 2)) (fun t => (sbScale z (n + 3))⁻¹ • step z w (p + 0) t fun i j => 3 * X' t i j - ↑(2 - ↑t) * X t i j) Y
  --> y : Has z (sbOrigin (sbCircuit z)) (sbCell (sbCircuit z)) (n + 3) (4 * (3 * sbCircuit z + 2) + 1) (3 * sbCircuit z + 2) Y
  replace g := g.trans (Has.le S R c (e ▸ d :) (by rwa [e]) (by omega) P)
  --> g : Le (sbDim (3 * sbCircuit z + 2)) … fun t => sbRate z ↑t • fun i j => 3 * X' t i j - ↑(2 - ↑t) * X t i j
  have s := scale_pos z
  --> s : ∀ (n : ℕ), 0 < sbScale z n
  have s' := div_pos (s (n + 1)) three_pos
  --> s' : 0 < sbScale z (n + 1) / 3
  refine ⟨_, Le.jump (T := step z w p) (G := fun j t => f • exact z w (p + j) t) (μ := fun t => sbScale z (n + 1) / 3 * (2 - t : ℕ))
    (ν := fun t => sbScale z (n + 3) * sbRate z t) (D := fun t i j => 3 * X' t i j - (2 - t : ℕ) * X t i j) (fun h => ?_)
    (by simp only [step, Engine.both, legs, kraus_add, kraus_smul, implies_true]) s'.le ?_ ?_
    ((b.smul (fun _ => sbScale z (n + 1)) (abs_of_pos (s _)).le).congr fun t i j => ?_)
    ((g.smul (fun _ => sbScale z (n + 3)) (abs_of_pos (s _)).le).congr fun t i j => ?_) a k fun j hj t => ?_, fun t => ?_⟩
  --> h : Le (sbDim (3 * sbCircuit z + 2)) G✝ X✝
  --> ⊢ Le (sbDim (3 * sbCircuit z + 2)) (fun t => step z w p t (G✝ t)) fun t => step z w p t (X✝ t)
  · exact ((Le.both C (by omega) (by rwa [sbFrom, if_pos (by omega)])).junc C (by omega) (forms_pos D _ _ _ _)).junc C (by omega) (forms_pos D _ _ _ _)
  --> ⊢ |sbScale z (n + 1) / 3 * ↑(2 - ↑1)| ≤ sbScale z (n + 1) / 3 * ↑(2 - ↑0)
  · simp [abs_of_pos s', s']
  --> ⊢ |sbScale z (n + 3) * sbRate z ↑1| ≤ sbScale z (n + 3) * sbRate z ↑0
  · rw [abs_mul, abs_of_pos (s _)]; /-> ⊢ sbScale z (n + 3) * |sbRate z ↑1| ≤ sbScale z (n + 3) * sbRate z ↑0 -/ exact mul_le_mul_of_nonneg_left r (s _).le
  --> t : Fin 2;  i j : ℕ
  --> ⊢ (sbScale z (n + 1) • X' t) i j - (sbScale z (n + 1) • (sbScale z (n + 1))⁻¹ • step z w (p + 0) t (X t)) i j = ((sbScale z (n + 1) / 3 * ↑(2 - ↑t)) • X t + (sbScale z (n + 1) / 3) • fun i j => 3 * X' t i j - ↑(2 - ↑t) * X t i j) i j - step z w p t (X t) i j
  iterate 2 (simp only [Pi.add_apply, Pi.smul_apply, smul_eq_mul, mul_inv_cancel_left₀ (s _).ne', add_zero]; ring1)
  --> j : ℕ;  hj : j < k;  t : Fin 2
  --> ⊢ f • exact z w (p + (j + 1)) t = step z w p t (f • exact z w (p + j) t)
  · have e (k hk) := ((uses D f1 k hk).2 t).2.2.symm.trans ((uses D (of_flag (J j hj)).2.1 k hk).2 t).2.2
    --> e : ∀ k < 2, forms z w (p + 0) k t = forms z w (p + j) k t
    rw [step_smul, ← add_assoc, exact_succ, step, ← e 0 two_pos, ← e 1 one_lt_two]; /-> ⊢ f • Engine.both (3 * sbCircuit z + 2) (legs (3 * sbCircuit z + 1) (forms z w (p + 0) 1 t) (Engine.both (3 * sbCircuit z + 1) (legs (3 * sbCircuit z) (forms z w (p + 0) 0 t) (Engine.both (3 * sbCircuit z) (exact z w (p + j) t))))) = f • step z w p t (exact z w (p + j) t) -/ rfl
  --> t : Fin 2
  --> ⊢ ((sbScale z (n + 1) / 3 * ↑(2 - ↑t)) ^ k • X t + (sbScale z (n + 1) / 3 * ∑ i ∈ range k, (sbScale z (n + 1) / 3 * ↑(2 - ↑t)) ^ i * (sbScale z (n + 3) * sbRate z ↑t) ^ (k - 1 - i)) • fun i j => 3 * X' t i j - ↑(2 - ↑t) * X t i j) 1 1 = Engine.jump z n k ↑t
  · simp only [Engine.jump, x.get S c t l l (· rfl), d.get S c t l l (· rfl), ← sum_mul, Pi.add_apply, Pi.smul_apply, smul_eq_mul, ← mul_assoc]
end

theorem chains (F : StepFacts) (M : ∀ z t o m p, sbMem z t o m p = sbStep z t o m p) (P : ∀ z t o m e i j, sbChol z t o m e i j = sbPivot z t o m e i j)
    (G : Circuits) : Chains := fun z hz w hw => by
  --> ⊢ (form z w 1 * slab (sbCircuit z) (sbWidth w) * (form z w 0 - (words (sbWidth w)).P * form z w 0) * (slab (sbCircuit z) (sbWidth w))ᵀ).trace ≤ 4 * sbValue z w
  obtain ⟨c, l, e, hn, p, r, J⟩ := S.2 z hz w hw
  --> c : sbCircuit z < 2;  l : 0 < sbWidth w;  e : sbNode z w 0 = 0;  hn : 0 < sbNodes z
  --> p : 0 < ↑sbUnit * sbGain (sbCircuit z);  r : |sbRate z 1| ≤ sbRate z 0
  --> J : ∀ p < sbWidth w, if p < sbStop z then sbFollows z w p (sbNode z w p) (sbNode z w (p + 1)) = 1 else sbJumps z w p (sbNode z w (sbStop z)) = 1
  have R (t : Fin 2) : Ran z t (sbOrigin (sbCircuit z)) (sbCell (sbCircuit z)) := by
    have b := F (sbChains + sbCircuit z) (by omega)
    --> b : (if sbChains + sbCircuit z < sbChains then sbRun (sbChains + sbCircuit z) (sbMixed (sbChains + sbCircuit z)) (sbOrigin (sbCircuit (sbChains + sbCircuit z))) (sbCell (sbCircuit (sbChains + sbCircuit z))) else sbCellWired (sbOrigin (sbChains + sbCircuit z - sbChains)) (sbCell (sbChains + sbCircuit z - sbChains))) = 1
    rw [if_neg (by omega), Nat.add_sub_cancel_left] at b
    --> b : sbCellWired (sbOrigin (sbCircuit z)) (sbCell (sbCircuit z)) = 1
    exact ⟨M _ _ _ _, (if_pos hz).symm.trans (F z (by omega)), b, t.2⟩
  have := (sim D C W K S R c e hn (min (sbWidth w) (sbStop z)) fun p h => (if_pos (by omega)).mp (J p (by omega))).jump D C W K S R c r
    (sbWidth w - min (sbWidth w) (sbStop z)) (fun j h => by rw [min_eq_right (by omega)]; exact (if_neg (by omega)).mp (J _ (by omega))) P
  have e (S) : gram (fun p : Word _ × Word _ => state (sbCircuit z) (sbWidth w) p.1 p.2) (kron (output z w) ⊗ₖ S) 1 1 =
      (sbGain (sbCircuit z) ^ sbWidth w) ^ 2 * trace (form z w 1 * slab (sbCircuit z) _ * S * (slab (sbCircuit z) _)ᵀ) := by
    obtain ⟨P, a, b, c⟩ : ∃ P, Pᵀ * kron (output z w) * P = form z w 1 ∧ Pᵀ = P ∧
        of (state (sbCircuit z) _ · · 1) = sbGain (sbCircuit z) ^ sbWidth w • (P * slab (sbCircuit z) _) := by
      unfold output sbOutput
      --> ⊢ ∃ P, (Pᵀ * kron fun p => mat fun h g => if sbCircuit z = 0 then sbPool (sbForm z w 1 (sbWidth w - 1 - p)) (stMir 34 h % 34) (stMir 34 g % 34) else sbPool (sbForm z w 1 p) h g) * P = form z w 1 ∧ …
      simp only [G _ c _ l.ne']
      --> ⊢ ∃ P, … ∧ Pᵀ = P ∧ (of fun x1 x2 => sbGain (sbCircuit z) ^ sbWidth w * slab (sbCircuit z) (sbWidth w) (if sbCircuit z = 0 then mirror x1 else x1) x2) = …
      split
      --> h✝ : sbCircuit z = 0
      --> ⊢ ∃ P, (Pᵀ * kron fun p => mat fun h g => …) * P = form z w 1 ∧ Pᵀ = P ∧ (of fun x1 x2 => sbGain (sbCircuit z) ^ sbWidth w * slab (sbCircuit z) (sbWidth w) (mirror x1) x2) = …
      · refine ⟨Mir _, ?_, Mir_transpose, by rw [Mir, pick_mul]; /-> ⊢ … = sbGain (sbCircuit z) ^ sbWidth w • (slab (sbCircuit z) (sbWidth w)).submatrix mirror id -/ rfl⟩
        --> ⊢ ((Mir (sbWidth w))ᵀ * …) * Mir (sbWidth w) = form z w 1
        rw [Mir_transpose, mul_assoc]
        --> ⊢ Mir (sbWidth w) * ((kron …) * Mir (sbWidth w)) = form z w 1
        exact (congrArg _ ((Mir_mul (form z w 1)).trans (congrArg (· * _) (kron_mirror _))).symm).trans (by simp [← mul_assoc])
      --> h✝ : ¬sbCircuit z = 0
      --> ⊢ ∃ P, (Pᵀ * kron fun p => mat fun h g => sbPool (sbForm z w 1 p) h g) * P = form z w 1 ∧ Pᵀ = P ∧ (of fun x1 x2 => sbGain (sbCircuit z) ^ sbWidth w * slab (sbCircuit z) (sbWidth w) x1 x2) = …
      · exact ⟨1, by rw [transpose_one, one_mul, mul_one]; rfl, transpose_one, by rw [one_mul]; /-> ⊢ … = sbGain (sbCircuit z) ^ sbWidth w • slab (sbCircuit z) (sbWidth w) -/ rfl⟩
    --> P : Matrix (Word (sbWidth w)) (Word (sbWidth w)) ℝ;  a : Pᵀ * kron (output z w) * P = form z w 1
    --> b : Pᵀ = P
    --> c : (of fun x1 x2 => state (sbCircuit z) (sbWidth w) x1 x2 1) = sbGain (sbCircuit z) ^ sbWidth w • (P * slab (sbCircuit z) (sbWidth w))
    have : (form z w 1)ᵀ = form z w 1 := (Pot.pool_sym D _).1.1
    rw [gram_trace, c, ← this, ← a]
    --> ⊢ ((kron (output z w))ᵀ * sbGain (sbCircuit z) ^ sbWidth w • (P * slab (sbCircuit z) (sbWidth w)) * S * (sbGain (sbCircuit z) ^ sbWidth w • (P * slab (sbCircuit z) (sbWidth w)))ᵀ).trace = … * ((Pᵀ * kron (output z w) * P)ᵀ * slab (sbCircuit z) (sbWidth w) * S * (slab (sbCircuit z) (sbWidth w))ᵀ).trace
    simp only [transpose_smul, transpose_mul, b, Matrix.mul_smul, Matrix.smul_mul, trace_smul, smul_eq_mul, sq, mul_assoc, trace_mul_comm P]
  --> e : ∀ (S : Matrix (Word (sbWidth w)) (Word (sbWidth w)) ℝ), gram (fun p => state (sbCircuit z) (sbWidth w) p.1 p.2) (kroneckerMap (fun x1 x2 => x1 * x2) (kron (output z w)) S) 1 1 = (sbGain (sbCircuit z) ^ sbWidth w) ^ 2 * (form z w 1 * slab (sbCircuit z) (sbWidth w) * S * (slab (sbCircuit z) (sbWidth w))ᵀ).trace
  refine le_of_mul_le_mul_left ((of_flag ((of_flag (R 0).2.1).2.2 w hw).1).trans' ?_) (pow_pos (pow_pos p _) 2)
  rw [inv_mul_le_iff₀ (prod_pos fun _ _ => scale_pos ..), Nat.add_sub_cancel' (min_le_left ..)] at this
  --> this : exact z w (sbWidth w) 0 1 1 - exact z w (sbWidth w) 1 1 1 ≤ (∏ i ∈ range (min (sbWidth w) (sbStop z)), sbScale z (sbNode z w (i + 1))) * (jump z (sbNode z w (min (sbWidth w) (sbStop z))) (sbWidth w - min (sbWidth w) (sbStop z)) 0 - jump z (sbNode z w (min (sbWidth w) (sbStop z))) (sbWidth w - min (sbWidth w) (sbStop z)) 1)
  --> ⊢ (long)
  rw [div_mul_eq_mul_div, le_div_iff₀ (by norm_num)]
  refine le_of_eq_of_le ?_ this
  --> ⊢ ((↑sbUnit * sbGain (sbCircuit z)) ^ sbWidth w) ^ 2 * … * 17179869184 = exact z w (sbWidth w) 0 1 1 - exact z w (sbWidth w) 1 1 1
  simp only [gram] at e
  --> e : ∀ (S : …), ((fun x => state (sbCircuit z) (sbWidth w) x.1 x.2 1) ⬝ᵥ kroneckerMap (fun x1 x2 => x1 * x2) (kron (output z w)) S *ᵥ fun x => state (sbCircuit z) (sbWidth w) x.1 x.2 1) = …
  simp only [exact, gram, smul_mulVec, dotProduct_smul, e, input_eq, ← kron_mul, ← words_P, smul_eq_mul, Matrix.mul_sub, Matrix.sub_mul, trace_sub, form]
  ring

/-- For `M` and `N`, use `eq_def` and `same_term`. -/
theorem _root_.Stab.main (B : BoundFacts) (G : GaugeFacts) (F : StepFacts) (M : ∀ z t o m p, sbMem z t o m p = sbStep z t o m p)
    (N : ∀ z t o m e i j, sbChol z t o m e i j = sbPivot z t o m e i j)
    (P : 1 / 10 ^ 9 < Chance.law.real {d | sbGaugeTest d = 1}) (w) (hw : w < 2) :
    Stable (sbWidth w) fun x => ∑ c ∈ range sbTerms, sbWeight w c * nrm (fun p => pool (sbMetric w c p)) (𝕋 _ ^ sbPow c *ᵥ x) :=
  stable D B (chains D C W K S F M N (circuits C G P)) hw

end
end Stab.Engine

end

section -- Perc.Prob


/-! Means over fields of fair coins, and over draws. -/
namespace Perc
noncomputable section
open Finset Function MeasureTheory Measure Chance
open scoped BigOperators

/-- Measurable, with finitely many values. -/
def Sim {Ω α : Type} [MeasurableSpace Ω] (f : Ω → α) : Prop := ∃ g : SimpleFunc Ω α, ⇑g = f

section
variable {Ω Ω' α β γ ι κ : Type} [MeasurableSpace Ω] [MeasurableSpace Ω'] {f : Ω → α}

lemma Sim.const (a : α) : Sim fun _ : Ω => a := ⟨.const _ a, rfl⟩
lemma Sim.bind (hf : Sim f) (g : α → Ω → β) (hg : ∀ a, Sim (g a)) : Sim fun x => g (f x) x := by
  obtain ⟨f, rfl⟩ := hf
  --> f : SimpleFunc Ω α
  choose G e using hg
  --> G : α → SimpleFunc Ω β;  e : ∀ (a : α), ⇑(G a) = g a
  exact ⟨f.bind G, funext fun x => congrFun (e _) x⟩
lemma Sim.map (hf : Sim f) (g : α → β) : Sim fun x => g (f x) := hf.bind _ fun a => .const (g a)
lemma Sim.map₂ {g : Ω → β} (hf : Sim f) (hg : Sim g) (k : α → β → γ) : Sim fun x => k (f x) (g x) :=
  hf.bind _ fun a => hg.map (k a)
lemma Sim.comp (hf : Sim f) {g : Ω' → Ω} (hg : Measurable g) : Sim fun x => f (g x) :=
  let ⟨F, e⟩ := hf
  ⟨F.comp g hg, e ▸ rfl⟩
lemma Sim.int {f : Ω → ℝ} (hf : Sim f) {μ : Measure Ω} [IsFiniteMeasure μ] : Integrable f μ :=
  let ⟨F, e⟩ := hf
  e ▸ F.integrable_of_isFiniteMeasure

lemma Sim.sum [AddCommMonoid α] {f : ℕ → Ω → α} (h : ∀ i, Sim (f i)) (n : ℕ) : Sim fun x => ∑ i ∈ range n, f i x :=
  sum_fn (range n) f ▸ sum_induction f Sim (fun _ _ a b => a.map₂ b (· + ·)) (.const 0) fun i _ => h i
lemma Sim.prod {f : ℕ → Ω → ℝ} {n : ℕ} (h : ∀ i < n, Sim (f i)) : Sim fun x => ∏ i ∈ range n, f i x :=
  prod_fn (range n) f ▸ prod_induction f Sim (fun _ _ a b => a.map₂ b (· * ·)) (.const 1) fun i m => h i (mem_range.1 m)

lemma int_comp {μ : Measure Ω} {ν : Measure Ω'} {g : Ω → Ω'} (h : MeasurePreserving g μ ν) {f : Ω' → ℝ}
    (hf : AEStronglyMeasurable f ν) : ∫ x, f (g x) ∂μ = ∫ y, f y ∂ν := by
  rw [← h.2] at hf ⊢
  --> hf : AEStronglyMeasurable f (Measure.map g μ)
  --> ⊢ ∫ (x : Ω), f (g x) ∂μ = ∫ (y : Ω'), f y ∂Measure.map g μ
  exact (integral_map h.1.aemeasurable hf).symm

variable (μ : Measure Ω) [IsProbabilityMeasure μ]

lemma mp_inj {j : ι → κ} (hj : Injective j) :
    MeasurePreserving (fun (x : κ → Ω) i => x (j i)) (infinitePi fun _ => μ) (infinitePi fun _ => μ) :=
  ⟨by fun_prop, map_infinitePi_infinitePi_of_inj hj⟩

open Classical in
def mix (Q : ι → Prop) (x y : ι → α) (i : ι) : α := if Q i then x i else y i

variable {μ} in
lemma int_mix {f : (ι → Ω) → ℝ} (hf : Integrable f (infinitePi fun _ => μ)) (Q : ι → Prop) (j : ι → ι)
    (hj : ∀ a b, Q a → Q b → j a = j b → a = b) :
    ∫ x, (∫ y, f (mix Q (x ∘ j) y) ∂infinitePi fun _ => μ) ∂(infinitePi fun _ => μ) = ∫ x, f x ∂infinitePi fun _ => μ := by
  have a := (MeasurePreserving.mk (by fun_prop) (infinitePi_map_eval_prod Bool.false_ne_true)).comp
    ⟨(MeasurableEquiv.curry ..).measurable, infinitePi_map_curry fun (_ : Bool) (_ : ι) => μ⟩
  --> a : MeasurePreserving ((fun ω => (ω false, ω true)) ∘ ⇑(MeasurableEquiv.curry Bool ι Ω)) (infinitePi fun p => μ) ((infinitePi fun j => μ).prod (infinitePi fun j => μ))
  have b := mp_inj μ (j := mix Q (false, j ·) (true, ·)) fun a b => by have := hj a b; /-> a b : ι;  this : Q a → Q b → j a = j b → a = b  ⊢ mix Q (fun x => (false, j x)) (fun x => (true, x)) a = mix Q (fun x => (false, j x)) (fun x => (true, x)) b → a = b -/ grind [mix]
  --> b : MeasurePreserving (fun x i => x (mix Q (fun x => (false, j x)) (fun x => (true, x)) i)) (infinitePi fun x => μ) (infinitePi fun x => μ)
  have m : Measurable fun p : (ι → Ω) × (ι → Ω) => mix Q (p.1 ∘ j) p.2 :=
    measurable_pi_lambda _ fun i => by unfold mix Function.comp; /-> i : ι  ⊢ Measurable fun c => if Q i then c.1 (j i) else c.2 i -/ split_ifs <;> fun_prop
  have c : MeasurePreserving _ ((infinitePi fun _ => μ).prod (infinitePi fun _ => μ)) (infinitePi fun _ => μ) := ⟨m, by
    --> ⊢ Measure.map (fun p => mix Q (p.1 ∘ j) p.2) ((infinitePi fun x => μ).prod (infinitePi fun x => μ)) = infinitePi fun x => μ
    conv_rhs => rw [← b.2]
    --> ⊢ … = Measure.map (fun x i => x (mix Q (fun x => (false, j x)) (fun x => (true, x)) i)) (infinitePi fun x => μ)
    rw [← a.2, map_map m a.1]
    --> ⊢ Measure.map ((fun p => mix Q (p.1 ∘ j) p.2) ∘ (fun ω => (ω false, ω true)) ∘ ⇑(MeasurableEquiv.curry Bool ι Ω)) (infinitePi fun p => μ) = …
    congr 1; ext x i; simp only [mix, comp_apply]; /-> x : Bool × ι → Ω;  i : ι  ⊢ (if Q i then (MeasurableEquiv.curry Bool ι Ω) x false (j i) else (MeasurableEquiv.curry Bool ι Ω) x true i) = x (if Q i then (false, j i) else (true, i)) -/ split_ifs <;> rfl⟩
  --> c : MeasurePreserving (fun p => mix Q (p.1 ∘ j) p.2) ((infinitePi fun x => μ).prod (infinitePi fun x => μ)) (infinitePi fun x => μ)
  rw [← int_comp c hf.1]
  --> ⊢ … = ∫ (x : (ι → Ω) × (ι → Ω)), f (mix Q (x.1 ∘ j) x.2) ∂(infinitePi fun x => μ).prod (infinitePi fun x => μ)
  exact (integral_prod _ (c.integrable_comp_of_integrable hf)).symm

end

def coin : Measure Bool := (PMF.uniformOfFintype Bool).toMeasure
instance coin_prob : IsProbabilityMeasure coin := PMF.toMeasure.isProbabilityMeasure _
lemma coin_apply (b : Bool) : coin {b} = 2⁻¹ := by simp [coin]

abbrev P := ℤ × ℤ
abbrev Cfg := P → Bool

def E (f : Cfg → ℝ) : ℝ := ∫ x, f x ∂infinitePi fun _ => coin

lemma cont₂ {Ω α β γ : Type} [TopologicalSpace Ω] [TopologicalSpace α] [TopologicalSpace β] [TopologicalSpace γ]
    [DiscreteTopology α] [DiscreteTopology β] (k : α → β → γ) {f : Ω → α} {g : Ω → β} (hf : Continuous f) (hg : Continuous g) :
    Continuous fun x => k (f x) (g x) := continuous_of_discreteTopology (f := uncurry k).comp₂ hf hg

@[fun_prop] lemma xor_cont {Ω : Type} [TopologicalSpace Ω] {f g : Ω → Bool} (hf : Continuous f) (hg : Continuous g) :
    Continuous fun x => f x ^^ g x := cont₂ _ hf hg

lemma cint {Ω : Type} [TopologicalSpace Ω] [CompactSpace Ω] [MeasurableSpace Ω] [OpensMeasurableSpace Ω] {μ : Measure Ω}
    [IsFiniteMeasure μ] {f : Ω → ℝ} (h : Continuous f) : Integrable f μ :=
  h.integrable_of_hasCompactSupport (.of_compactSpace f)

section
variable {f g : Cfg → ℝ} {F : Cfg → Cfg → ℝ} {x : ℝ}

lemma E_const (x : ℝ) : E (fun _ => x) = x := by simp [E]
lemma E_mul (x : ℝ) : E (fun X => x * f X) = x * E f := integral_const_mul ..
lemma E_add (hf : Continuous f) (hg : Continuous g) : E (fun X => f X + g X) = E f + E g := integral_add (cint hf) (cint hg)
lemma E_sub (hf : Continuous f) (hg : Continuous g) : E (fun X => f X - g X) = E f - E g := integral_sub (cint hf) (cint hg)
lemma E_sum {ι : Type} {f : ι → Cfg → ℝ} (s : Finset ι) (hf : ∀ i, Continuous (f i)) : E (fun X => ∑ i ∈ s, f i X) = ∑ i ∈ s, E (f i) :=
  integral_finsetSum _ fun i _ => cint (hf i)
lemma E_mono (hf : Continuous f) (hg : Continuous g) (h : ∀ X, f X ≤ g X) : E f ≤ E g := integral_mono (cint hf) (cint hg) h
lemma E_le (hf : Continuous f) (h : ∀ X, f X ≤ x) : E f ≤ x := (E_mono hf continuous_const h).trans_eq (E_const x)
lemma E_abs (hf : Continuous f) (hg : Continuous g) (h : ∀ X, |f X - g X| ≤ x) : |E f - E g| ≤ x := by
  rw [abs_sub_le_iff, ← E_sub hf hg, ← E_sub hg hf]
  --> ⊢ (E fun X => f X - g X) ≤ x ∧ (E fun X => g X - f X) ≤ x
  replace h (X) := abs_sub_le_iff.1 (h X)
  --> h : ∀ (X : Cfg), f X - g X ≤ x ∧ g X - f X ≤ x
  exact ⟨E_le (hf.sub hg) fun X => (h X).1, E_le (hg.sub hf) fun X => (h X).2⟩

lemma E_cont (h : Continuous fun p : Cfg × Cfg => F p.1 p.2) : Continuous fun X => E (F X) := by
  simpa only [restrict_univ] using! continuous_parametric_integral_of_continuous (μ := infinitePi fun _ => coin) h isCompact_univ

lemma E_comp (hf : Continuous f) {j : P → P} (hj : Injective j) : E (fun X => f (X ∘ j)) = E f :=
  int_comp (mp_inj coin hj) (cint hf).1

lemma E_mix (hf : Continuous f) (Q : P → Prop) (j : P → P) (hj : ∀ a b, Q a → Q b → j a = j b → a = b) :
    E (fun X => E fun Y => f (mix Q (X ∘ j) Y)) = E f := int_mix (cint hf) Q j hj

lemma E_xor (hf : Continuous f) (Y : Cfg) : E (fun X => f fun z => X z ^^ Y z) = E f := by
  refine int_comp ⟨by fun_prop, (infinitePi_map_pi _ (f := fun z b => b ^^ Y z) fun _ => .of_discrete).trans ?_⟩ (cint hf).1
  --> ⊢ (infinitePi fun i => Measure.map (fun b => b ^^ Y i) coin) = infinitePi fun x => coin
  refine congrArg _ (funext fun z => ext_of_singleton fun b => ?_)
  --> z : P;  b : Bool  ⊢ (Measure.map (fun b => b ^^ Y z) coin) {b} = coin {b}
  rw [map_apply .of_discrete .of_discrete, coin_apply, ← coin_apply (b ^^ Y z)]
  --> ⊢ coin ((fun b => b ^^ Y z) ⁻¹' {b}) = coin {b ^^ Y z}
  congr 1; ext c; /-> c : Bool  ⊢ c ∈ (fun b => b ^^ Y z) ⁻¹' {b} ↔ c ∈ {b ^^ Y z} -/ cases Y z <;> simp

lemma E_flip (hf : Continuous f) : E (fun X => f (!X ·)) = E f := by simpa using E_xor hf fun _ => true

lemma E_update (hf : Continuous f) (a : P) : E (fun X => f (update X a true) + f (update X a false)) = 2 * E f := by
  nth_rw 1 [two_mul, ← E_xor hf (· = a), ← E_add (by fun_prop) hf]
  --> ⊢ (E fun X => f (update X a true) + f (update X a false)) = E fun X => (f fun z => X z ^^ decide (z = a)) + f X
  congr 1; ext X
  --> X : Cfg  ⊢ f (update X a true) + f (update X a false) = (f fun z => X z ^^ decide (z = a)) + f X
  have : (fun z => X z ^^ decide (z = a)) = update X a (!X a) := by ext z; /-> z : P  ⊢ (X z ^^ decide (z = a)) = update X a (!X a) z -/ by_cases h : z = a <;> simp [h]
  rw [this, ← congrArg f (update_eq_self a X)]
  --> ⊢ f (update X a true) + f (update X a false) = f (update X a !X a) + f (update X a (X a))
  cases X a; /-> ⊢ f (update X a true) + f (update X a false) = f (update X a !false) + f (update X a false) -/ exacts [rfl, add_comm ..]

/-- A permutation may be chosen by looking at what it doesn't change. -/
lemma E_select (hf : Continuous f) {π : Cfg → P → P} {s : Cfg → Cfg} (hπ : Continuous fun p : Cfg × Cfg => p.1 ∘ π p.2)
    (hs : Continuous s) (inj : ∀ Y, Injective (π Y)) (a : ∀ Y Z, π Y ∘ π Z = π fun z => Y z ^^ Z z)
    (b : ∀ X Y, s (X ∘ π Y) = s X) : E (fun X => f (X ∘ π (s X))) = E f := by
  have c (F : Cfg → Cfg → ℝ) (h : Continuous fun p : Cfg × Cfg => F p.1 p.2) : E (fun X => E (F X)) = E fun Y => E (F · Y) :=
    integral_integral_swap (cint h)
  have d := hf.comp hπ
  --> d : Continuous (f ∘ fun p => p.1 ∘ π p.2)
  have e := c (fun X Y => f (X ∘ π fun z => Y z ^^ s X z)) (d.comp₂ continuous_fst (by fun_prop))
  --> e : (E fun X => E fun Y => f (X ∘ π fun z => Y z ^^ s X z)) = E fun Y => E fun x => f (x ∘ π fun z => Y z ^^ s x z)
  have p (X) := E_xor (f := fun Y => f (X ∘ π Y)) (d.comp₂ continuous_const continuous_id) (s X)
  --> p : ∀ (X : P → Bool), (E fun X_1 => f (X ∘ π fun z => X_1 z ^^ s X z)) = E fun Y => f (X ∘ π Y)
  have q (Y) := E_comp (f := fun X => f (X ∘ π (s X))) (d.comp₂ continuous_id hs) (inj Y)
  --> q : ∀ (Y : Cfg), (E fun X => f ((X ∘ π Y) ∘ π (s (X ∘ π Y)))) = E fun X => f (X ∘ π (s X))
  simp only [b, Function.comp_assoc, a] at q
  --> q : ∀ (Y : Cfg), (E fun X => f (X ∘ π fun z => Y z ^^ s X z)) = E fun X => f (X ∘ π (s X))
  simpa only [p, q, c (fun X Y => f (X ∘ π Y)) d, E_comp hf (inj _), E_const] using e.symm

lemma E_fin {ι : Type} [Fintype ι] [DecidableEq ι] {j : ι → P} (hj : Injective j) (f : (ι → Bool) → ℝ) :
    E (fun X => f fun i => X (j i)) = 𝔼 c, f c := by
  rw [E, int_comp (mp_inj coin hj) .of_discrete, integral_fintype .of_finite, Fintype.expect_eq_sum_div_card, sum_div]
  --> ⊢ ∑ x, (infinitePi fun x => coin).real {x} • f x = ∑ i, f i / ↑(Fintype.card (ι → Bool))
  simp [Measure.real, coin_apply, inv_mul_eq_div]

end

@[fun_prop] lemma mix_cont {Ω : Type} [TopologicalSpace Ω] (Q : P → Prop) {f g : Ω → Cfg} (hf : Continuous f)
    (hg : Continuous g) : Continuous fun x => mix Q (f x) (g x) :=
  continuous_pi fun z => by unfold mix; /-> ⊢ Continuous fun a => if Q z then f a z else g a z -/ split_ifs <;> fun_prop

def word (r : ℤ) (B : Cfg) : ℕ := Nat.ofBits fun i : Fin 63 => B (r, i)
def rnd (d : Draw) (j : ℕ) : ℕ := randint d j 9223372036854775808

lemma word_lt (r : ℤ) (B : Cfg) : word r B < 2 ^ 63 := Nat.ofBits_lt_two_pow _
lemma word_bit (r : ℤ) (B : Cfg) {i : ℕ} (h : i < 63) : (word r B).testBit i = B (r, i) := by
  rw [word, Nat.testBit_ofBits, dif_pos h]
@[fun_prop] lemma word_cont (r : ℤ) : Continuous (word r) :=
  continuous_of_discreteTopology (f := Nat.ofBits).comp (by fun_prop)

lemma rnd_sim (j : ℕ) : Sim (rnd · j) :=
  ⟨⟨_, fun a => measurable_randint j _ (measurableSet_singleton a),
    (Set.finite_Iio _).subset (Set.range_subset_iff.2 fun d => randint_lt d j (by norm_num))⟩, rfl⟩

def rot (a w : ℕ) : ℕ := (w + a) % 9223372036854775808

lemma rot_zero (d : Draw) (j : ℕ) : rot 0 (rnd d j) = rnd d j := Nat.mod_eq_of_lt (randint_lt d j (by decide))

lemma int_rnd (a j : ℕ) (r : ℤ) (g : ℕ → ℝ) : ∫ d, g (rot a (rnd d j)) ∂law = E fun B => g (word r B) := by
  suffices ∀ n (f : Draw → ℕ), Measurable f → (∀ d, f d < 2 ^ n) → (∀ k < 2 ^ n, law.real {d | f d = k} = 1 / (2 ^ n : ℕ)) →
      ∫ d, g (f d) ∂law = E fun B => g (Nat.ofBits fun i : Fin n => B (r, i)) by
    --> this : ∀ (n : ℕ) (f : Draw → ℕ), Measurable f → (∀ (d : Draw), f d < 2 ^ n) → (∀ k < 2 ^ n, law.real {d | f d = k} = 1 / ↑(2 ^ n)) → ∫ (d : Draw), g (f d) ∂law = E fun B => g (Nat.ofBits fun i => B (r, ↑↑i))
    refine this 63 _ ((measurable_from_nat (f := rot a)).comp (measurable_randint ..)) (fun _ => Nat.mod_lt _ (by decide)) fun k l => ?_
    --> k : ℕ;  l : k < 2 ^ 63  ⊢ law.real {d | rot a (rnd d j) = k} = 1 / ↑(2 ^ 63)
    rw [← law_randint j (Nat.mod_lt (k + 2 ^ 63 - a % 2 ^ 63) (Nat.two_pow_pos 63))]
    --> ⊢ law.real {d | rot a (rnd d j) = k} = law.real {d | randint d j (2 ^ 63) = (k + 2 ^ 63 - a % 2 ^ 63) % 2 ^ 63}
    refine congrArg _ (Set.ext fun d => ?_)
    --> d : Draw
    --> ⊢ d ∈ {d | rot a (rnd d j) = k} ↔ d ∈ {d | randint d j (2 ^ 63) = (k + 2 ^ 63 - a % 2 ^ 63) % 2 ^ 63}
    have := randint_lt d j (Nat.two_pow_pos 63)
    --> this : randint d j (2 ^ 63) < 2 ^ 63
    simp only [Set.mem_ofPred, rot, rnd, Nat.reducePow] at this ⊢; /-> this : randint d j 9223372036854775808 < 9223372036854775808  ⊢ (randint d j 9223372036854775808 + a) % 9223372036854775808 = k ↔ randint d j 9223372036854775808 = (k + 9223372036854775808 - a % 9223372036854775808) % 9223372036854775808 -/ omega
  intro n f m l p
  --> n : ℕ;  f : Draw → ℕ;  m : Measurable f;  l : ∀ (d : Draw), f d < 2 ^ n
  --> p : ∀ k < 2 ^ n, law.real {d | f d = k} = 1 / ↑(2 ^ n)
  let ξ (d) (i : Fin n) := (f d).testBit i
  replace m : Measurable ξ := (measurable_from_nat (f := fun w (i : Fin n) => w.testBit i)).comp m
  have e (d) : Nat.ofBits (ξ d) = f d := by rw [Nat.ofBits_testBit, Nat.mod_eq_of_lt (l d)]
  have s (c) : ξ ⁻¹' {c} = {d | f d = Nat.ofBits c} := Set.ext fun d => ⟨fun h => h ▸ (e d).symm, fun (h : _ = _) => by simp [ξ, h]⟩
  rw [E_fin (fun a b h => Fin.ext (by simpa using h)) fun c => g (Nat.ofBits c)]
  --> ⊢ ∫ (d : Draw), g (f d) ∂law = 𝔼 c, g (Nat.ofBits c)
  simp only [← e]
  --> ⊢ ∫ (d : Draw), g (Nat.ofBits (ξ d)) ∂law = 𝔼 c, g (Nat.ofBits c)
  rw [int_comp (f := fun c => g (Nat.ofBits c)) ⟨m, rfl⟩ .of_discrete, integral_fintype .of_finite,
    Fintype.expect_eq_sum_div_card, sum_div]
  --> ⊢ ∑ x, (Measure.map ξ law).real {x} • g (Nat.ofBits x) = ∑ i, g (Nat.ofBits i) / ↑(Fintype.card (Fin n → Bool))
  simp [map_measureReal_apply m, s, p _ (Nat.ofBits_lt_two_pow _), inv_mul_eq_div]

def Est (p : ℕ → ℕ → ℝ) (a : ℝ) (T : Draw → ℕ) : Prop := Sim T ∧ ∀ s, a ≤ ∫ d, p s (T d) ∂law
def EV (f : Draw → ℝ) (m : ℝ) : Prop := Sim f ∧ (∀ d, 0 ≤ f d) ∧ ∫ d, f d ∂law ≤ Real.exp (-m)

/-- Child `i` has the numbers `3i` and `3i + 1`, and part `i`. -/
def fan (d : Draw) : Draw := fun k => d <| match k with
  | ([i], 0) => ([], 3 * i) | ([i], 1) => ([], 3 * i + 1) | (i :: 0 :: l, n) => (i :: l, n) | k => ([], 3 * Encodable.encode k + 2)

lemma law_fan : MeasurePreserving fan law law := mp_inj _ fun a b => by have := @Encodable.encode_inj _ _ a b; /-> this : Encodable.encode a = Encodable.encode b ↔ a = b  ⊢ ((match a with | ([i], 0) => ([], 3 * i) | ([i], 1) => ([], 3 * i + 1) | (i :: 0 :: l, n) => (i :: l, n) | k => ([], 3 * Encodable.encode k + 2)) = match b with | ([i], 0) => ([], 3 * i) | ([i], 1) => ([], 3 * i + 1) | (i :: 0 :: l, n) => (i :: l, n) | k => ([], 3 * Encodable.encode k + 2)) → a = b -/ grind only

variable {p q : ℕ → ℕ → ℝ} {a b : ℝ} {T : Draw → ℕ} {f g : Draw → ℝ} {τ : Draw → Draw}

lemma int_const (a : ℝ) : ∫ _, a ∂law = a := by simp

lemma Sim.line (s : Sim f) (a b : ℝ) : ∫ d, a + b * f d ∂law = a + b * ∫ d, f d ∂law := by
  rw [integral_add (integrable_const _) (s.int.const_mul _), int_const, integral_const_mul]

lemma Sim.mono {α : Type} {T : Draw → α} (s : Sim T) {f g : α → ℝ} (h : ∀ d, f (T d) ≤ g (T d)) : ∫ d, f (T d) ∂law ≤ ∫ d, g (T d) ∂law :=
  integral_mono (s.map f).int (s.map g).int h

lemma Est.const {x : ℕ} (h : ∀ s, a ≤ p s x) : Est p a fun _ => x := ⟨.const x, fun s => (int_const _).symm ▸ h s⟩

lemma Est.map (h : Est p a T) (f : ℕ → ℕ) (l : ∀ s x, p s x ≤ q s (f x)) : Est q a fun d => f (T d) :=
  ⟨h.1.map f, fun s => (h.2 s).trans (h.1.mono (g := q s ∘ f) fun _ => l ..)⟩

lemma Est.comp (h : Est p a T) (m : MeasurePreserving τ law law) : Est p a fun d => T (τ d) :=
  ⟨h.1.comp m.1, fun s => (h.2 s).trans (int_comp m (h.1.map _).int.1).ge⟩

lemma EV.comp (h : EV f a) (m : MeasurePreserving τ law law) : EV (fun d => f (τ d)) a :=
  ⟨h.1.comp m.1, fun _ => h.2.1 _, (int_comp m h.1.int.1).trans_le h.2.2⟩

lemma Est.words {T : ℕ → ℕ → Draw → ℕ} {G : Cfg → ℝ} (C : Continuous G) (h : ∀ B, Est p (G B) (T (word 0 B) (word 1 B))) (a j k : ℕ) :
    Est p (E G) fun d => T (rot a (rnd d 0)) (rot 0 (rnd d (j + 1))) (part d k) := by
  have S (x y) : Sim (T (rot a x) (rot 0 y)) := by
    simpa only [word, Int.toNat_natCast, Nat.ofBits_testBit, one_ne_zero, if_false] using! (h fun z => (if z.1 = 0 then x + a else y).testBit z.2.toNat).1
  have N {f g : Draw → ℕ} (u : Sim f) (v : Sim g) := u.bind _ fun x => v.bind _ fun y => (S x y).comp (measurable_part k)
  --> N : ∀ {f g : Draw → ℕ}, Sim f → Sim g → Sim fun x => T (rot a (f x)) (rot 0 (g x)) (part x k)
  refine ⟨N (rnd_sim _) (rnd_sim _), fun s => ?_⟩
  --> s : ℕ
  --> ⊢ E G ≤ ∫ (d : Draw), p s ((fun d => T (rot a (rnd d 0)) (rot 0 (rnd d (j + 1))) (part d k)) d) ∂law
  have m {f} (h : Sim f) (Q) := (int_mix (μ := volume) ((N h (rnd_sim (j + 1))).map (p s)).int Q id fun _ _ _ _ => id).symm
  have r (Q d e j) : rnd (mix Q d e) j = mix (Q ⟨[], ·⟩) (rnd d) (rnd e) j := by
    unfold rnd randint uniform mix; split_ifs <;> rfl
  have q (Q d e i) : part (mix Q d e) i = fun k => mix (fun k => Q (i :: k.1, k.2)) (part d i) (part e i) k := rfl
  have h0 := m (rnd_sim 0) (· = ([], 0))
  have h1 (x) := m (.const x) (·.1 = [])
  obtain ⟨I, e⟩ : ∃ I : ℕ → ℕ → ℝ, ∀ x y, ∫ d, p s (T x y d) ∂law = I x y := ⟨_, fun _ _ => rfl⟩
  simp only [← law.eq_1, r, q, mix, Function.comp_id, Prod.mk.injEq, reduceCtorEq, if_true, if_false, and_false, false_and, j.succ_ne_zero,
    int_comp (law_part k) ((S ..).map (p s)).int.1, e] at h0 h1
  simp only [h0, h1, int_rnd 0 _ 1 (I _)]
  have D := cont₂ I (word_cont 0) (word_cont 1)
  --> D : Continuous fun x => I (word 0 x) (word 1 x)
  grw [int_rnd a 0 0 fun x => E fun B => I x (word 1 B), E_mono C D fun B => e .. ▸ (h B).2 s, ← E_mix D (·.1 = 0) id fun _ _ _ _ => id]
  --> ⊢ (E fun X => E fun Y => I (word 0 (mix (fun x => x.1 = 0) (X ∘ id) Y)) (word 1 (mix (fun x => x.1 = 0) (X ∘ id) Y))) ≤ E fun B => E fun B_1 => I (word 0 B) (word 1 B_1)
  simp only [word, mix, if_true, one_ne_zero, if_false, Function.comp_id, le_rfl]

lemma int_parts (n : ℕ) (F : (ℕ → Draw) → ℝ) (s : Sim fun d => F (part d)) :
    ∫ d, F (part d) ∂law = ∫ d, ∫ e, F (mix (n ≤ ·) (fun i => part d (i - n)) (part e)) ∂law ∂law := by
  refine (int_mix s.int (n ≤ ·.1.headI) (.map (.modifyHead (· - n)) id) ?_).symm.trans ?_
  --> ⊢ ∀ (a b : List ℕ × ℕ), n ≤ a.1.headI → n ≤ b.1.headI → Prod.map (List.modifyHead fun x => x - n) id a = Prod.map (List.modifyHead fun x => x - n) id b → a = b
  · rintro ⟨_ | _, _⟩ ⟨_ | _, _⟩ <;> simp +contextual [tsub_left_inj]
  refine congrArg _ (funext fun d => congrArg _ (funext fun e => congrArg F (funext₂ fun i k => ?_)))
  --> ⊢ part (mix (fun x => n ≤ x.1.headI) (d ∘ …) e) i k = mix (fun x => n ≤ x) (fun i => part d (i - n)) (part e) i k
  by_cases h : n ≤ i <;> simp [part, mix, h]

lemma EV.prod {f : ℕ → Draw → ℝ} {m : ℕ → ℝ} (n : ℕ) (h : ∀ i < n, EV (f i) (m i)) :
    EV (fun d => ∏ i ∈ range n, f i (part d i)) (∑ i ∈ range n, m i) := by
  refine ⟨.prod fun i l => (h i l).1.comp (measurable_part i), ?_⟩
  --> ⊢ (∀ (d : Draw), 0 ≤ … d) ∧ ∫ (d : Draw), (fun d => ∏ i ∈ range n, f i (part d i)) d ∂law ≤ Real.exp (-∑ i ∈ range n, m i)
  replace h (i : Fin n) := h i i.2
  --> h : ∀ (i : Fin n), EV (f ↑i) (m ↑i)
  simp only [← sum_neg_distrib, Real.exp_sum, prod_range]
  --> ⊢ (∀ (d : Draw), 0 ≤ ∏ i, f (↑i) (part d ↑i)) ∧ ∫ (d : Draw), ∏ i, f (↑i) (part d ↑i) ∂law ≤ ∏ i, Real.exp (-m ↑i)
  rw [(indep_part.precomp Fin.val_injective).integral_fun_prod_comp (f := fun i : Fin n => f i)
    (fun i => (measurable_part i).aemeasurable) fun i => (h i).1.int.1]
  --> ⊢ … ∧ ∏ i, ∫ (ω : Draw), f (↑i) (part ω ↑i) ∂law ≤ ∏ i, Real.exp (-m ↑i)
  exact ⟨fun d => prod_nonneg fun i _ => (h i).2.1 _, prod_le_prod (fun i _ => integral_nonneg fun _ => (h i).2.1 _) fun i _ => ((h i).comp (law_part i)).2.2⟩

end
end Perc

end

section -- Perc.Flow


/-! Each bond shares 5 tokens between its ends. In an optimal set of plus spins, every site gets `10 - θ` of them. -/
namespace Perc
noncomputable section
open Finset Function

/-- The neighbour of `z` in direction `t = up + 2 * right`. -/
def nb (z : P) (t : ℕ) : P := (z.1 + 2 * (t % 2) - 1, z.2 + t / 2 - t % 2)
def Adj (x y : P) : Prop := ∃ t < 4, nb x t = y

/-- Summed around a cycle, this is twice the signed area. -/
def ar (x y : P) : ℤ := (y.1 - x.1) * (x.2 + y.2)

inductive Walk (R : P → P → Prop) (z : P) : P → ℤ → Prop
  | nil : Walk R z z 0
  | cons {x y a} : R x y → Walk R z y a → Walk R z x (ar x y + a)

open scoped Classical
variable {φ : P → P → ℝ} {θ : P → ℤ} {X : Finset P} {x y : P} {t : ℕ}

lemma nb_nb (z : P) (h : t < 4) : nb (nb z t) (3 - t) = z := by simp only [nb, Prod.ext_iff]; /-> ⊢ z.1 + 2 * (↑t % 2) - 1 + 2 * (↑(3 - t) % 2) - 1 = z.1 ∧ z.2 + ↑t / 2 - ↑t % 2 + ↑(3 - t) / 2 - ↑(3 - t) % 2 = z.2 -/ omega
lemma nb_comm (z : P) (t d : ℕ) : nb (nb z t) d = nb (nb z d) t := by simp only [nb, Prod.ext_iff]; /-> ⊢ z.1 + 2 * (↑t % 2) - 1 + 2 * (↑d % 2) - 1 = z.1 + 2 * (↑d % 2) - 1 + 2 * (↑t % 2) - 1 ∧ z.2 + ↑t / 2 - ↑t % 2 + ↑d / 2 - ↑d % 2 = z.2 + ↑d / 2 - ↑d % 2 + ↑t / 2 - ↑t % 2 -/ omega
lemma Adj.symm : Adj x y → Adj y x := fun ⟨t, h, e⟩ => ⟨3 - t, by omega, e ▸ nb_nb x h⟩

lemma Walk.mono {R Q : P → P → Prop} {a : ℤ} (w : Walk R y x a) (h : ∀ x y, R x y → Q x y) : Walk Q y x a :=
  w.rec .nil fun p _ => .cons (h _ _ p)

lemma sum_adj (X : Finset P) (x : P) {f : P → ℝ} (hf : ∀ y, ¬Adj x y → f y = 0) :
    ∑ y ∈ X, f y = ∑ d ∈ range 4, if nb x d ∈ X then f (nb x d) else 0 := by
  rw [← sum_filter]
  --> ⊢ ∑ y ∈ X, f y = ∑ a ∈ range 4 with nb x a ∈ X, f (nb x a)
  refine (sum_of_injOn (nb x) (fun a _ b _ => ?_) (fun _ h => (mem_filter.1 h).2)
    (fun y hy h => hf y fun ⟨d, hd, e⟩ => h ⟨d, mem_filter.2 ⟨mem_range.2 hd, e ▸ hy⟩, e⟩) fun _ _ => rfl).symm
  --> a : ℕ;  x✝¹ : a ∈ ↑({x_1 ∈ range 4 | nb x x_1 ∈ ↑X});  b : ℕ
  --> x✝ : b ∈ ↑({x_1 ∈ range 4 | nb x x_1 ∈ ↑X})  ⊢ nb x a = nb x b → a = b
  simp only [nb, Prod.ext_iff]; /-> ⊢ x.1 + 2 * (↑a % 2) - 1 = x.1 + 2 * (↑b % 2) - 1 ∧ x.2 + ↑a / 2 - ↑a % 2 = x.2 + ↑b / 2 - ↑b % 2 → a = b -/ omega

def cap (x y : P) : ℝ := if Adj x y then 5 else 0
def upCap (x y : P) : ℤ := if Adj x y ∧ x.1 < y.1 then 5 else 0

/-- `φ x y` is what `x` takes from the bond to `y`. -/
def Flow (φ : P → P → ℝ) : Prop := ∀ x y, 0 ≤ φ x y ∧ φ x y + φ y x = cap x y
def Feas (θ : P → ℤ) (X : Finset P) (φ : P → P → ℝ) : Prop := Flow φ ∧ ∀ x ∈ X, 10 ≤ θ x + ∑ y ∈ X, φ x y
def Pos (X : Finset P) (φ : P → P → ℝ) (x y : P) : Prop := x ∈ X ∧ y ∈ X ∧ 0 < φ x y
def G (θ : P → ℤ) (X : Finset P) : ℤ := ∑ x ∈ X, (θ x - 10 + ∑ y ∈ X, upCap x y)

lemma Flow.add (h : Flow φ) (a : Adj x y) : φ x y + φ y x = 5 := (h x y).2.trans (if_pos a)
lemma Flow.zero (h : Flow φ) (x y : P) (n : ¬Adj x y) : φ x y = 0 :=
  ((add_eq_zero_iff_of_nonneg (h x y).1 (h y x).1).1 ((h x y).2.trans (if_neg n))).1
lemma Flow.le (h : Flow φ) (x y : P) : φ x y ≤ 5 :=
  (le_add_of_nonneg_right (h y x).1).trans ((h x y).2.trans_le ((ite_le_sup ..).trans (by norm_num)))

lemma flow_up : Flow fun x y => upCap x y := fun x y => by
  --> ⊢ 0 ≤ (fun x y => ↑(upCap x y)) x y ∧ (fun x y => ↑(upCap x y)) x y + (fun x y => ↑(upCap x y)) y x = cap x y
  have a : Adj y x ↔ Adj x y := ⟨.symm, .symm⟩
  have b : Adj x y → x.1 ≠ y.1 := by rintro ⟨t, -, rfl⟩; simp only [nb]; /-> t : ℕ;  a : Adj (nb x t) x ↔ Adj x (nb x t)  ⊢ x.1 ≠ x.1 + 2 * (↑t % 2) - 1 -/ omega
  have : 0 ≤ upCap x y ∧ upCap x y + upCap y x = if Adj x y then 5 else 0 := by grind only [upCap]
  exact ⟨Int.cast_nonneg this.1, by simpa [cap] using congrArg (Int.cast (R := ℝ)) this.2⟩

lemma Flow.G (h : Flow φ) (θ : P → ℤ) (X : Finset P) : G θ X = ∑ x ∈ X, (θ x - 10 + ∑ y ∈ X, φ x y) := by
  have e {φ} (h : Flow φ) : 2 * ∑ x ∈ X, ∑ y ∈ X, φ x y = ∑ x ∈ X, ∑ y ∈ X, cap x y := by
    simp only [← (h _ _).2, sum_add_distrib, two_mul]; /-> ⊢ ∑ x ∈ X, ∑ y ∈ X, φ x y + ∑ x ∈ X, ∑ y ∈ X, φ x y = ∑ x ∈ X, ∑ y ∈ X, φ x y + ∑ x ∈ X, ∑ x_1 ∈ X, φ x_1 x -/ exact congrArg _ sum_comm
  rw [Perc.G, sum_add_distrib, sum_add_distrib]; push_cast
  --> ⊢ ∑ x ∈ X, (↑(θ x) - 10) + ∑ x ∈ X, ∑ x_1 ∈ X, ↑(upCap x x_1) = ∑ x ∈ X, (↑(θ x) - 10) + ∑ x ∈ X, ∑ y ∈ X, φ x y
  linarith only [e h, e flow_up]

lemma G_insert (a : Adj y x) (hx : x ∈ X) (hy : y ∉ X) (h : 6 ≤ θ y) : G θ X < G θ (insert y X) := by
  have b := single_le_sum (fun v _ => add_nonneg (flow_up y v).1 (flow_up v y).1) hx
  --> b : (fun x y => ↑(upCap x y)) y x + (fun x y => ↑(upCap x y)) x y ≤ ∑ x ∈ X, ((fun x y => ↑(upCap x y)) y x + (fun x y => ↑(upCap x y)) x y)
  rw [flow_up.add a] at b
  --> b : 5 ≤ ∑ x ∈ X, ((fun x y => ↑(upCap x y)) y x + (fun x y => ↑(upCap x y)) x y)
  have c := (flow_up y y).1
  --> c : 0 ≤ (fun x y => ↑(upCap x y)) y y
  simp only [G, sum_insert hy, sum_add_distrib] at b c ⊢
  --> c : 0 ≤ ↑(upCap y y);  b : 5 ≤ ∑ x ∈ X, ↑(upCap y x) + ∑ x ∈ X, ↑(upCap x y)
  --> ⊢ ∑ x ∈ X, (θ x - 10) + ∑ x ∈ X, ∑ y ∈ X, upCap x y < θ y - 10 + (upCap y y + ∑ y_1 ∈ X, upCap y y_1) + (∑ x ∈ X, (θ x - 10) + (∑ x ∈ X, upCap x y + ∑ x ∈ X, ∑ y ∈ X, upCap x y))
  norm_cast at b c; /-> b : 5 ≤ ∑ x ∈ X, upCap y x + ∑ x ∈ X, upCap x y;  c : 0 ≤ upCap y y -/ omega

lemma load_cont (X : Finset P) (x : P) : Continuous fun φ : P → P → ℝ => ∑ y ∈ X, φ x y :=
  continuous_finsetSum _ fun y _ => continuous_apply_apply x y

lemma isCompact_flow : IsCompact {φ | Flow φ} := by
  refine (isCompact_Icc (a := 0) (b := 5)).of_isClosed_subset ?_ fun φ h => ⟨fun x y => (h x y).1, Flow.le h⟩
  --> ⊢ IsClosed {φ | Flow φ}
  simp only [Flow, Set.ofPred_forall]
  --> ⊢ IsClosed (⋂ i, ⋂ i_1, {x | 0 ≤ x i i_1 ∧ x i i_1 + x i_1 i = cap i i_1})
  exact isClosed_iInter fun x => isClosed_iInter fun y =>
    .and (isClosed_le continuous_const (continuous_apply_apply x y))
      (isClosed_eq ((continuous_apply_apply x y).add (continuous_apply_apply y x)) continuous_const)

def curl (X : Finset P) (φ : P → P → ℝ) : ℝ := ∑ x ∈ X, ∑ y ∈ X, ar x y * φ x y

lemma Flow.push (h : Flow φ) {a : ℤ} (w : Walk (Pos X φ) y x a) {δ : ℝ} (hδ : 0 < δ) :
    ∃ ε φ', 0 < ε ∧ ε < δ ∧ Flow φ' ∧ curl X φ' = curl X φ - ε * (2 * a) ∧
      ∀ z, ∑ v ∈ X, φ' z v = ∑ v ∈ X, φ z v + ε * ((if z = y then 1 else 0) - if z = x then 1 else 0) := by
  obtain ⟨ψ, K, h0, h1, h2, h3⟩ : ∃ ψ K, 0 < K ∧ (∀ x y, 0 ≤ K * φ x y + ψ x y ∧ ψ x y + ψ y x = 0) ∧
      curl X ψ = -(2 * a) ∧ ∀ z, ∑ v ∈ X, ψ z v = (if z = y then 1 else 0) - if z = x then 1 else 0 := by
    induction w with
    --> ⊢ ∃ ψ K, 0 < K ∧ … ∧ curl X ψ = -(2 * ↑0) ∧ ∀ (z : P), ∑ v ∈ X, ψ z v = (if z = y then 1 else 0) - if z = y then 1 else 0
    | nil => exact ⟨0, 1, one_pos, fun x y => by simp [(h x y).1], by simp [curl], by simp⟩
    | @cons x x' a p _ ih =>
      --> x' : P;  p : Pos X φ x x';  a✝ : Walk (Pos X φ) y x' a
      --> ih : ∃ ψ K, 0 < K ∧ (∀ (x y : P), 0 ≤ K * φ x y + ψ x y ∧ ψ x y + ψ y x = 0) ∧ curl X ψ = -(2 * ↑a) ∧ ∀ (z : P), ∑ v ∈ X, ψ z v = (if z = y then 1 else 0) - if z = x' then 1 else 0
      --> ⊢ ∃ ψ K, 0 < K ∧ … ∧ curl X ψ = -(2 * ↑(ar x x' + a)) ∧ …
      obtain ⟨ψ, K, h0, h1, h2, h3⟩ := ih
      --> ψ : P → P → ℝ;  K : ℝ;  h0 : 0 < K;  h1 : ∀ (x y : P), 0 ≤ K * φ x y + ψ x y ∧ ψ x y + ψ y x = 0
      --> h2 : curl X ψ = -(2 * ↑a)
      --> h3 : ∀ (z : P), ∑ v ∈ X, ψ z v = (if z = y then 1 else 0) - if z = x' then 1 else 0
      let e (u v : P) : ℝ := if v = x' then if u = x then 1 else 0 else 0
      have e' (u v) : e v u = if v = x then if u = x' then 1 else 0 else 0 := by grind only
      refine ⟨fun u v => ψ u v + (e v u - e u v), K + 1 / φ x x', add_pos h0 (one_div_pos.2 p.2.2),
        fun u v => ⟨?_, by linarith only [(h1 u v).2]⟩, ?_, fun z => ?_⟩
      --> u v : P  ⊢ 0 ≤ (K + 1 / φ x x') * φ u v + (fun u v => ψ u v + (e v u - e u v)) u v
      · have a : 0 ≤ e v u := by positivity
        have b : e u v ≤ 1 / φ x x' * φ u v := by
          have := mul_nonneg (one_div_pos.2 p.2.2).le (h u v).1
          --> this : 0 ≤ 1 / φ x x' * φ u v
          simp only [e]; split_ifs with a b
          --> a✝¹ : Walk (Pos X φ) y x' a✝²;  h2 : curl X ψ = -(2 * ↑a✝²);  a : v = x';  b : u = x
          --> ⊢ 1 ≤ 1 / φ x x' * φ u v
          exacts [by simp [a, b, p.2.2.ne'], this, this]
        linarith [(h1 u v).1]
      --> ⊢ (curl X fun u v => ψ u v + (e v u - e u v)) = -(2 * ↑(ar x x' + a))
      · unfold curl at h2 ⊢
        --> h2 : ∑ x ∈ X, ∑ y ∈ X, ↑(ar x y) * ψ x y = -(2 * ↑a)
        --> ⊢ ∑ x ∈ X, ∑ y ∈ X, ↑(ar x y) * (fun u v => ψ u v + (e v u - e u v)) x y = -(2 * ↑(ar x x' + a))
        simp only [mul_add, mul_sub, sum_add_distrib, sum_sub_distrib, h2]
        --> ⊢ -(2 * ↑a) + (∑ x ∈ X, ∑ x_1 ∈ X, ↑(ar x x_1) * e x_1 x - ∑ x ∈ X, ∑ x_1 ∈ X, ↑(ar x x_1) * e x x_1) = -(2 * ↑(ar x x' + a))
        rw [sum_comm]
        --> ⊢ -(2 * ↑a) + (∑ y ∈ X, ∑ x ∈ X, ↑(ar x y) * e y x - …) = -(2 * ↑(ar x x' + a))
        simp [e, p.1, p.2.1, ar]; /-> ⊢ -(2 * ↑a) + ((↑x.1 - ↑x'.1) * (↑x'.2 + ↑x.2) - (↑x'.1 - ↑x.1) * (↑x.2 + ↑x'.2)) = -(2 * ((↑x'.1 - ↑x.1) * (↑x.2 + ↑x'.2) + ↑a)) -/ ring
      --> z : P
      --> ⊢ ∑ v ∈ X, (fun u v => ψ u v + (e v u - e u v)) z v = (if z = y then 1 else 0) - if z = x then 1 else 0
      · rw [sum_add_distrib, sum_sub_distrib, h3, sum_congr rfl fun v _ => e' z v]
        --> ⊢ ((if z = y then 1 else 0) - if z = x' then 1 else 0) + ((∑ v ∈ X, if v = x then if z = x' then 1 else 0 else 0) - ∑ x ∈ X, e z x) = …
        simp [e, p.1, p.2.1]
  obtain ⟨ε, e0, e1⟩ := exists_between (lt_min hδ (one_div_pos.2 h0))
  --> ε : ℝ;  e0 : 0 < ε;  e1 : ε < min δ (1 / K)
  rw [lt_min_iff, lt_div_iff₀ h0] at e1
  --> e1 : ε < δ ∧ ε * K < 1
  refine ⟨ε, fun x y => φ x y + ε * ψ x y, e0, e1.1, fun x y => ⟨?_, ?_⟩, ?_, fun z => ?_⟩
  --> w : Walk (Pos X φ) y✝ x✝ a
  --> h3 : ∀ (z : P), ∑ v ∈ X, ψ z v = (if z = y✝ then 1 else 0) - if z = x✝ then 1 else 0
  --> ⊢ 0 ≤ (fun x y => φ x y + ε * ψ x y) x y
  · linarith [mul_nonneg e0.le (h1 x y).1, mul_le_mul_of_nonneg_left e1.2.le (h x y).1]
  --> w : Walk (Pos X φ) y✝ x✝ a
  --> h3 : ∀ (z : P), ∑ v ∈ X, ψ z v = (if z = y✝ then 1 else 0) - if z = x✝ then 1 else 0
  --> ⊢ (fun x y => φ x y + ε * ψ x y) x y + (fun x y => φ x y + ε * ψ x y) y x = cap x y
  · linear_combination (h x y).2 + ε * (h1 x y).2
  --> ⊢ (curl X fun x y => φ x y + ε * ψ x y) = curl X φ - ε * (2 * ↑a)
  · rw [sub_eq_add_neg, ← mul_neg, ← h2]
    --> ⊢ (curl X fun x y => φ x y + ε * ψ x y) = curl X φ + ε * curl X ψ
    simp only [curl, mul_add, sum_add_distrib, mul_sum, mul_left_comm]
  --> z : P  ⊢ ∑ v ∈ X, (fun x y => φ x y + ε * ψ x y) z v = …
  · rw [sum_add_distrib, ← mul_sum, h3]

lemma hall (opt : ∀ Y ⊆ X, G θ Y ≤ G θ X) : ∃ φ, Feas θ X φ := by
  let R (φ : P → P → ℝ) z := θ z - 10 + ∑ y ∈ X, φ z y
  have c : Continuous fun φ => ∑ z ∈ X, R φ z ^ 2 := continuous_finsetSum _ fun z _ => ((load_cont X z).const_add _).pow 2
  obtain ⟨φ, h : Flow φ, m⟩ := isCompact_flow.exists_isMinOn ⟨_, flow_up⟩ c.continuousOn
  --> φ : P → P → ℝ;  h : Flow φ;  m : IsMinOn (fun φ => ∑ z ∈ X, R φ z ^ 2) {φ | Flow φ} φ
  have a (x) (hx : x ∈ X) (y) (hy : y ∈ X) (p : 0 < φ x y) : R φ x ≤ R φ y := by
    by_contra! c
    --> c : R φ y < R φ x  ⊢ False
    obtain ⟨ε, φ', e0, e1, f, -, l⟩ := h.push (X := X) (.cons ⟨hx, hy, p⟩ .nil) (sub_pos.2 c)
    --> ε : ℝ;  φ' : P → P → ℝ;  e0 : 0 < ε;  e1 : ε < R φ x - R φ y;  f : Flow φ'
    --> l : ∀ (z : P), ∑ v ∈ X, φ' z v = ∑ v ∈ X, φ z v + ε * ((if z = y then 1 else 0) - if z = x then 1 else 0)
    have s (z) : R φ' z ^ 2 = R φ z ^ 2 + (if z = y then ε * (ε + 2 * R φ z) else 0) +
        if z = x then ε * (ε - 2 * R φ z) else 0 := by
      simp only [R, l]; split_ifs with a b
      --> a : z = y;  b : z = x
      --> ⊢ (↑(θ z) - 10 + (∑ v ∈ X, φ z v + ε * (1 - 1))) ^ 2 = (↑(θ z) - 10 + ∑ v ∈ X, φ z v) ^ 2 + ε * (ε + 2 * (↑(θ z) - 10 + ∑ v ∈ X, φ z v)) + ε * (ε - 2 * (↑(θ z) - 10 + ∑ v ∈ X, φ z v))
      · exact absurd (b ▸ a ▸ rfl) c.ne
      --> a : z = y;  b : ¬z = x
      --> ⊢ (↑(θ z) - 10 + (∑ v ∈ X, φ z v + ε * (1 - 0))) ^ 2 = (↑(θ z) - 10 + ∑ v ∈ X, φ z v) ^ 2 + ε * (ε + 2 * (↑(θ z) - 10 + ∑ v ∈ X, φ z v)) + 0
      all_goals ring
    have := isMinOn_iff.1 m φ' f
    --> this : ∑ z ∈ X, R φ z ^ 2 ≤ ∑ z ∈ X, R φ' z ^ 2
    simp only [s, sum_add_distrib, sum_ite_eq', hx, hy, if_true] at this
    --> this : ∑ z ∈ X, R φ z ^ 2 ≤ ∑ z ∈ X, R φ z ^ 2 + ε * (ε + 2 * R φ y) + ε * (ε - 2 * R φ x)
    linarith only [this, mul_lt_mul_of_pos_left e1 e0]
  have b := (Int.cast_le (R := ℝ)).2 (opt _ (filter_subset (0 ≤ R φ ·) X))
  --> b : ↑(G θ ({x ∈ X | 0 ≤ R φ x})) ≤ ↑(G θ X)
  replace b := ((h.G ..).trans <| sum_congr (g := R φ) rfl fun x hx => congrArg _ <| sum_filter_of_ne fun y hy n =>
    have hx := mem_filter.1 hx
    hx.2.trans (a x hx.1 y hy ((h x y).1.lt_of_ne' n))).ge.trans b
  --> b : {x ∈ X | 0 ≤ R φ x}.sum (R φ) ≤ ↑(G θ X)
  rw [h.G, sum_filter] at b
  --> b : (∑ a ∈ X, if 0 ≤ R φ a then ↑(θ a) - 10 + ∑ y ∈ X, φ a y else 0) ≤ ∑ x ∈ X, (↑(θ x) - 10 + ∑ y ∈ X, φ x y)
  refine ⟨φ, h, fun x hx => le_of_not_gt fun c => b.not_gt ?_⟩
  --> x : P;  hx : x ∈ X;  c : ↑(θ x) + ∑ y ∈ X, φ x y < 10
  --> ⊢ ∑ x ∈ X, (↑(θ x) - 10 + ∑ y ∈ X, φ x y) < ∑ a ∈ X, if 0 ≤ R φ a then ↑(θ a) - 10 + ∑ y ∈ X, φ a y else 0
  exact (sum_lt_sum (fun _ _ => le_max_right 0 _) ⟨x, hx, lt_max_of_lt_left (by linarith only [c])⟩).trans_eq
    (sum_congr rfl fun _ _ => max_def ..)

/-- The flow that gives least to the sites in `S`, and then turns least. -/
lemma Feas.extreme (h : Feas θ X φ) {S : Finset P} (hS : ∀ z ∈ S, 6 ≤ θ z) (κ : ℝ) :
    ∃ φ, Feas θ X φ ∧ (∀ {x a}, Walk (Pos X φ) x x a → κ * a ≤ 0) ∧
      ∀ {x y v a}, Walk (Pos X φ) y x a → x ∈ S → y ∉ S → v ∈ X → Adj v x → 0 < φ v x := by
  have k : IsCompact {φ | Feas θ X φ} := isCompact_flow.inter_right
      (t := {φ : P → P → ℝ | ∀ x ∈ X, 10 ≤ θ x + ∑ y ∈ X, φ x y}) <| by
    --> ⊢ IsClosed {φ | ∀ x ∈ X, 10 ≤ ↑(θ x) + ∑ y ∈ X, φ x y}
    simp only [Set.ofPred_forall]
    --> ⊢ IsClosed (⋂ i ∈ X, {x | 10 ≤ ↑(θ i) + ∑ y ∈ X, x i y})
    exact isClosed_iInter fun x => isClosed_iInter fun y => isClosed_le continuous_const ((load_cont X x).const_add _)
  let F (φ : P → P → ℝ) := ∑ x ∈ S, ∑ y ∈ X, φ x y
  have cF : Continuous F := continuous_finsetSum _ fun x _ => load_cont X x
  have cc : Continuous (curl X) :=
    continuous_finsetSum _ fun x _ => continuous_finsetSum _ fun y _ => (continuous_apply_apply x y).const_mul _
  obtain ⟨ψ, h2, m1⟩ := k.exists_isMinOn ⟨φ, h⟩ cF.continuousOn
  --> ψ : P → P → ℝ;  h2 : ψ ∈ {φ | Feas θ X φ};  m1 : IsMinOn F {φ | Feas θ X φ} ψ
  obtain ⟨φ, ⟨f : Feas .., l⟩, m2⟩ := (k.inter_right (isClosed_le (g := fun _ => F ψ) cF
    continuous_const)).exists_isMinOn (f := (κ * curl X ·)) ⟨ψ, h2, le_refl (F ψ)⟩ (cc.const_mul κ).continuousOn
  --> h : Feas θ X φ✝;  m2 : IsMinOn (fun x => κ * curl X x) ({φ | Feas θ X φ} ∩ {b | F b ≤ F ψ}) φ
  --> f : Feas θ X φ;  l : φ ∈ {b | F b ≤ F ψ}
  refine ⟨φ, f, fun {x a} w => ?_, fun {x y v a} w hx hy hv n => lt_of_not_ge fun c => ?_⟩ <;>
    obtain ⟨ε, φ', e0, e1, f', e, s⟩ := f.1.push w one_pos
  --> x : P;  a : ℤ;  w : Walk (Pos X φ) x x a;  ε : ℝ;  φ' : P → P → ℝ;  e0 : 0 < ε;  e1 : ε < 1
  --> f' : Flow φ';  e : curl X φ' = curl X φ - ε * (2 * ↑a)
  --> s : ∀ (z : P), ∑ v ∈ X, φ' z v = ∑ v ∈ X, φ z v + ε * ((if z = x then 1 else 0) - if z = x then 1 else 0)
  --> ⊢ κ * ↑a ≤ 0
  · simp only [sub_self, mul_zero, add_zero] at s
    --> s : ∀ (z : P), ∑ v ∈ X, φ' z v = ∑ v ∈ X, φ z v
    have : κ * curl X φ ≤ κ * curl X φ' := m2 (a := φ') ⟨⟨f', by simpa only [s] using f.2⟩, (sum_congr rfl fun z _ => s z).trans_le l⟩
    rw [e] at this
    --> this : κ * curl X φ ≤ κ * (curl X φ - ε * (2 * ↑a))
    exact le_of_mul_le_mul_left (by linarith only [this]) e0
  --> x y v : P;  a : ℤ;  w : Walk (Pos X φ) y x a;  hx : x ∈ S;  hy : y ∉ S;  hv : v ∈ X;  n : Adj v x
  --> c : φ v x ≤ 0;  ε : ℝ;  φ' : P → P → ℝ;  e0 : 0 < ε;  e1 : ε < 1;  f' : Flow φ'
  --> e : curl X φ' = curl X φ - ε * (2 * ↑a)
  --> s : ∀ (z : P), ∑ v ∈ X, φ' z v = ∑ v ∈ X, φ z v + ε * ((if z = y then 1 else 0) - if z = x then 1 else 0)
  --> ⊢ False
  · have : F φ ≤ F φ' := le_trans l <| m1 (a := φ') ⟨f', fun z hz => by
      --> z : P;  hz : z ∈ X  ⊢ 10 ≤ ↑(θ z) + ∑ y ∈ X, φ' z y
      have b : 0 ≤ ε * if z = y then 1 else 0 := by positivity
      rw [s]
      --> ⊢ 10 ≤ ↑(θ z) + (∑ v ∈ X, φ z v + ε * ((if z = y then 1 else 0) - if z = x then 1 else 0))
      by_cases e : z = x
      --> e : z = x
      · have d : (6 : ℝ) ≤ θ x := mod_cast hS x hx
        rw [if_pos e]; subst e
        --> e : curl X φ' = curl X φ - ε * (2 * ↑a);  w : Walk (Pos X φ) y z a;  hx : z ∈ S;  n : Adj v z
        --> c : φ v z ≤ 0
        --> s : ∀ (z_1 : P), ∑ v ∈ X, φ' z_1 v = ∑ v ∈ X, φ z_1 v + ε * ((if z_1 = y then 1 else 0) - if z_1 = z then 1 else 0)
        --> d : 6 ≤ ↑(θ z)  ⊢ 10 ≤ ↑(θ z) + (∑ v ∈ X, φ z v + ε * ((if z = y then 1 else 0) - 1))
        linarith only [b, c, d, e1, f.1.add n, single_le_sum (fun v _ => (f.1 z v).1) hv]
      --> e : ¬z = x
      · rw [if_neg e]; /-> ⊢ 10 ≤ ↑(θ z) + (∑ v ∈ X, φ z v + ε * ((if z = y then 1 else 0) - 0)) -/ linarith only [b, f.2 z hz]⟩
    simp [F, s, sum_add_distrib, ← mul_sum, hx, hy, e0.not_ge] at this

end
end Perc

end

section -- Perc.Energy


/-! The maximal gain when some sites are replaced by walls. -/
namespace Perc
noncomputable section
open Finset Function Problem

/-- The sites in `S` are missing. The edge that reaches `y` in direction `t` has the message `w y t` instead. -/
structure Cut where
  S : P → Prop
  w : P → ℕ → ℕ
  le : ∀ y t, w y t ≤ 5

open scoped Classical

namespace Cut
def add (B T : Cut) : Cut :=
  ⟨fun y => B.S y ∨ T.S y, fun y t => if B.S y then B.w y t else T.w y t, fun y t => by split_ifs <;> apply le⟩
def flip (C : Cut) : Cut := ⟨C.S, fun y t => 5 - C.w y t, fun _ _ => Nat.sub_le ..⟩
def In (C : Cut) (Λ : Finset P) : Prop := ∀ z ∉ Λ, C.S z
def Same (C D : Cut) (y : P) : Prop := (C.S y ↔ D.S y) ∧ ∀ t < 4, C.S y → C.w y t = D.w y t
def Le (C D : Cut) : Prop :=
  ∀ y, ∀ t < 4, C.S y ∨ D.S y → (if C.S y then C.w y t else 5) ≤ if D.S y then D.w y t else 0
def msg (C : Cut) (σ : Cfg) (y : P) (t : ℕ) : ℕ := if C.S y then C.w y t else 5 * (σ y).toNat
def spin (C : Cut) (σ : Cfg) (y : P) : ℤ := if C.S y then 0 else 2 * (σ y).toNat - 1
end Cut

def val (m : ℕ) : ℝ := 2 / 5 * m - 1

def edge (h : Cfg) (C : Cut) (σ : Cfg) (z : P) (t : ℕ) : ℝ :=
  if C.S z then 0 else sign (σ z) * (3 / 5 * sign (h z) +
    if C.S (nb z t) then val (C.w (nb z t) t) else if t % 2 = 1 then sign (σ (nb z t)) else 0)

def Tot (f : P → ℕ → ℝ) (a : ℝ) : Prop := HasSum (fun p : P × Fin 4 => f p.1 p.2) a
def en (h : Cfg) (C : Cut) (σ : Cfg) : ℝ := ∑' p : P × Fin 4, edge h C σ p.1 p.2
def M (h : Cfg) (C : Cut) : ℝ := ⨆ σ, en h C σ

variable {f g : P → ℕ → ℝ} {a b c x : ℝ} {Λ : Finset P} {B B' T T' C D : Cut} {h h' σ : Cfg} {r y z : P} {t d : ℕ}

lemma sign_eq (b : Bool) : sign b = 2 * b.toNat - 1 := by cases b <;> norm_num [sign]
lemma sign_not (b : Bool) : sign (!b) = -sign b := by cases b <;> simp [sign]
lemma abs_sign (b : Bool) : |sign b| = 1 := by cases b <;> simp [sign]
lemma val_sign (b : Bool) : val (5 * b.toNat) = sign b := by cases b <;> norm_num [val, sign]
@[fun_prop] lemma sign_cont : Continuous sign := continuous_of_discreteTopology

lemma tot_sum (h : ∀ z ∉ Λ, ∀ t < 4, f z t = 0) : Tot f (∑ z ∈ Λ, ∑ t ∈ range 4, f z t) := by
  simp only [sum_range, ← sum_product']
  --> ⊢ Tot f (∑ x ∈ Λ ×ˢ univ, f x.1 ↑x.2)
  exact hasSum_sum_of_ne_finset_zero fun p n => h _ (by simpa using n) _ p.2.2

lemma tot_one (r : P) (f : ℕ → ℝ) : Tot (fun z t => if z = r then f t else 0) (∑ t ∈ range 4, f t) := by
  simpa using tot_sum (Λ := {r}) (f := fun z t => if z = r then f t else 0) (by simp +contextual)

def Bond (z y : P) (t d : ℕ) : Prop := t < 4 ∧ d < 4 ∧ t % 2 = 1 ∧ ¬d % 2 = 1 ∧ nb z t = y ∧ nb y d = z ∧ y.1 = z.1 + 1

lemma Tot.le (hf : Tot f a) (hg : Tot g b) (h : ∀ z y t d, Bond z y t d → f z t + f y d ≤ g z t + g y d) : a ≤ b := by
  have n (z) (t : Fin 4) : nb (nb z t) t.rev = z := (congrArg _ (by rw [Fin.val_rev]; omega)).trans (nb_nb z t.2)
  let e := Involutive.toPerm (fun p : P × Fin 4 => (nb p.1 p.2, p.2.rev)) fun p => Prod.ext (n ..) (Fin.rev_rev _)
  suffices a + a ≤ b + b by linarith only [this]
  refine hasSum_le (fun ⟨z, t⟩ => ?_) (hf.add (e.hasSum_iff.2 hf)) (hg.add (e.hasSum_iff.2 hg))
  --> x✝ : P × Fin 4;  z : P;  t : Fin 4
  --> ⊢ f (z, t).1 ↑(z, t).2 + ((fun p => f p.1 ↑p.2) ∘ ⇑e) (z, t) ≤ g (z, t).1 ↑(z, t).2 + ((fun p => g p.1 ↑p.2) ∘ ⇑e) (z, t)
  have := t.val_rev
  --> this : ↑t.rev = 4 - (↑t + 1)
  by_cases o : t.1 % 2 = 1
  --> o : ↑t % 2 = 1
  · exact h z (nb z t) t t.rev ⟨t.2, t.rev.2, o, by omega, rfl, n .., by simp only [nb]; /-> ⊢ z.1 + 2 * (↑↑t % 2) - 1 = z.1 + 1 -/ omega⟩
  --> o : ¬↑t % 2 = 1
  · rw [add_comm, add_comm (g ..)]
    --> ⊢ ((fun p => f p.1 ↑p.2) ∘ ⇑e) (z, t) + f (z, t).1 ↑(z, t).2 ≤ ((fun p => g p.1 ↑p.2) ∘ ⇑e) (z, t) + g (z, t).1 ↑(z, t).2
    exact h (nb z t) z t.rev t ⟨t.rev.2, t.2, by omega, o, n .., rfl, by simp only [nb]; /-> ⊢ z.1 = z.1 + 2 * (↑↑t % 2) - 1 + 1 -/ omega⟩

lemma Tot.eq (hf : Tot f a) (hg : Tot g b) (h : ∀ z y t d, Bond z y t d → f z t + f y d = g z t + g y d) : a = b :=
  (hf.le hg fun _ _ _ _ e => (h _ _ _ _ e).le).antisymm (hg.le hf fun _ _ _ _ e => (h _ _ _ _ e).ge)

lemma Tot.add (hf : Tot f a) (hg : Tot g b) : Tot (fun z t => f z t + g z t) (a + b) := HasSum.add hf hg

lemma sup_spec {f : Cfg → ℝ} (h : Continuous f) : IsGreatest (Set.range f) (⨆ σ, f σ) :=
  (isCompact_range h).isGreatest_sSup (Set.range_nonempty _)

lemma sup_abs {f g : Cfg → ℝ} (hf : IsGreatest (Set.range f) a) (hg : IsGreatest (Set.range g) b)
    (h : ∀ σ, |f σ - g σ| ≤ c) : |a - b| ≤ c := by
  obtain ⟨⟨σ, rfl⟩, p⟩ := hf
  --> σ : Cfg;  p : f σ ∈ upperBounds (Set.range f)  ⊢ |f σ - b| ≤ c
  obtain ⟨⟨τ, rfl⟩, q⟩ := hg
  --> τ : Cfg;  q : g τ ∈ upperBounds (Set.range g)  ⊢ |f σ - g τ| ≤ c
  exact abs_sub_le_iff.2 ⟨(sub_le_sub_left (q ⟨σ, rfl⟩) _).trans (le_of_abs_le (h σ)),
    (sub_le_sub_left (p ⟨τ, rfl⟩) _).trans (abs_sub_le_iff.1 (h τ)).2⟩

lemma Cut.In.sum (i : C.In Λ) (h σ : Cfg) : en h C σ = ∑ z ∈ Λ, ∑ t ∈ range 4, edge h C σ z t :=
  (tot_sum (f := edge h C σ) fun z n _ _ => if_pos (i z n)).tsum_eq

lemma Cut.In.tot (i : C.In Λ) (h σ : Cfg) : Tot (edge h C σ) (en h C σ) :=
  i.sum h σ ▸ tot_sum fun z n _ _ => if_pos (i z n)

lemma Cut.In.spec (i : C.In Λ) (h : Cfg) : IsGreatest (Set.range (en h C)) (M h C) := sup_spec <| by
  --> ⊢ Continuous (en h C)
  rw [funext (i.sum h)]
  --> ⊢ Continuous fun x => ∑ z ∈ Λ, ∑ t ∈ range 4, edge h C x z t
  refine continuous_finsetSum _ fun z _ => continuous_finsetSum _ fun t _ => ?_
  --> z : P;  x✝¹ : z ∈ Λ;  t : ℕ;  x✝ : t ∈ range 4  ⊢ Continuous fun x => edge h C x z t
  unfold edge; /-> ⊢ Continuous fun x => if C.S z then 0 else sign (x z) * (3 / 5 * sign (h z) + if C.S (nb z t) then val (C.w (nb z t) t) else if t % 2 = 1 then sign (x (nb z t)) else 0) -/ split_ifs <;> fun_prop

lemma Cut.In.le (i : C.In Λ) (h σ : Cfg) : en h C σ ≤ M h C := (i.spec h).2 ⟨σ, rfl⟩

lemma M_shift (v : P) (s : ∀ z, C.S z ↔ D.S (z + v))
    (e : ∀ z, ¬C.S z → h z = h' (z + v) ∧ ∀ t < 4, C.S (nb z t) → C.w (nb z t) t = D.w (nb z t + v) t) : M h C = M h' D := by
  rw [M, ← (add_left_injective v).surjective_comp_right.iSup_comp]
  --> ⊢ ⨆ x, en h C (x ∘ fun x => x + v) = M h' D
  refine iSup_congr fun σ => .trans (tsum_congr fun ⟨z, t⟩ => ?_) (((Equiv.addRight v).prodCongr 1).tsum_eq _)
  --> σ : P → Bool;  x✝ : P × Fin 4;  z : P;  t : Fin 4
  --> ⊢ edge h C (σ ∘ fun x => x + v) (z, t).1 ↑(z, t).2 = edge h' D σ ((Equiv.prodCongr (Equiv.addRight v) 1) (z, t)).1 ↑((Equiv.prodCongr (Equiv.addRight v) 1) (z, t)).2
  change edge h C _ z t = edge h' D σ (z + v) t
  --> ⊢ edge h C (σ ∘ fun x => x + v) z ↑t = edge h' D σ (z + v) ↑t
  have n : nb (z + v) t = nb z t + v := by simp only [nb, Prod.add_def, Prod.ext_iff]; /-> ⊢ z.1 + v.1 + 2 * (↑↑t % 2) - 1 = z.1 + 2 * (↑↑t % 2) - 1 + v.1 ∧ z.2 + v.2 + ↑↑t / 2 - ↑↑t % 2 = z.2 + ↑↑t / 2 - ↑↑t % 2 + v.2 -/ omega
  simp only [edge, n, ← s]
  --> ⊢ (if C.S z then 0 else sign ((σ ∘ fun x => x + v) z) * (3 / 5 * sign (h z) + if C.S (nb z ↑t) then val (C.w (nb z ↑t) ↑t) else if ↑t % 2 = 1 then sign ((σ ∘ fun x => x + v) (nb z ↑t)) else 0)) = if C.S z then 0 else sign (σ (z + v)) * (3 / 5 * sign (h' (z + v)) + if C.S (nb z ↑t) then val (D.w (nb z ↑t + v) ↑t) else if ↑t % 2 = 1 then sign (σ (nb z ↑t + v)) else 0)
  refine ite_congr rfl (fun _ => rfl) fun p => ?_
  --> p : ¬C.S z
  --> ⊢ sign ((σ ∘ fun x => x + v) z) * (3 / 5 * sign (h z) + if C.S (nb z ↑t) then val (C.w (nb z ↑t) ↑t) else if ↑t % 2 = 1 then sign ((σ ∘ fun x => x + v) (nb z ↑t)) else 0) = sign (σ (z + v)) * (3 / 5 * sign (h' (z + v)) + if C.S (nb z ↑t) then val (D.w (nb z ↑t + v) ↑t) else if ↑t % 2 = 1 then sign (σ (nb z ↑t + v)) else 0)
  simp +contextual only [(e z p).1, (e z p).2 t t.2, comp_apply]

lemma M_congr (s : ∀ z, C.Same D z) (e : ∀ z, ¬C.S z → h z = h' z) : M h C = M h' D := by
  apply M_shift 0 <;> simp only [add_zero]
  --> ⊢ ∀ (z : P), C.S z ↔ D.S z
  exacts [fun z => (s z).1, fun z n => ⟨e z n, fun t => (s _).2 t⟩]

lemma en_flip (h : Cfg) (C : Cut) (σ : Cfg) : en (!h ·) C.flip (!σ ·) = en h C σ := tsum_congr fun p => by
  --> ⊢ edge (fun x => !h x) C.flip (fun x => !σ x) p.1 ↑p.2 = edge h C σ p.1 ↑p.2
  have e : C.flip.S = C.S := rfl
  have w (y t) : val (C.flip.w y t) = -val (C.w y t) := by simp only [val, Cut.flip, Nat.cast_sub (C.le ..)]; /-> ⊢ 2 / 5 * (↑5 - ↑(C.w y t)) - 1 = -(2 / 5 * ↑(C.w y t) - 1) -/ ring
  simp only [edge, e, w, sign_not]; /-> ⊢ (if C.S p.1 then 0 else -sign (σ p.1) * (3 / 5 * -sign (h p.1) + if C.S (nb p.1 ↑p.2) then -val (C.w (nb p.1 ↑p.2) ↑p.2) else if ↑p.2 % 2 = 1 then -sign (σ (nb p.1 ↑p.2)) else 0)) = if C.S p.1 then 0 else sign (σ p.1) * (3 / 5 * sign (h p.1) + if C.S (nb p.1 ↑p.2) then val (C.w (nb p.1 ↑p.2) ↑p.2) else if ↑p.2 % 2 = 1 then sign (σ (nb p.1 ↑p.2)) else 0) -/ split_ifs <;> ring

lemma M_flip (h : Cfg) (C : Cut) : M (!h ·) C.flip = M h C :=
  (Surjective.iSup_congr (fun σ : Cfg => (!σ ·)) (fun σ => ⟨(!σ ·), by simp⟩) (en_flip h C)).symm

lemma near_eq {α : Type} [TopologicalSpace α] [DiscreteTopology α] {f : Cfg → α} (h : Continuous f) (X : Cfg) :
    ∀ᶠ Y in nhds X, f Y = f X := ((IsLocallyConstant.iff_continuous f).2 h).eventually_eq X

lemma M_cont {C : Cfg → Cut} (i : ∀ X, (C X).In Λ) (e : ∀ X y, ∀ᶠ Y in nhds X, (C Y).Same (C X) y) :
    Continuous fun X => M X (C X) := by
  refine ((IsLocallyConstant.iff_eventually_eq _).2 fun X => ?_).continuous
  --> X : Cfg  ⊢ ∀ᶠ (y : Cfg) in nhds X, M y (C y) = M X (C X)
  filter_upwards [Λ.eventually_all.2 fun z _ => (e X z).and <| (near_eq (continuous_apply z) X).and <|
    Filter.eventually_all.2 fun t : Fin 4 => e X (nb z t)] with Y p
  --> Y : Cfg;  p : ∀ i ∈ Λ, (C Y).Same (C X) i ∧ Y i = X i ∧ ∀ (i_1 : Fin 4), (C Y).Same (C X) (nb i ↑i_1)
  --> ⊢ M Y (C Y) = M X (C X)
  apply M_shift 0 <;> simp only [add_zero] <;> intro z <;> by_cases m : z ∈ Λ
  --> z : P;  m : z ∈ Λ  ⊢ (C Y).S z ↔ (C X).S z
  exacts [(p z m).1.1, iff_of_true (i Y z m) (i X z m), fun _ => ⟨(p z m).2.1, fun t l => ((p z m).2.2 ⟨t, l⟩).2 t l⟩,
    absurd (i Y z m)]

lemma Cut.abs_val (C : Cut) (y : P) (t : ℕ) : |val (C.w y t)| ≤ 1 :=
  have a : (C.w y t : ℝ) ≤ 5 := mod_cast C.le ..
  abs_sub_le_iff.2 ⟨by linarith only [a], sub_le_self _ (by positivity)⟩

lemma abs_edge (h : Cfg) (C : Cut) (σ : Cfg) (z : P) (t : ℕ) : |edge h C σ z t| ≤ 2 := by
  unfold edge; split_ifs
  --> h✝ : C.S z  ⊢ |0| ≤ 2
  · simp
  --> h✝¹ : ¬C.S z;  h✝ : C.S (nb z t)  ⊢ |sign (σ z) * (3 / 5 * sign (h z) + val (C.w (nb z t) t))| ≤ 2
  all_goals grw [abs_mul, abs_add_le]; norm_num [abs_sign]
  --> ⊢ 3 / 5 + |val (C.w (nb z t) t)| ≤ 2
  linarith only [C.abs_val (nb z t) t]

lemma abs_sum_le {α : Type} {s : Finset α} {f : α → ℝ} (h : ∀ i ∈ s, |f i| ≤ c) : |∑ i ∈ s, f i| ≤ #s * c :=
  (abs_sum_le_sum_abs ..).trans ((sum_le_card_nsmul _ _ _ h).trans_eq (nsmul_eq_mul ..))

lemma M_near (i : C.In Λ) (j : D.In Λ) (e : ∀ y ≠ r, C.Same D y) : |M h C - M h D| ≤ 80 := by
  refine sup_abs (i.spec h) (j.spec h) fun σ => ?_
  --> σ : Cfg  ⊢ |en h C σ - en h D σ| ≤ 80
  rw [(HasSum.sub (i.tot h σ) (j.tot h σ)).unique
    (tot_sum (f := fun z t => edge h C σ z t - edge h D σ z t) (Λ := insert r ((range 4).image (nb r))) fun z n t ht => ?_)]
  --> ⊢ |∑ z ∈ insert r (image (nb r) (range 4)), ∑ t ∈ range 4, (edge h C σ z t - edge h D σ z t)| ≤ 80
  · grw [abs_sum_le fun _ _ => abs_sum_le fun _ _ => (abs_sub ..).trans (add_le_add (abs_edge ..) (abs_edge ..)),
      card_insert_le, card_image_le]
    --> ⊢ ↑(#(range 4) + 1) * (↑(#(range 4)) * (2 + 2)) ≤ 80
    norm_num
  --> z : P;  n : z ∉ insert r (image (nb r) (range 4));  t : ℕ;  ht : t < 4
  --> ⊢ edge h C σ z t - edge h D σ z t = 0
  · rw [mem_insert, not_or, mem_image] at n
    --> n : ¬z = r ∧ ¬∃ a ∈ range 4, nb r a = z
    have s := e (nb z t) fun o => n.2 ⟨3 - t, mem_range.2 (by omega), o ▸ nb_nb z ht⟩
    --> s : C.Same D (nb z t)
    simp +contextual only [edge, ← (e z n.1).1, ← s.1, s.2 t ht, sub_self]

lemma Bond.edge (e : Bond z y t d) (h : Cfg) (C : Cut) (σ : Cfg) : edge h C σ z t + edge h C σ y d =
    3 / 5 * (sign (h z) * C.spin σ z + sign (h y) * C.spin σ y) + val (C.msg σ y t) * val (C.msg σ z d) -
      (if C.S y then val (C.w y t) else 0) * if C.S z then val (C.w z d) else 0 := by
  unfold Bond at e
  --> e : t < 4 ∧ d < 4 ∧ t % 2 = 1 ∧ ¬d % 2 = 1 ∧ nb z t = y ∧ nb y d = z ∧ y.1 = z.1 + 1
  simp only [Perc.edge, e, Cut.spin, Cut.msg, if_true, if_false]
  split_ifs <;> push_cast [val_sign, ← sign_eq] <;> ring

lemma M_super {A B : Cut} (a : A.In Λ) (b : B.In Λ) (c : C.In Λ) (d : D.In Λ) (l : C.Le D) (k : ℤ)
    (p : ∀ y, y.1 ≤ k + 1 → A.Same D y ∧ B.Same C y) (q : ∀ y, k < y.1 → A.Same C y ∧ B.Same D y) :
    M h A + M h B ≤ M h C + M h D := by
  obtain ⟨σ, e⟩ := (a.spec h).1
  --> σ : Cfg;  e : en h A σ = M h A
  obtain ⟨τ, e'⟩ := (b.spec h).1
  --> τ : Cfg;  e' : en h B τ = M h B
  have key {A B : Cut} (σ τ y) (s : A.Same C y ∧ B.Same D y) : ∃ u v : Bool,
      C.spin (fun _ => u) y + D.spin (fun _ => v) y = A.spin σ y + B.spin τ y ∧ ∀ t < 4,
      C.msg (fun _ => u) y t = min (A.msg σ y t) (B.msg τ y t) ∧ D.msg (fun _ => v) y t = max (A.msg σ y t) (B.msg τ y t) := by
    simp only [Cut.spin, Cut.msg, s.1.1, s.2.1]
    by_cases o : C.S y ∨ D.S y
    --> o : C.S y ∨ D.S y  ⊢ (long)
    · refine ⟨σ y, τ y, rfl, fun t ht => ?_⟩
      --> t : ℕ;  ht : t < 4
      --> ⊢ (if C.S y then C.w y t else 5 * (σ y).toNat) = min (if C.S y then A.w y t else 5 * (σ y).toNat) (if D.S y then B.w y t else 5 * (τ y).toNat) ∧ (if D.S y then D.w y t else 5 * (τ y).toNat) = max (if C.S y then A.w y t else 5 * (σ y).toNat) (if D.S y then B.w y t else 5 * (τ y).toNat)
      have l := l y t ht o; have := (σ y).toNat_le; have := (τ y).toNat_le
      --> l : (if C.S y then C.w y t else 5) ≤ if D.S y then D.w y t else 0;  this✝ : (σ y).toNat ≤ 1
      --> this : (τ y).toNat ≤ 1
      simp +contextual only [s.1.2 t ht, s.2.2 t ht, s.1.1, s.2.1]
      --> ⊢ … = min (if C.S y then C.w y t else 5 * (σ y).toNat) … ∧ (if D.S y then D.w y t else 5 * (τ y).toNat) = max (if C.S y then C.w y t else 5 * (σ y).toNat) (if D.S y then D.w y t else 5 * (τ y).toNat)
      by_cases u : C.S y <;> by_cases v : D.S y <;> simp only [u, v, if_true, if_false] at l ⊢ <;> omega
    --> o : ¬(C.S y ∨ D.S y)  ⊢ (long)
    · refine ⟨σ y && τ y, σ y || τ y, ?_⟩
      simp only [not_or.1 o, if_false]
      --> ⊢ 2 * ↑(σ y && τ y).toNat - 1 + (2 * ↑(σ y || τ y).toNat - 1) = 2 * ↑(σ y).toNat - 1 + (2 * ↑(τ y).toNat - 1) ∧ ∀ t < 4, 5 * (σ y && τ y).toNat = min (5 * (σ y).toNat) (5 * (τ y).toNat) ∧ 5 * (σ y || τ y).toNat = max (5 * (σ y).toNat) (5 * (τ y).toNat)
      cases σ y <;> cases τ y <;> decide
  --> key : ∀ {A B : Cut} (σ τ : Cfg) (y : P), A.Same C y ∧ B.Same D y → ∃ u v, C.spin (fun x => u) y + D.spin (fun x => v) y = A.spin σ y + B.spin τ y ∧ ∀ t < 4, C.msg (fun x => u) y t = min (A.msg σ y t) (B.msg τ y t) ∧ D.msg (fun x => v) y t = max (A.msg σ y t) (B.msg τ y t)
  choose u v s m using fun y => (lt_or_ge k y.1).elim (fun o => key σ τ y (q y o)) fun o => by
    --> y : P;  o : y.1 ≤ k
    --> ⊢ ∃ u v, C.spin (fun x => u) y + D.spin (fun x => v) y = A.spin σ y + B.spin τ y ∧ ∀ t < 4, C.msg (fun x => u) y t = min (A.msg σ y t) (B.msg τ y t) ∧ D.msg (fun x => v) y t = max (A.msg σ y t) (B.msg τ y t)
    simpa only [add_comm (B.spin ..), min_comm (B.msg ..), max_comm (B.msg ..)] using key τ σ y (p y (by omega)).symm
  --> u v : P → Bool
  --> s : ∀ (y : P), C.spin (fun x => u y) y + D.spin (fun x => v y) y = A.spin σ y + B.spin τ y
  --> m : ∀ (y : P), ∀ t < 4, C.msg (fun x => u y) y t = min (A.msg σ y t) (B.msg τ y t) ∧ D.msg (fun x => v y) y t = max (A.msg σ y t) (B.msg τ y t)
  rw [← e, ← e']
  --> ⊢ en h A σ + en h B τ ≤ M h C + M h D
  refine le_trans (((a.tot h σ).add (b.tot h τ)).le ((c.tot h u).add (d.tot h v)) fun z y t d o => ?_)
    (add_le_add (c.le ..) (d.le ..))
  --> z y : P;  t d : ℕ;  o : Bond z y t d
  --> ⊢ edge h A σ z t + edge h B τ z t + (edge h A σ y d + edge h B τ y d) ≤ edge h C u z t + edge h D v z t + (edge h C u y d + edge h D v y d)
  have s (y) : (C.spin u y + D.spin v y : ℝ) = A.spin σ y + B.spin τ y := mod_cast s y
  have m (y t ht) : C.msg u y t = _ ∧ D.msg v y t = _ := m y t ht
  --> m : ∀ (y : P), ∀ t < 4, C.msg u y t = min (A.msg σ y t) (B.msg τ y t) ∧ D.msg v y t = max (A.msg σ y t) (B.msg τ y t)
  have r (a b c d) : val a * val c + val b * val d ≤ val (min a b) * val (min c d) + val (max a b) * val (max c d) := by
    have w {a b} (h : a ≤ b) : val a ≤ val b := by unfold val; /-> ⊢ 2 / 5 * ↑a - 1 ≤ 2 / 5 * ↑b - 1 -/ gcongr
    rcases le_total a b with p | p <;> rcases le_total c d with q | q <;>
      simp only [p, q, min_eq_left, min_eq_right, max_eq_left, max_eq_right] <;>
      linarith only [mul_add_mul_le_mul_add_mul (w p) (w q)]
  have w {A B : Cut} {y t} (s : A.Same B y) (ht : t < 4) :
      (if A.S y then val (A.w y t) else 0) = if B.S y then val (B.w y t) else 0 :=
    if_ctx_congr s.1 (fun h => congrArg _ (s.2 t ht (s.1.2 h))) fun _ => rfl
  rw [add_add_add_comm, add_add_add_comm (edge h C ..)]
  --> ⊢ edge h A σ z t + edge h A σ y d + (edge h B τ z t + edge h B τ y d) ≤ edge h C u z t + edge h C u y d + (edge h D v z t + edge h D v y d)
  simp only [o.edge]
  obtain ⟨ht, hd, -, -, -, -, o⟩ := o
  --> ht : t < 4;  hd : d < 4;  o : y.1 = z.1 + 1  ⊢ (long)
  rcases (lt_or_ge k z.1).imp (fun o => And.intro (q z o) (q y (by omega)))
    fun o => And.intro (p z (by omega)) (p y (by omega)) with i | i
  --> i : (A.Same C z ∧ B.Same D z) ∧ A.Same C y ∧ B.Same D y  ⊢ (long)
  all_goals
    simp only [m, ht, hd, w i.1.1 hd, w i.1.2 hd, w i.2.1 ht, w i.2.2 ht]
    linear_combination r (A.msg σ y t) (B.msg τ y t) (A.msg σ z d) (B.msg τ z d) - 3 / 5 * (sign (h z) * s z + sign (h y) * s y)

/-- A site whose field agrees with one of its two walls acts as a wall. -/
lemma M_site (i : C.In Λ) (j : D.In Λ) (e : ∀ y ≠ r, C.Same D y) (a : ¬C.S r) (b : D.S r)
    (c : ∀ t < 4, C.S (nb r t) ↔ ¬t % 2 = 1) (d : ∀ t < 4, D.w r t = 5 * (h r).toNat)
    (w : val (C.w (nb r 0) 0) + val (C.w (nb r 2) 2) = x) (o : 0 ≤ sign (h r) * x) : M h C = M h D + (12 / 5 + sign (h r) * x) := by
  have key (σ s) : en h C (update σ r s) = en h D σ + (sign s * (12 / 5 * sign (h r) + x) +
      (sign s - sign (h r)) * (sign (σ (nb r 1)) + sign (σ (nb r 3)))) := by
    rw [(i.tot h _).eq ((j.tot h σ).add (tot_one r fun t => 3 / 5 * sign s * sign (h r) +
      if t % 2 = 1 then (sign s - sign (h r)) * sign (σ (nb r t)) else sign s * val (C.w (nb r t) t)))]
    --> ⊢ en h D σ + ∑ t ∈ range 4, (3 / 5 * sign s * sign (h r) + if t % 2 = 1 then (sign s - sign (h r)) * sign (σ (nb r t)) else sign s * val (C.w (nb r t) t)) = …
    · simp only [sum_range_succ, sum_range_zero, ← w]; norm_num; /-> ⊢ 3 / 5 * sign s * sign (h r) + sign s * val (C.w (nb r 0) 0) + (3 / 5 * sign s * sign (h r) + (sign s - sign (h r)) * sign (σ (nb r 1))) + (3 / 5 * sign s * sign (h r) + sign s * val (C.w (nb r 2) 2)) + (3 / 5 * sign s * sign (h r) + (sign s - sign (h r)) * sign (σ (nb r 3))) = sign s * (12 / 5 * sign (h r) + (val (C.w (nb r 0) 0) + val (C.w (nb r 2) 2))) + … -/ ring
    rintro z y t u ⟨ht, hu, p, q, n, m, o⟩
    --> z y : P;  t u : ℕ;  ht : t < 4;  hu : u < 4;  p : t % 2 = 1;  q : ¬u % 2 = 1;  n : nb z t = y
    --> m : nb y u = z;  o : y.1 = z.1 + 1
    --> ⊢ edge h C (update σ r s) z t + edge h C (update σ r s) y u = (edge h D σ z t + if z = r then 3 / 5 * sign s * sign (h r) + if t % 2 = 1 then (sign s - sign (h r)) * sign (σ (nb r t)) else sign s * val (C.w (nb r t) t) else 0) + (edge h D σ y u + if y = r then 3 / 5 * sign s * sign (h r) + if u % 2 = 1 then (sign s - sign (h r)) * sign (σ (nb r u)) else sign s * val (C.w (nb r u) u) else 0)
    have ne : y ≠ z := by rintro rfl; /-> n : nb y t = y;  m : nb y u = y;  o : y.1 = y.1 + 1  ⊢ False -/ omega
    by_cases hz : z = r
    --> hz : z = r
    · subst hz
      --> e : ∀ (y : P), y ≠ z → C.Same D y;  a : ¬C.S z;  b : D.S z;  c : ∀ t < 4, C.S (nb z t) ↔ ¬t % 2 = 1
      --> d : ∀ t < 4, D.w z t = 5 * (h z).toNat;  w : val (C.w (nb z 0) 0) + val (C.w (nb z 2) 2) = x
      --> o : 0 ≤ sign (h z) * x
      --> ⊢ edge h C (update σ z s) z t + edge h C (update σ z s) y u = (edge h D σ z t + if z = z then 3 / 5 * sign s * sign (h z) + if t % 2 = 1 then (sign s - sign (h z)) * sign (σ (nb z t)) else sign s * val (C.w (nb z t) t) else 0) + (edge h D σ y u + if y = z then 3 / 5 * sign s * sign (h z) + if u % 2 = 1 then (sign s - sign (h z)) * sign (σ (nb z u)) else sign s * val (C.w (nb z u) u) else 0)
      have s := n ▸ c t ht
      --> s : C.S y ↔ ¬t % 2 = 1
      --> ⊢ edge h C (update σ z s✝) z t + edge h C (update σ z s✝) y u = (edge h D σ z t + if z = z then 3 / 5 * sign s✝ * sign (h z) + if t % 2 = 1 then (sign s✝ - sign (h z)) * sign (σ (nb z t)) else sign s✝ * val (C.w (nb z t) t) else 0) + (edge h D σ y u + if y = z then 3 / 5 * sign s✝ * sign (h z) + if u % 2 = 1 then (sign s✝ - sign (h z)) * sign (σ (nb z u)) else sign s✝ * val (C.w (nb z u) u) else 0)
      simp only [edge, a, b, p, q, n, m, ne, ← (e y ne).1, s, d u hu, val_sign, update_apply, not_true, if_true, if_false]; /-> ⊢ sign s✝ * (3 / 5 * sign (h z) + sign (σ y)) + sign (σ y) * (3 / 5 * sign (h y) + 0) = 0 + (3 / 5 * sign s✝ * sign (h z) + (sign s✝ - sign (h z)) * sign (σ y)) + (sign (σ y) * (3 / 5 * sign (h y) + sign (h z)) + 0) -/ ring
    --> hz : ¬z = r
    by_cases hy : y = r
    --> hy : y = r
    · subst hy
      --> e : ∀ (y_1 : P), y_1 ≠ y → C.Same D y_1;  a : ¬C.S y;  b : D.S y
      --> c : ∀ t < 4, C.S (nb y t) ↔ ¬t % 2 = 1;  d : ∀ t < 4, D.w y t = 5 * (h y).toNat
      --> w : val (C.w (nb y 0) 0) + val (C.w (nb y 2) 2) = x;  o : 0 ≤ sign (h y) * x;  hz : ¬z = y
      --> ⊢ edge h C (update σ y s) z t + edge h C (update σ y s) y u = (edge h D σ z t + if z = y then 3 / 5 * sign s * sign (h y) + if t % 2 = 1 then (sign s - sign (h y)) * sign (σ (nb y t)) else sign s * val (C.w (nb y t) t) else 0) + (edge h D σ y u + if y = y then 3 / 5 * sign s * sign (h y) + if u % 2 = 1 then (sign s - sign (h y)) * sign (σ (nb y u)) else sign s * val (C.w (nb y u) u) else 0)
      have s := m ▸ c u hu
      --> s : C.S z ↔ ¬u % 2 = 1
      --> ⊢ edge h C (update σ y s✝) z t + edge h C (update σ y s✝) y u = (edge h D σ z t + if z = y then 3 / 5 * sign s✝ * sign (h y) + if t % 2 = 1 then (sign s✝ - sign (h y)) * sign (σ (nb y t)) else sign s✝ * val (C.w (nb y t) t) else 0) + (edge h D σ y u + if y = y then 3 / 5 * sign s✝ * sign (h y) + if u % 2 = 1 then (sign s✝ - sign (h y)) * sign (σ (nb y u)) else sign s✝ * val (C.w (nb y u) u) else 0)
      simp only [edge, a, b, q, m, hz, ← (e z hz).1, s, update_apply, not_false_iff, if_true, if_false]; /-> ⊢ 0 + sign s✝ * (3 / 5 * sign (h y) + val (C.w z u)) = 0 + 0 + (0 + (3 / 5 * sign s✝ * sign (h y) + sign s✝ * val (C.w z u))) -/ ring
    --> hy : ¬y = r
    simp +contextual only [edge, n, m, hz, hy, ← (e z hz).1, ← (e y hy).1, (e z hz).2 u hu, (e y hy).2 t ht, update_apply,
      if_false, add_zero]
  have sq : sign (h r) * sign (h r) = 1 := by cases h r <;> simp [sign]
  obtain ⟨σ, p⟩ := (i.spec h).1
  --> σ : Cfg;  p : en h C σ = M h C
  obtain ⟨τ, q⟩ := (j.spec h).1
  --> τ : Cfg;  q : en h D τ = M h D
  refine le_antisymm ?_ (le_trans (by rw [key, q]; linarith only [sq]) (i.le h (update τ r (h r))))
  --> ⊢ M h C ≤ M h D + (12 / 5 + sign (h r) * x)
  rw [← p, ← update_eq_self r σ, key]
  --> ⊢ en h D σ + (sign (σ r) * (12 / 5 * sign (h r) + x) + (sign (σ r) - sign (h r)) * (sign (σ (nb r 1)) + sign (σ (nb r 3)))) ≤ M h D + (12 / 5 + sign (h r) * x)
  refine add_le_add (j.le ..) ?_
  --> ⊢ … + … ≤ 12 / 5 + sign (h r) * x
  have u := abs_le.1 (abs_sign (σ (nb r 1))).le
  --> u : -1 ≤ sign (σ (nb r 1)) ∧ sign (σ (nb r 1)) ≤ 1
  have v := abs_le.1 (abs_sign (σ (nb r 3))).le
  --> v : -1 ≤ sign (σ (nb r 3)) ∧ sign (σ (nb r 3)) ≤ 1
  revert o
  --> ⊢ 0 ≤ sign (h r) * x → …
  cases σ r <;> cases h r <;> simp only [show sign true = 1 from rfl, show sign false = -1 from rfl] <;> intro o <;>
    linarith only [o, u, v]

end
end Perc

end

section -- Perc.Box


/-! `value` is the limit for parallelograms of any shape, with any boundary condition. -/
namespace Perc
noncomputable section
open Finset Function Problem Filter Topology
open scoped BigOperators

variable {N m : ℕ} {a c K : ℝ} {j : P → P}

lemma bulk {g : ℕ → ℝ} (hc : 0 ≤ c) (p : ∀ x < N, g x ≤ a + c) (q : ∀ x, m ≤ x → x + m < N → g x ≤ a) :
    ∑ x ∈ range N, g x ≤ N * a + 2 * m * c := by
  grw [sum_le_sum (g := fun x => a + if x ∈ range m ∪ Ico (N - m) N then c else 0) fun x l => ?_]
  --> ⊢ ∑ i ∈ range N, (a + if i ∈ range m ∪ Ico (N - m) N then c else 0) ≤ ↑N * a + 2 * ↑m * c
  · grw [sum_add_distrib, sum_ite_mem, sum_const, sum_const, nsmul_eq_mul, nsmul_eq_mul, inter_subset_right, card_union_le,
      Nat.card_Ico, tsub_tsub_le_tsub_add.trans_eq (by rw [Nat.sub_self, zero_add])]
    --> ⊢ ↑(#(range N)) * a + ↑(#(range m) + m) * c ≤ ↑N * a + 2 * ↑m * c
    simp [two_mul]
  --> x : ℕ;  l : x ∈ range N  ⊢ g x ≤ a + if x ∈ range m ∪ Ico (N - m) N then c else 0
  rw [mem_range] at l
  --> l : x < N
  split_ifs with n
  --> n : x ∈ range m ∪ Ico (N - m) N  ⊢ g x ≤ a + c
  · exact p x l
  --> n : x ∉ range m ∪ Ico (N - m) N  ⊢ g x ≤ a + 0
  · rw [mem_union, mem_range, mem_Ico] at n
    --> n : ¬(x < m ∨ N - m ≤ x ∧ x < N)
    exact (q x (by omega) (by omega)).trans (add_zero a).ge

lemma bulk₂ {g : ℕ → ℕ → ℝ} (hc : 0 ≤ c) (p : ∀ x y, g x y ≤ c) (q : ∀ x y, m ≤ x → x + m < N → m ≤ y → y + m < N → g x y ≤ 0) :
    ∑ x ∈ range N, ∑ y ∈ range N, g x y ≤ 4 * m * c * N :=
  (bulk (c := N * c) (by positivity) (fun x _ => le_add_of_nonneg_of_le (by positivity) (by simpa using sum_le_card_nsmul (range N) _ _ fun y _ => p x y))
    fun x a b => bulk hc (fun y _ => (p x y).trans (zero_add c).ge) fun y => q x y a b).trans_eq (by ring)

lemma line_shift {f : ℤ → ℝ} (hf : ∀ x, |f x| ≤ 5) (t : ℕ) (n : ℤ) :
    |∑ x ∈ range t, f x - ∑ x ∈ range t, f (x + n)| ≤ 10 * n.natAbs := by
  have a (n : ℤ) : |∑ x ∈ range t, f (x + n) - ∑ x ∈ range t, f (x + (n + 1))| ≤ 10 := by
    have := sum_range_sub' (fun x => f (x + n)) t
    --> this : ∑ i ∈ range t, (f (↑i + n) - f (↑(i + 1) + n)) = f (↑0 + n) - f (↑t + n)
    simp only [Nat.cast_succ, add_assoc, add_comm 1 n] at this
    --> this : ∑ x ∈ range t, (f (↑x + n) - f (↑x + (n + 1))) = f (↑0 + n) - f (↑t + n)
    rw [← sum_sub_distrib, this]
    --> ⊢ |f (↑0 + n) - f (↑t + n)| ≤ 10
    exact (abs_sub ..).trans ((add_le_add (hf _) (hf _)).trans (by norm_num))
  induction n with
  --> ⊢ |∑ x ∈ range t, f ↑x - ∑ x ∈ range t, f (↑x + 0)| ≤ 10 * ↑(Int.natAbs 0)
  | zero => simp
  | succ n ih =>
    --> n : ℕ;  ih : |∑ x ∈ range t, f ↑x - ∑ x ∈ range t, f (↑x + ↑n)| ≤ 10 * ↑(↑n).natAbs
    --> ⊢ |∑ x ∈ range t, f ↑x - ∑ x ∈ range t, f (↑x + (↑n + 1))| ≤ 10 * ↑(↑n + 1).natAbs
    refine (abs_sub_le ..).trans ((add_le_add ih (a n)).trans_eq ?_)
    --> ⊢ 10 * ↑(↑n).natAbs + 10 = 10 * ↑(↑n + 1).natAbs
    rw [← mul_add_one]; /-> ⊢ 10 * (↑(↑n).natAbs + 1) = 10 * ↑(↑n + 1).natAbs -/ norm_cast
  | pred n ih =>
    --> n : ℕ;  ih : |∑ x ∈ range t, f ↑x - ∑ x ∈ range t, f (↑x + -↑n)| ≤ 10 * ↑(-↑n).natAbs
    --> ⊢ |∑ x ∈ range t, f ↑x - ∑ x ∈ range t, f (↑x + (-↑n - 1))| ≤ 10 * ↑(-↑n - 1).natAbs
    have := a (-n - 1)
    --> this : |∑ x ∈ range t, f (↑x + (-↑n - 1)) - ∑ x ∈ range t, f (↑x + (-↑n - 1 + 1))| ≤ 10
    rw [sub_add_cancel, abs_sub_comm] at this
    --> this : |∑ x ∈ range t, f (↑x + -↑n) - ∑ x ∈ range t, f (↑x + (-↑n - 1))| ≤ 10
    refine (abs_sub_le ..).trans ((add_le_add ih this).trans_eq ?_)
    --> ⊢ 10 * ↑(-↑n).natAbs + 10 = 10 * ↑(-↑n - 1).natAbs
    rw [← mul_add_one, ← Nat.cast_succ]; congr 2; /-> ⊢ (-↑n).natAbs.succ = (-↑n - 1).natAbs -/ omega

def sq (N : ℕ) (f : P → ℝ) : ℝ := ∑ x ∈ range N ×ˢ range N, f (x.1, x.2)

lemma sq_shift {f : P → ℝ} (hf : ∀ x, |f x| ≤ 5) (N : ℕ) (a : P) :
    sq N f ≤ sq N (fun z => f (z + a)) + 10 * (a.1.natAbs + a.2.natAbs) * N := by
  have b := sum_le_sum (s := range N) fun x _ => le_of_abs_le (line_shift (fun y => hf (x, y)) N a.2)
  --> b : ∑ i ∈ range N, (∑ x ∈ range N, f (↑i, ↑x) - ∑ x ∈ range N, f (↑i, ↑x + a.2)) ≤ ∑ i ∈ range N, 10 * ↑a.2.natAbs
  have c := sum_le_sum (s := range N) fun y _ => le_of_abs_le (line_shift (fun x => hf (x, y + a.2)) N a.1)
  --> c : ∑ i ∈ range N, (∑ x ∈ range N, f (↑x, ↑i + a.2) - ∑ x ∈ range N, f (↑x + a.1, ↑i + a.2)) ≤ ∑ i ∈ range N, 10 * ↑a.1.natAbs
  simp only [← sum_sub_distrib] at c
  --> c : ∑ x ∈ range N, ∑ x_1 ∈ range N, (f (↑x_1, ↑x + a.2) - f (↑x_1 + a.1, ↑x + a.2)) ≤ ∑ i ∈ range N, 10 * ↑a.1.natAbs
  rw [sum_comm] at c
  --> c : ∑ y ∈ range N, ∑ x ∈ range N, (f (↑y, ↑x + a.2) - f (↑y + a.1, ↑x + a.2)) ≤ ∑ i ∈ range N, 10 * ↑a.1.natAbs
  simp only [sum_sub_distrib, sum_const, card_range, nsmul_eq_mul] at b c
  --> b : ∑ x ∈ range N, ∑ x_1 ∈ range N, f (↑x, ↑x_1) - ∑ x ∈ range N, ∑ x_1 ∈ range N, f (↑x, ↑x_1 + a.2) ≤ ↑N * (10 * ↑a.2.natAbs)
  --> c : ∑ x ∈ range N, ∑ x_1 ∈ range N, f (↑x, ↑x_1 + a.2) - ∑ x ∈ range N, ∑ x_1 ∈ range N, f (↑x + a.1, ↑x_1 + a.2) ≤ ↑N * (10 * ↑a.1.natAbs)
  simp only [sq, sum_product, Prod.add_def]
  --> ⊢ ∑ x ∈ range N, ∑ x_1 ∈ range N, f (↑x, ↑x_1) ≤ ∑ x ∈ range N, ∑ x_1 ∈ range N, f (↑x + a.1, ↑x_1 + a.2) + …
  linarith only [b, c]

def fen (h σ : Cfg) (z : P) : ℝ :=
  sign (σ z) * sign (σ (nb z 3)) + sign (σ z) * sign (σ (nb z 1)) + 12 / 5 * (sign (h z) * sign (σ z))

def Mx (j : P → P) (N : ℕ) (h : Cfg) : ℝ := ⨆ σ, sq N fun z => fen h σ (j z)
def Aff (j : P → P) : Prop := ∀ a, ∃ b, ∀ z, j (z + b) = j z + a

lemma abs_fen (h σ : Cfg) (z : P) : |fen h σ z| ≤ 5 := (abs_add_three ..).trans (by norm_num [abs_sign])

lemma Mx_spec (j : P → P) (N : ℕ) (h : Cfg) : IsGreatest (Set.range fun σ => sq N fun z => fen h σ (j z)) (Mx j N h) :=
  sup_spec (continuous_finsetSum _ fun _ _ => by unfold fen; /-> ⊢ Continuous fun σ => (fun z => sign (σ (j z)) * sign (σ (nb (j z) 3)) + sign (σ (j z)) * sign (σ (nb (j z) 1)) + 12 / 5 * (sign (h (j z)) * sign (σ (j z)))) (↑x✝¹.1, ↑x✝¹.2) -/ fun_prop)

lemma Mx_cont (j : P → P) (N : ℕ) : Continuous (Mx j N) :=
  ((IsLocallyConstant.iff_eventually_eq _).2 fun X => ((range N ×ˢ range N).eventually_all.2 fun x _ =>
    near_eq (continuous_apply (j (x.1, x.2))) X).mono fun Y e => iSup_congr fun σ => sum_congr rfl fun x m => by simp only [fen, e x m]).continuous

lemma cover (hj : Aff j) (i : P → P) (n : ℕ) : ∃ K, ∀ N : ℕ, n ^ 2 * E (Mx j N) ≤ N ^ 2 * E (Mx i n) + K * N := by
  choose b e using fun x : ℕ × ℕ => hj (i (x.1, x.2))
  --> b : ℕ × ℕ → P;  e : ∀ (x : ℕ × ℕ) (z : P), j (z + b x) = j z + i (↑x.1, ↑x.2)
  refine ⟨∑ x ∈ range n ×ˢ range n, 10 * ((b x).1.natAbs + (b x).2.natAbs), fun N => ?_⟩
  --> N : ℕ
  --> ⊢ ↑n ^ 2 * E (Mx j N) ≤ ↑N ^ 2 * E (Mx i n) + (∑ x ∈ range n ×ˢ range n, 10 * (↑(b x).1.natAbs + ↑(b x).2.natAbs)) * ↑N
  have s (n : ℕ) (x : ℝ) : n ^ 2 * x = ∑ _ ∈ range n ×ˢ range n, x := by simp [pow_two]
  --> s : ∀ (n : ℕ) (x : ℝ), ↑n ^ 2 * x = ∑ x_1 ∈ range n ×ˢ range n, x
  have c (x : ℕ × ℕ) : Continuous fun h : Cfg => Mx i n (h ∘ (j (x.1, x.2) + ·)) := (Mx_cont i n).comp (Pi.continuous_precomp _)
  have d := continuous_finsetSum (range N ×ˢ range N) fun x _ => c x
  --> d : Continuous fun a => ∑ i_1 ∈ range N ×ˢ range N, Mx i n (a ∘ fun x => j (↑i_1.1, ↑i_1.2) + x)
  rw [s N, ← sum_congr rfl fun (x : ℕ × ℕ) _ => E_comp (Mx_cont i n) (add_right_injective (j (x.1, x.2))), ← E_sum _ c,
    ← E_const (_ * (N : ℝ)), ← E_add d continuous_const, ← E_mul]
  --> ⊢ (E fun X => ↑n ^ 2 * Mx j N X) ≤ E fun X => ∑ i_1 ∈ range N ×ˢ range N, Mx i n (X ∘ fun x => j (↑i_1.1, ↑i_1.2) + x) + …
  refine E_mono ((Mx_cont j N).const_mul _) (d.add_const _) fun h => ?_
  --> h : Cfg
  --> ⊢ ↑n ^ 2 * Mx j N h ≤ ∑ i_1 ∈ range N ×ˢ range N, Mx i n (h ∘ fun x => j (↑i_1.1, ↑i_1.2) + x) + …
  obtain ⟨σ, p⟩ := (Mx_spec j N h).1
  --> σ : Cfg;  p : (fun σ => sq N fun z => fen h σ (j z)) σ = Mx j N h
  grw [s, ← p, sum_le_sum fun x _ => sq_shift (fun z => abs_fen h σ (j z)) N (b x), sum_add_distrib, sum_mul]
  --> ⊢ (∑ x ∈ range n ×ˢ range n, sq N fun z => fen h σ (j (z + b x))) + ∑ x ∈ range n ×ˢ range n, … * ↑N ≤ ∑ i_1 ∈ range N ×ˢ range N, Mx i n (h ∘ fun x => j (↑i_1.1, ↑i_1.2) + x) + ∑ i ∈ range n ×ˢ range n, 10 * (↑(b i).1.natAbs + ↑(b i).2.natAbs) * ↑N
  refine add_le_add (sum_comm.trans_le (sum_le_sum fun x _ => (Mx_spec ..).2 ⟨σ ∘ (j (x.1, x.2) + ·), sum_congr rfl fun y _ => ?_⟩)) le_rfl
  --> x : ℕ × ℕ;  x✝¹ : x ∈ range N ×ˢ range N;  y : ℕ × ℕ;  x✝ : y ∈ range n ×ˢ range n
  --> ⊢ (fun z => fen (h ∘ fun x_1 => j (↑x.1, ↑x.2) + x_1) (σ ∘ fun x_1 => j (↑x.1, ↑x.2) + x_1) (i z)) (↑y.1, ↑y.2) = (fun z => fen h σ (j (z + b y))) (↑x.1, ↑x.2)
  have n (z v t) : nb (z + v) t = z + nb v t := by simp only [nb, Prod.add_def, Prod.ext_iff]; /-> ⊢ z.1 + v.1 + 2 * (↑t % 2) - 1 = z.1 + (v.1 + 2 * (↑t % 2) - 1) ∧ z.2 + v.2 + ↑t / 2 - ↑t % 2 = z.2 + (v.2 + ↑t / 2 - ↑t % 2) -/ omega
  simp only [fen, e, n, comp_apply]

lemma tendsto_small (K : ℝ) : Tendsto (fun N : ℕ => K * N / N ^ 2) atTop (𝓝 0) :=
  (tendsto_const_div_atTop_nhds_zero_nat K).congr fun N => by rw [mul_div_assoc, pow_two, div_self_mul_self']; /-> ⊢ K / ↑N = K * (↑N)⁻¹ -/ rfl

lemma ex_limit : ∃ I, ∀ {j K} {f : ℕ → ℝ}, Aff j → (∀ N, |f N - E (Mx j N)| ≤ K * N) → Tendsto (fun N => f N / N ^ 2) atTop (𝓝 I) := by
  let F j (N : ℕ) := E (Mx j N) / N ^ 2
  have up {j i n b} (hj : Aff j) (l : F i (n + 1) < b) : ∀ᶠ N in atTop, F j (N + 1) < b := by
    obtain ⟨K, h⟩ := cover hj i (n + 1)
    --> K : ℝ;  h : ∀ (N : ℕ), ↑(n + 1) ^ 2 * E (Mx j N) ≤ ↑N ^ 2 * E (Mx i (n + 1)) + K * ↑N
    rw [div_lt_iff₀ (by positivity)] at l
    --> l : E (Mx i (n + 1)) < b * ↑(n + 1) ^ 2
    filter_upwards [((tendsto_add_atTop_iff_nat 1).2 (tendsto_small K)).eventually_lt_const (sub_pos.2 l)] with N e
    --> N : ℕ;  e : K * ↑(N + 1) / ↑(N + 1) ^ 2 < b * ↑(n + 1) ^ 2 - E (Mx i (n + 1))
    rw [div_lt_iff₀ (by positivity)] at e ⊢
    --> e : K * ↑(N + 1) < (b * ↑(n + 1) ^ 2 - E (Mx i (n + 1))) * ↑(N + 1) ^ 2
    --> ⊢ E (Mx j (N + 1)) < b * ↑(N + 1) ^ 2
    exact lt_of_mul_lt_mul_left ((h _).trans_lt (by linarith only [e])) (sq_nonneg _)
  have pos (N) : 0 ≤ F id N := by
    refine div_nonneg (MeasureTheory.integral_nonneg fun h => le_trans (sum_nonneg fun x _ => ?_) ((Mx_spec ..).2 ⟨h, rfl⟩)) (sq_nonneg _)
    --> h : P → Bool;  x : ℕ × ℕ;  x✝ : x ∈ range N ×ˢ range N  ⊢ 0 ≤ (fun z => fen h h (id z)) (↑x.1, ↑x.2)
    have this (a b c) : 0 ≤ sign a * sign b + sign a * sign c + 12 / 5 * (sign a * sign a) := by
      cases a <;> cases b <;> cases c <;> norm_num [sign]
    apply this
  refine ⟨⨅ n, F id (n + 1), fun {j K f} hj h => Tendsto.congr_dist (f₁ := F j) ((tendsto_add_atTop_iff_nat 1).1 <|
    tendsto_order.2 ⟨fun b l => .of_forall fun N => l.trans_le (le_of_not_gt fun l => ?_),
      fun b l => (exists_lt_of_ciInf_lt l).elim fun _ => up hj⟩) (squeeze_zero (fun _ => dist_nonneg) (fun N => ?_) (tendsto_small K))⟩
  --> j : P → P;  K : ℝ;  f : ℕ → ℝ;  hj : Aff j;  h : ∀ (N : ℕ), |f N - E (Mx j N)| ≤ K * ↑N;  b : ℝ
  --> l✝ : b < ⨅ n, F id (n + 1);  N : ℕ;  l : F j (N + 1) < ⨅ n, F id (n + 1)  ⊢ False
  · obtain ⟨n, l⟩ := (up (j := id) (⟨·, fun _ => rfl⟩) l).exists
    --> n : ℕ;  l : F id (n + 1) < ⨅ n, F id (n + 1)
    exact l.not_ge (ciInf_le ⟨0, Set.forall_mem_range.2 fun _ => pos _⟩ n)
  --> j : P → P;  K : ℝ;  f : ℕ → ℝ;  hj : Aff j;  h : ∀ (N : ℕ), |f N - E (Mx j N)| ≤ K * ↑N;  N : ℕ
  --> ⊢ dist (F j N) (f N / ↑N ^ 2) ≤ K * ↑N / ↑N ^ 2
  · grw [dist_comm, Real.dist_eq, ← sub_div, abs_div, abs_sq, h]

/-- `a` is the maximum of a gain that is the usual one, except at the boundary. -/
def Like (j : P → P) (c : ℝ) (N : ℕ) (h : Cfg) (a : ℝ) : Prop :=
  ∃ g : Cfg → ℕ → ℕ → ℝ, IsGreatest (Set.range fun σ => ∑ x ∈ range N, ∑ y ∈ range N, g σ x y) a ∧
    ∀ σ x y, |g σ x y - fen h σ (j (x, y))| ≤ c ∧ (1 ≤ x → x + 1 < N → 1 ≤ y → y + 1 < N → g σ x y = fen h σ (j (x, y)))

lemma Like.abs {h : Cfg} (l : Like j c N h a) (hc : 0 ≤ c) : |a - Mx j N h| ≤ 4 * c * N := by
  obtain ⟨g, p, q⟩ := l
  --> g : Cfg → ℕ → ℕ → ℝ;  p : IsGreatest (Set.range fun σ => ∑ x ∈ range N, ∑ y ∈ range N, g σ x y) a
  --> q : ∀ (σ : Cfg) (x y : ℕ), |g σ x y - fen h σ (j (↑x, ↑y))| ≤ c ∧ (1 ≤ x → x + 1 < N → 1 ≤ y → y + 1 < N → g σ x y = fen h σ (j (↑x, ↑y)))
  refine sup_abs p (Mx_spec ..) fun σ => abs_sub_le_iff.2 ⟨?_, ?_⟩ <;> simp only [sq, sum_product, ← sum_sub_distrib]
  --> σ : Cfg  ⊢ ∑ x ∈ range N, ∑ x_1 ∈ range N, (g σ x x_1 - fen h σ (j (↑x, ↑x_1))) ≤ 4 * c * ↑N
  · exact (bulk₂ hc (fun x y => le_of_abs_le (q σ x y).1) fun x y a b c d => sub_nonpos.2 ((q σ x y).2 a b c d).le).trans (by simp)
  --> σ : Cfg  ⊢ ∑ x ∈ range N, ∑ x_1 ∈ range N, (fen h σ (j (↑x, ↑x_1)) - g σ x x_1) ≤ 4 * c * ↑N
  · exact (bulk₂ hc (fun x y => (abs_sub_le_iff.1 (q σ x y).1).2) fun x y a b c d => sub_nonpos.2 ((q σ x y).2 a b c d).ge).trans (by simp)

lemma sup'_spec {ι : Type} [Fintype ι] [DecidableEq ι] {j : ι → P} (hj : Injective j) {f : (ι → Bool) → ℝ} {g : Cfg → ℝ}
    (e : ∀ σ, f (fun i => σ (j i)) = g σ) : IsGreatest (Set.range g) (univ.sup' univ_nonempty f) := by
  obtain ⟨σ, -, p⟩ := exists_mem_eq_sup' univ_nonempty f
  --> σ : ι → Bool;  p : univ.sup' ⋯ f = f σ
  obtain ⟨σ, rfl⟩ := hj.surjective_comp_right σ
  --> σ : P → Bool;  p : univ.sup' ⋯ f = f ((fun g => g ∘ j) σ)
  exact ⟨⟨σ, (p.trans (e σ)).symm⟩, Set.forall_mem_range.2 fun σ => e σ ▸ le_sup' f (mem_univ _)⟩

theorem tendsto_value {F : ℕ → Cfg → ℝ} (hj : Aff j) (hc : 0 ≤ c) (hF : ∀ N, Continuous (F N))
    (p : ∀ N h, Like j c N h (F N h)) : Tendsto (fun N => E (F N) / N ^ 2) atTop (𝓝 value) := by
  obtain ⟨I, t⟩ := ex_limit
  --> I : ℝ
  --> t : ∀ {j : P → P} {K : ℝ} {f : ℕ → ℝ}, Aff j → (∀ (N : ℕ), |f N - E (Mx j N)| ≤ K * ↑N) → Tendsto (fun N => f N / ↑N ^ 2) atTop (𝓝 I)
  suffices value = I from this ▸ t hj fun N => E_abs (hF N) (Mx_cont ..) fun h => (p N h).abs hc
  let j (z : P) : P := (z.1 + z.2, -z.2)
  refine (t (j := j) (K := 4 * 10) (fun a => ⟨j a, fun z => by simp only [j, Prod.add_def, Prod.ext_iff]; omega⟩) fun N => ?_).limsup_eq
  --> N : ℕ  ⊢ |meanBest N - E (Mx j N)| ≤ 4 * 10 * ↑N
  have inj : Injective fun x : Site N => j (x.1, x.2) := fun a b => by simp only [j, Prod.ext_iff]; /-> a b : Site N  ⊢ ↑↑a.1 + ↑↑a.2 = ↑↑b.1 + ↑↑b.2 ∧ -↑↑a.2 = -↑↑b.2 → a.1 = b.1 ∧ a.2 = b.2 -/ omega
  rw [meanBest, ← Fintype.expect_eq_sum_div_card, ← E_fin inj]
  --> ⊢ |(E fun X => best fun i => X (j (↑↑i.1, ↑↑i.2))) - E (Mx j N)| ≤ 4 * 10 * ↑N
  refine E_abs (continuous_of_discreteTopology.comp' (by fun_prop)) (Mx_cont ..) fun h => Like.abs ?_ (by norm_num)
  --> h : Cfg  ⊢ Like j 10 N h (best fun i => h (j (↑↑i.1, ↑↑i.2)))
  let b (σ : Cfg) (x y u v : ℕ) : ℝ := if u < N ∧ v < N then sign (σ (j (x, y))) * sign (σ (j (u, v))) else 0
  refine ⟨fun σ x y => b σ x y (x + 1) y + b σ x y x (y + 1) + 12 / 5 * (sign (h (j (x, y))) * sign (σ (j (x, y)))),
    sup'_spec inj fun σ => ?_, fun σ x y => ⟨?_, fun _ p _ q => ?_⟩⟩
  --> σ : Cfg
  --> ⊢ (gain (fun i => h (j (↑↑i.1, ↑↑i.2))) fun i => σ (j (↑↑i.1, ↑↑i.2))) = ∑ x ∈ range N, ∑ y ∈ range N, (fun σ x y => b σ x y (x + 1) y + b σ x y x (y + 1) + 12 / 5 * (sign (h (j (↑x, ↑y))) * sign (σ (j (↑x, ↑y))))) σ x y
  · rw [gain, bonds, sum_filter, Fintype.sum_prod_type, mul_sum, ← sum_add_distrib, Fintype.sum_prod_type]
    --> ⊢ ∑ x, ∑ y, ((∑ y_1, if ↑((x, y), y_1).1.1 + 1 = ↑((x, y), y_1).2.1 ∧ ((x, y), y_1).1.2 = ((x, y), y_1).2.2 ∨ ((x, y), y_1).1.1 = ((x, y), y_1).2.1 ∧ ↑((x, y), y_1).1.2 + 1 = ↑((x, y), y_1).2.2 then sign (σ (j (↑↑((x, y), y_1).1.1, ↑↑((x, y), y_1).1.2))) * sign (σ (j (↑↑((x, y), y_1).2.1, ↑↑((x, y), y_1).2.2))) else 0) + 12 / 5 * (sign (h (j (↑↑(x, y).1, ↑↑(x, y).2))) * sign (σ (j (↑↑(x, y).1, ↑↑(x, y).2))))) = …
    simp only [sum_range]
    --> ⊢ ∑ x, ∑ x_1, ((∑ x_2, if ↑x + 1 = ↑x_2.1 ∧ x_1 = x_2.2 ∨ x = x_2.1 ∧ ↑x_1 + 1 = ↑x_2.2 then sign (σ (j (↑↑x, ↑↑x_1))) * sign (σ (j (↑↑x_2.1, ↑↑x_2.2))) else 0) + 12 / 5 * (sign (h (j (↑↑x, ↑↑x_1))) * sign (σ (j (↑↑x, ↑↑x_1))))) = ∑ i, ∑ i_1, (b σ (↑i) (↑i_1) (↑i + 1) ↑i_1 + b σ (↑i) (↑i_1) (↑i) (↑i_1 + 1) + 12 / 5 * (sign (h (j (↑↑i, ↑↑i_1))) * sign (σ (j (↑↑i, ↑↑i_1)))))
    refine sum_congr rfl fun x _ => sum_congr rfl fun y _ => congrArg (· + _) ?_
    --> x : Fin N;  x✝¹ : x ∈ univ;  y : Fin N;  x✝ : y ∈ univ
    --> ⊢ (∑ x_1, if ↑x + 1 = ↑x_1.1 ∧ y = x_1.2 ∨ x = x_1.1 ∧ ↑y + 1 = ↑x_1.2 then sign (σ (j (↑↑x, ↑↑y))) * sign (σ (j (↑↑x_1.1, ↑↑x_1.2))) else 0) = b σ (↑x) (↑y) (↑x + 1) ↑y + b σ (↑x) (↑y) (↑x) (↑y + 1)
    have e (u v) : b σ x y u v = ∑ a ∈ range N ×ˢ range N, if (u, v) = a then sign (σ (j (x, y))) * sign (σ (j (a.1, a.2))) else 0 := by
      simp only [b, sum_ite_eq, mem_product, mem_range]
    simp only [e, ← sum_add_distrib, sum_product, sum_range, Fintype.sum_prod_type, Fin.ext_iff, Prod.mk.injEq]
    --> ⊢ (∑ x_1, ∑ x_2, if ↑x + 1 = ↑x_1 ∧ ↑y = ↑x_2 ∨ ↑x = ↑x_1 ∧ ↑y + 1 = ↑x_2 then sign (σ (j (↑↑x, ↑↑y))) * sign (σ (j (↑↑x_1, ↑↑x_2))) else 0) = ∑ x_1, ∑ x_2, ((if ↑x + 1 = ↑x_1 ∧ ↑y = ↑x_2 then sign (σ (j (↑↑x, ↑↑y))) * sign (σ (j (↑↑x_1, ↑↑x_2))) else 0) + if ↑x = ↑x_1 ∧ ↑y + 1 = ↑x_2 then sign (σ (j (↑↑x, ↑↑y))) * sign (σ (j (↑↑x_1, ↑↑x_2))) else 0)
    refine sum_congr rfl fun u _ => sum_congr rfl fun v _ => ?_
    --> u : Fin N;  x✝¹ : u ∈ univ;  v : Fin N;  x✝ : v ∈ univ
    --> ⊢ (if ↑x + 1 = ↑u ∧ ↑y = ↑v ∨ ↑x = ↑u ∧ ↑y + 1 = ↑v then sign (σ (j (↑↑x, ↑↑y))) * sign (σ (j (↑↑u, ↑↑v))) else 0) = (if ↑x + 1 = ↑u ∧ ↑y = ↑v then sign (σ (j (↑↑x, ↑↑y))) * sign (σ (j (↑↑u, ↑↑v))) else 0) + if ↑x = ↑u ∧ ↑y + 1 = ↑v then sign (σ (j (↑↑x, ↑↑y))) * sign (σ (j (↑↑u, ↑↑v))) else 0
    split_ifs <;> first | omega | simp only [add_zero, zero_add]
  --> σ : Cfg;  x y : ℕ
  --> ⊢ |(fun σ x y => b σ x y (x + 1) y + b σ x y x (y + 1) + 12 / 5 * (sign (h (j (↑x, ↑y))) * sign (σ (j (↑x, ↑y))))) σ x y - fen h σ (j (↑x, ↑y))| ≤ 10
  · have e (u v) : |b σ x y u v| ≤ 1 := by simp only [b]; /-> ⊢ |if u < N ∧ v < N then sign (σ (j (↑x, ↑y))) * sign (σ (j (↑u, ↑v))) else 0| ≤ 1 -/ split_ifs <;> simp [abs_sign]
    grw [abs_sub, abs_fen, abs_add_three, e, e]; /-> ⊢ 1 + 1 + |12 / 5 * (sign (h (j (↑x, ↑y))) * sign (σ (j (↑x, ↑y))))| + 5 ≤ 10 -/ norm_num [abs_sign]
  --> σ : Cfg;  x y : ℕ;  x✝¹ : 1 ≤ x;  p : x + 1 < N;  x✝ : 1 ≤ y;  q : y + 1 < N
  --> ⊢ (fun σ x y => b σ x y (x + 1) y + b σ x y x (y + 1) + 12 / 5 * (sign (h (j (↑x, ↑y))) * sign (σ (j (↑x, ↑y))))) σ x y = fen h σ (j (↑x, ↑y))
  · have e : j ((x + 1 : ℕ), y) = nb (j (x, y)) 3 ∧ j (x, (y + 1 : ℕ)) = nb (j (x, y)) 1 ∧ x < N ∧ y < N := by
      simp only [j, nb, Prod.ext_iff]; /-> ⊢ (↑(x + 1) + ↑y = ↑x + ↑y + 2 * (↑3 % 2) - 1 ∧ -↑y = -↑y + ↑3 / 2 - ↑3 % 2) ∧ (↑x + ↑(y + 1) = ↑x + ↑y + 2 * (↑1 % 2) - 1 ∧ -↑(y + 1) = -↑y + ↑1 / 2 - ↑1 % 2) ∧ x < N ∧ y < N -/ omega
    simp only [b, fen, p, q, e, and_self, if_true]

end
end Perc

end

section -- Perc.Cert


/-! A ground state bounds the cavity messages, from above if `s` and otherwise from below. -/
namespace Perc
noncomputable section
open Finset Function Problem

def Le (s : Bool) (a b : ℕ) : Prop := cond s (a ≤ b) (b ≤ a)
def turn (o : Bool) (t : ℕ) : ℕ := cond o (2 * (t % 2) + 1 - t / 2) (2 + t / 2 - 2 * (t % 2))
def Open (C : Cut) (s : Bool) (μ : P → ℕ → ℕ) (z y : P) : Prop := ¬C.S z ∧ ¬C.S y ∧ ∃ t < 4, nb z t = y ∧ μ y t ≠ cond s 0 5

structure Cert (h : Cfg) (C : Cut) (s o : Bool) (μ : P → ℕ → ℕ) : Prop where
  le : ∀ y t, μ y t ≤ 5
  wall : ∀ {y} t, C.S y → Le s (μ y t) (C.w y t)
  pass : ∀ {y t}, t < 4 → ¬C.S y → Le s (μ y t) (min 5 (12 * (h y).toNat + ∑ d ∈ (range 4).erase (3 - t), μ (nb y d) d - 11))
  cyc : ∀ {z a}, Walk (Open C s μ) z z a → cond o (0 ≤ a) (a ≤ 0)
  twin : ∀ {z t}, t < 4 → ¬C.S z → ¬C.S (nb z t) → ¬C.S (nb z (turn o t)) → ¬C.S (nb (nb z t) (turn o t)) → h z = s →
    h (nb z t) ≠ s → h (nb z (turn o t)) = s ∨ h (nb (nb z t) (turn o t)) ≠ s → μ (nb z t) t = cond s 0 5

open scoped Classical
variable {Λ X : Finset P} {C D : Cut} {h σ : Cfg} {r : P} {t : ℕ} {o : Bool} {μ : P → ℕ → ℕ}

def field (h : Cfg) (C : Cut) (z : P) : ℤ :=
  12 * (h z).toNat - 6 + (∑ t ∈ range 4, if C.S (nb z t) then C.w (nb z t) t else 0 : ℕ)

def take (C : Cut) (X : Finset P) (φ : P → P → ℝ) (z : P) (t : ℕ) : ℝ :=
  if C.S (nb z t) then C.w (nb z t) t else if nb z t ∈ X then φ z (nb z t) else 0

lemma Flow.load {φ : P → P → ℝ} (f : Flow φ) (hX : ∀ z ∈ X, ¬C.S z) (h : Cfg) (z : P) :
    field h C z + ∑ y ∈ X, φ z y = 12 * (h z).toNat - 6 + ∑ t ∈ range 4, take C X φ z t := by
  rw [field, sum_adj X z (f.zero z)]; push_cast
  --> ⊢ ((12 * ↑(h z).toNat - 6 + ∑ x ∈ range 4, if C.S (nb z x) then ↑(C.w (nb z x) x) else 0) + ∑ d ∈ range 4, if nb z d ∈ X then φ z (nb z d) else 0) = …
  rw [add_assoc, ← sum_add_distrib]
  --> ⊢ 12 * ↑(h z).toNat - 6 + ∑ x ∈ range 4, ((if C.S (nb z x) then ↑(C.w (nb z x) x) else 0) + if nb z x ∈ X then φ z (nb z x) else 0) = …
  refine congrArg _ (sum_congr rfl fun t _ => ?_)
  --> t : ℕ;  x✝ : t ∈ range 4
  --> ⊢ ((if C.S (nb z t) then ↑(C.w (nb z t) t) else 0) + if nb z t ∈ X then φ z (nb z t) else 0) = take C X φ z t
  by_cases s : C.S (nb z t)
  --> s : C.S (nb z t)
  · simp only [take, s, if_true, if_neg (hX _ · s), add_zero]
  --> s : ¬C.S (nb z t)
  · simp only [take, s, if_false, zero_add]

lemma en_G (i : C.In Λ) (h : Cfg) (hX : ∀ z, z ∈ X ↔ ¬C.S z ∧ σ z) : en h C σ = en h C (fun _ => false) + 4 / 5 * G (field h C) X := by
  rw [(i.tot h σ).eq ((i.tot h fun _ => false).add (tot_sum (Λ := X) (f := fun z t =>
    if z ∈ X then 4 / 5 * (3 * (h z).toNat - 4 + take C X (upCap · ·) z t) else 0) fun _ n _ _ => if_neg n)), flow_up.G, mul_sum]
  --> ⊢ ((en h C fun x => false) + ∑ z ∈ X, ∑ t ∈ range 4, if z ∈ X then 4 / 5 * (3 * ↑(h z).toNat - 4 + take C X (fun x1 x2 => ↑(upCap x1 x2)) z t) else 0) = (en h C fun x => false) + ∑ i ∈ X, 4 / 5 * (↑(field h C i) - 10 + ∑ y ∈ X, ↑(upCap i y))
  · refine congrArg _ (sum_congr rfl fun z m => ?_)
    --> z : P;  m : z ∈ X  ⊢ (∑ t ∈ range 4, …) = 4 / 5 * (↑(field h C z) - 10 + ∑ y ∈ X, ↑(upCap z y))
    simp only [if_pos m]
    --> ⊢ ∑ x ∈ range 4, 4 / 5 * (3 * ↑(h z).toNat - 4 + take C X (fun x1 x2 => ↑(upCap x1 x2)) z x) = …
    rw [← mul_sum, sum_add_distrib, sub_add_eq_add_sub, flow_up.load fun z m => ((hX z).1 m).1, sum_const, card_range]; /-> ⊢ 4 / 5 * (4 • (3 * ↑(h z).toNat - 4) + ∑ x ∈ range 4, …) = 4 / 5 * (12 * ↑(h z).toNat - 6 + ∑ t ∈ range 4, take C X (fun x y => ↑(upCap x y)) z t - 10) -/ ring
  --> ⊢ ∀ (z y : P) (t d : ℕ), Bond z y t d → edge h C σ z t + edge h C σ y d = (edge h C (fun x => false) z t + if z ∈ X then 4 / 5 * (3 * ↑(h z).toNat - 4 + take C X (fun x1 x2 => ↑(upCap x1 x2)) z t) else 0) + (edge h C (fun x => false) y d + if y ∈ X then 4 / 5 * (3 * ↑(h y).toNat - 4 + take C X (fun x1 x2 => ↑(upCap x1 x2)) y d) else 0)
  rintro z y t d ⟨ht, hd, p, q, n, m, o⟩
  --> z y : P;  t d : ℕ;  ht : t < 4;  hd : d < 4;  p : t % 2 = 1;  q : ¬d % 2 = 1;  n : nb z t = y
  --> m : nb y d = z;  o : y.1 = z.1 + 1
  have a : upCap z y = 5 := if_pos ⟨⟨t, ht, n⟩, by omega⟩
  have b : upCap y z = 0 := if_neg (by omega)
  have c (b : Bool) (x : ℝ) : (if b then x else 0) = b.toNat * x := by cases b <;> simp
  by_cases u : C.S z <;> by_cases v : C.S y <;>
    simp only [edge, take, val, p, q, n, m, a, b, c, u, v, hX, sign_eq, if_true, if_false, not_true, not_false_iff, true_and, false_and,
      Bool.toNat_false] <;> ring

lemma ex_set (i : C.In Λ) (σ : Cfg) : ∃ X : Finset P, ∀ z, z ∈ X ↔ ¬C.S z ∧ σ z :=
  ⟨Λ.filter fun z => ¬C.S z ∧ σ z, fun z => mem_filter.trans (and_iff_right_of_imp fun n => not_not.1 (mt (i z) n.1))⟩

lemma turn_lt (o : Bool) : ∀ t < 4, turn o t < 4 := by cases o <;> decide

lemma ex_cert (i : C.In Λ) (e : en h C σ = M h C) (o : Bool) :
    ∃ μ, Cert h C true o μ ∧ ∀ r t, ¬C.S r → σ r → C.S (nb r (3 - t)) → μ r t = 5 - C.w (nb r (3 - t)) (3 - t) := by
  obtain ⟨X, hX⟩ := ex_set i σ
  --> X : Finset P;  hX : ∀ (z : P), z ∈ X ↔ ¬C.S z ∧ σ z = true
  have sub (z) (m : z ∈ X) := ((hX z).1 m).1
  --> sub : ∀ z ∈ X, ¬C.S z
  have opt (Y : Finset P) (hY : ∀ z ∈ Y, ¬C.S z) : G (field h C) Y ≤ G (field h C) X := by
    have := i.le h (· ∈ Y)
    --> this : (en h C fun x => decide (x ∈ Y)) ≤ M h C
    rw [← e, en_G i h hX, en_G (X := Y) i h fun z => by simpa using hY z] at this
    --> this : (en h C fun x => false) + 4 / 5 * ↑(G (field h C) Y) ≤ (en h C fun x => false) + 4 / 5 * ↑(G (field h C) X)
    exact Int.cast_le.1 (le_of_mul_le_mul_left (le_of_add_le_add_left this) (by norm_num))
  have six {z} (p : h z) : 6 ≤ field h C z := by rw [field, p, Bool.toNat_true]; /-> ⊢ 6 ≤ 12 * ↑1 - 6 + ↑(∑ t ∈ range 4, if C.S (nb z t) then C.w (nb z t) t else 0) -/ omega
  have plus {y x} (a : Adj y x) (hx : x ∈ X) (s : ¬C.S y) (p : h y) : y ∈ X :=
    by_contra fun n => (G_insert a hx n (six p)).not_ge (opt _ ((forall_mem_insert ..).2 ⟨s, sub⟩))
  obtain ⟨_, f⟩ := hall fun Y s => opt Y fun z m => sub z (s m)
  --> w✝ : P → P → ℝ;  f : Feas (field h C) X w✝
  obtain ⟨φ, ⟨f, load⟩, cyc, slack⟩ := f.extreme (S := X.filter (h ·)) (fun z m => six (mem_filter.1 m).2) (-sign o)
  --> φ : P → P → ℝ;  f : Flow φ;  load : ∀ x ∈ X, 10 ≤ ↑(field h C x) + ∑ y ∈ X, φ x y
  --> cyc : ∀ {x : P} {a : ℤ}, Walk (Pos X φ) x x a → -sign o * ↑a ≤ 0
  --> slack : ∀ {x y v : P} {a : ℤ}, Walk (Pos X φ) y x a → x ∈ {x ∈ X | h x = true} → y ∉ {x ∈ X | h x = true} → v ∈ X → Adj v x → 0 < φ v x
  simp only [f.load sub] at load
  --> load : ∀ x ∈ X, 10 ≤ 12 * ↑(h x).toNat - 6 + ∑ t ∈ range 4, take C X φ x t
  replace cyc {x a} (w : Walk (Pos X φ) x x a) : cond o (0 ≤ a) (a ≤ 0) := by cases o <;> simpa [sign] using cyc w
  have bd (z t) : 0 ≤ take C X φ z t ∧ take C X φ z t ≤ 5 := by
    unfold take; /-> ⊢ (0 ≤ if C.S (nb z t) then ↑(C.w (nb z t) t) else if nb z t ∈ X then φ z (nb z t) else 0) ∧ (if C.S (nb z t) then ↑(C.w (nb z t) t) else if nb z t ∈ X then φ z (nb z t) else 0) ≤ 5 -/ split_ifs <;> simp [C.le, f.le, (f _ _).1]
  let μ y t := if C.S y then C.w y t else if y ∈ X then ⌈5 - take C X φ y (3 - t)⌉₊ else 0
  have own {y} (m : y ∈ X) (t) : μ y t = ⌈5 - take C X φ y (3 - t)⌉₊ := (if_neg (sub y m)).trans (if_pos m)
  have mem {y t} (s : ¬C.S y) (n : μ y t ≠ 0) : y ∈ X := by_contra fun m => n ((if_neg s).trans (if_neg m))
  have le (y t) : μ y t ≤ 5 := by simp only [μ]; /-> ⊢ (if C.S y then C.w y t else if y ∈ X then ⌈5 - take C X φ y (3 - t)⌉₊ else 0) ≤ 5 -/ split_ifs <;> simp [C.le, bd]
  have next {z t} (m : z ∈ X) (l : t < 4) : μ (nb z t) t = ⌈take C X φ z t⌉₊ := by
    simp only [μ, take, nb_nb z l, if_neg (sub z m), if_pos m, ← f.add (x := z) ⟨t, l, rfl⟩]
    --> ⊢ (if C.S (nb z t) then C.w (nb z t) t else if nb z t ∈ X then ⌈φ z (nb z t) + φ (nb z t) z - φ (nb z t) z⌉₊ else 0) = ⌈if C.S (nb z t) then ↑(C.w (nb z t) t) else if nb z t ∈ X then φ z (nb z t) else 0⌉₊
    split_ifs <;> simp
  have pos {z y} (m : z ∈ X) : Open C true μ z y → Pos X φ z y := by
    rintro ⟨-, s, t, l, rfl, n⟩
    --> t : ℕ;  l : t < 4;  s : ¬C.S (nb z t);  n : μ (nb z t) t ≠ bif true then 0 else 5
    --> ⊢ Pos X φ z (nb z t)
    exact ⟨m, mem s n, by simpa [next m l, take, s, mem s n] using n⟩
  have split (y) {t} (l : t < 4) := add_sum_erase _ (take C X φ y) (mem_range.2 l)
  --> split : ∀ (y : P) {t : ℕ}, t < 4 → take C X φ y t + ∑ x ∈ (range 4).erase t, take C X φ y x = ∑ x ∈ range 4, take C X φ y x
  have minus {y x} (m : y ∈ X) (p : ¬h y) (s : ¬C.S x) : Adj y x → Pos X φ y x := by
    rintro ⟨t, l, rfl⟩
    --> t : ℕ;  l : t < 4;  s : ¬C.S (nb y t)  ⊢ Pos X φ y (nb y t)
    have a := sum_le_card_nsmul ((range 4).erase t) _ _ fun d _ => (bd y d).2
    --> a : ((range 4).erase t).sum (take C X φ y) ≤ #((range 4).erase t) • 5
    have b := load y m
    --> b : 10 ≤ 12 * ↑(h y).toNat - 6 + ∑ t ∈ range 4, take C X φ y t
    grw [← split y l, a, card_erase_of_mem (mem_range.2 l), take, if_neg s] at b
    --> b : 10 ≤ 12 * ↑(h y).toNat - 6 + ((if nb y t ∈ X then φ y (nb y t) else 0) + (#(range 4) - 1) • 5)
    split_ifs at b with u <;> norm_num [p] at b
    --> u : nb y t ∈ X;  b : 16 ≤ φ y (nb y t) + 15
    exact ⟨m, u, by linarith only [b]⟩
  refine ⟨μ, ⟨le, fun t s => (if_pos s).le, fun {y t} l s => le_min (le ..) ?_, fun w => ?_, ?_⟩, fun r t s p w => ?_⟩
  --> y : P;  t : ℕ;  l : t < 4;  s : ¬C.S y
  --> ⊢ μ y t ≤ 12 * (h y).toNat + ∑ d ∈ (range 4).erase (3 - t), μ (nb y d) d - 11
  · by_cases n : μ y t = 0
    --> n : μ y t = 0
    · exact n ▸ Nat.zero_le _
    --> n : ¬μ y t = 0
    have m := mem s n
    --> m : y ∈ X
    have a := sum_le_sum (s := (range 4).erase (3 - t)) (g := fun d => (μ (nb y d) d : ℝ)) fun d k =>
      next m (mem_range.1 (mem_of_mem_erase k)) ▸ Nat.le_ceil (take C X φ y d)
    --> a : ∑ i ∈ (range 4).erase (3 - t), take C X φ y i ≤ ∑ i ∈ (range 4).erase (3 - t), ↑(μ (nb y i) i)
    have b (n : ℕ) : n - 11 ≤ ((n - 11 : ℕ) : ℝ) := sub_le_iff_le_add.2 (mod_cast le_tsub_add)
    grw [own m, Nat.ceil_le, ← b]; push_cast
    --> ⊢ 5 - take C X φ y (3 - t) ≤ 12 * ↑(h y).toNat + ∑ x ∈ (range 4).erase (3 - t), ↑(μ (nb y x) x) - 11
    linarith only [a, load y m, split y (t := 3 - t) (Nat.sub_lt_succ ..)]
  --> z✝ : P;  a✝ : ℤ;  w : Walk (Open C true μ) z✝ z✝ a✝  ⊢ bif o then 0 ≤ a✝ else a✝ ≤ 0
  · have a {y x a} (w : Walk (Open C true μ) y x a) : (y ∈ X ∨ a = 0 ∧ x = y) ∧ (x ∈ X → Walk (Pos X φ) y x a) := by
      induction w with
      --> w : Walk (Open C true μ) z✝ z✝ a✝  ⊢ (y ∈ X ∨ 0 = 0 ∧ y = y) ∧ (y ∈ X → Walk (Pos X φ) y y 0)
      | nil => exact ⟨.inr ⟨rfl, rfl⟩, fun _ => .nil⟩
      | cons p _ ih =>
        --> w : Walk (Open C true μ) z✝ z✝ a✝²;  p : Open C true μ x✝ y✝;  a✝ : Walk (Open C true μ) y y✝ a✝¹
        --> ih : (y ∈ X ∨ a✝¹ = 0 ∧ y✝ = y) ∧ (y✝ ∈ X → Walk (Pos X φ) y y✝ a✝¹)
        --> ⊢ (y ∈ X ∨ ar x✝ y✝ + a✝¹ = 0 ∧ x✝ = y) ∧ (x✝ ∈ X → Walk (Pos X φ) y x✝ (ar x✝ y✝ + a✝¹))
        have ⟨_, s, _, _, _, n⟩ := p
        --> left✝² : ¬C.S x✝;  s : ¬C.S y✝;  w✝ : ℕ;  left✝¹ : w✝ < 4;  left✝ : nb x✝ w✝ = y✝
        --> n : μ y✝ w✝ ≠ bif true then 0 else 5
        exact ⟨.inl (ih.1.elim id fun e => e.2 ▸ mem s n), fun m => .cons (pos m p) (ih.2 (pos m p).2.1)⟩
    obtain ⟨m | ⟨rfl, -⟩, b⟩ := a w
    --> b : z✝ ∈ X → Walk (Pos X φ) z✝ z✝ a✝;  m : z✝ ∈ X
    exacts [cyc (b m), by cases o <;> exact le_rfl]
  --> ⊢ ∀ {z : P} {t : ℕ}, t < 4 → ¬C.S z → ¬C.S (nb z t) → ¬C.S (nb z (turn o t)) → ¬C.S (nb (nb z t) (turn o t)) → h z = true → h (nb z t) ≠ true → h (nb z (turn o t)) = true ∨ h (nb (nb z t) (turn o t)) ≠ true → μ (nb z t) t = bif true then 0 else 5
  · intro z t l sz sy sx sv hz hy p
    --> z : P;  t : ℕ;  l : t < 4;  sz : ¬C.S z;  sy : ¬C.S (nb z t);  sx : ¬C.S (nb z (turn o t))
    --> sv : ¬C.S (nb (nb z t) (turn o t));  hz : h z = true;  hy : h (nb z t) ≠ true
    --> p : h (nb z (turn o t)) = true ∨ h (nb (nb z t) (turn o t)) ≠ true
    by_contra n
    --> n : ¬μ (nb z t) t = bif true then 0 else 5  ⊢ False
    have k := turn_lt o t l
    --> k : turn o t < 4
    have a := pos (plus ⟨t, l, rfl⟩ (mem sy n) sz hz) ⟨sz, sy, t, l, rfl, n⟩
    --> a : Pos X φ z (nb z t)
    have b := minus a.2.1 hy sv ⟨_, k, rfl⟩
    --> b : Pos X φ (nb z t) (nb (nb z t) (turn o t))
    have vx := Adj.symm ⟨t, l, nb_comm z (turn o t) t⟩
    --> vx : Adj (nb (nb z t) (turn o t)) (nb z (turn o t))
    have xz := Adj.symm (x := z) ⟨_, k, rfl⟩
    --> xz : Adj (nb z (turn o t)) z
    have m := p.elim (plus xz a.1 sx) fun p => (minus b.2.1 p sx vx).2.1
    --> m : nb z (turn o t) ∈ X
    have ny : nb z t ∉ X.filter (h ·) := fun m => hy (mem_filter.1 m).2
    have w := Walk.cons (R := Pos X φ) ⟨m, a.1, slack (.cons a .nil) (mem_filter.2 ⟨a.1, hz⟩) ny m xz⟩ (.cons a .nil)
    --> w : Walk (Pos X φ) (nb z t) (nb z (turn o t)) (ar (nb z (turn o t)) z + (ar z (nb z t) + 0))
    have := cyc (.cons b (.cons (p.elim (fun p => ⟨b.2.1, m, slack w (mem_filter.2 ⟨m, p⟩) ny b.2.1 vx⟩) (minus b.2.1 · sx vx)) w))
    --> this : bif o then 0 ≤ ar (nb z t) (nb (nb z t) (turn o t)) + (ar (nb (nb z t) (turn o t)) (nb z (turn o t)) + (ar (nb z (turn o t)) z + (ar z (nb z t) + 0))) else ar (nb z t) (nb (nb z t) (turn o t)) + (ar (nb (nb z t) (turn o t)) (nb z (turn o t)) + (ar (nb z (turn o t)) z + (ar z (nb z t) + 0))) ≤ 0
    clear * - this l
    cases o <;> interval_cases t <;> simp [ar, nb, turn, add_sub_assoc] at this <;> omega
  --> r : P;  t : ℕ;  s : ¬C.S r;  p : σ r = true;  w : C.S (nb r (3 - t))
  · rw [own ((hX r).2 ⟨s, p⟩), take, if_pos w, Nat.ceil_sub_natCast, Nat.ceil_ofNat]

lemma Cert.flip (c : Cert (!h ·) C.flip true o μ) : Cert h C false o fun y t => 5 - μ y t := by
  refine ⟨fun _ _ => Nat.sub_le .., fun {y} t s => ?_, fun {y t} l s => ?_, fun w => c.cyc (w.mono ?_), fun l a b d e p q r => ?_⟩
  --> y : P;  t : ℕ;  s : C.S y  ⊢ Le false (5 - μ y t) (C.w y t)
  · exact (le_tsub_iff_le_tsub (c.le ..) (C.le ..)).1 (c.wall t s)
  --> y : P;  t : ℕ;  l : t < 4;  s : ¬C.S y
  --> ⊢ Le false (5 - μ y t) (min 5 (12 * (h y).toNat + ∑ d ∈ (range 4).erase (3 - t), (5 - μ (nb y d) d) - 11))
  · have a : _ ≤ _ := c.pass l s
    --> a : μ y t ≤ min 5 (12 * (!h y).toNat + ∑ d ∈ (range 4).erase (3 - t), μ (nb y d) d - 11)
    have b : (!h y).toNat + (h y).toNat = 1 := by cases h y <;> rfl
    have e : ∑ d ∈ (range 4).erase (3 - t), (5 - μ (nb y d) d + μ (nb y d) d) = 15 := by
      simp [c.le, card_erase_of_mem (mem_range.2 (Nat.sub_lt_succ 3 t))]
    rw [sum_add_distrib] at e
    --> e : ∑ x ∈ (range 4).erase (3 - t), (5 - μ (nb y x) x) + ∑ x ∈ (range 4).erase (3 - t), μ (nb y x) x = 15
    rw [Le, cond_false]
    --> ⊢ min 5 (12 * (h y).toNat + ∑ d ∈ (range 4).erase (3 - t), (5 - μ (nb y d) d) - 11) ≤ 5 - μ y t
    omega
  --> z✝ : P;  a✝ : ℤ;  w : Walk (Open C false fun y t => 5 - μ y t) z✝ z✝ a✝
  --> ⊢ ∀ (x y : P), Open C false (fun y t => 5 - μ y t) x y → Open C.flip true μ x y
  · exact fun z y ⟨a, b, t, l, e, n⟩ => ⟨a, b, t, l, e, fun e => n (congrArg (5 - ·) e)⟩
  --> z✝ : P;  t✝ : ℕ;  l : t✝ < 4;  a : ¬C.S z✝;  b : ¬C.S (nb z✝ t✝);  d : ¬C.S (nb z✝ (turn o t✝))
  --> e : ¬C.S (nb (nb z✝ t✝) (turn o t✝));  p : h z✝ = false;  q : h (nb z✝ t✝) ≠ false
  --> r : h (nb z✝ (turn o t✝)) = false ∨ h (nb (nb z✝ t✝) (turn o t✝)) ≠ false
  --> ⊢ 5 - μ (nb z✝ t✝) t✝ = bif false then 0 else 5
  · rw [c.twin l a b d e (by rw [p]; rfl) (by simpa using q) (by simpa using r)]; /-> ⊢ (5 - bif true then 0 else 5) = bif false then 0 else 5 -/ rfl

/-- `D` has one more token than `C`, on the edge that leaves `r` in direction `t`. -/
def Next (C D : Cut) (r : P) (t : ℕ) : Prop := D.S = C.S ∧ ¬C.S r ∧ C.S (nb r t) ∧
  ∀ z, ∀ d < 4, C.S (nb z d) → ¬C.S z → D.w (nb z d) d = C.w (nb z d) d + if z = r ∧ d = t then 1 else 0

/-- That token gains 0.4 if the message on an edge is above `j`, and otherwise loses 0.4. -/
def Anchor (h : Cfg) (C : Cut) (x : ℝ) (y : P) (t j : ℕ) : Prop :=
  ∃ s μ, Cert h C s s μ ∧ x = 2 / 5 * sign s ∧ Le s (j + s.toNat) (μ y t)

theorem Next.anchor (n : Next C D r (3 - t)) (i : C.In Λ) (l : ∀ y t, C.w y t ≤ D.w y t) (h : Cfg) :
    Anchor h C (M h D - M h C) r t (4 - C.w (nb r (3 - t)) (3 - t)) := by
  obtain ⟨s, a, b, w⟩ := n
  --> s : D.S = C.S;  a : ¬C.S r;  b : C.S (nb r (3 - t))
  --> w : ∀ (z : P), ∀ d < 4, C.S (nb z d) → ¬C.S z → D.w (nb z d) d = C.w (nb z d) d + if z = r ∧ d = 3 - t then 1 else 0
  have j : D.In Λ := fun z n => s ▸ i z n
  have k : 3 - t < 4 := by omega
  have key (σ) : en h D σ = en h C σ + 2 / 5 * sign (σ r) := by
    refine HasSum.unique (j.tot h σ) ((HasSum.add (i.tot h σ) (hasSum_ite_eq (r, ⟨_, k⟩) _)).congr_fun fun ⟨z, d⟩ => ?_)
    --> x✝ : P × Fin 4;  z : P;  d : Fin 4
    --> ⊢ edge h D σ (z, d).1 ↑(z, d).2 = edge h C σ (z, d).1 ↑(z, d).2 + if (z, d) = (r, ⟨3 - t, k⟩) then 2 / 5 * sign (σ r) else 0
    simp +contextual only [edge, s, w z d d.2, not_false_iff, Prod.mk.injEq, Fin.ext_iff]
    --> ⊢ (if C.S z then 0 else sign (σ z) * (3 / 5 * sign (h z) + if C.S (nb z ↑d) then val (C.w (nb z ↑d) ↑d + if z = r ∧ ↑d = 3 - t then 1 else 0) else if ↑d % 2 = 1 then sign (σ (nb z ↑d)) else 0)) = (if C.S z then 0 else sign (σ z) * (3 / 5 * sign (h z) + if C.S (nb z ↑d) then val (C.w (nb z ↑d) ↑d) else if ↑d % 2 = 1 then sign (σ (nb z ↑d)) else 0)) + if z = r ∧ ↑d = 3 - t then 2 / 5 * sign (σ r) else 0
    by_cases e : z = r ∧ d = 3 - t
    --> e : z = r ∧ ↑d = 3 - t
    · simp only [e, a, b, val, and_self, if_true, if_false, Nat.cast_succ]; /-> ⊢ sign (σ r) * (3 / 5 * sign (h r) + (2 / 5 * (↑(C.w (nb r (3 - t)) (3 - t)) + 1) - 1)) = sign (σ r) * (3 / 5 * sign (h r) + (2 / 5 * ↑(C.w (nb r (3 - t)) (3 - t)) - 1)) + 2 / 5 * sign (σ r) -/ ring
    --> e : ¬(z = r ∧ ↑d = 3 - t)
    · simp only [e, if_false, add_zero]
  obtain ⟨σ, p, q⟩ : ∃ σ, en h C σ = M h C ∧ en h D σ = M h D := by
    obtain ⟨σ, p⟩ := (i.spec h).1
    --> σ : Cfg;  p : en h C σ = M h C
    obtain ⟨τ, q⟩ := (j.spec h).1
    --> τ : Cfg;  q : en h D τ = M h D
    by_contra! c
    --> c : ∀ (σ : Cfg), en h C σ = M h C → en h D σ ≠ M h D  ⊢ False
    have u := (j.le h σ).lt_of_ne (c σ p)
    --> u : en h D σ < M h D
    have v := (i.le h τ).lt_of_ne (c τ · q)
    --> v : en h C τ < M h C
    obtain ⟨X, x⟩ := ex_set i σ
    --> X : Finset P;  x : ∀ (z : P), z ∈ X ↔ ¬C.S z ∧ σ z = true
    obtain ⟨Y, y⟩ := ex_set i τ
    --> Y : Finset P;  y : ∀ (z : P), z ∈ Y ↔ ¬C.S z ∧ τ z = true
    simp only [← p, ← q, key, en_G i h x, en_G i h y] at u v
    --> u : (en h C fun x => false) + 4 / 5 * ↑(G (field h C) X) + 2 / 5 * sign (σ r) < (en h C fun x => false) + 4 / 5 * ↑(G (field h C) Y) + 2 / 5 * sign (τ r)
    --> v : (en h C fun x => false) + 4 / 5 * ↑(G (field h C) Y) < (en h C fun x => false) + 4 / 5 * ↑(G (field h C) X)
    have v := Int.add_one_le_of_lt (Int.cast_lt.1 (lt_of_mul_lt_mul_left (lt_of_add_lt_add_left v) (by norm_num)))
    --> v : G (field h C) Y + 1 ≤ G (field h C) X
    rify at v
    --> v : ↑(G (field h C) Y) + 1 ≤ ↑(G (field h C) X)
    linarith only [u, v, abs_le.1 (abs_sign (σ r)).le, abs_le.1 (abs_sign (τ r)).le]
  have e := w r _ k b a
  --> e : D.w (nb r (3 - t)) (3 - t) = C.w (nb r (3 - t)) (3 - t) + if r = r ∧ 3 - t = 3 - t then 1 else 0
  have m := D.le (nb r (3 - t)) (3 - t)
  --> m : D.w (nb r (3 - t)) (3 - t) ≤ 5
  rw [if_pos ⟨rfl, rfl⟩] at e
  --> e : D.w (nb r (3 - t)) (3 - t) = C.w (nb r (3 - t)) (3 - t) + 1
  rw [← p, ← q, key, add_sub_cancel_left]
  --> ⊢ Anchor h C (2 / 5 * sign (σ r)) r t (4 - C.w (nb r (3 - t)) (3 - t))
  cases o : σ r
  --> o : σ r = false  ⊢ Anchor h C (2 / 5 * sign false) r t (4 - C.w (nb r (3 - t)) (3 - t))
  · obtain ⟨μ, c, x⟩ := ex_cert (C := D.flip) j (by rw [en_flip h D σ, M_flip, q]) false
    --> μ : P → ℕ → ℕ;  c : Cert (fun x => !h x) D.flip true false μ
    --> x : ∀ (r : P) (t : ℕ), ¬D.flip.S r → (!σ r) = true → D.flip.S (nb r (3 - t)) → μ r t = 5 - D.flip.w (nb r (3 - t)) (3 - t)
    obtain ⟨_, W, _⟩ := D
    --> S✝ : P → Prop;  W : P → ℕ → ℕ;  le✝ : ∀ (y : P) (t : ℕ), W y t ≤ 5
    --> l : ∀ (y : P) (t : ℕ), C.w y t ≤ { S := S✝, w := W, le := le✝ }.w y t
    --> s : { S := S✝, w := W, le := le✝ }.S = C.S
    --> w : ∀ (z : P), ∀ d < 4, C.S (nb z d) → ¬C.S z → { S := S✝, w := W, le := le✝ }.w (nb z d) d = …
    --> j : { S := S✝, w := W, le := le✝ }.In Λ
    --> key : ∀ (σ : Cfg), en h { S := S✝, w := W, le := le✝ } σ = en h C σ + 2 / 5 * sign (σ r)
    --> q : en h { S := S✝, w := W, le := le✝ } σ = M h { S := S✝, w := W, le := le✝ }
    --> e : { S := S✝, w := W, le := le✝ }.w (nb r (3 - t)) (3 - t) = C.w (nb r (3 - t)) (3 - t) + 1
    --> m : { S := S✝, w := W, le := le✝ }.w (nb r (3 - t)) (3 - t) ≤ 5
    --> c : Cert (fun x => !h x) { S := S✝, w := W, le := le✝ }.flip true false μ
    --> x : ∀ (r : P) (t : ℕ), ¬{ S := S✝, w := W, le := le✝ }.flip.S r → (!σ r) = true → { S := S✝, w := W, le := le✝ }.flip.S (nb r (3 - t)) → μ r t = 5 - { S := S✝, w := W, le := le✝ }.flip.w (nb r (3 - t)) (3 - t)
    obtain rfl : _ = C.S := s
    --> l : ∀ (y : P) (t : ℕ), C.w y t ≤ { S := C.S, w := W, le := le✝ }.w y t
    --> w : ∀ (z : P), ∀ d < 4, C.S (nb z d) → ¬C.S z → { S := C.S, w := W, le := le✝ }.w (nb z d) d = …
    --> j : { S := C.S, w := W, le := le✝ }.In Λ
    --> key : ∀ (σ : Cfg), en h { S := C.S, w := W, le := le✝ } σ = en h C σ + 2 / 5 * sign (σ r)
    --> q : en h { S := C.S, w := W, le := le✝ } σ = M h { S := C.S, w := W, le := le✝ }
    --> e : { S := C.S, w := W, le := le✝ }.w (nb r (3 - t)) (3 - t) = C.w (nb r (3 - t)) (3 - t) + 1
    --> m : { S := C.S, w := W, le := le✝ }.w (nb r (3 - t)) (3 - t) ≤ 5
    --> c : Cert (fun x => !h x) { S := C.S, w := W, le := le✝ }.flip true false μ
    --> x : ∀ (r : P) (t : ℕ), ¬{ S := C.S, w := W, le := le✝ }.flip.S r → (!σ r) = true → { S := C.S, w := W, le := le✝ }.flip.S (nb r (3 - t)) → μ r t = 5 - { S := C.S, w := W, le := le✝ }.flip.w (nb r (3 - t)) (3 - t)
    have c := c.flip
    --> c : Cert h { S := C.S, w := W, le := le✝ } false false fun y t => 5 - μ y t
    have : _ = 5 - (5 - W ..) := x r t a (by rw [o]; rfl) b
    --> this : μ r t = 5 - (5 - W (nb r (3 - t)) (3 - t))
    exact ⟨false, _, ⟨c.le, fun t s => le_trans (l ..) (c.wall t s), c.pass, c.cyc, c.twin⟩, rfl,
      by dsimp [Le] at e ⊢; /-> e : W (nb r (3 - t)) (3 - t) = C.w (nb r (3 - t)) (3 - t) + 1  ⊢ 5 - μ r t ≤ 4 - C.w (nb r (3 - t)) (3 - t) -/ omega⟩
  --> o : σ r = true  ⊢ Anchor h C (2 / 5 * sign true) r t (4 - C.w (nb r (3 - t)) (3 - t))
  · obtain ⟨μ, c, x⟩ := ex_cert i p true
    --> μ : P → ℕ → ℕ;  c : Cert h C true true μ
    --> x : ∀ (r : P) (t : ℕ), ¬C.S r → σ r = true → C.S (nb r (3 - t)) → μ r t = 5 - C.w (nb r (3 - t)) (3 - t)
    exact ⟨true, μ, c, rfl, by rw [x r t a o b]; dsimp [Le]; /-> ⊢ 4 - C.w (nb r (3 - t)) (3 - t) + 1 ≤ 5 - C.w (nb r (3 - t)) (3 - t) -/ omega⟩

end
end Perc

end

section -- Perc.Sys



/-! Strips of length `N`, with a step or a cone cut out of the floor, and the effect `F` of the roof on one token of the floor. -/
namespace Perc
noncomputable section
open Finset Function Numerics

/-- The program's site `(u, p)` is `(u, o + p)`, and the step is at `c`. -/
structure St (N l : ℕ) (o : ℤ) (sh y : ℕ) (c : ℤ) (k x t : ℕ) : Prop where
  eq : y / 2048 = k ∧ y / 8 % 256 = x ∧ y % 8 = t
  lt : t < 5 ∧ k < pcLegs
  kind : k = 0 ∧ 1 ≤ x ∧ x ≤ 4 ∨ 2 ≤ k ∧ 2 ≤ x ∧ x ≤ 4 * k + 12
  fit : l ≤ 20 ∧ c = o + sh ∧ 4 ≤ sh + 2 * k ∧ sh + 2 * k ≤ 2 * l ∧ 40 ≤ o + 2 * l ∧ o + 100 ≤ N

def free (X : Cfg) (a : ℤ) : ℕ := 5 * (X (a % 2, a / 2)).toNat
def forced (c : ℤ) (k x t : ℕ) (X : Cfg) (a : ℤ) : ℕ :=
  if a = 2 * c + x then t else if k = 0 then if (a + 1) / 2 = c + (x + 1) / 2 then 5 * (pcSide % 2) else free X a
  else if a < 2 * c + 2 ∨ 2 * c + 4 * k + 12 < a then free X a else if a < 2 * c + x then 5 else 0

def Hole (c : ℤ) (k : ℕ) (y : P) : Prop := y.1 < 2 ∨ c < y.2 ∧ (y.1 = 2 ∨ y.1 ≤ 2 * k + 1 ∧ y.1 + y.2 ≤ 2 * k + 6 + c)
def col (y : P) (t : ℕ) : ℤ := y.1 + 2 * y.2 - t / 2
def floor (c : ℤ) (k : ℕ) (g : ℤ → ℕ) : Cut := ⟨Hole c k, fun y t => min 5 (g (col y t)), fun _ _ => min_le_left ..⟩
def walls (S : P → Prop) (b : P → ℕ → Bool) : Cut := ⟨S, fun y t => 5 * (b y t).toNat, fun _ _ => Nat.mul_le_mul_left 5 (Bool.toNat_le _)⟩
def ends (N : ℕ) (X : Cfg) : Cut := walls (fun y => y.2 < 0 ∨ N ≤ y.2) fun y t => X (nb y (3 - t))
def sys (N : ℕ) (X : Cfg) (T B : Cut) : Cut := T.add ((ends N X).add B)
def MM (N : ℕ) (X : Cfg) (T B : Cut) : ℝ := M X (sys N X T B)

def row (X : Cfg) (u p : ℤ) (n : ℕ) : ℕ := Nat.ofBits fun i : Fin n => X (u, p + i)
def pair (X : Cfg) (y : P) : ℕ := (X y).toNat + (X (nb y 1)).toNat
def look (X : Cfg) (y : P) : ℕ := row X (y.1 - 3) y.2 4 + 16 * row X (y.1 - 2) (y.2 - 1) 5 + 512 * row X (y.1 - 1) (y.2 - 1) 4 +
  8192 * (pair X (y.1, y.2 - 1) + 3 * pair X (y.1, y.2 + 1))

def roof (sw : ℕ → ℕ) (n v : ℕ) (X : Cfg) : Cut := walls (fun y => n < y.1 ∨ v % 4 = 3 ∧ y.1 = pcLine v + 1 ∧ X y) fun y t =>
  if v % 4 = if y.1 = pcLine v + 1 ∧ X y then 3 else 2 then v % 4 = 3 else if (sw (look X y) + t / 2) % 2 = 0 then X y else X (nb y 1)

def line (h v : ℕ) : ℕ := if v % 4 % 3 = 0 then 2 * pcLegs + 50 + h else pcLine v
def view (sw : ℕ → ℕ) (h v : ℕ) : Cfg → Cut := roof sw (line h v) v
def bot (c : ℤ) (k x t : ℕ) (X : Cfg) : Cut := floor c k (forced c k x t X)

def dec (sw : ℕ → ℕ) (N h v : ℕ) (c : ℤ) (k x t : ℕ) (X : Cfg) : ℝ :=
  MM N X (view sw h v X) (bot c k x (t + 1) X) - MM N X (view sw h v X) (bot c k x t X)

def eff (sw : ℕ → ℕ) (N h i : ℕ) (X : Cfg) (B : Cut) : ℝ := 5 / 4 * (MM N X (view sw h (4 * i + 3) X) B - MM N X (view sw h (4 * i + 2) X) B)
def excess (sw : ℕ → ℕ) (N h i : ℕ) (c : ℤ) (k : ℕ) (X : Cfg) (B : Cut) : ℝ :=
  if k = 0 then 0 else max (eff sw N h i X B) (eff sw N h i X (bot c k 2 0 X) + 1)

/-- On a rim, only the first token that wall `i` changes counts. -/
def late (sw : ℕ → ℕ) (N h i : ℕ) (c : ℤ) (k x t : ℕ) (X : Cfg) : ℝ :=
  excess sw N h i c k X (bot c k x (t + 1) X) - excess sw N h i c k X (bot c k x t X)

def F (sw : ℕ → ℕ) (N h : ℕ) (c : ℤ) (k x t : ℕ) (X : Cfg) : ℝ := ∑ i ∈ range (2 * pcGap),
  (5 / 4 * (dec sw N h (if k = 0 then 64 else 4 * i + 3) c k x t X - dec sw N h (4 * i + if k = 0 then 1 else 2) c k x t X) - late sw N h i c k x t X)

def Known (l : ℕ) (o : ℤ) (z : P) : Prop := 0 ≤ z.1 ∧ z.1 ≤ 2 * l + 1 ∧ o < z.2 ∧ z.1 + z.2 ≤ 2 * l + 6 + o

open scoped Classical
variable {sw : ℕ → ℕ} {N h n v v' l sh y k k' x x' t d i : ℕ} {o c c' : ℤ} {X Y : Cfg} {T T' B B' : Cut} {z : P} {g g' : ℤ → ℕ}

lemma Cut.Same.add (a : T.Same T' z) (b : B.Same B' z) : (T.add B).Same (T'.add B') z :=
  ⟨or_congr a.1 b.1, fun t l s => by
    --> ⊢ (T.add B).w z t = (T'.add B').w z t
    simp only [Cut.add, ← a.1]; split_ifs with h
    --> h : T.S z  ⊢ T.w z t = T'.w z t
    exacts [a.2 t l h, b.2 t l (s.resolve_left h)]⟩

lemma Cut.Le.add (a : T.Le T') (b : B.Le B') : (T.add B).Le (T'.add B') := fun y t l => by
  --> ⊢ (T.add B).S y ∨ (T'.add B').S y → (if (T.add B).S y then (T.add B).w y t else 5) ≤ if (T'.add B').S y then (T'.add B').w y t else 0
  have a := a y t l; have b := b y t l; have := B.le y t; have := T.le y t
  --> a : T.S y ∨ T'.S y → (if T.S y then T.w y t else 5) ≤ if T'.S y then T'.w y t else 0
  --> b : B.S y ∨ B'.S y → (if B.S y then B.w y t else 5) ≤ if B'.S y then B'.w y t else 0
  --> this✝ : B.w y t ≤ 5;  this : T.w y t ≤ 5
  by_cases p : T.S y <;> by_cases q : T'.S y <;> simp only [Cut.add, p, q, true_or, false_or, if_true, if_false, true_imp_iff] at a ⊢
  --> p : T.S y;  q : T'.S y;  a : T.w y t ≤ T'.w y t  ⊢ T.w y t ≤ T'.w y t
  exacts [a, by split_ifs <;> omega, by split_ifs <;> omega, b]

lemma Cut.same (T : Cut) : T.Same T z := ⟨.rfl, fun _ _ _ => rfl⟩
lemma Cut.off (a : ¬T.S z) (b : ¬T'.S z) : T.Same T' z := ⟨iff_of_false a b, fun _ _ s => absurd s a⟩
lemma Cut.refl (T : Cut) : T.Le T := fun y t _ s => by simp [or_self_iff.1 s]

lemma sys_in (l : n ≤ h) : (sys N X (roof sw n v X) (floor c k g)).In (Icc 2 (h : ℤ) ×ˢ Ico 0 (N : ℤ)) := fun z m => by
  --> ⊢ (sys N X (roof sw n v X) (floor c k g)).S z
  rw [mem_product, mem_Icc, mem_Ico] at m
  --> m : ¬((2 ≤ z.1 ∧ z.1 ≤ ↑h) ∧ 0 ≤ z.2 ∧ z.2 < ↑N)
  exact Or.imp .inl (.imp_right .inl) (by dsimp only [ends, walls]; /-> ⊢ ↑n < z.1 ∨ (z.2 < 0 ∨ ↑N ≤ z.2) ∨ z.1 < 2 -/ omega)

lemma look_cont (y : P) : Continuous (look · y) := by
  have a (u p n) : Continuous (row · u p n) := continuous_of_discreteTopology (f := Nat.ofBits).comp (by fun_prop)
  have b (y) : Continuous (pair · y) := cont₂ (fun a b : Bool => a.toNat + b.toNat) (continuous_apply _) (continuous_apply _)
  unfold look; /-> ⊢ Continuous fun x => row x (y.1 - 3) y.2 4 + 16 * row x (y.1 - 2) (y.2 - 1) 5 + 512 * row x (y.1 - 1) (y.2 - 1) 4 + 8192 * (pair x (y.1, y.2 - 1) + 3 * pair x (y.1, y.2 + 1)) -/ fun_prop

lemma MM_cont {g : Cfg → ℤ → ℕ} (e : ∀ X Y a, free X a = free Y a → g X a = g Y a) :
    Continuous fun X => MM N X (roof sw n v X) (floor c k (g X)) := M_cont (fun _ => sys_in le_rfl) fun X y => by
  --> ⊢ ∀ᶠ (Y : Cfg) in nhds X, (sys N Y (roof sw n v Y) (floor c k (g Y))).Same (sys N X (roof sw n v X) (floor c k (g X))) y
  have p (z) := near_eq (continuous_apply z) X
  --> p : ∀ (z : P), ∀ᶠ (Y : Cfg) in nhds X, Y z = X z
  filter_upwards [p y, p (nb y 1), near_eq (look_cont y) X,
    (range 4).eventually_all.2 fun t _ => (p (nb y (3 - t))).and (p (col y t % 2, col y t / 2))] with Y a b c d
  --> Y : Cfg;  a : Y y = X y;  b : Y (nb y 1) = X (nb y 1);  c : look Y y = look X y
  --> d : ∀ i ∈ range 4, Y (nb y (3 - i)) = X (nb y (3 - i)) ∧ Y (col y i % 2, col y i / 2) = X (col y i % 2, col y i / 2)
  --> ⊢ (sys N Y (roof sw n v Y) (floor c✝ k (g Y))).Same (sys N X (roof sw n v X) (floor c✝ k (g X))) y
  replace d (t l) := d t (mem_range.2 l)
  --> d : ∀ t < 4, Y (nb y (3 - t)) = X (nb y (3 - t)) ∧ Y (col y t % 2, col y t / 2) = X (col y t % 2, col y t / 2)
  exact .add (by simp only [Cut.Same, roof, walls, a, b, c, implies_true, and_self])
    (.add ⟨.rfl, fun t l _ => congrArg (5 * ·.toNat) (d t l).1⟩ ⟨.rfl, fun t l _ => congrArg (min 5) (e _ _ _ (congrArg (5 * ·.toNat) (d t l).2))⟩)

@[fun_prop] lemma bot_cont : Continuous fun X => MM N X (view sw h v X) (bot c k x t X) := MM_cont fun _ _ _ e => by simp only [forced, e]
@[fun_prop] lemma dec_cont : Continuous (dec sw N h v c k x t) := bot_cont.sub bot_cont
lemma eff_cont : Continuous fun X => eff sw N h i X (bot c k x t X) := (bot_cont.sub bot_cont).const_mul _
lemma excess_cont : Continuous fun X => excess sw N h i c k X (bot c k x t X) := continuous_const.if_const _ (eff_cont.max (eff_cont.add_const 1))
@[fun_prop] lemma F_cont : Continuous (F sw N h c k x t) :=
  continuous_finsetSum _ fun _ _ => ((dec_cont.sub dec_cont).const_mul _).sub (excess_cont.sub excess_cont)

lemma MM_eq (s : ∀ y, T.S y ↔ T'.S y) (b : ∀ y, B.S y ↔ B'.S y) (e : ∀ z, ¬T.S z → ¬B.S z → X z = Y z)
    (p : ∀ z, ∀ t < 4, ¬T.S z → T.S (nb z t) → T.w (nb z t) t = T'.w (nb z t) t)
    (q : ∀ z, ∀ t < 4, ¬B.S z → B.S (nb z t) → B.w (nb z t) t = B'.w (nb z t) t) : MM N X T B = MM N Y T' B' := by
  apply M_shift 0 <;> simp only [add_zero]
  --> ⊢ ∀ (z : P), (sys N X T B).S z ↔ (sys N Y T' B').S z
  · exact fun z => or_congr (s z) (or_congr_right (b z))
  --> ⊢ ∀ (z : P), ¬(sys N X T B).S z → X z = Y z ∧ ∀ t < 4, (sys N X T B).S (nb z t) → (sys N X T B).w (nb z t) t = (sys N Y T' B').w (nb z t) t
  intro z n
  --> z : P;  n : ¬(sys N X T B).S z
  have e := e z (n ∘ .inl) (n ∘ .inr ∘ .inr)
  --> e : X z = Y z
  refine ⟨e, fun t l m => (if_ctx_congr (s _).symm (fun a => (p z t l (n ∘ .inl) a).symm) fun a =>
    ite_congr rfl (fun _ => ?_) fun b => (q z t l (n ∘ .inr ∘ .inr) ((m.resolve_left a).resolve_left b)).symm).symm⟩
  --> t : ℕ;  l : t < 4;  m : (sys N X T B).S (nb z t);  a : ¬T.S (nb z t);  x✝ : (ends N X).S (nb z t)
  --> ⊢ (ends N Y).w (nb z t) t = (ends N X).w (nb z t) t
  simp only [ends, walls, nb_nb z l, e]

lemma line_ge (h v : ℕ) : 2 * pcLegs + 2 ≤ line h v := by unfold line pcLine; /-> ⊢ 2 * pcLegs + 2 ≤ if v % 4 % 3 = 0 then 2 * pcLegs + 50 + h else 2 * pcLegs + 2 + v / 4 -/ split_ifs <;> omega

lemma view_gt (s : (view sw h v X).S z) : 2 * pcLegs + 2 < z.1 := by
  have := line_ge h v
  --> this : 2 * pcLegs + 2 ≤ line h v
  obtain s | ⟨-, s, -⟩ := s
  --> s : ↑(line h v) < z.1
  exacts [by omega, by rw [pcLine] at s; /-> s : z.1 = ↑(2 * pcLegs + 2 + v / 4) + 1 -/ omega]

lemma Hole.lt (s : Hole c k z) (l : k < pcLegs) : z.1 ≤ 2 * pcLegs := by unfold Hole at s; /-> s : z.1 < 2 ∨ c < z.2 ∧ (z.1 = 2 ∨ z.1 ≤ 2 * ↑k + 1 ∧ z.1 + z.2 ≤ 2 * ↑k + 6 + c) -/ omega

lemma MM_super (N : ℕ) (a : (view sw h v X).Le (view sw h v' X)) (b : (floor c k g).Le (floor c' k' g')) (p : k < pcLegs) (q : k' < pcLegs) :
    MM N X (view sw h v X) (floor c' k' g') + MM N X (view sw h v' X) (floor c k g) ≤
    MM N X (view sw h v X) (floor c k g) + MM N X (view sw h v' X) (floor c' k' g') := by
  have u := le_max_left (line h v) (line h v')
  --> u : line h v ≤ max (line h v) (line h v')
  have w := le_max_right (line h v) (line h v')
  --> w : line h v' ≤ max (line h v) (line h v')
  refine M_super (sys_in u) (sys_in w) (sys_in u) (sys_in w) (a.add ((Cut.refl _).add b)) (2 * pcLegs) (fun y l => ?_) fun y l => ?_
  --> y : P;  l : y.1 ≤ 2 * ↑pcLegs + 1
  --> ⊢ (sys N X (view sw h v X) (floor c' k' g')).Same (sys N X (view sw h v' X) (floor c' k' g')) y ∧ (sys N X (view sw h v' X) (floor c k g)).Same (sys N X (view sw h v X) (floor c k g)) y
  · have n {v} : ¬(view sw h v X).S y := fun s => (view_gt s).not_ge (by omega)
    exact ⟨(Cut.off n n).add (Cut.same _), (Cut.off n n).add (Cut.same _)⟩
  --> y : P;  l : 2 * ↑pcLegs < y.1
  --> ⊢ (sys N X (view sw h v X) (floor c' k' g')).Same (sys N X (view sw h v X) (floor c k g)) y ∧ (sys N X (view sw h v' X) (floor c k g)).Same (sys N X (view sw h v' X) (floor c' k' g')) y
  · have n {c k} (p : k < pcLegs) : ¬Hole c k y := fun s => (s.lt p).not_gt l
    exact ⟨(Cut.same _).add ((Cut.same _).add (Cut.off (n q) (n p))), (Cut.same _).add ((Cut.same _).add (Cut.off (n p) (n q)))⟩

lemma view_le (e : v = v' ∨ v % 4 = 0 ∧ v' % 4 = 3 ∨ v % 4 = 2 ∧ (v' % 4 = 1 ∨ v' % 4 = 3) ∧ v' / 4 = v / 4 ∧ v ≤ 64) :
    (view sw h v X).Le (view sw h v' X) := by
  obtain rfl | e := e
  --> ⊢ (view sw h v X).Le (view sw h v X)
  · exact Cut.refl _
  --> e : v % 4 = 0 ∧ v' % 4 = 3 ∨ v % 4 = 2 ∧ (v' % 4 = 1 ∨ v' % 4 = 3) ∧ v' / 4 = v / 4 ∧ v ≤ 64
  intro y t _
  --> y : P;  t : ℕ;  a✝ : t < 4
  --> ⊢ (view sw h v X).S y ∨ (view sw h v' X).S y → (if (view sw h v X).S y then (view sw h v X).w y t else 5) ≤ if (view sw h v' X).S y then (view sw h v' X).w y t else 0
  dsimp +instances only [view, roof, walls, line]
  generalize (if (sw _ + _) % 2 = 0 then X y else _) = b
  --> b : Bool  ⊢ (long)
  have := b.toNat_le
  --> this : b.toNat ≤ 1  ⊢ (long)
  obtain e | ⟨e, f, m, l⟩ := e
  --> e : v % 4 = 0 ∧ v' % 4 = 3  ⊢ (long)
  · simp only [e]; grind
  --> e : v % 4 = 2;  f : v' % 4 = 1 ∨ v' % 4 = 3;  m : v' / 4 = v / 4;  l : v ≤ 64  ⊢ (long)
  rw [show pcLine v' = pcLine v from congrArg (_ + ·) m]
  have : pcLine v ≤ 2 * pcLegs + 50 := by rw [pcLine]; /-> ⊢ 2 * pcLegs + 2 + v / 4 ≤ 2 * pcLegs + 50 -/ omega
  obtain f | f := f <;> simp only [e, f] <;> grind

lemma forced_le (a : ℤ) : forced c k x t X a ≤ forced c k x (t + 1) X a := by
  by_cases e : a = 2 * c + x <;> simp only [forced, e, if_true, if_false, le_rfl, Nat.le_succ]

lemma bot_le (e : x = x' ∧ d = t + 1 ∨ k ≠ 0 ∧ 2 ≤ x ∧ 2 ≤ x' ∧ x ≤ 4 * k + 12 ∧ x' ≤ 4 * k + 12 ∧ t ≤ 5 ∧ d ≤ 5 ∧ 5 * x + t ≤ 5 * x' + d) :
    (bot c k x t X).Le (bot c k x' d X) := fun y i _ s => by
  --> ⊢ (if (bot c k x t X).S y then (bot c k x t X).w y i else 5) ≤ if (bot c k x' d X).S y then (bot c k x' d X).w y i else 0
  simp only [bot, floor, or_self] at s ⊢
  --> s : Hole c k y
  --> ⊢ (if Hole c k y then min 5 (forced c k x t X (col y i)) else 5) ≤ if Hole c k y then min 5 (forced c k x' d X (col y i)) else 0
  simp only [s, if_true]
  --> ⊢ min 5 (forced c k x t X (col y i)) ≤ min 5 (forced c k x' d X (col y i))
  refine min_le_min_left 5 ?_
  --> ⊢ forced c k x t X (col y i) ≤ forced c k x' d X (col y i)
  obtain ⟨rfl, rfl⟩ | ⟨n, e⟩ := e
  --> ⊢ forced c k x t X (col y i) ≤ forced c k x (t + 1) X (col y i)
  · exact forced_le _
  --> n : k ≠ 0
  --> e : 2 ≤ x ∧ 2 ≤ x' ∧ x ≤ 4 * k + 12 ∧ x' ≤ 4 * k + 12 ∧ t ≤ 5 ∧ d ≤ 5 ∧ 5 * x + t ≤ 5 * x' + d
  simp only [forced, n, if_false]
  --> ⊢ (if col y i = 2 * c + ↑x then t else if col y i < 2 * c + 2 ∨ 2 * c + 4 * ↑k + 12 < col y i then free X (col y i) else if col y i < 2 * c + ↑x then 5 else 0) ≤ if col y i = 2 * c + ↑x' then d else if col y i < 2 * c + 2 ∨ 2 * c + 4 * ↑k + 12 < col y i then free X (col y i) else if col y i < 2 * c + ↑x' then 5 else 0
  clear * - e; grind only

lemma eff_le (N h i : ℕ) (X : Cfg) (b : (bot c k x t X).Le (bot c' k' x' d X)) (l : i < 16 ∧ k < pcLegs ∧ k' < pcLegs) :
    eff pcSwap N h i X (bot c k x t X) ≤ eff pcSwap N h i X (bot c' k' x' d X) := by
  unfold eff bot; /-> ⊢ 5 / 4 * (MM N X (view pcSwap h (4 * i + 3) X) (floor c k (forced c k x t X)) - MM N X (view pcSwap h (4 * i + 2) X) (floor c k (forced c k x t X))) ≤ 5 / 4 * (MM N X (view pcSwap h (4 * i + 3) X) (floor c' k' (forced c' k' x' d X)) - MM N X (view pcSwap h (4 * i + 2) X) (floor c' k' (forced c' k' x' d X))) -/ linarith only [MM_super N (@view_le pcSwap h (4 * i + 2) (4 * i + 3) X (by omega)) b l.2.1 l.2.2]

lemma St.late_pos (S : St N l o sh y c k x t) (h : ℕ) (X : Cfg) (l : i < 16) : 0 ≤ late pcSwap N h i c k x t X := sub_nonneg.2 <| by
  --> ⊢ excess pcSwap N h i c k X (bot c k x t X) ≤ excess pcSwap N h i c k X (bot c k x (t + 1) X)
  unfold excess; split_ifs; /-> h✝ : k = 0  ⊢ 0 ≤ 0 -/ exacts [le_rfl, max_le_max_right _ (eff_le _ _ _ _ (bot_le (.inl ⟨rfl, rfl⟩)) ⟨l, S.lt.2, S.lt.2⟩)]

lemma St.between (S : St N l o sh y c k x t) (d : ℕ) (X : Cfg) :
    (bot o l 2 0 X).Le (bot c k x d X) ∧ (bot c k x d X).Le (bot o l (4 * l + 12) 5 X) := by
  obtain ⟨-, -, p, -, rfl, q, r, -⟩ := S
  --> p : k = 0 ∧ 1 ≤ x ∧ x ≤ 4 ∨ 2 ≤ k ∧ 2 ≤ x ∧ x ≤ 4 * k + 12;  q : 4 ≤ sh + 2 * k
  --> r : sh + 2 * k ≤ 2 * l
  --> ⊢ (bot o l 2 0 X).Le (bot (o + ↑sh) k x d X) ∧ (bot (o + ↑sh) k x d X).Le (bot o l (4 * l + 12) 5 X)
  have key (a) : forced o l 2 0 X a = 0 ∧ forced o l (4 * l + 12) 5 X a = 5 ∨ (a < 2 * o + 2 ∨ 2 * o + 4 * l + 12 < a) ∧
      forced o l 2 0 X a = free X a ∧ forced o l (4 * l + 12) 5 X a = free X a ∧ forced (o + sh) k x d X a = free X a := by
    simp only [forced, show l ≠ 0 by omega, if_false]
    by_cases n : a < 2 * o + 2 ∨ 2 * o + 4 * l + 12 < a <;> simp only [n, if_true, if_false]
    swap; /-> n : ¬(a < 2 * o + 2 ∨ 2 * o + 4 * ↑l + 12 < a)  ⊢ (long) -/ exact .inl ⟨by split_ifs <;> omega, by split_ifs <;> omega⟩
    --> n : a < 2 * o + 2 ∨ 2 * o + 4 * ↑l + 12 < a  ⊢ (long)
    refine .inr ⟨trivial, if_neg (by omega), if_neg (by omega), (if_neg (by omega)).trans ?_⟩
    --> ⊢ (if k = 0 then if (a + 1) / 2 = o + ↑sh + (↑x + 1) / 2 then 5 * (pcSide % 2) else free X a else if a < 2 * (o + ↑sh) + 2 ∨ 2 * (o + ↑sh) + 4 * ↑k + 12 < a then free X a else if a < 2 * (o + ↑sh) + ↑x then 5 else 0) = free X a
    exact ite_eq_iff'.2 ⟨fun _ => if_neg (by omega), fun _ => if_pos (by omega)⟩
  have sub (y) : Hole (o + sh) k y → Hole o l y := by unfold Hole; /-> ⊢ y.1 < 2 ∨ o + ↑sh < y.2 ∧ (y.1 = 2 ∨ y.1 ≤ 2 * ↑k + 1 ∧ y.1 + y.2 ≤ 2 * ↑k + 6 + (o + ↑sh)) → y.1 < 2 ∨ o < y.2 ∧ (y.1 = 2 ∨ y.1 ≤ 2 * ↑l + 1 ∧ y.1 + y.2 ≤ 2 * ↑l + 6 + o) -/ omega
  simp +instances only [Cut.Le, bot, floor, ← forall_and, or_iff_left_of_imp (sub _), or_iff_right_of_imp (sub _)]
  --> ⊢ ∀ (x_1 : P), ∀ x_2 < 4, Hole o l x_1 → ((if Hole o l x_1 then min 5 (forced o l 2 0 X (col x_1 x_2)) else 5) ≤ if Hole (o + ↑sh) k x_1 then min 5 (forced (o + ↑sh) k x d X (col x_1 x_2)) else 0) ∧ (if Hole (o + ↑sh) k x_1 then min 5 (forced (o + ↑sh) k x d X (col x_1 x_2)) else 5) ≤ if Hole o l x_1 then min 5 (forced o l (4 * l + 12) 5 X (col x_1 x_2)) else 0
  intro y t m s
  --> y : P;  m : t < 4;  s : Hole o l y
  --> ⊢ ((if Hole o l y then min 5 (forced o l 2 0 X (col y t)) else 5) ≤ if Hole (o + ↑sh) k y then min 5 (forced (o + ↑sh) k x d X (col y t)) else 0) ∧ (if Hole (o + ↑sh) k y then min 5 (forced (o + ↑sh) k x d X (col y t)) else 5) ≤ if Hole o l y then min 5 (forced o l (4 * l + 12) 5 X (col y t)) else 0
  obtain e | ⟨n, e⟩ := key (col y t) <;> simp only [e, s, if_true]
  --> e : forced o l 2 0 X (col y t) = 0 ∧ forced o l (4 * l + 12) 5 X (col y t) = 5
  --> ⊢ (min 5 0 ≤ …) ∧ … ≤ min 5 5
  · exact ⟨Nat.zero_le _, (ite_le_sup ..).trans (max_le (min_le_left ..) le_rfl)⟩
  --> n : col y t < 2 * o + 2 ∨ 2 * o + 4 * ↑l + 12 < col y t
  --> e : forced o l 2 0 X (col y t) = free X (col y t) ∧ forced o l (4 * l + 12) 5 X (col y t) = free X (col y t) ∧ forced (o + ↑sh) k x d X (col y t) = free X (col y t)
  --> ⊢ (min 5 (free X (col y t)) ≤ if Hole (o + ↑sh) k y then min 5 (free X (col y t)) else 0) ∧ (if Hole (o + ↑sh) k y then min 5 (free X (col y t)) else 5) ≤ min 5 (free X (col y t))
  simp only [show Hole (o + sh) k y by clear key e; unfold Hole col at *; omega, if_true, le_rfl, and_self]

lemma sum_dec (g : Cut → ℝ) (m : n ≤ 4 * l + 10) (p : l ≠ 0) :
    ∑ x ∈ range (n + 1), ∑ t ∈ range 5, (g (bot o l (x + 2) (t + 1) X) - g (bot o l (x + 2) t X)) = g (bot o l (n + 2) 5 X) - g (bot o l 2 0 X) := by
  simp only [fun x => sum_range_sub fun t => g (bot o l x t X)]
  --> ⊢ ∑ x ∈ range (n + 1), (g (bot o l (x + 2) 5 X) - g (bot o l (x + 2) 0 X)) = …
  induction n with
  --> m : 0 ≤ 4 * l + 10  ⊢ ∑ x ∈ range (0 + 1), … = g (bot o l (0 + 2) 5 X) - g (bot o l 2 0 X)
  | zero => exact sum_range_one _
  | succ n ih =>
    --> ih : n ≤ 4 * l + 10 → ∑ x ∈ range (n + 1), (g (bot o l (x + 2) 5 X) - g (bot o l (x + 2) 0 X)) = g (bot o l (n + 2) 5 X) - g (bot o l 2 0 X)
    --> m : n + 1 ≤ 4 * l + 10
    --> ⊢ ∑ x ∈ range (n + 1 + 1), … = g (bot o l (n + 1 + 2) 5 X) - g (bot o l 2 0 X)
    rw [sum_range_succ, ih (by omega), show bot o l (n + 2) 5 X = bot o l (n + 1 + 2) 0 X from congrArg (floor o l) (funext fun a => ?_),
      sub_add_sub_cancel']
    --> a : ℤ  ⊢ forced o l (n + 2) 5 X a = forced o l (n + 1 + 2) 0 X a
    unfold forced; grind only

lemma look_eq (e : ∀ y : P, z.1 ≤ y.1 + 3 → X y = Y y) : look X z = look Y z := by
  replace e (u p) (l : z.1 ≤ u + 3) := e (u, p) l
  --> e : ∀ (u p : ℤ), z.1 ≤ u + 3 → X (u, p) = Y (u, p)
  simp (disch := omega) only [look, row, pair, nb, e]

lemma MM_low (a : ∀ z : P, 2 * pcLegs ≤ z.1 → X z = Y z) (b : ∀ y, B.S y ↔ B'.S y) (e : ∀ z, ¬B.S z → X z = Y z)
    (q : ∀ z, ∀ t < 4, ¬B.S z → B.S (nb z t) → B.w (nb z t) t = B'.w (nb z t) t) : MM N X (view sw h v X) B = MM N Y (view sw h v Y) B' := by
  have s (y) : (view sw h v X).Same (view sw h v Y) y := by
    by_cases m : 2 * pcLegs + 2 < y.1
    swap; /-> m : ¬2 * ↑pcLegs + 2 < y.1 -/ exact Cut.off (mt view_gt m) (mt view_gt m)
    --> m : 2 * ↑pcLegs + 2 < y.1
    replace a (z : P) (l : y.1 ≤ z.1 + 3) := a z (by omega)
    --> a : ∀ (z : P), y.1 ≤ z.1 + 3 → X z = Y z
    simp only [Cut.Same, view, roof, walls, look_eq a, a y (by omega), a (nb y 1) (by dsimp only [nb]; omega), implies_true, and_self]
  exact MM_eq (s · |>.1) b (fun z _ => e z) (fun _ t l _ => (s _).2 t l) q

lemma rim_eq (p : 2 ≤ l) (q : l < pcLegs) (e : ∀ z, ¬Known l o z → X z = Y z) :
    MM N X (view sw h v X) (bot o l x t X) = MM N Y (view sw h v Y) (bot o l x t Y) := by
  rw [show bot o l x t X = bot o l x t Y from congrArg (floor o l) <| funext fun a => ite_congr rfl (fun _ => rfl) fun _ =>
    ite_congr rfl (by omega) fun _ => ite_congr rfl (fun _ => congrArg (5 * ·.toNat) (e _ (by dsimp only [Known]; omega))) fun _ => rfl]
  --> ⊢ MM N X (view sw h v X) (bot o l x t Y) = MM N Y (view sw h v Y) (bot o l x t Y)
  exact MM_low (fun z _ => e z fun s => s.2.1.not_gt (by omega)) (fun _ => .rfl)
    (fun z n => e z fun s => n (by dsimp only [Known, bot, floor, Hole] at s ⊢; omega)) fun _ _ _ _ _ => rfl

lemma Hole.wall (s : Hole c k z) (l : k < pcLegs) (m : 0 ≤ z.2 ∧ z.2 < N) :
    (sys N X (view sw h v X) (floor c k g)).w z t = min 5 (g (col z t)) :=
  (if_neg fun r => (view_gt r).not_ge (by have := s.lt l; omega)).trans (if_neg (not_or_intro m.1.not_gt m.2.not_ge))

lemma col_inj {r : P} (a : ¬Hole c k z) (b : Hole c k (nb z t)) (p : ¬Hole c k r) (q : Hole c k (nb r d)) (l : t < 4) (m : d < 4)
    (e : col (nb z t) t = col (nb r d) d) : z = r ∧ t = d := by
  have n {y z} (a : ¬Hole c k z) (b : Hole c k y) : z.2 < y.2 ∨ y.1 + y.2 < z.1 + z.2 := by clear e; unfold Hole at a b; /-> a : ¬(z.1 < 2 ∨ c < z.2 ∧ (z.1 = 2 ∨ z.1 ≤ 2 * ↑k + 1 ∧ z.1 + z.2 ≤ 2 * ↑k + 6 + c));  b : y.1 < 2 ∨ c < y.2 ∧ (y.1 = 2 ∨ y.1 ≤ 2 * ↑k + 1 ∧ y.1 + y.2 ≤ 2 * ↑k + 6 + c) -/ omega
  have := n a b; have := n a q; have := n p b; have := n p q
  --> this✝² : z.2 < (nb z t).2 ∨ (nb z t).1 + (nb z t).2 < z.1 + z.2
  --> this✝¹ : z.2 < (nb r d).2 ∨ (nb r d).1 + (nb r d).2 < z.1 + z.2
  --> this✝ : r.2 < (nb z t).2 ∨ (nb z t).1 + (nb z t).2 < r.1 + r.2
  --> this : r.2 < (nb r d).2 ∨ (nb r d).1 + (nb r d).2 < r.1 + r.2
  simp only [col, nb, Prod.ext_iff] at *
  --> b : Hole c k (z.1 + 2 * (↑t % 2) - 1, z.2 + ↑t / 2 - ↑t % 2)
  --> q : Hole c k (r.1 + 2 * (↑d % 2) - 1, r.2 + ↑d / 2 - ↑d % 2)
  --> e : z.1 + 2 * (↑t % 2) - 1 + 2 * (z.2 + ↑t / 2 - ↑t % 2) - ↑t / 2 = r.1 + 2 * (↑d % 2) - 1 + 2 * (r.2 + ↑d / 2 - ↑d % 2) - ↑d / 2
  --> this✝² : z.2 < z.2 + ↑t / 2 - ↑t % 2 ∨ z.1 + 2 * (↑t % 2) - 1 + (z.2 + ↑t / 2 - ↑t % 2) < z.1 + z.2
  --> this✝¹ : z.2 < r.2 + ↑d / 2 - ↑d % 2 ∨ r.1 + 2 * (↑d % 2) - 1 + (r.2 + ↑d / 2 - ↑d % 2) < z.1 + z.2
  --> this✝ : r.2 < z.2 + ↑t / 2 - ↑t % 2 ∨ z.1 + 2 * (↑t % 2) - 1 + (z.2 + ↑t / 2 - ↑t % 2) < r.1 + r.2
  --> this : r.2 < r.2 + ↑d / 2 - ↑d % 2 ∨ r.1 + 2 * (↑d % 2) - 1 + (r.2 + ↑d / 2 - ↑d % 2) < r.1 + r.2
  --> ⊢ (z.1 = r.1 ∧ z.2 = r.2) ∧ t = d
  interval_cases t <;> interval_cases d <;> omega

lemma St.edge (S : St N l o sh y c k x t) : ∃ z d, pcStart y sh = pcOwn z d (15 - t) (16 - t) 0 ∧ ∃ r : P, r = (↑(z % 64), o + ↑(z / 64)) ∧
    ¬Hole c k r ∧ Hole c k (nb r (3 - d % 4)) ∧ col (nb r (3 - d % 4)) (3 - d % 4) = 2 * c + x ∧ r.1 ≤ 2 * k + 3 ∧ c ≤ r.2 ∧
    c ≤ (nb r (3 - d % 4)).2 ∧ r.2 ≤ c + 2 * k + 5 := by
  obtain ⟨e, -, p, q, rfl, -, r, -⟩ := S
  --> e : y / 2048 = k ∧ y / 8 % 256 = x ∧ y % 8 = t
  --> p : k = 0 ∧ 1 ≤ x ∧ x ≤ 4 ∨ 2 ≤ k ∧ 2 ≤ x ∧ x ≤ 4 * k + 12;  q : l ≤ 20;  r : sh + 2 * k ≤ 2 * l
  --> ⊢ ∃ z d, … ∧ ∃ r, r = (↑(z % 64), o + ↑(z / 64)) ∧ ¬Hole (o + ↑sh) k r ∧ Hole (o + ↑sh) k (nb r (3 - d % 4)) ∧ col (nb r (3 - d % 4)) (3 - d % 4) = 2 * (o + ↑sh) + ↑x ∧ r.1 ≤ 2 * ↑k + 3 ∧ o + ↑sh ≤ r.2 ∧ o + ↑sh ≤ (nb r (3 - d % 4)).2 ∧ r.2 ≤ o + ↑sh + 2 * ↑k + 5
  simp only [pcStart, e]
  --> ⊢ ∃ z d, pcOwn ((if x < 3 then 2 else max 2 (min (x - 1) (min (2 * k + 1) (4 * k + 12 - x))) + 1) + 64 * (sh + (x + 1 - if x < 3 then 2 else max 2 (min (x - 1) (min (2 * k + 1) (4 * k + 12 - x))) + 1) / 2)) (2 * (x + if x < 3 then 2 else max 2 (min (x - 1) (min (2 * k + 1) (4 * k + 12 - x))) + 1) + 1) (15 - t) (16 - t) 0 = pcOwn z d (15 - t) (16 - t) 0 ∧ …
  refine ⟨_, _, rfl, _, rfl, ?_⟩
  clear e
  generalize e : ite (x < 3) 2 _ = u
  --> u : ℕ;  e : (if x < 3 then 2 else max 2 (min (x - 1) (min (2 * k + 1) (4 * k + 12 - x))) + 1) = u
  --> ⊢ (long)
  replace e : x < 3 ∧ u = 2 ∨ 3 ≤ x ∧ (u = 3 ∧ (k = 0 ∨ 4 * k + 10 ≤ x) ∨ 3 ≤ u ∧ u ≤ x ∧ u ≤ 2 * k + 2 ∧ u + x ≤ 4 * k + 13 ∧
      (u = x ∨ u = 2 * k + 2 ∨ u + x = 4 * k + 13)) := by
    clear * - e p
    generalize a : min (x - 1) _ = m at e
    --> m : ℕ;  a : min (x - 1) (min (2 * k + 1) (4 * k + 12 - x)) = m
    --> e : (if x < 3 then 2 else max 2 m + 1) = u
    have b : 1 ≤ x ∧ x ≤ 4 * k + 12 := by clear a e; omega
    replace a : m < x ∧ m ≤ 2 * k + 1 ∧ m + x ≤ 4 * k + 12 ∧ (m + 1 = x ∨ m = 2 * k + 1 ∨ m + x = 4 * k + 12) := by clear p e; omega
    obtain e | ⟨n, e⟩ := ite_eq_iff.1 e
    --> e : x < 3 ∧ 2 = u
    · exact .inl ⟨e.1, e.2.symm⟩
    --> n : ¬x < 3;  e : max 2 m + 1 = u
    exact .inr ⟨not_lt.1 n, (le_or_gt m 1).imp (by omega) (by omega)⟩
  have a : u < 64 := by omega
  rw [Nat.add_mul_mod_self_left, Nat.add_mul_div_left _ _ a.pos, Nat.mod_eq_of_lt a, Nat.div_eq_of_lt a]
  obtain ⟨i, a, b⟩ : ∃ i, (x + 1 - u) / 2 = i ∧ ((2 * (x + u) + 1) % 4 = 1 ∧ x = u + 2 * i ∨ (2 * (x + u) + 1) % 4 = 3 ∧ x + 1 = u + 2 * i) :=
    ⟨_, rfl, by have : u ≤ x + 1 := (by omega); clear * - this; /-> ⊢ (2 * (x + u) + 1) % 4 = 1 ∧ x = u + 2 * ((x + 1 - u) / 2) ∨ (2 * (x + u) + 1) % 4 = 3 ∧ x + 1 = u + 2 * ((x + 1 - u) / 2) -/ omega⟩
  obtain ⟨b, d⟩ | ⟨b, d⟩ := b <;> rw [a, b] <;> clear a b <;> dsimp only [Hole, col, nb] <;> and_intros <;> omega

theorem St.anchor (S : St N l o sh y c k x t) : ∃ z d, pcStart y sh = pcOwn z d (15 - t) (16 - t) 0 ∧
    ∀ v, Anchor X (sys N X (view sw h v X) (bot c k x t X)) (dec sw N h v c k x t X) (↑(z % 64), o + ↑(z / 64)) (d % 4) (4 - t) := by
  obtain ⟨z, d, e, r, hr, a, b, p, q⟩ := S.edge
  --> z d : ℕ;  e : pcStart y sh = pcOwn z d (15 - t) (16 - t) 0;  r : P
  --> hr : r = (↑(z % 64), o + ↑(z / 64));  a : ¬Hole c k r;  b : Hole c k (nb r (3 - d % 4))
  --> p : col (nb r (3 - d % 4)) (3 - d % 4) = 2 * c + ↑x
  --> q : r.1 ≤ 2 * ↑k + 3 ∧ c ≤ r.2 ∧ c ≤ (nb r (3 - d % 4)).2 ∧ r.2 ≤ c + 2 * ↑k + 5
  refine ⟨z, d, e, fun v => hr ▸ ?_⟩
  --> v : ℕ
  --> ⊢ Anchor X (sys N X (view sw h v X) (bot c k x t X)) (dec sw N h v c k x t X) r (d % 4) (4 - t)
  clear e hr
  generalize d % 4 = d at *
  --> b : Hole c k (nb r (3 - d));  p : col (nb r (3 - d)) (3 - d) = 2 * c + ↑x
  --> q : r.1 ≤ 2 * ↑k + 3 ∧ c ≤ r.2 ∧ c ≤ (nb r (3 - d)).2 ∧ r.2 ≤ c + 2 * ↑k + 5
  --> ⊢ Anchor X (sys N X (view sw h v X) (bot c k x t X)) (dec sw N h v c k x t X) r d (4 - t)
  obtain ⟨-, ⟨lt, lk⟩, -, f⟩ := S
  --> f : l ≤ 20 ∧ c = o + ↑sh ∧ 4 ≤ sh + 2 * k ∧ sh + 2 * k ≤ 2 * l ∧ 40 ≤ o + 2 * ↑l ∧ o + 100 ≤ ↑N
  --> lt : t < 5;  lk : k < pcLegs
  have w (t) : (sys N X (view sw h v X) (bot c k x t X)).w (nb r (3 - d)) (3 - d) = min 5 t :=
    (b.wall lk (by dsimp only [nb] at q ⊢; omega)).trans (congrArg _ (if_pos p))
  have n : Next (sys N X (view sw h v X) (bot c k x t X)) (sys N X (view sw h v X) (bot c k x (t + 1) X)) r (3 - d) := by
    refine ⟨rfl, not_or_intro (mt view_gt (by omega)) (not_or_intro (by dsimp only [ends, walls]; omega) a), .inr (.inr b), fun z i l s n => ?_⟩
    --> f : l✝ ≤ 20 ∧ c = o + ↑sh ∧ 4 ≤ sh + 2 * k ∧ sh + 2 * k ≤ 2 * l✝ ∧ 40 ≤ o + 2 * ↑l✝ ∧ o + 100 ≤ ↑N
    --> z : P;  i : ℕ;  l : i < 4;  s : (sys N X (view sw h v X) (bot c k x t X)).S (nb z i)
    --> n : ¬(sys N X (view sw h v X) (bot c k x t X)).S z
    --> ⊢ ….w (nb z i) i = (sys N X (view sw h v X) (bot c k x t X)).w (nb z i) i + if z = r ∧ i = 3 - d then 1 else 0
    split_ifs with e
    --> e : z = r ∧ i = 3 - d
    --> ⊢ (sys N X (view sw h v X) (bot c k x (t + 1) X)).w (nb z i) i = (sys N X (view sw h v X) (bot c k x t X)).w (nb z i) i + 1
    · rw [e.1, e.2, w, w, min_eq_right lt, min_eq_right lt.le]
    --> e : ¬(z = r ∧ i = 3 - d)
    --> ⊢ (sys N X (view sw h v X) (bot c k x (t + 1) X)).w (nb z i) i = (sys N X (view sw h v X) (bot c k x t X)).w (nb z i) i + 0
    refine ite_congr rfl (fun _ => rfl) fun u => ite_congr rfl (fun _ => rfl) fun v => congrArg (min 5) ?_
    --> w : ∀ (t : ℕ), (sys N X (view sw h v✝ X) (bot c k x t X)).w (nb r (3 - d)) (3 - d) = min 5 t
    --> s : (sys N X (view sw h v✝ X) (bot c k x t X)).S (nb z i)
    --> n : ¬(sys N X (view sw h v✝ X) (bot c k x t X)).S z;  u : ¬(view sw h v✝ X).S (nb z i)
    --> v : ¬(ends N X).S (nb z i)
    --> ⊢ forced c k x (t + 1) X (col (nb z i) i) = forced c k x t X (col (nb z i) i)
    have m := p ▸ mt (col_inj (n ∘ .inr ∘ .inr) ((s.resolve_left u).resolve_left v) a b l (Nat.sub_lt_succ ..)) e
    --> m : ¬col (nb z i) i = 2 * c + ↑x
    exact (if_neg m).trans (if_neg m).symm
  simpa only [w, min_eq_right lt.le] using! n.anchor (sys_in le_rfl) (fun y d => by
    --> b : Hole c k (nb r (3 - d✝));  p : col (nb r (3 - d✝)) (3 - d✝) = 2 * c + ↑x
    --> q : r.1 ≤ 2 * ↑k + 3 ∧ c ≤ r.2 ∧ c ≤ (nb r (3 - d✝)).2 ∧ r.2 ≤ c + 2 * ↑k + 5
    --> w : ∀ (t : ℕ), (sys N X (view sw h v X) (bot c k x t X)).w (nb r (3 - d✝)) (3 - d✝) = min 5 t
    --> n : Next (sys N X (view sw h v X) (bot c k x t X)) (sys N X (view sw h v X) (bot c k x (t + 1) X)) r (3 - d✝)
    --> y : P
    --> ⊢ (sys N X (view sw h v X) (bot c k x t X)).w y d ≤ (sys N X (view sw h v X) (bot c k x (t + 1) X)).w y d
    dsimp +instances only [sys, Cut.add]; split_ifs
    --> h✝ : (view sw h v X).S y  ⊢ (view sw h v X).w y d ≤ (view sw h v X).w y d
    exacts [le_rfl, le_rfl, min_le_min_left 5 (forced_le _)]) X

end
end Perc

end

section -- Perc.Step


/-! The mean gain from moving the step, in terms of single tokens. -/
namespace Perc
noncomputable section
open Finset Function Numerics Problem

def Φ (N : ℕ) (T : Cfg → Cut) (c : ℤ) (X : Cfg) : ℝ := MM N X (T X) (floor c 0 (free X))
def D (N n : ℕ) (c : ℤ) : ℝ := E (Φ N (roof 0 n 0) c) - E (Φ N (roof 0 n 0) (c - 1))
def Ψ (N h : ℕ) (c : ℤ) (X : Cfg) : ℝ := ∑ i ∈ range (2 * pcGap), 5 / 4 * (Φ N (view 0 h 64) c X - Φ N (view 0 h (4 * i + 1)) c X)
def Cond (l : ℕ) (o : ℤ) (f : Cfg → ℝ) (K : Cfg) : ℝ := E fun Y => f (mix (Known l o) K Y)
def seed (c : ℤ) (z : P) : P := (0, 10 * z.1 + z.2 - c + 3)
def Root (c : ℤ) (f : Cfg → ℝ) (B : Cfg) : ℝ := Cond 2 (c - 4) f (B ∘ seed c)
def sel (w : ℕ) : ℕ := 3 + pcRight (min w (9223372036854775807 - w)) % 2
def perm (n : ℕ) (Z : Cfg) (z : P) : P := if z.1 = n + 1 ∧ Z z then nb z 1 else if z.1 = n + 2 ∧ Z (nb z 2) then nb z 2 else z
def put (c : ℤ) (b d : Bool) (X : Cfg) : Cfg := update (update X (1, c) b) (0, c + 1) d

variable {N h n v l k x t : ℕ} {o c c' : ℤ} {f : Cfg → ℝ} {a b d s : Bool} {X : Cfg} {z : P}

@[fun_prop] lemma Φ_cont : Continuous (Φ N (roof 0 n v) c) := MM_cont fun _ _ _ => id
@[fun_prop] lemma Ψ_cont : Continuous (Ψ N h c) := continuous_finsetSum _ fun _ _ => (Φ_cont.sub Φ_cont).const_mul _
@[fun_prop] lemma put_cont : Continuous (put c b d) := by unfold put; /-> ⊢ Continuous fun X => update (update X (1, c) b) (0, c + 1) d -/ fun_prop
@[fun_prop] lemma not_cont : Continuous not := continuous_of_discreteTopology
lemma cond_cont (hf : Continuous f) (j : P → P) : Continuous fun B : Cfg => Cond l o f (B ∘ j) :=
  E_cont (hf.comp (mix_cont _ (Pi.continuous_precomp j).fst' continuous_snd))

lemma E_root (hf : Continuous f) (c : ℤ) : E (Root c f) = E f :=
  E_mix hf _ _ fun a b => by simp only [Known, seed, Prod.ext_iff]; /-> ⊢ 0 ≤ a.1 ∧ a.1 ≤ 2 * ↑2 + 1 ∧ c - 4 < a.2 ∧ a.1 + a.2 ≤ 2 * ↑2 + 6 + (c - 4) → 0 ≤ b.1 ∧ b.1 ≤ 2 * ↑2 + 1 ∧ c - 4 < b.2 ∧ b.1 + b.2 ≤ 2 * ↑2 + 6 + (c - 4) → True ∧ 10 * a.1 + a.2 - c + 3 = 10 * b.1 + b.2 - c + 3 → a.1 = b.1 ∧ a.2 = b.2 -/ omega

lemma perm_low (Z : Cfg) (l : z.1 ≠ n + 1 ∧ z.1 ≠ n + 2) : perm n Z z = z := by simp [perm, l]

lemma perm_top (Z : Cfg) (e : z.1 = n + 1) : perm n Z z = cond (Z z) (nb z 1) z ∧ perm n Z (nb z 1) = cond (Z z) z (nb z 1) := by
  have a : (nb z 1).1 = n + 2 := by dsimp only [nb]; /-> ⊢ z.1 + 2 * (↑1 % 2) - 1 = ↑n + 2 -/ omega
  rw [perm, perm, nb_nb z (t := 1) (by decide)]
  --> ⊢ ((if z.1 = ↑n + 1 ∧ Z z = true then nb z 1 else if z.1 = ↑n + 2 ∧ Z (nb z 2) = true then nb z 2 else z) = bif Z z then nb z 1 else z) ∧ (if (nb z 1).1 = ↑n + 1 ∧ Z (nb z 1) = true then nb (nb z 1) 1 else if (nb z 1).1 = ↑n + 2 ∧ Z z = true then z else nb z 1) = bif Z z then z else nb z 1
  cases Z z <;> simp [a, e]

lemma perm_perm (n : ℕ) (Y Z : Cfg) : perm n Y ∘ perm n Z = perm n fun z => Y z ^^ Z z := funext fun z => by
  --> ⊢ (perm n Y ∘ perm n Z) z = perm n (fun z => Y z ^^ Z z) z
  by_cases l : z.1 ≠ n + 1 ∧ z.1 ≠ n + 2
  --> l : z.1 ≠ ↑n + 1 ∧ z.1 ≠ ↑n + 2
  · simp only [comp_apply, perm_low _ l]
  --> l : ¬(z.1 ≠ ↑n + 1 ∧ z.1 ≠ ↑n + 2)
  obtain ⟨y, e, h⟩ : ∃ y : P, y.1 = n + 1 ∧ (y = z ∨ nb y 1 = z) :=
    if e : z.1 = n + 1 then ⟨z, e, .inl rfl⟩ else ⟨nb z 2, by dsimp only [nb]; omega, .inr (nb_nb z (t := 2) (by decide))⟩
  obtain rfl | rfl := h <;> cases a : Y y <;> cases b : Z y <;> simp [perm_top _ e, a, b]

lemma roof_eq : roof 0 n 0 = fun X => walls (n < ·.1) fun y t => if t / 2 % 2 = 0 then X y else X (nb y 1) := by
  ext1 X; /-> X : Cfg  ⊢ roof 0 n 0 X = walls (fun x => ↑n < x.1) fun y t => if t / 2 % 2 = 0 then X y else X (nb y 1) -/ simp [roof, eq_ite_iff]

lemma view_eq (hv : v % 4 < 2) : view 0 h v = roof 0 (line h v) 0 := by
  obtain e | e := Nat.le_one_iff_eq_zero_or_eq_one.1 (Nat.le_of_lt_succ hv) <;> ext1 X <;> simp [view, roof, e, eq_ite_iff]

lemma look_perm (X Z : Cfg) (n : ℕ) (p : ℤ) : look (X ∘ perm n Z) (n + 1, p) = look X (n + 1, p) := by
  have a (p) : pair (X ∘ perm n Z) (n + 1, p) = pair X (n + 1, p) := by
    simp only [pair, comp_apply, @perm_top n (n + 1, p) Z rfl]; cases Z _; /-> ⊢ (X (bif false then nb (↑n + 1, p) 1 else (↑n + 1, p))).toNat + (X (bif false then (↑n + 1, p) else nb (↑n + 1, p) 1)).toNat = (X (↑n + 1, p)).toNat + (X (nb (↑n + 1, p) 1)).toNat -/ exacts [rfl, add_comm ..]
  have b (u p) (l : u ≤ (n : ℤ)) := @perm_low n (u, p) Z (by dsimp only; /-> u : ℤ;  l : u ≤ ↑n  ⊢ u ≠ ↑n + 1 ∧ u ≠ ↑n + 2 -/ omega)
  --> b : ∀ (u p : ℤ), u ≤ ↑n → perm n Z (u, p) = (u, p)
  simp (disch := omega) only [look, a, row, comp_apply, b]

lemma unswap (lg : 2 ≤ pcLegs) (hv : v % 4 < 2) (K : Cfg) : Cond 2 o (fun X => MM N X (view pcSwap h v X) (bot c k x t X)) K =
    Cond 2 o (fun X => MM N X (view 0 h v X) (bot c k x t X)) K := by
  have ln := line_ge h v
  --> ln : 2 * pcLegs + 2 ≤ line h v
  let s (X : Cfg) (y : P) : Bool := pcSwap (look X (line h v + 1, y.2)) % 2 = 1
  have e (Y Z : Cfg) : mix (Known 2 o) K (Y ∘ perm (line h v) Z) = mix (Known 2 o) K Y ∘ perm (line h v) Z := funext fun z => by
    --> Y Z : Cfg;  z : P
    --> ⊢ mix (Known 2 o) K (Y ∘ perm (line h v) Z) z = (mix (Known 2 o) K Y ∘ perm (line h v) Z) z
    by_cases l : z.1 ≠ line h v + 1 ∧ z.1 ≠ line h v + 2
    --> l : z.1 ≠ ↑(line h v) + 1 ∧ z.1 ≠ ↑(line h v) + 2
    · rw [comp_apply, perm_low Z l, mix, comp_apply, perm_low Z l, mix]
    --> l : ¬(z.1 ≠ ↑(line h v) + 1 ∧ z.1 ≠ ↑(line h v) + 2)
    refine (if_neg fun k => k.2.1.not_gt (by omega)).trans (if_neg fun k => k.2.1.not_gt ?_).symm
    --> k : Known 2 o (perm (line h v) Z z)  ⊢ 2 * ↑2 + 1 < (perm (line h v) Z z).1
    unfold perm nb; /-> ⊢ 2 * ↑2 + 1 < (if z.1 = ↑(line h v) + 1 ∧ Z z = true then (z.1 + 2 * (↑1 % 2) - 1, z.2 + ↑1 / 2 - ↑1 % 2) else if z.1 = ↑(line h v) + 2 ∧ Z (z.1 + 2 * (↑2 % 2) - 1, z.2 + ↑2 / 2 - ↑2 % 2) = true then (z.1 + 2 * (↑2 % 2) - 1, z.2 + ↑2 / 2 - ↑2 % 2) else z).1 -/ split_ifs <;> omega
  have m := mix_cont (Known 2 o) (continuous_const (y := K)) continuous_id
  --> m : Continuous fun x => mix (Known 2 o) K (id x)
  refine .trans (congrArg E (funext fun Y => ?_)) (E_select (π := perm (line h v)) (s := fun Y => s (mix (Known 2 o) K Y)) (bot_cont.comp' m)
    (continuous_pi fun z => ((IsLocallyConstant.iff_eventually_eq _).2 fun p => ?_).continuous)
    (continuous_pi fun z => (continuous_of_discreteTopology (f := fun k => decide (pcSwap k % 2 = 1))).comp ((look_cont _).comp m))
    (fun Y => Involutive.injective fun z => (congrFun (perm_perm _ Y Y) z).trans (by simp [perm])) (perm_perm _)
    fun X Y => by simp only [e, s, look_perm])
  swap
  --> z : P;  p : Cfg × Cfg
  --> ⊢ ∀ᶠ (y : Cfg × Cfg) in nhds p, (y.1 ∘ perm (line h v) y.2) z = (p.1 ∘ perm (line h v) p.2) z
  · rw [nhds_prod_eq]
    --> ⊢ ∀ᶠ (y : Cfg × Cfg) in nhds p.1 ×ˢ nhds p.2, (y.1 ∘ perm (line h v) y.2) z = (p.1 ∘ perm (line h v) p.2) z
    filter_upwards [(near_eq (continuous_apply (perm (line h v) p.2 z)) p.1).prod_mk
      ((near_eq (continuous_apply z) p.2).and (near_eq (continuous_apply (nb z 2)) p.2))] with q ⟨a, b, c⟩
    --> q : Cfg × Cfg;  a : q.1 (perm (line h v) p.2 z) = p.1 (perm (line h v) p.2 z);  b : q.2 z = p.2 z
    --> c : q.2 (nb z 2) = p.2 (nb z 2)  ⊢ (q.1 ∘ perm (line h v) q.2) z = (p.1 ∘ perm (line h v) p.2) z
    rwa [comp_apply, perm, b, c]
  --> Y : Cfg
  --> ⊢ … (mix (Known 2 o) K Y) = MM N (mix (Known 2 o) K (id (Y ∘ perm (line h v) (s (mix (Known 2 o) K Y))))) (view 0 h v (mix (Known 2 o) K (id (Y ∘ perm (line h v) (s (mix (Known 2 o) K Y)))))) (bot c k x t (mix (Known 2 o) K (id (Y ∘ perm (line h v) (s (mix (Known 2 o) K Y))))))
  simp only [id, e]
  --> ⊢ MM N (mix (Known 2 o) K Y) (view pcSwap h v (mix (Known 2 o) K Y)) (bot c k x t (mix (Known 2 o) K Y)) = MM N (mix (Known 2 o) K Y ∘ …) (view 0 h v (mix (Known 2 o) K Y ∘ …)) (bot c k x t (mix (Known 2 o) K Y ∘ …))
  generalize mix (Known 2 o) K Y = X
  --> X : P → Bool
  --> ⊢ MM N X (view pcSwap h v X) (bot c k x t X) = MM N (X ∘ perm (line h v) (s X)) (view 0 h v (X ∘ perm (line h v) (s X))) (bot c k x t (X ∘ perm (line h v) (s X)))
  have n : v % 4 ≠ 3 ∧ ∀ (p : Prop) [Decidable p], v % 4 ≠ if p then 3 else 2 := ⟨by omega, fun _ _ => by split_ifs <;> omega⟩
  have low (z : P) (l : z.1 ≤ line h v) : X z = X (perm (line h v) (s X) z) := by rw [perm_low _ (by omega)]
  refine MM_eq ?_ (fun _ => .rfl) (fun z n _ => low z (not_lt.1 (n ∘ .inl))) (fun z t l => ?_) fun z t _ _ _ => ?_
  --> ⊢ ∀ (y : P), (view pcSwap h v X).S y ↔ (view 0 h v (X ∘ perm (line h v) (s X))).S y
  · simp [view, roof, walls, n]
  --> z : P;  l : t < 4
  --> ⊢ ¬(view pcSwap h v X).S z → (view pcSwap h v X).S (nb z t) → (view pcSwap h v X).w (nb z t) t = ….w (nb z t) t
  · simp only [view, roof, walls, n, false_and, or_false, if_false, comp_apply]
    --> ⊢ ¬↑(line h v) < z.1 → ↑(line h v) < (nb z t).1 → 5 * (if (pcSwap (look X (nb z t)) + t / 2) % 2 = 0 then X (nb z t) else X (nb (nb z t) 1)).toNat = 5 * (if (0 (look (X ∘ perm (line h v) (s X)) (nb z t)) + t / 2) % 2 = 0 then X (perm (line h v) (s X) (nb z t)) else X (perm (line h v) (s X) (nb (nb z t) 1))).toNat
    intro a b
    --> a : ¬↑(line h v) < z.1;  b : ↑(line h v) < (nb z t).1
    have e : (nb z t).1 = line h v + 1 := by dsimp only [nb] at b ⊢; /-> b : ↑(line h v) < z.1 + 2 * (↑t % 2) - 1  ⊢ z.1 + 2 * (↑t % 2) - 1 = ↑(line h v) + 1 -/ omega
    simp only [perm_top _ e, s, ← e]
    --> ⊢ … = 5 * (if … then X (bif decide (pcSwap (look X ((nb z t).1, (nb z t).2)) % 2 = 1) then nb (nb z t) 1 else nb z t) else X (bif decide (pcSwap (look X ((nb z t).1, (nb z t).2)) % 2 = 1) then nb z t else nb (nb z t) 1)).toNat
    rcases (pcSwap (look X (nb z t))).mod_two_eq_zero_or_one with a | a <;> rcases (t / 2).mod_two_eq_zero_or_one with b | b <;>
      rw [Nat.add_mod, a] <;> simp [b]
  --> z : P;  x✝² : t < 4;  x✝¹ : ¬(bot c k x t✝ X).S z;  x✝ : (bot c k x t✝ X).S (nb z t)
  --> ⊢ (bot c k x t✝ X).w (nb z t) t = (bot c k x t✝ (X ∘ perm (line h v) (s X))).w (nb z t) t
  simp only [bot, floor, forced, free, comp_apply, fun a : ℤ => low (a % 2, a / 2) (by dsimp only; /-> a : ℤ  ⊢ a % 2 ≤ ↑(line h v) -/ omega)]

lemma root_F (lg : 2 ≤ pcLegs) (B : Cfg) :
    ∑ t ∈ range 5, Root c (F pcSwap N h c 0 x t) B = Root c (fun X => ∑ t ∈ range 5, F 0 N h c 0 x t X) B := by
  have a {v t} (l) := @unswap N h v 0 x t (c - 4) c lg l
  --> a : ∀ {v t : ℕ}, v % 4 < 2 → ∀ (K : Cfg), Cond 2 (c - 4) (fun X => MM N X (view pcSwap h v X) (bot c 0 x t X)) K = Cond 2 (c - 4) (fun X => MM N X (view 0 h v X) (bot c 0 x t X)) K
  have m := mix_cont (Known 2 (c - 4)) (continuous_const (y := B ∘ seed c)) continuous_id'
  --> m : Continuous fun x => mix (Known 2 (c - 4)) (B ∘ seed c) x
  simp only [Root, Cond, E_sum _ fun _ => F_cont.comp' m] at a ⊢
  --> a : ∀ {v t : ℕ}, v % 4 < 2 → ∀ (K : Cfg), (E fun Y => MM N (mix (Known 2 (c - 4)) K Y) (view pcSwap h v (mix (Known 2 (c - 4)) K Y)) (bot c 0 x t (mix (Known 2 (c - 4)) K Y))) = E fun Y => MM N (mix (Known 2 (c - 4)) K Y) (view 0 h v (mix (Known 2 (c - 4)) K Y)) (bot c 0 x t (mix (Known 2 (c - 4)) K Y))
  --> ⊢ (∑ t ∈ range 5, E fun Y => F pcSwap N h c 0 x t (mix (Known 2 (c - 4)) (B ∘ seed c) Y)) = ∑ i ∈ range 5, E fun x_1 => F 0 N h c 0 x i (mix (Known 2 (c - 4)) (B ∘ seed c) x_1)
  simp only [F, late, excess, if_true, sub_self, sub_zero, E_sum _ fun _ => ((dec_cont.fun_sub dec_cont).const_mul _).comp' m, E_mul, E_sub (dec_cont.comp' m) (dec_cont.comp' m)]
  simp [dec, E_sub (bot_cont.comp' m) (bot_cont.comp' m), a]

lemma Ψ_flip (X : Cfg) : Ψ N h c (!X ·) = Ψ N h c X := by
  have a {v} (hv : v % 4 < 2) : Φ N (view 0 h v) c (!X ·) = Φ N (view 0 h v) c X := by
    rw [view_eq hv, roof_eq]
    --> ⊢ (Φ N (fun X => walls (fun x => ↑(line h v) < x.1) fun y t => if t / 2 % 2 = 0 then X y else X (nb y 1)) c fun x => !X x) = Φ N (fun X => walls (fun x => ↑(line h v) < x.1) fun y t => if t / 2 % 2 = 0 then X y else X (nb y 1)) c X
    refine (M_congr (fun y => ⟨?_, fun t _ _ => ?_⟩) fun _ _ => rfl).trans (M_flip ..)
    --> y : P
    --> ⊢ (sys N (fun x => !X x) (… fun x => !X x) (floor c 0 (free fun x => !X x))).S y ↔ (sys N X (… X) (floor c 0 (free X))).flip.S y
    · exact .rfl
    --> y : P;  t : ℕ;  x✝¹ : t < 4
    --> x✝ : (sys N (fun x => !X x) ((fun X => walls (fun x => ↑(line h v) < x.1) fun y t => if t / 2 % 2 = 0 then X y else X (nb y 1)) fun x => !X x) (floor c 0 (free fun x => !X x))).S y
    --> ⊢ (sys N (fun x => !X x) (… fun x => !X x) (floor c 0 (free fun x => !X x))).w y t = (sys N X (… X) (floor c 0 (free X))).flip.w y t
    have e (b : Bool) : 5 * (!b).toNat = 5 - 5 * b.toNat ∧ min 5 (5 * (!b).toNat) = 5 - min 5 (5 * b.toNat) := by revert b; /-> ⊢ ∀ (b : Bool), 5 * (!b).toNat = 5 - 5 * b.toNat ∧ min 5 (5 * (!b).toNat) = 5 - min 5 (5 * b.toNat) -/ decide
    dsimp +instances only [sys, Cut.flip, Cut.add, walls, ends]
    --> ⊢ (if ↑(line h v) < y.1 then 5 * (if t / 2 % 2 = 0 then !X y else !X (nb y 1)).toNat else if y.2 < 0 ∨ ↑N ≤ y.2 then 5 * (!X (nb y (3 - t))).toNat else (floor c 0 (free fun x => !X x)).w y t) = 5 - if ↑(line h v) < y.1 then 5 * (if t / 2 % 2 = 0 then X y else X (nb y 1)).toNat else if y.2 < 0 ∨ ↑N ≤ y.2 then 5 * (X (nb y (3 - t))).toNat else (floor c 0 (free X)).w y t
    split_ifs; /-> h✝¹ : ↑(line h v) < y.1;  h✝ : t / 2 % 2 = 0  ⊢ 5 * (!X y).toNat = 5 - 5 * (X y).toNat -/ exacts [(e _).1, (e _).1, (e _).1, (e _).2]
  simp [Ψ, a]

lemma free_put (a : ℤ) : free (put c b d X) a = if a = 2 * c + 2 then 5 * d.toNat else if a = 2 * c + 1 then 5 * b.toNat else free X a := by
  have e : ((a % 2, a / 2) = (0, c + 1) ↔ a = 2 * c + 2) ∧ ((a % 2, a / 2) = (1, c) ↔ a = 2 * c + 1) := by simp only [Prod.ext_iff]; /-> ⊢ (a % 2 = 0 ∧ a / 2 = c + 1 ↔ a = 2 * c + 2) ∧ (a % 2 = 1 ∧ a / 2 = c ↔ a = 2 * c + 1) -/ omega
  simp only [free, put, update_apply, e, apply_ite Bool.toNat, mul_ite]

lemma put_high (l : 2 ≤ z.1) : put c b d X z = X z :=
  (update_of_ne (by rintro rfl; omega) ..).trans (update_of_ne (by rintro rfl; omega) ..)

lemma sum_F (lg : 2 ≤ pcLegs) {b d : Bool → Bool} (e : ∀ a X, forced c' 0 x (5 * a.toNat) X = free (put c (b a) (d a) X)) (X : Cfg) :
    ∑ t ∈ range 5, F 0 N h c' 0 x t X = Ψ N h c' (put c (b true) (d true) X) - Ψ N h c' (put c (b false) (d false) X) := by
  have p (v a) : Φ N (view 0 h v) c' (put c (b a) (d a) X) = MM N X (view 0 h v X) (bot c' 0 x (5 * a.toNat) X) :=
    MM_low (fun _ _ => put_high (by omega)) (fun _ => .rfl) (fun _ n => put_high (not_lt.1 (n ∘ .inl))) fun _ _ _ _ _ => by rw [bot, e]
  simp only [Ψ, F, late, excess, if_true, sub_self, sub_zero, sum_comm (t := range (2 * pcGap)), ← sum_sub_distrib, p]
  --> ⊢ ∑ y ∈ range (2 * pcGap), ∑ x_1 ∈ range 5, 5 / 4 * (dec 0 N h 64 c' 0 x x_1 X - dec 0 N h (4 * y + 1) c' 0 x x_1 X) = ∑ x_1 ∈ range (2 * pcGap), (5 / 4 * (MM N X (view 0 h 64 X) (bot c' 0 x (5 * true.toNat) X) - MM N X (view 0 h (4 * x_1 + 1) X) (bot c' 0 x (5 * true.toNat) X)) - 5 / 4 * (MM N X (view 0 h 64 X) (bot c' 0 x (5 * false.toNat) X) - MM N X (view 0 h (4 * x_1 + 1) X) (bot c' 0 x (5 * false.toNat) X)))
  refine sum_congr rfl fun i _ => ?_
  --> i : ℕ;  x✝ : i ∈ range (2 * pcGap)
  --> ⊢ ∑ x_1 ∈ range 5, 5 / 4 * (dec 0 N h 64 c' 0 x x_1 X - dec 0 N h (4 * i + 1) c' 0 x x_1 X) = 5 / 4 * (… - MM N X (view 0 h (4 * i + 1) X) (bot c' 0 x (5 * true.toNat) X)) - 5 / 4 * (… - MM N X (view 0 h (4 * i + 1) X) (bot c' 0 x (5 * false.toNat) X))
  rw [← mul_sum, sum_sub_distrib]
  --> ⊢ 5 / 4 * (∑ x_1 ∈ range 5, dec 0 N h 64 c' 0 x x_1 X - ∑ x_1 ∈ range 5, dec 0 N h (4 * i + 1) c' 0 x x_1 X) = …
  simp only [dec, fun v => sum_range_sub fun t => MM N X (view 0 h v X) (bot c' 0 x t X), Bool.toNat, cond]; ring

lemma Φ_site (lg : 2 ≤ pcLegs) (lc : 0 < c ∧ c + 1 < N) (e : b = a ∨ d = a) : Φ N (view 0 h v) c (put c b d (update X (2, c) a)) =
    Φ N (view 0 h v) (c - 1) (put c a a X) + (12 / 5 + sign a * (sign b + sign d)) := by
  generalize hY : put c b d _ = Y
  --> Y : Cfg;  hY : put c b d (update X (2, c) a) = Y
  --> ⊢ Φ N (view 0 h v) c Y = Φ N (view 0 h v) (c - 1) (put c a a X) + (12 / 5 + sign a * (sign b + sign d))
  have hr : Y (2, c) = a := hY ▸ (put_high le_rfl).trans (update_self ..)
  have off (z) (n : ¬Hole (c - 1) 0 z) : put c a a X z = Y z := by
    have l := not_lt.1 (n ∘ .inl)
    --> l : 2 ≤ z.1
    rw [← hY, put_high l, put_high l, update_of_ne (by rintro rfl; /-> n : ¬Hole (c - 1) 0 (2, c);  l : 2 ≤ (2, c).1  ⊢ False -/ simp [Hole] at n)]
  let B := (walls (· = (2, c)) fun _ _ => a).add (floor c 0 (free Y))
  have S {y : P} (l : y.1 ≤ 3 ∧ 0 ≤ y.2 ∧ y.2 < N) : ¬(view 0 h v Y).S y ∧ ¬(ends N Y).S y :=
    ⟨mt view_gt (by omega), not_or_intro l.2.1.not_gt l.2.2.not_ge⟩
  have R := @S (2, c) (by dsimp only; /-> ⊢ 2 ≤ 3 ∧ 0 ≤ c ∧ c < ↑N -/ omega)
  --> R : ¬(view 0 h v Y).S (2, c) ∧ ¬(ends N Y).S (2, c)
  replace S (t) (l : t < 4) := @S (nb (2, c) t) (by dsimp only [nb]; /-> t : ℕ;  l : t < 4  ⊢ 2 + 2 * (↑t % 2) - 1 ≤ 3 ∧ 0 ≤ c + ↑t / 2 - ↑t % 2 ∧ c + ↑t / 2 - ↑t % 2 < ↑N -/ omega)
  --> S : ∀ t < 4, ¬(view 0 h v Y).S (nb (2, c) t) ∧ ¬(ends N Y).S (nb (2, c) t)
  refine (M_site (r := (2, c)) (C := sys N Y (view 0 h v Y) _) (D := sys N Y (view 0 h v Y) B) (x := sign b + sign d) (sys_in le_rfl)
    (fun z n => (sys_in (sw := 0) (g := 0) le_rfl z n).imp_right (.imp_right .inr))
    (fun y n => (Cut.same _).add ((Cut.same _).add ⟨(or_iff_right n).symm, fun _ _ _ => (if_neg n).symm⟩))
    (not_or_intro R.1 (not_or_intro R.2 (by simp [floor, Hole]))) (.inr (.inr (.inl rfl)))
    (fun t l => (or_iff_right (S t l).1).trans ((or_iff_right (S t l).2).trans (by dsimp only [floor, Hole, nb]; /-> t : ℕ;  l : t < 4  ⊢ 2 + 2 * (↑t % 2) - 1 < 2 ∨ c < c + ↑t / 2 - ↑t % 2 ∧ (2 + 2 * (↑t % 2) - 1 = 2 ∨ 2 + 2 * (↑t % 2) - 1 ≤ 2 * ↑0 + 1 ∧ 2 + 2 * (↑t % 2) - 1 + (c + ↑t / 2 - ↑t % 2) ≤ 2 * ↑0 + 6 + c) ↔ ¬t % 2 = 1 -/ omega)))
    (fun _ _ => hr ▸ (if_neg R.1).trans ((if_neg R.2).trans (if_pos rfl))) ?_ ?_).trans ?_
  --> ⊢ val ((sys N Y (view 0 h v Y) (floor c 0 (free Y))).w (nb (2, c) 0) 0) + val ((sys N Y (view 0 h v Y) (floor c 0 (free Y))).w (nb (2, c) 2) 2) = sign b + sign d
  · have m (b : Bool) : min 5 (5 * b.toNat) = 5 * b.toNat := by cases b <;> rfl
    iterate 2 rw [Hole.wall (.inl (by simp [nb])) (by omega) (by dsimp only [nb]; omega)]
    --> ⊢ val (min 5 (free Y (col (nb (2, c) 0) 0))) + val (min 5 (free Y (col (nb (2, c) 2) 2))) = sign b + sign d
    rw [← hY, free_put, free_put, if_neg, if_pos, if_pos, m, m, val_sign, val_sign] <;> dsimp only [col, nb] <;> omega
  --> ⊢ 0 ≤ sign (Y (2, c)) * (sign b + sign d)
  · rw [hr]; revert e; /-> ⊢ b = a ∨ d = a → 0 ≤ sign a * (sign b + sign d) -/ cases a <;> cases b <;> cases d <;> simp [sign]
  --> ⊢ M Y (sys N Y (view 0 h v Y) B) + (12 / 5 + sign (Y (2, c)) * (sign b + sign d)) = …
  rw [hr]
  --> ⊢ M Y (sys N Y (view 0 h v Y) B) + … = Φ N (view 0 h v) (c - 1) (put c a a X) + (12 / 5 + sign a * (sign b + sign d))
  refine congrArg (· + _) (MM_low (fun z l => off z (by unfold Hole; /-> z : P;  l : 2 * ↑pcLegs ≤ z.1  ⊢ ¬(z.1 < 2 ∨ c - 1 < z.2 ∧ (z.1 = 2 ∨ z.1 ≤ 2 * ↑0 + 1 ∧ z.1 + z.2 ≤ 2 * ↑0 + 6 + (c - 1))) -/ omega))
    (fun y => by simp only [B, Cut.add, walls, floor, Hole, Prod.ext_iff]; omega) off fun z t l (p : ¬Hole ..) (q : Hole ..) => ?_).symm
  --> z : P;  t : ℕ;  l : t < 4;  p : ¬Hole (c - 1) 0 z;  q : Hole (c - 1) 0 (nb z t)
  --> ⊢ (floor (c - 1) 0 (free (put c a a X))).w (nb z t) t = B.w (nb z t) t
  have e : nb z t = (2, c) ↔ col (nb z t) t = 2 * c + 2 ∨ col (nb z t) t = 2 * c + 1 := by
    refine ⟨fun e => by rw [e, col]; clear * - l; omega, fun e => ?_⟩
    --> e : col (nb z t) t = 2 * c + 2 ∨ col (nb z t) t = 2 * c + 1  ⊢ nb z t = (2, c)
    obtain ⟨d, m, e⟩ : ∃ d, (d = 0 ∨ d = 2) ∧ col (nb z t) t = col (2, c) d := by
      obtain e | e := e
      --> e : col (nb z t) t = 2 * c + 2
      exacts [⟨0, .inl rfl, by rw [e, col]; clear * -; omega⟩, ⟨2, .inr rfl, by rw [e, col]; clear * -; /-> ⊢ 2 * c + 1 = (2, c).1 + 2 * (2, c).2 - ↑2 / 2 -/ omega⟩]
    have k : d < 4 := by clear * - m; omega
    have n := (nb_comm ..).trans (nb_nb (2, c) k)
    --> n : nb (nb (2, c) (3 - d)) d = (2, c)
    have := col_inj (r := nb (2, c) (3 - d)) p q (by clear * - m; dsimp only [Hole, nb]; omega) (by simp [n, Hole]) l k (by rwa [n])
    --> this : z = nb (2, c) (3 - d) ∧ t = d
    rw [this.1, this.2, n]
  have f (x) : free (update X (2, c) a) x = free X x :=
    congrArg (5 * ·.toNat) (update_of_ne (fun e => (x.emod_lt_of_pos two_pos).ne (congrArg Prod.fst e)) a X)
  simp only [B, Cut.add, walls, floor, ← hY, free_put, e, f, ite_or]
  --> ⊢ min 5 (if col (nb z t) t = 2 * c + 2 then 5 * a.toNat else if col (nb z t) t = 2 * c + 1 then 5 * a.toNat else free X (col (nb z t) t)) = if col (nb z t) t = 2 * c + 2 then 5 * a.toNat else if col (nb z t) t = 2 * c + 1 then 5 * a.toNat else min 5 (if col (nb z t) t = 2 * c + 2 then 5 * d.toNat else if col (nb z t) t = 2 * c + 1 then 5 * b.toNat else free X (col (nb z t) t))
  split_ifs <;> cases a <;> rfl

lemma E_split (hf : Continuous f) (z : P) (s : Bool) : 2 * E f = (E fun X => f (update X z s)) + E fun X => f (update X z !s) := by
  rw [← E_update hf z, E_add (by fun_prop) (by fun_prop)]
  --> ⊢ ((E fun X => f (update X z true)) + E fun X => f (update X z false)) = …
  cases s; /-> ⊢ … = (E fun X => f (update X z false)) + E fun X => f (update X z !false) -/ exacts [add_comm .., rfl]

lemma flip_update (X : Cfg) (z : P) (a : Bool) : (!update X z a ·) = update (!X ·) z !a := comp_update not ..

lemma Ψ_step (lg : 2 ≤ pcLegs) (lc : 0 < c ∧ c + 1 < N) (s : Bool) : 4 * (E (Ψ N h c) - E (Ψ N h (c - 1))) =
    (E fun X => Ψ N h c (put c s s (update X (2, c) !s))) - (E fun X => Ψ N h c (put c (!s) s (update X (2, c) !s))) +
    2 * ((E fun X => Ψ N h (c - 1) (put c s s X)) - E fun X => Ψ N h (c - 1) (put c (!s) s X)) := by
  let p a b d := E fun X => Ψ N h c (put c b d (update X (2, c) a))
  let q e b d := E fun X => Ψ N h e (put c b d X)
  have a (e) : 4 * E (Ψ N h e) = q e s s + q e s (!s) + q e (!s) s + q e (!s) (!s) := by
    have a (d) := E_split (f := fun X => Ψ N h e (update X (0, c + 1) d)) (by fun_prop) (1, c) s
    --> a : ∀ (d : Bool), (2 * E fun X => Ψ N h e (update X (0, c + 1) d)) = (E fun X => Ψ N h e (update (update X (1, c) s) (0, c + 1) d)) + E fun X => Ψ N h e (update (update X (1, c) !s) (0, c + 1) d)
    simp only [q, put]
    --> ⊢ 4 * E (Ψ N h e) = (((E fun X => Ψ N h e (update (update X (1, c) s) (0, c + 1) s)) + E fun X => Ψ N h e (update (update X (1, c) s) (0, c + 1) !s)) + E fun X => Ψ N h e (update (update X (1, c) !s) (0, c + 1) s)) + E fun X => Ψ N h e (update (update X (1, c) !s) (0, c + 1) !s)
    linarith only [E_split (@Ψ_cont N h e) (0, c + 1) s, a s, a !s]
  have b (b d) : 2 * q c b d = p s b d + p (!s) b d := E_split (Ψ_cont.comp' put_cont) ..
  have fq (e b d) : q e (!b) (!d) = q e b d := (E_flip (by fun_prop)).symm.trans (by simp only [q, put, ← flip_update, Ψ_flip])
  have e (a b d) (e : b = a ∨ d = a) : p a b d = q (c - 1) a a := by simp only [p, q, Ψ, Φ_site lg lc e, add_sub_add_right_eq_sub]
  have g (e) := Bool.not_not s ▸ fq e (!s) s
  --> g : ∀ (e : ℤ), (q e s !s) = q e (!s) s
  change _ = p .. - p .. + 2 * (q .. - q ..)
  --> ⊢ 4 * (E (Ψ N h c) - E (Ψ N h (c - 1))) = p (!s) s s - p (!s) (!s) s + 2 * (q (c - 1) s s - q (c - 1) (!s) s)
  linarith only [a c, a (c - 1), b s s, b (!s) s, g c, g (c - 1), fq c s s, fq (c - 1) s s, e s s s (.inl rfl), e s (!s) s (.inr rfl),
    e (!s) (!s) s (.inl rfl)]

lemma E_kill (hf : Continuous f) (c : ℤ) (s : Bool) :
    2 * E (fun B => if B (0, 23) = s then 0 else Root c f B) = E fun X => f (update X (2, c) !s) := by
  have a : Continuous fun X : Cfg => (if X (2, c) = s then 0 else 1) * f X :=
    ((continuous_of_discreteTopology (f := fun b => if b = s then 0 else 1)).comp (continuous_apply _)).mul hf
  convert E_root a c ▸ E_split a (2, c) s using 1
  --> ⊢ … = 2 * E (Root c fun X => (if X (2, c) = s then 0 else 1) * f X)
  · congr 2; ext B
    --> B : Cfg
    --> ⊢ (if B (0, 23) = s then 0 else Root c f B) = Root c (fun X => (if X (2, c) = s then 0 else 1) * f X) B
    simp [Root, Cond, mix, seed, show Known 2 (c - 4) (2, c) by dsimp only [Known]; omega, -ite_mul, E_mul]
    --> ⊢ (if B (0, 23) = s then 0 else E fun Y => f (mix (Known 2 (c - 4)) (B ∘ seed c) Y)) = (if B (0, 23) = s then 0 else 1) * E fun Y => f (mix (Known 2 (c - 4)) (B ∘ seed c) Y)
    simp
  --> ⊢ (E fun X => f (update X (2, c) !s)) = (E fun X => (if update X (2, c) s (2, c) = s then 0 else 1) * f (update X (2, c) s)) + E fun X => (if update X (2, c) (!s) (2, c) = s then 0 else 1) * f (update X (2, c) !s)
  simp [E_const]

lemma sel_cont {g : ℕ → Cfg → ℝ} (hg : ∀ x, Continuous (g x)) : Continuous fun B => g (word 0 B) B :=
  (continuous_prod_of_discrete_left (f := uncurry g).2 hg).comp₂ (word_cont 0) continuous_id

lemma E_sel {g : ℕ → Cfg → ℝ} (hg : ∀ x, Continuous (g x)) (e : ∀ X, g 4 X + g 4 (!X ·) = g 3 X + g 3 (!X ·)) (c : ℤ) :
    E (fun B => Root c (g (sel (word 0 B))) B) = E (g 3) := by
  have a {f g} (hf : Continuous f) (hg : Continuous g) : E f + E g = E fun X => f X + g (!X ·) := by rw [E_add hf (by fun_prop), E_flip hg]
  have b (x) : Continuous (Root c (g x)) := cond_cont (hg x) _
  have d := sel_cont fun w => b (sel w)
  --> d : Continuous fun B => Root c (g (sel (word 0 B))) B
  rw [← E_root (hg 3) c, ← add_self_div_two (E _), a d d, div_eq_iff two_ne_zero, mul_two, a (b 3) (b 3)]
  --> ⊢ (E fun X => Root c (g (sel (word 0 X))) X + Root c (g (sel (word 0 fun x => !X x))) fun x => !X x) = E fun X => Root c (g 3) X + Root c (g 3) fun x => !X x
  congr 1; ext B
  --> B : Cfg
  --> ⊢ (Root c (g (sel (word 0 B))) B + Root c (g (sel (word 0 fun x => !B x))) fun x => !B x) = Root c (g 3) B + Root c (g 3) fun x => !B x
  have l := word_lt 0 B
  --> l : word 0 B < 2 ^ 63
  have w : word 0 (!B ·) = 2 ^ 63 - (word 0 B + 1) := Nat.eq_of_testBit_eq fun i => by
    --> i : ℕ  ⊢ (word 0 fun x => !B x).testBit i = (2 ^ 63 - (word 0 B + 1)).testBit i
    rw [Nat.testBit_two_pow_sub_succ l]; /-> ⊢ (word 0 fun x => !B x).testBit i = (decide (i < 63) && !(word 0 B).testBit i) -/ by_cases l : i < 63 <;> simp [word, Nat.testBit_ofBits, l]
  rw [show sel (word 0 (!B ·)) = sel (word 0 B) from congrArg (3 + pcRight · % 2) (by omega)]
  --> ⊢ (Root c (g (sel (word 0 B))) B + Root c (g (sel (word 0 B))) fun x => !B x) = …
  obtain s | s : sel (word 0 B) = 3 ∨ sel (word 0 B) = 4 := by unfold sel; /-> ⊢ 3 + pcRight (min (word 0 B) (9223372036854775807 - word 0 B)) % 2 = 3 ∨ 3 + pcRight (min (word 0 B) (9223372036854775807 - word 0 B)) % 2 = 4 -/ omega
  · rw [s]
  have m (x K) := (hg x).comp' (mix_cont (Known 2 (c - 4)) (continuous_const (y := K)) continuous_id')
  --> m : ∀ (x : ℕ) (K : Cfg), Continuous fun x_1 => g x (mix (Known 2 (c - 4)) K x_1)
  simp only [s, Root, Cond, a (m ..) (m ..)]
  --> ⊢ (E fun X => g 4 (mix (Known 2 (c - 4)) (B ∘ seed c) X) + g 4 (mix (Known 2 (c - 4)) ((fun x => !B x) ∘ seed c) fun x => !X x)) = E fun X => g 3 (mix (Known 2 (c - 4)) (B ∘ seed c) X) + g 3 (mix (Known 2 (c - 4)) ((fun x => !B x) ∘ seed c) fun x => !X x)
  refine congrArg E (funext fun Y => ?_)
  --> Y : Cfg
  --> ⊢ g 4 (mix (Known 2 (c - 4)) (B ∘ seed c) Y) + g 4 (mix (Known 2 (c - 4)) ((fun x => !B x) ∘ seed c) fun x => !Y x) = g 3 (mix (Known 2 (c - 4)) (B ∘ seed c) Y) + g 3 (mix (Known 2 (c - 4)) ((fun x => !B x) ∘ seed c) fun x => !Y x)
  rw [show mix _ ((!B ·) ∘ seed c) (!Y ·) = (!mix (Known 2 (c - 4)) (B ∘ seed c) Y ·) from funext fun _ => (@apply_ite _ _ not _ (_) ..).symm, e]

theorem slots (lg : 2 ≤ pcLegs) (lc : 0 < c ∧ c + 1 < N) (hs : pcSide = s.toNat) :
    5 / 2 * (sign s * ∑ i ∈ range (2 * pcGap), (D N (2 * pcLegs + 50 + h) c - D N (2 * pcLegs + 2 + i) c)) =
    E (fun B => if B (0, 23) = s then 0 else ∑ t ∈ range 5, Root c (F pcSwap N h c 0 1 t) B) +
    E fun B => ∑ t ∈ range 5, Root (c - 1) (F pcSwap N h (c - 1) 0 (sel (word 0 B)) t) B := by
  have m : pcSide % 2 = s.toNat := by rw [hs, Nat.mod_eq_of_lt s.toNat_lt]
  obtain ⟨e1, e3, e4⟩ : (∀ a X, forced c 0 1 (5 * a.toNat) X = free (put c a s X)) ∧
      (∀ a X, forced (c - 1) 0 3 (5 * a.toNat) X = free (put c a s X)) ∧ ∀ a X, forced (c - 1) 0 4 (5 * a.toNat) X = free (put c s a X) := by
    and_intros <;> intro a X <;> ext x <;> rw [free_put, forced, if_pos rfl, m] <;> clear * - <;> split_ifs <;> omega
  have C {c x} := continuous_finsetSum (range 5) fun t _ => @F_cont 0 N h 0 x t c
  --> C : ∀ {c : ℤ} {x : ℕ}, Continuous fun a => ∑ i ∈ range 5, F 0 N h c 0 x i a
  simp only [root_F lg]
  --> ⊢ … = (E fun B => if B (0, 23) = s then 0 else Root c (fun X => ∑ t ∈ range 5, F 0 N h c 0 1 t X) B) + E fun B => Root (c - 1) (fun X => ∑ t ∈ range 5, F 0 N h (c - 1) 0 (sel (word 0 B)) t X) B
  rw [E_sel (@C (c - 1)), ← mul_div_cancel_left₀ (E _) two_ne_zero, E_kill C]
  swap
  --> ⊢ ∀ (X : Cfg), (∑ i ∈ range 5, F 0 N h (c - 1) 0 4 i X + ∑ i ∈ range 5, F 0 N h (c - 1) 0 4 i fun x => !X x) = ∑ i ∈ range 5, F 0 N h (c - 1) 0 3 i X + ∑ i ∈ range 5, F 0 N h (c - 1) 0 3 i fun x => !X x
  · intro X
    --> X : Cfg
    have e (b d) : Ψ N h (c - 1) (put c b d (!X ·)) = Ψ N h (c - 1) (put c (!b) (!d) X) := by
      rw [← Ψ_flip]; /-> ⊢ (Ψ N h (c - 1) fun x => !put c b d (fun x => !X x) x) = Ψ N h (c - 1) (put c (!b) (!d) X) -/ simp only [put, flip_update, Bool.not_not]
    simp only [sum_F lg e3, sum_F lg e4, e]
    --> ⊢ Ψ N h (c - 1) (put c s true X) - Ψ N h (c - 1) (put c s false X) + (Ψ N h (c - 1) (put c (!s) (!true) X) - Ψ N h (c - 1) (put c (!s) (!false) X)) = Ψ N h (c - 1) (put c true s X) - Ψ N h (c - 1) (put c false s X) + (Ψ N h (c - 1) (put c (!true) (!s) X) - Ψ N h (c - 1) (put c (!false) (!s) X))
    cases s <;> simp only [Bool.not] <;> ring
  --> ⊢ … = (E fun X => ∑ i ∈ range 5, F 0 N h c 0 1 i (update X (2, c) !s)) / 2 + E fun a => ∑ i ∈ range 5, F 0 N h (c - 1) 0 3 i a
  have a := Ψ_step (h := h) lg lc s
  --> a : 4 * (E (Ψ N h c) - E (Ψ N h (c - 1))) = ((E fun X => Ψ N h c (put c s s (update X (2, c) !s))) - E fun X => Ψ N h c (put c (!s) s (update X (2, c) !s))) + 2 * ((E fun X => Ψ N h (c - 1) (put c s s X)) - E fun X => Ψ N h (c - 1) (put c (!s) s X))
  have e (c) : E (Ψ N h c) = 5 / 4 * ∑ i ∈ range (2 * pcGap), (E (Φ N (roof 0 (2 * pcLegs + 50 + h) 0) c) - E (Φ N (roof 0 (2 * pcLegs + 2 + i) 0) c)) := by
    rw [mul_sum]
    --> ⊢ E (Ψ N h c) = ∑ i ∈ range (2 * pcGap), 5 / 4 * …
    refine (E_sum _ fun _ => (Φ_cont.fun_sub Φ_cont).const_mul _).trans (sum_congr rfl fun i _ => ?_)
    --> i : ℕ;  x✝ : i ∈ range (2 * pcGap)
    --> ⊢ (E fun x => 5 / 4 * (Φ N (roof 0 (line h 64) 64) c x - Φ N (roof 0 (line h (4 * i + 1)) (4 * i + 1)) c x)) = …
    rw [E_mul, E_sub Φ_cont Φ_cont, ← view, ← view, view_eq (by omega), view_eq (by omega)]
    --> ⊢ 5 / 4 * (E (Φ N (roof 0 (line h 64) 0) c) - E (Φ N (roof 0 (line h (4 * i + 1)) 0) c)) = …
    simp [line, pcLine, Nat.mul_add_div]
  simp only [sum_F lg e1, sum_F lg e3, e, D, sum_sub_distrib] at a ⊢
  --> a : 4 * (5 / 4 * (∑ x ∈ range (2 * pcGap), E (Φ N (roof 0 (2 * pcLegs + 50 + h) 0) c) - ∑ x ∈ range (2 * pcGap), E (Φ N (roof 0 (2 * pcLegs + 2 + x) 0) c)) - 5 / 4 * (∑ x ∈ range (2 * pcGap), E (Φ N (roof 0 (2 * pcLegs + 50 + h) 0) (c - 1)) - ∑ x ∈ range (2 * pcGap), E (Φ N (roof 0 (2 * pcLegs + 2 + x) 0) (c - 1)))) = …
  --> ⊢ (long)
  iterate 2 rw [E_sub (by fun_prop) (by fun_prop)]
  cases s <;> simp only [Bool.not, sign_eq, Bool.toNat, cond] at a ⊢ <;> linarith only [a]

end
end Perc

end

section -- Perc.Limit




/-! Moving the step along the strip adds a line. Both `value` and the rates of `stripMean` are sums of such steps. -/
namespace Perc
noncomputable section
open Finset Function Problem Filter Topology

def Z (N n : ℕ) : ℝ := E (Φ N (roof 0 (n + 1) 0) (N - 1))
def cell (N n : ℕ) (X σ : Cfg) (u p : ℕ) : ℝ :=
  ∑ t ∈ range 4, edge X (sys N X (roof 0 (n + 1) 0 X) (floor (N - 1) 0 (free X))) σ (u + 2, p) t
def link (L : ℕ) (h σ : ℕ × ℕ → Bool) (u x : ℕ) : ℝ := sign (σ (zig x u)) * ((if u = 0 then sign (h (x, 0)) else 0) +
  (if u + 1 = 2 * L then sign (h (x, L + 1)) else sign (σ (zig x (u + 1)))) + if (x + u) % 2 = 0 then 12 / 5 * sign (h (zig x u)) else 0)
def lay (z : ℕ × ℕ) : P := (2 * z.2 + z.1 % 2, z.1 / 2 - z.2)

variable {N n L u p : ℕ} {c : ℤ} {X σ : Cfg}

lemma min_five (b : Bool) : min 5 (5 * b.toNat) = 5 * b.toNat := by cases b <;> rfl

lemma Z_eq (N n : ℕ) : Z N n = E (Φ N (roof 0 (n + 2) 0) (-1)) := by
  let j (z : P) : P := if 2 ≤ z.1 ∨ z.1 = 0 then z + (1, 0) else if z.1 = 1 then (0, z.2 + 1) else z
  rw [Z, ← E_comp (j := j) Φ_cont fun a b => by simp only [j, Prod.ext_iff, Prod.add_def]; split_ifs <;> omega, roof_eq, roof_eq]
  --> ⊢ (E fun X => Φ N (fun X => walls (fun x => ↑(n + 1) < x.1) fun y t => if t / 2 % 2 = 0 then X y else X (nb y 1)) (↑N - 1) (X ∘ j)) = E (Φ N (fun X => walls (fun x => ↑(n + 2) < x.1) fun y t => if t / 2 % 2 = 0 then X y else X (nb y 1)) (-1))
  refine congrArg E (funext fun X => M_shift (1, 0) (fun z => ?_) fun z m => ?_)
  --> X : Cfg;  z : P
  --> ⊢ (sys N (X ∘ j) (… (X ∘ j)) (floor (↑N - 1) 0 (free (X ∘ j)))).S z ↔ (sys N X (… X) (floor (-1) 0 (free X))).S (z + (1, 0))
  · dsimp only [sys, Cut.add, ends, walls, floor, Hole, Prod.fst_add, Prod.snd_add]; /-> ⊢ ↑(n + 1) < z.1 ∨ (z.2 < 0 ∨ ↑N ≤ z.2) ∨ z.1 < 2 ∨ ↑N - 1 < z.2 ∧ (z.1 = 2 ∨ z.1 ≤ 2 * ↑0 + 1 ∧ z.1 + z.2 ≤ 2 * ↑0 + 6 + (↑N - 1)) ↔ ↑(n + 2) < z.1 + 1 ∨ (z.2 + 0 < 0 ∨ ↑N ≤ z.2 + 0) ∨ z.1 + 1 < 2 ∨ -1 < z.2 + 0 ∧ (z.1 + 1 = 2 ∨ z.1 + 1 ≤ 2 * ↑0 + 1 ∧ z.1 + 1 + (z.2 + 0) ≤ 2 * ↑0 + 6 + -1) -/ omega
  --> X : Cfg;  z : P
  --> m : ¬(sys N (X ∘ j) ((fun X => walls (fun x => ↑(n + 1) < x.1) fun y t => if t / 2 % 2 = 0 then X y else X (nb y 1)) (X ∘ j)) (floor (↑N - 1) 0 (free (X ∘ j)))).S z
  --> ⊢ (X ∘ j) z = X (z + (1, 0)) ∧ ∀ t < 4, (sys N (X ∘ j) (… (X ∘ j)) (floor (↑N - 1) 0 (free (X ∘ j)))).S (nb z t) → (sys N (X ∘ j) ((fun X => walls (fun x => ↑(n + 1) < x.1) …) (X ∘ j)) (floor (↑N - 1) 0 (free (X ∘ j)))).w (nb z t) t = (sys N X ((fun X => walls (fun x => ↑(n + 2) < x.1) fun y t => if t / 2 % 2 = 0 then X y else X (nb y 1)) X) (floor (-1) 0 (free X))).w (nb z t + (1, 0)) t
  have a : 2 ≤ z.1 := not_lt.1 (m ∘ .inr ∘ .inr ∘ .inl)
  have b : j z = z + (1, 0) := if_pos (.inl a)
  refine ⟨congrArg X b, fun t l s => ?_⟩
  --> t : ℕ;  l : t < 4
  --> s : (sys N (X ∘ j) ((fun X => walls (fun x => ↑(n + 1) < x.1) fun y t => if t / 2 % 2 = 0 then X y else X (nb y 1)) (X ∘ j)) (floor (↑N - 1) 0 (free (X ∘ j)))).S (nb z t)
  have e (z t) : nb (z + (1, 0)) t = nb z t + (1, 0) := by clear * -; simp only [nb, Prod.add_def, Prod.ext_iff]; /-> ⊢ z.1 + 1 + 2 * (↑t % 2) - 1 = z.1 + 2 * (↑t % 2) - 1 + 1 ∧ z.2 + 0 + ↑t / 2 - ↑t % 2 = z.2 + ↑t / 2 - ↑t % 2 + 0 -/ omega
  refine (@if_ctx_congr _ _ _ (_) (_) _ _ _ _ (add_lt_add_iff_right 1) (fun (p : _ < _) => ?_) fun p =>
    @if_ctx_congr _ _ _ (_) (_) _ _ _ _ (by simp [ends, walls]) (fun _ => ?_) fun q => ?_).symm
  --> p : ↑(n + 1) < (nb z t).1
  --> ⊢ ….w (nb z t + (1, 0)) t = ((fun X => walls (fun x => ↑(n + 1) < x.1) fun y t => if t / 2 % 2 = 0 then X y else X (nb y 1)) (X ∘ j)).w (nb z t) t
  · have : 2 ≤ (nb z t).1 ∧ 2 ≤ (nb (nb z t) 1).1 := by clear * - p; rw [nb.eq_1 _ 1]; /-> ⊢ 2 ≤ (nb z t).1 ∧ 2 ≤ ((nb z t).1 + 2 * (↑1 % 2) - 1, (nb z t).2 + ↑1 / 2 - ↑1 % 2).1 -/ omega
    simp only [walls, comp_apply, j, this, true_or, if_true, e]
  --> p : ¬↑(n + 1) < (nb z t).1;  x✝ : (ends N (X ∘ j)).S (nb z t)
  --> ⊢ (ends N X).w (nb z t + (1, 0)) t = (ends N (X ∘ j)).w (nb z t) t
  · simp only [ends, walls, e, nb_nb z l, comp_apply, b]
  --> p : ¬↑(n + 1) < (nb z t).1;  q : ¬(ends N (X ∘ j)).S (nb z t)
  --> ⊢ (floor (-1) 0 (free X)).w (nb z t + (1, 0)) t = (floor (↑N - 1) 0 (free (X ∘ j))).w (nb z t) t
  replace s := (s.resolve_left p).resolve_left q
  --> s : (floor (↑N - 1) 0 (free (X ∘ j))).S (nb z t)
  replace s : (nb z t).1 = 1 := by clear * - s q a; dsimp only [ends, walls, floor, Hole, nb] at *; /-> q : ¬(z.2 + ↑t / 2 - ↑t % 2 < 0 ∨ ↑N ≤ z.2 + ↑t / 2 - ↑t % 2);  s : z.1 + 2 * (↑t % 2) - 1 < 2 ∨ ↑N - 1 < z.2 + ↑t / 2 - ↑t % 2 ∧ (z.1 + 2 * (↑t % 2) - 1 = 2 ∨ z.1 + 2 * (↑t % 2) - 1 ≤ 2 * ↑0 + 1 ∧ z.1 + 2 * (↑t % 2) - 1 + (z.2 + ↑t / 2 - ↑t % 2) ≤ 2 * ↑0 + 6 + (↑N - 1))  ⊢ z.1 + 2 * (↑t % 2) - 1 = 1 -/ omega
  refine congrArg (fun z => min 5 (5 * (X z).toNat)) ?_
  --> ⊢ (col (nb z t + (1, 0)) t % 2, col (nb z t + (1, 0)) t / 2) = j (col (nb z t) t % 2, col (nb z t) t / 2)
  clear * - s l
  simp only [j, Prod.ext_iff, Prod.add_def, col, s]; split_ifs <;> omega

lemma sum_D (N n m : ℕ) : ∑ i ∈ range m, ∑ c ∈ range N, D N (n + 2 + i) c = Z N (n + m) - Z N n := by
  refine .trans (sum_congr rfl fun i _ => ?_) (sum_range_sub (Z N <| n + ·) m)
  --> i : ℕ;  x✝ : i ∈ range m  ⊢ ∑ c ∈ range N, D N (n + 2 + i) ↑c = Z N (n + (i + 1)) - Z N (n + i)
  rw [Z_eq N (n + i), add_right_comm]
  --> ⊢ ∑ c ∈ range N, D N (n + i + 2) ↑c = Z N (n + (i + 1)) - E (Φ N (roof 0 (n + i + 2) 0) (-1))
  simpa only [Nat.cast_succ, add_sub_cancel_right] using! sum_range_sub (fun c => E (Φ N (roof 0 (n + i + 2) 0) (c - 1))) N

lemma abs_D : |D N n c| ≤ 80 := E_abs Φ_cont Φ_cont fun X => M_near (r := (2, c)) (sys_in le_rfl) (sys_in le_rfl) fun y n =>
  (Cut.same _).add ((Cut.same _).add ⟨by simp only [Ne, Prod.ext_iff, floor, Hole] at *; omega, fun _ _ _ => rfl⟩)

lemma Φ_spec (N n : ℕ) (X : Cfg) :
    IsGreatest (Set.range fun σ => ∑ u ∈ range n, ∑ p ∈ range N, cell N n X σ u p) (Φ N (roof 0 (n + 1) 0) (N - 1) X) := by
  have i := @sys_in 0 N (n + 1) _ 0 0 (N - 1) X (free X) le_rfl
  --> i : (sys N X (roof 0 (n + 1) 0 X) (floor (↑N - 1) 0 (free X))).In (Icc 2 ↑(n + 1) ×ˢ Ico 0 ↑N)
  refine Eq.subst (motive := fun f => IsGreatest (Set.range f) _) (funext fun σ => ?_) (i.spec X)
  --> σ : Cfg  ⊢ en X (sys N X (roof 0 (n + 1) 0 X) (floor (↑N - 1) 0 (free X))) σ = …
  simp [i.sum, sum_product, Int.Icc_eq_finset_map, Int.Ico_eq_finset_map, cell, add_assoc, add_comm (2 : ℤ)]

lemma abs_cell : |cell N n X σ u p| ≤ 8 := (abs_sum_le fun _ _ => abs_edge ..).trans (by norm_num)

lemma cell_eq (l : u < n) (a : 1 ≤ p) (b : p + 1 < N) : cell N n X σ u p = sign (σ (u + 2, p)) * (12 / 5 * sign (X (u + 2, p)) +
    (if u = 0 then sign (X (1, p)) + sign (X (0, p + 1)) else 0) + if u + 1 = n then sign (X (nb (u + 2, p) 1)) + sign (X (nb (nb (u + 2, p) 3) 1))
      else sign (σ (nb (u + 2, p) 1)) + sign (σ (nb (u + 2, p) 3))) := by
  rw [cell, sum_congr (g := fun t => sign (σ (u + 2, p)) * (3 / 5 * sign (X (u + 2, p)) + if t % 2 = 1 then
    if u + 1 = n then sign (if t / 2 % 2 = 0 then X (nb (u + 2, p) t) else X (nb (nb (u + 2, p) t) 1)) else sign (σ (nb (u + 2, p) t))
    else if u = 0 then sign (X (1 - t / 2, p + t / 2)) else 0)) rfl fun t m => ?_]
  --> ⊢ ∑ t ∈ range 4, sign (σ (↑u + 2, ↑p)) * (3 / 5 * sign (X (↑u + 2, ↑p)) + if t % 2 = 1 then if u + 1 = n then sign (if t / 2 % 2 = 0 then X (nb (↑u + 2, ↑p) t) else X (nb (nb (↑u + 2, ↑p) t) 1)) else sign (σ (nb (↑u + 2, ↑p) t)) else if u = 0 then sign (X (1 - ↑t / 2, ↑p + ↑t / 2)) else 0) = …
  · simp only [sum_range_succ]; norm_num; split_ifs <;> ring
  --> t : ℕ;  m : t ∈ range 4
  --> ⊢ edge X (sys N X (roof 0 (n + 1) 0 X) (floor (↑N - 1) 0 (free X))) σ (↑u + 2, ↑p) t = sign (σ (↑u + 2, ↑p)) * (3 / 5 * sign (X (↑u + 2, ↑p)) + if t % 2 = 1 then if u + 1 = n then sign (if t / 2 % 2 = 0 then X (nb (↑u + 2, ↑p) t) else X (nb (nb (↑u + 2, ↑p) t) 1)) else sign (σ (nb (↑u + 2, ↑p) t)) else if u = 0 then sign (X (1 - ↑t / 2, ↑p + ↑t / 2)) else 0)
  rw [mem_range] at m
  --> m : t < 4
  rw [roof_eq]
  --> ⊢ edge X (sys N X ((fun X => walls (fun x => ↑(n + 1) < x.1) fun y t => if t / 2 % 2 = 0 then X y else X (nb y 1)) X) (floor (↑N - 1) 0 (free X))) σ (↑u + 2, ↑p) t = …
  refine (if_neg (by dsimp only [sys, Cut.add, ends, walls, floor, Hole]; omega)).trans (congrArg _ (congrArg _ ?_))
  --> ⊢ (if ….S (nb (↑u + 2, ↑p) t) then val ((sys N X ((fun X => walls (fun x => ↑(n + 1) < x.1) fun y t => if t / 2 % 2 = 0 then X y else X (nb y 1)) X) (floor (↑N - 1) 0 (free X))).w (nb (↑u + 2, ↑p) t) t) else if t % 2 = 1 then sign (σ (nb (↑u + 2, ↑p) t)) else 0) = …
  generalize e : nb _ t = y
  --> y : P;  e : nb (↑u + 2, ↑p) t = y
  --> ⊢ (if … y then val (… y t) else if t % 2 = 1 then sign (σ y) else 0) = if t % 2 = 1 then if u + 1 = n then sign (if t / 2 % 2 = 0 then X y else X (nb y 1)) else sign (σ y) else …
  have s : ((n + 1 : ℕ) < y.1 ↔ t % 2 = 1 ∧ u + 1 = n) ∧ ¬(y.2 < 0 ∨ N ≤ y.2) ∧ (Hole (N - 1) 0 y ↔ ¬t % 2 = 1 ∧ u = 0) ∧
      (¬t % 2 = 1 → u = 0 → (col y t % 2, col y t / 2) = ((1 - t / 2, p + t / 2) : P)) := by
    simp only [← e, nb, Hole, col, Prod.mk.injEq]; clear e; and_intros <;> omega
  by_cases a : t % 2 = 1 <;> [by_cases b : u + 1 = n; by_cases b : u = 0] <;>
    simp only [sys, Cut.add, ends, walls, floor, free, s, a, b, min_five, val_sign, not_true, not_false_iff, true_and, false_and, true_or, false_or,
      ↓reduceIte]

lemma tendsto_Z : Tendsto (fun N => Z N N / N ^ 2) atTop (𝓝 value) := by
  refine tendsto_value (j := fun z => (z.1 + 2, z.2)) (c := 8 + 5) (fun a => ⟨a, fun z => Prod.ext (add_right_comm ..) rfl⟩) (by norm_num)
    (fun _ => Φ_cont) fun N X => ⟨_, Φ_spec .., fun σ u p => ⟨by grw [abs_sub, abs_cell, abs_fen], fun a b c d => ?_⟩⟩
  --> N : ℕ;  X σ : Cfg;  u p : ℕ;  a : 1 ≤ u;  b : u + 1 < N;  c : 1 ≤ p;  d : p + 1 < N
  --> ⊢ cell N N X σ u p = fen X σ ((fun z => (z.1 + 2, z.2)) (↑u, ↑p))
  rw [cell_eq (by omega) c d, if_neg (by omega), if_neg b.ne, fen]; /-> ⊢ sign (σ (↑u + 2, ↑p)) * (12 / 5 * sign (X (↑u + 2, ↑p)) + 0 + (sign (σ (nb (↑u + 2, ↑p) 1)) + sign (σ (nb (↑u + 2, ↑p) 3)))) = sign (σ …) * sign (σ (nb ((fun z => (z.1 + 2, z.2)) (↑u, ↑p)) 3)) + sign (σ ((fun z => (z.1 + 2, z.2)) (↑u, ↑p))) * sign (σ (nb ((fun z => (z.1 + 2, z.2)) (↑u, ↑p)) 1)) + 12 / 5 * (sign (X ((fun z => (z.1 + 2, z.2)) (↑u, ↑p))) * sign (σ ((fun z => (z.1 + 2, z.2)) (↑u, ↑p)))) -/ ring

lemma sum_pairs (f : ℕ → ℝ) (N : ℕ) : ∑ x ∈ range (2 * N), f x = ∑ p ∈ range N, (f (2 * p) + f (2 * p + 1)) :=
  (sum_range_induction _ (fun N => ∑ x ∈ range (2 * N), f x) rfl _ fun _ _ => by simp only [Nat.mul_succ, sum_range_succ, add_assoc]).symm

lemma gain_eq (l : 0 < L) (t : ℕ) (h σ : ℕ × ℕ → Bool) : stripGain L t h σ = ∑ u ∈ range (2 * L), ∑ x ∈ range t, link L h σ u x := by
  refine (sum_congr rfl fun x _ => ?_).trans sum_comm
  --> x : ℕ;  x✝ : x ∈ range t
  --> ⊢ sign (h (x, 0)) * sign (σ (zig x 0)) + ∑ u ∈ range (2 * L - 1), sign (σ (zig x u)) * sign (σ (zig x (u + 1))) + sign (σ (zig x (2 * L - 1))) * sign (h (x, L + 1)) + 12 / 5 * ∑ i ∈ range L, sign (h (x, i + 1)) * sign (σ (x, i + 1)) = ∑ y ∈ range (2 * L), link L h σ y x
  simp only [link, mul_add, sum_add_distrib]
  --> ⊢ … = ((∑ x_1 ∈ range (2 * L), sign (σ (zig x x_1)) * if x_1 = 0 then sign (h (x, 0)) else 0) + ∑ x_1 ∈ range (2 * L), sign (σ (zig x x_1)) * if x_1 + 1 = 2 * L then sign (h (x, L + 1)) else sign (σ (zig x (x_1 + 1)))) + ∑ x_1 ∈ range (2 * L), sign (σ (zig x x_1)) * if (x + x_1) % 2 = 0 then 12 / 5 * sign (h (zig x x_1)) else 0
  refine congrArg₂ (· + ·) (congrArg₂ (· + ·) (by simp [l, mul_comm]) ?_ |> (add_assoc ..).trans) ?_
  --> ⊢ ∑ u ∈ range (2 * L - 1), sign (σ (zig x u)) * sign (σ (zig x (u + 1))) + sign (σ (zig x (2 * L - 1))) * sign (h (x, L + 1)) = ∑ x_1 ∈ range (2 * L), sign (σ (zig x x_1)) * if x_1 + 1 = 2 * L then sign (h (x, L + 1)) else sign (σ (zig x (x_1 + 1)))
  · obtain ⟨n, e⟩ := Nat.exists_eq_add_one.2 (mul_pos two_pos l)
    --> n : ℕ;  e : 2 * L = n + 1
    rw [e, sum_range_succ, if_pos rfl]
    --> ⊢ ∑ u ∈ range (n + 1 - 1), … + sign (σ (zig x (n + 1 - 1))) * sign (h (x, L + 1)) = (∑ x_1 ∈ range n, sign (σ (zig x x_1)) * if x_1 + 1 = n + 1 then sign (h (x, L + 1)) else sign (σ (zig x (x_1 + 1)))) + sign (σ (zig x n)) * sign (h (x, L + 1))
    exact congrArg (· + _) (sum_congr rfl fun u m => by rw [if_neg (Nat.succ_lt_succ (mem_range.1 m)).ne])
  --> ⊢ 12 / 5 * ∑ i ∈ range L, sign (h (x, i + 1)) * sign (σ (x, i + 1)) = ∑ x_1 ∈ range (2 * L), sign (σ (zig x x_1)) * if (x + x_1) % 2 = 0 then 12 / 5 * sign (h (zig x x_1)) else 0
  rw [sum_pairs, mul_sum]
  --> ⊢ ∑ i ∈ range L, 12 / 5 * (sign (h (x, i + 1)) * sign (σ (x, i + 1))) = ∑ p ∈ range L, ((sign (σ (zig x (2 * p))) * if (x + 2 * p) % 2 = 0 then 12 / 5 * sign (h (zig x (2 * p))) else 0) + sign (σ (zig x (2 * p + 1))) * if (x + (2 * p + 1)) % 2 = 0 then 12 / 5 * sign (h (zig x (2 * p + 1))) else 0)
  refine sum_congr rfl fun i _ => ?_
  --> i : ℕ;  x✝ : i ∈ range L
  --> ⊢ … = (sign (σ (zig x (2 * i))) * if (x + 2 * i) % 2 = 0 then 12 / 5 * sign (h (zig x (2 * i))) else 0) + sign (σ (zig x (2 * i + 1))) * if (x + (2 * i + 1)) % 2 = 0 then 12 / 5 * sign (h (zig x (2 * i + 1))) else 0
  rcases x.mod_two_eq_zero_or_one with e | e <;> simp [zig, Nat.add_mod, e, Nat.mul_add_div] <;> ring

lemma abs_link {h σ : ℕ × ℕ → Bool} : |link L h σ u p| ≤ 5 := by
  grw [link, abs_mul, abs_add_three]
  --> ⊢ |sign (σ (zig p u))| * (|if u = 0 then sign (h (p, 0)) else 0| + |if u + 1 = 2 * L then sign (h (p, L + 1)) else sign (σ (zig p (u + 1)))| + |if (p + u) % 2 = 0 then 12 / 5 * sign (h (zig p u)) else 0|) ≤ 5
  split_ifs <;> simp only [abs_mul, abs_sign] <;> norm_num

lemma link_eq (l : u < 2 * L) (a : 1 ≤ p) (b : p + 1 < N) :
    cell N (2 * L) X σ u p = link L (X ∘ lay) (σ ∘ lay) u (2 * p + (u + 1)) + link L (X ∘ lay) (σ ∘ lay) u (2 * p + 1 + (u + 1)) := by
  have z (x u) : lay (zig x u) = ((u + 2, (x - u - 1) / 2) : P) := by simp only [lay, zig, Prod.ext_iff]; /-> ⊢ 2 * ↑(u / 2 + 1) + ↑(x + (x + u) % 2) % 2 = ↑u + 2 ∧ ↑(x + (x + u) % 2) / 2 - ↑(u / 2 + 1) = (↑x - ↑u - 1) / 2 -/ lia
  have e : ¬(2 * p + (u + 1) + u) % 2 = 0 ∧ (2 * p + 1 + (u + 1) + u) % 2 = 0 ∧
      lay (zig (2 * p + (u + 1)) u) = ((u + 2, p) : P) ∧ lay (zig (2 * p + 1 + (u + 1)) u) = ((u + 2, p) : P) ∧
      lay (zig (2 * p + (u + 1)) (u + 1)) = nb (u + 2, p) 1 ∧ lay (zig (2 * p + 1 + (u + 1)) (u + 1)) = nb (u + 2, p) 3 := by
    clear * - z; simp only [z, nb, Prod.mk.injEq, true_and]; /-> ⊢ ¬(2 * p + (u + 1) + u) % 2 = 0 ∧ (2 * p + 1 + (u + 1) + u) % 2 = 0 ∧ (↑(2 * p + (u + 1)) - ↑u - 1) / 2 = ↑p ∧ (↑(2 * p + 1 + (u + 1)) - ↑u - 1) / 2 = ↑p ∧ (↑(u + 1) + 2 = ↑u + 2 + 2 * (↑1 % 2) - 1 ∧ (↑(2 * p + (u + 1)) - ↑(u + 1) - 1) / 2 = ↑p + ↑1 / 2 - ↑1 % 2) ∧ ↑(u + 1) + 2 = ↑u + 2 + 2 * (↑3 % 2) - 1 ∧ (↑(2 * p + 1 + (u + 1)) - ↑(u + 1) - 1) / 2 = ↑p + ↑3 / 2 - ↑3 % 2 -/ and_intros <;> omega
  have f : (u = 0 → lay (2 * p + (u + 1), 0) = ((1, p) : P) ∧ lay (2 * p + 1 + (u + 1), 0) = ((0, p + 1) : P)) ∧ (u + 1 = 2 * L →
      lay (2 * p + (u + 1), L + 1) = nb (u + 2, p) 1 ∧ lay (2 * p + 1 + (u + 1), L + 1) = nb (nb (u + 2, p) 3) 1) := by
    clear * -; simp only [lay, nb, Prod.mk.injEq]; constructor <;> intro <;> omega
  simp only [cell_eq l a b, link, comp_apply, e, if_true, if_false]
  split_ifs <;> (try simp (disch := assumption) only [f]) <;> ring

lemma Z_strip (l : 0 < L) : ∃ K, ∀ N, |Z N (2 * L) - stripMean L (2 * N)| ≤ K := by
  refine ⟨∑ u ∈ range (2 * L), (36 + 10 * (u + 1 : ℕ)), fun N => ?_⟩
  --> N : ℕ  ⊢ |Z N (2 * L) - stripMean L (2 * N)| ≤ ∑ u ∈ range (2 * L), (36 + 10 * ↑(u + 1))
  have inj : Injective fun z : stripSites L (2 * N) => lay z := fun a b => by simp only [lay, Subtype.ext_iff, Prod.ext_iff]; /-> a b : ↥(stripSites L (2 * N))  ⊢ 2 * ↑(↑a).2 + ↑(↑a).1 % 2 = 2 * ↑(↑b).2 + ↑(↑b).1 % 2 ∧ ↑(↑a).1 / 2 - ↑(↑a).2 = ↑(↑b).1 / 2 - ↑(↑b).2 → (↑a).1 = (↑b).1 ∧ (↑a).2 = (↑b).2 -/ omega
  rw [stripMean, ← E_fin inj]
  --> ⊢ |Z N (2 * L) - E fun X => univ.sup' ⋯ fun σ => stripGain L (2 * N) (pad fun i => X (lay ↑i)) (pad σ)| ≤ …
  refine E_abs Φ_cont ((continuous_of_discreteTopology (f := fun h : stripSites L (2 * N) → Bool =>
    univ.sup' univ_nonempty fun σ => stripGain L _ (pad h) (pad σ))).comp (Pi.continuous_precomp' _)) fun X => sup_abs (Φ_spec ..)
    (sup'_spec (g := fun σ => ∑ u ∈ range (2 * L), ∑ x ∈ range (2 * N), link L (X ∘ lay) (σ ∘ lay) u x) inj fun σ => ?_) fun σ => ?_
  --> X σ : Cfg
  --> ⊢ stripGain L (2 * N) (pad fun i => X (lay ↑i)) (pad fun i => σ (lay ↑i)) = ∑ u ∈ range (2 * L), ∑ x ∈ range (2 * N), link L (X ∘ lay) (σ ∘ lay) u x
  · refine (gain_eq l ..).trans (sum_congr rfl fun u a => sum_congr rfl fun x b => ?_)
    --> u : ℕ;  a : u ∈ range (2 * L);  x : ℕ;  b : x ∈ range (2 * N)
    --> ⊢ link L (pad fun i => X (lay ↑i)) (pad fun i => σ (lay ↑i)) u x = link L (X ∘ lay) (σ ∘ lay) u x
    rw [mem_range] at a b
    --> a : u < 2 * L;  b : x < 2 * N
    have e (X : Cfg) (x i) (h : x < 2 * N + 1 ∧ i < L + 2) : pad (fun z : stripSites L (2 * N) => X (lay z)) (x, i) = (X ∘ lay) (x, i) :=
      dif_pos (mem_product.2 (h.imp mem_range.2 mem_range.2))
    simp (disch := omega) only [link, zig, e]
  --> X σ : Cfg
  --> ⊢ |∑ u ∈ range (2 * L), ∑ p ∈ range N, cell N (2 * L) X σ u p - ∑ u ∈ range (2 * L), ∑ x ∈ range (2 * N), link L (X ∘ lay) (σ ∘ lay) u x| ≤ …
  grw [← sum_sub_distrib, abs_sum_le_sum_abs]
  --> ⊢ ∑ i ∈ range (2 * L), |∑ p ∈ range N, cell N (2 * L) X σ i p - ∑ x ∈ range (2 * N), link L (X ∘ lay) (σ ∘ lay) i x| ≤ …
  refine sum_le_sum fun u m => ?_
  --> u : ℕ;  m : u ∈ range (2 * L)
  --> ⊢ |∑ p ∈ range N, cell N (2 * L) X σ u p - ∑ x ∈ range (2 * N), link L (X ∘ lay) (σ ∘ lay) u x| ≤ 36 + 10 * ↑(u + 1)
  have a := line_shift (f := (link L (X ∘ lay) (σ ∘ lay) u ·.toNat)) (fun _ => abs_link) (2 * N) (u + 1 : ℕ)
  --> a : |∑ x ∈ range (2 * N), link L (X ∘ lay) (σ ∘ lay) u (↑x).toNat - ∑ x ∈ range (2 * N), link L (X ∘ lay) (σ ∘ lay) u (↑x + ↑(u + 1)).toNat| ≤ 10 * ↑(↑(u + 1)).natAbs
  simp only [← Nat.cast_add, Int.toNat_natCast, Int.natAbs_natCast] at a
  --> a : |∑ x ∈ range (2 * N), link L (X ∘ lay) (σ ∘ lay) u x - ∑ x ∈ range (2 * N), link L (X ∘ lay) (σ ∘ lay) u (x + (u + 1))| ≤ 10 * ↑(u + 1)
  refine (abs_sub_le ..).trans (add_le_add ?_ ((abs_sub_comm ..).trans_le a))
  --> ⊢ |∑ p ∈ range N, cell N (2 * L) X σ u p - ∑ x ∈ range (2 * N), link L (X ∘ lay) (σ ∘ lay) u (x + (u + 1))| ≤ 36
  rw [sum_pairs, ← sum_sub_distrib]
  --> ⊢ |∑ x ∈ range N, (cell N (2 * L) X σ u x - (link L (X ∘ lay) (σ ∘ lay) u (2 * x + (u + 1)) + link L (X ∘ lay) (σ ∘ lay) u (2 * x + 1 + (u + 1))))| ≤ 36
  grw [abs_sum_le_sum_abs, bulk (a := 0) (c := 18) (by norm_num) (fun _ _ => by grw [abs_sub, abs_add_le, abs_cell, abs_link, abs_link]; /-> x✝ : x✝¹ < N  ⊢ 8 + (5 + 5) ≤ 0 + 18 -/ norm_num)
    fun _ a b => by rw [link_eq (mem_range.1 m) a b, sub_self, abs_zero]]
  --> ⊢ ↑N * 0 + 2 * ↑1 * 18 ≤ 36
  norm_num

lemma tendsto_strip {e : ℝ} (l : 0 < L) (h : Tendsto (fun t => stripMean L t / t) atTop (𝓝 e)) :
    Tendsto (fun N => Z N (2 * L) / (2 * N : ℕ)) atTop (𝓝 e) := by
  obtain ⟨K, a⟩ := Z_strip l
  --> K : ℝ;  a : ∀ (N : ℕ), |Z N (2 * L) - stripMean L (2 * N)| ≤ K
  have t := tendsto_id.const_mul_atTop' (two_pos (α := ℕ))
  --> t : Tendsto (fun x => 2 * id x) atTop atTop
  refine (h.comp t).congr_dist (squeeze_zero (fun _ => dist_nonneg) (fun N => ?_) ((tendsto_const_div_atTop_nhds_zero_nat K).comp t))
  --> N : ℕ
  --> ⊢ dist (((fun t => stripMean L t / ↑t) ∘ fun x => 2 * id x) N) (Z N (2 * L) / ↑(2 * N)) ≤ ((fun n => K / ↑n) ∘ fun x => 2 * id x) N
  grw [comp_apply, comp_apply, id, dist_comm, Real.dist_eq, ← sub_div, abs_div, a, Nat.abs_cast]

theorem limit {g : ℕ} {s : Bool} {ε e1 e2 : ℝ} (l : 0 < L) (lg : 0 < g) (h1 : Tendsto (fun t => stripMean L t / t) atTop (𝓝 e1))
    (h2 : Tendsto (fun t => stripMean (L + g) t / t) atTop (𝓝 e2)) (b : ∀ {N h : ℕ} {c : ℤ}, 100 ≤ c ∧ c + 100 < N →
      sign s * ∑ i ∈ range (2 * g), (D N (2 * L + 50 + h) c - D N (2 * L + 2 + i) c) ≤ 2 * g * ε) :
    sign s * (value - (e2 - e1) / g) ≤ ε := by
  have a (N) := bulk₂ (N := N) (m := 2 * L + 100) (c := #(range (2 * g)) * (80 + 80) + |2 * g * ε|) (by positivity)
    (g := fun n c => sign s * ∑ i ∈ range (2 * g), (D N (0 + 2 + n) c - D N (2 * L + 2 + i) c) - 2 * g * ε)
    (fun n c => le_of_abs_le (by grw [abs_sub, abs_mul, abs_sign, one_mul, abs_sum_le fun _ _ => (abs_sub ..).trans (add_le_add abs_D abs_D)]))
    fun n c _ _ _ _ => by
      --> N n c : ℕ;  x✝³ : 2 * L + 100 ≤ n;  x✝² : n + (2 * L + 100) < N;  x✝¹ : 2 * L + 100 ≤ c
      --> x✝ : c + (2 * L + 100) < N
      --> ⊢ sign s * ∑ i ∈ range (2 * g), (D N (0 + 2 + n) ↑c - D N (2 * L + 2 + i) ↑c) - 2 * ↑g * ε ≤ 0
      obtain ⟨h, e⟩ : ∃ h, 0 + 2 + n = 2 * L + 50 + h := exists_add_of_le (by omega)
      exact sub_nonpos.2 (e ▸ b (by omega))
  --> a : ∀ (N : ℕ), ∑ x ∈ range N, ∑ y ∈ range N, (sign s * ∑ i ∈ range (2 * g), (D N (0 + 2 + x) ↑y - D N (2 * L + 2 + i) ↑y) - 2 * ↑g * ε) ≤ 4 * ↑(2 * L + 100) * (↑(#(range (2 * g))) * (80 + 80) + |2 * ↑g * ε|) * ↑N
  have z (N) : Z N 0 = 0 := (congrArg E (funext fun X => (Φ_spec N 0 X).1.elim fun _ e => e.symm)).trans (E_const 0)
  have t := le_of_tendsto_of_tendsto ((((tendsto_Z.const_mul (2 * g : ℝ)).sub
    (((tendsto_strip (by omega) h2).sub (tendsto_strip l h1)).const_mul 2)).const_mul (sign s)).sub_const (2 * g * ε)) (tendsto_small _) <|
    (eventually_ne_atTop 0).mono fun N n => le_of_eq_of_le (by
      --> N : ℕ;  n : N ≠ 0
      --> ⊢ (fun x => sign s * (2 * ↑g * (Z x x / ↑x ^ 2) - 2 * (Z x (2 * (L + g)) / ↑(2 * x) - Z x (2 * L) / ↑(2 * x))) - 2 * ↑g * ε) N = (∑ x ∈ range N, ∑ y ∈ range N, (sign s * ∑ i ∈ range (2 * g), (D N (0 + 2 + x) ↑y - D N (2 * L + 2 + i) ↑y) - 2 * ↑g * ε)) / ↑N ^ 2
      simp only [sum_sub_distrib, ← mul_sum, sum_comm (t := range (2 * g)), sum_const, card_range, nsmul_eq_mul, sum_D, z, mul_add 2 L]
      --> ⊢ sign s * (2 * ↑g * (Z N N / ↑N ^ 2) - 2 * (Z N (2 * L + 2 * g) / ↑(2 * N) - Z N (2 * L) / ↑(2 * N))) - 2 * ↑g * ε = (sign s * (↑(2 * g) * (Z N (0 + N) - 0) - (↑N * Z N (2 * L + 2 * g) - ↑N * Z N (2 * L))) - 2 * ↑g * (↑N * (↑N * ε))) / ↑N ^ 2
      push_cast [zero_add, sub_zero]; field_simp) (div_le_div_of_nonneg_right (a N) (sq_nonneg (N : ℝ)))
  --> t : sign s * (2 * ↑g * value - 2 * (e2 - e1)) - 2 * ↑g * ε ≤ 0
  field_simp; /-> ⊢ sign s * (value * ↑g - (e2 - e1)) ≤ ↑g * ε -/ linarith only [t]

end
end Perc

end

section -- Perc.See



/-! What the program learns from the 25 sites around a site. -/
namespace Perc
noncomputable section
open Finset Function Numerics

open Lean Meta in
/-- Rewrites the inner copies of functions in an equation to their originals. -/
elab "plain% " t:ident : term => do
  let mut p ← Elab.Term.elabTerm t none
  repeat
    let e ← inferType p
    let some l@(.letE n t v b _) := e.find? fun e => e.isLet && e.letName!.toString.startsWith "pc" | break
    let c := mkConst (.str `Numerics (n.toString.splitOn "_").head!)
    let w := mkAppN v (.replicate (t.getNumHeadForalls - (← inferType c).getNumHeadForalls) (mkNatLit 0))
    let f ← withLocalDeclD n (← inferType c) fun x =>
      mkLambdaFVars #[x] ((e.replace (if · == l then b.instantiate1 v else none)).replace (if · == w then x else none))
    p ← mkExpectedTypeHint (← mkEqMP (← mkCongrArg f (← mkExpectedTypeHint (← mkEqRefl c) (← mkEq w c))) p) (f.beta #[c])
  return p

abbrev app (f : ℕ → ℕ → ℕ → ℕ → ℕ → ℕ → ℕ → ℕ → ℕ → ℕ → ℕ → ℕ → ℕ → ℕ → ℕ → ℕ → ℕ → ℕ → ℕ → ℕ → ℕ → ℕ) (c : ℕ → ℕ) : ℕ :=
  f (c 0) (c 1) (c 2) (c 3) (c 4) (c 5) (c 6) (c 7) (c 8) (c 9) (c 10) (c 11) (c 12) (c 13) (c 14) (c 15) (c 16) (c 17) (c 18) (c 19) (c 20)

def half (u c : ℕ) : ℕ := if u % 2 = 0 then c % 4294967296 else c / 4294967296

def Holds (l : ℕ) (o : ℤ) (c : ℕ → ℕ) (X : Cfg) : Prop :=
  ∀ u ≤ 2 * l + 1, ∀ i, (half u (c (l - u / 2))).testBit i ↔ i < 32 ∧ u + i < 2 * l + 6 ∧ X (u, o + i + 1)

def Shown (l v k sh : ℕ) (o : ℤ) (X : Cfg) (z : P) : Prop := pcShown z.1.toNat (z.2 - o).toNat (X z).toNat l v k sh = 1

structure Ctx where
  (l v y sh : ℕ) (c : ℕ → ℕ) (o : ℤ) (X : Cfg) (C : Cut) (s : Bool) (μ : P → ℕ → ℕ)
  cert : Cert X C s s μ
  holds : Holds l o c X
  le : l ≤ 20
  vis : ∀ {z}, Shown l v (y / 2048) sh o X z → ¬C.S z
  wall : ∀ u, ∀ p ≤ 33, ∀ t < 4, ∀ w < 6, app (pcWall u p t l v y sh) c = w → C.S (u, o + p) ∧ C.w (u, o + p) t = w
  mask : ∀ h < 2, ∀ b < 2, pcMask h b = 0

def site (o : ℤ) (z : ℕ) : P := ((z % 64 : ℕ), o + (z / 64 : ℕ))
def Mid (z : ℕ) : Prop := 1 ≤ z % 64 ∧ z % 64 < 63 ∧ 64 ≤ z
def rel (y : P) (z : ℕ) : P := (y.1 + (site 0 z).1 - 8, y.2 + (site 0 z).2 - 8)
abbrev Rest (t a b c : ℕ) : Prop := ((range 4).erase (3 - t)).val = {a, b, c}

variable {o : ℤ} {X : Cfg} {c f : ℕ → ℕ} {u p q l v k sh z t i j n w x h : ℕ} {b : Bool} {y : P}

lemma mod4 (t : ℕ) : t % 4 < 4 := Nat.mod_lt _ four_pos

lemma div_cons (l : x < n) (h : n ∣ k) : (x + n * w) / k = w / (k / n) := by
  rw [← Nat.mul_div_cancel' h, ← Nat.div_div_eq_div_mul, Nat.add_mul_div_left _ _ l.pos, Nat.div_eq_of_lt l, zero_add, Nat.mul_div_cancel' h]

lemma mod_cons (l : x < n) : (x + n * w) % n = x := by rw [Nat.add_mul_mod_self_left, Nat.mod_eq_of_lt l]

lemma Mid.step (m : Mid z) (t : ℕ) : pcStep z t % 64 + 1 = z % 64 + 2 * (t % 4 % 2) ∧ pcStep z t / 64 + t % 4 % 2 = z / 64 + t % 4 / 2 := by
  rw [pcStep, ← Nat.mod_mod_of_dvd t (show 2 ∣ 4 by decide)]
  --> ⊢ (z + 32 * (t % 4) - (94 * (t % 4 % 2) + 1)) % 64 + 1 = z % 64 + 2 * (t % 4 % 2) ∧ (z + 32 * (t % 4) - (94 * (t % 4 % 2) + 1)) / 64 + t % 4 % 2 = z / 64 + t % 4 / 2
  have := mod4 t
  --> this : t % 4 < 4
  unfold Mid at m
  --> m : 1 ≤ z % 64 ∧ z % 64 < 63 ∧ 64 ≤ z
  generalize t % 4 = t at *
  --> this : t < 4
  --> ⊢ (z + 32 * t - (94 * (t % 2) + 1)) % 64 + 1 = z % 64 + 2 * (t % 2) ∧ (z + 32 * t - (94 * (t % 2) + 1)) / 64 + t % 2 = z / 64 + t / 2
  interval_cases t <;> omega

lemma Mid.site (m : Mid z) (o : ℤ) (t : ℕ) : site o (pcStep z t) = nb (site o z) (t % 4) := by
  have := m.step t
  --> this : pcStep z t % 64 + 1 = z % 64 + 2 * (t % 4 % 2) ∧ pcStep z t / 64 + t % 4 % 2 = z / 64 + t % 4 / 2
  simp only [Perc.site, nb, Prod.ext_iff]; /-> ⊢ ↑(pcStep z t % 64) = ↑(z % 64) + 2 * (↑(t % 4) % 2) - 1 ∧ o + ↑(pcStep z t / 64) = o + ↑(z / 64) + ↑(t % 4) / 2 - ↑(t % 4) % 2 -/ omega

lemma Mid.rel (m : Mid z) (y : P) (l : t < 4) : rel y (pcStep z t) = nb (rel y z) t := by
  simp only [Perc.rel, m.site, nb, Prod.ext_iff, Nat.mod_eq_of_lt l]; /-> ⊢ y.1 + ((Perc.site 0 z).1 + 2 * (↑t % 2) - 1) - 8 = y.1 + (Perc.site 0 z).1 - 8 + 2 * (↑t % 2) - 1 ∧ y.2 + ((Perc.site 0 z).2 + ↑t / 2 - ↑t % 2) - 8 = y.2 + (Perc.site 0 z).2 - 8 + ↑t / 2 - ↑t % 2 -/ omega

lemma ite_one {Q : Prop} [Decidable Q] : (if Q then 1 else 0) = 1 ↔ Q := by simp

lemma Shown.le (h : Shown l v k sh o X (site o z)) : 2 ≤ z % 64 ∧ z % 64 ≤ 2 * l + 1 ∧ 1 ≤ z / 64 ∧ z / 64 ≤ 32 := by
  simp only [Shown, site, pcShown, pcKept, pcHole, ite_one, ite_eq_right_iff, add_sub_cancel_left, Int.toNat_natCast] at h
  --> h : (z % 64 ≤ 2 * l + 1 ∧ 1 ≤ z / 64 ∧ z / 64 ≤ 32 ∧ z % 64 + z / 64 ≤ 2 * l + 6) ∧ (z % 64 < 2 ∨ sh < z / 64 ∧ (z % 64 = 2 ∨ z % 64 ≤ 2 * k + 1 ∧ z % 64 + z / 64 ≤ 2 * k + 6 + sh) → 1 = 0) ∧ (z % 64 ≤ pcLine v ∨ v % 4 = 3 ∧ ((X (↑(z % 64), o + ↑(z / 64))).toNat = 0 ∨ pcLine v + 1 < z % 64))
  exact ⟨le_of_not_gt fun n => one_ne_zero (h.2.1 (.inl n)), h.1.1, h.1.2.1, h.1.2.2.1⟩

lemma pcQ_eq (h : p ≤ 32) : pcQ p = 2 ^ (32 - p) := Nat.pow_div h two_pos

lemma Holds.bit (H : Holds l o c X) (hp : 1 ≤ p ∧ p ≤ 32) (k : pcKept u q l = 1) (e : i + n + p = q + 31) :
    (half u (c (l - u / 2)) * (pcQ p % 4294967296) / 2 ^ n).testBit i = X (u, o + q) := by
  rw [pcKept, ite_one] at k
  --> k : u ≤ 2 * l + 1 ∧ 1 ≤ q ∧ q ≤ 32 ∧ u + q ≤ 2 * l + 6
  rw [pcQ_eq hp.2, Nat.mod_eq_of_lt (b := 4294967296) (Nat.pow_lt_pow_right (n := 32) one_lt_two (by omega)), Nat.testBit_div_two_pow,
    Nat.testBit_mul_two_pow, decide_eq_true (by omega), Bool.true_and, Bool.eq_iff_iff, H u k.1, and_iff_right (by omega),
    and_iff_right (by omega)]
  --> ⊢ X (↑u, o + ↑(i + n - (32 - p)) + 1) = true ↔ X (↑u, o + ↑q) = true
  congr! 3; /-> ⊢ o + ↑(i + n - (32 - p)) + 1 = o + ↑q -/ omega

lemma sum_bits (hf : ∀ i, f i ≤ 1) (n : ℕ) : ∀ j, (∑ i ∈ range n, 2 ^ i * f i).testBit j → j < n ∧ f j = 1 := by
  induction n with
  --> ⊢ ∀ (j : ℕ), (∑ i ∈ range 0, 2 ^ i * f i).testBit j = true → j < 0 ∧ f j = 1
  | zero => simp
  | succ n ih =>
    --> ih : ∀ (j : ℕ), (∑ i ∈ range n, 2 ^ i * f i).testBit j = true → j < n ∧ f j = 1
    --> ⊢ ∀ (j : ℕ), (∑ i ∈ range (n + 1), 2 ^ i * f i).testBit j = true → j < n + 1 ∧ f j = 1
    intro j
    --> j : ℕ
    rw [sum_range_succ_comm, Nat.testBit_two_pow_mul_add _ (Nat.lt_pow_two_of_testBit _ fun i l =>
      Bool.eq_false_iff.2 fun h => (ih i h).1.not_ge l)]
    --> ⊢ (if j < n then (∑ i ∈ range n, 2 ^ i * f i).testBit j else (f n).testBit (j - n)) = true → j < n + 1 ∧ f j = 1
    split_ifs
    --> h✝ : j < n  ⊢ (∑ i ∈ range n, 2 ^ i * f i).testBit j = true → j < n + 1 ∧ f j = 1
    · exact fun h => ⟨by omega, (ih j h).2⟩
    --> h✝ : ¬j < n  ⊢ (f n).testBit (j - n) = true → j < n + 1 ∧ f j = 1
    rcases Nat.le_one_iff_eq_zero_or_eq_one.1 (hf n) with e | e <;> rw [e]
    --> e : f n = 0  ⊢ Nat.testBit 0 (j - n) = true → j < n + 1 ∧ f j = 1
    · simp
    --> e : f n = 1  ⊢ Nat.testBit 1 (j - n) = true → j < n + 1 ∧ f j = 1
    rw [Nat.testBit_one_eq_true_iff_self_eq_zero]
    --> ⊢ j - n = 0 → j < n + 1 ∧ f j = 1
    exact fun h => ⟨by omega, (congrArg f (by omega)).trans e⟩

lemma and_bits : (pcAnd x w).testBit i → x.testBit i ∧ w.testBit i := by
  have a (x w i) (h : (pcAnd7 x w).testBit i) : i < 7 ∧ x.testBit i ∧ w.testBit i := by
    simp only [pcAnd7, mul_assoc] at h
    --> h : (∑ x_1 ∈ range 7, 2 ^ x_1 * (x / 2 ^ x_1 % 2 * (w / 2 ^ x_1 % 2))).testBit i = true
    simpa only [mul_eq_one, Nat.testBit_eq_decide_div_mod_eq, decide_eq_true_eq] using
      sum_bits (fun _ => mul_le_one' (by omega) (by omega)) _ _ h
  rw [pcAnd, add_comm, show 128 = 2 ^ 7 from rfl, Nat.testBit_two_pow_mul_add _ (Nat.lt_pow_two_of_testBit _ fun i l =>
    Bool.eq_false_iff.2 fun h => (a _ _ i h).1.not_ge l)]
  --> ⊢ (if i < 7 then (pcAnd7 (x % 2 ^ 7) (w % 2 ^ 7)).testBit i else (pcAnd7 (x / 2 ^ 7 % 2 ^ 7) (w / 2 ^ 7 % 2 ^ 7)).testBit (i - 7)) = true → …
  split_ifs with l <;> intro h <;> replace h := a _ _ _ h <;>
    simp only [Nat.testBit_mod_two_pow, Nat.testBit_div_two_pow, h.1, decide_true, Bool.true_and] at h
  --> l : i < 7;  h : True ∧ x.testBit i = true ∧ w.testBit i = true
  exacts [h.2, Nat.sub_add_cancel (not_lt.1 l) ▸ h.2]

lemma win_bits (f : ℕ → ℕ) (e : w = 1 * (f 0 % 16) + 16 * (f 1 % 8) + 128 * (f 2 % 16) + 2048 * (f 3 % 8) + 16384 * (f 4 % 16) +
    262144 * (f 5 % 8) + 2097152 * (f 6 % 16)) :
    w < 2 ^ 25 ∧ ∀ i < 25, w.testBit i = (f (2 * i / 7)).testBit (i - (7 * (2 * i / 7) + 1) / 2) := by
  refine ⟨by omega, fun i l => ?_⟩
  --> i : ℕ;  l : i < 25
  rw [show w = 2 ^ 4 * (2 ^ 3 * (2 ^ 4 * (2 ^ 3 * (2 ^ 4 * (2 ^ 3 * (f 6 % 2 ^ 4) + f 5 % 2 ^ 3) + f 4 % 2 ^ 4) + f 3 % 2 ^ 3) +
    f 2 % 2 ^ 4) + f 1 % 2 ^ 3) + f 0 % 2 ^ 4 by rw [e]; /-> ⊢ 1 * (f 0 % 16) + 16 * (f 1 % 8) + 128 * (f 2 % 16) + 2048 * (f 3 % 8) + 16384 * (f 4 % 16) + 262144 * (f 5 % 8) + 2097152 * (f 6 % 16) = … -/ ring_nf]
  --> ⊢ (2 ^ 4 * (2 ^ 3 * (2 ^ 4 * (2 ^ 3 * (2 ^ 4 * (2 ^ 3 * (f 6 % 2 ^ 4) + f 5 % 2 ^ 3) + f 4 % 2 ^ 4) + f 3 % 2 ^ 3) + f 2 % 2 ^ 4) + f 1 % 2 ^ 3) + f 0 % 2 ^ 4).testBit i = …
  simp only [Nat.testBit_two_pow_mul_add _ (Nat.mod_lt _ (Nat.two_pow_pos _)), Nat.testBit_mod_two_pow]
  interval_cases i <;> rfl

lemma class_spec (mask : ∀ h < 2, ∀ b < 2, pcMask h b = 0) (l : z < 2176) (i : ℕ) (hh : h < 2) :
    half h (pcClass (2176 * i + z)) % 2 = h ∧ ∀ (b : Bool) j, (pcMask (half h (pcClass (2176 * i + z))) b.toNat).testBit j →
      (pcSeen z b.toNat (pcKey i)).testBit (j + 11 * h) := by
  have name (h x y) (l : h < 2) : pcName h x y < 512 ∧ pcName h x y % 2 = h ∧
      ∀ (b : Bool) j, (pcMask (pcName h x y) b.toNat).testBit j → (cond b y x).testBit j := by
    simp only [pcName]; split_ifs with e <;> refine ⟨by omega, by omega, fun b => ?_⟩
    --> e : pcMask (2 * (pcHash ((x + 16384 * y + 268435456 * h) % 65521) % 256) + h) 0 = x ∧ pcMask (2 * (pcHash ((x + 16384 * y + 268435456 * h) % 65521) % 256) + h) 1 = y
    --> b : Bool
    --> ⊢ ∀ (j : ℕ), (pcMask (2 * (pcHash ((x + 16384 * y + 268435456 * h) % 65521) % 256) + h) b.toNat).testBit j = true → …
    · cases b <;> simp [e]
    --> e : ¬(pcMask (2 * (pcHash ((x + 16384 * y + 268435456 * h) % 65521) % 256) + h) 0 = x ∧ pcMask (2 * (pcHash ((x + 16384 * y + 268435456 * h) % 65521) % 256) + h) 1 = y)
    --> b : Bool  ⊢ ∀ (j : ℕ), (pcMask h b.toNat).testBit j = true → (bif b then y else x).testBit j = true
    · simp [mask h l _ b.toNat_lt]
  unfold pcClass
  rw [show (2176 * i + z) / 2176 = i by omega, show (2176 * i + z) % 2176 = z by omega]
  extract_lets key x y
  --> key x y : ℕ
  --> ⊢ half h (if x = 0 then 4294967296 else pcName 0 (x % 16384) (y % 16384) + 4294967296 * pcName 1 (x / 2048) (y / 2048)) % 2 = h ∧ ∀ (b : Bool) (j : ℕ), (pcMask (half h (if x = 0 then 4294967296 else pcName 0 (x % 16384) (y % 16384) + 4294967296 * pcName 1 (x / 2048) (y / 2048))) b.toNat).testBit j = true → …
  split_ifs with n
  --> n : x = 0
  --> ⊢ half h 4294967296 % 2 = h ∧ ∀ (b : Bool) (j : ℕ), (pcMask (half h 4294967296) b.toNat).testBit j = true → …
  · rw [show half h 4294967296 = h by revert h; /-> ⊢ ∀ {h : ℕ}, h < 2 → half h 4294967296 = h -/ decide]
    --> ⊢ h % 2 = h ∧ ∀ (b : Bool) (j : ℕ), (pcMask h b.toNat).testBit j = true → …
    exact ⟨by omega, fun b => by simp [mask h hh _ b.toNat_lt]⟩
  --> n : ¬x = 0
  --> ⊢ half h (pcName 0 (x % 16384) (y % 16384) + …) % 2 = h ∧ ∀ (b : Bool) (j : ℕ), (pcMask (half h (pcName 0 (x % 16384) (y % 16384) + …)) b.toNat).testBit j = true → …
  have e (b : Bool) : pcSeen z b.toNat (pcKey i) = cond b y x := by
    have e : x = _ := if_neg fun h => n (if_pos h)
    --> e : x = pcSeen z 0 key
    cases b
    --> ⊢ pcSeen z false.toNat (pcKey i) = bif false then y else x
    · exact e.symm
    --> ⊢ pcSeen z true.toNat (pcKey i) = bif true then y else x
    simp only [cond_true, y, n, false_or]; split_ifs with h
    --> hh : h✝ < 2;  h : key / 256 % 4 ≠ 3  ⊢ pcSeen z true.toNat (pcKey i) = x
    · simp only [e, pcSeen, pcShown, key, show ¬pcKey i / 256 % 256 % 4 = 3 by omega, false_and]
    --> hh : h✝ < 2;  h : ¬key / 256 % 4 ≠ 3  ⊢ pcSeen z true.toNat (pcKey i) = pcSeen z 1 key
    · rfl
  have a := name 0 (x % 16384) (y % 16384) two_pos
  --> a : pcName 0 (x % 16384) (y % 16384) < 512 ∧ pcName 0 (x % 16384) (y % 16384) % 2 = 0 ∧ ∀ (b : Bool) (j : ℕ), (pcMask (pcName 0 (x % 16384) (y % 16384)) b.toNat).testBit j = true → (bif b then y % 16384 else x % 16384).testBit j = true
  have d := name 1 (x / 2048) (y / 2048) one_lt_two
  --> d : pcName 1 (x / 2048) (y / 2048) < 512 ∧ pcName 1 (x / 2048) (y / 2048) % 2 = 1 ∧ ∀ (b : Bool) (j : ℕ), (pcMask (pcName 1 (x / 2048) (y / 2048)) b.toNat).testBit j = true → (bif b then y / 2048 else x / 2048).testBit j = true
  simp only [e]
  --> ⊢ … ∧ ∀ (b : Bool) (j : ℕ), … → (bif b then y else x).testBit (j + 11 * h) = true
  interval_cases h
  --> hh : 0 < 2
  --> ⊢ half 0 … % 2 = 0 ∧ ∀ (b : Bool) (j : ℕ), (pcMask (half 0 …) b.toNat).testBit j = true → (bif b then y else x).testBit (j + 11 * 0) = true
  · rw [half, if_pos rfl, Nat.add_mul_mod_self_left, Nat.mod_eq_of_lt (a.1.trans (by norm_num))]
    --> ⊢ pcName 0 (x % 16384) (y % 16384) % 2 = 0 ∧ ∀ (b : Bool) (j : ℕ), (pcMask (pcName 0 (x % 16384) (y % 16384)) b.toNat).testBit j = true → …
    refine ⟨a.2.1, fun b j h => (Bool.and_eq_true_iff.1 ((Nat.testBit_mod_two_pow _ 14 _).symm.trans ?_)).2⟩
    --> b : Bool;  j : ℕ;  h : (pcMask (pcName 0 (x % 16384) (y % 16384)) b.toNat).testBit j = true
    --> ⊢ ((bif b then y else x) % 2 ^ 14).testBit (j + 11 * 0) = true
    replace h := a.2.2 b j h
    --> h : (bif b then y % 16384 else x % 16384).testBit j = true
    cases b <;> simpa only [cond_true, cond_false, Nat.reducePow, mul_zero, add_zero] using h
  --> hh : 1 < 2
  --> ⊢ half 1 … % 2 = 1 ∧ ∀ (b : Bool) (j : ℕ), (pcMask (half 1 …) b.toNat).testBit j = true → (bif b then y else x).testBit (j + 11 * 1) = true
  · rw [half, if_neg (by decide), Nat.add_mul_div_left _ _ (by norm_num), Nat.div_eq_of_lt (a.1.trans (by norm_num)), zero_add]
    --> ⊢ pcName 1 (x / 2048) (y / 2048) % 2 = 1 ∧ ∀ (b : Bool) (j : ℕ), (pcMask (pcName 1 (x / 2048) (y / 2048)) b.toNat).testBit j = true → …
    refine ⟨d.2.1, fun b j h => (Nat.testBit_add ..).trans ?_⟩
    --> b : Bool;  j : ℕ;  h : (pcMask (pcName 1 (x / 2048) (y / 2048)) b.toNat).testBit j = true
    --> ⊢ ((bif b then y else x) / 2 ^ (11 * 1)).testBit j = true
    replace h := d.2.2 b j h
    --> h : (bif b then y / 2048 else x / 2048).testBit j = true
    cases b <;> simpa only [cond_true, cond_false, Nat.reducePow] using h

lemma has_le (x z : ℕ) : pcHas x z ≤ 1 := by simp only [pcHas]; /-> ⊢ (if 28 ≤ 4 * (z % 64) + z / 64 ∧ 2 * (4 * (z % 64) + z / 64) / 7 = z % 64 + 3 then x / 2 ^ (4 * (z % 64) + z / 64 - 28) % 2 else 0) ≤ 1 -/ split_ifs <;> omega

lemma dir_spec (b : Bool) (i : ℕ) : pcDir b.toNat i < 4 ∧ pcDir b.toNat (i + 1) = turn b (pcDir b.toNat i) := by
  rw [pcDir, pcDir, ← Nat.mod_add_mod i]
  --> ⊢ (if i % 4 = 0 then 0 else if i % 4 = 1 then 2 - b.toNat else if i % 4 = 2 then 3 else 1 + b.toNat) < 4 ∧ (if (i % 4 + 1) % 4 = 0 then 0 else if (i % 4 + 1) % 4 = 1 then 2 - b.toNat else if (i % 4 + 1) % 4 = 2 then 3 else 1 + b.toNat) = turn b (if i % 4 = 0 then 0 else if i % 4 = 1 then 2 - b.toNat else if i % 4 = 2 then 3 else 1 + b.toNat)
  have := mod4 i
  --> this : i % 4 < 4
  generalize i % 4 = i at *
  --> this : i < 4
  --> ⊢ (if i = 0 then 0 else if i = 1 then 2 - b.toNat else if i = 2 then 3 else 1 + b.toNat) < 4 ∧ (if (i + 1) % 4 = 0 then 0 else if (i + 1) % 4 = 1 then 2 - b.toNat else if (i + 1) % 4 = 2 then 3 else 1 + b.toNat) = turn b (if i = 0 then 0 else if i = 1 then 2 - b.toNat else if i = 2 then 3 else 1 + b.toNat)
  revert i b; /-> ⊢ ∀ (b : Bool), ∀ i < 4, … -/ decide

namespace Ctx
variable (Γ : Ctx)

abbrev Vis := Shown Γ.l Γ.v (Γ.y / 2048) Γ.sh Γ.o Γ.X
def Is (b : Bool) (y : P) : Prop := Γ.Vis y ∧ Γ.X y = b
def Key (key : ℕ) : Prop :=
  key % 256 = Γ.l ∧ key / 256 % 256 = Γ.v - Γ.v % 4 % 3 ∧ key / 65536 % 256 = Γ.y / 2048 ∧ key / 16777216 = Γ.sh
def Shows (y : P) (b : Bool) (x : ℕ) : Prop :=
  ∀ i, x.testBit i → i < 25 ∧ Γ.Is b (y.1 + 2 * i / 7 - 3, y.2 + i - 4 * (2 * i / 7))
def Count (b : Bool) (n : ℕ) (y : P) (t : ℕ) : Prop :=
  (n ≠ 0 → Γ.Is b y) ∧ (Γ.s = !b → min 5 n ≤ cond b (Γ.μ y t) (5 - Γ.μ y t))
def Part (y : P) (b : Bool) (t d F : ℕ) : Prop := ∃ n ≤ 5, ∃ a ≤ 1, ∃ e ≤ 1, F = n + 8 * a + 16 * e ∧
  Γ.Count b n (nb y t) t ∧ (a ≠ 0 → Γ.Is b (nb (nb y t) d)) ∧ (e ≠ 0 → Γ.Is b (nb y d))
def Rng (y : P) (t v : ℕ) : Prop :=
  v % 32 + v / 32 ≤ 5 ∧ Le Γ.s (Γ.μ (nb y t) t) (cond Γ.s (v % 32 + v / 32) (v % 32)) ∧ (v ≠ 160 → Γ.Vis (nb y t))
def Field (y : P) (t f : ℕ) : Prop := f < 8192 ∧ ∃ v, pcRange f = (t + 4 * (Γ.X y).toNat) * 256 + v ∧ Γ.Rng y t v
def Pack (Q : ℕ → ℕ → Prop) (k x : ℕ) : Prop := ∃ a b c d, x = a + 65536 * b + 4294967296 * c + 281474976710656 * d ∧
  Q k a ∧ Q (k + 1) b ∧ Q (k + 2) c ∧ Q (k + 3) d
def Sees (y : P) (t x : ℕ) : Prop := x / 1024 % 2 = (Γ.X y).toNat ∧ Rest t (x / 256 % 4) (x / 16777216 % 4) (x / 1099511627776 % 4) ∧
  Γ.Rng y (x / 256 % 4) (x / 1 % 256) ∧ Γ.Rng y (x / 16777216 % 4) (x / 65536 % 256) ∧
  Γ.Rng y (x / 1099511627776 % 4) (x / 4294967296 % 256)

variable {Γ}

lemma Vis.mid (h : Γ.Vis (site Γ.o z)) : Mid z := by have := h.le; have := Γ.le; unfold Mid; /-> this✝ : 2 ≤ z % 64 ∧ z % 64 ≤ 2 * Γ.l + 1 ∧ 1 ≤ z / 64 ∧ z / 64 ≤ 32;  this : Γ.l ≤ 20  ⊢ 1 ≤ z % 64 ∧ z % 64 < 63 ∧ 64 ≤ z -/ omega

lemma Vis.pass (h : Γ.Vis y) (l : t < 4) (r : Rest t i j k) :
    Le Γ.s (Γ.μ y t) (min 5 (12 * (Γ.X y).toNat + (Γ.μ (nb y i) i + (Γ.μ (nb y j) j + Γ.μ (nb y k) k)) - 11)) := by
  have := Γ.cert.pass l (Γ.vis h)
  --> this : Le Γ.s (Γ.μ y t) (min 5 (12 * (Γ.X y).toNat + ∑ d ∈ (range 4).erase (3 - t), Γ.μ (nb y d) d - 11))
  rwa [sum_eq_multiset_sum, r] at this

lemma Shows.has (s : Γ.Shows y b x) (h : pcHas x z ≠ 0) : Mid z ∧ Γ.Is b (rel y z) := by
  simp only [pcHas, ite_ne_right_iff, ← Nat.toNat_testBit] at h
  --> h : (28 ≤ 4 * (z % 64) + z / 64 ∧ 2 * (4 * (z % 64) + z / 64) / 7 = z % 64 + 3) ∧ (x.testBit (4 * (z % 64) + z / 64 - 28)).toNat ≠ 0
  obtain ⟨l, e⟩ := s _ (by simpa using h.2)
  --> l : 4 * (z % 64) + z / 64 - 28 < 25
  --> e : Γ.Is b (y.1 + 2 * ↑(4 * (z % 64) + z / 64 - 28) / 7 - 3, y.2 + ↑(4 * (z % 64) + z / 64 - 28) - 4 * (2 * ↑(4 * (z % 64) + z / 64 - 28) / 7))
  replace h := h.1
  --> h : 28 ≤ 4 * (z % 64) + z / 64 ∧ 2 * (4 * (z % 64) + z / 64) / 7 = z % 64 + 3
  refine ⟨by unfold Mid; omega, ?_⟩
  --> ⊢ Γ.Is b (rel y z)
  convert e using 1
  --> ⊢ rel y z = (y.1 + 2 * ↑(4 * (z % 64) + z / 64 - 28) / 7 - 3, y.2 + ↑(4 * (z % 64) + z / 64 - 28) - 4 * (2 * ↑(4 * (z % 64) + z / 64 - 28) / 7))
  simp only [rel, site, Prod.ext_iff]; /-> ⊢ y.1 + ↑(z % 64) - 8 = … ∧ y.2 + (0 + ↑(z / 64)) - 8 = … -/ omega

lemma Shows.count (s : Γ.Shows y b x) : ∀ z, Mid z → ∀ t < 4, Γ.Count b (pcSub5 x z t) (nb (rel y z) t) t := by
  let Q (f : ℕ → ℕ → ℕ) := ∀ z, Mid z → ∀ t < 4, Γ.Count b (f z t) (nb (rel y z) t) t
  have step {f} (h : Q f) : Q fun z t => if pcSub1 x z t = 0 then 0 else 
      1 + f (pcStep z t) ((4 - t + 0) % 4) + f (pcStep z t) ((4 - t + 1) % 4) + f (pcStep z t) ((4 - t + 2) % 4) := by
    intro z m t l
    --> z : ℕ;  m : Mid z;  t : ℕ;  l : t < 4  ⊢ Γ.Count b ((fun z t => …) z t) (nb (rel y z) t) t
    dsimp only; split_ifs with n
    --> n : pcSub1 x z t = 0  ⊢ Γ.Count b 0 (nb (rel y z) t) t
    · exact ⟨absurd rfl, fun _ => Nat.zero_le _⟩
    --> n : ¬pcSub1 x z t = 0  ⊢ Γ.Count b (… + f (pcStep z t) ((4 - t + 2) % 4)) (nb (rel y z) t) t
    obtain ⟨m', i⟩ := s.has n
    --> m' : Mid (pcStep z t);  i : Γ.Is b (rel y (pcStep z t))
    refine m.rel y l ▸ ⟨fun _ => i, fun e => ?_⟩
    --> e : Γ.s = !b  ⊢ min 5 … ≤ bif b then Γ.μ (rel y (pcStep z t)) t else 5 - Γ.μ (rel y (pcStep z t)) t
    have p := i.1.pass l ((by decide : ∀ t < 4, Rest t ((4 - t + 0) % 4) ((4 - t + 1) % 4) ((4 - t + 2) % 4)) t l)
    --> p : Le Γ.s (Γ.μ (rel y (pcStep z t)) t) (min 5 (12 * (Γ.X (rel y (pcStep z t))).toNat + (Γ.μ (nb (rel y (pcStep z t)) ((4 - t + 0) % 4)) ((4 - t + 0) % 4) + (Γ.μ (nb (rel y (pcStep z t)) ((4 - t + 1) % 4)) ((4 - t + 1) % 4) + Γ.μ (nb (rel y (pcStep z t)) ((4 - t + 2) % 4)) ((4 - t + 2) % 4))) - 11))
    have q (i) := And.intro ((h _ m' _ (mod4 (4 - t + i))).2 e) (Γ.cert.le (nb (rel y (pcStep z t)) ((4 - t + i) % 4)) ((4 - t + i) % 4))
    --> q : ∀ (i : ℕ), (min 5 (f (pcStep z t) ((4 - t + i) % 4)) ≤ bif b then Γ.μ (nb (rel y (pcStep z t)) ((4 - t + i) % 4)) ((4 - t + i) % 4) else 5 - Γ.μ (nb (rel y (pcStep z t)) ((4 - t + i) % 4)) ((4 - t + i) % 4)) ∧ Γ.μ (nb (rel y (pcStep z t)) ((4 - t + i) % 4)) ((4 - t + i) % 4) ≤ 5
    replace q := And.intro (q 0) (And.intro (q 1) (q 2))
    rw [i.2, e] at p
    --> p : Le (!b) (Γ.μ (rel y (pcStep z t)) t) (min 5 (12 * b.toNat + … - 11))
    cases b <;> simp only [Le, cond, Bool.not, Bool.toNat] at p q ⊢ <;> omega
  have a : Q (pcSub1 x) := by
    convert step (f := fun _ _ => 0) fun _ _ _ _ => ⟨absurd rfl, fun _ => Nat.zero_le _⟩ with z t
    --> z t : ℕ  ⊢ pcSub1 x z t = if pcSub1 x z t = 0 then 0 else 1 + 0 + 0 + 0
    have : pcSub1 x z t ≤ 1 := has_le ..
    split_ifs <;> omega
  exact step (f := pcSub4 x) (step (f := pcSub3 x) (step (f := pcSub2 x) (step a)))

lemma Shows.part (s : Γ.Shows y b x) (s' : Γ.Shows y b w) (l : t < 4) (m : k < 4) : Γ.Part y b t k (pcPart x 0 t k + pcPart w 1 t k) := by
  let f h := if h = 0 then x else w
  have e : rel y 520 = y := by simp [rel, site]
  have c : Mid 520 ∧ ∀ t < 4, Mid (pcStep 520 t) := by unfold Mid pcStep; /-> ⊢ (1 ≤ 520 % 64 ∧ 520 % 64 < 63 ∧ 64 ≤ 520) ∧ ∀ t < 4, 1 ≤ (520 + 32 * (t % 4) - (94 * (t % 2) + 1)) % 64 ∧ (520 + 32 * (t % 4) - (94 * (t % 2) + 1)) % 64 < 63 ∧ 64 ≤ 520 + 32 * (t % 4) - (94 * (t % 2) + 1) -/ decide
  replace s (t) : Γ.Shows y b (f (t % 2)) := iteInduction (fun _ => s) fun _ => s'
  have p := (s t).count 520 c.1 t l
  --> p : Γ.Count b (pcSub5 (f (t % 2)) 520 t) (nb (rel y 520) t) t
  rw [e] at p
  --> p : Γ.Count b (pcSub5 (f (t % 2)) 520 t) (nb y t) t
  refine ⟨_, min_le_left 5 (pcSub5 (f (t % 2)) 520 t), _, has_le (f (t % 2)) (pcStep (pcStep 520 t) k), _, has_le (f (k % 2)) (pcStep 520 k), ?_,
    ⟨fun _ => p.1 (by omega), fun h => (min_le_right ..).trans (p.2 h)⟩, fun h => ?_, fun h => ?_⟩
  --> ⊢ pcPart x 0 t k + pcPart w 1 t k = min 5 (pcSub5 (f (t % 2)) 520 t) + 8 * pcHas (f (t % 2)) (pcStep (pcStep 520 t) k) + 16 * pcHas (f (k % 2)) (pcStep 520 k)
  · rcases t.mod_two_eq_zero_or_one with a | a <;> rcases k.mod_two_eq_zero_or_one with b | b <;> simp [pcPart, f, a, b, add_comm]
  --> h : pcHas (f (t % 2)) (pcStep (pcStep 520 t) k) ≠ 0  ⊢ Γ.Is b (nb (nb y t) k)
  · simpa only [(c.2 t l).rel y m, c.1.rel y l, e] using ((s t).has h).2
  --> h : pcHas (f (k % 2)) (pcStep 520 k) ≠ 0  ⊢ Γ.Is b (nb y k)
  · simpa only [c.1.rel y m, e] using ((s k).has h).2

lemma Vis.range (V : Γ.Vis y) (l : t < 4) (P : Γ.Part y false t (turn (Γ.X y) t) p) (Q : Γ.Part y true t (turn (Γ.X y) t) q) :
    Γ.Field y t (p + 32 * q + 1024 * (t + 4 * (Γ.X y).toNat)) := by
  obtain ⟨n, hn, a, ha, e, he, rfl, ⟨n1, n2⟩, a1, e1⟩ := P
  --> n : ℕ;  hn : n ≤ 5;  a : ℕ;  ha : a ≤ 1;  e : ℕ;  he : e ≤ 1;  n1 : n ≠ 0 → Γ.Is false (nb y t)
  --> n2 : Γ.s = !false → min 5 n ≤ bif false then Γ.μ (nb y t) t else 5 - Γ.μ (nb y t) t
  --> a1 : a ≠ 0 → Γ.Is false (nb (nb y t) (turn (Γ.X y) t))
  --> e1 : e ≠ 0 → Γ.Is false (nb y (turn (Γ.X y) t))
  --> ⊢ Γ.Field y t (n + 8 * a + 16 * e + 32 * q + 1024 * (t + 4 * (Γ.X y).toNat))
  obtain ⟨m, hm, c, hc, d, hd, rfl, ⟨m1, m2⟩, c1, d1⟩ := Q
  --> m : ℕ;  hm : m ≤ 5;  c : ℕ;  hc : c ≤ 1;  d : ℕ;  hd : d ≤ 1;  m1 : m ≠ 0 → Γ.Is true (nb y t)
  --> m2 : Γ.s = !true → min 5 m ≤ bif true then Γ.μ (nb y t) t else 5 - Γ.μ (nb y t) t
  --> c1 : c ≠ 0 → Γ.Is true (nb (nb y t) (turn (Γ.X y) t));  d1 : d ≠ 0 → Γ.Is true (nb y (turn (Γ.X y) t))
  --> ⊢ Γ.Field y t (n + 8 * a + 16 * e + 32 * (m + 8 * c + 16 * d) + 1024 * (t + 4 * (Γ.X y).toNat))
  have tw (s : Γ.X y = Γ.s) (i : Γ.Is (!Γ.s) (nb y t))
      (h : 3 ≤ a * (1 + Γ.s.toNat) + e * (2 - Γ.s.toNat) + c * (2 - Γ.s.toNat) + d * (1 + Γ.s.toNat)) : Γ.μ (nb y t) t = cond Γ.s 0 5 := by
    obtain ⟨u, v, p, q, r⟩ : ∃ u v, cond u d e ≠ 0 ∧ cond v c a ≠ 0 ∧ (u = Γ.s ∨ v ≠ Γ.s) := by
      have x {y} {a c : ℕ} (p : a ≠ 0 → Γ.Is false y) (q : c ≠ 0 → Γ.Is true y) : ¬(a ≠ 0 ∧ c ≠ 0) :=
        fun h => Bool.false_ne_true ((p h.1).2.symm.trans (q h.2).2)
      replace h := And.intro h (And.intro (x a1 c1) (x e1 d1))
      --> h : … ∧ ¬(a ≠ 0 ∧ c ≠ 0) ∧ ¬(e ≠ 0 ∧ d ≠ 0)
      clear * - h ha he hc hd
      generalize Γ.s = s at *
      --> s : Bool
      --> h : 3 ≤ a * (1 + s.toNat) + e * (2 - s.toNat) + c * (2 - s.toNat) + d * (1 + s.toNat) ∧ ¬(a ≠ 0 ∧ c ≠ 0) ∧ ¬(e ≠ 0 ∧ d ≠ 0)
      --> ⊢ ∃ u v, (bif u then d else e) ≠ 0 ∧ (bif v then c else a) ≠ 0 ∧ (u = s ∨ v ≠ s)
      interval_cases a <;> interval_cases c <;> interval_cases d <;> interval_cases e <;> revert s <;> decide
    rw [s] at a1 e1 c1 d1
    --> a1 : a ≠ 0 → Γ.Is false (nb (nb y t) (turn Γ.s t));  e1 : e ≠ 0 → Γ.Is false (nb y (turn Γ.s t))
    --> c1 : c ≠ 0 → Γ.Is true (nb (nb y t) (turn Γ.s t));  d1 : d ≠ 0 → Γ.Is true (nb y (turn Γ.s t))
    have p : Γ.Is u (nb y (turn Γ.s t)) := by cases u; /-> p : (bif false then d else e) ≠ 0;  r : false = Γ.s ∨ v ≠ Γ.s  ⊢ Γ.Is false (nb y (turn Γ.s t)) -/ exacts [e1 p, d1 p]
    have q : Γ.Is v (nb (nb y t) (turn Γ.s t)) := by cases v; /-> q : (bif false then c else a) ≠ 0;  r : u = Γ.s ∨ false ≠ Γ.s  ⊢ Γ.Is false (nb (nb y t) (turn Γ.s t)) -/ exacts [a1 q, c1 q]
    exact Γ.cert.twin l (Γ.vis V) (Γ.vis i.1) (Γ.vis p.1) (Γ.vis q.1) s (by simp [i.2]) (by rwa [p.2, q.2])
  have := (Γ.X y).toNat_le
  --> this : (Γ.X y).toNat ≤ 1
  generalize hf : _ + 1024 * _ = f
  --> f : ℕ;  hf : n + 8 * a + 16 * e + 32 * (m + 8 * c + 16 * d) + 1024 * (t + 4 * (Γ.X y).toNat) = f
  --> ⊢ Γ.Field y t f
  have g : f < 8192 ∧ f / 4096 = (Γ.X y).toNat ∧ f / 1024 = t + 4 * (Γ.X y).toNat ∧ f % 8 = n ∧ f / 8 % 2 = a ∧ f / 16 % 2 = e ∧
      f / 32 % 8 = m ∧ f / 256 % 2 = c ∧ f / 512 % 2 = d := by
    clear tw n1 m1 a1 c1 d1 e1
    and_intros <;> omega
  simp only [Field, pcRange, g, ite_one, Bool.toNat_eq_one, Bool.toNat_eq_zero]
  refine ⟨trivial, _, rfl, ?_⟩
  --> ⊢ Γ.Rng y t (if n ≠ 0 then if 3 ≤ a * (1 + (Γ.X y).toNat) + e * (2 - (Γ.X y).toNat) + c * (2 - (Γ.X y).toNat) + d * (1 + (Γ.X y).toNat) ∧ Γ.X y = true then 0 else 32 * (5 - n) else if 3 ≤ a * (1 + (Γ.X y).toNat) + e * (2 - (Γ.X y).toNat) + c * (2 - (Γ.X y).toNat) + d * (1 + (Γ.X y).toNat) ∧ Γ.X y = false ∧ m ≠ 0 then 5 else 160 - 31 * m)
  clear g hf
  have := Γ.cert.le (nb y t) t
  --> this : Γ.μ (nb y t) t ≤ 5
  split_ifs with p q q
  --> p : n ≠ 0
  --> q : 3 ≤ a * (1 + (Γ.X y).toNat) + e * (2 - (Γ.X y).toNat) + c * (2 - (Γ.X y).toNat) + d * (1 + (Γ.X y).toNat) ∧ Γ.X y = true
  --> ⊢ Γ.Rng y t 0
  · refine ⟨by decide, ?_, fun _ => (n1 p).1⟩
    --> ⊢ Le Γ.s (Γ.μ (nb y t) t) (bif Γ.s then 0 % 32 + 0 / 32 else 0 % 32)
    cases s : Γ.s
    --> s : Γ.s = false  ⊢ Le false (Γ.μ (nb y t) t) (bif false then 0 % 32 + 0 / 32 else 0 % 32)
    · exact Nat.zero_le _
    --> s : Γ.s = true  ⊢ Le true (Γ.μ (nb y t) t) (bif true then 0 % 32 + 0 / 32 else 0 % 32)
    rw [s] at tw
    --> tw : Γ.X y = true → Γ.Is (!true) (nb y t) → 3 ≤ a * (1 + true.toNat) + e * (2 - true.toNat) + c * (2 - true.toNat) + d * (1 + true.toNat) → Γ.μ (nb y t) t = bif true then 0 else 5
    exact (tw q.2 (n1 p) (q.2 ▸ q.1)).le
  --> p : n ≠ 0
  --> q : ¬(3 ≤ a * (1 + (Γ.X y).toNat) + e * (2 - (Γ.X y).toNat) + c * (2 - (Γ.X y).toNat) + d * (1 + (Γ.X y).toNat) ∧ Γ.X y = true)
  --> ⊢ Γ.Rng y t (32 * (5 - n))
  · refine ⟨by omega, ?_, fun _ => (n1 p).1⟩
    --> ⊢ Le Γ.s (Γ.μ (nb y t) t) (bif Γ.s then 32 * (5 - n) % 32 + 32 * (5 - n) / 32 else 32 * (5 - n) % 32)
    clear * - n2 this hn
    revert n2; cases Γ.s <;> simp [Le]; /-> ⊢ 5 ≤ 5 - Γ.μ (nb y t) t ∨ n ≤ 5 - Γ.μ (nb y t) t → Γ.μ (nb y t) t ≤ 5 - n -/ omega
  --> p : ¬n ≠ 0
  --> q : 3 ≤ a * (1 + (Γ.X y).toNat) + e * (2 - (Γ.X y).toNat) + c * (2 - (Γ.X y).toNat) + d * (1 + (Γ.X y).toNat) ∧ Γ.X y = false ∧ m ≠ 0
  --> ⊢ Γ.Rng y t 5
  · refine ⟨by decide, ?_, fun _ => (m1 q.2.2).1⟩
    --> ⊢ Le Γ.s (Γ.μ (nb y t) t) (bif Γ.s then 5 % 32 + 5 / 32 else 5 % 32)
    cases s : Γ.s
    --> s : Γ.s = false  ⊢ Le false (Γ.μ (nb y t) t) (bif false then 5 % 32 + 5 / 32 else 5 % 32)
    · rw [s] at tw
      --> tw : Γ.X y = false → Γ.Is (!false) (nb y t) → 3 ≤ a * (1 + false.toNat) + e * (2 - false.toNat) + c * (2 - false.toNat) + d * (1 + false.toNat) → Γ.μ (nb y t) t = bif false then 0 else 5
      exact (tw q.2.1 (m1 q.2.2) (q.2.1 ▸ q.1)).ge
    --> s : Γ.s = true  ⊢ Le true (Γ.μ (nb y t) t) (bif true then 5 % 32 + 5 / 32 else 5 % 32)
    exact this
  --> p : ¬n ≠ 0
  --> q : ¬(3 ≤ a * (1 + (Γ.X y).toNat) + e * (2 - (Γ.X y).toNat) + c * (2 - (Γ.X y).toNat) + d * (1 + (Γ.X y).toNat) ∧ Γ.X y = false ∧ m ≠ 0)
  --> ⊢ Γ.Rng y t (160 - 31 * m)
  · clear * - m1 m2 this hm
    rw [Rng, show (160 - 31 * m) % 32 = m by omega]
    --> ⊢ m + (160 - 31 * m) / 32 ≤ 5 ∧ Le Γ.s (Γ.μ (nb y t) t) (bif Γ.s then m + (160 - 31 * m) / 32 else m) ∧ (160 - 31 * m ≠ 160 → Γ.Vis (nb y t))
    refine ⟨by omega, ?_, fun _ => (m1 (by omega)).1⟩
    --> ⊢ Le Γ.s (Γ.μ (nb y t) t) (bif Γ.s then m + (160 - 31 * m) / 32 else m)
    revert m2; /-> ⊢ (Γ.s = !true → min 5 m ≤ bif true then Γ.μ (nb y t) t else 5 - Γ.μ (nb y t) t) → … -/ cases Γ.s <;> simp [Le] <;> omega

lemma Key.shown (K : Γ.Key k) (h : (pcSeen z b.toNat k).testBit i) : i < 25 ∧ ∃ u p : ℕ, u + 3 = z % 64 + 2 * i / 7 ∧
    p + 4 * (2 * i / 7) = z / 64 + i ∧ pcKept u p Γ.l = 1 ∧ pcShown u p b.toNat Γ.l Γ.v (Γ.y / 2048) Γ.sh = 1 := by
  rw [pcSeen, sum_congr rfl fun i l => congrArg (· * _) (show pcQ (32 - i) = 2 ^ i by
    rw [pcQ_eq (by omega), Nat.sub_sub_self ((mem_range_le l).trans (by decide))])] at h
  --> h : (∑ i ∈ range 25, 2 ^ i * pcShown (z % 64 + 2 * i / 7 - 3) (z / 64 + i - 4 * (2 * i / 7)) b.toNat (k % 256) (k / 256 % 256) (k / 65536 % 256) (k / 16777216)).testBit i = true
  obtain ⟨l, h⟩ := sum_bits (fun _ => ite_le_one le_rfl zero_le_one) _ _ h
  --> l : i < 25
  --> h : (if pcKept (z % 64 + 2 * i / 7 - 3) (z / 64 + i - 4 * (2 * i / 7)) (k % 256) = 1 ∧ pcHole (z % 64 + 2 * i / 7 - 3) (z / 64 + i - 4 * (2 * i / 7)) (k / 65536 % 256) (k / 16777216) = 0 ∧ (z % 64 + 2 * i / 7 - 3 ≤ pcLine (k / 256 % 256) ∨ k / 256 % 256 % 4 = 3 ∧ (b.toNat = 0 ∨ pcLine (k / 256 % 256) + 1 < z % 64 + 2 * i / 7 - 3)) then 1 else 0) = 1
  have e : (Γ.v - Γ.v % 4 % 3) / 4 = Γ.v / 4 ∧ ((Γ.v - Γ.v % 4 % 3) % 4 = 3 ↔ Γ.v % 4 = 3) := by clear h; /-> h : (∑ i ∈ range 25, 2 ^ i * pcShown (z % 64 + 2 * i / 7 - 3) (z / 64 + i - 4 * (2 * i / 7)) b.toNat (k % 256) (k / 256 % 256) (k / 65536 % 256) (k / 16777216)).testBit i = true -/ omega
  rw [ite_one, K.1, K.2.1, K.2.2.1, K.2.2.2, pcLine, e.1, e.2] at h
  --> h : pcKept (z % 64 + 2 * i / 7 - 3) (z / 64 + i - 4 * (2 * i / 7)) Γ.l = 1 ∧ pcHole (z % 64 + 2 * i / 7 - 3) (z / 64 + i - 4 * (2 * i / 7)) (Γ.y / 2048) Γ.sh = 0 ∧ (z % 64 + 2 * i / 7 - 3 ≤ 2 * pcLegs + 2 + Γ.v / 4 ∨ Γ.v % 4 = 3 ∧ (b.toNat = 0 ∨ 2 * pcLegs + 2 + Γ.v / 4 + 1 < z % 64 + 2 * i / 7 - 3))
  refine ⟨l, _, _, Nat.sub_add_cancel ?_, Nat.sub_add_cancel (Nat.lt_of_sub_pos (ite_one.1 h.1).2.1).le, h.1, ite_one.2 h⟩
  --> ⊢ 3 ≤ z % 64 + 2 * i / 7
  exact le_of_not_ge fun n => one_ne_zero (ite_eq_right_iff.1 h.2.1 (.inl ((Nat.sub_eq_zero_of_le n).trans_lt two_pos)))

lemma Key.half (K : Γ.Key (pcKey i)) (l : z < 2176) (hh : h < 2) (hx : x < 16384) (e : ∀ j < 14, x.testBit j = w.testBit (j + 11 * h))
    (W : ∀ i < 25, ∀ u p : ℕ, u + 3 = z % 64 + 2 * i / 7 → p + 4 * (2 * i / 7) = z / 64 + i → pcKept u p Γ.l = 1 →
      w.testBit i = Γ.X (u, Γ.o + p)) : ∃ f : Bool → ℕ, (∀ b, Γ.Shows (site Γ.o z) b (2048 ^ h * f b)) ∧
    pcHalf (x + 16384 * half h (pcClass (2176 * i + z))) = pcParts h (w / 4096 % 2) (f false) + 32 * pcParts h (w / 4096 % 2) (f true) +
      if h = 0 then 0 else if w / 4096 % 2 = 0 then 288243570425462784 else 1729413043571396608 := by
  obtain ⟨p, q⟩ := class_spec Γ.mask l i hh
  --> p : Perc.half h (pcClass (2176 * i + z)) % 2 = h
  --> q : ∀ (b : Bool) (j : ℕ), (pcMask (Perc.half h (pcClass (2176 * i + z))) b.toNat).testBit j = true → (pcSeen z b.toNat (pcKey i)).testBit (j + 11 * h) = true
  generalize Perc.half h _ = n at *
  --> n : ℕ;  p : n % 2 = h;  q : ∀ (b : Bool) (j : ℕ), (pcMask n b.toNat).testBit j = true → …
  --> ⊢ ∃ f, … ∧ pcHalf (x + 16384 * n) = …
  refine ⟨fun b => pcAnd (cond b x (16383 - x)) (pcMask n b.toNat), fun b j m => ?_, ?_⟩
  --> b : Bool;  j : ℕ
  --> m : (2048 ^ h * (fun b => pcAnd (bif b then x else 16383 - x) (pcMask n b.toNat)) b).testBit j = true
  --> ⊢ j < 25 ∧ Γ.Is b ((site Γ.o z).1 + 2 * ↑j / 7 - 3, (site Γ.o z).2 + ↑j - 4 * (2 * ↑j / 7))
  · rw [show 2048 = 2 ^ 11 from rfl, ← pow_mul, Nat.testBit_two_pow_mul, Bool.and_eq_true, decide_eq_true_eq] at m
    --> m : j ≥ 11 * h ∧ ((fun b => pcAnd (bif b then x else 16383 - x) (pcMask n b.toNat)) b).testBit (j - 11 * h) = true
    obtain ⟨j, rfl⟩ := Nat.exists_eq_add_of_le' m.1
    --> m : j + 11 * h ≥ 11 * h ∧ … (j + 11 * h - 11 * h) = true
    --> ⊢ j + 11 * h < 25 ∧ Γ.Is b ((site Γ.o z).1 + 2 * ↑(j + 11 * h) / 7 - 3, (site Γ.o z).2 + ↑(j + 11 * h) - 4 * (2 * ↑(j + 11 * h) / 7))
    replace m := and_bits m.2
    --> m : (bif b then x else 16383 - x).testBit (j + 11 * h - 11 * h) = true ∧ (pcMask n b.toNat).testBit (j + 11 * h - 11 * h) = true
    rw [Nat.add_sub_cancel] at m
    --> m : (bif b then x else 16383 - x).testBit j = true ∧ (pcMask n b.toNat).testBit j = true
    obtain ⟨l, u, p, a, c, k, s⟩ := K.shown (q b j m.2)
    --> l : j + 11 * h < 25;  u p : ℕ;  a : u + 3 = z % 64 + 2 * (j + 11 * h) / 7
    --> c : p + 4 * (2 * (j + 11 * h) / 7) = z / 64 + (j + 11 * h);  k : pcKept u p Γ.l = 1
    --> s : pcShown u p b.toNat Γ.l Γ.v (Γ.y / 2048) Γ.sh = 1
    have : Γ.X (u, Γ.o + p) = b := by
      have : j < 14 ∧ x.testBit j = b := by
        cases b
        --> m : (bif false then x else 16383 - x).testBit j = true ∧ (pcMask n false.toNat).testBit j = true
        --> s : pcShown u p false.toNat Γ.l Γ.v (Γ.y / 2048) Γ.sh = 1  ⊢ j < 14 ∧ x.testBit j = false
        · simpa using (Nat.testBit_two_pow_sub_succ (n := 14) hx j).symm.trans ((congrArg (Nat.testBit · j) (Nat.succ_sub_succ 16383 x)).trans m.1)
        --> m : (bif true then x else 16383 - x).testBit j = true ∧ (pcMask n true.toNat).testBit j = true
        --> s : pcShown u p true.toNat Γ.l Γ.v (Γ.y / 2048) Γ.sh = 1  ⊢ j < 14 ∧ x.testBit j = true
        · exact ⟨(Nat.pow_lt_pow_iff_right one_lt_two).1 ((Nat.ge_two_pow_of_testBit m.1).trans_lt hx), m.1⟩
      rw [← W _ l u p a c k, ← e j this.1, this.2]
    refine ⟨l, Eq.subst (motive := Γ.Is b) (a := (u, Γ.o + p)) ?_ ⟨by simpa [Shown, this], this⟩⟩
    --> ⊢ (↑u, Γ.o + ↑p) = …
    simp only [site, Prod.ext_iff]; /-> ⊢ ↑u = ↑(z % 64) + 2 * ↑(j + 11 * h) / 7 - 3 ∧ Γ.o + ↑p = Γ.o + ↑(z / 64) + ↑(j + 11 * h) - 4 * (2 * ↑(j + 11 * h) / 7) -/ omega
  --> ⊢ pcHalf (x + 16384 * n) = pcParts h (w / 4096 % 2) ((fun b => pcAnd (bif b then x else 16383 - x) (pcMask n b.toNat)) false) + 32 * pcParts h (w / 4096 % 2) ((fun b => pcAnd (bif b then x else 16383 - x) (pcMask n b.toNat)) true) + …
  · have g : (if h = 0 then (x + 16384 * n) / 4096 % 2 else (x + 16384 * n) / 2 % 2) = w / 4096 % 2 := by
      have := congrArg Bool.toNat (e (12 - 11 * h) (by omega))
      --> this : (x.testBit (12 - 11 * h)).toNat = (w.testBit (12 - 11 * h + 11 * h)).toNat
      rw [Nat.toNat_testBit, Nat.toNat_testBit] at this
      --> this : x / 2 ^ (12 - 11 * h) % 2 = w / 2 ^ (12 - 11 * h + 11 * h) % 2
      clear * - this hh
      interval_cases h <;> norm_num at this ⊢ <;> omega
    simp only [pcHalf, show (x + 16384 * n) / 16384 = n ∧ (x + 16384 * n) % 16384 = x by omega, p, g, cond, Bool.toNat]

lemma Pack.rot {Q : ℕ → ℕ → Prop} (P : Pack Q k x) (l : ∀ {i a}, Q i a → a < 8192) (e : ∀ i, Q i = Q (i + 4)) (R : Prop) [Decidable R] :
    Pack Q (k + if R then 2 else 0) (if R then x / 4294967296 + x % 4294967296 * 4294967296 else x) ∧
    Pack Q (k + if R then 1 else 0) (if R then x / 65536 + x % 65536 * 281474976710656 else x) := by
  split_ifs
  swap; /-> h✝ : ¬R  ⊢ Pack Q (k + 0) x ∧ Pack Q (k + 0) x -/ exact ⟨P, P⟩
  --> h✝ : R
  --> ⊢ Pack Q (k + 2) (x / 4294967296 + x % 4294967296 * 4294967296) ∧ Pack Q (k + 1) (x / 65536 + x % 65536 * 281474976710656)
  obtain ⟨a, b, c, d, rfl, p, q, r, s⟩ := P
  --> a b c d : ℕ;  p : Q k a;  q : Q (k + 1) b;  r : Q (k + 2) c;  s : Q (k + 3) d
  --> ⊢ Pack Q (k + 2) ((a + 65536 * b + 4294967296 * c + 281474976710656 * d) / 4294967296 + (a + 65536 * b + 4294967296 * c + 281474976710656 * d) % 4294967296 * 4294967296) ∧ Pack Q (k + 1) ((a + 65536 * b + 4294967296 * c + 281474976710656 * d) / 65536 + (a + 65536 * b + 4294967296 * c + 281474976710656 * d) % 65536 * 281474976710656)
  have := l p; have := l q
  --> this✝ : a < 8192;  this : b < 8192
  exact ⟨⟨c, d, a, b, by omega, r, s, e _ ▸ p, e (k + 1) ▸ q⟩, b, c, d, a, by omega, q, r, s, e _ ▸ p⟩

lemma Rng.sees (a : Γ.Rng y i u) (b : Γ.Rng y j v) (c : Γ.Rng y k w) (r : Rest t i j k) (hi : i < 4) (hj : j < 4) (hk : k < 4) :
    Γ.Sees y t (((i + 4 * (Γ.X y).toNat) * 256 + u) % 65536 + 65536 * (((j + 4 * (Γ.X y).toNat) * 256 + v) % 65536) +
      4294967296 * (((k + 4 * (Γ.X y).toNat) * 256 + w) % 65536)) := by
  have hg := (Γ.X y).toNat_lt
  --> hg : (Γ.X y).toNat < 2
  have l {i u} (a : Γ.Rng y i u) : u < 256 := by have := a.1; /-> this : u % 32 + u / 32 ≤ 5 -/ omega
  have := l a; have := l b; have := l c
  --> this✝¹ : u < 256;  this✝ : v < 256;  this : w < 256
  unfold Sees
  generalize (Γ.X y).toNat = g at *
  --> g : ℕ;  hg : g < 2  ⊢ (long)
  iterate 3 rw [Nat.mod_eq_of_lt (b := 65536) (by omega)]
  rw [show _ + 4294967296 * _ = u + 256 * (i + 4 * (g + 2 * (0 + 32 * (v + 256 * (j + 4 * (g + 2 * (0 + 32 * (w + 256 * (k + 4 * g)))))))))
    by ring]
  simpa only [div_cons, mod_cons, l a, l b, l c, hi, hj, hk, hg, Nat.reduceDiv, Nat.reduceDvd, Nat.reduceLT, Nat.div_one, true_and]
    using ⟨r, a, b, c⟩

theorem Vis.see (V : Γ.Vis (site Γ.o z)) (K : Γ.Key (pcKey i)) (e : Γ.l + 1 - (z % 64 + 1) / 2 = j) : Γ.Sees (site Γ.o z) (t % 4)
    (pcSee z t (2176 * i) (Γ.c (min 20 (j + 1))) (Γ.c j) (if j < 1 then 0 else Γ.c (j - 1)) (if j < 2 then 0 else Γ.c (j - 2))) := by
  have B := V.le
  --> B : 2 ≤ z % 64 ∧ z % 64 ≤ 2 * Γ.l + 1 ∧ 1 ≤ z / 64 ∧ z / 64 ≤ 32
  unfold pcSee
  extract_lets n0 pj pf p kj kf k q w aj af a bj bf b s r x j0 f0 v0 j1 f1 v1 j2 f2 v2
  --> n0 pj pf p kj kf k q w aj af a bj bf b s r x j0 f0 v0 j1 f1 v1 j2 f2 v2 : ℕ
  --> ⊢ Γ.Sees (site Γ.o z) (t % 4) (v0 % 65536 + 65536 * (v1 % 65536) + 4294967296 * (v2 % 65536))
  have n : ¬(n0 = 1 ∧ n0 = 1) := fun h => zero_ne_one ((Nat.mod_one z).symm.trans h.1)
  have hq : pcQ (z / 64) % 4294967296 = q := congrArg (· % _) (if_neg n).symm
  obtain ⟨lw, W⟩ := win_bits (w := w) (fun i => half (i + 1 - z % 2)
      (if j < (i + 1 - z % 2) / 2 - 1 then 0 else Γ.c (min 20 (j + 1 - (i + 1 - z % 2) / 2))) * q / 2 ^ (31 - i / 2)) <| by
    have l : j ≤ 20 ∧ j - 1 ≤ 20 ∧ j - 2 ≤ 20 := by have := Γ.le; clear * - e B this; /-> this : Γ.l ≤ 20 -/ omega
    rcases z.mod_two_eq_zero_or_one with h | h <;>
      simp only [w, h, half, Nat.reduceAdd, Nat.reduceSub, Nat.reduceDiv, Nat.reduceMod, Nat.reducePow, Nat.reduceEqDiff, Nat.reduceSubDiff,
        Nat.sub_zero, Nat.not_lt_zero, if_true, if_false, min_eq_right, l]
  --> lw : w < 2 ^ 25
  --> W : ∀ i < 25, w.testBit i = (half (2 * i / 7 + 1 - z % 2) (if j < (2 * i / 7 + 1 - z % 2) / 2 - 1 then 0 else Γ.c (min 20 (j + 1 - (2 * i / 7 + 1 - z % 2) / 2))) * q / 2 ^ (31 - 2 * i / 7 / 2)).testBit (i - (7 * (2 * i / 7) + 1) / 2)
  replace W (i) (l : i < 25) (u p : ℕ) (a : u + 3 = z % 64 + 2 * i / 7) (b : p + 4 * (2 * i / 7) = z / 64 + i) (k : pcKept u p Γ.l = 1) :
      w.testBit i = Γ.X (u, Γ.o + p) := by
    rw [W i l, ← hq]
    --> ⊢ (half (2 * i / 7 + 1 - z % 2) (if j < (2 * i / 7 + 1 - z % 2) / 2 - 1 then 0 else Γ.c (min 20 (j + 1 - (2 * i / 7 + 1 - z % 2) / 2))) * (pcQ (z / 64) % 4294967296) / 2 ^ (31 - 2 * i / 7 / 2)).testBit (i - (7 * (2 * i / 7) + 1) / 2) = Γ.X (↑u, Γ.o + ↑p)
    clear * - a b e B k l
    have := Γ.le
    --> this : Γ.l ≤ 20
    rw [← Nat.mod_mod_of_dvd z (show 2 ∣ 64 by decide)]
    --> ⊢ (half (2 * i / 7 + 1 - z % 64 % 2) (if j < (2 * i / 7 + 1 - z % 64 % 2) / 2 - 1 then 0 else Γ.c (min 20 (j + 1 - (2 * i / 7 + 1 - z % 64 % 2) / 2))) * (pcQ (z / 64) % 4294967296) / 2 ^ (31 - 2 * i / 7 / 2)).testBit (i - (7 * (2 * i / 7) + 1) / 2) = Γ.X (↑u, Γ.o + ↑p)
    generalize z % 64 = x, z / 64 = y at *
    --> y : ℕ;  e : Γ.l + 1 - (x + 1) / 2 = j;  B : 2 ≤ x ∧ x ≤ 2 * Γ.l + 1 ∧ 1 ≤ y ∧ y ≤ 32
    --> a : u + 3 = x + 2 * i / 7;  b : p + 4 * (2 * i / 7) = y + i
    --> ⊢ (half (2 * i / 7 + 1 - x % 2) (if j < (2 * i / 7 + 1 - x % 2) / 2 - 1 then 0 else Γ.c (min 20 (j + 1 - (2 * i / 7 + 1 - x % 2) / 2))) * (pcQ y % 4294967296) / 2 ^ (31 - 2 * i / 7 / 2)).testBit (i - (7 * (2 * i / 7) + 1) / 2) = Γ.X (↑u, Γ.o + ↑p)
    rw [if_neg (by have := (ite_one.1 k).1; omega), show min 20 _ = Γ.l - u / 2 by omega, half, show (_ - _) % 2 = u % 2 by omega]
    --> ⊢ ((if u % 2 = 0 then Γ.c (Γ.l - u / 2) % 4294967296 else Γ.c (Γ.l - u / 2) / 4294967296) * (pcQ y % 4294967296) / 2 ^ (31 - 2 * i / 7 / 2)).testBit (i - (7 * (2 * i / 7) + 1) / 2) = Γ.X (↑u, Γ.o + ↑p)
    exact Γ.holds.bit B.2.2 k (by omega)
  have g : w / 4096 % 2 = (Γ.X (site Γ.o z)).toNat := (Nat.toNat_testBit w 12).symm.trans <| congrArg _ <|
    W 12 (by decide) _ _ rfl rfl (by simpa only [site, add_sub_cancel_left, Int.toNat_natCast] using (ite_one.1 V).1)
  have lz : z < 2176 := by clear * - B; omega
  obtain ⟨fa, sa, ha⟩ := K.half lz two_pos (Nat.mod_lt w (by decide)) (fun j l => (Nat.testBit_mod_two_pow w 14 j).trans (by simp [l])) W
  --> fa : Bool → ℕ;  sa : ∀ (b : Bool), Γ.Shows (site Γ.o z) b (2048 ^ 0 * fa b)
  --> ha : pcHalf (w % 16384 + 16384 * half 0 (pcClass (2176 * i + z))) = pcParts 0 (w / 4096 % 2) (fa false) + 32 * pcParts 0 (w / 4096 % 2) (fa true) + if 0 = 0 then 0 else if w / 4096 % 2 = 0 then 288243570425462784 else 1729413043571396608
  obtain ⟨fb, sb, hb⟩ := K.half lz one_lt_two (x := w / 2048) (Nat.div_lt_of_lt_mul lw) (fun j _ => Nat.testBit_div_two_pow (n := 11) w j) W
  --> fb : Bool → ℕ;  sb : ∀ (b : Bool), Γ.Shows (site Γ.o z) b (2048 ^ 1 * fb b)
  --> hb : pcHalf (w / 2048 + 16384 * half 1 (pcClass (2176 * i + z))) = pcParts 1 (w / 4096 % 2) (fb false) + 32 * pcParts 1 (w / 4096 % 2) (fb true) + if 1 = 0 then 0 else if w / 4096 % 2 = 0 then 288243570425462784 else 1729413043571396608
  rw [← show k = pcClass (2176 * i + z) from if_neg n, g] at ha hb
  --> ha : pcHalf (w % 16384 + 16384 * half 0 k) = pcParts 0 (Γ.X (site Γ.o z)).toNat (fa false) + 32 * pcParts 0 (Γ.X (site Γ.o z)).toNat (fa true) + if 0 = 0 then 0 else if (Γ.X (site Γ.o z)).toNat = 0 then 288243570425462784 else 1729413043571396608
  --> hb : pcHalf (w / 2048 + 16384 * half 1 k) = pcParts 1 (Γ.X (site Γ.o z)).toNat (fb false) + 32 * pcParts 1 (Γ.X (site Γ.o z)).toNat (fb true) + if 1 = 0 then 0 else if (Γ.X (site Γ.o z)).toNat = 0 then 288243570425462784 else 1729413043571396608
  generalize site Γ.o z = y at *
  --> y : P;  V : Γ.Vis y;  g : w / 4096 % 2 = (Γ.X y).toNat
  --> sa : ∀ (b : Bool), Γ.Shows y b (2048 ^ 0 * fa b)
  --> ha : … = pcParts 0 (Γ.X y).toNat (fa false) + 32 * pcParts 0 (Γ.X y).toNat (fa true) + if 0 = 0 then 0 else if (Γ.X y).toNat = 0 then 288243570425462784 else 1729413043571396608
  --> sb : ∀ (b : Bool), Γ.Shows y b (2048 ^ 1 * fb b)
  --> hb : … = pcParts 1 (Γ.X y).toNat (fb false) + 32 * pcParts 1 (Γ.X y).toNat (fb true) + if 1 = 0 then 0 else if (Γ.X y).toNat = 0 then 288243570425462784 else 1729413043571396608
  --> ⊢ Γ.Sees y (t % 4) (v0 % 65536 + 65536 * (v1 % 65536) + 4294967296 * (v2 % 65536))
  have F (i) := have l := (dir_spec (Γ.X y) i).1
    V.range l ((sa _).part (sb _) l (turn_lt _ _ l)) ((sa _).part (sb _) l (turn_lt _ _ l))
  have P : Pack (fun i => Γ.Field y (pcDir (Γ.X y).toNat i)) 0 s := by
    refine ⟨_, _, _, _, (congrArg₂ (· + ·) ((if_neg n).trans ha) ((if_neg n).trans hb)).trans ?_, F 0, F 1, F 2, F 3⟩
    have e : (if (Γ.X y).toNat = 0 then 288243570425462784 else 1729413043571396608) =
        ∑ i ∈ Finset.range 4, 65536 ^ i * (1024 * (pcDir (Γ.X y).toNat i + 4 * (Γ.X y).toNat)) := by cases Γ.X y <;> rfl
    simp only [e, pcParts, sum_range_succ, sum_range_zero, ← (dir_spec _ _).2, if_true, one_ne_zero, if_false]
    ring
  have c (i) : Γ.Field y (pcDir (Γ.X y).toNat i) = Γ.Field y (pcDir (Γ.X y).toNat (i + 4)) := by simp only [pcDir, Nat.add_mod_right]
  obtain ⟨x0, x1, x2, x3, hx : x = _, ⟨l0, u0, e0, r0⟩, ⟨l1, u1, e1, r1⟩, ⟨l2, u2, e2, r2⟩, -⟩ :=
    ((P.rot (·.1) c ((t / 2 + (t % 4 + 1) / 2 * (w / 4096 % 2)) % 2 = 0)).1.rot (·.1) c ((t % 4 + 1) / 2 % 2 = 0)).2
  --> x0 x1 x2 x3 : ℕ;  hx : x = x0 + 65536 * x1 + 4294967296 * x2 + 281474976710656 * x3;  l0 : x0 < 8192
  --> u0 : ℕ
  --> e0 : pcRange x0 = (pcDir (Γ.X y).toNat ((0 + if (t / 2 + (t % 4 + 1) / 2 * (w / 4096 % 2)) % 2 = 0 then 2 else 0) + if (t % 4 + 1) / 2 % 2 = 0 then 1 else 0) + 4 * (Γ.X y).toNat) * 256 + u0
  --> r0 : Γ.Rng y (pcDir (Γ.X y).toNat ((0 + if (t / 2 + (t % 4 + 1) / 2 * (w / 4096 % 2)) % 2 = 0 then 2 else 0) + if (t % 4 + 1) / 2 % 2 = 0 then 1 else 0)) u0
  --> l1 : x1 < 8192;  u1 : ℕ
  --> e1 : pcRange x1 = (pcDir (Γ.X y).toNat (((0 + if (t / 2 + (t % 4 + 1) / 2 * (w / 4096 % 2)) % 2 = 0 then 2 else 0) + if (t % 4 + 1) / 2 % 2 = 0 then 1 else 0) + 1) + 4 * (Γ.X y).toNat) * 256 + u1
  --> r1 : Γ.Rng y (pcDir (Γ.X y).toNat (((0 + if (t / 2 + (t % 4 + 1) / 2 * (w / 4096 % 2)) % 2 = 0 then 2 else 0) + if (t % 4 + 1) / 2 % 2 = 0 then 1 else 0) + 1)) u1
  --> l2 : x2 < 8192;  u2 : ℕ
  --> e2 : pcRange x2 = (pcDir (Γ.X y).toNat (((0 + if (t / 2 + (t % 4 + 1) / 2 * (w / 4096 % 2)) % 2 = 0 then 2 else 0) + if (t % 4 + 1) / 2 % 2 = 0 then 1 else 0) + 2) + 4 * (Γ.X y).toNat) * 256 + u2
  --> r2 : Γ.Rng y (pcDir (Γ.X y).toNat (((0 + if (t / 2 + (t % 4 + 1) / 2 * (w / 4096 % 2)) % 2 = 0 then 2 else 0) + if (t % 4 + 1) / 2 % 2 = 0 then 1 else 0) + 2)) u2
  generalize hm : 0 + @ite _ _ (_) 2 0 + @ite _ _ (_) 1 0 = m at e0 e1 e2 r0 r1 r2
  --> m : ℕ
  --> hm : ((0 + if (t / 2 + (t % 4 + 1) / 2 * (w / 4096 % 2)) % 2 = 0 then 2 else 0) + if (t % 4 + 1) / 2 % 2 = 0 then 1 else 0) = m
  --> e0 : pcRange x0 = (pcDir (Γ.X y).toNat m + 4 * (Γ.X y).toNat) * 256 + u0
  --> e1 : pcRange x1 = (pcDir (Γ.X y).toNat (m + 1) + 4 * (Γ.X y).toNat) * 256 + u1
  --> e2 : pcRange x2 = (pcDir (Γ.X y).toNat (m + 2) + 4 * (Γ.X y).toNat) * 256 + u2
  --> r0 : Γ.Rng y (pcDir (Γ.X y).toNat m) u0;  r1 : Γ.Rng y (pcDir (Γ.X y).toNat (m + 1)) u1
  --> r2 : Γ.Rng y (pcDir (Γ.X y).toNat (m + 2)) u2
  have R : Rest (t % 4) (pcDir (Γ.X y).toNat m) (pcDir (Γ.X y).toNat (m + 1)) (pcDir (Γ.X y).toNat (m + 2)) := by
    rw [← hm, g, ← Nat.mod_add_mod (t / 2), show t / 2 % 2 = t % 4 / 2 from (Nat.mod_mul_right_div_self t 2 2).symm]
    have := mod4 t
    --> this : t % 4 < 4  ⊢ (long)
    revert this
    generalize t % 4 = t, Γ.X y = b
    --> hm : ((0 + if (t✝ / 2 + (t✝ % 4 + 1) / 2 * (w / 4096 % 2)) % 2 = 0 then 2 else 0) + if (t✝ % 4 + 1) / 2 % 2 = 0 then 1 else 0) = m
    --> b : Bool
    --> ⊢ t < 4 → Rest t (pcDir b.toNat ((0 + if (t / 2 + (t + 1) / 2 * b.toNat) % 2 = 0 then 2 else 0) + if (t + 1) / 2 % 2 = 0 then 1 else 0)) (pcDir b.toNat (((0 + if (t / 2 + (t + 1) / 2 * b.toNat) % 2 = 0 then 2 else 0) + if (t + 1) / 2 % 2 = 0 then 1 else 0) + 1)) (pcDir b.toNat (((0 + if (t / 2 + (t + 1) / 2 * b.toNat) % 2 = 0 then 2 else 0) + if (t + 1) / 2 % 2 = 0 then 1 else 0) + 2))
    revert t; revert b; /-> b : ℕ;  hm : ((0 + if (t / 2 + (t % 4 + 1) / 2 * (w / 4096 % 2)) % 2 = 0 then 2 else 0) + if (t % 4 + 1) / 2 % 2 = 0 then 1 else 0) = m  ⊢ ∀ (b : Bool), ∀ t < 4, … -/ decide
  have : j0 = x0 ∧ j1 = x1 ∧ j2 = x2 := by
    simp only [j0, j1, j2, hx]
    --> ⊢ (x0 + 65536 * x1 + 4294967296 * x2 + 281474976710656 * x3) % 65536 = x0 ∧ (x0 + 65536 * x1 + 4294967296 * x2 + 281474976710656 * x3) / 65536 % 65536 = x1 ∧ (x0 + 65536 * x1 + 4294967296 * x2 + 281474976710656 * x3) / 4294967296 % 65536 = x2
    clear * - l0 l1 l2; omega
  replace e0 : v0 = _ := (if_neg n).trans (this.1 ▸ e0)
  --> e0 : v0 = (pcDir (Γ.X y).toNat m + 4 * (Γ.X y).toNat) * 256 + u0
  replace e1 : v1 = _ := (if_neg n).trans (this.2.1 ▸ e1)
  --> e1 : v1 = (pcDir (Γ.X y).toNat (m + 1) + 4 * (Γ.X y).toNat) * 256 + u1
  replace e2 : v2 = _ := (if_neg n).trans (this.2.2 ▸ e2)
  --> e2 : v2 = (pcDir (Γ.X y).toNat (m + 2) + 4 * (Γ.X y).toNat) * 256 + u2
  rw [e0, e1, e2]
  --> ⊢ Γ.Sees y (t % 4) (((pcDir (Γ.X y).toNat m + 4 * (Γ.X y).toNat) * 256 + u0) % 65536 + 65536 * (((pcDir (Γ.X y).toNat (m + 1) + 4 * (Γ.X y).toNat) * 256 + u1) % 65536) + 4294967296 * (((pcDir (Γ.X y).toNat (m + 2) + 4 * (Γ.X y).toNat) * 256 + u2) % 65536))
  exact r0.sees r1 r2 R (dir_spec ..).1 (dir_spec ..).1 (dir_spec ..).1

end Ctx
end
end Perc

end

section -- Perc.Visit


/-! The alpha-beta search over self-avoiding walks is sound. -/
namespace Perc
noncomputable section
open Finset Function Numerics

inductive Ctx.Path (Γ : Ctx) : ℕ → ℕ → ℕ → ℕ → Prop
  | nil {z} : Γ.Path z 1 1 1
  | cons {z a b c} : Γ.Vis (site Γ.o z) → Γ.μ (site Γ.o z) (a % 4) ≠ cond Γ.s 0 5 → Γ.Path (pcStep z (3 - a % 4)) b c (a / 4) →
    Γ.Path z a b c

def Rep (r A : ℕ) (d : ℕ → ℕ) : Prop :=
  Monotone d ∧ d 0 = 0 ∧ ∃ H, r = A + 32 * (d 5 + 16 * (d 4 + 16 * (d 3 + 16 * (d 2 + 16 * (d 1 + 16 * H)))))
def Has (r x : ℕ) : Prop := ∃ A d, Rep r A d ∧ A ≤ x ∧ x ≤ A + d 5 ∧ A + d 5 ≤ 5
def Win (w : ℕ) : Prop := 11 ≤ w % 32 ∧ w % 32 < w / 32 ∧ w / 32 ≤ 16
def Imp (s : Bool) (lo hi a b : ℕ) : Prop := cond s (a ≤ b ∨ a ≤ lo ∨ hi ≤ b) (b ≤ a ∨ b ≤ lo ∨ hi ≤ a)

variable {d e : ℕ → ℕ} {r r' r₂ A A' A₂ W W' W₂ x x' x₂ a b c lo hi z t w v i k m n : ℕ} {s : Bool} {Q : Prop}

lemma Imp.trans (p : Imp s lo hi a b) (l : lo < hi) (q : Imp s lo hi c x) (e : b = c) : Imp s lo hi a x := by
  cases s <;> simp only [Imp, cond] at * <;> omega

lemma Rep.add (p : Rep r A d) (q : Rep r' A' e) : Rep (r + r') (A + A') fun t => d t + e t := by
  obtain ⟨a, b, H, rfl⟩ := p
  --> a : Monotone d;  b : d 0 = 0;  H : ℕ
  --> ⊢ Rep (A + 32 * (d 5 + 16 * (d 4 + 16 * (d 3 + 16 * (d 2 + 16 * (d 1 + 16 * H))))) + r') (A + A') fun t => d t + e t
  obtain ⟨c, d, K, rfl⟩ := q
  --> a : Monotone d✝;  b : d✝ 0 = 0;  c : Monotone e;  d : e 0 = 0;  K : ℕ
  --> ⊢ Rep (A + 32 * (d✝ 5 + 16 * (d✝ 4 + 16 * (d✝ 3 + 16 * (d✝ 2 + 16 * (d✝ 1 + 16 * H))))) + (A' + 32 * (e 5 + 16 * (e 4 + 16 * (e 3 + 16 * (e 2 + 16 * (e 1 + 16 * K))))))) (A + A') fun t => d✝ t + e t
  exact ⟨a.add c, by simp only [b, d], H + K, by ring⟩

lemma Rep.const (A H : ℕ) : Rep (A + 67108864 * H) A fun _ => 0 := ⟨monotone_const, rfl, 2 * H, by ring⟩

lemma Rep.get (p : Rep r A d) (a : A < 32) (l : d 5 < 16) : r % 32 = A ∧ r / 32 % 16 = d 5 ∧ r / 512 % 16 = d 4 ∧
    r / 8192 % 16 = d 3 ∧ r / 131072 % 16 = d 2 ∧ r / 2097152 % 16 = d 1 := by
  obtain ⟨m, -, H, rfl⟩ := p
  --> m : Monotone d;  H : ℕ  ⊢ (long)
  have b (i) (h : i ≤ 5) := (m h).trans_lt l
  --> b : ∀ i ≤ 5, d i < 16  ⊢ (long)
  simp (maxDischargeDepth := 3) only [div_cons, mod_cons, a, b, Nat.reduceDiv, Nat.reduceDvd, Nat.reduceLeDiff, Nat.div_one, true_and]

lemma Has.sum (p : Has r x) (q : Has r' x') (l : c ≤ 12) :
    (c + r + r') % 32 ≤ c + x + x' ∧ c + x + x' ≤ (c + r + r') % 32 + (c + r + r') / 32 % 16 := by
  obtain ⟨A, d, p, a⟩ := p
  --> A : ℕ;  d : ℕ → ℕ;  p : Rep r A d;  a : A ≤ x ∧ x ≤ A + d 5 ∧ A + d 5 ≤ 5
  obtain ⟨B, e, q, b⟩ := q
  --> B : ℕ;  e : ℕ → ℕ;  q : Rep r' B e;  b : B ≤ x' ∧ x' ≤ B + e 5 ∧ B + e 5 ≤ 5
  have g := (((Rep.const c 0).add p).add q).get (by omega) (by omega)
  --> g : (c + 67108864 * 0 + r + r') % 32 = c + A + B ∧ (c + 67108864 * 0 + r + r') / 32 % 16 = 0 + d 5 + e 5 ∧ (c + 67108864 * 0 + r + r') / 512 % 16 = 0 + d 4 + e 4 ∧ (c + 67108864 * 0 + r + r') / 8192 % 16 = 0 + d 3 + e 3 ∧ (c + 67108864 * 0 + r + r') / 131072 % 16 = 0 + d 2 + e 2 ∧ (c + 67108864 * 0 + r + r') / 2097152 % 16 = 0 + d 1 + e 1
  rw [mul_zero, add_zero] at g
  --> g : (c + r + r') % 32 = c + A + B ∧ (c + r + r') / 32 % 16 = 0 + d 5 + e 5 ∧ (c + r + r') / 512 % 16 = 0 + d 4 + e 4 ∧ (c + r + r') / 8192 % 16 = 0 + d 3 + e 3 ∧ (c + r + r') / 131072 % 16 = 0 + d 2 + e 2 ∧ (c + r + r') / 2097152 % 16 = 0 + d 1 + e 1
  rw [g.1, g.2.1]; clear g; /-> ⊢ c + A + B ≤ c + x + x' ∧ c + x + x' ≤ c + A + B + (0 + d 5 + e 5) -/ omega

lemma Mid.back (m : Mid z) (t : ℕ) : pcStep (pcStep z t) (3 - t % 4) = z := by
  rw [pcStep, pcStep, ← Nat.mod_mod_of_dvd t (show 2 ∣ 4 by decide)]
  --> ⊢ z + 32 * (t % 4) - (94 * (t % 4 % 2) + 1) + 32 * ((3 - t % 4) % 4) - (94 * ((3 - t % 4) % 2) + 1) = z
  have := mod4 t
  --> this : t % 4 < 4
  have := m.2.2
  --> this : 64 ≤ z
  generalize t % 4 = t at *
  --> this : t < 4  ⊢ z + 32 * t - (94 * (t % 2) + 1) + 32 * ((3 - t) % 4) - (94 * ((3 - t) % 2) + 1) = z
  interval_cases t <;> omega

def pot (y : P) (o : ℤ) : ℤ := y.1 * (y.1 + 1 - 128 * o) + 64 * y.2

lemma Mid.area (m : Mid z) (o : ℤ) (t : ℕ) (e : pcStep z (3 - t % 4) = x) : nb (Perc.site o x) (t % 4) = Perc.site o z ∧
    2 * (t % 2 * (z + x) - x) = 64 * ar (Perc.site o x) (Perc.site o z) + pot (Perc.site o z) o - pot (Perc.site o x) o := by
  have n : nb (Perc.site o x) (t % 4) = Perc.site o z := by
    rw [← e, m.site, nb_comm, Nat.mod_eq_of_lt (Nat.sub_lt_succ ..), nb_nb _ (mod4 t)]
  have a (z : ℕ) : z = (Perc.site o z).1 + 64 * ((Perc.site o z).2 - o) := by simp only [Perc.site]; /-> ⊢ ↑z = ↑(z % 64) + 64 * (o + ↑(z / 64) - o) -/ omega
  rw [a z, a x, ← n, show (t % 2 : ℤ) = (t % 4 : ℕ) % 2 by omega]
  --> ⊢ nb (Perc.site o x) (t % 4) = nb (Perc.site o x) (t % 4) ∧ 2 * (↑(t % 4) % 2 * ((nb (Perc.site o x) (t % 4)).1 + 64 * ((nb (Perc.site o x) (t % 4)).2 - o) + ((Perc.site o x).1 + 64 * ((Perc.site o x).2 - o))) - ((Perc.site o x).1 + 64 * ((Perc.site o x).2 - o))) = 64 * ar (Perc.site o x) (nb (Perc.site o x) (t % 4)) + pot (nb (Perc.site o x) (t % 4)) o - pot (Perc.site o x) o
  have := mod4 t
  --> this : t % 4 < 4
  generalize t % 4 = t, Perc.site o x = y at this ⊢
  --> e : pcStep z (3 - t✝ % 4) = x;  n : nb (Perc.site o x) (t✝ % 4) = Perc.site o z;  y : P;  this : t < 4
  --> ⊢ nb y t = nb y t ∧ 2 * (↑t % 2 * ((nb y t).1 + 64 * ((nb y t).2 - o) + (y.1 + 64 * (y.2 - o))) - (y.1 + 64 * (y.2 - o))) = 64 * ar y (nb y t) + pot (nb y t) o - pot y o
  interval_cases t <;> simp only [nb, ar, pot, true_and] <;> push_cast <;> ring

namespace Ctx
variable (Γ : Ctx)

def msg (e : ℕ) : ℕ := Γ.μ (site Γ.o (e / 4)) (e % 4)
def Swept (y z : ℕ) (k : ℤ) : Prop := Γ.Vis (site Γ.o z) →
  ∃ A, Walk (Open Γ.C Γ.s Γ.μ) (site Γ.o y) (site Γ.o z) A ∧ 2 * k = 64 * A + pot (site Γ.o y) Γ.o - pot (site Γ.o z) Γ.o
def Void (k : ℕ) : Prop := k % 8 < 6 → k % 8 = cond Γ.s 5 0
def Val (r A W x : ℕ) : Prop := ∃ d, Rep r A d ∧ d 5 = W ∧ A + W ≤ 5 ∧ A + d (Γ.msg (pcE r)) = x
def Res (Q : Prop) (lo hi m r : ℕ) : Prop :=
  ∃ A W x, Γ.Val r A W x ∧ lo ≤ A + 11 ∧ A + W + 11 ≤ hi ∧ (Q → Imp Γ.s lo hi (11 + m) (x + 11))
def Child (Q : Prop) (w s m r : ℕ) : Prop :=
  ∃ A W x, Γ.Val r A W x ∧ (Q → ∀ ρ, s % 32 ≤ ρ ∧ ρ ≤ s % 32 + s / 32 % 16 → Imp Γ.s (w % 32) (w / 32) (ρ + m) (ρ + x))

variable {Γ}

lemma Path.step {k : ℤ} (p : Γ.Path z a b c) (n : a ≠ 1 ∨ b ≠ 1) (w : Γ.Swept x z k) (e : pcStep z (3 - a % 4) = v) :
    Γ.Path v b c (a / 4) ∧ Γ.Swept x v (k + (a % 2 * (z + v) - v)) := by
  obtain _ | ⟨V, n, p⟩ := p
  --> e : pcStep z (3 - 1 % 4) = v;  n : 1 ≠ 1 ∨ 1 ≠ 1
  --> ⊢ Γ.Path v 1 1 (1 / 4) ∧ Γ.Swept x v (k + (↑1 % 2 * (↑z + ↑v) - ↑v))
  · simp at n
  --> V : Γ.Vis (site Γ.o z);  n : Γ.μ (site Γ.o z) (a % 4) ≠ bif Γ.s then 0 else 5
  --> p : Γ.Path (pcStep z (3 - a % 4)) b c (a / 4)
  obtain ⟨A, w, h⟩ := w V
  --> A : ℤ;  w : Walk (Open Γ.C Γ.s Γ.μ) (site Γ.o x) (site Γ.o z) A
  --> h : 2 * k = 64 * A + pot (site Γ.o x) Γ.o - pot (site Γ.o z) Γ.o
  obtain ⟨m, q⟩ := V.mid.area Γ.o a e
  --> m : nb (site Γ.o v) (a % 4) = site Γ.o z
  --> q : 2 * (↑a % 2 * (↑z + ↑v) - ↑v) = 64 * ar (site Γ.o v) (site Γ.o z) + pot (site Γ.o z) Γ.o - pot (site Γ.o v) Γ.o
  exact ⟨e ▸ p, fun U => ⟨_, .cons ⟨Γ.vis U, Γ.vis V, _, mod4 a, m, n⟩ w, by linear_combination h + q⟩⟩

lemma Path.back {h0 h1 h2 : ℕ} (p : Γ.Path z h0 h1 h2) (V : Γ.Vis (site Γ.o x)) (w : Γ.Swept x z (a - b)) :
    Γ.Void (pcBack n z a b h0 h1 h2 x) := by
  have six : Γ.Void 6 := fun h => absurd h (by decide)
  induction n generalizing z a b h0 h1 h2 with rw [plain% pcBack.eq_def]
  --> ⊢ Γ.Void (have z1 := pcStep z (3 - h0 % 4); have z2 := pcStep z1 (3 - h1 % 4); have a2 := a + h0 % 2 * (z + z1) + h1 % 2 * (z1 + z2); have b2 := b + z1 + z2; if 0 = 0 then 6 else if h1 / 4 = 0 then 6 else if z2 ≠ x then pcBack (0 - 1) z2 a2 b2 h2 (h0 / 4) (h1 / 4) x else (if a2 < b2 then 0 else if b2 < a2 then 5 else 6) + 16 * (49 - 0))
  | zero => exact six
  | succ n ih =>
  --> ih : ∀ {a b z h0 h1 h2 : ℕ}, Γ.Path z h0 h1 h2 → Γ.Swept x z (↑a - ↑b) → Γ.Void (pcBack n z a b h0 h1 h2 x)
  --> ⊢ Γ.Void (have z1 := pcStep z (3 - h0 % 4); have z2 := pcStep z1 (3 - h1 % 4); have a2 := a + h0 % 2 * (z + z1) + h1 % 2 * (z1 + z2); have b2 := b + z1 + z2; if n + 1 = 0 then 6 else if h1 / 4 = 0 then 6 else if z2 ≠ x then pcBack (n + 1 - 1) z2 a2 b2 h2 (h0 / 4) (h1 / 4) x else (if a2 < b2 then 0 else if b2 < a2 then 5 else 6) + 16 * (49 - (n + 1)))
  refine iteInduction (fun _ => six) fun _ => iteInduction (fun _ => six) fun e => ?_
  --> x✝ : ¬n + 1 = 0;  e : ¬h1 / 4 = 0  ⊢ (long)
  replace e : h1 ≠ 1 := fun h => e (h ▸ rfl)
  obtain ⟨p, w⟩ := p.step (.inr e) w rfl
  --> p : Γ.Path (pcStep z (3 - h0 % 4)) h1 h2 (h0 / 4)
  --> w : Γ.Swept x (pcStep z (3 - h0 % 4)) (↑a - ↑b + (↑h0 % 2 * (↑z + ↑(pcStep z (3 - h0 % 4))) - ↑(pcStep z (3 - h0 % 4))))
  --> ⊢ (long)
  obtain ⟨p, w⟩ := p.step (.inl e) w rfl
  --> p : Γ.Path (pcStep (pcStep z (3 - h0 % 4)) (3 - h1 % 4)) h2 (h0 / 4) (h1 / 4)
  --> w : Γ.Swept x (pcStep (pcStep z (3 - h0 % 4)) (3 - h1 % 4)) (↑a - ↑b + … + (↑h1 % 2 * (↑(pcStep z (3 - h0 % 4)) + ↑(pcStep (pcStep z (3 - h0 % 4)) (3 - h1 % 4))) - ↑(pcStep (pcStep z (3 - h0 % 4)) (3 - h1 % 4))))
  --> ⊢ (long)
  refine iteInduction (fun _ => ih p (by convert w using 1; push_cast; ring)) fun e => ?_
  --> e : ¬pcStep (pcStep z (3 - h0 % 4)) (3 - h1 % 4) ≠ x  ⊢ (long)
  rw [not_not.1 e] at w ⊢
  --> w : Γ.Swept x x (… + (↑h1 % 2 * (↑(pcStep z (3 - h0 % 4)) + ↑x) - ↑x))
  --> ⊢ Γ.Void ((if a + h0 % 2 * (z + pcStep z (3 - h0 % 4)) + h1 % 2 * (pcStep z (3 - h0 % 4) + x) < b + pcStep z (3 - h0 % 4) + x then 0 else if b + pcStep z (3 - h0 % 4) + x < a + h0 % 2 * (z + pcStep z (3 - h0 % 4)) + h1 % 2 * (pcStep z (3 - h0 % 4) + x) then 5 else 6) + 16 * (49 - (n + 1)))
  obtain ⟨A, w, h⟩ := w V
  --> A : ℤ;  w : Walk (Open Γ.C Γ.s Γ.μ) (site Γ.o x) (site Γ.o x) A
  --> h : 2 * (↑a - ↑b + (↑h0 % 2 * (↑z + ↑(pcStep z (3 - h0 % 4))) - ↑(pcStep z (3 - h0 % 4))) + (↑h1 % 2 * (↑(pcStep z (3 - h0 % 4)) + ↑x) - ↑x)) = 64 * A + pot (site Γ.o x) Γ.o - pot (site Γ.o x) Γ.o
  have c := Γ.cert.cyc w
  --> c : bif Γ.s then 0 ≤ A else A ≤ 0
  clear * - h c
  rw [Void, show 16 * _ = 8 * (2 * (49 - (n + 1))) from mul_assoc 8 2 _, Nat.add_mul_mod_self_left]
  --> ⊢ … % 8 < 6 → (if a + h0 % 2 * (z + pcStep z (3 - h0 % 4)) + h1 % 2 * (pcStep z (3 - h0 % 4) + x) < b + pcStep z (3 - h0 % 4) + x then 0 else if b + pcStep z (3 - h0 % 4) + x < a + h0 % 2 * (z + pcStep z (3 - h0 % 4)) + h1 % 2 * (pcStep z (3 - h0 % 4) + x) then 5 else 6) % 8 = bif Γ.s then 5 else 0
  revert c
  --> ⊢ (bif Γ.s then 0 ≤ A else A ≤ 0) → …
  split_ifs with p q <;> cases Γ.s <;> intro (c : (_ : ℤ) ≤ _) <;> try decide
  --> p : a + h0 % 2 * (z + pcStep z (3 - h0 % 4)) + h1 % 2 * (pcStep z (3 - h0 % 4) + x) < b + pcStep z (3 - h0 % 4) + x
  --> c : 0 ≤ A  ⊢ 0 % 8 < 6 → 0 % 8 = bif true then 5 else 0
  · zify at p; /-> p : ↑a + ↑h0 % 2 * (↑z + ↑(pcStep z (3 - h0 % 4))) + ↑h1 % 2 * (↑(pcStep z (3 - h0 % 4)) + ↑x) < ↑b + ↑(pcStep z (3 - h0 % 4)) + ↑x -/ linarith
  --> p : ¬a + h0 % 2 * (z + pcStep z (3 - h0 % 4)) + h1 % 2 * (pcStep z (3 - h0 % 4) + x) < b + pcStep z (3 - h0 % 4) + x
  --> q : b + pcStep z (3 - h0 % 4) + x < a + h0 % 2 * (z + pcStep z (3 - h0 % 4)) + h1 % 2 * (pcStep z (3 - h0 % 4) + x)
  --> c : A ≤ 0  ⊢ 5 % 8 < 6 → 5 % 8 = bif false then 5 else 0
  · zify at q; /-> q : ↑b + ↑(pcStep z (3 - h0 % 4)) + ↑x < ↑a + ↑h0 % 2 * (↑z + ↑(pcStep z (3 - h0 % 4))) + ↑h1 % 2 * (↑(pcStep z (3 - h0 % 4)) + ↑x) -/ linarith

lemma Val.le (h : Γ.Val r A W x) : A ≤ x ∧ x ≤ A + W ∧ A + W ≤ 5 := by
  obtain ⟨d, p, rfl, l, rfl⟩ := h
  --> d : ℕ → ℕ;  p : Rep r A d;  l : A + d 5 ≤ 5
  --> ⊢ A ≤ A + d (Γ.msg (pcE r)) ∧ A + d (Γ.msg (pcE r)) ≤ A + d 5 ∧ A + d 5 ≤ 5
  exact ⟨Nat.le_add_right .., Nat.add_le_add_left (p.1 (Γ.cert.le ..)) _, l⟩

lemma res_const (W : Win w) (l : w % 32 ≤ a ∧ a ≤ w / 32) (h : Q → Imp Γ.s (w % 32) (w / 32) (11 + m) a) (H : ℕ) :
    Γ.Res Q (w % 32) (w / 32) m (a - 11 + 67108864 * H) := by
  obtain ⟨a, rfl⟩ := Nat.exists_eq_add_of_le' (W.1.trans l.1)
  --> l : w % 32 ≤ a + 11 ∧ a + 11 ≤ w / 32;  h : Q → Imp Γ.s (w % 32) (w / 32) (11 + m) (a + 11)
  --> ⊢ Γ.Res Q (w % 32) (w / 32) m (a + 11 - 11 + 67108864 * H)
  exact ⟨a, 0, a, ⟨_, .const a H, rfl, Nat.le_sub_of_add_le (l.2.trans W.2.2), rfl⟩, l.1, l.2, h⟩

lemma res_mk (W : Win w) (l : w % 32 ≤ a ∧ a ≤ b ∧ b ≤ w / 32) (p : Rep r A d) (q : A < 32 ∧ d 5 < 16 ∧ c ≤ a ∧ b ≤ c + d 5)
    (h : Q → Imp Γ.s (w % 32) (w / 32) (11 + m) (max (min b (c + d (Γ.msg k))) a)) : Γ.Res Q (w % 32) (w / 32) m (pcMk c r a b i k) := by
  obtain ⟨w1, -, w2⟩ := W
  --> w1 : 11 ≤ w % 32;  w2 : w / 32 ≤ 16
  let e t := min b (c + d t) - a
  have mono : Monotone e := fun _ _ h => Nat.sub_le_sub_right (min_le_min_left _ (Nat.add_le_add_left (p.1 h) _)) _
  have e5 : e 5 = b - a := congrArg (· - a) (min_eq_left q.2.2.2)
  have lt (t) : e t < 16 := (Nat.sub_le_sub_right (min_le_left ..) _).trans_lt (by omega)
  have eq : pcMk c r a b i k = a - 11 + 32 * (e 5 + 16 * (e 4 + 16 * (e 3 + 16 * (e 2 + 16 * (e 1 + 16 * (i % 4194304 + 4194304 * k)))))) := by
    have this (t) : (min b (c + d t) - a) % 16 = e t := Nat.mod_eq_of_lt (lt t)
    simp only [pcMk, p.get q.1 q.2.1, this]; /-> ⊢ a - 11 + 32 * e 5 + 512 * e 4 + 8192 * e 3 + 131072 * e 2 + 2097152 * e 1 + 33554432 * (i % 4194304) + 140737488355328 * k = … -/ ring
  refine ⟨_, _, _, ⟨e, ⟨mono, Nat.sub_eq_zero_of_le (min_le_of_right_le (by rw [p.2.1]; exact q.2.2.1)), _, eq⟩, e5, by omega, rfl⟩, by omega, by omega, ?_⟩
  --> ⊢ Q → Imp Γ.s (w % 32) (w / 32) (11 + m) (a - 11 + e (Γ.msg (pcE (pcMk c r a b i k))) + 11)
  have : pcE (pcMk c r a b i k) = k := by
    simp only [pcE, eq, div_cons, lt, show a - 11 < 32 by omega, Nat.mod_lt i (show 0 < 4194304 by decide), Nat.reduceDiv, Nat.reduceDvd, Nat.div_one]
  rwa [this, add_right_comm, Nat.sub_add_cancel (w1.trans l.1), add_comm a, Nat.sub_add_eq_max]

lemma res_own (W : Win w) (l : w % 32 ≤ a ∧ a ≤ b ∧ b ≤ w / 32)
    (h : Q → Imp Γ.s (w % 32) (w / 32) (11 + Γ.μ (site Γ.o z) (t % 4)) (cond Γ.s b a)) :
    Γ.Res Q (w % 32) (w / 32) (Γ.μ (site Γ.o z) (t % 4)) (pcMk 11 2386080 a b i (4 * z + t % 4)) := by
  refine res_mk (A := 0) W l ⟨monotone_id, rfl, 0, rfl⟩ ⟨by decide, by decide, W.1.trans l.1, l.2.2.trans W.2.2⟩ fun q => ?_
  --> q : Q
  --> ⊢ Imp Γ.s (w % 32) (w / 32) (11 + Γ.μ (site Γ.o z) (t % 4)) (max (min b (11 + id (Γ.msg (4 * z + t % 4)))) a)
  replace h := h q
  --> h : Imp Γ.s (w % 32) (w / 32) (11 + Γ.μ (site Γ.o z) (t % 4)) (bif Γ.s then b else a)
  rw [msg, add_comm (4 * z), div_cons (mod4 t) dvd_rfl, mod_cons (mod4 t), Nat.div_one]
  --> ⊢ Imp Γ.s (w % 32) (w / 32) (11 + Γ.μ (site Γ.o z) (t % 4)) (max (min b (11 + id (Γ.μ (site Γ.o z) (t % 4)))) a)
  generalize w % 32 = lo, w / 32 = hi, Γ.s = s at *
  --> lo hi : ℕ;  s : Bool;  l : lo ≤ a ∧ a ≤ b ∧ b ≤ hi
  --> h : Imp s lo hi (11 + Γ.μ (site Γ.o z) (t % 4)) (bif s then b else a)
  --> ⊢ Imp s lo hi (11 + Γ.μ (site Γ.o z) (t % 4)) (max (min b (11 + id (Γ.μ (site Γ.o z) (t % 4)))) a)
  cases s <;> simp only [Imp, cond, id] at h ⊢ <;> omega

lemma res_open (W : Win w) : Γ.Res Q (w % 32) (w / 32) (Γ.μ (site Γ.o z) (t % 4)) (pcOwn z t (w % 32) (w / 32) v) := by
  rw [plain% pcOwn.eq_def]
  --> ⊢ Γ.Res Q (w % 32) (w / 32) (Γ.μ (site Γ.o z) (t % 4)) (pcMk 11 2386080 (w % 32) (w / 32) (pcTouch z v) (4 * z + t % 4))
  exact res_own W ⟨le_rfl, W.2.1.le, le_rfl⟩ fun _ => by cases Γ.s; /-> x✝ : Q  ⊢ Imp false (w % 32) (w / 32) (11 + Γ.μ (site Γ.o z) (t % 4)) (bif false then w / 32 else w % 32) -/ exacts [.inr (.inl le_rfl), .inr (.inr le_rfl)]

lemma res_finish (win : Win w) (p : Γ.Val r A W x) (q : Γ.Val r' A' W' x') (u : Γ.Val r₂ A₂ W₂ x₂) (l : c ≤ 12)
    (h : Q → Imp Γ.s (w % 32) (w / 32) (11 + Γ.μ (site Γ.o z) (t % 4)) (c + x + x' + x₂)) :
    Γ.Res Q (w % 32) (w / 32) (Γ.μ (site Γ.o z) (t % 4)) (pcFinish z t w c r r' r₂) := by
  obtain ⟨S, d, R, l, l', m, e⟩ : ∃ S d, Rep (r + r' + r₂) S d ∧ c + S < 32 ∧ d 5 < 16 ∧
      (c + S ≤ c + x + x' + x₂ ∧ c + x + x' + x₂ ≤ c + S + d 5) ∧ ∀ f, (pcE r = f ∨ pcW r = 0) ∧ (pcE r' = f ∨ pcW r' = 0) ∧
      (pcE r₂ = f ∨ pcW r₂ = 0) → c + S + d (Γ.msg f) = c + x + x' + x₂ := by
    have key {r A W x} (p : Γ.Val r A W x) : ∃ d, Rep r A d ∧ d 5 = W ∧ ∀ {f}, pcE r = f ∨ pcW r = 0 → A + d (Γ.msg f) = x := by
      obtain ⟨d, p, rfl, l, rfl⟩ := p
      --> p✝ : Γ.Val r✝ A✝ W x
      --> h : Q → Imp Γ.s (w % 32) (w / 32) (11 + Γ.μ (site Γ.o z) (t % 4)) (c + x + x' + x₂);  d : ℕ → ℕ
      --> p : Rep r A d;  l : A + d 5 ≤ 5
      --> ⊢ ∃ d_1, Rep r A d_1 ∧ d_1 5 = d 5 ∧ ∀ {f : ℕ}, pcE r = f ∨ pcW r = 0 → A + d_1 (Γ.msg f) = A + d (Γ.msg (pcE r))
      refine ⟨d, p, rfl, Or.rec (· ▸ rfl) fun e => congrArg _ ?_⟩
      --> e : pcW r = 0  ⊢ d (Γ.msg f✝) = d (Γ.msg (pcE r))
      rw [pcW, (p.get (by omega) (by omega)).2.1] at e
      --> e : d 5 = 0
      have this (f) : d (Γ.msg f) = 0 := Nat.le_zero.1 (e ▸ p.1 (Γ.cert.le ..))
      rw [this, this]
    have := And.intro p.le (And.intro q.le u.le)
    --> this : (A ≤ x ∧ x ≤ A + W ∧ A + W ≤ 5) ∧ (A' ≤ x' ∧ x' ≤ A' + W' ∧ A' + W' ≤ 5) ∧ A₂ ≤ x₂ ∧ x₂ ≤ A₂ + W₂ ∧ A₂ + W₂ ≤ 5
    obtain ⟨_, R, rfl, a⟩ := key p
    --> w✝ : ℕ → ℕ;  R : Rep r A w✝;  a : ∀ {f : ℕ}, pcE r = f ∨ pcW r = 0 → A + w✝ (Γ.msg f) = x
    --> p : Γ.Val r A (w✝ 5) x;  this : (A ≤ x ∧ x ≤ A + w✝ 5 ∧ A + w✝ 5 ≤ 5) ∧ …
    obtain ⟨_, S, rfl, b⟩ := key q
    --> R : Rep r A w✝¹;  a : ∀ {f : ℕ}, pcE r = f ∨ pcW r = 0 → A + w✝¹ (Γ.msg f) = x
    --> p : Γ.Val r A (w✝¹ 5) x;  S : Rep r' A' w✝
    --> b : ∀ {f : ℕ}, pcE r' = f ∨ pcW r' = 0 → A' + w✝ (Γ.msg f) = x';  q : Γ.Val r' A' (w✝ 5) x'
    --> this : (A ≤ x ∧ x ≤ A + w✝¹ 5 ∧ A + w✝¹ 5 ≤ 5) ∧ (A' ≤ x' ∧ x' ≤ A' + w✝ 5 ∧ A' + w✝ 5 ≤ 5) ∧ …
    obtain ⟨_, T, rfl, e⟩ := key u
    --> R : Rep r A w✝²;  a : ∀ {f : ℕ}, pcE r = f ∨ pcW r = 0 → A + w✝² (Γ.msg f) = x
    --> p : Γ.Val r A (w✝² 5) x;  S : Rep r' A' w✝¹
    --> b : ∀ {f : ℕ}, pcE r' = f ∨ pcW r' = 0 → A' + w✝¹ (Γ.msg f) = x';  q : Γ.Val r' A' (w✝¹ 5) x'
    --> T : Rep r₂ A₂ w✝;  e : ∀ {f : ℕ}, pcE r₂ = f ∨ pcW r₂ = 0 → A₂ + w✝ (Γ.msg f) = x₂
    --> u : Γ.Val r₂ A₂ (w✝ 5) x₂
    --> this : (A ≤ x ∧ x ≤ A + w✝² 5 ∧ A + w✝² 5 ≤ 5) ∧ (A' ≤ x' ∧ x' ≤ A' + w✝¹ 5 ∧ A' + w✝¹ 5 ≤ 5) ∧ A₂ ≤ x₂ ∧ x₂ ≤ A₂ + w✝ 5 ∧ A₂ + w✝ 5 ≤ 5
    exact ⟨_, _, (R.add S).add T, by omega, by omega, by omega, fun f h => by rw [← a h.1, ← b h.2.1, ← e h.2.2]; /-> f : ℕ;  h : (pcE r = f ∨ pcW r = 0) ∧ (pcE r' = f ∨ pcW r' = 0) ∧ (pcE r₂ = f ∨ pcW r₂ = 0)  ⊢ c + (A + A' + A₂) + (w✝² (Γ.msg f) + w✝¹ (Γ.msg f) + w✝ (Γ.msg f)) = c + (A + w✝² (Γ.msg f)) + (A' + w✝¹ (Γ.msg f)) + (A₂ + w✝ (Γ.msg f)) -/ ring⟩
  have g := ((Rep.const c 0).add R).get l (by rwa [zero_add])
  --> g : (c + 67108864 * 0 + (r + r' + r₂)) % 32 = c + S ∧ (c + 67108864 * 0 + (r + r' + r₂)) / 32 % 16 = 0 + d 5 ∧ (c + 67108864 * 0 + (r + r' + r₂)) / 512 % 16 = 0 + d 4 ∧ (c + 67108864 * 0 + (r + r' + r₂)) / 8192 % 16 = 0 + d 3 ∧ (c + 67108864 * 0 + (r + r' + r₂)) / 131072 % 16 = 0 + d 2 ∧ (c + 67108864 * 0 + (r + r' + r₂)) / 2097152 % 16 = 0 + d 1
  simp only [mul_zero, add_zero, zero_add, ← add_assoc] at g
  --> g : (c + r + r' + r₂) % 32 = c + S ∧ (c + r + r' + r₂) / 32 % 16 = d 5 ∧ (c + r + r' + r₂) / 512 % 16 = d 4 ∧ (c + r + r' + r₂) / 8192 % 16 = d 3 ∧ (c + r + r' + r₂) / 131072 % 16 = d 2 ∧ (c + r + r' + r₂) / 2097152 % 16 = d 1
  simp only [pcFinish, plain% pcJoin.eq_def, pcA, pcW, g]
  generalize c + x + x' + x₂ = T at *
  --> T : ℕ;  h : Q → Imp Γ.s (w % 32) (w / 32) (11 + Γ.μ (site Γ.o z) (t % 4)) T
  --> m : c + S ≤ T ∧ T ≤ c + S + d 5;  e : ∀ (f : ℕ), … → c + S + d (Γ.msg f) = T  ⊢ (long)
  clear g p q u
  have mono : Monotone (pcClip w) := fun _ _ h => min_le_min_left _ (max_le_max_left _ h)
  have B : w % 32 ≤ pcClip w (c + S) ∧ _ ∧ pcClip w (c + S + d 5) ≤ w / 32 :=
    ⟨le_min win.2.1.le (le_max_left ..), mono (m.1.trans m.2), min_le_left ..⟩
  --> B : w % 32 ≤ pcClip w (c + S) ∧ pcClip w (c + S) ≤ pcClip w (c + S + d 5) ∧ pcClip w (c + S + d 5) ≤ w / 32
  --> ⊢ (long)
  replace h {x} (l : Le Γ.s (pcClip w T) x) (q : Q) : Imp Γ.s (w % 32) (w / 32) (11 + Γ.μ (site Γ.o z) (t % 4)) x := by
    refine (h q).trans win.2.1 ?_ rfl
    --> ⊢ Imp Γ.s (w % 32) (w / 32) T x
    clear * - l
    revert l; /-> ⊢ Le Γ.s (pcClip w T) x → Imp Γ.s (w % 32) (w / 32) T x -/ cases Γ.s <;> simp only [Imp, Le, cond, pcClip] <;> omega
  refine iteInduction (fun n => iteInduction (fun p => ?_) fun _ => res_own win B (h ?_)) fun n => ?_
  --> n : pcClip w (c + S) ≠ pcClip w (c + S + d 5)
  --> p : pcMerge r r' r₂ % 2 = 0 ∧ (pcE r = pcE (max r (max r' r₂)) ∨ r / 32 % 16 = 0) ∧ (pcE r' = pcE (max r (max r' r₂)) ∨ r' / 32 % 16 = 0) ∧ (pcE r₂ = pcE (max r (max r' r₂)) ∨ r₂ / 32 % 16 = 0)
  --> ⊢ Γ.Res Q (w % 32) (w / 32) (Γ.μ (site Γ.o z) (t % 4)) (pcMk (c + S) (r + r' + r₂) (pcClip w (c + S)) (pcClip w (c + S + d 5)) (pcMerge r r' r₂ / 2) (pcE (max r (max r' r₂))))
  · have : c + S ≤ pcClip w (c + S) ∧ pcClip w (c + S + d 5) ≤ c + S + d 5 ∧ max (min (pcClip w (c + S + d 5)) T) (pcClip w (c + S)) = pcClip w T := by
      clear * - n m
      unfold pcClip at *
      --> n : min (w / 32) (max (w % 32) (c + S)) ≠ min (w / 32) (max (w % 32) (c + S + d 5))
      --> ⊢ c + S ≤ min (w / 32) (max (w % 32) (c + S)) ∧ min (w / 32) (max (w % 32) (c + S + d 5)) ≤ c + S + d 5 ∧ max (min (min (w / 32) (max (w % 32) (c + S + d 5))) T) (min (w / 32) (max (w % 32) (c + S))) = min (w / 32) (max (w % 32) T)
      generalize w % 32 = lo, w / 32 = hi at *
      --> lo hi : ℕ;  n : min hi (max lo (c + S)) ≠ min hi (max lo (c + S + d 5))
      --> ⊢ c + S ≤ min hi (max lo (c + S)) ∧ min hi (max lo (c + S + d 5)) ≤ c + S + d 5 ∧ max (min (min hi (max lo (c + S + d 5))) T) (min hi (max lo (c + S))) = min hi (max lo T)
      have a : c + S ≤ hi ∧ lo ≤ c + S + d 5 ∧ lo ≤ hi := by omega
      rw [min_eq_right (max_le a.2.2 a.1), max_eq_right a.2.1, min_assoc, min_eq_right m.2]
      --> ⊢ c + S ≤ max lo (c + S) ∧ min hi (c + S + d 5) ≤ c + S + d 5 ∧ max (min hi T) (max lo (c + S)) = min hi (max lo T)
      exact ⟨le_max_right .., min_le_right .., by clear n; /-> ⊢ max (min hi T) (max lo (c + S)) = min hi (max lo T) -/ omega⟩
    exact res_mk win B R ⟨le_add_self.trans_lt l, l', this.1, this.2.1⟩ (h (by rw [e _ p.2, this.2.2]; /-> ⊢ Le Γ.s (pcClip w T) (pcClip w T) -/ cases Γ.s <;> exact le_rfl))
  --> n : pcClip w (c + S) ≠ pcClip w (c + S + d 5)
  --> x✝ : ¬(pcMerge r r' r₂ % 2 = 0 ∧ (pcE r = pcE (max r (max r' r₂)) ∨ r / 32 % 16 = 0) ∧ (pcE r' = pcE (max r (max r' r₂)) ∨ r' / 32 % 16 = 0) ∧ (pcE r₂ = pcE (max r (max r' r₂)) ∨ r₂ / 32 % 16 = 0))
  --> ⊢ Le Γ.s (pcClip w T) (bif Γ.s then pcClip w (c + S + d 5) else pcClip w (c + S))
  · cases Γ.s; /-> ⊢ Le false (pcClip w T) (bif false then pcClip w (c + S + d 5) else pcClip w (c + S)) -/ exacts [mono m.1, mono m.2]
  --> n : ¬pcClip w (c + S) ≠ pcClip w (c + S + d 5)
  --> ⊢ Γ.Res Q (w % 32) (w / 32) (Γ.μ (site Γ.o z) (t % 4)) (if c + r + r' + r₂ < 33554432 then pcClip w (c + S) - 11 else pcClip w (c + S) - 11 + 67108864 * pcLow r r' r₂)
  have := res_const win ⟨B.1, min_le_left ..⟩ (h (by cases Γ.s; /-> ⊢ Le false (pcClip w T) (pcClip w (c + S)) -/ exacts [mono m.1, not_not.1 n ▸ mono m.2]))
  --> this : ∀ (H : ℕ), Γ.Res Q (w % 32) (w / 32) (Γ.μ (site Γ.o z) (t % 4)) (pcClip w (c + S) - 11 + 67108864 * H)
  exact iteInduction (fun _ => this 0) fun _ => this _

def clip (v m : ℕ) : ℕ := v % 32 + min (v / 32) (m - v % 32)

lemma Rng.val {y : P} (R : Γ.Rng y t v) : ∃ x, Γ.Val v (v % 32) (v / 32) x :=
  ⟨_, (· / 5 * (v / 32)), ⟨fun _ _ h => Nat.mul_le_mul_right _ (Nat.div_le_div_right h), zero_mul _, 0, by simp [Nat.mod_add_div]⟩,
    one_mul _, R.1, rfl⟩

lemma Val.has : Γ.Val r A W x → Has r x | h@⟨d, p, e, _⟩ => ⟨A, d, p, e ▸ Val.le h⟩

lemma Rng.has {y : P} (R : Γ.Rng y t v) : Has v (clip v (Γ.μ (nb y t) t)) :=
  have ⟨_, d, p, e, _⟩ := R.val
  ⟨_, d, p, e ▸ ⟨Nat.le_add_right .., Nat.add_le_add_left (min_le_left ..) _, R.1⟩⟩

lemma Rng.le {y : P} (R : Γ.Rng y t v) : Le Γ.s (Γ.μ (nb y t) t) (clip v (Γ.μ (nb y t) t)) := by
  have := R.2.1
  --> this : Le Γ.s (Γ.μ (nb y t) t) (bif Γ.s then v % 32 + v / 32 else v % 32)
  revert this; /-> ⊢ Le Γ.s (Γ.μ (nb y t) t) (bif Γ.s then v % 32 + v / 32 else v % 32) → … -/ cases Γ.s <;> simp only [Le, cond, clip] <;> omega

lemma Rng.window {y : P} (R : Γ.Rng y t v) (win : Win w) (e : (if v < 32 then 0 else pcWindow w v b) = k) (Q : Prop) (m : ℕ) :
    k = 0 ∧ Γ.Child Q w b (clip v m) v ∨ k ≠ 0 ∧ Win k ∧ ∀ r, Γ.Res Q (k % 32) (k / 32) m r → Γ.Child Q w b (clip v m) r := by
  have l := R.1
  --> l : v % 32 + v / 32 ≤ 5
  have lt := win.2.1
  --> lt : w % 32 < w / 32
  obtain ⟨x, V⟩ := R.val
  --> x : ℕ;  V : Γ.Val v (v % 32) (v / 32) x
  simp only [pcWindow, pcA, pcW, Nat.mod_eq_of_lt (show v / 32 < 16 by omega), ← Nat.div_eq_zero_iff_lt (show 0 < 32 by decide), ← ite_or] at e
  --> e : (if v / 32 = 0 ∨ w / 32 ≤ b % 32 + v % 32 ∨ b % 32 + v % 32 + b / 32 % 16 + v / 32 ≤ w % 32 then 0 else 33 * (v % 32 + 11) + (v / 32 + w % 32 - (b % 32 + v % 32 + b / 32 % 16 + v / 32)) + 32 * min (v / 32) (w / 32 - (b % 32 + v % 32))) = k
  unfold Child clip
  --> ⊢ (k = 0 ∧ ∃ A W x, Γ.Val v A W x ∧ (Q → ∀ (ρ : ℕ), b % 32 ≤ ρ ∧ ρ ≤ b % 32 + b / 32 % 16 → Imp Γ.s (w % 32) (w / 32) (ρ + (v % 32 + min (v / 32) (m - v % 32))) (ρ + x))) ∨ k ≠ 0 ∧ Win k ∧ ∀ (r : ℕ), Γ.Res Q (k % 32) (k / 32) m r → ∃ A W x, Γ.Val r A W x ∧ (Q → ∀ (ρ : ℕ), b % 32 ≤ ρ ∧ ρ ≤ b % 32 + b / 32 % 16 → Imp Γ.s (w % 32) (w / 32) (ρ + (v % 32 + min (v / 32) (m - v % 32))) (ρ + x))
  generalize w % 32 = lo, w / 32 = hi, v % 32 = A, v / 32 = W, b % 32 = A', b / 32 % 16 = W' at *
  --> lo hi A W A' W' : ℕ;  l : A + W ≤ 5;  lt : lo < hi;  V : Γ.Val v A W x
  --> e : (if W = 0 ∨ hi ≤ A' + A ∨ A' + A + W' + W ≤ lo then 0 else 33 * (A + 11) + (W + lo - (A' + A + W' + W)) + 32 * min W (hi - (A' + A))) = k
  --> ⊢ (k = 0 ∧ ∃ A_1 W_1 x, Γ.Val v A_1 W_1 x ∧ (Q → ∀ (ρ : ℕ), A' ≤ ρ ∧ ρ ≤ A' + W' → Imp Γ.s lo hi (ρ + (A + min W (m - A))) (ρ + x))) ∨ k ≠ 0 ∧ Win k ∧ ∀ (r : ℕ), Γ.Res Q (k % 32) (k / 32) m r → ∃ A_1 W_1 x, Γ.Val r A_1 W_1 x ∧ (Q → ∀ (ρ : ℕ), A' ≤ ρ ∧ ρ ≤ A' + W' → Imp Γ.s lo hi (ρ + (A + min W (m - A))) (ρ + x))
  split_ifs at e with h
  --> h : W = 0 ∨ hi ≤ A' + A ∨ A' + A + W' + W ≤ lo;  e : 0 = k
  · refine .inl ⟨e.symm, _, _, _, V, fun _ ρ => ?_⟩
    --> x✝ : Q;  ρ : ℕ  ⊢ A' ≤ ρ ∧ ρ ≤ A' + W' → Imp Γ.s lo hi (ρ + (A + min W (m - A))) (ρ + x)
    have := V.le
    --> this : A ≤ x ∧ x ≤ A + W ∧ A + W ≤ 5
    cases Γ.s <;> simp only [Imp, cond] <;> omega
  --> h : ¬(W = 0 ∨ hi ≤ A' + A ∨ A' + A + W' + W ≤ lo)
  --> e : 33 * (A + 11) + (W + lo - (A' + A + W' + W)) + 32 * min W (hi - (A' + A)) = k
  replace e : k = A + 11 + (W + lo - (A' + A + W' + W)) + 32 * (A + 11 + min W (hi - (A' + A))) := by rw [← e]; /-> ⊢ 33 * (A + 11) + (W + lo - (A' + A + W' + W)) + 32 * min W (hi - (A' + A)) = … -/ ring
  have a : A + 11 + (W + lo - (A' + A + W' + W)) < 32 := by clear e; omega
  subst e
  rw [Win, mod_cons a, div_cons a dvd_rfl, Nat.div_one]
  refine .inr ⟨by positivity, by omega, fun r ⟨_, _, x, V, p, q, h⟩ => ⟨_, _, _, V, fun Q ρ => ?_⟩⟩
  --> V✝ : Γ.Val v A W x✝¹;  r : ℕ
  --> x✝ : Γ.Res Q✝ (A + 11 + (W + lo - (A' + A + W' + W))) (A + 11 + min W (hi - (A' + A))) m r
  --> V : Γ.Val r w✝¹ w✝ x;  p : A + 11 + (W + lo - (A' + A + W' + W)) ≤ w✝¹ + 11
  --> q : w✝¹ + w✝ + 11 ≤ A + 11 + min W (hi - (A' + A))
  --> h : Q✝ → Imp Γ.s (A + 11 + (W + lo - (A' + A + W' + W))) (A + 11 + min W (hi - (A' + A))) (11 + m) (x + 11)
  --> Q : Q✝;  ρ : ℕ  ⊢ A' ≤ ρ ∧ ρ ≤ A' + W' → Imp Γ.s lo hi (ρ + (A + min W (m - A))) (ρ + x)
  have := V.le
  --> this : w✝¹ ≤ x ∧ x ≤ w✝¹ + w✝ ∧ w✝¹ + w✝ ≤ 5
  replace h := h Q
  --> h : Imp Γ.s (A + 11 + (W + lo - (A' + A + W' + W))) (A + 11 + min W (hi - (A' + A))) (11 + m) (x + 11)
  revert h; /-> h : ¬(W = 0 ∨ hi ≤ A' + A ∨ A' + A + W' + W ≤ lo)  ⊢ Imp Γ.s (A + 11 + (W + lo - (A' + A + W' + W))) (A + 11 + min W (hi - (A' + A))) (11 + m) (x + 11) → … -/ cases Γ.s <;> simp only [Imp, cond] <;> omega

lemma Rng.child {h0 h1 h2 near top : ℕ} {f : ℕ → ℕ → ℕ → ℕ → ℕ} (R : Γ.Rng (site Γ.o z) (t % 4) v) (V : Γ.Vis (site Γ.o z)) (win : Win w)
    (ih : n ≠ 0 → ∀ z w near p, Γ.Vis (site Γ.o z) → Win w →
      Γ.Res (Γ.Path (pcStep z (3 - p % 4)) h0 h1 (p / 4)) (w % 32) (w / 32) (Γ.μ (site Γ.o z) (p % 4)) (f z w near p)) (b : ℕ) :
    let w' := if v < 32 then 0 else pcWindow w v b
    let p := if v < 32 then 0 else 4 * h2 + t % 4
    let y := if v < 32 then 0 else pcStep z p
    let m := if w' = 0 then 0 else pcNear near p
    let k := if w' = 0 then 7 else if v = 160 then app (pcOpen y p Γ.l Γ.v Γ.y Γ.sh) Γ.c else if m % 2 = 0 then 6 else pcBack 48 y 0 0 p h0 h1 y
    Γ.Child (Γ.Path z h0 h1 h2) w b (clip v (Γ.μ (nb (site Γ.o z) (t % 4)) (t % 4)))
      (if w' = 0 then v else if k ≠ 6 ∨ v = 160 ∨ y % 64 = top ∨ n = 0 then pcEnd k w' v y p else f y w' m p) := by
  intro w' p y m k
  --> w' p y m k : ℕ
  --> ⊢ Γ.Child (Γ.Path z h0 h1 h2) w b (clip v (Γ.μ (nb (site Γ.o z) (t % 4)) (t % 4))) (if w' = 0 then v else if k ≠ 6 ∨ v = 160 ∨ y % 64 = top ∨ n = 0 then pcEnd k w' v y p else f y w' m p)
  obtain ⟨e, C⟩ | ⟨e, win, C⟩ := R.window (k := w') win rfl (Γ.Path z h0 h1 h2) (Γ.μ (nb (site Γ.o z) (t % 4)) (t % 4))
  --> e : w' = 0;  C : Γ.Child (Γ.Path z h0 h1 h2) w b (clip v (Γ.μ (nb (site Γ.o z) (t % 4)) (t % 4))) v
  · rwa [if_pos e]
  --> e : w' ≠ 0;  win : Win w'
  --> C : ∀ (r : ℕ), Γ.Res (Γ.Path z h0 h1 h2) (w' % 32) (w' / 32) (Γ.μ (nb (site Γ.o z) (t % 4)) (t % 4)) r → Γ.Child (Γ.Path z h0 h1 h2) w b (clip v (Γ.μ (nb (site Γ.o z) (t % 4)) (t % 4))) r
  have nv : ¬v < 32 := fun h => e (if_pos h)
  have hp : p % 4 = t % 4 ∧ p / 4 = h2 := by rw [show p = _ from if_neg nv]; clear * -; /-> ⊢ (4 * h2 + t % 4) % 4 = t % 4 ∧ (4 * h2 + t % 4) / 4 = h2 -/ omega
  have hy : pcStep z p = y := (if_neg nv).symm
  have back := hy ▸ V.mid.back p
  --> back : pcStep y (3 - p % 4) = z
  obtain ⟨-, -, U⟩ := R
  --> U : v ≠ 160 → Γ.Vis (nb (site Γ.o z) (t % 4))
  apply C
  --> ⊢ Γ.Res (Γ.Path z h0 h1 h2) (w' % 32) (w' / 32) … …
  rw [← hp.1, ← V.mid.site, hy] at U ⊢
  --> U : v ≠ 160 → Γ.Vis (site Γ.o y)
  --> ⊢ Γ.Res (Γ.Path z h0 h1 h2) (w' % 32) (w' / 32) (Γ.μ (site Γ.o y) (p % 4)) …
  rw [if_neg e, plain% pcEnd.eq_def, ← plain% pcOwn.eq_def]
  --> ⊢ Γ.Res (Γ.Path z h0 h1 h2) (w' % 32) (w' / 32) (Γ.μ (site Γ.o y) (p % 4)) (if … then if k % 8 < 6 then pcClip w' (k % 8 + 11) - 11 + 67108864 * (k / 8 % 128) else pcOwn y p (w' % 32) (w' / 32) v else f y w' m p)
  refine iteInduction (fun _ => iteInduction (fun l => ?_) fun _ => res_open win) fun h => ?_
  swap
  --> h : ¬(k ≠ 6 ∨ v = 160 ∨ y % 64 = top ∨ n = 0)
  --> ⊢ Γ.Res (Γ.Path z h0 h1 h2) (w' % 32) (w' / 32) (Γ.μ (site Γ.o y) (p % 4)) (f y w' m p)
  · simp only [not_or] at h
    --> h : ¬k ≠ 6 ∧ ¬v = 160 ∧ ¬y % 64 = top ∧ ¬n = 0
    simpa only [back, hp.2] using ih h.2.2.2 y w' m p (U h.2.1) win
  --> x✝ : k ≠ 6 ∨ v = 160 ∨ y % 64 = top ∨ n = 0;  l : k % 8 < 6
  --> ⊢ Γ.Res (Γ.Path z h0 h1 h2) (w' % 32) (w' / 32) (Γ.μ (site Γ.o y) (p % 4)) (pcClip w' (k % 8 + 11) - 11 + 67108864 * (k / 8 % 128))
  refine res_const win ⟨le_min win.2.1.le (le_max_left ..), min_le_left ..⟩ (fun q => ?_) _
  --> q : Γ.Path z h0 h1 h2
  --> ⊢ Imp Γ.s (w' % 32) (w' / 32) (11 + Γ.μ (site Γ.o y) (p % 4)) (min (w' / 32) (max (w' % 32) (k % 8 + 11)))
  suffices Le Γ.s (Γ.μ (site Γ.o y) (p % 4)) (k % 8) by
    --> this : Le Γ.s (Γ.μ (site Γ.o y) (p % 4)) (k % 8)
    clear_value k w'; clear * - this
    revert this; /-> ⊢ Le Γ.s (Γ.μ (site Γ.o y) (p % 4)) (k % 8) → … -/ cases Γ.s <;> simp only [Imp, Le, cond] <;> omega
  rw [show k = _ from if_neg e] at l ⊢
  --> l : (if v = 160 then app (pcOpen y p Γ.l Γ.v Γ.y Γ.sh) Γ.c else if m % 2 = 0 then 6 else pcBack 48 y 0 0 p h0 h1 y) % 8 < 6
  --> ⊢ Le Γ.s (Γ.μ (site Γ.o y) (p % 4)) ((if v = 160 then app (pcOpen y p Γ.l Γ.v Γ.y Γ.sh) Γ.c else if m % 2 = 0 then 6 else pcBack 48 y 0 0 p h0 h1 y) % 8)
  by_cases h : v = 160
  --> h : v = 160
  · rw [if_pos h, app, pcOpen, Nat.mod_eq_of_lt (min_lt_of_left_lt (by decide))] at l ⊢
    --> l : min 6 (pcWall (y % 64) (y / 64) (p % 4) Γ.l Γ.v Γ.y Γ.sh (Γ.c 0) (Γ.c 1) (Γ.c 2) (Γ.c 3) (Γ.c 4) (Γ.c 5) (Γ.c 6) (Γ.c 7) (Γ.c 8) (Γ.c 9) (Γ.c 10) (Γ.c 11) (Γ.c 12) (Γ.c 13) (Γ.c 14) (Γ.c 15) (Γ.c 16) (Γ.c 17) (Γ.c 18) (Γ.c 19) (Γ.c 20)) < 6
    --> ⊢ Le Γ.s (Γ.μ (site Γ.o y) (p % 4)) (min 6 (pcWall (y % 64) (y / 64) (p % 4) Γ.l Γ.v Γ.y Γ.sh (Γ.c 0) (Γ.c 1) (Γ.c 2) (Γ.c 3) (Γ.c 4) (Γ.c 5) (Γ.c 6) (Γ.c 7) (Γ.c 8) (Γ.c 9) (Γ.c 10) (Γ.c 11) (Γ.c 12) (Γ.c 13) (Γ.c 14) (Γ.c 15) (Γ.c 16) (Γ.c 17) (Γ.c 18) (Γ.c 19) (Γ.c 20)))
    replace l := (min_lt_iff.1 l).resolve_left (lt_irrefl _)
    --> l : pcWall (y % 64) (y / 64) (p % 4) Γ.l Γ.v Γ.y Γ.sh (Γ.c 0) (Γ.c 1) (Γ.c 2) (Γ.c 3) (Γ.c 4) (Γ.c 5) (Γ.c 6) (Γ.c 7) (Γ.c 8) (Γ.c 9) (Γ.c 10) (Γ.c 11) (Γ.c 12) (Γ.c 13) (Γ.c 14) (Γ.c 15) (Γ.c 16) (Γ.c 17) (Γ.c 18) (Γ.c 19) (Γ.c 20) < 6
    obtain ⟨s, e⟩ := Γ.wall _ _ (by have a := V.le; have b := hy ▸ V.mid.step p; clear * - a b; omega) _ (mod4 p) _ l rfl
    --> s : Γ.C.S (↑(y % 64), Γ.o + ↑(y / 64))
    --> e : Γ.C.w (↑(y % 64), Γ.o + ↑(y / 64)) (p % 4) = pcWall (y % 64) (y / 64) (p % 4) Γ.l Γ.v Γ.y Γ.sh (Γ.c 0) (Γ.c 1) (Γ.c 2) (Γ.c 3) (Γ.c 4) (Γ.c 5) (Γ.c 6) (Γ.c 7) (Γ.c 8) (Γ.c 9) (Γ.c 10) (Γ.c 11) (Γ.c 12) (Γ.c 13) (Γ.c 14) (Γ.c 15) (Γ.c 16) (Γ.c 17) (Γ.c 18) (Γ.c 19) (Γ.c 20)
    rw [min_eq_right l.le, ← e]
    --> ⊢ Le Γ.s (Γ.μ (site Γ.o y) (p % 4)) (Γ.C.w (↑(y % 64), Γ.o + ↑(y / 64)) (p % 4))
    exact Γ.cert.wall _ s
  --> h : ¬v = 160
  rw [if_neg h] at l ⊢
  --> l : (if m % 2 = 0 then 6 else pcBack 48 y 0 0 p h0 h1 y) % 8 < 6
  --> ⊢ Le Γ.s (Γ.μ (site Γ.o y) (p % 4)) ((if m % 2 = 0 then 6 else pcBack 48 y 0 0 p h0 h1 y) % 8)
  have o : ¬m % 2 = 0 := fun h => absurd l (by rw [if_pos h]; /-> h : m % 2 = 0  ⊢ ¬6 % 8 < 6 -/ decide)
  rw [if_neg o] at l ⊢
  --> l : pcBack 48 y 0 0 p h0 h1 y % 8 < 6
  --> ⊢ Le Γ.s (Γ.μ (site Γ.o y) (p % 4)) (pcBack 48 y 0 0 p h0 h1 y % 8)
  by_cases o : Γ.μ (site Γ.o y) (p % 4) = cond Γ.s 0 5
  --> o : Γ.μ (site Γ.o y) (p % 4) = bif Γ.s then 0 else 5
  · rw [o]; cases Γ.s; /-> ⊢ Le false (bif false then 0 else 5) (pcBack 48 y 0 0 p h0 h1 y % 8) -/ exacts [Nat.le_of_lt_succ l, Nat.zero_le _]
  --> o : ¬Γ.μ (site Γ.o y) (p % 4) = bif Γ.s then 0 else 5
  rw [(Path.cons (U h) o (by rwa [back, hp.2])).back (U h) (fun _ => ⟨0, .nil, by ring⟩) l]
  --> ⊢ Le Γ.s (Γ.μ (site Γ.o y) (p % 4)) (bif Γ.s then 5 else 0)
  cases Γ.s; /-> ⊢ Le false (Γ.μ (site Γ.o y) (p % 4)) (bif false then 5 else 0) -/ exacts [Nat.zero_le _, Γ.cert.le ..]

theorem Key.visit (K : Γ.Key (pcKey i)) (top n h1 h2 z w near h0 : ℕ) (V : Γ.Vis (site Γ.o z)) (win : Win w) :
    Γ.Res (Γ.Path (pcStep z (3 - h0 % 4)) h1 h2 (h0 / 4)) (w % 32) (w / 32) (Γ.μ (site Γ.o z) (h0 % 4))
      (app (pcVisit n z w near h0 h1 h2 (2176 * i) top Γ.l Γ.v Γ.y Γ.sh) Γ.c) := by
  induction n using Nat.strong_induction_on generalizing z w near h0 h1 h2 with | _ n ih =>
  --> ih : ∀ m < n, ∀ (h1 h2 z w near h0 : ℕ), Γ.Vis (site Γ.o z) → Win w → Γ.Res (Γ.Path (pcStep z (3 - h0 % 4)) h1 h2 (h0 / 4)) (w % 32) (w / 32) (Γ.μ (site Γ.o z) (h0 % 4)) (app (pcVisit m z w near h0 h1 h2 (2176 * i) top Γ.l Γ.v Γ.y Γ.sh) Γ.c)
  suffices Γ.Res (Γ.Path z h0 h1 h2) (w % 32) (w / 32) (Γ.μ (site Γ.o z) (h0 % 4))
      (app (pcVisit n z w near h0 h1 h2 (2176 * i) top Γ.l Γ.v Γ.y Γ.sh) Γ.c) by
    --> this : Γ.Res (Γ.Path z h0 h1 h2) (w % 32) (w / 32) (Γ.μ (site Γ.o z) (h0 % 4)) (app (pcVisit n z w near h0 h1 h2 (2176 * i) top Γ.l Γ.v Γ.y Γ.sh) Γ.c)
    obtain ⟨A, W, x, U, p, q, h⟩ := this
    --> A W x : ℕ;  U : Γ.Val (app (pcVisit n z w near h0 h1 h2 (2176 * i) top Γ.l Γ.v Γ.y Γ.sh) Γ.c) A W x
    --> p : w % 32 ≤ A + 11;  q : A + W + 11 ≤ w / 32
    --> h : Γ.Path z h0 h1 h2 → Imp Γ.s (w % 32) (w / 32) (11 + Γ.μ (site Γ.o z) (h0 % 4)) (x + 11)
    refine ⟨A, W, x, U, p, q, fun P => (eq_or_ne _ _).elim (fun e => ?_) fun e => h (.cons V e P)⟩
    --> P : Γ.Path (pcStep z (3 - h0 % 4)) h1 h2 (h0 / 4)
    --> e : Γ.μ (site Γ.o z) (h0 % 4) = bif Γ.s then 0 else 5
    --> ⊢ Imp Γ.s (w % 32) (w / 32) (11 + Γ.μ (site Γ.o z) (h0 % 4)) (x + 11)
    have := U.le
    --> this : A ≤ x ∧ x ≤ A + W ∧ A + W ≤ 5
    rw [e]; clear * - this p q
    --> ⊢ Imp Γ.s (w % 32) (w / 32) (11 + bif Γ.s then 0 else 5) (x + 11)
    cases Γ.s <;> simp only [Imp, cond] <;> omega
  rw [app, plain% pcVisit.eq_def]
  extract_lets j x b2 b1 b0 v0 w0 p0 z0 n0 k0 r0 v1 w1 p1 z1 n1 k1 r1 v2 w2 p2 z2 n2 k2 r2
  --> j x b2 b1 b0 v0 w0 p0 z0 n0 k0 r0 v1 w1 p1 z1 n1 k1 r1 v2 w2 p2 z2 n2 k2 r2 : ℕ
  --> ⊢ Γ.Res (Γ.Path z h0 h1 h2) (w % 32) (w / 32) (Γ.μ (site Γ.o z) (h0 % 4)) (pcFinish z h0 w b2 r0 r1 r2)
  obtain ⟨g, R, R0 : Γ.Rng _ _ v0, R1 : Γ.Rng _ _ v1, R2 : Γ.Rng _ _ v2⟩ : Γ.Sees (site Γ.o z) (h0 % 4) x := by
    have step {k y} (h : k + 1 ≤ j → Γ.Sees (site Γ.o z) (h0 % 4) y) (l : k ≤ j) :=
      iteInduction (c := j = k) (V.see (t := h0) K) fun e => h (l.lt_of_ne' e)
    --> step : ∀ {k y : ℕ}, (k + 1 ≤ j → Γ.Sees (site Γ.o z) (h0 % 4) y) → k ≤ j → Γ.Sees (site Γ.o z) (h0 % 4) (if j = k then pcSee z h0 (2176 * i) (Γ.c (min 20 (k + 1))) (Γ.c k) (if k < 1 then 0 else Γ.c (k - 1)) (if k < 2 then 0 else Γ.c (k - 2)) else y)
    refine step ?_ j.zero_le
    iterate 20 apply step
    --> ⊢ 0 + 1 + 1 + 1 + 1 + 1 + 1 + 1 + 1 + 1 + 1 + 1 + 1 + 1 + 1 + 1 + 1 + 1 + 1 + 1 + 1 + 1 ≤ j → Γ.Sees (site Γ.o z) (h0 % 4) (pcSee z h0 (2176 * i) (Γ.c 20) (Γ.c 20) (Γ.c 20) (Γ.c 19))
    have a := V.le.1; have b := Γ.le; clear * - a b; /-> a : 2 ≤ z % 64;  b : Γ.l ≤ 20 -/ omega
  have child {t v} (R : Γ.Rng _ (t % 4) v) := R.child (h2 := h2) (near := near) (top := top) V win fun h => ih _ (Nat.sub_one_lt h) h0 h1
  obtain ⟨A0, W0, x0, V0 : Γ.Val r0 .., I0⟩ := child R0 b0
  --> A0 W0 x0 : ℕ;  V0 : Γ.Val r0 A0 W0 x0
  --> I0 : Γ.Path z h0 h1 h2 → ∀ (ρ : ℕ), b0 % 32 ≤ ρ ∧ ρ ≤ b0 % 32 + b0 / 32 % 16 → Imp Γ.s (w % 32) (w / 32) (ρ + clip v0 (Γ.μ (nb (site Γ.o z) (x / 256 % 4)) (x / 256 % 4))) (ρ + x0)
  obtain ⟨A1, W1, x1, V1 : Γ.Val r1 .., I1⟩ := child R1 (b1 + r0)
  --> A1 W1 x1 : ℕ;  V1 : Γ.Val r1 A1 W1 x1
  --> I1 : Γ.Path z h0 h1 h2 → ∀ (ρ : ℕ), (b1 + r0) % 32 ≤ ρ ∧ ρ ≤ (b1 + r0) % 32 + (b1 + r0) / 32 % 16 → Imp Γ.s (w % 32) (w / 32) (ρ + clip v1 (Γ.μ (nb (site Γ.o z) (x / 16777216 % 4)) (x / 16777216 % 4))) (ρ + x1)
  obtain ⟨A2, W2, x2, V2 : Γ.Val r2 .., I2⟩ := child R2 (b2 + r0 + r1)
  --> A2 W2 x2 : ℕ;  V2 : Γ.Val r2 A2 W2 x2
  --> I2 : Γ.Path z h0 h1 h2 → ∀ (ρ : ℕ), (b2 + r0 + r1) % 32 ≤ ρ ∧ ρ ≤ (b2 + r0 + r1) % 32 + (b2 + r0 + r1) / 32 % 16 → Imp Γ.s (w % 32) (w / 32) (ρ + clip v2 (Γ.μ (nb (site Γ.o z) (x / 1099511627776 % 4)) (x / 1099511627776 % 4))) (ρ + x2)
  have l : b2 ≤ 12 := Nat.mul_le_mul_left 12 (g.trans_le (Bool.toNat_le _))
  refine res_finish win V0 V1 V2 l fun q => ((Imp.trans ?_ win.2.1 (I0 q _ (R2.has.sum R1.has l)) rfl).trans win.2.1
    (I1 q _ (R2.has.sum V0.has l)) (add_right_comm ..)).trans win.2.1 (I2 q _ (V0.has.sum V1.has l))
    (by rw [add_right_comm b2, add_right_comm])
  --> q : Γ.Path z h0 h1 h2
  --> ⊢ Imp Γ.s (w % 32) (w / 32) (11 + Γ.μ (site Γ.o z) (h0 % 4)) (b2 + clip v2 (Γ.μ (nb (site Γ.o z) (x / 1099511627776 % 4)) (x / 1099511627776 % 4)) + clip v1 (Γ.μ (nb (site Γ.o z) (x / 16777216 % 4)) (x / 16777216 % 4)) + clip v0 (Γ.μ (nb (site Γ.o z) (x / 256 % 4)) (x / 256 % 4)))
  have := And.intro (V.pass (mod4 _) R) (And.intro R0.le (And.intro R1.le R2.le))
  rw [show b2 = _ from congrArg (12 * ·) g]
  --> ⊢ Imp Γ.s (w % 32) (w / 32) (11 + Γ.μ (site Γ.o z) (h0 % 4)) (12 * (Γ.X (site Γ.o z)).toNat + … + … + …)
  have a := win.1; have b := win.2.2
  --> a : 11 ≤ w % 32;  b : w / 32 ≤ 16
  clear_value v0 v1 v2 x; clear * - this a b
  revert this; cases Γ.s <;> simp only [Le, Imp, cond] <;> omega

theorem eval {n} (h : Le Γ.s (pcJ r + Γ.s.toNat) (Γ.msg (pcE r))) (e : app (pcEval r n Γ.l Γ.v Γ.y Γ.sh) Γ.c = x) :
    (pcA x ≤ pcJ r + Γ.s.toNat ∧ pcJ r + Γ.s.toNat ≤ pcA x + pcW x) ∧ (pcW x ≠ 0 → Le Γ.s (pcJ x + Γ.s.toNat) (Γ.msg (pcE x))) := by
  have l : pcJ r ≤ 4 := Nat.sub_le ..
  obtain ⟨A, _, _, ⟨d, p, rfl, m, rfl⟩, a, b, I⟩ : Γ.Res True (pcJ r + 11) (pcJ r + 11 + 1) (Γ.msg (pcE r)) x := by
    have w : (33 * (pcJ r + 11) + 32) % 32 = pcJ r + 11 ∧ (33 * (pcJ r + 11) + 32) / 32 = pcJ r + 11 + 1 := by omega
    have win : Win (33 * (pcJ r + 11) + 32) := by rw [Win, w.1, w.2]; /-> ⊢ 11 ≤ pcJ r + 11 ∧ pcJ r + 11 < pcJ r + 11 + 1 ∧ pcJ r + 11 + 1 ≤ 16 -/ omega
    refine e ▸ iteInduction (fun ⟨s, K⟩ => ?_) fun _ => by simpa only [w] using! res_open win
    --> x✝ : pcShown (pcE r / 4 % 64) (pcE r / 4 / 64) 1 Γ.l Γ.v (Γ.y / 2048) Γ.sh = 1 ∧ pcKey (pcAt Γ.l Γ.v (Γ.y / 2048) Γ.sh) % 256 = Γ.l ∧ pcKey (pcAt Γ.l Γ.v (Γ.y / 2048) Γ.sh) / 256 % 256 = Γ.v - Γ.v % 4 % 3 ∧ pcKey (pcAt Γ.l Γ.v (Γ.y / 2048) Γ.sh) / 65536 % 256 = Γ.y / 2048 ∧ pcKey (pcAt Γ.l Γ.v (Γ.y / 2048) Γ.sh) / 16777216 = Γ.sh
    --> s : pcShown (pcE r / 4 % 64) (pcE r / 4 / 64) 1 Γ.l Γ.v (Γ.y / 2048) Γ.sh = 1
    --> K : pcKey (pcAt Γ.l Γ.v (Γ.y / 2048) Γ.sh) % 256 = Γ.l ∧ pcKey (pcAt Γ.l Γ.v (Γ.y / 2048) Γ.sh) / 256 % 256 = Γ.v - Γ.v % 4 % 3 ∧ pcKey (pcAt Γ.l Γ.v (Γ.y / 2048) Γ.sh) / 65536 % 256 = Γ.y / 2048 ∧ pcKey (pcAt Γ.l Γ.v (Γ.y / 2048) Γ.sh) / 16777216 = Γ.sh
    --> ⊢ (long)
    obtain ⟨A, W, x, V, a, b, I⟩ := Key.visit K _ 91 1 1 (pcE r / 4) _ (pcNear 0 (pcE r)) (4 + pcE r % 4) (by
      --> ⊢ Γ.Vis (site Γ.o (pcE r / 4))
      simp only [Shown, site, add_sub_cancel_left, Int.toNat_natCast]
      --> ⊢ pcShown (pcE r / 4 % 64) (pcE r / 4 / 64) (Γ.X (↑(pcE r / 4 % 64), Γ.o + ↑(pcE r / 4 / 64))).toNat Γ.l Γ.v (Γ.y / 2048) Γ.sh = 1
      exact ite_one.2 ((ite_one.1 s).imp_right (.imp_right (.imp_right (.imp_right (.imp_left nofun)))))) win
    --> e : app (pcEval r n Γ.l Γ.v Γ.y Γ.sh) Γ.c = x✝¹;  A W : ℕ
    --> V : Γ.Val (app (pcVisit 91 (pcE r / 4) (33 * (pcJ r + 11) + 32) (pcNear 0 (pcE r)) (4 + pcE r % 4) 1 1 (2176 * pcAt Γ.l Γ.v (Γ.y / 2048) Γ.sh) ?m.217 Γ.l Γ.v Γ.y Γ.sh) Γ.c) A W x
    --> a : (33 * (pcJ r + 11) + 32) % 32 ≤ A + 11;  b : A + W + 11 ≤ (33 * (pcJ r + 11) + 32) / 32
    --> I : Γ.Path (pcStep (pcE r / 4) (3 - (4 + pcE r % 4) % 4)) 1 1 ((4 + pcE r % 4) / 4) → Imp Γ.s ((33 * (pcJ r + 11) + 32) % 32) ((33 * (pcJ r + 11) + 32) / 32) (11 + Γ.μ (site Γ.o (pcE r / 4)) ((4 + pcE r % 4) % 4)) (x + 11)
    --> ⊢ (long)
    exact ⟨A, W, x, V, w.1 ▸ a, w.2 ▸ b, by
      --> V : Γ.Val (app (pcVisit 91 (pcE r / 4) (33 * (pcJ r + 11) + 32) (pcNear 0 (pcE r)) (4 + pcE r % 4) 1 1 … (min (2 * Γ.l + 1) (pcLine Γ.v + Γ.v % 4 * 9) - 2 * n) Γ.l Γ.v Γ.y Γ.sh) Γ.c) A W x
      --> ⊢ True → Imp Γ.s (pcJ r + 11) (pcJ r + 11 + 1) (11 + Γ.msg (pcE r)) (x + 11)
      simpa only [w, Nat.add_mod_left, Nat.mod_mod, Nat.add_div_left _ four_pos, Nat.mod_div_self, zero_add, Path.nil] using! I⟩
  have g := p.get (by omega) (by omega)
  --> g : x % 32 = A ∧ x / 32 % 16 = d 5 ∧ x / 512 % 16 = d 4 ∧ x / 8192 % 16 = d 3 ∧ x / 131072 % 16 = d 2 ∧ x / 2097152 % 16 = d 1
  have J : pcJ x = 4 - (d 4 + d 3 + d 2 + d 1) := by simp only [pcJ, g]
  rw [J, pcA, pcW, g.1, g.2.1]
  --> ⊢ (A ≤ pcJ r + Γ.s.toNat ∧ pcJ r + Γ.s.toNat ≤ A + d 5) ∧ (d 5 ≠ 0 → Le Γ.s (4 - (d 4 + d 3 + d 2 + d 1) + Γ.s.toNat) (Γ.msg (pcE x)))
  have k : Γ.msg (pcE x) ≤ 5 := Γ.cert.le ..
  have := p.1 k
  --> this : d (Γ.msg (pcE x)) ≤ d 5
  replace I := I trivial
  --> I : Imp Γ.s (pcJ r + 11) (pcJ r + 11 + 1) (11 + Γ.msg (pcE r)) (A + d (Γ.msg (pcE x)) + 11)
  generalize Γ.msg (pcE x) = t, pcJ r = j, Γ.s = s at *
  --> t j : ℕ;  s : Bool;  h : Le s (j + s.toNat) (Γ.msg (pcE r));  l : j ≤ 4;  a : j + 11 ≤ A + 11
  --> b : A + d 5 + 11 ≤ j + 11 + 1;  k : t ≤ 5;  this : d t ≤ d 5
  --> I : Imp s (j + 11) (j + 11 + 1) (11 + Γ.msg (pcE r)) (A + d t + 11)
  --> ⊢ (A ≤ j + s.toNat ∧ j + s.toNat ≤ A + d 5) ∧ (d 5 ≠ 0 → Le s (4 - (d 4 + d 3 + d 2 + d 1) + s.toNat) t)
  clear g J e
  have key (l : d 5 = 1) : d t = 0 ↔ t ≤ 4 - (d 4 + d 3 + d 2 + d 1) := by
    have h (i) : d i ≤ d (i + 1) := p.1 i.le_succ
    have : d 0 = 0 ∧ d 1 ≤ d 2 ∧ d 2 ≤ d 3 ∧ d 3 ≤ d 4 ∧ d 4 ≤ d 5 := ⟨p.2.1, h 1, h 2, h 3, h 4⟩
    clear * - this l k
    interval_cases t <;> omega
  generalize 4 - _ = J at key ⊢
  --> J : ℕ;  key : d 5 = 1 → (d t = 0 ↔ t ≤ J)
  --> ⊢ (A ≤ j + s.toNat ∧ j + s.toNat ≤ A + d 5) ∧ (d 5 ≠ 0 → Le s (J + s.toNat) t)
  cases s <;> simp only [Le, Imp, cond, Bool.toNat] at h I ⊢ <;> omega

end Ctx
end
end Perc

end

section -- Perc.Ask



/-! The state of a particle: the known fields, and the question that decides the sign of its token in every view. -/
namespace Perc
noncomputable section
open Finset Function Numerics

def Ok : Prop := 2 ≤ pcLegs ∧ pcLegs ≤ 20 ∧ 1 ≤ pcGap ∧ pcGap ≤ 8 ∧ pcSide ≤ 1 ∧ pcMask 0 0 + pcMask 0 1 + pcMask 1 0 + pcMask 1 1 = 0

def Asks (N h v : ℕ) (c : ℤ) (k x t : ℕ) (o : ℤ) (r : ℕ) (X : Cfg) : Prop :=
  Anchor X (sys N X (view pcSwap h v X) (bot c k x t X)) (dec pcSwap N h v c k x t X) (site o (pcE r / 4)) (pcE r % 4) (pcJ r)
def Ask (N h : ℕ) (c : ℤ) (k x t : ℕ) (o : ℤ) (r : ℕ) (X : Cfg) : Prop := pcW r ≠ 0 ∧ ∀ v ≤ 64, Asks N h v c k x t o r X

def plus (N h v : ℕ) (c : ℤ) (k x t : ℕ) (X : Cfg) : ℝ := 1 / 2 + 5 / 4 * dec pcSwap N h v c k x t X
def Ans (N h v : ℕ) (c : ℤ) (k x t : ℕ) (o : ℤ) (r : ℕ) (X : Cfg) : Prop :=
  if pcW r = 0 then plus N h v c k x t X = pcA r else Asks N h v c k x t o r X

def grow (l a b e : ℕ) (c : ℕ → ℕ) : ℕ → ℕ
  | 0 => a % 64 + 4294967296 * (a / 64 % 32)
  | j + 1 => if l < j then 0 else pcGrow (c j) ((if j < 13 then a else b) / 2 ^ ((4 * j + 11) % 63)) (2 ^ (2 * j + 5)) e

def slot (l s : ℕ) (o : ℤ) (z : P) : ℤ := if 2 * l + 1 < z.1 then 6 * (z.1 % 2) + z.2 - o + s - 1
  else 11 + 4 * (l - z.1 / 2) + 2 * (z.1 % 2) + if z.2 ≤ o then z.2 - o + 1 else z.1 + z.2 - o - 2 * l - 7
def bitAt (i : ℤ) : P := (i / 63, i % 63)

open scoped Classical
variable {N h v v' l sh y k x t u p d m r r' s n i : ℕ} {o c : ℤ} {X Y : Cfg} {w : ℕ → ℕ}

lemma Ok.gap (ok : Ok) : pcGap ≤ 8 := ok.2.2.2.1

lemma Holds.get (H : Holds l o w X) (le : l ≤ 20) (e : app (pcBits u p n l) w = m) (ne : m ≠ 32) :
    1 ≤ p ∧ ∀ i ≤ min n 4, m.testBit i = X (u, o + p + i) := by
  have pick (i) (h : i ≤ 20) : app (pcPick i) w = w i := by interval_cases i <;> rfl
  simp only [app, plain% pcBits.eq_def, pick _ ((l.sub_le _).trans le)] at e
  --> e : (if u ≤ 2 * l + 1 ∧ 1 ≤ p ∧ p + n ≤ 32 ∧ u + (p + n) ≤ 2 * l + 6 then (if u % 2 = 0 then w (l - u / 2) % 4294967296 else w (l - u / 2) / 4294967296) * (pcQ p % 4294967296) / 2147483648 % 32 else 32) = m
  obtain ⟨k, rfl⟩ := (ite_eq_iff.1 e).resolve_right (ne ·.2.symm)
  --> k : u ≤ 2 * l + 1 ∧ 1 ≤ p ∧ p + n ≤ 32 ∧ u + (p + n) ≤ 2 * l + 6
  --> ne : (if u % 2 = 0 then w (l - u / 2) % 4294967296 else w (l - u / 2) / 4294967296) * (pcQ p % 4294967296) / 2147483648 % 32 ≠ 32
  --> e : … = (if u % 2 = 0 then w (l - u / 2) % 4294967296 else w (l - u / 2) / 4294967296) * (pcQ p % 4294967296) / 2147483648 % 32
  --> ⊢ 1 ≤ p ∧ ∀ i ≤ min n 4, ((if u % 2 = 0 then w (l - u / 2) % 4294967296 else w (l - u / 2) / 4294967296) * (pcQ p % 4294967296) / 2147483648 % 32).testBit i = X (↑u, o + ↑p + ↑i)
  clear e ne
  refine ⟨k.2.1, fun i q => (Nat.testBit_mod_two_pow _ 5 i).trans ?_⟩
  --> i : ℕ;  q : i ≤ min n 4  ⊢ (decide (i < 5) && (… / 2147483648).testBit i) = X (↑u, o + ↑p + ↑i)
  rw [decide_eq_true (by omega), Bool.true_and, add_assoc]
  --> ⊢ … = X (↑u, o + (↑p + ↑i))
  exact H.bit (n := 31) (q := p + i) (by omega) (if_pos (by omega)) (by omega)

lemma Holds.top (H : Holds l o w X) (le : l ≤ 20) (a : v % 4 ≠ 0 ∧ u = pcLine v + 1) (e : app (pcTop u p d l v) w = m) (lt : m < 6) :
    (view pcSwap h v X).S (u, o + p) ∧ (view pcSwap h v X).w (u, o + p) d = m := by
  have hu : (u : ℤ) = pcLine v + 1 := mod_cast a.2
  unfold app pcTop at e
  extract_lets b q other f at e
  --> b q other : ℕ;  f : ℕ → ℕ → ℕ → ℕ → ℕ → ℕ
  simp only [view, roof, walls, eq_true hu, true_and]
  --> ⊢ (↑(line h v) < ↑u ∨ v % 4 = 3 ∧ X (↑u, o + ↑p) = true) ∧ 5 * (if v % 4 = if X (↑u, o + ↑p) = true then 3 else 2 then decide (v % 4 = 3) else if (pcSwap (look X (↑u, o + ↑p)) + d / 2) % 2 = 0 then X (↑u, o + ↑p) else X (nb (↑u, o + ↑p) 1)).toNat = m
  have six {p x} [Decidable p] (e : ite p 6 x = m) := (ite_eq_iff.1 e).resolve_left (lt.ne' ·.2)
  --> six : ∀ {p : Prop} {x : ℕ} [inst : Decidable p], (if p then 6 else x) = m → ¬p ∧ x = m
  have get {u p n} := @H.get (u := u) (p := p) (n := n) _ _ _ _ _ le rfl
  --> get : ∀ {u p n : ℕ}, app (pcBits u p n l) w ≠ 32 → 1 ≤ p ∧ ∀ i ≤ min n 4, (app (pcBits u p n l) w).testBit i = X (↑u, o + ↑p + ↑i)
  obtain ⟨s, g⟩ := six e
  --> s : ¬(b = 32 ∨ q = 32)
  obtain ⟨p1, hq⟩ := get (s ∘ .inr)
  --> p1 : 1 ≤ p - 1
  --> hq : ∀ i ≤ min 0 4, (app (pcBits (u + 1) (p - 1) 0 l) w).testBit i = X (↑(u + 1), o + ↑(p - 1) + ↑i)
  have hb : b % 2 = (X (u, o + p)).toNat := by
    simpa only [Nat.toNat_testBit, pow_zero, Nat.div_one, Nat.cast_zero, add_zero] using! congrArg Bool.toNat ((get (s ∘ .inl)).2 0 le_rfl)
  replace hq : q % 2 = (X (nb (u, o + p) 1)).toNat := by
    rw [← q.div_one, ← q.toNat_testBit 0, hq 0 le_rfl]
    --> ⊢ (X (↑(u + 1), o + ↑(p - 1) + ↑0)).toNat = (X (nb (↑u, o + ↑p) 1)).toNat
    exact congrArg (X · |>.toNat) (by clear * - p1; simp only [nb, Prod.ext_iff]; /-> ⊢ ↑(u + 1) = ↑u + 2 * (↑1 % 2) - 1 ∧ o + ↑(p - 1) + ↑0 = o + ↑p + ↑1 / 2 - ↑1 % 2 -/ omega)
  clear e
  obtain ⟨n, e⟩ | ⟨n, e⟩ := ite_eq_iff.1 g <;> clear g
  --> n : v % 4 = 3;  e : (if b % 2 = 1 then 5 else 6) = m
  · obtain ⟨g, rfl⟩ := (ite_eq_iff.1 e).resolve_right (lt.ne' ·.2)
    --> g : b % 2 = 1;  lt : 5 < 6
    --> six : ∀ {p : Prop} {x : ℕ} [inst : Decidable p], (if p then 6 else x) = 5 → ¬p ∧ x = 5
    --> e : (if b % 2 = 1 then 5 else 6) = 5
    --> ⊢ (↑(line h v) < ↑u ∨ v % 4 = 3 ∧ X (↑u, o + ↑p) = true) ∧ 5 * (if v % 4 = if X (↑u, o + ↑p) = true then 3 else 2 then decide (v % 4 = 3) else if (pcSwap (look X (↑u, o + ↑p)) + d / 2) % 2 = 0 then X (↑u, o + ↑p) else X (nb (↑u, o + ↑p) 1)).toNat = 5
    simp [n, Bool.toNat_eq_one.1 (hb.symm.trans g)]
  --> n : ¬v % 4 = 3
  refine ⟨.inl (by rw [line, if_neg (by omega)]; omega), ?_⟩
  --> ⊢ 5 * (if v % 4 = if X (↑u, o + ↑p) = true then 3 else 2 then decide (v % 4 = 3) else if (pcSwap (look X (↑u, o + ↑p)) + d / 2) % 2 = 0 then X (↑u, o + ↑p) else X (nb (↑u, o + ↑p) 1)).toNat = m
  suffices 5 * (if (pcSwap (look X (u, o + p)) + d / 2) % 2 = 0 then b % 2 else other) = m by
    --> this : (5 * if (pcSwap (look X (↑u, o + ↑p)) + d / 2) % 2 = 0 then b % 2 else other) = m
    simp only [← this, other, hb, hq]
    --> ⊢ … = 5 * if (pcSwap (look X (↑u, o + ↑p)) + d / 2) % 2 = 0 then (X (↑u, o + ↑p)).toNat else (X (nb (↑u, o + ↑p) 1)).toNat * if v % 4 = 2 then (X (↑u, o + ↑p)).toNat else 1
    clear * - n
    cases X (u, o + p) <;> split_ifs <;> simp_all
  obtain ⟨n, g⟩ | ⟨-, g⟩ := ite_eq_iff.1 e
  --> n : b % 2 = other;  g : 5 * other = m
  · rwa [n, ite_self]
  obtain ⟨s, rfl⟩ := six g
  simp only [not_or] at s
  have r {u p n} (e) (k : n ≤ 4) : app (pcBits u p n l) w % 2 ^ (n + 1) = row X u (o + p) (n + 1) :=
    (Nat.ofBits_testBit ..).symm.trans (congrArg _ (funext fun i => (get e).2 i (le_min i.is_le (i.is_le.trans k))))
  have t {u p} (e) := And.intro (congrArg Bool.toNat ((@get u p 2 e).2 0 (by decide))) (congrArg Bool.toNat ((get e).2 2 le_rfl))
  --> t : ∀ {u p : ℕ}, app (pcBits u p 2 l) w ≠ 32 → ((app (pcBits u p 2 l) w).testBit 0).toNat = (X (↑u, o + ↑p + ↑0)).toNat ∧ ((app (pcBits u p 2 l) w).testBit 2).toNat = (X (↑u, o + ↑p + ↑2)).toNat
  --> ⊢ (long)
  replace r := And.intro (r s.1 (by decide)) (And.intro (r s.2.1 le_rfl) (r s.2.2.1 (by decide)))
  --> r : app (pcBits (u - 3) p 3 l) w % 2 ^ (3 + 1) = row X (↑(u - 3)) (o + ↑p) (3 + 1) ∧ app (pcBits (u - 2) (p - 1) 4 l) w % 2 ^ (4 + 1) = row X (↑(u - 2)) (o + ↑(p - 1)) (4 + 1) ∧ app (pcBits (u - 1) (p - 1) 3 l) w % 2 ^ (3 + 1) = row X (↑(u - 1)) (o + ↑(p - 1)) (3 + 1)
  --> ⊢ (long)
  simp only [Nat.toNat_testBit, Nat.reducePow, Nat.reduceAdd, Nat.div_one, app] at t r
  have p2 := (Nat.lt_of_sub_pos (get s.2.2.2.2).1).le
  --> p2 : 2 ≤ p  ⊢ (long)
  have u3 : 3 ≤ u := by rw [a.2, pcLine]; clear * -; /-> ⊢ 3 ≤ 2 * pcLegs + 2 + v / 4 + 1 -/ omega
  simp only [r, t s.2.2.2.1, t s.2.2.2.2, look, pair, nb]
  clear * - p2 u3
  push_cast (disch := omega)
  simp only [sub_eq_add_neg, add_assoc, Int.reduceAdd, Int.reduceNeg, add_zero]

lemma St.wall (S : St N l o sh y c k x t) (H : Holds l o w X) (cv : v' = v ∨ v' % 4 = 0 ∧ v' ≤ v) (lp : p ≤ 33) (ld : d < 4) (lt : m < 6)
    (e : app (pcWall u p d l v' y sh) w = m) :
    (sys N X (view pcSwap h v X) (bot c k x t X)).S (u, o + p) ∧ (sys N X (view pcSwap h v X) (bot c k x t X)).w (u, o + p) d = m := by
  obtain ⟨q, ⟨t5, lk⟩, kind, le, rfl, -, -, fit⟩ := S
  --> q : y / 2048 = k ∧ y / 8 % 256 = x ∧ y % 8 = t
  --> kind : k = 0 ∧ 1 ≤ x ∧ x ≤ 4 ∨ 2 ≤ k ∧ 2 ≤ x ∧ x ≤ 4 * k + 12;  t5 : t < 5;  lk : k < pcLegs
  --> le : l ≤ 20;  fit : 40 ≤ o + 2 * ↑l ∧ o + 100 ≤ ↑N
  --> ⊢ (sys N X (view pcSwap h v X) (bot (o + ↑sh) k x t X)).S (↑u, o + ↑p) ∧ (sys N X (view pcSwap h v X) (bot (o + ↑sh) k x t X)).w (↑u, o + ↑p) d = m
  unfold app pcWall at e
  extract_lets a f at e
  --> a f : ℕ
  obtain ⟨s, g⟩ | ⟨-, g⟩ := ite_eq_iff.1 e <;> clear e
  swap
  --> g : (if v' % 4 ≠ 0 ∧ u = pcLine v' + 1 then pcTop u p d l v' (w 0) (w 1) (w 2) (w 3) (w 4) (w 5) (w 6) (w 7) (w 8) (w 9) (w 10) (w 11) (w 12) (w 13) (w 14) (w 15) (w 16) (w 17) (w 18) (w 19) (w 20) else 6) = m
  · obtain ⟨a, e⟩ := (ite_eq_iff.1 g).resolve_right (lt.ne' ·.2)
    --> a : v' % 4 ≠ 0 ∧ u = pcLine v' + 1
    --> e : pcTop u p d l v' (w 0) (w 1) (w 2) (w 3) (w 4) (w 5) (w 6) (w 7) (w 8) (w 9) (w 10) (w 11) (w 12) (w 13) (w 14) (w 15) (w 16) (w 17) (w 18) (w 19) (w 20) = m
    obtain rfl := cv.resolve_right (a.1 ·.1)
    --> cv : v' = v' ∨ v' % 4 = 0 ∧ v' ≤ v'
    --> ⊢ (sys N X (view pcSwap h v' X) (bot (o + ↑sh) k x t X)).S (↑u, o + ↑p) ∧ (sys N X (view pcSwap h v' X) (bot (o + ↑sh) k x t X)).w (↑u, o + ↑p) d = m
    have b := H.top (h := h) le a e lt
    --> b : (view pcSwap h v' X).S (↑u, o + ↑p) ∧ (view pcSwap h v' X).w (↑u, o + ↑p) d = m
    exact ⟨.inl b.1, (if_pos b.1).trans b.2⟩
  --> s : pcHole u p (y / 2048) sh = 1
  --> g : (if f < 6 then f else pcFree (pcBits (a % 2) (a / 2) 0 l (w 0) (w 1) (w 2) (w 3) (w 4) (w 5) (w 6) (w 7) (w 8) (w 9) (w 10) (w 11) (w 12) (w 13) (w 14) (w 15) (w 16) (w 17) (w 18) (w 19) (w 20))) = m
  replace s : Hole (o + sh) k (u, o + p) := by rw [pcHole, ite_one, q.1] at s; clear * - s; dsimp only [Hole]; /-> s : u < 2 ∨ sh < p ∧ (u = 2 ∨ u ≤ 2 * k + 1 ∧ u + p ≤ 2 * k + 6 + sh)  ⊢ ↑u < 2 ∨ o + ↑sh < o + ↑p ∧ (↑u = 2 ∨ ↑u ≤ 2 * ↑k + 1 ∧ ↑u + (o + ↑p) ≤ 2 * ↑k + 6 + (o + ↑sh)) -/ omega
  refine ⟨.inr (.inr s), (s.wall lk (by clear * - fit le lp; dsimp only; omega)).trans ?_⟩
  --> ⊢ min 5 (forced (o + ↑sh) k x t X (col (↑u, o + ↑p) d)) = m
  have ha : (col (u, o + p) d - 2 * o).toNat = a := by simp only [a, col]; clear * -; /-> ⊢ (↑u + 2 * (o + ↑p) - ↑d / 2 - 2 * o).toNat = u + 2 * p - d / 2 -/ omega
  have hf : pcForced y (a - 2 * sh) = f := rfl
  have bit (n : ¬f < 6) : free X (col (u, o + p) d) = m := by
    rw [if_neg n] at g
    --> g : pcFree (pcBits (a % 2) (a / 2) 0 l (w 0) (w 1) (w 2) (w 3) (w 4) (w 5) (w 6) (w 7) (w 8) (w 9) (w 10) (w 11) (w 12) (w 13) (w 14) (w 15) (w 16) (w 17) (w 18) (w 19) (w 20)) = m
    obtain ⟨n, g⟩ := (ite_eq_iff.1 g).resolve_left (lt.ne' ·.2)
    --> n : ¬pcBits (a % 2) (a / 2) 0 l (w 0) (w 1) (w 2) (w 3) (w 4) (w 5) (w 6) (w 7) (w 8) (w 9) (w 10) (w 11) (w 12) (w 13) (w 14) (w 15) (w 16) (w 17) (w 18) (w 19) (w 20) = 32
    --> g : 5 * (pcBits (a % 2) (a / 2) 0 l (w 0) (w 1) (w 2) (w 3) (w 4) (w 5) (w 6) (w 7) (w 8) (w 9) (w 10) (w 11) (w 12) (w 13) (w 14) (w 15) (w 16) (w 17) (w 18) (w 19) (w 20) % 2) = m
    obtain ⟨p, e⟩ := H.get le rfl n
    --> lp : p✝ ≤ 33;  s : Hole (o + ↑sh) k (↑u, o + ↑p✝);  ha : (col (↑u, o + ↑p✝) d - 2 * o).toNat = a
    --> p : 1 ≤ a / 2
    --> e : ∀ i ≤ min 0 4, (app (pcBits (a % 2) (a / 2) 0 l) w).testBit i = X (↑(a % 2), o + ↑(a / 2) + ↑i)
    --> ⊢ free X (col (↑u, o + ↑p✝) d) = m
    replace e := congrArg Bool.toNat (e 0 le_rfl)
    --> e : ((app (pcBits (a % 2) (a / 2) 0 l) w).testBit 0).toNat = (X (↑(a % 2), o + ↑(a / 2) + ↑0)).toNat
    rw [Nat.toNat_testBit, pow_zero, Nat.div_one] at e
    --> e : app (pcBits (a % 2) (a / 2) 0 l) w % 2 = (X (↑(a % 2), o + ↑(a / 2) + ↑0)).toNat
    refine .trans (congrArg (5 * ·) (e.trans (congrArg (X · |>.toNat) ?_)).symm) g
    --> ⊢ (↑(a % 2), o + ↑(a / 2) + ↑0) = (col (↑u, o + ↑p✝) d % 2, col (↑u, o + ↑p✝) d / 2)
    clear * - p ha; rw [Prod.mk.injEq]; /-> ⊢ ↑(a % 2) = col (↑u, o + ↑p✝) d % 2 ∧ o + ↑(a / 2) + ↑0 = col (↑u, o + ↑p✝) d / 2 -/ omega
  replace g (n) := (if_pos n).symm.trans g
  --> g : f < 6 → f = m
  simp only [pcForced, ← Nat.div_eq_zero_iff_lt (show 0 < 2048 by decide), q] at hf
  --> hf : (if a - 2 * sh = x then min 5 t else if k = 0 then if (a - 2 * sh + 1) / 2 = (x + 1) / 2 then 5 * (pcSide % 2) else 6 else if a - 2 * sh < 2 ∨ 4 * k + 12 < a - 2 * sh then 6 else if a - 2 * sh < x then 5 else 0) = f
  replace kind : 1 ≤ x := by clear * - kind; omega
  clear_value a f
  clear * - ha hf bit g lt t5 kind
  generalize col (u, o + p) d = b at *
  --> b : ℤ;  ha : (b - 2 * o).toNat = a;  bit : ¬f < 6 → free X b = m
  --> ⊢ min 5 (forced (o + ↑sh) k x t X b) = m
  have e : (a - 2 * sh = x ↔ b = 2 * (o + sh) + x) ∧ ((a - 2 * sh + 1) / 2 = (x + 1) / 2 ↔ (b + 1) / 2 = o + sh + (x + 1) / 2) ∧
      (a - 2 * sh < 2 ↔ b < 2 * (o + sh) + 2) ∧ (4 * k + 12 < a - 2 * sh ↔ 2 * (o + sh) + 4 * k + 12 < b) ∧
      (a - 2 * sh < x ↔ b < 2 * (o + sh) + x) := by
    have : (a - 2 * sh : ℕ) = b - 2 * (o + sh) ∨ a - 2 * sh = 0 ∧ b ≤ 2 * (o + sh) := by clear * - ha; omega
    clear * - this kind
    generalize a - 2 * sh = a at *
    --> this : ↑a = b - 2 * (o + ↑sh) ∨ a = 0 ∧ b ≤ 2 * (o + ↑sh)
    --> ⊢ (a = x ↔ b = 2 * (o + ↑sh) + ↑x) ∧ ((a + 1) / 2 = (x + 1) / 2 ↔ …) ∧ (a < 2 ↔ b < 2 * (o + ↑sh) + 2) ∧ (4 * k + 12 < a ↔ 2 * (o + ↑sh) + 4 * ↑k + 12 < b) ∧ (a < x ↔ b < 2 * (o + ↑sh) + ↑x)
    and_intros <;> omega
  simp only [e] at hf
  --> hf : (if b = 2 * (o + ↑sh) + ↑x then min 5 t else if k = 0 then if (b + 1) / 2 = o + ↑sh + (↑x + 1) / 2 then 5 * (pcSide % 2) else 6 else if b < 2 * (o + ↑sh) + 2 ∨ 2 * (o + ↑sh) + 4 * ↑k + 12 < b then 6 else if b < 2 * (o + ↑sh) + ↑x then 5 else 0) = f
  clear e ha
  unfold forced
  --> ⊢ min 5 (if b = 2 * (o + ↑sh) + ↑x then t else if k = 0 then if (b + 1) / 2 = o + ↑sh + (↑x + 1) / 2 then 5 * (pcSide % 2) else free X b else if b < 2 * (o + ↑sh) + 2 ∨ 2 * (o + ↑sh) + 4 * ↑k + 12 < b then free X b else if b < 2 * (o + ↑sh) + ↑x then 5 else 0) = m
  split_ifs at hf ⊢ <;> omega

lemma St.eval (S : St N l o sh y c k x t) (ok : Ok) (H : Holds l o w X) (A : Asks N h v c k x t o r X) (lv : v ≤ 64)
    (cv : v' = v ∨ v' % 4 = 0 ∧ v' ≤ v) (e : app (pcEval r n l v' y sh) w = r') :
    pcJ r + plus N h v c k x t X ∈ Set.Icc (pcA r' : ℝ) (pcA r' + pcW r') ∧ (pcW r' ≠ 0 → Asks N h v c k x t o r' X) := by
  obtain ⟨s, μ, C, d, a⟩ := A
  --> s : Bool;  μ : P → ℕ → ℕ;  C : Cert X (sys N X (view pcSwap h v X) (bot c k x t X)) s s μ
  --> d : dec pcSwap N h v c k x t X = 2 / 5 * Problem.sign s
  --> a : Le s (pcJ r + s.toNat) (μ (site o (pcE r / 4)) (pcE r % 4))
  have vis {z} (s : Shown l v' (y / 2048) sh o X z) : ¬(sys N X (view pcSwap h v X) (bot c k x t X)).S z := by
    obtain ⟨a, b, c⟩ := ite_one.1 s
    --> S : St N l o sh y c✝ k x t;  C : Cert X (sys N X (view pcSwap h v X) (bot c✝ k x t X)) s✝ s✝ μ
    --> d : dec pcSwap N h v c✝ k x t X = 2 / 5 * Problem.sign s✝;  a : pcKept z.1.toNat (z.2 - o).toNat l = 1
    --> b : pcHole z.1.toNat (z.2 - o).toNat (y / 2048) sh = 0
    --> c : z.1.toNat ≤ pcLine v' ∨ v' % 4 = 3 ∧ ((X z).toNat = 0 ∨ pcLine v' + 1 < z.1.toNat)
    --> ⊢ ¬(sys N X (view pcSwap h v X) (bot c✝ k x t X)).S z
    replace a := ite_one.1 a
    --> a : z.1.toNat ≤ 2 * l + 1 ∧ 1 ≤ (z.2 - o).toNat ∧ (z.2 - o).toNat ≤ 32 ∧ z.1.toNat + (z.2 - o).toNat ≤ 2 * l + 6
    replace b := mt (ite_eq_right_iff.1 (S.eq.1 ▸ b)) one_ne_zero
    --> b : ¬(z.1.toNat < 2 ∨ sh < (z.2 - o).toNat ∧ (z.1.toNat = 2 ∨ z.1.toNat ≤ 2 * k + 1 ∧ z.1.toNat + (z.2 - o).toNat ≤ 2 * k + 6 + sh))
    have f := S.fit
    --> f : l ≤ 20 ∧ c✝ = o + ↑sh ∧ 4 ≤ sh + 2 * k ∧ sh + 2 * k ≤ 2 * l ∧ 40 ≤ o + 2 * ↑l ∧ o + 100 ≤ ↑N
    refine not_or_intro ?_ (not_or_intro (by clear * - a f; dsimp only [ends, walls]; omega) (mt (fun (s : Hole ..) => ?_) b))
    --> ⊢ ¬(view pcSwap h v X).S z
    · rw [Bool.toNat_eq_zero] at c
      --> c : z.1.toNat ≤ pcLine v' ∨ v' % 4 = 3 ∧ (X z = false ∨ pcLine v' + 1 < z.1.toNat)
      have m : z.1 ≤ 41 := by have a := a.1; have f := f.1; clear * - a f; /-> c : ℤ;  a : z.1.toNat ≤ 2 * l + 1;  f : l ≤ 20 -/ omega
      clear * - c cv lv m
      rintro (n | ⟨a, n, e⟩)
      --> n : ↑(line h v) < z.1  ⊢ False
      · replace c := c.imp_right And.left
        --> c : z.1.toNat ≤ pcLine v' ∨ v' % 4 = 3
        unfold line pcLine at *; /-> n : ↑(if v % 4 % 3 = 0 then 2 * pcLegs + 50 + h else 2 * pcLegs + 2 + v / 4) < z.1;  c : z.1.toNat ≤ 2 * pcLegs + 2 + v' / 4 ∨ v' % 4 = 3 -/ split_ifs at n <;> omega
      --> a : v % 4 = 3;  n : z.1 = ↑(pcLine v) + 1;  e : X z = true  ⊢ False
      simp only [e, pcLine, Bool.true_eq_false, false_or] at c n; /-> n : z.1 = ↑(2 * pcLegs + 2 + v / 4) + 1;  c : z.1.toNat ≤ 2 * pcLegs + 2 + v' / 4 ∨ v' % 4 = 3 ∧ 2 * pcLegs + 2 + v' / 4 + 1 < z.1.toNat -/ omega
    --> C : Cert X (sys N X (view pcSwap h v X) (bot c✝ k x t X)) s✝¹ s✝¹ μ
    --> d : dec pcSwap N h v c✝ k x t X = 2 / 5 * Problem.sign s✝¹
    --> a✝ : Le s✝¹ (pcJ r + s✝¹.toNat) (μ (site o (pcE r / 4)) (pcE r % 4));  s : Hole c✝ k z
    --> ⊢ z.1.toNat < 2 ∨ sh < (z.2 - o).toNat ∧ (z.1.toNat = 2 ∨ z.1.toNat ≤ 2 * k + 1 ∧ z.1.toNat + (z.2 - o).toNat ≤ 2 * k + 6 + sh)
    have := f.2.1
    --> this : c✝ = o + ↑sh
    clear * - s this; unfold Hole at s; /-> c : ℤ;  s : z.1 < 2 ∨ c < z.2 ∧ (z.1 = 2 ∨ z.1 ≤ 2 * ↑k + 1 ∧ z.1 + z.2 ≤ 2 * ↑k + 6 + c);  this : c = o + ↑sh -/ omega
  obtain ⟨p, q⟩ := Ctx.eval (Γ := ⟨l, v', y, sh, w, o, X, _, s, μ, C, H, S.fit.1, vis, fun _ _ a _ b _ => S.wall H cv a b,
    fun h p b q => by have := ok.2.2.2.2.2; clear * - this p q; interval_cases h <;> interval_cases b <;> omega⟩) a e
  refine ⟨?_, fun n => ⟨s, μ, C, d, q n⟩⟩
  --> ⊢ ↑(pcJ r) + plus N h v c k x t X ∈ Set.Icc (↑(pcA r')) (↑(pcA r') + ↑(pcW r'))
  rw [plus, d, sign_eq, show _ + (_ + 5 / 4 * _) = (pcJ r + s.toNat : ℝ) by ring]
  --> ⊢ ↑(pcJ r) + ↑s.toNat ∈ Set.Icc (↑(pcA r')) (↑(pcA r') + ↑(pcW r'))
  exact ⟨mod_cast p.1, mod_cast p.2⟩

lemma St.step (S : St N l o sh y c k x t) (ok : Ok) (H : Holds l o w X) (A : Ask N h c k x t o r X) (e : app (pcEval r 0 l 0 y sh) w = r') :
    (pcW r' = 0 → F pcSwap N h c k x t X ≤ 0) ∧ (pcW r' ≠ 0 → Ask N h c k x t o r' X) := by
  have a {v} (l) := S.eval (v := v) ok H (A.2 v l) l (.inr ⟨rfl, v.zero_le⟩) e
  --> a : ∀ {v : ℕ}, v ≤ 64 → ↑(pcJ r) + plus N h v c k x t X ∈ Set.Icc (↑(pcA r')) (↑(pcA r') + ↑(pcW r')) ∧ (pcW r' ≠ 0 → Asks N h v c k x t o r' X)
  refine ⟨fun n => sum_nonpos fun i m => ?_, fun n => ⟨n, fun v l => (a l).2 n⟩⟩
  --> n : pcW r' = 0;  i : ℕ;  m : i ∈ range (2 * pcGap)
  --> ⊢ 5 / 4 * (dec pcSwap N h (if k = 0 then 64 else 4 * i + 3) c k x t X - dec pcSwap N h (4 * i + if k = 0 then 1 else 2) c k x t X) - late pcSwap N h i c k x t X ≤ 0
  have := ok.gap; have := mem_range.1 m
  --> this✝ : pcGap ≤ 8;  this : i < 2 * pcGap
  simp only [n, Nat.cast_zero, plus] at a
  --> a : ∀ {v : ℕ}, v ≤ 64 → ↑(pcJ r) + (1 / 2 + 5 / 4 * dec pcSwap N h v c k x t X) ∈ Set.Icc (↑(pcA r')) (↑(pcA r') + 0) ∧ (0 ≠ 0 → Asks N h v c k x t o r' X)
  linarith only [(@a (if k = 0 then 64 else 4 * i + 3) (by split_ifs <;> omega)).1.2,
    (@a (4 * i + if k = 0 then 1 else 2) (by split_ifs <;> omega)).1.1, S.late_pos h X (i := i) (by omega)]

lemma hint_spec (r n : ℕ) : pcW (r + 33554432 * n) = pcW r ∧ pcJ (r + 33554432 * n) = pcJ r := by
  have a (m) (h : m * 16 ∣ 33554432) : (r + 33554432 * n) / m % 16 = r / m % 16 := by
    obtain ⟨k, e⟩ := h.mul_right n
    --> k : ℕ;  e : 33554432 * n = m * 16 * k
    simp only [← Nat.mod_mul_right_div_self, e, Nat.add_mul_mod_self_left]
  simp only [pcW, pcJ, a, Nat.reduceMul, Nat.reduceDvd, and_self]

lemma St.start (S : St N l o sh y c k x t) (h : ℕ) (X : Cfg) : Ask N h c k x t o (pcStart y sh) X := by
  obtain ⟨z, d, e, A⟩ := S.anchor (sw := pcSwap) (h := h) (X := X)
  --> z d : ℕ;  e : pcStart y sh = pcOwn z d (15 - t) (16 - t) 0
  --> A : ∀ (v : ℕ), Anchor X (sys N X (view pcSwap h v X) (bot c k x t X)) (dec pcSwap N h v c k x t X) (↑(z % 64), o + ↑(z / 64)) (d % 4) (4 - t)
  obtain ⟨r, n, e, l, m, p, q⟩ : ∃ r n, pcStart y sh = r + 33554432 * (n + 4194304 * (d % 4 + 4 * z)) ∧ n < 4194304 ∧ r < 33554432 ∧
      pcW r ≠ 0 ∧ pcJ r = 4 - t := by
    refine ⟨pcMk 11 2386080 (15 - t) (16 - t) 0 0, _, ?_, (pcTouch z 0).mod_lt (by decide), ?_⟩
    --> ⊢ pcStart y sh = pcMk 11 2386080 (15 - t) (16 - t) 0 0 + 33554432 * (pcTouch z 0 % 4194304 + 4194304 * (d % 4 + 4 * z))
    · rw [e, plain% pcOwn.eq_def, pcMk, pcMk, Nat.zero_mod]; ring
    --> ⊢ pcMk 11 2386080 (15 - t) (16 - t) 0 0 < 33554432 ∧ pcW (pcMk 11 2386080 (15 - t) (16 - t) 0 0) ≠ 0 ∧ pcJ (pcMk 11 2386080 (15 - t) (16 - t) 0 0) = 4 - t
    have := S.lt.1
    --> this : t < 5
    clear * - this; revert t; /-> ⊢ ∀ {t : ℕ}, t < 5 → … -/ decide
  simp only [Ask, Asks, e, hint_spec, q, pcE, div_cons, mod_cons, l, m, mod4, Nat.reduceDiv, Nat.reduceDvd, Nat.div_one]
  --> ⊢ pcW r ≠ 0 ∧ ∀ v ≤ 64, Anchor X (sys N X (view pcSwap h v X) (bot c k x t X)) (dec pcSwap N h v c k x t X) (site o z) (d % 4) (4 - t)
  exact ⟨p, fun v _ => A v⟩

lemma St.bit (S : St N l o sh y c k x t) (h v : ℕ) (X : Cfg) : ∃ b : Bool, plus N h v c k x t X = b.toNat := by
  obtain ⟨_, _, -, A⟩ := S.anchor (sw := pcSwap) (h := h) (X := X)
  --> A : ∀ (v : ℕ), Anchor X (sys N X (view pcSwap h v X) (bot c k x t X)) (dec pcSwap N h v c k x t X) (↑(w✝¹ % 64), o + ↑(w✝¹ / 64)) (w✝ % 4) (4 - t)
  obtain ⟨s, _, -, e, -⟩ := A v
  --> A : ∀ (v : ℕ), Anchor X … (dec pcSwap N h v c k x t X) (↑(w✝² % 64), o + ↑(w✝² / 64)) (w✝¹ % 4) (4 - t)
  --> s : Bool;  w✝ : P → ℕ → ℕ;  e : dec pcSwap N h v c k x t X = 2 / 5 * Problem.sign s
  exact ⟨s, by rw [plus, e, sign_eq]; /-> ⊢ 1 / 2 + 5 / 4 * (2 / 5 * (2 * ↑s.toNat - 1)) = ↑s.toNat -/ ring⟩

lemma St.ask (S : St N l o sh y c k x t) (ok : Ok) (H : Holds l o w X) (A : Ans N h v c k x t o r X) (lv : v ≤ 64) (cv : v' = v ∨ v' % 4 = 0 ∧ v' ≤ v) :
    Ans N h v c k x t o (if pcW r = 0 then r else app (pcAsk r n l v' y sh) w) X := by
  refine iteInduction (motive := (Ans N h v c k x t o · X)) (fun _ => A) fun n => ?_
  --> n : ¬pcW r = 0  ⊢ Ans N h v c k x t o (app (pcAsk r n✝ l v' y sh) w) X
  rw [Ans, if_neg n] at A
  --> A : Asks N h v c k x t o r X
  obtain ⟨p, q⟩ := S.eval ok H A lv cv rfl
  --> p : ↑(pcJ r) + plus N h v c k x t X ∈ Set.Icc (↑(pcA (app (pcEval r ?m.75 l v' y sh) w))) (↑(pcA (app (pcEval r ?m.75 l v' y sh) w)) + ↑(pcW (app (pcEval r ?m.75 l v' y sh) w)))
  --> q : pcW (app (pcEval r ?m.75 l v' y sh) w) ≠ 0 → Asks N h v c k x t o (app (pcEval r ?m.75 l v' y sh) w) X
  refine iteInduction (motive := (Ans N h v c k x t o · X)) (fun n => (if_neg n).mpr (q n)) fun n => ?_
  --> p : ↑(pcJ r) + plus N h v c k x t X ∈ Set.Icc (↑(pcA (app (pcEval r n✝¹ l v' y sh) w))) (↑(pcA (app (pcEval r n✝¹ l v' y sh) w)) + ↑(pcW (app (pcEval r n✝¹ l v' y sh) w)))
  --> q : pcW (app (pcEval r n✝¹ l v' y sh) w) ≠ 0 → Asks N h v c k x t o (app (pcEval r n✝¹ l v' y sh) w) X
  --> n : ¬pcW (pcEval r n✝¹ l v' y sh (w 0) (w 1) (w 2) (w 3) (w 4) (w 5) (w 6) (w 7) (w 8) (w 9) (w 10) (w 11) (w 12) (w 13) (w 14) (w 15) (w 16) (w 17) (w 18) (w 19) (w 20)) ≠ 0
  --> ⊢ Ans N h v c k x t o (pcA (pcEval r n✝¹ l v' y sh (w 0) (w 1) (w 2) (w 3) (w 4) (w 5) (w 6) (w 7) (w 8) (w 9) (w 10) (w 11) (w 12) (w 13) (w 14) (w 15) (w 16) (w 17) (w 18) (w 19) (w 20)) - pcJ r) X
  obtain ⟨b, e⟩ := S.bit h v X
  --> b : Bool;  e : plus N h v c k x t X = ↑b.toNat
  rw [not_not.1 n, Nat.cast_zero, add_zero, Set.Icc_self, e, ← Nat.cast_add] at p
  --> p : ↑(pcJ r + b.toNat) ∈ {↑(pcA (app (pcEval r n✝¹ l v' y sh) w))}
  rw [← show _ = pcA (pcEval ..) from Nat.cast_injective p, Nat.add_sub_cancel_left]
  --> ⊢ Ans N h v c k x t o b.toNat X
  cases b <;> exact e

lemma St.may (S : St N l o sh y c k x t) (A : Ans N h v c k x t o r X) : plus N h v c k x t X ≤ pcMay r 1 ∧ 1 - plus N h v c k x t X ≤ pcMay r 0 := by
  obtain ⟨b, e⟩ := S.bit h v X
  --> b : Bool;  e : plus N h v c k x t X = ↑b.toNat
  have : pcMay r b.toNat = 1 := if_pos (not_or_of_imp fun n => Nat.cast_injective (((if_pos n).mp A).symm.trans e))
  revert this; /-> ⊢ pcMay r b.toNat = 1 → plus N h v c k x t X ≤ ↑(pcMay r 1) ∧ 1 - plus N h v c k x t X ≤ ↑(pcMay r 0) -/ cases b <;> simp +contextual [e]

lemma St.sure (S : St N l o sh y c k x t) (ok : Ok) (H : Holds l o w X) (lt : i < 16) (A : ∀ v ≤ 64, Ans N h v c k x t o r X)
    (e : app (pcSure n r l i y sh) w = 1) : eff pcSwap N h i X (bot c k x t X) + 1 ≤ eff pcSwap N h i X (bot c k x (t + 1) X) := by
  induction n using Nat.strong_induction_on generalizing r with | _ n ih =>
  --> ih : ∀ m < n, ∀ {r : ℕ}, (∀ v ≤ 64, Ans N h v c k x t o r X) → app (pcSure m r l i y sh) w = 1 → eff pcSwap N h i X (bot c k x t X) + 1 ≤ eff pcSwap N h i X (bot c k x (t + 1) X)
  unfold app pcSure at e
  obtain ⟨q, e⟩ := (ite_eq_iff.1 e).resolve_left (zero_ne_one ·.2)
  --> q : ¬pcW r = 0
  replace A {v'} (v l cv) := S.ask (n := n) (v' := v') ok H (A v l) l cv
  --> A : ∀ {v' : ℕ}, ∀ v ≤ 64, v' = v ∨ v' % 4 = 0 ∧ v' ≤ v → Ans N h v c k x t o (if pcW r = 0 then r else app (pcAsk r n l v' y sh) w) X
  simp only [q, if_false] at A
  --> A : ∀ {v' : ℕ}, ∀ v ≤ 64, v' = v ∨ v' % 4 = 0 ∧ v' ≤ v → Ans N h v c k x t o (app (pcAsk r n l v' y sh) w) X
  obtain ⟨-, e⟩ | ⟨q, e⟩ := ite_eq_iff.1 e
  swap; /-> q : ¬n = 0;  e : pcSure (n - 1) ((fun w_1 => pcAsk r n l w_1 y sh (w 0) (w 1) (w 2) (w 3) (w 4) (w 5) (w 6) (w 7) (w 8) (w 9) (w 10) (w 11) (w 12) (w 13) (w 14) (w 15) (w 16) (w 17) (w 18) (w 19) (w 20)) 0) l i y sh (w 0) (w 1) (w 2) (w 3) (w 4) (w 5) (w 6) (w 7) (w 8) (w 9) (w 10) (w 11) (w 12) (w 13) (w 14) (w 15) (w 16) (w 17) (w 18) (w 19) (w 20) = 1 -/ exact ih _ (Nat.sub_one_lt q) (fun v l => A v l (.inr ⟨Nat.zero_mod _, v.zero_le⟩)) e
  --> e : (if pcMay ((fun w_1 => pcAsk r n l w_1 y sh (w 0) (w 1) (w 2) (w 3) (w 4) (w 5) (w 6) (w 7) (w 8) (w 9) (w 10) (w 11) (w 12) (w 13) (w 14) (w 15) (w 16) (w 17) (w 18) (w 19) (w 20)) (4 * i + 3)) 0 = 0 ∧ pcMay ((fun w_1 => pcAsk r n l w_1 y sh (w 0) (w 1) (w 2) (w 3) (w 4) (w 5) (w 6) (w 7) (w 8) (w 9) (w 10) (w 11) (w 12) (w 13) (w 14) (w 15) (w 16) (w 17) (w 18) (w 19) (w 20)) (4 * i + 2)) 1 = 0 then 1 else 0) = 1
  have B (j) (l : j < 4) := S.may (A (4 * i + j) (by clear * - l lt; omega) (.inl rfl))
  --> B : ∀ j < 4, plus N h (4 * i + j) c k x t X ≤ ↑(pcMay (app (pcAsk r n l (4 * i + j) y sh) w) 1) ∧ 1 - plus N h (4 * i + j) c k x t X ≤ ↑(pcMay (app (pcAsk r n l (4 * i + j) y sh) w) 0)
  have a := (B 3 (by decide)).2.trans_eq (Nat.cast_eq_zero.2 (ite_one.1 e).1)
  --> a : 1 - plus N h (4 * i + 3) c k x t X ≤ 0
  have b := (B 2 (by decide)).1.trans_eq (Nat.cast_eq_zero.2 (ite_one.1 e).2)
  --> b : plus N h (4 * i + 2) c k x t X ≤ 0
  unfold plus dec at a b; unfold eff; linarith only [a, b]

lemma St.late (S : St N l o sh y c k x t) (ok : Ok) (H : Holds l o w X) (h : ℕ) (lt : i < 16) (e : app (pcLate n l i y sh) w = 1) :
    k ≠ 0 ∧ eff pcSwap N h i X (bot c k 2 0 X) + 1 ≤ eff pcSwap N h i X (bot c k x t X) := by
  induction n using Nat.strong_induction_on generalizing y x t with | _ n ih =>
  --> ih : ∀ m < n, ∀ {y x t : ℕ}, St N l o sh y c k x t → app (pcLate m l i y sh) w = 1 → k ≠ 0 ∧ eff pcSwap N h i X (bot c k 2 0 X) + 1 ≤ eff pcSwap N h i X (bot c k x t X)
  unfold app pcLate at e
  extract_lets z at e
  --> z : ℕ
  obtain ⟨q, e⟩ := (ite_eq_iff.1 e).resolve_left (zero_ne_one ·.2)
  --> q : ¬(n = 0 ∨ y < 2048 ∨ y % 2048 ≤ 16)
  --> e : (if pcSure (pcLegs - 1 - y / 2048) (pcStart z sh) l i z sh (w 0) (w 1) (w 2) (w 3) (w 4) (w 5) (w 6) (w 7) (w 8) (w 9) (w 10) (w 11) (w 12) (w 13) (w 14) (w 15) (w 16) (w 17) (w 18) (w 19) (w 20) = 1 then 1 else pcLate (n - 1) l i z sh (w 0) (w 1) (w 2) (w 3) (w 4) (w 5) (w 6) (w 7) (w 8) (w 9) (w 10) (w 11) (w 12) (w 13) (w 14) (w 15) (w 16) (w 17) (w 18) (w 19) (w 20)) = 1
  obtain ⟨a, b, p, m⟩ : ∃ a b, (z / 2048 = k ∧ z / 8 % 256 = a ∧ z % 8 = b) ∧ b < 5 ∧ (2 ≤ k ∧ 2 ≤ a ∧ a ≤ 4 * k + 12) ∧
      x ≤ 4 * k + 12 ∧ t < 5 ∧ 5 * a + b < 5 * x + t := by
    obtain ⟨e, ⟨a, -⟩, b, -⟩ := S
    --> e : y / 2048 = k ∧ y / 8 % 256 = x ∧ y % 8 = t
    --> b : k = 0 ∧ 1 ≤ x ∧ x ≤ 4 ∨ 2 ≤ k ∧ 2 ≤ x ∧ x ≤ 4 * k + 12;  a : t < 5
    replace e : y = 2048 * k + 8 * x + t ∧ x < 256 := by clear * - e; omega
    replace q : 2 ≤ k ∧ 16 < 8 * x + t ∧ x ≤ 4 * k + 12 := by clear * - e a b q; omega
    have f : z = y - if t = 0 then 4 else 1 := by rw [show t = y % 8 by clear * - e a; omega]
    clear_value z; clear * - e a q f
    split_ifs at f; /-> h✝ : t = 0;  f : z = y - 4 -/ exacts [⟨x - 1, 4, by omega, by omega⟩, ⟨x, t - 1, by omega, by omega⟩]
  have T : St N l o sh z c k a b := ⟨p, ⟨m.1, S.lt.2⟩, .inr m.2.1, S.fit⟩
  have le {x t x' d} (e) := eff_le N h i X (@bot_le k x x' t d c X (.inr e)) ⟨lt, S.lt.2, S.lt.2⟩
  --> le : ∀ {x t x' d : ℕ}, k ≠ 0 ∧ 2 ≤ x ∧ 2 ≤ x' ∧ x ≤ 4 * k + 12 ∧ x' ≤ 4 * k + 12 ∧ t ≤ 5 ∧ d ≤ 5 ∧ 5 * x + t ≤ 5 * x' + d → eff pcSwap N h i X (bot c k x t X) ≤ eff pcSwap N h i X (bot c k x' d X)
  refine ⟨Nat.ne_zero_of_lt m.2.1.1, ?_⟩
  --> ⊢ eff pcSwap N h i X (bot c k 2 0 X) + 1 ≤ eff pcSwap N h i X (bot c k x t X)
  obtain ⟨e, -⟩ | ⟨-, e⟩ := ite_eq_iff.1 e
  --> e : pcSure (pcLegs - 1 - y / 2048) (pcStart z sh) l i z sh (w 0) (w 1) (w 2) (w 3) (w 4) (w 5) (w 6) (w 7) (w 8) (w 9) (w 10) (w 11) (w 12) (w 13) (w 14) (w 15) (w 16) (w 17) (w 18) (w 19) (w 20) = 1
  · have A := T.start h X
    --> A : Ask N h c k a b o (pcStart z sh) X
    refine (add_le_add (le ?_) le_rfl).trans ((T.sure ok H lt (fun v l => (if_neg A.1).mpr (A.2 v l)) e).trans (le ?_)) <;> clear * - m <;> omega
  --> e : pcLate (n - 1) l i z sh (w 0) (w 1) (w 2) (w 3) (w 4) (w 5) (w 6) (w 7) (w 8) (w 9) (w 10) (w 11) (w 12) (w 13) (w 14) (w 15) (w 16) (w 17) (w 18) (w 19) (w 20) = 1
  exact (ih _ (Nat.sub_one_lt (q ∘ .inl)) T e).2.trans (le (by clear * - m; /-> ⊢ k ≠ 0 ∧ 2 ≤ a ∧ 2 ≤ x ∧ a ≤ 4 * k + 12 ∧ x ≤ 4 * k + 12 ∧ b ≤ 5 ∧ t ≤ 5 ∧ 5 * a + b ≤ 5 * x + t -/ omega))

lemma St.unit (S : St N l o sh y c k x t) (h : ℕ) (X : Cfg) (u v : ℕ) : 5 / 4 * (dec pcSwap N h u c k x t X - dec pcSwap N h v c k x t X) ≤ 1 := by
  have b (v) : 0 ≤ plus N h v c k x t X ∧ plus N h v c k x t X ≤ 1 := by obtain ⟨_ | _, e⟩ := S.bit h v X <;> simp [e]
  unfold plus at b; /-> b : ∀ (v : ℕ), 0 ≤ 1 / 2 + 5 / 4 * dec pcSwap N h v c k x t X ∧ 1 / 2 + 5 / 4 * dec pcSwap N h v c k x t X ≤ 1 -/ linarith only [(b u).2, (b v).1]

/-- Whatever is in a cone, its effect is at most 1, and at most that of changing all of its edges from 0 to 5. -/
theorem St.range (S : St N l o sh y c k x t) (q : l < pcLegs) (gap : pcGap ≤ 8) (e : ∀ z, ¬Known l o z → X z = Y z) :
    F pcSwap N h c k x t X ≤ ∑ x ∈ range (4 * l + 11), ∑ t ∈ range 5, F pcSwap N h o l (x + 2) t Y := by
  have p : 2 ≤ l := by have := S.fit; /-> this : l ≤ 20 ∧ c = o + ↑sh ∧ 4 ≤ sh + 2 * k ∧ sh + 2 * k ≤ 2 * l ∧ 40 ≤ o + 2 * ↑l ∧ o + 100 ≤ ↑N -/ omega
  have n := Nat.ne_zero_of_lt p
  --> n : l ≠ 0
  simp only [F, sum_comm (t := Finset.range (2 * pcGap))]
  refine sum_le_sum fun i m => ?_
  --> i : ℕ;  m : i ∈ Finset.range (2 * pcGap)
  --> ⊢ 5 / 4 * (dec pcSwap N h (if k = 0 then 64 else 4 * i + 3) c k x t X - dec pcSwap N h (4 * i + if k = 0 then 1 else 2) c k x t X) - Perc.late pcSwap N h i c k x t X ≤ ∑ x ∈ Finset.range (4 * l + 11), ∑ x_1 ∈ Finset.range 5, (5 / 4 * (dec pcSwap N h (if l = 0 then 64 else 4 * i + 3) o l (x + 2) x_1 Y - dec pcSwap N h (4 * i + if l = 0 then 1 else 2) o l (x + 2) x_1 Y) - Perc.late pcSwap N h i o l (x + 2) x_1 Y)
  replace m : i < 16 := by rw [mem_range] at m; /-> m : i < 2 * pcGap -/ omega
  refine (sub_le_self _ (S.late_pos h X m)).trans ?_
  --> ⊢ 5 / 4 * (dec pcSwap N h (if k = 0 then 64 else 4 * i + 3) c k x t X - dec pcSwap N h (4 * i + if k = 0 then 1 else 2) c k x t X) ≤ ∑ x ∈ Finset.range (4 * l + 11), ∑ x_1 ∈ Finset.range 5, (5 / 4 * (dec pcSwap N h (if l = 0 then 64 else 4 * i + 3) o l (x + 2) x_1 Y - dec pcSwap N h (4 * i + if l = 0 then 1 else 2) o l (x + 2) x_1 Y) - Perc.late pcSwap N h i o l (x + 2) x_1 Y)
  simp only [sum_sub_distrib (f := fun _ => _ * _), ← mul_sum]
  --> ⊢ … ≤ 5 / 4 * ∑ i_1 ∈ Finset.range (4 * l + 11), ∑ i_2 ∈ Finset.range 5, (dec pcSwap N h (if l = 0 then 64 else 4 * i + 3) o l (i_1 + 2) i_2 Y - dec pcSwap N h (4 * i + if l = 0 then 1 else 2) o l (i_1 + 2) i_2 Y) - ∑ x ∈ Finset.range (4 * l + 11), ∑ x_1 ∈ Finset.range 5, …
  simp only [sum_sub_distrib]
  --> ⊢ … ≤ 5 / 4 * (∑ x ∈ Finset.range (4 * l + 11), ∑ x_1 ∈ Finset.range 5, dec pcSwap N h (if l = 0 then 64 else 4 * i + 3) o l (x + 2) x_1 Y - ∑ x ∈ Finset.range (4 * l + 11), ∑ x_1 ∈ Finset.range 5, dec pcSwap N h (4 * i + if l = 0 then 1 else 2) o l (x + 2) x_1 Y) - …
  simp only [dec, Perc.late, sum_dec _ le_rfl n]
  have a {v v'} (e) := MM_super N (@view_le pcSwap h v v' X e) (@bot_le k x x t _ c X (.inl ⟨rfl, rfl⟩)) S.lt.2 S.lt.2
  --> a : ∀ {v v' : ℕ}, v = v' ∨ v % 4 = 0 ∧ v' % 4 = 3 ∨ v % 4 = 2 ∧ (v' % 4 = 1 ∨ v' % 4 = 3) ∧ v' / 4 = v / 4 ∧ v ≤ 64 → MM N X (view pcSwap h v X) (floor c k (forced c k x (t + 1) X)) + MM N X (view pcSwap h v' X) (floor c k (forced c k x t X)) ≤ MM N X (view pcSwap h v X) (floor c k (forced c k x t X)) + MM N X (view pcSwap h v' X) (floor c k (forced c k x (t + 1) X))
  --> ⊢ (long)
  have b := And.intro (eff_le N h i X (S.between t X).1 ⟨m, q, S.lt.2⟩) (eff_le N h i X (S.between (t + 1) X).2 ⟨m, S.lt.2, q⟩)
  --> b : eff pcSwap N h i X (bot o l 2 0 X) ≤ eff pcSwap N h i X (bot c k x t X) ∧ eff pcSwap N h i X (bot c k x (t + 1) X) ≤ eff pcSwap N h i X (bot o l (4 * l + 12) 5 X)
  --> ⊢ (long)
  have u := S.unit h X (4 * i + 3) (4 * i + 2)
  --> u : 5 / 4 * (dec pcSwap N h (4 * i + 3) c k x t X - dec pcSwap N h (4 * i + 2) c k x t X) ≤ 1
  --> ⊢ (long)
  replace a := And.intro (@a (if k = 0 then 64 else 4 * i + 3) (4 * i + 3) (by split_ifs <;> omega))
    (@a (4 * i + 2) (4 * i + if k = 0 then 1 else 2) (by split_ifs <;> omega))
  simp only [excess, n, if_false, max_eq_right (lt_add_one (_ : ℝ)).le, eff, ← rim_eq p q e]
  simp only [dec, eff, bot] at b u ⊢
  --> u : 5 / 4 * (MM N X (view pcSwap h (4 * i + 3) X) (floor c k (forced c k x (t + 1) X)) - MM N X (view pcSwap h (4 * i + 3) X) (floor c k (forced c k x t X)) - (MM N X (view pcSwap h (4 * i + 2) X) (floor c k (forced c k x (t + 1) X)) - MM N X (view pcSwap h (4 * i + 2) X) (floor c k (forced c k x t X)))) ≤ 1
  --> ⊢ (long)
  rw [le_sub_comm, sub_le_iff_le_add]
  apply max_le <;> linarith only [a.1, a.2, b.1, b.2, u]

lemma move_spec (r s : ℕ) : pcW (r + 36028797018963968 * s) = pcW r ∧ pcA (r + 36028797018963968 * s) = pcA r ∧
    ∀ N h v c k x t o X, Asks N h v c k x t (o - s) (r + 36028797018963968 * s) X ↔ Asks N h v c k x t o r X := by
  have e := hint_spec r (1073741824 * s)
  --> e : pcW (r + 33554432 * (1073741824 * s)) = pcW r ∧ pcJ (r + 33554432 * (1073741824 * s)) = pcJ r
  simp only [← mul_assoc, Nat.reduceMul] at e
  --> e : pcW (r + 36028797018963968 * s) = pcW r ∧ pcJ (r + 36028797018963968 * s) = pcJ r
  have a : pcE (r + 36028797018963968 * s) = pcE r + 256 * s := by unfold pcE; /-> ⊢ (r + 36028797018963968 * s) / 140737488355328 = r / 140737488355328 + 256 * s -/ omega
  have b : (pcE r + 256 * s) % 4 = pcE r % 4 ∧ ∀ o, site (o - s) ((pcE r + 256 * s) / 4) = site o (pcE r / 4) :=
    ⟨by omega, fun _ => by simp only [site, Prod.ext_iff]; /-> x✝ : ℤ  ⊢ ↑((pcE r + 256 * s) / 4 % 64) = ↑(pcE r / 4 % 64) ∧ x✝ - ↑s + ↑((pcE r + 256 * s) / 4 / 64) = x✝ + ↑(pcE r / 4 / 64) -/ omega⟩
  exact ⟨e.1, by clear * -; unfold pcA; omega, by simp only [Asks, a, b, e, implies_true]⟩

lemma row_bits (a : m < 2 ^ n) (b : r < 2 ^ 2) (l : s ≤ 2) (i : ℕ) : (pcRow m r (2 ^ n) (max 1 (2 * s))).testBit i = (i < 32 &&
    if i < s then r.testBit (i + (2 - s)) else if i - s < n then m.testBit (i - s) else i - s - n < 2 - s && r.testBit (i - s - n)) := by
  obtain ⟨e, p, q, l⟩ : max 1 (2 * s) = 2 ^ s ∧ r * 2 ^ s / 4 = r / 2 ^ (2 - s) ∧ r * 2 ^ s % 4 = 2 ^ s * (r % 2 ^ (2 - s)) ∧
    r / 2 ^ (2 - s) < 2 ^ s := by revert r; revert s; /-> ⊢ ∀ {s : ℕ}, s ≤ 2 → ∀ {r : ℕ}, r < 2 ^ 2 → … -/ decide
  rw [← Nat.testBit_mod_two_pow, ← Nat.testBit_two_pow_mul_add _ a, Nat.testBit_add, ← Nat.testBit_two_pow_mul_add _ l,
    ← Nat.testBit_mod_two_pow, pcRow, e, p, q]
  --> ⊢ ((r / 2 ^ (2 - s) + 2 ^ s * m + 2 ^ n * (2 ^ s * (r % 2 ^ (2 - s)))) % 4294967296).testBit i = ((2 ^ s * (2 ^ n * (r % 2 ^ (2 - s)) + m) + r / 2 ^ (2 - s)) % 2 ^ 32).testBit i
  congr 2; /-> ⊢ r / 2 ^ (2 - s) + 2 ^ s * m + 2 ^ n * (2 ^ s * (r % 2 ^ (2 - s))) = … + r / 2 ^ (2 - s) -/ ring

lemma slot_inj (ls : s ≤ 2) (a b : P) (p : Known (l + 1) (o - s) a ∧ ¬Known l o a) (q : Known (l + 1) (o - s) b ∧ ¬Known l o b)
    (e : bitAt (slot l s o a) = bitAt (slot l s o b)) : a = b := by
  replace e : slot l s o a = slot l s o b := by simp only [bitAt, Prod.ext_iff] at e; /-> e : slot l s o a / 63 = slot l s o b / 63 ∧ slot l s o a % 63 = slot l s o b % 63 -/ omega
  simp only [Known, slot, Prod.ext_iff] at *
  --> p : (0 ≤ a.1 ∧ a.1 ≤ 2 * ↑(l + 1) + 1 ∧ o - ↑s < a.2 ∧ a.1 + a.2 ≤ 2 * ↑(l + 1) + 6 + (o - ↑s)) ∧ ¬(0 ≤ a.1 ∧ a.1 ≤ 2 * ↑l + 1 ∧ o < a.2 ∧ a.1 + a.2 ≤ 2 * ↑l + 6 + o)
  --> q : (0 ≤ b.1 ∧ b.1 ≤ 2 * ↑(l + 1) + 1 ∧ o - ↑s < b.2 ∧ b.1 + b.2 ≤ 2 * ↑(l + 1) + 6 + (o - ↑s)) ∧ ¬(0 ≤ b.1 ∧ b.1 ≤ 2 * ↑l + 1 ∧ o < b.2 ∧ b.1 + b.2 ≤ 2 * ↑l + 6 + o)
  --> e : (if 2 * ↑l + 1 < a.1 then 6 * (a.1 % 2) + a.2 - o + ↑s - 1 else 11 + 4 * (↑l - a.1 / 2) + 2 * (a.1 % 2) + if a.2 ≤ o then a.2 - o + 1 else a.1 + a.2 - o - 2 * ↑l - 7) = if 2 * ↑l + 1 < b.1 then 6 * (b.1 % 2) + b.2 - o + ↑s - 1 else 11 + 4 * (↑l - b.1 / 2) + 2 * (b.1 % 2) + if b.2 ≤ o then b.2 - o + 1 else b.1 + b.2 - o - 2 * ↑l - 7
  --> ⊢ a.1 = b.1 ∧ a.2 = b.2
  split_ifs at e <;> lia

lemma Holds.grow (H : Holds l o w X) (le : l ≤ 20) (ls : s ≤ 2) (B : Cfg) : Holds (l + 1) (o - s)
    (grow l (word 0 B) (if l < 13 then 0 else word 1 B) (max 1 (2 * s)) w) (mix (Known l o) X (B ∘ bitAt ∘ slot l s o)) := by
  intro u lu i
  --> u : ℕ;  lu : u ≤ 2 * (l + 1) + 1;  i : ℕ
  --> ⊢ (half u (Perc.grow l (word 0 B) (if l < 13 then 0 else word 1 B) (max 1 (2 * s)) w (l + 1 - u / 2))).testBit i = true ↔ i < 32 ∧ u + i < 2 * (l + 1) + 6 ∧ mix (Known l o) X (B ∘ bitAt ∘ slot l s o) (↑u, o - ↑s + ↑i + 1) = true
  have bit {r a : ℤ} {j : ℕ} (h : j < 63 ∧ a = 63 * r + j) : (word r B).testBit j = B (bitAt a) :=
    (word_bit r B h.1).trans (congrArg B (by rw [bitAt, Prod.mk.injEq]; /-> r a : ℤ;  j : ℕ;  h : j < 63 ∧ a = 63 * r + ↑j  ⊢ r = a / 63 ∧ ↑j = a % 63 -/ omega))
  have hf {a b} (l : a < 4294967296) : half u (a + 4294967296 * b) = if u % 2 = 0 then a else b := by
    rw [half, mod_cons l, div_cons l dvd_rfl, Nat.div_one]
  obtain top | low := lt_or_ge (2 * l + 1) u
  --> top : 2 * l + 1 < u
  · have e (a) : (if u % 2 = 0 then a % 64 else a / 64 % 32) = a / 2 ^ (6 * (u % 2)) % 2 ^ (6 - u % 2) := by
      rcases u.mod_two_eq_zero_or_one with e | e <;> simp [e]
    rw [show l + 1 - u / 2 = 0 by omega, Perc.grow, hf (by omega), e, Nat.testBit_mod_two_pow, Bool.and_eq_true, decide_eq_true_eq,
      ← and_assoc, show _ ∧ u + i < _ ↔ i < 6 - u % 2 by omega, mix, if_neg fun h => h.2.1.not_gt (Int.ofNat_lt.2 top)]
    --> ⊢ i < 6 - u % 2 ∧ (word 0 B / 2 ^ (6 * (u % 2))).testBit i = true ↔ i < 6 - u % 2 ∧ (B ∘ bitAt ∘ slot l s o) (↑u, o - ↑s + ↑i + 1) = true
    refine and_congr_right fun m => Eq.congr_left ((Nat.testBit_div_two_pow ..).trans (bit ?_))
    --> m : i < 6 - u % 2
    --> ⊢ i + 6 * (u % 2) < 63 ∧ slot l s o (↑u, o - ↑s + ↑i + 1) = 63 * 0 + ↑(i + 6 * (u % 2))
    rw [slot, if_pos (by exact Int.ofNat_lt.2 top)]; dsimp only; /-> ⊢ i + 6 * (u % 2) < 63 ∧ 6 * (↑u % 2) + (o - ↑s + ↑i + 1) - o + ↑s - 1 = 63 * 0 + ↑(i + 6 * (u % 2)) -/ omega
  --> low : u ≤ 2 * l + 1
  obtain ⟨j, hj⟩ : ∃ j, l = j + u / 2 := Nat.exists_eq_add_of_le' (by omega)
  obtain ⟨n, hn⟩ : ∃ n, 2 * j + 6 = n + u % 2 := Nat.exists_eq_add_of_le' (by omega)
  have H := H u low
  --> H : ∀ (i : ℕ), (half u (w (l - u / 2))).testBit i = true ↔ i < 32 ∧ u + i < 2 * l + 6 ∧ X (↑u, o + ↑i + 1) = true
  rw [Nat.sub_eq_of_eq_add hj] at H
  --> H : ∀ (i : ℕ), (half u (w j)).testBit i = true ↔ i < 32 ∧ u + i < 2 * l + 6 ∧ X (↑u, o + ↑i + 1) = true
  have e (c r e) : half u (pcGrow c r (2 ^ (2 * j + 5)) e) = pcRow (half u c) (r / 2 ^ (2 * (u % 2)) % 2 ^ 2) (2 ^ n) e := by
    rw [plain% pcGrow.eq_def, hf (a := pcRow ..) (Nat.mod_lt _ (by decide)), ← pow_succ', ← Nat.sub_eq_of_eq_add hn]
    --> ⊢ (if u % 2 = 0 then pcRow (c % 4294967296) (r % 4) (2 ^ (2 * j + 5 + 1)) e else pcRow (c / 4294967296) (r / 4 % 4) (2 ^ (2 * j + 5)) e) = pcRow (half u c) (r / 2 ^ (2 * (u % 2)) % 2 ^ 2) (2 ^ (2 * j + 6 - u % 2)) e
    rcases u.mod_two_eq_zero_or_one with e | e <;> simp [half, e]
  rw [show l + 1 - u / 2 = j + 1 by omega, Perc.grow, if_neg (by omega), e,
    row_bits (Nat.lt_pow_two_of_testBit _ fun i m => Bool.eq_false_iff.2 fun h => ((H i).1 h).2.1.not_ge (by omega)) (Nat.mod_lt _ (by decide)) ls]
  --> ⊢ (decide (i < 32) && if i < s then ((if j < 13 then word 0 B else if l < 13 then 0 else word 1 B) / 2 ^ ((4 * j + 11) % 63) / 2 ^ (2 * (u % 2)) % 2 ^ 2).testBit (i + (2 - s)) else if i - s < n then (half u (w j)).testBit (i - s) else decide (i - s - n < 2 - s) && ((if j < 13 then word 0 B else if l < 13 then 0 else word 1 B) / 2 ^ ((4 * j + 11) % 63) / 2 ^ (2 * (u % 2)) % 2 ^ 2).testBit (i - s - n)) = true ↔ …
  generalize hr : _ % 2 ^ 2 = r
  --> r : ℕ
  --> hr : (if j < 13 then word 0 B else if l < 13 then 0 else word 1 B) / 2 ^ ((4 * j + 11) % 63) / 2 ^ (2 * (u % 2)) % 2 ^ 2 = r
  --> ⊢ (decide (i < 32) && if i < s then r.testBit (i + (2 - s)) else if i - s < n then (half u (w j)).testBit (i - s) else decide (i - s - n < 2 - s) && r.testBit (i - s - n)) = true ↔ …
  replace bit {m} (h : m < 2 ∧ (i + 2 = s + m ∨ i = s + n + m)) : r.testBit m = mix (Known l o) X (B ∘ bitAt ∘ slot l s o) (u, o - s + i + 1) := by
    rw [← hr, Nat.testBit_mod_two_pow, decide_eq_true h.1, Bool.true_and, ← Nat.testBit_add, ← Nat.testBit_add]
    --> ⊢ (if j < 13 then word 0 B else if l < 13 then 0 else word 1 B).testBit (m + 2 * (u % 2) + (4 * j + 11) % 63) = …
    clear hr
    have e : slot l s o (u, o - s + i + 1) = 11 + 4 * j + 2 * (u % 2) + m := by dsimp only [slot]; /-> ⊢ (if 2 * ↑l + 1 < ↑u then 6 * (↑u % 2) + (o - ↑s + ↑i + 1) - o + ↑s - 1 else 11 + 4 * (↑l - ↑u / 2) + 2 * (↑u % 2) + if o - ↑s + ↑i + 1 ≤ o then o - ↑s + ↑i + 1 - o + 1 else ↑u + (o - ↑s + ↑i + 1) - o - 2 * ↑l - 7) = 11 + 4 * ↑j + 2 * (↑u % 2) + ↑m -/ split_ifs <;> omega
    rw [mix, if_neg (c := Known ..) (by dsimp only [Known]; omega), comp_apply, comp_apply, e]
    --> ⊢ … = B (bitAt (11 + 4 * ↑j + 2 * (↑u % 2) + ↑m))
    replace h := h.1
    --> h : m < 2
    split_ifs; exacts [bit (by rw [Nat.mod_eq_of_lt (b := 63)] <;> omega), by omega,
      bit (by rw [Nat.mod_eq_sub_mod (b := 63), Nat.mod_eq_of_lt (b := 63)] <;> omega)]
  clear hr
  rw [Bool.and_eq_true, decide_eq_true_eq]
  --> ⊢ i < 32 ∧ (if i < s then r.testBit (i + (2 - s)) else …) = true ↔ …
  refine and_congr_right fun m => ?_
  --> m : i < 32
  --> ⊢ (if i < s then r.testBit (i + (2 - s)) else if i - s < n then (half u (w j)).testBit (i - s) else decide (i - s - n < 2 - s) && r.testBit (i - s - n)) = true ↔ u + i < 2 * (l + 1) + 6 ∧ mix (Known l o) X (B ∘ bitAt ∘ slot l s o) (↑u, o - ↑s + ↑i + 1) = true
  split_ifs
  --> h✝ : i < s  ⊢ r.testBit (i + (2 - s)) = true ↔ …
  · rw [bit (by omega), and_iff_right (by omega)]
  --> h✝¹ : ¬i < s;  h✝ : i - s < n  ⊢ (half u (w j)).testBit (i - s) = true ↔ …
  · rw [H, mix, if_pos (by dsimp only [Known]; omega), show o + (i - s : ℕ) = o - s + i by omega]
    --> ⊢ i - s < 32 ∧ u + (i - s) < 2 * l + 6 ∧ X (↑u, o - ↑s + ↑i + 1) = true ↔ u + i < 2 * (l + 1) + 6 ∧ X (↑u, o - ↑s + ↑i + 1) = true
    iterate 3 rw [and_iff_right (by omega)]
  --> h✝¹ : ¬i < s;  h✝ : ¬i - s < n  ⊢ (decide (i - s - n < 2 - s) && r.testBit (i - s - n)) = true ↔ …
  rw [Bool.and_eq_true, decide_eq_true_eq, show u + i < _ ↔ i - s - n < 2 - s by omega]
  --> ⊢ i - s - n < 2 - s ∧ r.testBit (i - s - n) = true ↔ i - s - n < 2 - s ∧ …
  exact and_congr_right fun m => Eq.congr_left (bit (by omega))

end
end Perc

end

section -- Perc.Test




/-! A tree has the risk `κ` if, whatever the cap on its gains, it is enough to charge `κ` for crossing it. -/
namespace Perc
noncomputable section
open Finset Function Numerics MeasureTheory Chance

def pos (x : ℕ) : ℕ := x / 4294967296
def neg (x : ℕ) : ℕ := x % 4294967296
def pay (κ : ℝ) (s x : ℕ) : ℝ := if s < pos x then s + κ else pos x - (min pcLoss (neg x) : ℕ)
def net (u _ x : ℕ) : ℝ := min (u * (2 * pcGap)) (pos x - neg x)

def Fits (k : ℕ) (m a b : ℝ) : Prop := 0 ≤ m ∧ 0 ≤ a ∧ a ≤ b ∧ ∀ q ≥ 0, (k + 1) * m + (b + pcLoss) * q ^ 2 ≤ b ∨ k * m ≤ (b - a) * (1 + q)

variable {k n u x y t : ℕ} {a b m κ e : ℝ} {T : Draw → ℕ}

lemma pos_add (x y : ℕ) : pos x + pos y ≤ pos (x + y) ∧ neg (x + y) ≤ neg x + neg y :=
  ⟨Nat.div_add_div_le_add_div .., (Nat.add_mod ..).trans_le (Nat.mod_le ..)⟩

lemma le_net (x y : ℕ) : (x - y : ℝ) ≤ pos (pcNet x y) - neg (pcNet x y) := by
  rw [sub_le_sub_iff, pos, neg, pcNet]; norm_cast; /-> ⊢ x + (4294967296 * (x - y) + (y - x)) % 4294967296 ≤ (4294967296 * (x - y) + (y - x)) / 4294967296 + y -/ omega

lemma Est.net (h : Est (net u) a T) (l : u * (2 * pcGap) ≤ k) : Est (pay k) a fun d => pcNet (pos (T d)) (neg (T d)) :=
  h.map (fun x => pcNet (pos x) (neg x)) fun _ _ => iteInduction (fun _ => min_le_of_left_le (mod_cast le_add_left l))
    fun _ => min_le_of_right_le (by grw [le_net, min_le_right])

lemma Est.split {T : ℕ → Draw → ℕ} (h : ∀ j, Est (Perc.net u) (u * a) (T j)) (k : ℕ) :
    Est (Perc.net (k * u)) ((k * u : ℕ) * a) fun d => ∑ j ∈ range k, T j d := by
  induction k with
  --> ⊢ Est (Perc.net (0 * u)) (↑(0 * u) * a) fun d => ∑ j ∈ range 0, T j d
  | zero => exact .const (x := 0) (by simp [Perc.net, pos, neg])
  | succ k ih =>
  --> ih : Est (Perc.net (k * u)) (↑(k * u) * a) fun d => ∑ j ∈ range k, T j d
  --> ⊢ Est (Perc.net ((k + 1) * u)) (↑((k + 1) * u) * a) fun d => ∑ j ∈ range (k + 1), T j d
  refine ⟨.sum (h · |>.1) _, fun s => ?_⟩
  --> s : ℕ
  --> ⊢ ↑((k + 1) * u) * a ≤ ∫ (d : Draw), Perc.net ((k + 1) * u) s ((fun d => ∑ j ∈ range (k + 1), T j d) d) ∂law
  grw [Nat.succ_mul, Nat.cast_add, add_mul, ih.2 s, (h k).2 s, ← integral_add (ih.1.map _).int ((h k).1.map _).int]
  --> ⊢ ∫ (a : Draw), Perc.net (k * u) s (∑ j ∈ range k, T j a) + Perc.net u s (T k a) ∂law ≤ ∫ (d : Draw), Perc.net (k * u + u) s … ∂law
  simp only [sum_range_succ]
  --> ⊢ … ≤ ∫ (d : Draw), Perc.net (k * u + u) s (∑ j ∈ range k, T j d + T k d) ∂law
  refine integral_mono (ih.1.map₂ (h k).1 (Perc.net _ s · + Perc.net _ s ·)).int ((ih.1.map₂ (h k).1 (· + ·)).map _).int fun d => le_min ?_ ?_
  --> d : Draw
  --> ⊢ Perc.net (k * u) s (∑ j ∈ range k, T j d) + Perc.net u s (T k d) ≤ ↑(k * u + u) * (2 * ↑pcGap)
  · exact (add_le_add (min_le_left ..) (min_le_left ..)).trans (by rw [Nat.cast_add, add_mul])
  --> d : Draw
  --> ⊢ Perc.net (k * u) s (∑ j ∈ range k, T j d) + Perc.net u s (T k d) ≤ ↑(pos (∑ j ∈ range k, T j d + T k d)) - ↑(neg (∑ j ∈ range k, T j d + T k d))
  refine (add_le_add (min_le_right ..) (min_le_right ..)).trans ?_
  --> ⊢ ↑(pos (∑ j ∈ range k, T j d)) - ↑(neg (∑ j ∈ range k, T j d)) + (↑(pos (T k d)) - ↑(neg (T k d))) ≤ …
  grw [← (pos_add ..).1, (pos_add ..).2, Nat.cast_add, Nat.cast_add, add_sub_add_comm]

lemma fits {e f : ℝ} (h : pcFits k u x y = 1) (p : 0 ≤ e) (r : 0 ≤ f) : Fits k (u + f) (x + e) (y + (e + (k + 1) * f)) := by
  obtain ⟨l, h⟩ := (ite_ne_right_iff.1 (h.trans_ne one_ne_zero)).1
  --> l : x < y;  h : (↑k + 1) * ↑u + (↑y + ↑pcLoss) * max 0 (↑k * ↑u / (↑y - ↑x) - 1) ^ 2 ≤ ↑y
  replace l := sub_pos.2 ((Nat.cast_lt (α := ℝ)).2 l)
  --> l : 0 < ↑y - ↑x
  have g : 0 ≤ (k + 1) * f := by positivity
  refine ⟨by positivity, by positivity, by linarith only [l, g], fun q s => ?_⟩
  --> q : ℝ;  s : q ≥ 0
  --> ⊢ (↑k + 1) * (↑u + f) + (↑y + (e + (↑k + 1) * f) + ↑pcLoss) * q ^ 2 ≤ ↑y + (e + (↑k + 1) * f) ∨ ↑k * (↑u + f) ≤ (↑y + (e + (↑k + 1) * f) - (↑x + e)) * (1 + q)
  have d := div_mul_cancel₀ (k * u : ℝ) l.ne'
  --> d : ↑k * ↑u / (↑y - ↑x) * (↑y - ↑x) = ↑k * ↑u
  generalize (k * u / _ : ℝ) = z at *
  --> z : ℝ;  h : (↑k + 1) * ↑u + (↑y + ↑pcLoss) * max 0 (z - 1) ^ 2 ≤ ↑y;  d : z * (↑y - ↑x) = ↑k * ↑u
  refine (le_total _ _).imp (fun (c : (k + 1) * f * q ≤ (y - x) * (z - 1 - q)) => ?_) fun c => by linarith only [c, d, r]
  --> c : (↑k + 1) * f * q ≤ (↑y - ↑x) * (z - 1 - q)
  --> ⊢ (↑k + 1) * (↑u + f) + (↑y + (e + (↑k + 1) * f) + ↑pcLoss) * q ^ 2 ≤ ↑y + (e + (↑k + 1) * f)
  have a := nonneg_of_mul_nonneg_right ((mul_nonneg g s).trans c) l
  --> a : 0 ≤ z - 1 - q
  rw [max_eq_right (s.trans (sub_nonneg.1 a))] at h
  --> h : (↑k + 1) * ↑u + (↑y + ↑pcLoss) * (z - 1) ^ 2 ≤ ↑y
  have b : (y + pcLoss) * q ^ 2 + (k + 1) * f * q ^ 2 + (k + 1) * u ≤ y := by
    linarith only [h, mul_le_mul_of_nonneg_right c s, show 0 ≤ (z - 1 - q) * ((y + pcLoss) * (z - 1 - q + q) + (x + pcLoss) * q) by positivity]
  have : q ^ 2 ≤ 1 := le_of_mul_le_mul_left (a := (y : ℝ))
    (by linarith only [b, show 0 ≤ (pcLoss + (k + 1) * f) * q ^ 2 + (k + 1) * u by positivity]) (l.trans_le (by simp))
  linarith only [b, mul_le_mul_of_nonneg_left this p]

/-- If crossings are rare, they come on average no earlier than halfway through the children. -/
theorem Est.sum (h : Est (pay κ) a T) (l : a ≤ m) (f : Fits k m κ b) : Est (pay b) ((k + 1) * a) fun d => ∑ j ∈ range (k + 1), T (part d j) := by
  obtain ⟨m0, k0, kb, f⟩ := f
  --> m0 : 0 ≤ m;  k0 : 0 ≤ κ;  kb : κ ≤ b
  --> f : ∀ q ≥ 0, (↑k + 1) * m + (b + ↑pcLoss) * q ^ 2 ≤ b ∨ ↑k * m ≤ (b - κ) * (1 + q)
  let S n d := ∑ j ∈ range n, T (part d j)
  have C (n) : Sim (S n) := .sum (fun j => h.1.comp (measurable_part j)) n
  refine ⟨C _, fun s => ?_⟩
  --> s : ℕ  ⊢ (↑k + 1) * a ≤ ∫ (d : Draw), pay b s ((fun d => ∑ j ∈ range (k + 1), T (part d j)) d) ∂law
  have add (i j) (f : ℕ → ℝ) : ∫ d, f (S (j + i) d) ∂law = ∫ d, ∫ e, f (S j d + S i e) ∂law ∂law := by
    rw [add_comm, int_parts i (fun p => f (∑ j ∈ range (i + j), T (p j))) ((C _).map f)]
    --> ⊢ ∫ (d : Draw), ∫ (e : Draw), f (∑ j ∈ range (i + j), T (mix (fun x => i ≤ x) (fun i_1 => part d (i_1 - i)) (part e) j)) ∂law ∂law = …
    simp only [sum_range_add, S, mix, Nat.le_add_right, if_true, Nat.add_sub_cancel_left]
    --> ⊢ ∫ (d : Draw), ∫ (e : Draw), f (∑ x ∈ range i, T (if i ≤ x then part d (x - i) else part e x) + ∑ x ∈ range j, T (part d x)) ∂law ∂law = ∫ (d : Draw), ∫ (e : Draw), f (∑ j ∈ range j, T (part d j) + ∑ j ∈ range i, T (part e j)) ∂law ∂law
    simp only [sum_range, (Fin.is_lt _).not_ge, if_false, add_comm]
  let z x : ℝ := if s < pos x then 0 else 1
  let Q n := ∫ d, z (S n d) ∂law
  have z0 (x) : 0 ≤ z x := ite_nonneg le_rfl zero_le_one
  have Q0 (n) : 0 ≤ Q n := integral_nonneg fun _ => z0 _
  have Q1 (n) : Q n ≤ 1 := ((C n).mono (g := 1) fun _ => ite_le_one zero_le_one le_rfl).trans (int_const 1).le
  have mul (i j) : Q (j + i) ≤ Q j * Q i := by
    simp only [Q, add i j z, ← integral_mul_const]
    --> ⊢ ∫ (d : Draw), ∫ (e : Draw), z (S j d + S i e) ∂law ∂law ≤ ∫ (a : Draw), z (S j a) * ∫ (d : Draw), z (S i d) ∂law ∂law
    simp only [← integral_const_mul]
    --> ⊢ … ≤ ∫ (a : Draw), ∫ (a_1 : Draw), z (S j a) * z (S i a_1) ∂law ∂law
    refine (C j).mono (f := fun x => ∫ e, z (x + S i e) ∂law) (g := fun x => ∫ e, z x * z (S i e) ∂law) fun d =>
      (C i).mono (f := fun y => z (_ + y)) (g := (_ * z ·)) fun e => iteInduction (motive := (· ≤ _)) (fun _ => mul_nonneg (z0 _) (z0 _)) fun n => ?_
    --> d e : Draw;  n : ¬s < pos (S j d + S i e)  ⊢ 1 ≤ z (S j d) * z (S i e)
    have := (pos_add (S j d) (S i e)).1
    --> this : pos (S j d) + pos (S i e) ≤ pos (S j d + S i e)
    dsimp only [z]; /-> ⊢ 1 ≤ (if s < pos (S j d) then 0 else 1) * if s < pos (S i e) then 0 else 1 -/ rw [if_neg (by omega), if_neg (by omega), one_mul]
  have lin (n) (c d) : ∫ x, pay κ s (S n x) + (c + d * z (S n x)) ∂law = ∫ x, pay κ s (S n x) ∂law + (c + d * Q n) := by
    rw [integral_add ((C n).map _).int ((C n).map (c + d * z ·)).int, ((C n).map z).line]
  have G (n) : a * (1 + ∑ i ∈ range n, Q (i + 1)) ≤ ∫ d, pay κ s (S (n + 1) d) ∂law := by
    replace h (s) : a ≤ ∫ d, pay κ s (S 1 d) ∂law := by simpa only [S, sum_range_one] using (h.comp (law_part 0)).2 s
    induction n with
    --> ⊢ a * (1 + ∑ i ∈ range 0, Q (i + 1)) ≤ ∫ (d : Draw), pay κ s (S (0 + 1) d) ∂law
    | zero => simpa using h s
    | succ n ih =>
    --> ih : a * (1 + ∑ i ∈ range n, Q (i + 1)) ≤ ∫ (d : Draw), pay κ s (S (n + 1) d) ∂law
    --> ⊢ a * (1 + ∑ i ∈ range (n + 1), Q (i + 1)) ≤ ∫ (d : Draw), pay κ s (S (n + 1 + 1) d) ∂law
    grw [sum_range_succ, ← add_assoc, mul_add, ih, ← zero_add (a * _), ← lin, add 1 (n + 1)]
    --> ⊢ ∫ (x : Draw), pay κ s (S (n + 1) x) + (0 + a * z (S (n + 1) x)) ∂law ≤ ∫ (d : Draw), ∫ (e : Draw), pay κ s (S (n + 1) d + S 1 e) ∂law ∂law
    refine (C _).mono (f := fun x => pay κ s x + (0 + a * z x)) (g := fun x => ∫ e, pay κ s (x + S 1 e) ∂law) fun d => ?_
    --> d : Draw
    --> ⊢ pay κ s (S (n + 1) d) + (0 + a * z (S (n + 1) d)) ≤ ∫ (e : Draw), pay κ s (S (n + 1) d + S 1 e) ∂law
    generalize S _ d = x
    --> x : ℕ  ⊢ pay κ s x + (0 + a * z x) ≤ ∫ (e : Draw), pay κ s (x + S 1 e) ∂law
    have := z0 x
    --> this : 0 ≤ z x
    grw [zero_add, mul_comm, h (s - pos x), ← ((C 1).map _).line]
    --> ⊢ ∫ (d : Draw), pay κ s x + z x * pay κ (s - pos x) (S 1 d) ∂law ≤ ∫ (e : Draw), pay κ s (x + S 1 e) ∂law
    refine (C 1).mono (f := (_ + _ * pay κ _ ·)) (g := fun y => pay κ s (x + y)) fun e => ?_
    --> e : Draw  ⊢ pay κ s x + z x * pay κ (s - pos x) (S 1 e) ≤ pay κ s (x + S 1 e)
    generalize S 1 e = y
    --> y : ℕ  ⊢ pay κ s x + z x * pay κ (s - pos x) y ≤ pay κ s (x + y)
    have p := pos_add x y
    --> p : pos x + pos y ≤ pos (x + y) ∧ neg (x + y) ≤ neg x + neg y
    simp only [pay, z]
    --> ⊢ ((if s < pos x then ↑s + κ else ↑(pos x) - ↑(min pcLoss (neg x))) + (if s < pos x then 0 else 1) * if s - pos x < pos y then ↑(s - pos x) + κ else ↑(pos y) - ↑(min pcLoss (neg y))) ≤ if s < pos (x + y) then ↑s + κ else ↑(pos (x + y)) - ↑(min pcLoss (neg (x + y)))
    clear * - p k0
    by_cases n : s < pos x
    --> n : s < pos x
    · simp [n, show s < pos (x + y) by omega]
    --> n : ¬s < pos x
    simp only [if_neg n, one_mul]
    --> ⊢ (↑(pos x) - ↑(min pcLoss (neg x)) + …) ≤ …
    have : s - pos x + pos x = s ∧ min pcLoss (neg (x + y)) ≤ min pcLoss (neg x) + min pcLoss (neg y) := by omega
    generalize s - pos x = t, min pcLoss (neg x) = a, min pcLoss (neg y) = b, min pcLoss _ = c at *
    --> t a b c : ℕ;  this : t + pos x = s ∧ c ≤ a + b
    --> ⊢ (↑(pos x) - ↑a + if t < pos y then ↑t + κ else ↑(pos y) - ↑b) ≤ if s < pos (x + y) then ↑s + κ else ↑(pos (x + y)) - ↑c
    split_ifs with q <;> try omega
    --> q : t < pos y;  h✝ : s < pos (x + y)  ⊢ ↑(pos x) - ↑a + (↑t + κ) ≤ ↑s + κ
    all_goals (try rw [not_lt] at q); rify at p q this; linarith only [p.1, q, this.1, this.2, k0, a.cast_nonneg (α := ℝ), b.cast_nonneg (α := ℝ)]
  have q0 := (Q (k + 1)).sqrt_nonneg
  --> q0 : 0 ≤ √(Q (k + 1))
  have q1 := Real.sqrt_le_one.2 (Q1 (k + 1))
  --> q1 : √(Q (k + 1)) ≤ 1
  have q2 := Real.sq_sqrt (Q0 (k + 1))
  --> q2 : √(Q (k + 1)) ^ 2 = Q (k + 1)
  generalize √_ = q at *
  --> q : ℝ;  q0 : 0 ≤ q;  q1 : q ≤ 1;  q2 : q ^ 2 = Q (k + 1)
  obtain f | f := f q q0
  --> f : (↑k + 1) * m + (b + ↑pcLoss) * q ^ 2 ≤ b
  · refine le_trans ?_ ((C _).mono (f := (b + -(b + pcLoss) * z ·)) fun d => ?_)
    --> ⊢ (↑k + 1) * a ≤ ∫ (d : Draw), b + -(b + ↑pcLoss) * z (S (k + 1) d) ∂law
    · rw [((C _).map z).line, ← q2.trans (c := ∫ _, _ ∂_) rfl]; grw [l]; /-> ⊢ (↑k + 1) * m ≤ b + -(b + ↑pcLoss) * q ^ 2 -/ linarith only [f]
    --> d : Draw  ⊢ b + -(b + ↑pcLoss) * z (S (k + 1) d) ≤ pay b s (S (k + 1) d)
    dsimp only [pay, z]; split_ifs
    --> h✝ : s < pos (S (k + 1) d)  ⊢ b + -(b + ↑pcLoss) * 0 ≤ ↑s + b
    · simp
    --> h✝ : ¬s < pos (S (k + 1) d)
    --> ⊢ b + -(b + ↑pcLoss) * 1 ≤ ↑(pos (S (k + 1) d)) - ↑(min pcLoss (neg (S (k + 1) d)))
    grw [min_le_left, ← (pos _).zero_le]; /-> ⊢ b + -(b + ↑pcLoss) * 1 ≤ ↑0 - ↑pcLoss -/ simp
  --> f : ↑k * m ≤ (b - κ) * (1 + q)
  refine le_trans ?_ ((C _).mono (f := fun x => pay κ s x + (b - κ + (κ - b) * z x)) fun d => le_of_eq (by dsimp only [pay, z]; /-> d : Draw  ⊢ (if s < pos (S (k + 1) d) then ↑s + κ else ↑(pos (S (k + 1) d)) - ↑(min pcLoss (neg (S (k + 1) d)))) + (b - κ + (κ - b) * if s < pos (S (k + 1) d) then 0 else 1) = if s < pos (S (k + 1) d) then ↑s + b else ↑(pos (S (k + 1) d)) - ↑(min pcLoss (neg (S (k + 1) d))) -/ split_ifs <;> ring))
  --> ⊢ (↑k + 1) * a ≤ ∫ (d : Draw), pay κ s (S (k + 1) d) + (b - κ + (κ - b) * z (S (k + 1) d)) ∂law
  have u : ∑ i ∈ range k, 2 * q ≤ ∑ i ∈ range k, (Q (i + 1) + Q (k - 1 - i + 1)) := sum_le_sum fun i m =>
    two_mul_le_add_of_sq_le_mul (Q0 _) (Q0 _) ((q2.trans (congrArg Q (by rw [mem_range] at m; omega))).trans_le (mul ..))
  have v := sum_le_sum (s := range k) fun i _ => Q1 (i + 1)
  --> v : ∑ i ∈ range k, Q (i + 1) ≤ ∑ i ∈ range k, 1
  simp only [sum_add_distrib, sum_range_reflect fun i => Q (i + 1), sum_const, card_range, nsmul_eq_mul] at u v
  --> u : ↑k * (2 * q) ≤ ∑ x ∈ range k, Q (x + 1) + ∑ x ∈ range k, Q (x + 1)
  --> v : ∑ i ∈ range k, Q (i + 1) ≤ ↑k * 1
  grw [lin, ← G, ← q2]
  --> ⊢ (↑k + 1) * a ≤ a * (1 + ∑ i ∈ range k, Q (i + 1)) + (b - κ + (κ - b) * q ^ 2)
  linarith only [mul_add_mul_le_mul_add_mul l v, mul_add_mul_le_mul_add_mul f q1, mul_le_mul_of_nonneg_left u m0]

lemma bet_eq (t x : ℕ) : pcBet t x = if pcBank - pcRisk (t + 2) < pos x then 0 else 1 - (pos x - (min pcLoss (neg x) : ℕ) : ℝ) / pcBank :=
  ite_eq_right_iff.2 (by simp +contextual)

lemma bet_nonneg (t x : ℕ) : 0 ≤ pcBet t x := bet_eq t x ▸ iteInduction (fun _ => le_rfl) fun n =>
  sub_nonneg.2 (div_le_one_of_le₀ (by grw [not_lt.1 n, Nat.sub_le]; simp) (Nat.cast_nonneg _))

lemma Sim.bet (s : Sim T) (l : pcRisk (t + 2) < pcBank) (b : 0 ≤ e) :
    EV (fun d => pcBet t (T d) ^ (pcBank / (pcBank + e))) ((∫ d, pay (pcRisk (t + 2) + e) (pcBank - pcRisk (t + 2)) (T d) ∂law) / (pcBank + e)) := by
  have p : (0 : ℝ) < pcBank := Nat.cast_pos.2 l.pos
  have q := add_pos_of_pos_of_nonneg p b
  --> q : 0 < ↑pcBank + e
  have e (x) : pcBet t x ^ (pcBank / (pcBank + e)) ≤ 1 + -(pcBank + e)⁻¹ * pay (pcRisk (t + 2) + e) (pcBank - pcRisk (t + 2)) x := by
    have := bet_nonneg t x
    --> this : 0 ≤ pcBet t x
    simp only [bet_eq, pay] at this ⊢
    --> this : 0 ≤ if pcBank - pcRisk (t + 2) < pos x then 0 else 1 - (↑(pos x) - ↑(min pcLoss (neg x))) / ↑pcBank
    --> ⊢ (if pcBank - pcRisk (t + 2) < pos x then 0 else 1 - (↑(pos x) - ↑(min pcLoss (neg x))) / ↑pcBank) ^ (↑pcBank / (↑pcBank + e)) ≤ 1 + -(↑pcBank + e)⁻¹ * if pcBank - pcRisk (t + 2) < pos x then ↑(pcBank - pcRisk (t + 2)) + (↑(pcRisk (t + 2)) + e) else ↑(pos x) - ↑(min pcLoss (neg x))
    split_ifs at this ⊢
    --> h✝ : pcBank - pcRisk (t + 2) < pos x;  this : 0 ≤ 0
    --> ⊢ 0 ^ (↑pcBank / (↑pcBank + e)) ≤ 1 + -(↑pcBank + e)⁻¹ * (↑(pcBank - pcRisk (t + 2)) + (↑(pcRisk (t + 2)) + e))
    · simp [p.ne', q.ne', l.le, ← add_assoc]
    --> h✝ : ¬pcBank - pcRisk (t + 2) < pos x;  this : 0 ≤ 1 - (↑(pos x) - ↑(min pcLoss (neg x))) / ↑pcBank
    --> ⊢ (1 - …) ^ (↑pcBank / (↑pcBank + e)) ≤ 1 + -(↑pcBank + e)⁻¹ * (↑(pos x) - ↑(min pcLoss (neg x)))
    refine (rpow_one_add_le_one_add_mul_self (neg_le_neg (sub_nonneg.1 this)) (by positivity) ((div_le_one q).2 (by simpa))).trans_eq ?_
    --> ⊢ 1 + ↑pcBank / (↑pcBank + e) * -((↑(pos x) - ↑(min pcLoss (neg x))) / ↑pcBank) = …
    field_simp
  --> ⊢ EV (fun d => pcBet t (T d) ^ (↑pcBank / (↑pcBank + e✝))) ((∫ (d : Draw), pay (↑(pcRisk (t + 2)) + e✝) (pcBank - pcRisk (t + 2)) (T d) ∂law) / (↑pcBank + e✝))
  refine ⟨(s.map (pcBet t)).map (· ^ _), fun _ => Real.rpow_nonneg (bet_nonneg ..) _, ?_⟩
  --> ⊢ ∫ (d : Draw), … d ∂law ≤ Real.exp (-…)
  grw [s.mono (f := (pcBet t · ^ _)) (g := (_ + _ * pay _ _ ·)) fun _ => e _, (s.map _).line, ← Real.one_sub_le_exp_neg]
  --> ⊢ 1 + -(↑pcBank + e✝)⁻¹ * ∫ (d : Draw), … ∂law ≤ 1 - (∫ (d : Draw), pay (↑(pcRisk (t + 2)) + e✝) (pcBank - pcRisk (t + 2)) (T d) ∂law) / (↑pcBank + e✝)
  exact le_of_eq (by ring)

def Wins (f : Draw → ℝ → ℕ) (θ m : ℝ) : Prop := ∀ w, Sim (f · w) ∧ (0 ≤ w → ∫ d, (f d w : ℝ) ∂law ≤ w ^ θ * Real.exp (-m))
def Rate (t : ℕ) (θ c : ℝ) : Prop := 0 ≤ θ ∧ 0 ≤ c ∧ Sim (pcRep · t) ∧ EV (pcRep · t ^ θ) (c + pcMean t / pcBank * θ)

lemma Wins.batch {f : Draw → ℝ → ℕ} {θ c : ℝ} {s : ℕ} (ih : Wins f θ ((k - s : ℕ) * c + m)) (R : Rate t θ c) :
    Wins (fun d w => f (part d 0) (w * ((∏ i ∈ range s, pcRep (part (part d 1) i) t) * Real.exp (s * (pcMean t / pcBank))))) θ (k * c + m) := by
  obtain ⟨-, c0, S, V⟩ := R
  --> c0 : 0 ≤ c;  S : Sim fun x => pcRep x t
  --> V : EV (fun x => pcRep x t ^ θ) (c + ↑(pcMean t) / ↑pcBank * θ)
  intro w
  --> w : ℝ
  --> ⊢ (Sim fun x => … x w) ∧ (0 ≤ w → ∫ (d : Draw), ↑((fun d w => f (part d 0) (w * ((∏ i ∈ range s, pcRep (part (part d 1) i) t) * Real.exp (↑s * (↑(pcMean t) / ↑pcBank))))) d w) ∂law ≤ w ^ θ * Real.exp (-(↑k * c + m)))
  have p (d t) : 0 ≤ pcRep d t := prod_nonneg fun _ _ => bet_nonneg ..
  let W d := w * ((∏ i ∈ range s, pcRep (part d i) t) * Real.exp (s * (pcMean t / pcBank)))
  replace S : Sim fun d => W d := (Sim.prod fun i _ => S.comp (measurable_part i)).map fun x => w * (x * _)
  replace V := (EV.prod s fun _ _ => V).comp (law_part 0)
  --> V : EV (fun d => ∏ i ∈ range s, pcRep (part (part d 0) i) t ^ θ) (∑ i ∈ range s, (c + ↑(pcMean t) / ↑pcBank * θ))
  have C := (S.comp (measurable_part 1)).bind _ fun w => (ih w).1.comp (measurable_part 0)
  --> C : Sim fun x => f (part x 0) (W (part x 1))
  refine ⟨C, fun w0 => (int_parts 1 (fun p => f (p 0) (W (p 1))) (C.map _)).trans_le ?_⟩
  --> w0 : 0 ≤ w
  --> ⊢ ∫ (d : Draw), ∫ (e : Draw), ↑(f (mix (fun x => 1 ≤ x) (fun i => part d (i - 1)) (part e) 0) (W (mix (fun x => 1 ≤ x) (fun i => part d (i - 1)) (part e) 1))) ∂law ∂law ≤ w ^ θ * Real.exp (-(↑k * c + m))
  simp only [mix, Nat.reduceLeDiff, ↓reduceIte]
  --> ⊢ ∫ (d : Draw), ∫ (e : Draw), ↑(f (part e 0) (W (part d (1 - 1)))) ∂law ∂law ≤ w ^ θ * Real.exp (-(↑k * c + m))
  have P (d) : 0 ≤ ∏ i ∈ range s, pcRep (part d i) t := prod_nonneg fun _ _ => p ..
  refine ((S.comp (measurable_part 0)).mono (f := fun w => ∫ e, (f (part e 0) w : ℝ) ∂law) (g := (· ^ θ * _)) fun d =>
    (int_comp (law_part 0) ((ih _).1.map _).int.1).trans_le ((ih _).2 (by have := P (part d 0); positivity))).trans ?_
  --> ⊢ ∫ (d : Draw), W (part d 0) ^ θ * Real.exp (-(↑(k - s) * c + m)) ∂law ≤ w ^ θ * Real.exp (-(↑k * c + m))
  simp only [W, Real.mul_rpow, mul_nonneg, w0, P, Real.exp_nonneg, ← Real.finsetProd_rpow _ _ fun _ _ => p _ t, integral_mul_const, integral_const_mul]
  --> ⊢ w ^ θ * ((∫ (a : Draw), ∏ i ∈ range s, pcRep (part (part a 0) i) t ^ θ ∂law) * Real.exp (↑s * (↑(pcMean t) / ↑pcBank)) ^ θ) * Real.exp (-(↑(k - s) * c + m)) ≤ w ^ θ * Real.exp (-(↑k * c + m))
  grw [V.2.2, mul_assoc, ← Real.exp_mul, ← Real.exp_add, ← Real.exp_add, sum_const, card_range, nsmul_eq_mul]
  --> ⊢ w ^ θ * Real.exp (-(↑s * (c + ↑(pcMean t) / ↑pcBank * θ)) + ↑s * (↑(pcMean t) / ↑pcBank) * θ + -(↑(k - s) * c + m)) ≤ w ^ θ * Real.exp (-(↑k * c + m))
  gcongr
  --> ⊢ … + -(↑(k - s) * c + m) ≤ -(↑k * c + m)
  grw [show (k : ℝ) ≤ (k - s : ℕ) + s from mod_cast le_tsub_add]
  --> ⊢ … ≤ -((↑(k - s) + ↑s) * c + m)
  exact le_of_eq (by ring)

lemma test_le {θ c : ℕ → ℝ} (h : ∀ t ≤ pcLegs - 2, Rate t (θ t) (c t)) (top : c 0 ≤ Real.log 1000000000 / pcReps 0 * θ 0) (le : t ≤ pcLegs - 2) (n k : ℕ) :
    Wins (pcTest n · t k) (θ t) (k * c t + ∑ i ∈ Ico t (pcLegs - 2), pcReps (i + 1) * c (i + 1)) := by
  induction n generalizing t k with (intro w; beta_reduce; unfold pcTest)
  --> w : ℝ  ⊢ (long)
  | zero => exact ⟨.const 0, fun _ => by simp only [if_true, int_const, Nat.cast_zero]; /-> x✝ : 0 ≤ w  ⊢ 0 ≤ w ^ θ t * Real.exp (-(↑k * c t + ∑ i ∈ Ico t (pcLegs - 2), ↑(pcReps (i + 1)) * c (i + 1))) -/ positivity⟩
  | succ n ih =>
  --> ih : ∀ {t : ℕ}, t ≤ pcLegs - 2 → ∀ (k : ℕ), Wins (fun x => pcTest n x t k) (θ t) (↑k * c t + ∑ i ∈ Ico t (pcLegs - 2), ↑(pcReps (i + 1)) * c (i + 1))
  --> w : ℝ  ⊢ (long)
  simp only [n.succ_ne_zero, if_false, Nat.add_sub_cancel]
  by_cases e : (t = 0 ∨ k = 0) ∧ Real.exp (k * (Real.log 1000000000 / pcReps 0)) ≤ w <;> simp only [e, and_self, if_true, if_false]
  swap; exact (ih le _).batch (h t le) w
  --> e : (t = 0 ∨ k = 0) ∧ Real.exp (↑k * (Real.log 1000000000 / ↑(pcReps 0))) ≤ w
  --> ⊢ (Sim fun x => if t < pcLegs - 2 then pcTest n x (t + 1) (pcReps (t + 1)) 1 else 1) ∧ (0 ≤ w → ∫ (d : Draw), ↑(if t < pcLegs - 2 then pcTest n d (t + 1) (pcReps (t + 1)) 1 else 1) ∂law ≤ w ^ θ t * Real.exp (-…))
  have := (h t le).1
  --> this : 0 ≤ θ t
  have : Real.exp (k * c t) ≤ w ^ θ t := by
    grw [← e.2, ← Real.exp_mul]
    --> ⊢ Real.exp (↑k * c t) ≤ Real.exp (↑k * (Real.log 1000000000 / ↑(pcReps 0)) * θ t)
    obtain rfl | rfl := e.1
    --> le : 0 ≤ pcLegs - 2;  e : (0 = 0 ∨ k = 0) ∧ Real.exp (↑k * (Real.log 1000000000 / ↑(pcReps 0))) ≤ w
    --> this : 0 ≤ θ 0  ⊢ Real.exp (↑k * c 0) ≤ Real.exp (↑k * (Real.log 1000000000 / ↑(pcReps 0)) * θ 0)
    exacts [by grw [top, mul_assoc], by simp]
  generalize e : (∑ i ∈ _, _ : ℝ) = m
  --> m : ℝ;  e : ∑ i ∈ Ico t (pcLegs - 2), ↑(pcReps (i + 1)) * c (i + 1) = m
  --> ⊢ … ∧ (0 ≤ w → … ≤ w ^ θ t * Real.exp (-(↑k * c t + m)))
  refine And.imp_right (fun h _ => by grw [← this, ← Real.exp_add, neg_add, add_neg_cancel_left]; exact h) (?_ : _ ∧ _ ≤ Real.exp (-m))
  --> ⊢ … ∧ … ≤ Real.exp (-m)
  subst e
  --> e : (t = 0 ∨ k = 0) ∧ Real.exp (↑k * (Real.log 1000000000 / ↑(pcReps 0))) ≤ w
  --> ⊢ … ∧ … ≤ Real.exp (-∑ i ∈ Ico t (pcLegs - 2), ↑(pcReps (i + 1)) * c (i + 1))
  split_ifs with l
  --> l : t < pcLegs - 2
  --> ⊢ (Sim fun x => …) ∧ ∫ (d : Draw), ↑(pcTest n d (t + 1) (pcReps (t + 1)) 1) ∂law ≤ …
  · simpa [sum_eq_sum_Ico_succ_bot l, -neg_add_rev] using ih l (pcReps (t + 1)) 1
  --> l : ¬t < pcLegs - 2
  --> ⊢ (Sim fun x => 1) ∧ ∫ (d : Draw), ↑1 ∂law ≤ Real.exp (-∑ i ∈ Ico t (pcLegs - 2), ↑(pcReps (i + 1)) * c (i + 1))
  · exact ⟨.const 1, by simp [Ico_eq_empty l]⟩

end
end Perc

end

section -- Perc.Tree




/-! The trees overestimate the mean of `F`. The rim's trees bound the risk of the level below them. -/
namespace Perc
noncomputable section
open Finset Function Numerics MeasureTheory Chance

def In (l : ℕ) (o : ℤ) (K X : Cfg) : Prop := ∀ z, Known l o z → X z = K z
def wrap (d : Draw) : Draw := fun k => d (k.1.tail, k.2)
def tree (r l y sh : ℕ) (w : ℕ → ℕ) (d : Draw) : ℕ := app (pcTree (pcLegs - l) (wrap d) 0 r l y sh) w

def term (N h : ℕ) (c : ℤ) (k x t : ℕ) (X : Cfg) (i : ℕ) : ℝ :=
  (if k = 0 then 0 else plus N h (4 * i + 3) c k x t X) + (1 - plus N h (4 * i + if k = 0 then 1 else 2) c k x t X) - late pcSwap N h i c k x t X

def Risk (N h l : ℕ) (κ : ℝ) : Prop := ∀ {o sh y c k x t r w K}, St N l o sh y c k x t → k < l →
  (∀ X, In l o K X → Holds l o w X ∧ Ask N h c k x t o r X) → Est (pay κ) (pcLeaves l * Cond l o (F pcSwap N h c k x t) K) (tree r l y sh w)

def rootWord (w j : ℕ) : ℕ :=
  if j < 3 then w / 2 ^ (40 - 20 * j) % 2 ^ (2 * j + 6) + 4294967296 * (w / 2 ^ (50 - 20 * j) % 2 ^ (2 * j + 5)) else 0
def root (j t w : ℕ) (d : Draw) : ℕ := let y := 8 * (if j = 0 then 1 else sel w) + t
  if j = 0 ∧ w / 8388608 % 2 = pcSide then 0 else tree (pcStart y 4) 2 y 4 (rootWord w) d
def sample (l j t : ℕ) (d : Draw) : ℕ := let y := 2048 * (l + 1) + 8 * (j + 2) + t
  if l = 0 then root j t (rnd d 0) (part d 0) else tree (pcStart y 0) (l + 1) y 0 (fun _ => 0) (part d 0)
def kinds (l : ℕ) : ℕ := if l = 0 then 2 else 4 * l + 15
def mean (l : ℕ) (e : ℝ) : ℝ := ∑ j ∈ range (kinds l), ∑ t ∈ range 5, ∫ d, pay (pcRisk (l + 2) + e) (pcBank - pcRisk (l + 2)) (sample l j t d) ∂law
def Sims (l : ℕ) : Prop := ∀ j < kinds l, ∀ t < 5, Sim (sample l j t)

def Won (d : Draw) : Prop := pcGoOn (part d 0) (pcMainTest (part d 1)) = 1
def Tuned : Prop := 0 < pcUnit ∧ 0 < pcReps 0 ∧ pcRisk 2 < pcBank ∧ pcUnit * (2 * pcGap) ≤ pcRisk pcLegs ∧ ∀ t < pcLegs - 2,
  pcFits (pcMore (t + 2)) (pcMean (t + 1)) (pcRisk (t + 3)) (pcRisk (t + 2)) = 1 ∧ pcRisk (t + 3) < pcBank ∧ Real.log 1000000000 * (pcMore (t + 2) + 1) ≤ pcReps (t + 1)

variable {N h n u acc m a b i r l sh y k x t s : ℕ} {o c : ℤ} {K X : Cfg} {w : ℕ → ℕ} {κ : ℝ} {p : ℕ → ℕ → ℝ}

lemma high_part {d : Draw} : app (pcHigh n (wrap (part d i)) 0 u acc m b a l y sh) w = app (pcHigh n d i u acc m b a l y sh) w :=
  (pcHigh.eq_def ..).trans (pcHigh.eq_def n d i ..).symm

lemma tree_part {d : Draw} : tree r l y sh w (part d i) = app (pcTree (pcLegs - l) d i r l y sh) w := by
  unfold tree app pcTree
  simp only [high_part, show part (wrap (part d i)) 0 = part d i from rfl]

lemma ite_mono {p : Prop} [Decidable p] {a b c d : ℝ} (x : a ≤ b) (y : c ≤ d) : ite p a c ≤ ite p b d := by split_ifs; /-> h✝ : p  ⊢ a ≤ b -/ exacts [x, y]

lemma F_mix : Continuous fun Y => F pcSwap N h c k x t (mix (Known l o) K Y) := by fun_prop
lemma in_mix (Y : Cfg) : In l o K (mix (Known l o) K Y) := fun _ n => if_pos n

lemma St.kid (S : St N l o sh y c k x t) (H : Holds l o w K) (lt : l < 20) (ls : s ≤ 2) (T : (ℕ → ℕ) → Draw → ℕ)
    (ih : ∀ w J, St N (l + 1) (o - s) (sh + s) y c k x t → (∀ X, In (l + 1) (o - s) J X → Holds (l + 1) (o - s) w X ∧ In l o K X) →
      Est p (u * Cond (l + 1) (o - s) (F pcSwap N h c k x t) J) (T w)) (a j i : ℕ) : Est p (u * Cond l o (F pcSwap N h c k x t) K)
    fun d => T (grow l (rot a (rnd d 0)) (if l < 13 then 0 else rnd d (j + 1)) (max 1 (2 * s)) w) (part d i) := by
  let Q z := Known (l + 1) (o - s) z ∧ ¬Known l o z
  have sub (z) : Known l o z → Known (l + 1) (o - s) z := by clear * - ls; unfold Known; /-> ⊢ 0 ≤ z.1 ∧ z.1 ≤ 2 * ↑l + 1 ∧ o < z.2 ∧ z.1 + z.2 ≤ 2 * ↑l + 6 + o → 0 ≤ z.1 ∧ z.1 ≤ 2 * ↑(l + 1) + 1 ∧ o - ↑s < z.2 ∧ z.1 + z.2 ≤ 2 * ↑(l + 1) + 6 + (o - ↑s) -/ omega
  have e (B Y : Cfg) : mix (Known l o) K (mix Q B Y) = mix (Known (l + 1) (o - s)) (mix (Known l o) K B) Y := funext fun z => by
    --> B Y : Cfg;  z : P
    --> ⊢ mix (Known l o) K (mix Q B Y) z = mix (Known (l + 1) (o - ↑s)) (mix (Known l o) K B) Y z
    by_cases e : Known l o z <;> simp +contextual [mix, Q, e, sub, ite_eq_iff']
  rw [Cond, ← E_mix F_mix Q (bitAt ∘ slot l s o) (slot_inj ls), ← E_mul]
  --> ⊢ Est p (E fun X => ↑u * E fun Y => F pcSwap N h c k x t (mix (Known l o) K (mix Q (X ∘ bitAt ∘ slot l s o) Y))) …
  simp +singlePass only [← rot_zero _ (j + 1), e]
  --> ⊢ Est p (E fun X => ↑u * E fun Y => F pcSwap N h c k x t (mix (Known (l + 1) (o - ↑s)) (mix (Known l o) K (X ∘ bitAt ∘ slot l s o)) Y)) fun d => T (grow l (rot a (rnd d 0)) (if l < 13 then 0 else rot 0 (rnd d (j + 1))) (max 1 (2 * s)) w) (part d i)
  refine .words (T := fun a b => T (grow l a (if l < 13 then 0 else b) _ w)) ((E_cont (F_cont.comp (mix_cont _ (mix_cont _ continuous_const
    (Pi.continuous_precomp _).fst') continuous_snd))).const_mul _) (fun B => ih _ _ ⟨S.eq, S.lt, S.kind, by have := S.fit; omega⟩ fun X I => ?_) a j i
  --> B X : Cfg;  I : In (l + 1) (o - ↑s) (mix (Known l o) K (B ∘ bitAt ∘ slot l s o)) X
  --> ⊢ Holds (l + 1) (o - ↑s) (grow l (word 0 B) (if l < 13 then 0 else word 1 B) (max 1 (2 * s)) w) X ∧ In l o K X
  refine ⟨fun u m i => (H.grow S.fit.1 ls B u m i).trans <| and_congr_right' <| and_congr_right fun n => ?_, fun z n => (I z (sub z n)).trans (if_pos n)⟩
  --> ih : ∀ (w : ℕ → ℕ) (J : Cfg), … → … → Est p (↑u✝ * …) (T w);  m : u ≤ 2 * (l + 1) + 1
  --> n : u + i < 2 * (l + 1) + 6
  --> ⊢ mix (Known l o) K (B ∘ bitAt ∘ slot l s o) (↑u, o - ↑s + ↑i + 1) = true ↔ X (↑u, o - ↑s + ↑i + 1) = true
  rw [I _ (by clear * - m n; dsimp only [Known]; /-> ⊢ 0 ≤ ↑u ∧ ↑u ≤ 2 * ↑(l + 1) + 1 ∧ o - ↑s < o - ↑s + ↑i + 1 ∧ ↑u + (o - ↑s + ↑i + 1) ≤ 2 * ↑(l + 1) + 6 + (o - ↑s) -/ omega)]

lemma St.leaf (S : St N l o sh y c k x t) (ok : Ok) (lm : m ≤ 2 * pcGap) (A : ∀ v ≤ 64, pcView m ≤ v → Ans N h v c k x t o a X)
    (e : ∑ i ∈ Finset.range m, term N h c k x t X i ≤ acc) : F pcSwap N h c k x t X ≤ 2 * pcGap ∧
    F pcSwap N h c k x t X ≤ (acc + (2 * pcGap - m) * (pcMay a 1 + pcMay a 0) + (if y / 2048 = 0 then m else 0) * pcMay a 1 : ℕ) - 2 * pcGap := by
  have g := ok.gap
  --> g : pcGap ≤ 8
  have b {i a} (l : i < 2 * pcGap) := sub_le_self a (S.late_pos h X (i := i) (by omega))
  --> b : ∀ {i : ℕ} {a : ℝ}, i < 2 * pcGap → a - Perc.late pcSwap N h i c k x t X ≤ a
  have f (u v r) : 5 / 4 * (dec pcSwap N h u c k x t X - dec pcSwap N h v c k x t X) - r = plus N h u c k x t X + (1 - plus N h v c k x t X) - r - 1 := by
    unfold plus; /-> ⊢ … = 1 / 2 + 5 / 4 * dec pcSwap N h u c k x t X + (1 - (1 / 2 + 5 / 4 * dec pcSwap N h v c k x t X)) - r - 1 -/ ring
  refine ⟨(sum_le_card_nsmul _ _ 1 fun i l => (b (mem_range.1 l)).trans (S.unit ..)).trans (by simp), ?_⟩
  --> ⊢ F pcSwap N h c k x t X ≤ ↑(acc + (2 * pcGap - m) * (pcMay a 1 + pcMay a 0) + (if y / 2048 = 0 then m else 0) * pcMay a 1) - 2 * ↑pcGap
  have le : pcView m ≤ 64 := by unfold pcView; /-> ⊢ (if m < 2 * pcGap then 4 * m else 64) ≤ 64 -/ split_ifs <;> omega
  simp only [F, f]; rw [sum_sub_distrib]
  --> ⊢ ∑ x_1 ∈ Finset.range (2 * pcGap), (plus N h (if k = 0 then 64 else 4 * x_1 + 3) c k x t X + (1 - plus N h (4 * x_1 + if k = 0 then 1 else 2) c k x t X) - Perc.late pcSwap N h x_1 c k x t X) - ∑ x ∈ Finset.range (2 * pcGap), 1 ≤ …
  refine sub_le_sub ?_ (by simp)
  --> ⊢ ∑ x_1 ∈ Finset.range (2 * pcGap), (plus N h (if k = 0 then 64 else 4 * x_1 + 3) c k x t X + (1 - plus N h (4 * x_1 + if k = 0 then 1 else 2) c k x t X) - Perc.late pcSwap N h x_1 c k x t X) ≤ ↑(acc + (2 * pcGap - m) * (pcMay a 1 + pcMay a 0) + (if y / 2048 = 0 then m else 0) * pcMay a 1)
  rw [← sum_range_add_sum_Ico _ lm, add_right_comm, Nat.cast_add, Nat.cast_add, S.eq.1]
  refine add_le_add ?_ ((sum_le_card_nsmul _ _ (pcMay a 1 + pcMay a 0 : ℝ) fun i n => ?_).trans (by simp [mul_add]))
  --> ⊢ ∑ k_1 ∈ Finset.range m, (plus N h (if k = 0 then 64 else 4 * k_1 + 3) c k x t X + (1 - plus N h (4 * k_1 + if k = 0 then 1 else 2) c k x t X) - Perc.late pcSwap N h k_1 c k x t X) ≤ ↑acc + ↑((if k = 0 then m else 0) * pcMay a 1)
  · grw [← e, Nat.cast_mul, ← (S.may (A 64 le_rfl le)).1]
    --> ⊢ … ≤ ∑ i ∈ Finset.range m, term N h c k x t X i + ↑(if k = 0 then m else 0) * plus N h 64 c k x t X
    unfold term; /-> ⊢ … ≤ ∑ i ∈ Finset.range m, ((if k = 0 then 0 else plus N h (4 * i + 3) c k x t X) + (1 - plus N h (4 * i + if k = 0 then 1 else 2) c k x t X) - Perc.late pcSwap N h i c k x t X) + … -/ split_ifs <;> simp only [zero_add, sum_add_distrib, sum_sub_distrib, sum_const, card_range, nsmul_eq_mul, Nat.cast_zero] <;> linarith only
  --> i : ℕ;  n : i ∈ Ico m (2 * pcGap)
  --> ⊢ plus N h (if k = 0 then 64 else 4 * i + 3) c k x t X + (1 - plus N h (4 * i + if k = 0 then 1 else 2) c k x t X) - Perc.late pcSwap N h i c k x t X ≤ ↑(pcMay a 1) + ↑(pcMay a 0)
  rw [mem_Ico] at n
  --> n : m ≤ i ∧ i < 2 * pcGap
  rw [pcView, if_pos (by omega)] at A
  --> A : ∀ v ≤ 64, 4 * m ≤ v → Ans N h v c k x t o a X
  refine (b n.2).trans (add_le_add (S.may (A _ ?_ ?_)).1 (S.may (A _ ?_ ?_)).2) <;> split_ifs <;> omega

theorem St.high (S : St N l o sh y c k x t) (ok : Ok) (fuel : l + n ≤ 20) (lm : m ≤ 2 * pcGap) (A : ∀ X, In l o K X → Holds l o w X ∧
      (∀ v ≤ 64, pcView m ≤ v → Ans N h v c k x t o a X) ∧ (∀ v ≤ 64, pcView (m + 1) ≤ v → Ans N h v c k x t o b X) ∧
      ∑ i ∈ Finset.range m, term N h c k x t X i ≤ acc) :
    Est (net u) (u * Cond l o (F pcSwap N h c k x t) K) fun d => app (pcHigh n (wrap d) 0 u acc m b a l y sh) w := by
  induction n using Nat.strong_induction_on generalizing l o sh w K u acc m a b with | _ n ih =>
  unfold app pcHigh
  extract_lets ask may wall z g a1 m1 acc1 look a2 b1 s e kids more
  --> ask may wall : ℕ → ℕ → ℕ;  z g a1 m1 acc1 look a2 b1 s e : ℕ;  kids : Draw → ℕ → ℕ → ℕ;  more : ℕ
  --> ⊢ Est (net u) … fun d => if n = 0 ∨ pcW a2 = 0 then pcNet (u * (acc1 + (2 * pcGap - m1) * (pcMay a2 1 + pcMay a2 0) + (if y / 2048 = 0 then m1 else 0) * pcMay a2 1)) (u * (2 * pcGap)) else kids (part (wrap d) 0) (if u % more = 0 then more else 1) (if u % more = 0 then u / more else u)
  have gap := ok.gap
  --> gap : pcGap ≤ 8
  have hg (l : g < 5) : m + 1 < 2 * pcGap ∧ g = wall b (m + 1) + wall a m := by
    clear_value wall; clear * - l; unfold g z at *; /-> l : (if (if 2 * pcGap ≤ m + 1 ∨ pcTry a l✝ m y = 0 then 5 else wall b (m + 1)) < 5 then (if 2 * pcGap ≤ m + 1 ∨ pcTry a l✝ m y = 0 then 5 else wall b (m + 1)) + wall a m else 5) < 5  ⊢ m + 1 < 2 * pcGap ∧ (if (if 2 * pcGap ≤ m + 1 ∨ pcTry a l✝ m y = 0 then 5 else wall b (m + 1)) < 5 then (if 2 * pcGap ≤ m + 1 ∨ pcTry a l✝ m y = 0 then 5 else wall b (m + 1)) + wall a m else 5) = wall b (m + 1) + wall a m -/ split_ifs at * <;> omega
  replace lm : m1 ≤ 2 * pcGap := iteInduction (motive := (· ≤ _)) (hg · |>.1) fun _ => lm
  replace A (X) (I : In l o K X) : Holds l o w X ∧ (∀ v ≤ 64, pcView m1 ≤ v → Ans N h v c k x t o a2 X) ∧
      (∀ v ≤ 64, pcView (m1 + 1) ≤ v → Ans N h v c k x t o b1 X) ∧ ∑ i ∈ Finset.range m1, term N h c k x t X i ≤ acc1 := by
    obtain ⟨H, A, B, C⟩ := A X I
    --> H : Holds l o w X;  A : ∀ v ≤ 64, pcView m ≤ v → Ans N h v c k x t o a X
    --> B : ∀ v ≤ 64, pcView (m + 1) ≤ v → Ans N h v c k x t o b X
    --> C : ∑ i ∈ Finset.range m, term N h c k x t X i ≤ ↑acc
    clear * - H A B C hg gap S ok
    let R m q := ∀ v ≤ 64, pcView m ≤ v → Ans N h v c k x t o q X
    have up {m q} (r : R m q) : R (m + 1) q := fun v a b => r v a (b.trans' (by clear * - gap; unfold pcView; /-> ⊢ (if m < 2 * pcGap then 4 * m else 64) ≤ if m + 1 < 2 * pcGap then 4 * (m + 1) else 64 -/ split_ifs <;> omega))
    have go {m q} (r : R m q) : R m (ask q (pcView m)) := fun v a b =>
      S.ask ok H (r v a b) a (.inr ⟨by clear * -; unfold pcView; split_ifs <;> omega, b⟩)
    have W {m q} (r : R m q) (lt : m < 2 * pcGap) : term N h c k x t X m ≤ wall q m := by
      have p (j) (e : j ≤ 3) := have l : 4 * m + j ≤ 64 := by clear * - lt e gap; omega
        S.may (S.ask (n := 0) ok H (r _ l ((if_pos lt).trans_le le_self_add)) l (.inl rfl))
      --> p : ∀ j ≤ 3, plus N h (4 * m + j) c k x t X ≤ ↑(pcMay (if pcW q = 0 then q else app (pcAsk q 0 l (4 * m + j) y sh) w) 1) ∧ 1 - plus N h (4 * m + j) c k x t X ≤ ↑(pcMay (if pcW q = 0 then q else app (pcAsk q 0 l (4 * m + j) y sh) w) 0)
      replace lt : m < 16 := by clear * - lt gap; omega
      refine iteInduction (motive := fun n : ℕ => _ ≤ (n : ℝ)) (fun e => ?_) fun _ => (sub_le_self _ (S.late_pos h X lt)).trans ?_
      --> e : (if y / 2048 = 0 then 0 else may (ask q (4 * m + 3)) 1) + may (ask q (4 * m + if y / 2048 = 0 then 1 else 2)) 0 = 2 ∧ pcLate pcEarlier l m y sh (w 0) (w 1) (w 2) (w 3) (w 4) (w 5) (w 6) (w 7) (w 8) (w 9) (w 10) (w 11) (w 12) (w 13) (w 14) (w 15) (w 16) (w 17) (w 18) (w 19) (w 20) = 1
      --> ⊢ term N h c k x t X m ≤ ↑1
      · obtain ⟨n, e⟩ := S.late ok H h lt e.2
        --> n : k ≠ 0;  e : eff pcSwap N h m X (bot c k 2 0 X) + 1 ≤ eff pcSwap N h m X (bot c k x t X)
        simp only [term, Perc.late, excess, n, if_false, max_eq_left e]
        --> ⊢ plus N h (4 * m + 3) c k x t X + (1 - plus N h (4 * m + 2) c k x t X) - (max (eff pcSwap N h m X (bot c k x (t + 1) X)) (eff pcSwap N h m X (bot c k 2 0 X) + 1) - eff pcSwap N h m X (bot c k x t X)) ≤ ↑1
        grw [← le_max_left]
        --> ⊢ … - (eff pcSwap N h m X (bot c k x (t + 1) X) - eff pcSwap N h m X (bot c k x t X)) ≤ ↑1
        unfold plus dec eff; linarith only
      --> x✝ : ¬((if y / 2048 = 0 then 0 else may (ask q (4 * m + 3)) 1) + may (ask q (4 * m + if y / 2048 = 0 then 1 else 2)) 0 = 2 ∧ pcLate pcEarlier l m y sh (w 0) (w 1) (w 2) (w 3) (w 4) (w 5) (w 6) (w 7) (w 8) (w 9) (w 10) (w 11) (w 12) (w 13) (w 14) (w 15) (w 16) (w 17) (w 18) (w 19) (w 20) = 1)
      --> ⊢ (if k = 0 then 0 else plus N h (4 * m + 3) c k x t X) + (1 - plus N h (4 * m + if k = 0 then 1 else 2) c k x t X) ≤ ↑((if y / 2048 = 0 then 0 else may (ask q (4 * m + 3)) 1) + may (ask q (4 * m + if y / 2048 = 0 then 1 else 2)) 0)
      simp only [S.eq.1, Nat.cast_add, Nat.cast_ite]
      --> ⊢ … ≤ (if k = 0 then ↑0 else ↑(may (ask q (4 * m + 3)) 1)) + ↑(may (ask q (4 * m + if k = 0 then 1 else 2)) 0)
      exact add_le_add (ite_mono (Nat.cast_nonneg _) ((p 3 le_rfl).1.trans (Nat.cast_le.2 le_self_add)))
        ((p _ (by split_ifs <;> decide)).2.trans (Nat.cast_le.2 le_self_add))
    obtain ⟨A, B, C⟩ : R m1 a1 ∧ R (m1 + 1) b ∧ ∑ i ∈ Finset.range m1, term N h c k x t X i ≤ acc1 := by
      unfold m1 a1 acc1; split_ifs with l
      swap; /-> S : St N l✝ o sh y c k x t;  H : Holds l✝ o w X;  l : ¬g < 5  ⊢ R m a ∧ R (m + 1) b ∧ ∑ x_1 ∈ Finset.range m, term N h c k x t X x_1 ≤ ↑acc -/ exact ⟨A, B, C⟩
      --> S : St N l✝ o sh y c k x t;  H : Holds l✝ o w X;  l : g < 5
      --> ⊢ R (m + 2) b ∧ R (m + 2 + 1) b ∧ ∑ x_1 ∈ Finset.range (m + 2), term N h c k x t X x_1 ≤ ↑(acc + g)
      obtain ⟨l, e⟩ := hg l
      --> S : St N l✝¹ o sh y c k x t;  H : Holds l✝¹ o w X;  l : m + 1 < 2 * pcGap
      --> e : g = wall b (m + 1) + wall a m
      exact ⟨up B, up (up B), by grw [sum_range_succ, sum_range_succ, C, W A (by omega), W B l, e, add_right_comm, add_assoc, ← Nat.cast_add, ← Nat.cast_add]⟩
    replace A : R m1 a2 := iteInduction (fun _ => A) fun _ => go A
    exact ⟨H, A, iteInduction (motive := R _) (fun _ => go (up A)) fun _ => B, C⟩
  by_cases q : n = 0 ∨ pcW a2 = 0 <;> simp only [q, if_true, if_false]
  --> q : n = 0 ∨ pcW a2 = 0  ⊢ Est (net u) … fun d => …
  · have L (Y) := have ⟨_, a, _, c⟩ := A _ (in_mix Y); S.leaf ok lm a c
    --> L : ∀ (Y : Cfg), F pcSwap N h c k x t (mix (Known l o) K Y) ≤ 2 * ↑pcGap ∧ F pcSwap N h c k x t (mix (Known l o) K Y) ≤ ↑(acc1 + (2 * pcGap - m1) * (pcMay a2 1 + pcMay a2 0) + (if y / 2048 = 0 then m1 else 0) * pcMay a2 1) - 2 * ↑pcGap
    refine .const fun _ => le_min (by grw [Cond, E_le F_mix (L · |>.1)]) ?_
    --> ⊢ ↑u * Cond l o (F pcSwap N h c k x t) K ≤ ↑(pos (pcNet … (u * (2 * pcGap)))) - ↑(neg (pcNet (u * (acc1 + (2 * pcGap - m1) * (pcMay a2 1 + pcMay a2 0) + (if y / 2048 = 0 then m1 else 0) * pcMay a2 1)) (u * (2 * pcGap))))
    grw [Cond, E_le F_mix (L · |>.2), ← le_net]
    --> ⊢ ↑u * (↑… - 2 * ↑pcGap) ≤ ↑… - ↑(u * (2 * pcGap))
    simp only [mul_sub, Nat.cast_mul, Nat.cast_ofNat, le_rfl]
  --> q : ¬(n = 0 ∨ pcW a2 = 0)  ⊢ Est (net u) … fun d => …
  have e : (if u % more = 0 then more else 1) * (if u % more = 0 then u / more else u) = u := by
    split_ifs with e; /-> e : u % more = 0  ⊢ more * (u / more) = u -/ exacts [Nat.mul_div_cancel' (Nat.dvd_of_mod_eq_zero e), one_mul _]
  generalize ite (u % more = 0) more 1 = i, ite (u % more = 0) _ u = v at e ⊢
  --> i v : ℕ;  e : i * v = u
  --> ⊢ Est (net u) (↑u * Cond l o (F pcSwap N h c k x t) K) fun d => kids (part (wrap d) 0) i v
  replace q : n ≠ 0 := q ∘ .inl
  have T := S.kid (h := h) (A K fun _ _ => rfl).1 (by omega) (s := s) (min_le_left ..) _ fun w J S I => ih (n - 1) (by omega) (u := v) (acc := acc1)
    (a := a2 + 36028797018963968 * s) (b := b1 + 36028797018963968 * s) S (by omega) lm fun X i => ⟨(I X i).1, by
      --> A : ∀ (X : Cfg), In l o K X → Holds l o w✝ X ∧ …;  e : i✝ * v = u;  J : Cfg
      --> S : St N (l + 1) (o - ↑s) (sh + s) y c k x t
      --> I : ∀ (X : Cfg), In (l + 1) (o - ↑s) J X → Holds (l + 1) (o - ↑s) w X ∧ In l o K X;  X : Cfg
      --> i : In (l + 1) (o - ↑s) J X
      --> ⊢ (∀ v ≤ 64, pcView m1 ≤ v → Ans N h v c k x t (o - ↑s) (a2 + 36028797018963968 * s) X) ∧ (∀ v ≤ 64, pcView (m1 + 1) ≤ v → Ans N h v c k x t (o - ↑s) (b1 + 36028797018963968 * s) X) ∧ ∑ i ∈ Finset.range m1, term N h c k x t X i ≤ ↑acc1
      simpa only [Ans, move_spec] using (A X (I X i).2).2⟩
  --> T : ∀ (a j i : ℕ), Est (net v) (↑v * Cond l o (F pcSwap N h c k x t) K) fun d => app (pcHigh (n - 1) (wrap (part d i)) 0 v acc1 m1 (b1 + 36028797018963968 * s) (a2 + 36028797018963968 * s) (l + 1) y (sh + s)) (grow l (rot a (rnd d 0)) (if l < 13 then 0 else rnd d (j + 1)) (max 1 (2 * s)) w)
  convert e ▸ Est.split (fun j => T (pcShift j i) (3 * j) j) i using 2 with d
  --> d : Draw
  --> ⊢ kids (part (wrap d) 0) i v = ∑ j ∈ Finset.range i, app (pcHigh (n - 1) (wrap (part d j)) 0 v acc1 m1 (b1 + 36028797018963968 * s) (a2 + 36028797018963968 * s) (l + 1) y (sh + s)) (grow l (rot (pcShift j i) (rnd d 0)) (if l < 13 then 0 else rnd d (3 * j + 1)) (max 1 (2 * s)) w)
  simp only [high_part, kids, show part (wrap d) 0 = d from rfl]
  simp only [app, grow, rnd, rot, q, ↓reduceIte, Nat.reduceMul, Nat.reduceAdd, Nat.reduceMod, Nat.reducePow, Nat.reduceLT]
  rfl

lemma St.next (S : St N l o sh y c k x t) (ok : Ok) (A : ∀ X, In l o K X → Holds l o w X ∧ Ask N h c k x t o r X) (e : app (pcEval r 0 l 0 y sh) w = a) :
    pcW a = 0 ∧ (∀ κ (u : ℕ), Est (pay κ) (u * Cond l o (F pcSwap N h c k x t) K) fun _ => 0) ∨ pcW a ≠ 0 ∧ ∀ X, In l o K X → Ask N h c k x t o a X :=
  have s (X I) := S.step ok (A X I).1 (A X I).2 e
  (em _).imp (fun z => ⟨z, fun _ u => .const fun _ => (mul_nonpos_of_nonneg_of_nonpos u.cast_nonneg (E_le F_mix fun Y => (s _ (in_mix Y)).1 z)).trans
    (by simp [pay, pos, neg])⟩) fun z => ⟨z, fun X I => (s X I).2 z⟩

lemma risk_top (ok : Ok) (le : pcUnit * (2 * pcGap) ≤ b) : Risk N h pcLegs b := by
  intro o sh y c k x t r w K S _ A
  --> o : ℤ;  sh y : ℕ;  c : ℤ;  k x t r : ℕ;  w : ℕ → ℕ;  K : Cfg;  S : St N pcLegs o sh y c k x t
  --> a✝ : k < pcLegs;  A : ∀ (X : Cfg), In pcLegs o K X → Holds pcLegs o w X ∧ Ask N h c k x t o r X
  --> ⊢ Est (pay ↑b) (↑(pcLeaves pcLegs) * Cond pcLegs o (F pcSwap N h c k x t) K) (tree r pcLegs y sh w)
  unfold tree app pcTree
  simp only [pcLeaves, Nat.sub_self, prod_range_zero, one_mul, ↓reduceIte]
  obtain ⟨z, B⟩ | ⟨z, B⟩ := S.next ok A rfl <;> simp only [z, ↓reduceIte]
  --> z : pcW (app (pcEval r 0 pcLegs 0 y sh) w) = 0
  --> B : ∀ (κ : ℝ) (u : ℕ), Est (pay κ) (↑u * Cond pcLegs o (F pcSwap N h c k x t) K) fun x => 0
  --> ⊢ Est (pay ↑b) (↑pcUnit * …) fun d => pcNet (0 / 4294967296) (0 % 4294967296)
  · exact B ..
  --> z : pcW (app (pcEval r 0 pcLegs 0 y sh) w) ≠ 0
  --> B : ∀ (X : Cfg), In pcLegs o K X → Ask N h c k x t o (app (pcEval r 0 pcLegs 0 y sh) w) X  ⊢ (long)
  refine (S.high ok (Nat.add_sub_cancel' ok.2.1).le (Nat.zero_le _) fun X I => ?_).net le
  --> X : Cfg;  I : In pcLegs o K X  ⊢ (long)
  have a (m v l) (_ : m ≤ v) : Ans N h v c k x t o _ X := (if_neg z).mpr ((B X I).2 v l)
  --> a : ∀ (m v : ℕ), v ≤ 64 → m ≤ v → Ans N h v c k x t o (app (pcEval r 0 pcLegs 0 y sh) w) X  ⊢ (long)
  exact ⟨(A X I).1, a _, a _, Nat.cast_nonneg _⟩

lemma Risk.node (R : Risk N h (l + 1) κ) (ok : Ok) (lt : l < pcLegs) (S : St N l o sh y c k x t) (A : ∀ X, In l o K X → Holds l o w X ∧ Ask N h c k x t o r X) :
    ∃ T, Est (pay κ) (pcLeaves (l + 1) * Cond l o (F pcSwap N h c k x t) K) T ∧
      tree r l y sh w = fun d => ∑ j ∈ range (if l = k then 1 else pcMore l + 1), T (part (fan d) j) := by
  unfold tree app pcTree
  extract_lets a s e kids
  --> a s e : ℕ;  kids : Draw → ℕ → ℕ
  --> ⊢ ∃ T, … ∧ (fun d => have z := if pcW a = 0 then 0 else if pcLegs - l = 0 then pcHigh (20 - l) (wrap d) 0 pcUnit 0 0 a a l y sh (w 0) (w 1) (w 2) (w 3) (w 4) (w 5) (w 6) (w 7) (w 8) (w 9) (w 10) (w 11) (w 12) (w 13) (w 14) (w 15) (w 16) (w 17) (w 18) (w 19) (w 20) else kids (part (wrap d) 0) (if l = y / 2048 then 1 else pcMore l + 1); if pcLegs - l = 0 then pcNet (z / 4294967296) (z % 4294967296) else z) = …
  obtain ⟨z, B⟩ | ⟨z, B⟩ := S.next (a := a) ok A rfl <;> simp only [z, Nat.sub_ne_zero_of_lt lt, ↓reduceIte]
  --> z : pcW a = 0;  B : ∀ (κ : ℝ) (u : ℕ), Est (pay κ) (↑u * Cond l o (F pcSwap N h c k x t) K) fun x => 0
  --> ⊢ ∃ T, … ∧ (fun d => 0) = …
  · exact ⟨_, B .., by simp⟩
  --> z : pcW a ≠ 0;  B : ∀ (X : Cfg), In l o K X → Ask N h c k x t o a X  ⊢ ∃ T, … ∧ (fun d => …) = …
  refine ⟨_, S.kid (A K fun _ _ => rfl).1 (lt.trans_le ok.2.1) (s := s) (min_le_left ..) _ (fun w J U I => R (r := a + 36028797018963968 * s) U
    (by have := S.fit; omega) fun X i => ⟨(I X i).1, by simpa only [Ask, move_spec] using B X (I X i).2⟩) 0 0 0, funext fun d => ?_⟩
  --> d : Draw
  --> ⊢ … = ∑ j ∈ …, tree (a + 36028797018963968 * s) (l + 1) y (sh + s) (grow l (rot 0 (rnd (part (fan d) j) 0)) (if l < 13 then 0 else rnd (part (fan d) j) (0 + 1)) (max 1 (2 * s)) w) (part (part (fan d) j) 0)
  have f (j) : rnd (part (fan d) j) 0 = rnd d (3 * j) ∧ rnd (part (fan d) j) 1 = rnd d (3 * j + 1) ∧ part (part (fan d) j) 0 = part d j := ⟨rfl, rfl, rfl⟩
  simp only [rot_zero, zero_add, f, tree_part, kids, S.eq.1, show part (wrap d) 0 = d from rfl]
  simp only [app, grow, rnd, Nat.sub_ne_zero_of_lt lt, ↓reduceIte, Nat.reduceMul, Nat.reduceAdd, Nat.reduceMod, Nat.reducePow, Nat.reduceLT, Nat.sub_sub, e]

lemma leaves_eq (h : l < pcLegs) : (pcLeaves l : ℝ) = (pcMore l + 1) * pcLeaves (l + 1) := by
  rw [pcLeaves, show pcLegs - l = pcLegs - (l + 1) + 1 by omega, prod_range_succ', mul_right_comm, mul_comm]
  --> ⊢ ↑((pcMore (l + 0) + 1) * ((∏ k ∈ range (pcLegs - (l + 1)), (pcMore (l + (k + 1)) + 1)) * pcUnit)) = …
  simp [pcLeaves, add_assoc, add_comm 1]

lemma Est.le {T : Draw → ℕ} {a b : ℝ} (h : Est (pay κ) a T) (l : κ ≤ b) : a ≤ ∫ d, pay b s (T d) ∂law :=
  (h.map (q := pay b) id fun _ _ => ite_mono (add_le_add le_rfl l) le_rfl).2 s

lemma Risk.rim (R : Risk N h (l + 3) κ) (ok : Ok) (lt : l + 2 < pcLegs) (fit : 40 ≤ o + 2 * (l + 2) ∧ o + 100 ≤ N) (hx : x < 4 * l + 19) (ht : t < 5) :
    Est (pay κ) (pcLeaves (l + 3) * Cond (l + 2) o (F pcSwap N h o (l + 2) (x + 2) t) fun _ => false) (sample (l + 1) x t) := by
  have S : St N (l + 2) o 0 (2048 * (l + 2) + 8 * (x + 2) + t) o (l + 2) (x + 2) t := have := ok.2.1; ⟨by omega, ⟨ht, lt⟩, by omega, by omega⟩
  obtain ⟨T, A, e⟩ := R.node (w := fun _ => 0) (K := fun _ => false) ok lt S fun X I => ⟨fun u m i => iff_of_false (by simp [half])
    fun n => Bool.false_ne_true ((I _ (by dsimp only [Known]; omega)).symm.trans n.2.2), S.start ..⟩
  --> T : Draw → ℕ
  --> A : Est (pay κ) (↑(pcLeaves (l + 2 + 1)) * Cond (l + 2) o (F pcSwap N h o (l + 2) (x + 2) t) fun x => false) T
  --> e : (tree (pcStart (2048 * (l + 2) + 8 * (x + 2) + t) 0) (l + 2) (2048 * (l + 2) + 8 * (x + 2) + t) 0 fun x => 0) = fun d => ∑ j ∈ range (if l + 2 = l + 2 then 1 else pcMore (l + 2) + 1), T (part (fan d) j)
  unfold sample
  --> ⊢ Est (pay κ) … fun d => have y := 2048 * (l + 1 + 1) + 8 * (x + 2) + t; if l + 1 = 0 then root x t (rnd d 0) (part d 0) else tree (pcStart y 0) (l + 1 + 1) y 0 (fun x => 0) (part d 0)
  simpa only [e, if_true, sum_range_one, l.succ_ne_zero, if_false] using ((A.comp (law_part 0)).comp law_fan).comp (law_part 0)

lemma Risk.down (R : Risk N h (l + 3) (pcRisk (l + 3) + κ)) (ok : Ok) (lt : l + 2 < pcLegs) {m b : ℝ} (le : mean (l + 1) κ ≤ m)
    (f : Fits (pcMore (l + 2)) m (pcRisk (l + 3) + κ) b) : Risk N h (l + 2) b := by
  intro o sh y c k x t r w K S lk A
  --> o : ℤ;  sh y : ℕ;  c : ℤ;  k x t r : ℕ;  w : ℕ → ℕ;  K : Cfg;  S : St N (l + 2) o sh y c k x t
  --> lk : k < l + 2;  A : ∀ (X : Cfg), In (l + 2) o K X → Holds (l + 2) o w X ∧ Ask N h c k x t o r X
  --> ⊢ Est (pay b) (↑(pcLeaves (l + 2)) * Cond (l + 2) o (F pcSwap N h c k x t) K) (tree r (l + 2) y sh w)
  obtain ⟨T, B, e⟩ := R.node ok lt S A
  --> T : Draw → ℕ
  --> B : Est (pay (↑(pcRisk (l + 3)) + κ)) (↑(pcLeaves (l + 2 + 1)) * Cond (l + 2) o (F pcSwap N h c k x t) K) T
  --> e : tree r (l + 2) y sh w = fun d => ∑ j ∈ range (if l + 2 = k then 1 else pcMore (l + 2) + 1), T (part (fan d) j)
  rw [e, if_neg lk.ne', leaves_eq lt, mul_assoc]
  --> ⊢ Est (pay b) ((↑(pcMore (l + 2)) + 1) * (↑(pcLeaves (l + 2 + 1)) * …)) fun d => ∑ j ∈ range (pcMore (l + 2) + 1), T (part (fan d) j)
  refine (B.sum (le.trans' ?_) f).comp law_fan
  --> ⊢ ↑(pcLeaves (l + 2 + 1)) * Cond (l + 2) o (F pcSwap N h c k x t) K ≤ mean (l + 1) κ
  have C (x) := continuous_finsetSum (range 5) fun t _ => @F_mix N h (l + 2) (l + 2) (x + 2) t o o fun _ => false
  --> C : ∀ (x : ℕ), Continuous fun a => ∑ i ∈ range 5, F pcSwap N h o (l + 2) (x + 2) i (mix (Known (l + 2) o) (fun x => false) a)
  grw [Cond, E_mono F_mix (continuous_finsetSum _ fun x _ => C x) fun Y => S.range lt ok.gap fun z n => (if_neg n).trans (if_neg n).symm]
  --> ⊢ (↑(pcLeaves (l + 2 + 1)) * E fun a => ∑ i ∈ range (4 * (l + 2) + 11), ∑ i_1 ∈ range 5, F pcSwap N h o (l + 2) (i + 2) i_1 (mix (Known (l + 2) o) (fun x => false) a)) ≤ mean (l + 1) κ
  simp only [E_sum _ C, E_sum _ fun _ => F_mix, mul_sum]
  --> ⊢ (∑ x ∈ range (4 * (l + 2) + 11), ∑ i ∈ range 5, ↑(pcLeaves (l + 2 + 1)) * E fun Y => F pcSwap N h o (l + 2) (x + 2) i (mix (Known (l + 2) o) (fun x => false) Y)) ≤ mean (l + 1) κ
  exact sum_le_sum fun x p => sum_le_sum fun t q => (R.rim ok lt S.fit.2.2.2.2 (mem_range.1 p) (mem_range.1 q)).2 _

lemma ex_risk (ok : Ok) (T : Tuned) (big : 200 ≤ N) (h : ℕ) (le : l ≤ pcLegs - 2) : (∀ i ∈ Ico l (pcLegs - 2), Sims (i + 1)) ∧ ∃ e ≥ 0,
    Risk N h (l + 2) (pcRisk (l + 2) + e) ∧ ∀ κ ≥ e, Real.log 1000000000 * e ≤ ∑ i ∈ Ico l (pcLegs - 2), pcReps (i + 1) * (mean (i + 1) κ - pcMean (i + 1))⁺ := by
  induction le using Nat.decreasingInduction with
  --> ⊢ (∀ i ∈ Ico (pcLegs - 2) (pcLegs - 2), Sims (i + 1)) ∧ ∃ e ≥ 0, Risk N h (pcLegs - 2 + 2) (↑(pcRisk (pcLegs - 2 + 2)) + e) ∧ ∀ κ ≥ e, Real.log 1000000000 * e ≤ ∑ i ∈ Ico (pcLegs - 2) (pcLegs - 2), …
  | self => exact ⟨by simp only [Ico_self, forall_mem_empty_iff], 0, le_rfl, by rw [add_zero, Nat.sub_add_cancel ok.1]; exact risk_top ok T.2.2.2.1, by simp⟩
  | of_succ l lt ih =>
  --> lt : l < pcLegs - 2
  --> ih : (∀ i ∈ Ico (l + 1) (pcLegs - 2), Sims (i + 1)) ∧ ∃ e ≥ 0, Risk N h (l + 1 + 2) (↑(pcRisk (l + 1 + 2)) + e) ∧ ∀ κ ≥ e, Real.log 1000000000 * e ≤ ∑ i ∈ Ico (l + 1) (pcLegs - 2), ↑(pcReps (i + 1)) * (mean (i + 1) κ - ↑(pcMean (i + 1)))⁺
  obtain ⟨S, e, p, R, q⟩ := ih
  --> S : ∀ i ∈ Ico (l + 1) (pcLegs - 2), Sims (i + 1);  e : ℝ;  p : e ≥ 0
  --> R : Risk N h (l + 1 + 2) (↑(pcRisk (l + 1 + 2)) + e)
  --> q : ∀ κ ≥ e, Real.log 1000000000 * e ≤ ∑ i ∈ Ico (l + 1) (pcLegs - 2), ↑(pcReps (i + 1)) * (mean (i + 1) κ - ↑(pcMean (i + 1)))⁺
  obtain ⟨f, -, r⟩ := T.2.2.2.2 l lt
  --> f : pcFits (pcMore (l + 2)) (pcMean (l + 1)) (pcRisk (l + 3)) (pcRisk (l + 2)) = 1
  --> r : Real.log 1000000000 * (↑(pcMore (l + 2)) + 1) ≤ ↑(pcReps (l + 1))
  replace f := fits f p (posPart_nonneg (mean (l + 1) e - pcMean (l + 1)))
  --> f : Fits (pcMore (l + 2)) (↑(pcMean (l + 1)) + (mean (l + 1) e - ↑(pcMean (l + 1)))⁺) (↑(pcRisk (l + 3)) + e) (↑(pcRisk (l + 2)) + (e + (↑(pcMore (l + 2)) + 1) * (mean (l + 1) e - ↑(pcMean (l + 1)))⁺))
  refine ⟨?_, _, by positivity, R.down ok (by omega) (le_add_of_sub_left_le (le_posPart _)) f, fun κ m => ?_⟩
  --> ⊢ ∀ i ∈ Ico l (pcLegs - 2), Sims (i + 1)
  · rw [← insert_Ico_add_one_left_eq_Ico lt, forall_mem_insert]
    --> ⊢ Sims (l + 1) ∧ ∀ x ∈ Ico (l + 1) (pcLegs - 2), Sims (x + 1)
    exact ⟨fun _ a _ b => (R.rim (o := 40) ok (by omega) (by omega) a b).1, S⟩
  --> κ : ℝ;  m : κ ≥ e + (↑(pcMore (l + 2)) + 1) * (mean (l + 1) e - ↑(pcMean (l + 1)))⁺
  --> ⊢ Real.log 1000000000 * (e + (↑(pcMore (l + 2)) + 1) * (mean (l + 1) e - ↑(pcMean (l + 1)))⁺) ≤ …
  replace m := le_of_add_le_of_nonneg_left m (by positivity)
  --> m : e ≤ κ
  grw [sum_eq_sum_Ico_succ_bot lt, mul_add, q κ m, ← mul_assoc, r, add_comm]
  --> ⊢ ↑(pcReps (l + 1)) * … + ∑ i ∈ Ico (l + 1) (pcLegs - 2), … ≤ ↑(pcReps (l + 1)) * (mean (l + 1) κ - ↑(pcMean (l + 1)))⁺ + ∑ k ∈ Ico (l + 1) (pcLegs - 2), ↑(pcReps (k + 1)) * (mean (k + 1) κ - ↑(pcMean (k + 1)))⁺
  unfold mean; gcongr _ * ?_ + _
  --> ⊢ (∑ j ∈ range (kinds (l + 1)), ∑ t ∈ range 5, ∫ (d : Draw), pay (↑(pcRisk (l + 1 + 2)) + e) (pcBank - pcRisk (l + 1 + 2)) (sample (l + 1) j t d) ∂law - ↑(pcMean (l + 1)))⁺ ≤ (∑ j ∈ range (kinds (l + 1)), ∑ t ∈ range 5, ∫ (d : Draw), pay (↑(pcRisk (l + 1 + 2)) + κ) (pcBank - pcRisk (l + 1 + 2)) (sample (l + 1) j t d) ∂law - ↑(pcMean (l + 1)))⁺
  refine posPart_mono (sub_le_sub_right (sum_le_sum fun _ a => sum_le_sum fun _ b => ?_) _)
  --> a : x✝¹ ∈ range (kinds (l + 1));  b : x✝ ∈ range 5
  --> ⊢ ∫ (d : Draw), pay (↑(pcRisk (l + 1 + 2)) + e) (pcBank - pcRisk (l + 1 + 2)) (sample (l + 1) x✝¹ x✝ d) ∂law ≤ ∫ (d : Draw), pay (↑(pcRisk (l + 1 + 2)) + κ) (pcBank - pcRisk (l + 1 + 2)) (sample (l + 1) x✝¹ x✝ d) ∂law
  exact (R.rim (o := 40) ok (by omega) (by omega) (mem_range.1 a) (mem_range.1 b)).1.mono (g := pay (_ + κ) _) fun _ => ite_mono (by grw [m]) le_rfl

lemma root_holds (B : Cfg) (c : ℤ) : Holds 2 (c - 4) (rootWord (word 0 B)) (B ∘ seed c) := fun u l i => by
  --> ⊢ (half u (rootWord (word 0 B) (2 - u / 2))).testBit i = true ↔ i < 32 ∧ u + i < 2 * 2 + 6 ∧ (B ∘ seed c) (↑u, c - 4 + ↑i + 1) = true
  have e (w) : half u (rootWord w (2 - u / 2)) = w / 2 ^ (10 * u) % 2 ^ (10 - u) := by
    have l (w) : w % 2 ^ (2 * (2 - u / 2) + 6) < 4294967296 :=
      (Nat.mod_lt _ (Nat.two_pow_pos _)).trans_le (Nat.pow_le_pow_right (j := 32) two_pos (by omega))
    rw [rootWord, if_pos (by omega), half, mod_cons (l _), div_cons (l _) dvd_rfl, Nat.div_one]
    --> ⊢ (if u % 2 = 0 then w / 2 ^ (40 - 20 * (2 - u / 2)) % 2 ^ (2 * (2 - u / 2) + 6) else w / 2 ^ (50 - 20 * (2 - u / 2)) % 2 ^ (2 * (2 - u / 2) + 5)) = w / 2 ^ (10 * u) % 2 ^ (10 - u)
    interval_cases u <;> rfl
  rw [e, Nat.testBit_mod_two_pow, Bool.and_eq_true, decide_eq_true_eq, ← and_assoc, show _ ∧ u + i < _ ↔ i < 10 - u by omega]
  --> ⊢ i < 10 - u ∧ (word 0 B / 2 ^ (10 * u)).testBit i = true ↔ i < 10 - u ∧ …
  refine and_congr_right fun m => Eq.congr_left ?_
  --> m : i < 10 - u  ⊢ (word 0 B / 2 ^ (10 * u)).testBit i = (B ∘ seed c) (↑u, c - 4 + ↑i + 1)
  rw [← Nat.testBit_add, word_bit _ _ (by omega)]
  --> ⊢ B (0, ↑(i + 10 * u)) = (B ∘ seed c) (↑u, c - 4 + ↑i + 1)
  exact congrArg (fun i => B (0, i)) (by dsimp only; /-> ⊢ ↑(i + 10 * u) = 10 * ↑u + (c - 4 + ↑i + 1) - c + 3 -/ omega)

lemma Risk.root (R : Risk N h 2 κ) (ok : Ok) {s : Bool} (hs : pcSide = s.toNat) (lc : 100 ≤ c ∧ c + 100 < N) {b : ℝ} (le : κ ≤ pcRisk 2 + b) : Sims 0 ∧
    pcLeaves 2 * (5 / 2 * (Problem.sign s * ∑ i ∈ range (2 * pcGap), (D N (2 * pcLegs + 50 + h) c - D N (2 * pcLegs + 2 + i) c))) ≤ mean 0 b := by
  let g (j t w) (B : Cfg) := if j = 0 ∧ w / 8388608 % 2 = pcSide then 0 else Root (c - (j : ℕ)) (F pcSwap N h (c - j) 0 (if j = 0 then 1 else sel w) t) B
  have C (j t) := sel_cont (g := g j t) fun _ => continuous_const.if_const _ (cond_cont F_cont _)
  --> C : ∀ (j t : ℕ), Continuous fun B => g j t (word 0 B) B
  have A (j) (p : j < 2) (t) (q : t < 5) : Est (pay κ) (pcLeaves 2 * E fun B => g j t (word 0 B) B) (sample 0 j t) := by
    have := fun h => Est.words (p := pay κ) (T := fun w _ => Perc.root j t w) ((C j t).const_mul (pcLeaves 2 : ℝ)) h 0 0 0
    --> this : (∀ (B : Cfg), Est (pay κ) (↑(pcLeaves 2) * g j t (word 0 B) B) (Perc.root j t (word 0 B))) → Est (pay κ) (E fun x => ↑(pcLeaves 2) * g j t (word 0 x) x) fun d => Perc.root j t (rot 0 (rnd d 0)) (part d 0)
    simp only [rot_zero, E_mul] at this
    --> this : … → Est (pay κ) (↑(pcLeaves 2) * E fun X => g j t (word 0 X) X) fun d => Perc.root j t (rnd d 0) (part d 0)
    unfold sample
    --> ⊢ Est (pay κ) … fun d => have y := 2048 * (0 + 1) + 8 * (j + 2) + t; if 0 = 0 then Perc.root j t (rnd d 0) (part d 0) else tree (pcStart y 0) (0 + 1) y 0 (fun x => 0) (part d 0)
    simp only [if_true]
    --> ⊢ Est (pay κ) (↑(pcLeaves 2) * E fun B => g j t (word 0 B) B) fun d => Perc.root j t (rnd d 0) (part d 0)
    refine this fun B => ?_
    --> B : Cfg  ⊢ Est (pay κ) (↑(pcLeaves 2) * g j t (word 0 B) B) (Perc.root j t (word 0 B))
    unfold g Perc.root
    --> ⊢ Est (pay κ) (↑(pcLeaves 2) * if j = 0 ∧ word 0 B / 8388608 % 2 = pcSide then 0 else Root (c - ↑j) (F pcSwap N h (c - ↑j) 0 (if j = 0 then 1 else sel (word 0 B)) t) B) fun d => have y := (8 * if j = 0 then 1 else sel (word 0 B)) + t; if j = 0 ∧ word 0 B / 8388608 % 2 = pcSide then 0 else tree (pcStart y 4) 2 y 4 (rootWord (word 0 B)) d
    generalize e : ite (j = 0) 1 (sel _) = x
    --> x : ℕ;  e : (if j = 0 then 1 else sel (word 0 B)) = x
    --> ⊢ Est (pay κ) (↑(pcLeaves 2) * if … then 0 else Root (c - ↑j) (F pcSwap N h (c - ↑j) 0 x t) B) fun d => have y := 8 * x + t; …
    replace e : 1 ≤ x ∧ x ≤ 4 := by unfold sel at e; /-> e : (if j = 0 then 1 else 3 + pcRight (min (word 0 B) (9223372036854775807 - word 0 B)) % 2) = x -/ split_ifs at e <;> omega
    split_ifs
    --> h✝ : j = 0 ∧ word 0 B / 8388608 % 2 = pcSide
    --> ⊢ Est (pay κ) (↑(pcLeaves 2) * 0) fun d => have y := 8 * x + t; 0
    · exact .const fun _ => (mul_zero _).trans_le (by simp [pay, pos, neg])
    --> h✝ : ¬(j = 0 ∧ word 0 B / 8388608 % 2 = pcSide)
    --> ⊢ Est (pay κ) (↑(pcLeaves 2) * …) fun d => have y := 8 * x + t; …
    refine R ⟨by omega, ⟨q, two_pos.trans_le ok.1⟩, by omega, by omega⟩ two_pos fun X I => ⟨fun u m i => ?_, St.start (l := 2) ⟨by omega, ⟨q, two_pos.trans_le ok.1⟩, by omega, by omega⟩ ..⟩
    --> X : Cfg;  I : In 2 (c - ↑j - 4) (B ∘ seed (c - ↑j)) X;  u : ℕ;  m : u ≤ 2 * 2 + 1;  i : ℕ
    --> ⊢ (half u (rootWord (word 0 B) (2 - u / 2))).testBit i = true ↔ i < 32 ∧ u + i < 2 * 2 + 6 ∧ X (↑u, c - ↑j - 4 + ↑i + 1) = true
    exact (root_holds B _ u m i).trans <| and_congr_right' <| and_congr_right fun n => by rw [I _ (by clear * - m n; dsimp only [Known]; /-> n : u + i < 2 * 2 + 6  ⊢ 0 ≤ ↑u ∧ ↑u ≤ 2 * ↑2 + 1 ∧ c - ↑j - 4 < c - ↑j - 4 + ↑i + 1 ∧ ↑u + (c - ↑j - 4 + ↑i + 1) ≤ 2 * ↑2 + 6 + (c - ↑j - 4) -/ omega)]
  refine ⟨fun j p t q => (A j p t q).1, le_of_eq_of_le ?_ (sum_le_sum fun j p => sum_le_sum fun t q => (A j (mem_range.1 p) t (mem_range.1 q)).le le)⟩
  --> ⊢ … = ∑ i ∈ range (kinds 0), ∑ i_1 ∈ range 5, ↑(pcLeaves 2) * E fun B => g i i_1 (word 0 B) B
  have e (B) : word 0 B / 8388608 % 2 = pcSide ↔ B (0, 23) = s := by
    rw [hs, show 8388608 = 2 ^ 23 from rfl, ← Nat.toNat_testBit, word_bit 0 B (by decide), Nat.cast_ofNat]
    --> ⊢ (B (0, 23)).toNat = s.toNat ↔ B (0, 23) = s
    cases B (0, 23) <;> cases s <;> decide
  simp only [← mul_sum, ← E_sum _ (C _), slots ok.1 (show 0 < c ∧ c + 1 < N by omega) hs, kinds, if_true, sum_range_succ _ 1, sum_range_one]
  --> ⊢ ↑(pcLeaves 2) * ((E fun B => if B (0, 23) = s then 0 else ∑ t ∈ range 5, Root c (F pcSwap N h c 0 1 t) B) + E fun B => ∑ t ∈ range 5, Root (c - 1) (F pcSwap N h (c - 1) 0 (sel (word 0 B)) t) B) = (↑(pcLeaves 2) * E fun X => ∑ i ∈ range 5, g 0 i (word 0 X) X) + ↑(pcLeaves 2) * E fun X => ∑ i ∈ range 5, g 1 i (word 0 X) X
  simp only [g, e, sum_ite_irrel, sum_const_zero, one_ne_zero, true_and, false_and, if_true, if_false, Nat.cast_zero, Nat.cast_one, sub_zero, mul_add]

lemma Sims.rep (S : Sims t) (l : pcRisk (t + 2) < pcBank) (b : 0 ≤ κ) : Sim (pcRep · t) ∧ EV (pcRep · t ^ (pcBank / (pcBank + κ))) (mean t κ / (pcBank + κ)) := by
  have e (d) : pcRep d t = ∏ i ∈ range (5 * kinds t), pcBet t (sample t (i / 5) (i % 5) (part (fan d) i)) := by
    have f (j) : rnd (part (fan d) j) 0 = rnd d (3 * j) ∧ part (part (fan d) j) 0 = part d j := ⟨rfl, rfl⟩
    simp only [sample, root, f, tree_part]
    simp only [pcRep, kinds, pcRoot, pcRim, app, rootWord, sel, rnd, Nat.reduceMul, Nat.reduceSub, Nat.reduceAdd, Nat.reducePow, Nat.reduceLT, ↓reduceIte]
  have m (f : ℕ → ℕ → ℝ) (n) : ∑ j ∈ range n, ∑ t ∈ range 5, f j t = ∑ i ∈ range (5 * n), f (i / 5) (i % 5) := by
    induction n with
    --> ⊢ ∑ j ∈ range 0, ∑ t ∈ range 5, f j t = ∑ i ∈ range (5 * 0), f (i / 5) (i % 5)
    | zero => rfl
    --> ih : ∑ j ∈ range n, ∑ t ∈ range 5, f j t = ∑ i ∈ range (5 * n), f (i / 5) (i % 5)
    --> ⊢ ∑ j ∈ range (n + 1), ∑ t ∈ range 5, f j t = ∑ i ∈ range (5 * (n + 1)), f (i / 5) (i % 5)
    | succ n ih => rw [sum_range_succ, ih, Nat.mul_succ, sum_range_add]; /-> ⊢ ∑ i ∈ range (5 * n), f (i / 5) (i % 5) + ∑ t ∈ range 5, f n t = ∑ x ∈ range (5 * n), f (x / 5) (x % 5) + ∑ x ∈ range 5, f ((5 * n + x) / 5) ((5 * n + x) % 5) -/ simp [sum_range_succ, Nat.mul_add_div]
  replace S (i) (l : i < 5 * kinds t) := S (i / 5) (by omega) (i % 5) (by omega)
  --> S : ∀ i < 5 * kinds t, Sim (sample t (i / 5) (i % 5))
  simp only [e, mean, m, sum_div, ← Real.finsetProd_rpow _ _ fun _ _ => bet_nonneg ..]
  --> ⊢ (Sim fun x => ∏ i ∈ range (5 * kinds t), pcBet t (sample t (i / 5) (i % 5) (part (fan x) i))) ∧ EV (fun x => ∏ i ∈ range (5 * kinds t), pcBet t (sample t (i / 5) (i % 5) (part (fan x) i)) ^ (↑pcBank / (↑pcBank + κ))) (∑ i ∈ range (5 * kinds t), (∫ (d : Draw), pay (↑(pcRisk (t + 2)) + κ) (pcBank - pcRisk (t + 2)) (sample t (i / 5) (i % 5) d) ∂law) / (↑pcBank + κ))
  exact ⟨.prod fun i l => (((S i l).map (pcBet t)).comp (measurable_part i)).comp law_fan.1, (EV.prod _ fun i m => (S i m).bet l b).comp law_fan⟩

/-- Luck spent on hiding a larger risk is worth no more than luck spent on the last test. -/
theorem test (ok : Ok) (T : Tuned) {Q : Draw → Prop} (p : 1 / 10 ^ 9 < law.real {d | Q d})
    (q : ∀ d, Q d → Won (part d 51)) {s : Bool} (hs : pcSide = s.toNat) (lc : 100 ≤ c ∧ c + 100 < N) :
    Problem.sign s * ∑ i ∈ range (2 * pcGap), (D N (2 * pcLegs + 50 + h) c - D N (2 * pcLegs + 2 + i) c) ≤ 2 * pcGap * (pcEps - Glue.spare Q * pcPerNat) := by
  obtain ⟨S, e, e0, R, le⟩ := ex_risk ok T (N := N) (by omega) h (Nat.zero_le _)
  --> S : ∀ i ∈ Ico 0 (pcLegs - 2), Sims (i + 1);  e : ℝ;  e0 : e ≥ 0
  --> R : Risk N h (0 + 2) (↑(pcRisk (0 + 2)) + e)
  --> le : ∀ κ ≥ e, Real.log 1000000000 * e ≤ ∑ i ∈ Ico 0 (pcLegs - 2), ↑(pcReps (i + 1)) * (mean (i + 1) κ - ↑(pcMean (i + 1)))⁺
  obtain ⟨U, r0, lt, -, T⟩ := T
  --> U : 0 < pcUnit;  r0 : 0 < pcReps 0;  lt : pcRisk 2 < pcBank
  --> T : ∀ t < pcLegs - 2, pcFits (pcMore (t + 2)) (pcMean (t + 1)) (pcRisk (t + 3)) (pcRisk (t + 2)) = 1 ∧ pcRisk (t + 3) < pcBank ∧ Real.log 1000000000 * (↑(pcMore (t + 2)) + 1) ≤ ↑(pcReps (t + 1))
  have b0 := lt.pos
  --> b0 : 0 < pcBank
  obtain ⟨S0, M⟩ := R.root ok hs lc le_rfl
  --> S0 : Sims 0
  --> M : ↑(pcLeaves 2) * (5 / 2 * (Problem.sign s * ∑ i ∈ range (2 * pcGap), (D N (2 * pcLegs + 50 + h) c - D N (2 * pcLegs + 2 + i) c))) ≤ mean 0 e
  replace S (t) (l : t ≤ pcLegs - 2) := And.elim (Sims.rep (t := t) · · e0) (by cases t; /-> l : 0 ≤ pcLegs - 2  ⊢ Sims 0 ∧ pcRisk (0 + 2) < pcBank -/ exacts [⟨S0, lt⟩, ⟨S _ (mem_Ico.2 ⟨Nat.zero_le _, l⟩), (T _ l).2.1⟩])
  --> S : ∀ t ≤ pcLegs - 2, (Sim fun x => pcRep x t) ∧ EV (fun x => pcRep x t ^ (↑pcBank / (↑pcBank + e))) (mean t e / (↑pcBank + e))
  let Λ := Real.log 1000000000
  have l0 : 0 < Λ := Real.log_pos (by norm_num)
  let δ t := if t = 0 then min (Λ / pcReps 0 * pcBank) (mean t e - pcMean t)⁺ else (mean t e - pcMean t)⁺
  have d0 (t) : 0 ≤ δ t := by positivity
  have d1 (t) : δ t ≤ (mean t e - pcMean t)⁺ := (ite_le_sup ..).trans (max_le (min_le_right ..) le_rfl)
  have R (t) (l : t ≤ pcLegs - 2) : Rate t (if 0 ≤ mean t e - pcMean t then pcBank / (pcBank + e) else 0) (δ t / (pcBank + e)) := by
    have ⟨s, a, b, c⟩ := S t l
    --> hs : pcSide = s✝.toNat;  lc : 100 ≤ c✝ ∧ c✝ + 100 < ↑N
    --> M : ↑(pcLeaves 2) * (5 / 2 * (Problem.sign s✝ * ∑ i ∈ range (2 * pcGap), (D N (2 * pcLegs + 50 + h) c✝ - D N (2 * pcLegs + 2 + i) c✝))) ≤ mean 0 e
    --> s : Sim fun x => pcRep x t;  a : Sim fun x => pcRep x t ^ (↑pcBank / (↑pcBank + e))
    --> b : ∀ (d : Draw), 0 ≤ (fun x => pcRep x t ^ (↑pcBank / (↑pcBank + e))) d
    --> c : ∫ (d : Draw), (fun x => pcRep x t ^ (↑pcBank / (↑pcBank + e))) d ∂law ≤ Real.exp (-(mean t e / (↑pcBank + e)))
    refine ⟨by positivity, by positivity, s, ?_⟩
    --> ⊢ EV (fun x => pcRep x t ^ if 0 ≤ mean t e - ↑(pcMean t) then ↑pcBank / (↑pcBank + e) else 0) (δ t / (↑pcBank + e) + ↑(pcMean t) / ↑pcBank * if 0 ≤ mean t e - ↑(pcMean t) then ↑pcBank / (↑pcBank + e) else 0)
    replace d1 := (d1 t).trans_eq posPart_eq_ite
    --> d1 : δ t ≤ if 0 ≤ mean t e - ↑(pcMean t) then mean t e - ↑(pcMean t) else 0
    split_ifs at d1 ⊢
    --> h✝ : 0 ≤ mean t e - ↑(pcMean t);  d1 : δ t ≤ mean t e - ↑(pcMean t)
    --> ⊢ EV (fun x => pcRep x t ^ (↑pcBank / (↑pcBank + e))) (δ t / (↑pcBank + e) + ↑(pcMean t) / ↑pcBank * (↑pcBank / (↑pcBank + e)))
    · exact ⟨a, b, by grw [c, d1]; /-> ⊢ Real.exp (-(mean t e / (↑pcBank + e))) ≤ Real.exp (-((mean t e - ↑(pcMean t)) / (↑pcBank + e) + …)) -/ exact le_of_eq (congrArg _ (by field_simp; /-> ⊢ -mean t e = -(mean t e - ↑(pcMean t) + ↑(pcMean t)) -/ ring))⟩
    --> h✝ : ¬0 ≤ mean t e - ↑(pcMean t);  d1 : δ t ≤ 0
    --> ⊢ EV (fun x => pcRep x t ^ 0) (δ t / (↑pcBank + e) + ↑(pcMean t) / ↑pcBank * 0)
    · simp [EV, d1.antisymm (d0 t), Sim.const]
  obtain ⟨A, B⟩ := (test_le R (by
    --> ⊢ δ 0 / (↑pcBank + e) ≤ Real.log 1000000000 / ↑(pcReps 0) * if 0 ≤ mean 0 e - ↑(pcMean 0) then ↑pcBank / (↑pcBank + e) else 0
    split_ifs with n
    --> n : 0 ≤ mean 0 e - ↑(pcMean 0)
    --> ⊢ δ 0 / (↑pcBank + e) ≤ Real.log 1000000000 / ↑(pcReps 0) * (↑pcBank / (↑pcBank + e))
    · grw [show δ 0 ≤ _ from min_le_left .., mul_div_assoc]
    --> n : ¬0 ≤ mean 0 e - ↑(pcMean 0)  ⊢ δ 0 / (↑pcBank + e) ≤ Real.log 1000000000 / ↑(pcReps 0) * 0
    · grw [d1, posPart_eq_ite, if_neg n]; simp) (Nat.zero_le _) 999 (pcReps 0 - pcFirst)).batch (R 0 (Nat.zero_le _)) 1
  --> A : Sim fun x => (fun d w => pcTest 999 (part d 0) 0 (pcReps 0 - pcFirst) (w * ((∏ i ∈ range pcFirst, pcRep (part (part d 1) i) 0) * Real.exp (↑pcFirst * (↑(pcMean 0) / ↑pcBank))))) x 1
  --> B : 0 ≤ 1 → ∫ (d : Draw), ↑((fun d w => pcTest 999 (part d 0) 0 (pcReps 0 - pcFirst) (w * ((∏ i ∈ range pcFirst, pcRep (part (part d 1) i) 0) * Real.exp (↑pcFirst * (↑(pcMean 0) / ↑pcBank))))) d 1) ∂law ≤ (1 ^ if 0 ≤ mean 0 e - ↑(pcMean 0) then ↑pcBank / (↑pcBank + e) else 0) * Real.exp (-(↑(pcReps 0) * (δ 0 / (↑pcBank + e)) + ∑ i ∈ Ico 0 (pcLegs - 2), ↑(pcReps (i + 1)) * (δ (i + 1) / (↑pcBank + e))))
  simp only [one_mul, Real.one_rpow] at A B
  --> A : Sim fun x => pcTest 999 (part x 0) 0 (pcReps 0 - pcFirst) ((∏ i ∈ range pcFirst, pcRep (part (part x 1) i) 0) * …)
  --> B : 0 ≤ 1 → ∫ (d : Draw), ↑(pcTest 999 (part d 0) 0 (pcReps 0 - pcFirst) …) ∂law ≤ …
  replace A := A.map (Nat.cast (R := ℝ))
  --> A : Sim fun x => ↑(pcTest 999 (part x 0) 0 (pcReps 0 - pcFirst) …)
  have P := mul_meas_ge_le_integral_of_nonneg (μ := law) (.of_forall fun _ => Nat.cast_nonneg _) (A.comp (measurable_part 51)).int 1
  --> P : 1 * law.real {x | 1 ≤ ↑(pcTest 999 (part (part x 51) 0) 0 (pcReps 0 - pcFirst) ((∏ i ∈ range pcFirst, pcRep (part (part (part x 51) 1) i) 0) * Real.exp (↑pcFirst * (↑(pcMean 0) / ↑pcBank))))} ≤ ∫ (x : Draw), ↑(pcTest 999 (part (part x 51) 0) 0 (pcReps 0 - pcFirst) ((∏ i ∈ range pcFirst, pcRep (part (part (part x 51) 1) i) 0) * Real.exp (↑pcFirst * (↑(pcMean 0) / ↑pcBank)))) ∂law
  rw [one_mul] at P
  --> P : law.real {x | 1 ≤ ↑(pcTest 999 (part (part x 51) 0) 0 (pcReps 0 - pcFirst) ((∏ i ∈ range pcFirst, pcRep (part (part (part x 51) 1) i) 0) * Real.exp (↑pcFirst * (↑(pcMean 0) / ↑pcBank))))} ≤ ∫ (x : Draw), ↑(pcTest 999 (part (part x 51) 0) 0 (pcReps 0 - pcFirst) ((∏ i ∈ range pcFirst, pcRep (part (part (part x 51) 1) i) 0) * Real.exp (↑pcFirst * (↑(pcMean 0) / ↑pcBank)))) ∂law
  replace P := (measureReal_mono (s₁ := {d | Q d}) fun d h => (Nat.one_le_cast (α := ℝ)).2 ((ite_eq_iff.1 (q d h)).resolve_left (zero_ne_one ·.2)).2.ge).trans P
  --> P : law.real {d | Q d} ≤ …
  grw [int_comp (law_part 51) A.int.1, B zero_le_one] at P
  --> P : law.real {d | Q d} ≤ Real.exp (-(↑(pcReps 0) * (δ 0 / (↑pcBank + e)) + ∑ i ∈ Ico 0 (pcLegs - 2), ↑(pcReps (i + 1)) * (δ (i + 1) / (↑pcBank + e))))
  have s0 : 0 < Glue.spare Q := Real.log_pos (by linarith only [p])
  replace P : Glue.spare Q ≤ Λ + -_ := Real.exp_le_exp.1 (by grw [Glue.exp_spare p, P, Real.exp_add, Real.exp_log (by norm_num), show (10 ^ 9 : ℝ) = 1000000000 by norm_num])
  --> P : Glue.spare Q ≤ Λ + -…
  simp only [← mul_div_assoc, ← sum_div, ← add_div, δ, Nat.succ_ne_zero, if_true, if_false] at P
  --> P : Glue.spare Q ≤ Λ + -((↑(pcReps 0) * min (Λ / ↑(pcReps 0) * ↑pcBank) (mean 0 e - ↑(pcMean 0))⁺ + ∑ i ∈ Ico 0 (pcLegs - 2), ↑(pcReps (i + 1)) * (mean (i + 1) e - ↑(pcMean (i + 1)))⁺) / (↑pcBank + e))
  grw [← le e le_rfl, le_add_neg_iff_add_le, ← le_sub_iff_add_le', div_le_iff₀ (by positivity)] at P
  --> P : … + Real.log 1000000000 * e ≤ (Λ - Glue.spare Q) * (↑pcBank + e)
  replace P : min (Λ / pcReps 0 * pcBank) (mean 0 e - pcMean 0)⁺ ≤ (Λ - Glue.spare Q) / pcReps 0 * pcBank := by
    rw [div_mul_eq_mul_div (_ - _), le_div_iff₀ (by positivity)]; /-> ⊢ min (Λ / ↑(pcReps 0) * ↑pcBank) (mean 0 e - ↑(pcMean 0))⁺ * ↑(pcReps 0) ≤ (Λ - Glue.spare Q) * ↑pcBank -/ linarith only [P, mul_nonneg s0.le e0]
  replace P := (le_posPart _).trans ((min_le_iff.1 P).resolve_left (not_le.2 (by gcongr; /-> ⊢ Λ - Glue.spare Q < Λ -/ exact sub_lt_self _ s0)))
  --> P : mean 0 e - ↑(pcMean 0) ≤ (Λ - Glue.spare Q) / ↑(pcReps 0) * ↑pcBank
  have l : 0 < pcLeaves 2 := mul_pos (prod_pos fun _ _ => Nat.succ_pos _) U
  have g : 0 < pcGap := ok.2.2.1
  grw [← M] at P
  --> P : ↑(pcLeaves 2) * (5 / 2 * (Problem.sign s * ∑ i ∈ range (2 * pcGap), (D N (2 * pcLegs + 50 + h) c - D N (2 * pcLegs + 2 + i) c))) - ↑(pcMean 0) ≤ …
  rw [pcEps, pcPerNat]
  --> ⊢ … ≤ 2 * ↑pcGap * (↑(pcMean 0) / ↑(5 * pcGap) / ↑(pcLeaves 2) + Real.log 1000000000 * (↑pcBank / ↑(pcReps 0) / ↑(5 * pcGap) / ↑(pcLeaves 2)) - Glue.spare Q * (↑pcBank / ↑(pcReps 0) / ↑(5 * pcGap) / ↑(pcLeaves 2)))
  generalize Problem.sign s * _ = x at P ⊢
  --> x : ℝ;  P : ↑(pcLeaves 2) * (5 / 2 * x) - ↑(pcMean 0) ≤ (Λ - Glue.spare Q) / ↑(pcReps 0) * ↑pcBank
  --> ⊢ x ≤ 2 * ↑pcGap * (↑(pcMean 0) / ↑(5 * pcGap) / ↑(pcLeaves 2) + Real.log 1000000000 * (↑pcBank / ↑(pcReps 0) / ↑(5 * pcGap) / ↑(pcLeaves 2)) - Glue.spare Q * (↑pcBank / ↑(pcReps 0) / ↑(5 * pcGap) / ↑(pcLeaves 2)))
  clear * - P l g r0
  push_cast
  --> ⊢ x ≤ 2 * ↑pcGap * (↑(pcMean 0) / (5 * ↑pcGap) / ↑(pcLeaves 2) + Real.log 1000000000 * (↑pcBank / ↑(pcReps 0) / (5 * ↑pcGap) / ↑(pcLeaves 2)) - Glue.spare Q * (↑pcBank / ↑(pcReps 0) / (5 * ↑pcGap) / ↑(pcLeaves 2)))
  field_simp at P ⊢
  --> P : (↑(pcLeaves 2) * 5 * x - 2 * ↑(pcMean 0)) * ↑(pcReps 0) ≤ 2 * (Λ - Glue.spare Q) * ↑pcBank
  --> ⊢ ↑(pcLeaves 2) * 5 * x * ↑(pcReps 0) ≤ 2 * (↑(pcMean 0) * ↑(pcReps 0) + ↑pcBank * Real.log 1000000000 - Glue.spare Q * ↑pcBank)
  linarith only [P]

end
end Perc

end

section -- Perc.Main



namespace Perc
open Numerics Filter Topology

/-- `value` is at most `pcEps` above (side 1) or below (side 0) the mean rate of the legs `pcLegs + 1 .. pcLegs + pcGap`,
less `pcPerNat` for each nat of luck that the tests don't need. -/
theorem bound {e1 e2 : ℝ} (h : Facts) (m : ∀ d, Passes d → Won (Chance.part d 51)) (h1 : Tendsto (fun t => stripMean pcLegs t / t) atTop (𝓝 e1))
    (h2 : Tendsto (fun t => stripMean (pcLegs + pcGap) t / t) atTop (𝓝 e2)) :
    (2 * pcSide - 1 : ℝ) * (value - (e2 - e1) / pcGap) ≤ pcEps - Glue.spare (Glue.parts Passes) * pcPerNat := by
  obtain ⟨ok, T, p⟩ : Ok ∧ Tuned ∧ 1 / 10 ^ 9 < Chance.law.real {d | Passes d} := by
    delta Facts at h; delta Ok Tuned
    --> ⊢ (2 ≤ pcLegs ∧ pcLegs ≤ 20 ∧ 1 ≤ pcGap ∧ pcGap ≤ 8 ∧ pcSide ≤ 1 ∧ pcMask 0 0 + pcMask 0 1 + pcMask 1 0 + pcMask 1 1 = 0) ∧ (0 < pcUnit ∧ 0 < pcReps 0 ∧ pcRisk 2 < pcBank ∧ pcUnit * (2 * pcGap) ≤ pcRisk pcLegs ∧ ∀ t < pcLegs - 2, pcFits (pcMore (t + 2)) (pcMean (t + 1)) (pcRisk (t + 3)) (pcRisk (t + 2)) = 1 ∧ pcRisk (t + 3) < pcBank ∧ Real.log 1000000000 * (↑(pcMore (t + 2)) + 1) ≤ ↑(pcReps (t + 1))) ∧ …
    refine ⟨?_, ?_, ?_⟩ <;> repeat first | with_reducible exact h.1 | replace h := h.2
  obtain ⟨s, e⟩ := (by decide : ∀ n ≤ 1, ∃ s : Bool, n = s.toNat) _ ok.2.2.2.2.1
  --> s : Bool;  e : pcSide = s.toNat
  rw [e, ← sign_eq]
  --> ⊢ Problem.sign s * (value - (e2 - e1) / ↑pcGap) ≤ pcEps - Glue.spare (Glue.parts Passes) * pcPerNat
  exact limit (two_pos.trans_le ok.1) ok.2.2.1 h1 h2 (test ok T (Glue.parts_likely p) (fun _ ⟨d, h, s⟩ => s 51 (by decide) ▸ m d h) e)

end Perc

end
-- Glue/main.txt




noncomputable instance : Ops.Layout := ⟨Numerics.opSize, Numerics.jobOp, Numerics.fmLegs, Numerics.fmBlocks, Numerics.fmAt, Numerics.fmRow, Numerics.fmBlk, Numerics.fmVal, Numerics.opFmt, Numerics.opTr, Numerics.opTab, Numerics.opF, Numerics.opY, Numerics.opWid, Numerics.opCols, Numerics.opScale, Numerics.opDen, Numerics.opDigits, Numerics.opCut, Numerics.opBase, Numerics.opOff, Numerics.opTop, Numerics.opLen, Numerics.opPtr, Numerics.opStride, Numerics.inRaw, Numerics.opSide, Numerics.opLike, Numerics.opWide, Numerics.opSlot, Numerics.opKey, Numerics.opNnz, Numerics.pvJunk⟩
noncomputable instance : Sketch.Ex := ⟨Numerics.skMode, Numerics.skRows, Numerics.skShift, Numerics.skBits, Numerics.skGroup⟩
noncomputable instance : Strip.Wall := ⟨Numerics.wallP, Numerics.wideN, Numerics.wideX, Numerics.wideY⟩
noncomputable instance : Strip.Mps := ⟨Numerics.skWidth, Numerics.skMps, Numerics.bondQ1, Numerics.bondG⟩
noncomputable instance : Strip.Move := ⟨Numerics.mpsName, Numerics.bondBar, Numerics.bondSg, Numerics.bondType, Numerics.mpsTwin, Numerics.mpsNeg, Numerics.mpsType, Numerics.mpsDiag, Numerics.mpsUnit⟩
noncomputable instance : Sketch.Plan := ⟨Numerics.skTerms, Numerics.skPow, Numerics.skWeight, Numerics.skMetric, Numerics.mxBasis, Numerics.mxSize, Numerics.mxAt, Numerics.mxRank, Numerics.skDesigns, Numerics.skDesign, Numerics.skInt, Numerics.skMap, Numerics.skToll, Numerics.skDet, Numerics.skReps, Numerics.skNu, Numerics.skPar, Numerics.skR, Numerics.skS, Numerics.skModel, Numerics.skJudge, Numerics.skShare, Numerics.skQuota, Numerics.skJob, Numerics.skJobTerm, Numerics.skLen, Numerics.skOut, Numerics.skId, Numerics.skOwn, Numerics.skSign, Numerics.skIdx, Numerics.skPos, Numerics.skRank, Numerics.skPair, Numerics.skFormats, Numerics.skModeOf, Numerics.skDualOf, Numerics.skDualAt, Numerics.skDualPos, Numerics.skDualVal⟩
noncomputable instance : Ops.Error := ⟨Numerics.foQ, Numerics.foErr, Numerics.foSize, Numerics.foId, Numerics.foData, Numerics.foC, Numerics.foPlace, Numerics.foSide, Numerics.foShape, Numerics.foStart, Numerics.foOwner, Numerics.foMul, Numerics.foBig, Numerics.foSmall⟩
noncomputable instance : Ops.Nets := ⟨Numerics.foJob, Numerics.foFirst, Numerics.foNeed, Numerics.foKind, Numerics.foClaim⟩
noncomputable instance : Glue.Final := ⟨Numerics.pcLegs, Numerics.pcGap, Numerics.pcSide, Numerics.pcEps, Numerics.pcPerNat, Numerics.fnBound⟩
noncomputable instance : Stab.Data := ⟨Numerics.sbWidth, Numerics.sbSize, Numerics.sbMat, Numerics.sbCircuit, Numerics.sbForm, Numerics.sbValue⟩
noncomputable instance : Stab.Bound := ⟨Numerics.sbPow, Numerics.sbWeight, Numerics.sbMetric, Numerics.sbOmega, Numerics.sbFrame, Numerics.sbLambda, Numerics.sbMix, Numerics.sbCov, Numerics.sbW, Numerics.sbKappa, Numerics.sbGrid, Numerics.sbShare, Numerics.sbLow, Numerics.sbSide, Numerics.sbLayers, Numerics.sbChain, Numerics.srExit, Numerics.srSize, Numerics.srAt, Numerics.srCapOf, Numerics.srCap, Numerics.srLegOf, Numerics.srGate, Numerics.srMany, Numerics.srUpper, Numerics.srLeg, Numerics.srBasis, Numerics.srCharge, Numerics.srTo, Numerics.srSign, Numerics.srLen, Numerics.srItem⟩
noncomputable instance : Stab.Circuit := ⟨Numerics.sbDim, Numerics.sbHead, Numerics.sbItem, Numerics.sbJ, Numerics.sbGauge, Numerics.sbGain⟩
noncomputable instance : Stab.Wiring := ⟨Numerics.sbTag, Numerics.sbDesc, Numerics.sbTerm, Numerics.sbLeads, Numerics.sbOrigin, Numerics.sbFlip, Numerics.sbNeg, Numerics.sbCharge, Numerics.sbClass, Numerics.sbMember, Numerics.sbLoops⟩
noncomputable instance : Stab.Kernel := ⟨Numerics.sbInt, Numerics.sbKer⟩
noncomputable instance : Stab.Sweep := ⟨Numerics.sbNodes, Numerics.sbNode, Numerics.sbParent, Numerics.sbDiv, Numerics.sbUse, Numerics.sbEnd, Numerics.sbStop, Numerics.sbMixed, Numerics.sbRate⟩

noncomputable instance : Stab.Step := ⟨Numerics.sbRun.sbMem, Numerics.sbRun.sbChol⟩
split_run

theorem likely (h : Facts) : 1 / 10 ^ 9 < Chance.law.real {d | Passes d} := by same_as h

open Numerics in
theorem pooled (d) (h : Passes d) : ((∀ j < lpJobs, lpJob j = 1) ∧ lpRest = 1) ∧ Perc.Won (Chance.part d 51) := by
  have := h.1; delta lpPool Perc.Won pcMainTest at *; /-> this : (lpJobs + 5) * (pcFirst / 1024 + 1) < pcFirst ∧ pcGoOn (Chance.part (Chance.part d 51) 0) (lpPool (Chance.part (Chance.part d 51) 1)) = 1  ⊢ … ∧ pcGoOn (Chance.part (Chance.part d 51) 0) ((∏ i ∈ Finset.range pcFirst, pcRep (Chance.part (Chance.part (Chance.part d 51) 1) i) 0) * Real.exp (↑pcFirst * (↑(pcMean 0) / ↑pcBank))) = 1 -/ exact Glue.pool (g := pcGoOn _) (if_pos rfl) this

theorem deferred (h : Facts) : (∀ j < Numerics.lpJobs, Numerics.lpJob j = 1) ∧ Numerics.lpRest = 1 :=
  (MeasureTheory.nonempty_of_measureReal_ne_zero ((likely h).trans' (by positivity)).ne').elim fun d h => (pooled d h).1

undo_facts

theorem proved (h : Facts) : Ops.Proved (Glue.spare (Glue.own Passes)) Sketch.cook Sketch.skBatch Sketch.result (Ops.Ran fun _ => Ops.foOk) :=
  Ops.proved_run (run := Numerics.run) (prover := Ops.prover) (rest := Ops.rest) (m := Numerics.opMore) (P := Passes) (by same_as h)
    (fun r job d => (Ops.run_eq r job d).trans (by same_term)) (fun _ => by same_term) (fun _ _ _ _ => by delta Numerics.opMore; same_term) (likely h) fun _ h => by same_as h

theorem checked (h : Facts) : Strip.Checked := ⟨by same_as h⟩
theorem layout (h : Facts) : Ops.LayoutFacts := by same_as h
theorem symmetric (h : Facts) : Strip.MpsFacts := by same_as h

open Strip Sketch Matrix in
theorem stable (h : Facts) :
    ∀ w < 2, Stable (skWidth w) fun x => ∑ c ∈ .range skTerms, skWeight w c * nrm (fun p => mat (skMetric w c p)) (𝕋 _ ^ skPow c *ᵥ x) := by
  have := checked h
  --> this : Checked
  have C := Stab.main (by same_as h) (by same_as h) (by same_as h) (by same_as h) (by same_as h) (by same_as h) (by same_as h) (by same_as h)
    (fun z t o m p => (Numerics.sbRun.sbMem.eq_def z t o m p).trans (by same_term)) (fun z t o m e i j => (Numerics.sbRun.sbChol.eq_def z t o m e i j).trans (by same_term))
    ((likely h).trans_le (MeasureTheory.measureReal_mono fun d (h : Passes d) => show Stab.sbGaugeTest d = 1 by same_as h))
  --> C : ∀ w < 2, Stable (Stab.sbWidth w) fun x => ∑ c ∈ Finset.range Stab.sbTerms, Stab.sbWeight w c * nrm (fun p => Stab.pool (Stab.sbMetric w c p)) (𝕋 (Stab.sbWidth w) ^ Stab.sbPow c *ᵥ x)
  refine Eq.mp ?_ C; /-> ⊢ (∀ w < 2, Stable (Stab.sbWidth w) fun x => ∑ c ∈ Finset.range Stab.sbTerms, Stab.sbWeight w c * nrm (fun p => Stab.pool (Stab.sbMetric w c p)) (𝕋 (Stab.sbWidth w) ^ Stab.sbPow c *ᵥ x)) = … -/ kernel_rfl

open Glue Filter Perc in
theorem walls (h : Facts) : ∀ e1 e2, Tendsto (fun t => stripMean pcLegs t / t) atTop (nhds e1) → Tendsto (fun t => stripMean (pcLegs + pcGap) t / t) atTop (nhds e2) →
    (2 * pcSide - 1 : ℝ) * (value - (e2 - e1) / pcGap) ≤ pcEps - spare (parts Passes) * pcPerNat := by
  refine Eq.mp ?_ fun e1 e2 => @Perc.bound e1 e2 h fun d p => (pooled d p).2; /-> ⊢ (∀ (e1 e2 : ℝ), Tendsto (fun t => stripMean Numerics.pcLegs t / ↑t) atTop (nhds e1) → Tendsto (fun t => stripMean (Numerics.pcLegs + Numerics.pcGap) t / ↑t) atTop (nhds e2) → (2 * ↑Numerics.pcSide - 1) * (value - (e2 - e1) / ↑Numerics.pcGap) ≤ Numerics.pcEps - spare (parts Passes) * Numerics.pcPerNat) = … -/ kernel_rfl

open Glue in
theorem both (h : Facts) : (pcSide = 1 → Upper fnBound) ∧ (pcSide = 0 → Lower fnBound) :=
  have := checked h
  final (layout h) (symmetric h) (by same_as h) (likely h) (walls h) (stable h) fun _ hw => ⟨Ops.energy_bound (layout h) (by same_as h) (by same_as h) (by same_as h) (by kernel_rfl) ((proved h).ran fun _ => Nat.mod_lt _ (by decide)) hw,
    Sketch.bound (layout h) (by same_as h) (by same_as h) (by same_as h) hw (spare_nonneg (own_likely (likely h))) (proved h)⟩

theorem main : Facts → Lower (2.61263357829611243260) := fun h => by
  --> ⊢ Lower 2.61263357829611243260
  convert (both h).2 rfl
  --> ⊢ 2.61263357829611243260 = Glue.fnBound
  exact Eq.trans (b := Numerics.fnBound) (by norm_num [Numerics.fnBound]) (by same_term)
```

## Numerical facts for the upper bound

The proof assumes some finite numerical facts, as the proposition `Facts`, with their definitions in the namespace `Numerics`. They were checked in ball arithmetic by a generated program, which isn't shown.

Some assertions are random. `Passes d` says that those hold for a draw `d` of independent uniform numbers, whose law is `Chance.law`. Of them, `Facts` says only that they hold with probability above 10⁻⁹.

## Proof for the upper bound

What is the same as in the lower bound's proof, or nearly so, is left out.

```lean
-- Left out here: 2401 repetitive declarations (flag, pool, named, …, both).

theorem main : Facts → Upper (2.61263357829612125974) := fun h => by
  --> ⊢ Upper 2.61263357829612125974
  convert (both h).1 rfl
  --> ⊢ 2.61263357829612125974 = Glue.fnBound
  exact Eq.trans (b := Numerics.fnBound) (by norm_num [Numerics.fnBound]) (by same_term)
```
